# Entropy of matchings of the stacked triangular lattice: bounds proved in Lean

## Problem

In the stacked triangular lattice, two sites of Z³ are joined by a bond if they differ by ±(1,0,0), ±(0,1,0), ±(1,1,0) or ±(0,0,1). Let N(L) be the number of matchings of an L by L by L block: sets of its bonds, of any size, no two of which share a site. The number is the monomer-dimer entropy per site: the limit of log N(L) / L³, with the natural logarithm.

## Result

The exact value is between 0.878653781431031456888237279824 and 0.878653781431031456888681681442. The gap is 5.1e-22 of its size. This result is probabilistic: some of the numerical facts use random numbers, and the proof shows that the chance of a false bound passing is at most 10⁻⁹.

## The claim in Lean 4

```lean
import Mathlib

namespace Problem

noncomputable section

abbrev Site := ℤ × ℤ × ℤ

def cube (L : ℕ) : Finset Site :=
  Finset.Ico (0 : ℤ) L ×ˢ Finset.Ico (0 : ℤ) L ×ˢ Finset.Ico (0 : ℤ) L

def steps : Finset Site := {(1, 0, 0), (0, 1, 0), (1, 1, 0), (0, 0, 1)}

/-- `fromRel` makes the relation symmetric. -/
def grid (L : ℕ) : SimpleGraph (cube L) := SimpleGraph.fromRel fun x y => y.val - x.val ∈ steps

def count (L : ℕ) : ℕ :=
  Nat.card {G : SimpleGraph (cube L) // G ≤ grid L ∧ ∀ x y z, G.Adj x y → G.Adj x z → y = z}

end

end Problem

noncomputable def value : ℝ :=
  Filter.limsup (fun L : ℕ => Real.log (Problem.count L) / (L : ℝ) ^ 3) Filter.atTop

def Lower (b : ℝ) : Prop := b ≤ value

def Upper (b : ℝ) : Prop := value ≤ b
```

## Numerical facts for the lower bound

The proof assumes some finite numerical facts, as the proposition `Facts`, with their definitions in the namespace `Numerics`. They were checked in ball arithmetic by a generated program, which isn't shown.

Some assertions are random. `Passes d` says that those hold for a draw `d` of independent uniform numbers, whose law is `Chance.law`. Of them, `Facts` says only that they hold with probability above 10⁻⁹.

## Proof for the lower bound

Comments that start with `-->` or `/->` are Lean's own output: what is new in the first goal and its hypotheses before the next tactic, apart from very long entries. In them, … is a subterm that hasn't changed since that goal or hypothesis was last shown.

```lean
section
open Lean Meta Elab

theorem sealAll {n : ℕ} {f : ℕ → ℕ} (h : ∑ i ∈ .range n, f i = 0) (i) (hi : i < n) : f i = 0 := Finset.sum_eq_zero_iff.1 h i (Finset.mem_range.2 hi)
theorem sealBit {p : Prop} {_ : Decidable p} (h : (if p then 0 else 1) = 0) : p := by simpa using h
theorem sealOr {a b c d : Prop} (h : a ∨ b) (f : a → c) (g : b → d) : c ∨ d := h.imp f g
/-- The kernels reduce this before they unfold anything. -/
theorem sealIte : @ite.{1} = fun α c h t e => @Decidable.rec c (fun _ => α) (fun _ => e) (fun _ => t) h := rfl

def sealShared (n : Name) := n.isStr && n.getString!.startsWith "nlSum"
def sealKind (e : Expr) := e.nat?.filter (· / 1000 == 777)
def sealTest (e : Expr) := if e.isIte && (e.getArg! 1).isAppOf ``LT.lt then sealKind (e.getArg! 1).appArg! else none

/-- The term before merge.py. -/
def sealPlain (e : Expr) : MetaM Expr := Core.transform e fun e => do
  if e.isLet && sealShared e.letName! then return .visit (e.letBody!.instantiate1 e.letValue!)
  if e.isHeadBetaTarget false then return .visit e.headBeta
  if sealShared e.getAppFn.constName then return .visit ((← getConstInfoDefn e.getAppFn.constName).value.beta e.getAppArgs)
  let some c := sealTest e | return .continue
  return .visit (e.getArg! (if ((e.getArg! 1).getArg! 2).nat?.get! < c then 3 else 4))

/-- A proof of `e = sealPlain e`. -/
partial def sealSplit (e : Expr) : MetaM Expr := do
  let found ← IO.mkRef #[mkConst ``ite [1]]
  e.forEachWhere (fun x => x.isApp && sealShared x.appFn!.constName) fun x => found.modify (·.push x)
  let ss ← found.get
  let rec go (xs : Array Expr) (e : Expr) : Expr := e.replace fun x =>
    if (sealTest x).isSome then mkAppN xs[0]! (x.getAppArgs.map (go xs)) else if x.isApp && x.appFn!.isConst then do xs[← ss.idxOf? x]? else none
  let f ← withLocalDeclsDND (← ss.mapM fun s => return (`f, ← inferType s)) fun xs => mkLambdaFVars xs (go xs e)
  ss.foldlM (init := ← mkEqRefl f) fun p s => do
    let .app c@(.const n _) k := s | mkCongr p (mkConst ``sealIte)
    let name := n.appendIndexAfter k.nat?.get!
    unless (← getEnv).contains (n ++ `eq) do
      let info ← getConstInfoDefn n
      let pick := (← getConstInfo ``sealIte).type.appArg!
      let value ← Core.transform info.value fun x => do
        if (sealTest x).isSome then return .continue (pick.beta x.getAppArgs)
        if sealShared x.getAppFn.constName then return .done (← sealPlain x) else return .continue
      addDecl <| .defnDecl { info with name := n ++ `plain, value, all := [n ++ `plain] }
      let plain := mkConst (n ++ `plain)
      let trans := mkApp6 (mkConst ``Eq.trans [1]) info.type
      let value := trans c info.value plain (← mkEqRefl c) (trans info.value value plain (← sealSplit info.value) (← mkEqRefl plain))
      addDecl <| .thmDecl { name := n ++ `eq, levelParams := [], type := ← mkEq c plain, value }
    unless (← getEnv).contains name do
      addDecl <| .thmDecl { name, levelParams := [], type := ← mkEq s (← sealPlain s), value := ← mkCongrFun (mkConst (n ++ `eq)) k }
    mkCongr p (mkConst name)

elab "unmerged% " t:term : term => do
  let h ← Term.elabTermAndSynthesize t none
  let p ← instantiateMVars (← inferType h)
  return mkApp4 (mkConst ``Eq.mp [0]) p (← sealPlain p) (← sealSplit p) h

/-- A proof that `e` equals the same term with `Numerics` for `Numerics1`. -/
partial def sealEq (e : Expr) : MetaM Expr := do
  let env ← getEnv
  let used (e : Expr) := e.getUsedConstants.filter (`Numerics1).isPrefixOf
  let e' := e.replace fun c => do
    let info ← env.find? (← c.constName?.filter (`Numerics1).isPrefixOf)
    guard !(used info.type).isEmpty
    return (← info.value? true).instantiateLevelParams info.levelParams c.constLevels!
  if e' != e then return ← sealEq e'
  let ns ← (used e).filterM fun n => return (← getConstInfo n) matches .defnInfo _
  for n in ns do
    unless (← getEnv).contains (n ++ `seal_eq) do
      let (new, old) := ((← getConstInfoDefn n).value, ← getConstInfoDefn (n.replacePrefix `Numerics1 `Numerics))
      let (plain, eq) := (← sealPlain old.value, ← sealEq new)
      let value ← if plain == old.value then pure eq else do
        pure <| mkApp6 (mkConst ``Eq.trans [1]) old.type new plain old.value eq (mkApp4 (mkConst ``Eq.symm [1]) old.type old.value plain (← sealSplit old.value))
      addDecl <| .thmDecl { name := n ++ `seal_eq, levelParams := [], type := ← mkEq (mkConst n) (mkConst old.name), value }
  let f ← withLocalDeclsDND (← ns.mapM fun n => return (`f, ← inferType (mkConst n))) fun xs =>
    mkLambdaFVars xs <| e.replace fun c => do xs[← ns.idxOf? (← c.constName?)]?
  ns.foldlM (fun p n => mkCongr p (mkConst (n ++ `seal_eq))) (← mkEqRefl f)

def sealRename (e : Expr) : MetaM Expr := do
  let env ← getEnv
  return e.replace fun c => ((c.constName?.map (·.replacePrefix `Numerics `Numerics1)).filter fun n => !n.isInternal && env.contains n).map (.const · c.constLevels!)

theorem sealSome {α : Type} (a : α) : ∃ b, b = a := ⟨a, rfl⟩

/-- The copy of a recursive inner table is opaque, and has only `eq_def`. -/
def sealInner (c : Name) : MetaM Unit := do
  let (name, ex) := (c.replacePrefix `Numerics `Numerics1, ← mkAppM ``sealSome #[mkConst c])
  addDecl <| .defnDecl { name, levelParams := [], type := (← getConstInfo c).type, value := ← mkAppM ``Classical.choose #[ex], hints := .opaque, safety := .safe }
  modifyEnv (addNoncomputable · name)
  setIrreducibleAttribute name
  addDecl <| .thmDecl { name := name ++ `seal_eq, levelParams := [], type := ← mkEq (mkConst name) (mkConst c), value := ← mkAppM ``Classical.choose_spec #[ex] }
  let eq := mkConst (← getUnfoldEqnFor? c).get!
  let old ← inferType eq
  let type ← sealRename old
  addDecl <| .thmDecl { name := name ++ `eq_def, levelParams := [], type, value := mkApp4 (mkConst ``Eq.mpr [0]) type old (← sealEq type) eq }

elab "sealed_copy " x:ident : command => Command.liftTermElabM do
  let name := `Numerics1 ++ x.getId
  let env ← getEnv
  unless env.contains name do
    let info ← getConstInfoDefn (`Numerics ++ x.getId)
    for c in info.value.getUsedConstants do
      if c.getPrefix == info.name && !c.isInternal then sealInner c
    let value ← sealRename (← sealPlain info.value)
    addDecl <| .defnDecl { info with name, value, all := [name], hints := .regular (getMaxHeight (← getEnv) value + 1) }
    modifyEnv (addNoncomputable · name)
    enableRealizationsForConst name
  discard <| sealEq (mkConst name)

elab "sealed% " t:term : term <= goal => do
  let goal ← instantiateMVars goal
  let eq ← sealEq goal
  let plain := (← inferType eq).appArg!.headBeta
  return mkApp4 (mkConst ``Eq.mpr [0]) goal plain eq (← Term.elabTermEnsuringType t plain)

end
namespace Numerics1 export Numerics (erf boys psd) end Numerics1
sealed_copy «topMix»
set_option allowUnsafeReducibility true in attribute [irreducible] Numerics.«gmWidth»
noncomputable opaque Wrapped.«gmWidth» : {f // f = Numerics.«gmWidth»} := ⟨_, rfl⟩
@[irreducible] noncomputable def Numerics1.«gmWidth» := Wrapped.«gmWidth».1
theorem Numerics1.«gmWidth».seal_eq : Numerics1.«gmWidth» = Numerics.«gmWidth» := by delta Numerics1.«gmWidth»; exact Wrapped.«gmWidth».2
set_option allowUnsafeReducibility true in attribute [irreducible] Numerics.«gmFibre»
noncomputable opaque Wrapped.«gmFibre» : {f // f = Numerics.«gmFibre»} := ⟨_, rfl⟩
@[irreducible] noncomputable def Numerics1.«gmFibre» := Wrapped.«gmFibre».1
theorem Numerics1.«gmFibre».seal_eq : Numerics1.«gmFibre» = Numerics.«gmFibre» := by delta Numerics1.«gmFibre»; exact Wrapped.«gmFibre».2
set_option allowUnsafeReducibility true in attribute [irreducible] Numerics.«gmCell»
noncomputable opaque Wrapped.«gmCell» : {f // f = Numerics.«gmCell»} := ⟨_, rfl⟩
@[irreducible] noncomputable def Numerics1.«gmCell» := Wrapped.«gmCell».1
theorem Numerics1.«gmCell».seal_eq : Numerics1.«gmCell» = Numerics.«gmCell» := by delta Numerics1.«gmCell»; exact Wrapped.«gmCell».2
sealed_copy «gmAt»
sealed_copy «gmRaw»
sealed_copy «gmInt»
sealed_copy «gmUnit»
sealed_copy «gmVal»
sealed_copy «gmGet»
namespace Numerics1 export Numerics («hxSlabs») end Numerics1
namespace Numerics1 export Numerics («hxDim») end Numerics1
set_option allowUnsafeReducibility true in attribute [irreducible] Numerics.«hxV»
noncomputable opaque Wrapped.«hxV» : {f // f = Numerics.«hxV»} := ⟨_, rfl⟩
@[irreducible] noncomputable def Numerics1.«hxV» := Wrapped.«hxV».1
theorem Numerics1.«hxV».seal_eq : Numerics1.«hxV» = Numerics.«hxV» := by delta Numerics1.«hxV»; exact Wrapped.«hxV».2
namespace Numerics1 export Numerics («hxChi») end Numerics1
namespace Numerics1 export Numerics («hxNeg») end Numerics1
sealed_copy «hxSig»
sealed_copy «gmLen»
set_option allowUnsafeReducibility true in attribute [irreducible] Numerics.«zipX»
noncomputable opaque Wrapped.«zipX» : {f // f = Numerics.«zipX»} := ⟨_, rfl⟩
@[irreducible] noncomputable def Numerics1.«zipX» := Wrapped.«zipX».1
theorem Numerics1.«zipX».seal_eq : Numerics1.«zipX» = Numerics.«zipX» := by delta Numerics1.«zipX»; exact Wrapped.«zipX».2
namespace Numerics1 export Numerics («zipLam») end Numerics1
sealed_copy «zipOther»
namespace Numerics1 export Numerics («zipXLen») end Numerics1
set_option allowUnsafeReducibility true in attribute [irreducible] Numerics.«zipBits»
noncomputable opaque Wrapped.«zipBits» : {f // f = Numerics.«zipBits»} := ⟨_, rfl⟩
@[irreducible] noncomputable def Numerics1.«zipBits» := Wrapped.«zipBits».1
theorem Numerics1.«zipBits».seal_eq : Numerics1.«zipBits» = Numerics.«zipBits» := by delta Numerics1.«zipBits»; exact Wrapped.«zipBits».2
sealed_copy «zipLog»
sealed_copy «zipMul»
namespace Numerics1 export Numerics («zipPiece») end Numerics1
namespace Numerics1 export Numerics («zipEps») end Numerics1
set_option allowUnsafeReducibility true in attribute [irreducible] Numerics.«zipLen»
noncomputable opaque Wrapped.«zipLen» : {f // f = Numerics.«zipLen»} := ⟨_, rfl⟩
@[irreducible] noncomputable def Numerics1.«zipLen» := Wrapped.«zipLen».1
theorem Numerics1.«zipLen».seal_eq : Numerics1.«zipLen» = Numerics.«zipLen» := by delta Numerics1.«zipLen»; exact Wrapped.«zipLen».2
sealed_copy «nlZ»
sealed_copy «nlOne»
sealed_copy «nlPad»
sealed_copy «nlHeavy1»
sealed_copy «nlHeavy2»
sealed_copy «nlHeavy5»
sealed_copy «nlHeavy20»
sealed_copy «nlNever»
sealed_copy «nlZero»
sealed_copy «nlWide»
sealed_copy «skBell»
noncomputable def Numerics1.«skFloor» («x» : ℝ) («lo» : ℕ) («n» : ℕ) : ℕ := ((if («n» = (0 : ℕ)) then «lo» else (Numerics1.«skFloor» «x» (if («x» < (Nat.cast («lo» + ((2 : ℕ) ^ («n» - (1 : ℕ)))) : ℝ)) then «lo» else («lo» + ((2 : ℕ) ^ («n» - (1 : ℕ))))) («n» - (1 : ℕ)))))
sealed_copy «skFloor»
sealed_copy «skTab»
sealed_copy «skKeep»
sealed_copy «skPick»
sealed_copy «skDist»
noncomputable def Numerics1.«skTry» («dr» : Chance.Draw) («k» : ℕ) : ℕ := (let «n» : ℕ := (Numerics1.«skPick» (Chance.part «dr» (0 : ℕ))); (if («k» = (0 : ℕ)) then «n» else (if ((Numerics1.«skKeep» (Chance.part «dr» (1 : ℕ)) (Numerics1.«skDist» «n»)) = (1 : ℕ)) then «n» else (Numerics1.«skTry» (Chance.part «dr» (2 : ℕ)) («k» - (1 : ℕ))))))
sealed_copy «skTry»
sealed_copy «skRound»
sealed_copy «skProbe»
sealed_copy «blkMul»
set_option allowUnsafeReducibility true in attribute [irreducible] Numerics.«blkWeight»
noncomputable opaque Wrapped.«blkWeight» : {f // f = Numerics.«blkWeight»} := ⟨_, rfl⟩
@[irreducible] noncomputable def Numerics1.«blkWeight» := Wrapped.«blkWeight».1

-- Left out here: 248 repetitive declarations (seal_eq, blkScan, blkPacked, …, twScan).
class Top.Mix.Holds : Prop where
set_option Elab.async false in theorem Top.Mix.holds (H : Facts) : _root_.Top.Mix.Holds := @_root_.Top.Mix.Holds.mk 
class NL.Gam.Holds : Prop where
set_option Elab.async false in theorem NL.Gam.holds (H : Facts) : _root_.NL.Gam.Holds := @_root_.NL.Gam.Holds.mk 
class NL.Sides.Holds : Prop where
  [parent0 : _root_.NL.Gam.Holds]
  «shapes» : (∀ «e» : ℕ, «e» < ((2 : ℕ) * (Numerics1.«hxSlabs»)) → (((0 : ℕ) < (Numerics1.«hxDim» («e» / (2 : ℕ)))) ∧ ((0 : ℕ) < (Numerics1.«hxChi» «e»))))
attribute [instance] NL.Sides.Holds.parent0
set_option Elab.async false in theorem NL.Sides.holds (H : Facts) : _root_.NL.Sides.Holds := @_root_.NL.Sides.Holds.mk (_root_.NL.Gam.holds H) (sealed% (have P := unmerged% H.1; (fun i0 h0 => (sealBit (sealAll P i0 h0)))))
class Zip.Names.Holds : Prop where
  [parent0 : _root_.NL.Sides.Holds]
  «vac» : (∀ «e» : ℕ, «e» < ((2 : ℕ) * (Numerics1.«hxSlabs»)) → ((Numerics1.«hxNeg» «e» (0 : ℕ)) = (0 : ℕ)))
attribute [instance] Zip.Names.Holds.parent0
set_option Elab.async false in theorem Zip.Names.holds (H : Facts) : _root_.Zip.Names.Holds := @_root_.Zip.Names.Holds.mk (_root_.NL.Sides.holds H) (sealed% (have P := unmerged% H.2.1; (fun i0 h0 => (sealBit (sealAll P i0 h0)))))
class NL.Fast.Holds : Prop where
set_option Elab.async false in theorem NL.Fast.holds (H : Facts) : _root_.NL.Fast.Holds := @_root_.NL.Fast.Holds.mk 
class NL.Flat.Holds : Prop where
  [parent0 : _root_.NL.Fast.Holds]
attribute [instance] NL.Flat.Holds.parent0
set_option Elab.async false in theorem NL.Flat.holds (H : Facts) : _root_.NL.Flat.Holds := @_root_.NL.Flat.Holds.mk (_root_.NL.Fast.holds H)
class Sketch.Probe.Holds : Prop where
set_option Elab.async false in theorem Sketch.Probe.holds (H : Facts) : _root_.Sketch.Probe.Holds := @_root_.Sketch.Probe.Holds.mk 
class Blk.Schur.Holds : Prop where
  [parent0 : _root_.Zip.Names.Holds]
  [parent1 : _root_.NL.Flat.Holds]
  [parent2 : _root_.Sketch.Probe.Holds]
attribute [instance] Blk.Schur.Holds.parent0
attribute [instance] Blk.Schur.Holds.parent1
attribute [instance] Blk.Schur.Holds.parent2
set_option Elab.async false in theorem Blk.Schur.holds (H : Facts) : _root_.Blk.Schur.Holds := @_root_.Blk.Schur.Holds.mk (_root_.Zip.Names.holds H) (_root_.NL.Flat.holds H) (_root_.Sketch.Probe.holds H)
class NL.Norms.Holds : Prop where
  [parent0 : _root_.Blk.Schur.Holds]
attribute [instance] NL.Norms.Holds.parent0
set_option Elab.async false in theorem NL.Norms.holds (H : Facts) : _root_.NL.Norms.Holds := @_root_.NL.Norms.Holds.mk (_root_.Blk.Schur.holds H)
class Mix.Slab.Holds : Prop where
  [parent0 : _root_.NL.Sides.Holds]
  «sym» : (∀ «h» : ℕ, «h» < ((2 : ℕ) * (Numerics1.«pepsK»)) → (∀ «k» : ℕ, «k» < (3 : ℕ) → (∀ «a» : ℕ, «a» < (Numerics1.«pepsD» «h») → (∀ «b» : ℕ, «b» < (Numerics1.«pepsD» «h») → (∀ «c» : ℕ, «c» < (Numerics1.«pepsD» «h») → … (the rest restates the numerics in Lean)
attribute [instance] Mix.Slab.Holds.parent0
set_option Elab.async false in theorem Mix.Slab.holds (H : Facts) : _root_.Mix.Slab.Holds := @_root_.Mix.Slab.Holds.mk (_root_.NL.Sides.holds H) (sealed% (have P := unmerged% H.2.2.1; (fun i0 h0 i1 h1 i2 h2 i3 h3 i4 h4 => (sealBit (sealAll (sealAll (sealAll (sealAll (sealAll P i0 h0) i1 h1) i2 h2) i3 h3) i4 h4))))) (sealed% (have P := unmerged% H.2.2.2.1; (fun i0 h0 i1 h1 i2 h2 i3 h3 i4 h4 => (sealBit (sealAll (sealAll (sealAll (sealAll (sealAll P i0 h0) i1 h1) i2 h2) i3 h3) i4 h4))))) (sealed% (have P := unmerged% H.2.2.2.2.1; (fun i0 h0 i1 h1 i2 h2 i3 h3 => (sealBit (sealAll (sealAll (sealAll (sealAll P i0 h0) i1 h1) i2 h2) i3 h3))))) (sealed% (have P := unmerged% H.2.2.2.2.2.1; (fun i0 h0 i1 h1 i2 h2 i3 h3 => (sealBit (sealAll (sealAll (sealAll (sealAll P i0 h0) i1 h1) i2 h2) i3 h3))))) (sealed% (have P := unmerged% H.2.2.2.2.2.2.1; (fun i0 h0 i1 h1 i2 h2 i3 h3 => (sealBit (sealAll (sealAll (sealAll (sealAll P i0 h0) i1 h1) i2 h2) i3 h3))))) (sealed% (have P := unmerged% H.2.2.2.2.2.2.2.1; (fun i0 h0 => (And.intro (And.left (sealBit (sealAll P i0 h0))) (And.intro (And.left (And.right (sealBit (sealAll P i0 h0)))) (And.intro (And.left (And.right (And.right (sealBit (sealAll P i0 h0))))) (And.intro (And.left (And.right (And.right (And.right (sealBit (sealAll P i0 h0)))))) (And.intro (And.left (And.right (And.right (And.right (And.right (sealBit (sealAll P i0 h0))))))) (fun i6 h6 => (sealBit (sealAll (And.right (And.right (And.right (And.right (And.right (sealBit (sealAll P i0 h0))))))) i6 h6))))))))))) (sealed% (have P := unmerged% H.2.2.2.2.2.2.2.2.1; (fun i0 h0 i1 h1 => (sealBit (sealAll (sealAll P i0 h0) i1 h1))))) (sealed% (have P := unmerged% H.2.2.2.2.2.2.2.2.2.1; (fun i0 h0 i1 h1 i2 h2 => (sealBit (sealAll (sealAll (sealAll P i0 h0) i1 h1) i2 h2))))) (sealed% (unmerged% Numerics.«hxV».eq_def))
class Zip.Crude.Holds : Prop where
  [parent0 : _root_.NL.Norms.Holds]
  [parent1 : _root_.Mix.Slab.Holds]
  «lam» : (∀ «e» : ℕ, «e» < ((2 : ℕ) * (Numerics1.«hxSlabs»)) → ((0 : ℝ) < (Numerics1.«zipLam» «e»)))
attribute [instance] Zip.Crude.Holds.parent0
attribute [instance] Zip.Crude.Holds.parent1
set_option Elab.async false in theorem Zip.Crude.holds (H : Facts) : _root_.Zip.Crude.Holds := @_root_.Zip.Crude.Holds.mk (_root_.NL.Norms.holds H) (_root_.Mix.Slab.holds H) (sealed% (have P := unmerged% H.2.2.2.2.2.2.2.2.2.2.1; (fun i0 h0 => (sealBit (sealAll P i0 h0)))))
class Zip.Overlap.Holds : Prop where
  [parent0 : _root_.Zip.Crude.Holds]
attribute [instance] Zip.Overlap.Holds.parent0
set_option Elab.async false in theorem Zip.Overlap.holds (H : Facts) : _root_.Zip.Overlap.Holds := @_root_.Zip.Overlap.Holds.mk (_root_.Zip.Crude.holds H)
class Zip.Ring.Holds : Prop where
  [parent0 : _root_.Zip.Overlap.Holds]
  «zipLen_eq» : ∀ («e» : ℕ) («L» : ℕ), Numerics1.«zipLen» «e» «L» = ((((∑ «m» ∈ Finset.range «L», (Real.sqrt (Numerics1.«zipCut» «e» («L» - «m») «m» (0 : ℕ) (0 : ℕ)))) + (Numerics1.«zipLoop» «e» (2 : ℕ) «L»)) / ((Numerics1.«zipLam» «e») ^ «L»)))
attribute [instance] Zip.Ring.Holds.parent0
set_option Elab.async false in theorem Zip.Ring.holds (H : Facts) : _root_.Zip.Ring.Holds := @_root_.Zip.Ring.Holds.mk (_root_.Zip.Overlap.holds H) (sealed% (unmerged% Numerics.«zipLen».eq_def))
class Tube.Names.Holds : Prop where
  [parent0 : _root_.Zip.Names.Holds]
attribute [instance] Tube.Names.Holds.parent0
set_option Elab.async false in theorem Tube.Names.holds (H : Facts) : _root_.Tube.Names.Holds := @_root_.Tube.Names.Holds.mk (_root_.Zip.Names.holds H)
class Tube.Layer.Holds : Prop where
  [parent0 : _root_.Tube.Names.Holds]
  [parent1 : _root_.NL.Fast.Holds]
  [parent2 : _root_.Blk.Schur.Holds]
  «runs» : (∀ «c» : ℕ, «c» < ((6 : ℕ) * (Numerics1.«hxSlabs»)) → (∀ «w» : ℕ, «w» < (2 : ℕ) → (((Numerics1.«tubeRuns» «c» «w» (1 : ℕ)) ≤ … (the rest restates the numerics in Lean)
attribute [instance] Tube.Layer.Holds.parent0
attribute [instance] Tube.Layer.Holds.parent1
attribute [instance] Tube.Layer.Holds.parent2
set_option Elab.async false in theorem Tube.Layer.holds (H : Facts) : _root_.Tube.Layer.Holds := @_root_.Tube.Layer.Holds.mk (_root_.Tube.Names.holds H) (_root_.NL.Fast.holds H) (_root_.Blk.Schur.holds H) (sealed% (have P := unmerged% H.2.2.2.2.2.2.2.2.2.2.2.1; (fun i0 h0 i1 h1 => (And.intro (And.left (sealBit (sealAll (sealAll P i0 h0) i1 h1))) (fun i3 h3 i4 h4 => (sealBit (sealAll (sealAll (And.right (sealBit (sealAll (sealAll P i0 h0) i1 h1))) i3 h3) i4 h4))))))) (sealed% (have P := unmerged% H.2.2.2.2.2.2.2.2.2.2.2.2.1; (fun i0 h0 i1 h1 i2 h2 i3 h3 => (And.intro (And.left (sealBit (sealAll (sealAll (sealAll (sealAll P i0 h0) i1 h1) i2 h2) i3 h3))) (fun i5 h5 i6 h6 => (sealBit (sealAll (sealAll (And.right (sealBit (sealAll (sealAll (sealAll (sealAll P i0 h0) i1 h1) i2 h2) i3 h3))) i5 h5) i6 h6))))))) (sealed% (have P := unmerged% H.2.2.2.2.2.2.2.2.2.2.2.2.2.1; (fun i0 h0 i1 h1 i2 h2 => (And.intro (And.left (sealBit (sealAll (sealAll (sealAll P i0 h0) i1 h1) i2 h2))) (And.intro (And.left (And.right (sealBit (sealAll (sealAll (sealAll P i0 h0) i1 h1) i2 h2)))) (fun i5 h5 i6 h6 => (sealBit (sealAll (sealAll (And.right (And.right (sealBit (sealAll (sealAll (sealAll P i0 h0) i1 h1) i2 h2)))) i5 h5) i6 h6)))))))) (sealed% (have P := unmerged% H.2.2.2.2.2.2.2.2.2.2.2.2.2.2.1; (fun i0 h0 => (sealBit (sealAll P i0 h0)))))
class Top.Out.Holds : Prop where
set_option Elab.async false in theorem Top.Out.holds (H : Facts) : _root_.Top.Out.Holds := @_root_.Top.Out.Holds.mk 
class Chan.Num.Holds : Prop where
  [parent0 : _root_.Top.Out.Holds]
attribute [instance] Chan.Num.Holds.parent0
set_option Elab.async false in theorem Chan.Num.holds (H : Facts) : _root_.Chan.Num.Holds := @_root_.Chan.Num.Holds.mk (_root_.Top.Out.holds H)
class Chan.Narrow.Holds : Prop where
  [parent0 : _root_.Chan.Num.Holds]
  [parent1 : _root_.Zip.Crude.Holds]
attribute [instance] Chan.Narrow.Holds.parent0
attribute [instance] Chan.Narrow.Holds.parent1
set_option Elab.async false in theorem Chan.Narrow.holds (H : Facts) : _root_.Chan.Narrow.Holds := @_root_.Chan.Narrow.Holds.mk (_root_.Chan.Num.holds H) (_root_.Zip.Crude.holds H)
class Tube.Wide.Holds : Prop where
  [parent0 : _root_.Tube.Layer.Holds]
  [parent1 : _root_.Chan.Narrow.Holds]
  «small» : (∀ «e» : ℕ, «e» < ((2 : ℕ) * (Numerics1.«hxSlabs»)) → (∀ «a» : ℕ, «a» < (Numerics1.«hxDim» («e» / (2 : ℕ))) → (∀ «b» : ℕ, «b» < (Numerics1.«hxDim» («e» / (2 : ℕ))) → … (the rest restates the numerics in Lean)
attribute [instance] Tube.Wide.Holds.parent0
attribute [instance] Tube.Wide.Holds.parent1
set_option Elab.async false in theorem Tube.Wide.holds (H : Facts) : _root_.Tube.Wide.Holds := @_root_.Tube.Wide.Holds.mk (_root_.Tube.Layer.holds H) (_root_.Chan.Narrow.holds H) (sealed% (have P := unmerged% H.2.2.2.2.2.2.2.2.2.2.2.2.2.2.2.1; (fun i0 h0 i1 h1 i2 h2 => (sealBit (sealAll (sealAll (sealAll P i0 h0) i1 h1) i2 h2))))) (sealed% (have P := unmerged% H.2.2.2.2.2.2.2.2.2.2.2.2.2.2.2.2.1; P)) (sealed% (have P := unmerged% H.2.2.2.2.2.2.2.2.2.2.2.2.2.2.2.2.2.1; P)) (sealed% (unmerged% Numerics.«tubeOff».eq_def)) (sealed% (unmerged% Numerics.«tubeOp».eq_def)) (sealed% (unmerged% Numerics.«tubeFrob».eq_def))
class Flow.Step.Holds : Prop where
  [parent0 : _root_.Zip.Ring.Holds]
  [parent1 : _root_.Tube.Wide.Holds]
  «vac» : (∀ «i» : ℕ, «i» < (Numerics1.«hxSlabs») → (∀ «b» : ℕ, «b» < (Numerics1.«hxChi» ((2 : ℕ) * «i»)) → ((Numerics1.«gmGet» ((2 : ℕ) * «i») (0 : ℕ) (0 : ℕ) «b») = (Nat.cast (if («b» = (0 … (the rest restates the numerics in Lean)
attribute [instance] Flow.Step.Holds.parent0
attribute [instance] Flow.Step.Holds.parent1
set_option Elab.async false in theorem Flow.Step.holds (H : Facts) : _root_.Flow.Step.Holds := @_root_.Flow.Step.Holds.mk (_root_.Zip.Ring.holds H) (_root_.Tube.Wide.holds H) (sealed% (have P := unmerged% H.2.2.2.2.2.2.2.2.2.2.2.2.2.2.2.2.2.2.1; (fun i0 h0 i1 h1 => (sealBit (sealAll (sealAll P i0 h0) i1 h1))))) (sealed% (have P := unmerged% H.2.2.2.2.2.2.2.2.2.2.2.2.2.2.2.2.2.2.2.1; (fun i0 h0 => (sealBit (sealAll P i0 h0))))) (sealed% (have P := unmerged% H.2.2.2.2.2.2.2.2.2.2.2.2.2.2.2.2.2.2.2.2.1; (fun i0 h0 i1 h1 i2 h2 i3 h3 => (sealBit (sealAll (sealAll (sealAll (sealAll P i0 h0) i1 h1) i2 h2) i3 h3))))) (sealed% (have P := unmerged% H.2.2.2.2.2.2.2.2.2.2.2.2.2.2.2.2.2.2.2.2.2.1; (fun i0 h0 i1 h1 i2 h2 => (sealOr (sealBit (sealAll (sealAll (sealAll P i0 h0) i1 h1) i2 h2)) (fun h3 => h3) (fun h3 => (fun i4 h4 i5 h5 i6 h6 => (sealBit (sealAll (sealAll (sealAll h3 i4 h4) i5 h5) i6 h6))))))))
class Walk.Num.Holds : Prop where
  «first» : (∀ «m» : ℕ, «m» < (2 : ℕ) → (((5 : ℕ) ≤ (Numerics1.«wkQ» «m»)) ∧ (((0 : ℕ) < (Numerics1.«wkLen» «m» (1 : ℕ))) ∧ (((Numerics1.«wkPt» «m» (1 : ℕ) (0 : ℕ) (0 : ℕ)) = (16912 : ℕ)) ∧ (∀ «k» : ℕ, «k» < (3 : ℕ) → (((Numerics1.«wkLen» «m» («k» + (2 : ℕ))) = (0 … (the rest restates the numerics in Lean)
set_option Elab.async false in theorem Walk.Num.holds (H : Facts) : _root_.Walk.Num.Holds := @_root_.Walk.Num.Holds.mk (sealed% (have P := unmerged% H.2.2.2.2.2.2.2.2.2.2.2.2.2.2.2.2.2.2.2.2.2.2.1; (fun i0 h0 => (And.intro (And.left (sealBit (sealAll P i0 h0))) (And.intro (And.left (And.right (sealBit (sealAll P i0 h0)))) (And.intro (And.left (And.right (And.right (sealBit (sealAll P i0 h0))))) (fun i4 h4 => (sealBit (sealAll (And.right (And.right (And.right (sealBit (sealAll P i0 h0))))) i4 h4))))))))) (sealed% (have P := unmerged% H.2.2.2.2.2.2.2.2.2.2.2.2.2.2.2.2.2.2.2.2.2.2.2.1; (fun i0 h0 i1 h1 i2 h2 => (And.intro (And.left (sealBit (sealAll (sealAll (sealAll P i0 h0) i1 h1) i2 h2))) (fun i4 h4 => (sealBit (sealAll (And.right (sealBit (sealAll (sealAll (sealAll P i0 h0) i1 h1) i2 h2))) i4 h4))))))) (sealed% (have P := unmerged% H.2.2.2.2.2.2.2.2.2.2.2.2.2.2.2.2.2.2.2.2.2.2.2.2.1; (fun i0 h0 i1 h1 i2 h2 => (sealOr (sealBit (sealAll (sealAll (sealAll P i0 h0) i1 h1) i2 h2)) (fun h3 => h3) (fun h3 => (And.intro (And.left h3) (And.intro (And.left (And.right h3)) (And.intro (And.left (And.right (And.right h3))) (And.intro (fun i8 h8 => (sealBit (sealAll (And.left (And.right (And.right (And.right h3)))) i8 h8))) (And.intro (fun i9 h9 => (sealBit (sealAll (And.left (And.right (And.right (And.right (And.right h3))))) i9 h9))) (And.right (And.right (And.right (And.right (And.right h3))))))))))))))) (sealed% (have P := unmerged% H.2.2.2.2.2.2.2.2.2.2.2.2.2.2.2.2.2.2.2.2.2.2.2.2.2.1; (fun i0 h0 => (sealBit (sealAll P i0 h0))))) (sealed% (have P := unmerged% H.2.2.2.2.2.2.2.2.2.2.2.2.2.2.2.2.2.2.2.2.2.2.2.2.2.2.1; (And.intro (And.left P) (And.intro (And.left (And.right P)) (And.intro (And.left (And.right (And.right P))) (fun i3 h3 => (sealBit (sealAll (And.right (And.right (And.right P))) i3 h3))))))))
class Mix.Tori.Holds : Prop where
  [parent0 : _root_.Mix.Slab.Holds]
  [parent1 : _root_.Walk.Num.Holds]
  «sizes» : (∀ «k» : ℕ, «k» < ((Numerics1.«hxLast») + (1 : ℕ)) → (((2 : ℕ) < (Numerics1.«hxL» «k»)) ∧ ((Numerics1.«hxL» «k») ≤ (Numerics1.«hxN» «k»))))
  «wide» : (∀ «k» : ℕ, «k» < … (the rest restates the numerics in Lean)
attribute [instance] Mix.Tori.Holds.parent0
attribute [instance] Mix.Tori.Holds.parent1
set_option Elab.async false in theorem Mix.Tori.holds (H : Facts) : _root_.Mix.Tori.Holds := @_root_.Mix.Tori.Holds.mk (_root_.Mix.Slab.holds H) (_root_.Walk.Num.holds H) (sealed% (have P := unmerged% H.2.2.2.2.2.2.2.2.2.2.2.2.2.2.2.2.2.2.2.2.2.2.2.2.2.2.2.1; (fun i0 h0 => (sealBit (sealAll P i0 h0))))) (sealed% (have P := unmerged% H.2.2.2.2.2.2.2.2.2.2.2.2.2.2.2.2.2.2.2.2.2.2.2.2.2.2.2.2.1; (fun i0 h0 => (sealBit (sealAll P i0 h0))))) (sealed% (have P := unmerged% H.2.2.2.2.2.2.2.2.2.2.2.2.2.2.2.2.2.2.2.2.2.2.2.2.2.2.2.2.2.1; P))
class Flow.Form.Holds : Prop where
  [parent0 : _root_.Flow.Step.Holds]
  [parent1 : _root_.Mix.Tori.Holds]
  «sizes» : (∀ «e» : ℕ, «e» < ((2 : ℕ) * (Numerics1.«hxSlabs»)) → (∀ «k» : ℕ, «k» < ((Numerics1.«hxLast») + (1 : ℕ)) → (((Numerics1.«hxL» «k») < (64 : ℕ)) ∧ (((Numerics1.«flN» «e» «k») ≤ … (the rest restates the numerics in Lean)
attribute [instance] Flow.Form.Holds.parent0
attribute [instance] Flow.Form.Holds.parent1
set_option Elab.async false in theorem Flow.Form.holds (H : Facts) : _root_.Flow.Form.Holds := @_root_.Flow.Form.Holds.mk (_root_.Flow.Step.holds H) (_root_.Mix.Tori.holds H) (sealed% (have P := unmerged% H.2.2.2.2.2.2.2.2.2.2.2.2.2.2.2.2.2.2.2.2.2.2.2.2.2.2.2.2.2.2.1; (fun i0 h0 i1 h1 => (sealBit (sealAll (sealAll P i0 h0) i1 h1))))) (sealed% (have P := unmerged% H.2.2.2.2.2.2.2.2.2.2.2.2.2.2.2.2.2.2.2.2.2.2.2.2.2.2.2.2.2.2.2.1; (fun i0 h0 i1 h1 i2 h2 i3 h3 => (sealBit (sealAll (sealAll (sealAll (sealAll P i0 h0) i1 h1) i2 h2) i3 h3)))))
class Flow.Ends.Holds : Prop where
  [parent0 : _root_.Flow.Form.Holds]
attribute [instance] Flow.Ends.Holds.parent0
set_option Elab.async false in theorem Flow.Ends.holds (H : Facts) : _root_.Flow.Ends.Holds := @_root_.Flow.Ends.Holds.mk (_root_.Flow.Form.holds H)
class Stat.Loss.Holds : Prop where
  [parent0 : _root_.Sketch.Probe.Holds]
attribute [instance] Stat.Loss.Holds.parent0
set_option Elab.async false in theorem Stat.Loss.holds (H : Facts) : _root_.Stat.Loss.Holds := @_root_.Stat.Loss.Holds.mk (_root_.Sketch.Probe.holds H)
class Stat.Plan.Holds : Prop where
  [parent0 : _root_.Stat.Loss.Holds]
  «cols» : (∀ «e» : ℕ, «e» < ((2 : ℕ) * (Numerics1.«stNets»)) → (((Numerics1.«stR» «e» (0 : ℕ)) = (1 : ℕ)) ∧ (∀ «i» : ℕ, «i» < ((Numerics1.«stK» «e») + (1 : ℕ)) → ((Numerics1.«stR» «e» «i») ≤ (256 : ℕ)))))
  «piece» : (∀ «e» : … (the rest restates the numerics in Lean)
attribute [instance] Stat.Plan.Holds.parent0
set_option Elab.async false in theorem Stat.Plan.holds (H : Facts) : _root_.Stat.Plan.Holds := @_root_.Stat.Plan.Holds.mk (_root_.Stat.Loss.holds H) (sealed% (have P := unmerged% H.2.2.2.2.2.2.2.2.2.2.2.2.2.2.2.2.2.2.2.2.2.2.2.2.2.2.2.2.2.2.2.2.1; (fun i0 h0 => (And.intro (And.left (sealBit (sealAll P i0 h0))) (fun i2 h2 => (sealBit (sealAll (And.right (sealBit (sealAll P i0 h0))) i2 h2))))))) (sealed% (have P := unmerged% H.2.2.2.2.2.2.2.2.2.2.2.2.2.2.2.2.2.2.2.2.2.2.2.2.2.2.2.2.2.2.2.2.2.1; (fun i0 h0 i1 h1 => (sealBit (sealAll (sealAll P i0 h0) i1 h1))))) (sealed% (have P := unmerged% H.2.2.2.2.2.2.2.2.2.2.2.2.2.2.2.2.2.2.2.2.2.2.2.2.2.2.2.2.2.2.2.2.2.2.1; (fun i0 h0 i1 h1 i2 h2 => (sealBit (sealAll (sealAll (sealAll P i0 h0) i1 h1) i2 h2))))) (sealed% (have P := unmerged% H.2.2.2.2.2.2.2.2.2.2.2.2.2.2.2.2.2.2.2.2.2.2.2.2.2.2.2.2.2.2.2.2.2.2.2.1; (fun i0 h0 i1 h1 i2 h2 => (sealBit (sealAll (sealAll (sealAll P i0 h0) i1 h1) i2 h2))))) (sealed% (have P := unmerged% H.2.2.2.2.2.2.2.2.2.2.2.2.2.2.2.2.2.2.2.2.2.2.2.2.2.2.2.2.2.2.2.2.2.2.2.2.1; (fun i0 h0 => (sealBit (sealAll P i0 h0))))) (sealed% (have P := unmerged% H.2.2.2.2.2.2.2.2.2.2.2.2.2.2.2.2.2.2.2.2.2.2.2.2.2.2.2.2.2.2.2.2.2.2.2.2.2.1; (fun i0 h0 => (sealBit (sealAll P i0 h0))))) (sealed% (have P := unmerged% H.2.2.2.2.2.2.2.2.2.2.2.2.2.2.2.2.2.2.2.2.2.2.2.2.2.2.2.2.2.2.2.2.2.2.2.2.2.2.1; P))
class Fv.Base.Holds : Prop where
  [parent0 : _root_.NL.Flat.Holds]
  [parent1 : _root_.Stat.Plan.Holds]
  [parent2 : _root_.Zip.Names.Holds]
  «sizes» : (∀ «e» : ℕ, «e» < ((2 : ℕ) * (Numerics1.«hxSlabs»)) → (((Numerics1.«hxDim» («e» / (2 : ℕ))) ≤ (256 : ℕ)) ∧ (((Numerics1.«hxChi» «e») ≤ (4096 : … (the rest restates the numerics in Lean)
attribute [instance] Fv.Base.Holds.parent0
attribute [instance] Fv.Base.Holds.parent1
attribute [instance] Fv.Base.Holds.parent2
set_option Elab.async false in theorem Fv.Base.holds (H : Facts) : _root_.Fv.Base.Holds := @_root_.Fv.Base.Holds.mk (_root_.NL.Flat.holds H) (_root_.Stat.Plan.holds H) (_root_.Zip.Names.holds H) (sealed% (have P := unmerged% H.2.2.2.2.2.2.2.2.2.2.2.2.2.2.2.2.2.2.2.2.2.2.2.2.2.2.2.2.2.2.2.2.2.2.2.2.2.2.2.2.1; (fun i0 h0 => (sealBit (sealAll P i0 h0))))) (sealed% (have P := unmerged% H.2.2.2.2.2.2.2.2.2.2.2.2.2.2.2.2.2.2.2.2.2.2.2.2.2.2.2.2.2.2.2.2.2.2.2.2.2.2.2.2.2.1; (fun i0 h0 i1 h1 => (sealBit (sealAll (sealAll P i0 h0) i1 h1))))) (sealed% (have P := unmerged% H.2.2.2.2.2.2.2.2.2.2.2.2.2.2.2.2.2.2.2.2.2.2.2.2.2.2.2.2.2.2.2.2.2.2.2.2.2.2.2.2.2.2.1; (fun i0 h0 i1 h1 i2 h2 => (sealBit (sealAll (sealAll (sealAll P i0 h0) i1 h1) i2 h2))))) (sealed% (have P := unmerged% H.2.2.2.2.2.2.2.2.2.2.2.2.2.2.2.2.2.2.2.2.2.2.2.2.2.2.2.2.2.2.2.2.2.2.2.2.2.2.2.2.2.2.2.1; (fun i0 h0 i1 h1 i2 h2 i3 h3 => (sealBit (sealAll (sealAll (sealAll (sealAll P i0 h0) i1 h1) i2 h2) i3 h3))))) (sealed% (have P := unmerged% H.2.2.2.2.2.2.2.2.2.2.2.2.2.2.2.2.2.2.2.2.2.2.2.2.2.2.2.2.2.2.2.2.2.2.2.2.2.2.2.2.2.2.2.2.1; (fun i0 h0 i1 h1 i2 h2 => (sealBit (sealAll (sealAll (sealAll P i0 h0) i1 h1) i2 h2))))) (sealed% (have P := unmerged% H.2.2.2.2.2.2.2.2.2.2.2.2.2.2.2.2.2.2.2.2.2.2.2.2.2.2.2.2.2.2.2.2.2.2.2.2.2.2.2.2.2.2.2.2.2.1; (fun i0 h0 i1 h1 => (sealBit (sealAll (sealAll P i0 h0) i1 h1))))) (sealed% (have P := unmerged% H.2.2.2.2.2.2.2.2.2.2.2.2.2.2.2.2.2.2.2.2.2.2.2.2.2.2.2.2.2.2.2.2.2.2.2.2.2.2.2.2.2.2.2.2.2.2.1; P))
class Fv.Run.Holds : Prop where
  [parent0 : _root_.Fv.Base.Holds]
attribute [instance] Fv.Run.Holds.parent0
set_option Elab.async false in theorem Fv.Run.holds (H : Facts) : _root_.Fv.Run.Holds := @_root_.Fv.Run.Holds.mk (_root_.Fv.Base.holds H)
class Stat.Run.Holds : Prop where
  [parent0 : _root_.Stat.Plan.Holds]
  «pass» : (1 : ℝ) / 10 ^ 9 < Chance.law.real {«draw» : Chance.Draw | ((Numerics1.«stPass» «draw») = (1 : ℕ))}
attribute [instance] Stat.Run.Holds.parent0
set_option Elab.async false in theorem Stat.Run.holds (H : Facts) : _root_.Stat.Run.Holds := @_root_.Stat.Run.Holds.mk (_root_.Stat.Plan.holds H) (sealed% (lt_of_lt_of_le H.2.2.2.2.2.2.2.2.2.2.2.2.2.2.2.2.2.2.2.2.2.2.2.2.2.2.2.2.2.2.2.2.2.2.2.2.2.2.2.2.2.2.2.2.2.2.2.2.2.2.2.2.2.2.2.2.2.2.1 (MeasureTheory.measureReal_mono fun d (p : Passes d) => p.1)))
class Fv.Link.Holds : Prop where
  [parent0 : _root_.Fv.Run.Holds]
  [parent1 : _root_.Stat.Run.Holds]
  [parent2 : _root_.Zip.Crude.Holds]
  «fvGain_eq» : ∀ («e» : ℕ), Numerics1.«fvGain» «e» = ((Numerics1.«zipB» «e»))
  «stRun_eq» : ∀ («dr» : Chance.Draw) («e» : ℕ), Numerics1.«stRun» «dr» «e» = ((Numerics1.«fvRun» «dr» «e»))
attribute [instance] Fv.Link.Holds.parent0
attribute [instance] Fv.Link.Holds.parent1
attribute [instance] Fv.Link.Holds.parent2
set_option Elab.async false in theorem Fv.Link.holds (H : Facts) : _root_.Fv.Link.Holds := @_root_.Fv.Link.Holds.mk (_root_.Fv.Run.holds H) (_root_.Stat.Run.holds H) (_root_.Zip.Crude.holds H) (sealed% (unmerged% Numerics.«fvGain».eq_def)) (sealed% (unmerged% Numerics.«stRun».eq_def))
class Zip.All.Holds : Prop where
  [parent0 : _root_.Flow.Ends.Holds]
  [parent1 : _root_.Fv.Link.Holds]
  [parent2 : _root_.Mix.Tori.Holds]
  «stDecay_eq» : ∀ («e» : ℕ) («k» : ℕ), Numerics1.«stDecay» «e» «k» = ((Numerics1.«zipDecay» «e» «k»))
  «gain» : (∀ «e» : ℕ, «e» < ((2 : ℕ) * … (the rest restates the numerics in Lean)
attribute [instance] Zip.All.Holds.parent0
attribute [instance] Zip.All.Holds.parent1
attribute [instance] Zip.All.Holds.parent2
set_option Elab.async false in theorem Zip.All.holds (H : Facts) : _root_.Zip.All.Holds := @_root_.Zip.All.Holds.mk (_root_.Flow.Ends.holds H) (_root_.Fv.Link.holds H) (_root_.Mix.Tori.holds H) (sealed% (unmerged% Numerics.«stDecay».eq_def)) (sealed% (have P := unmerged% H.2.2.2.2.2.2.2.2.2.2.2.2.2.2.2.2.2.2.2.2.2.2.2.2.2.2.2.2.2.2.2.2.2.2.2.2.2.2.2.2.2.2.2.2.2.2.2.1; P)) (sealed% (have P := unmerged% H.2.2.2.2.2.2.2.2.2.2.2.2.2.2.2.2.2.2.2.2.2.2.2.2.2.2.2.2.2.2.2.2.2.2.2.2.2.2.2.2.2.2.2.2.2.2.2.2.1; (fun i0 h0 => (And.intro (And.left (sealBit (sealAll P i0 h0))) (fun i2 h2 => (sealBit (sealAll (And.right (sealBit (sealAll P i0 h0))) i2 h2))))))) (sealed% (unmerged% Numerics.«flSmall».eq_def))
class Two.Mod.Holds : Prop where
  [parent0 : _root_.NL.Sides.Holds]
  «slots» : (∀ «i» : ℕ, «i» < (Numerics1.«hxSlabs») → (∀ «f» : ℕ, «f» < (2 : ℕ) → (∀ «b» : ℕ, «b» < (Numerics1.«hxChi» (((2 : ℕ) * «i») + «f»)) → (((Numerics1.«twBlock» (((2 : ℕ) * «i») + «f») «b») < (Numerics1.«twBlocks» «i»)) ∧ … (the rest restates the numerics in Lean)
attribute [instance] Two.Mod.Holds.parent0
set_option Elab.async false in theorem Two.Mod.holds (H : Facts) : _root_.Two.Mod.Holds := @_root_.Two.Mod.Holds.mk (_root_.NL.Sides.holds H) (sealed% (have P := unmerged% H.2.2.2.2.2.2.2.2.2.2.2.2.2.2.2.2.2.2.2.2.2.2.2.2.2.2.2.2.2.2.2.2.2.2.2.2.2.2.2.2.2.2.2.2.2.2.2.2.2.1; (fun i0 h0 i1 h1 i2 h2 => (And.intro (And.left (sealBit (sealAll (sealAll (sealAll P i0 h0) i1 h1) i2 h2))) (And.intro (And.left (And.right (sealBit (sealAll (sealAll (sealAll P i0 h0) i1 h1) i2 h2)))) (And.intro (And.left (And.right (And.right (sealBit (sealAll (sealAll (sealAll P i0 h0) i1 h1) i2 h2))))) (fun i6 h6 => (sealBit (sealAll (And.right (And.right (And.right (sealBit (sealAll (sealAll (sealAll P i0 h0) i1 h1) i2 h2))))) i6 h6))))))))) (sealed% (have P := unmerged% H.2.2.2.2.2.2.2.2.2.2.2.2.2.2.2.2.2.2.2.2.2.2.2.2.2.2.2.2.2.2.2.2.2.2.2.2.2.2.2.2.2.2.2.2.2.2.2.2.2.2.1; (fun i0 h0 => (sealBit (sealAll P i0 h0)))))
class Two.Tiles.Holds : Prop where
  [parent0 : _root_.NL.Sides.Holds]
attribute [instance] Two.Tiles.Holds.parent0
set_option Elab.async false in theorem Two.Tiles.holds (H : Facts) : _root_.Two.Tiles.Holds := @_root_.Two.Tiles.Holds.mk (_root_.NL.Sides.holds H)
class Two.Test.Holds : Prop where
  [parent0 : _root_.Two.Mod.Holds]
  [parent1 : _root_.NL.Flat.Holds]
  [parent2 : _root_.Two.Tiles.Holds]
  «test» : (1 : ℝ) / 10 ^ 9 < Chance.law.real {«draw» : Chance.Draw | (∀ «a» : ℕ, «a» < (((Numerics1.«hxSlabs») / (7 : ℕ)) + (1 : ℕ)) → (∀ «b» : ℕ, «b» < (7 : ℕ) → (((Numerics1.«hxSlabs») ≤ (((7 : ℕ) * «a») + «b»)) ∨ ((Numerics1.«twFails» «draw» (((7 : ℕ) * «a») + «b»)) = (0 : ℕ)))))}
attribute [instance] Two.Test.Holds.parent0
attribute [instance] Two.Test.Holds.parent1
attribute [instance] Two.Test.Holds.parent2
set_option Elab.async false in theorem Two.Test.holds (H : Facts) : _root_.Two.Test.Holds := @_root_.Two.Test.Holds.mk (_root_.Two.Mod.holds H) (_root_.NL.Flat.holds H) (_root_.Two.Tiles.holds H) (sealed% (lt_of_lt_of_le H.2.2.2.2.2.2.2.2.2.2.2.2.2.2.2.2.2.2.2.2.2.2.2.2.2.2.2.2.2.2.2.2.2.2.2.2.2.2.2.2.2.2.2.2.2.2.2.2.2.2.2.2.2.2.2.2.2.2.1 (MeasureTheory.measureReal_mono fun d (p : Passes d) => p.2.1)))
class Two.Num.Holds : Prop where
  [parent0 : _root_.Top.Out.Holds]
attribute [instance] Two.Num.Holds.parent0
set_option Elab.async false in theorem Two.Num.holds (H : Facts) : _root_.Two.Num.Holds := @_root_.Two.Num.Holds.mk (_root_.Top.Out.holds H)
class Two.Out.Holds : Prop where
  [parent0 : _root_.Two.Test.Holds]
  [parent1 : _root_.Two.Num.Holds]
  [parent2 : _root_.Chan.Narrow.Holds]
  «weight» : (∀ «i» : ℕ, «i» < (Numerics1.«hxSlabs») → ((Numerics1.«twVal» (10 : ℕ) (0 : ℕ) «i» (6 : ℕ) (4 : ℕ)) ≠ (0 : ℝ)))
attribute [instance] Two.Out.Holds.parent0
attribute [instance] Two.Out.Holds.parent1
attribute [instance] Two.Out.Holds.parent2
set_option Elab.async false in theorem Two.Out.holds (H : Facts) : _root_.Two.Out.Holds := @_root_.Two.Out.Holds.mk (_root_.Two.Test.holds H) (_root_.Two.Num.holds H) (_root_.Chan.Narrow.holds H) (sealed% (have P := unmerged% H.2.2.2.2.2.2.2.2.2.2.2.2.2.2.2.2.2.2.2.2.2.2.2.2.2.2.2.2.2.2.2.2.2.2.2.2.2.2.2.2.2.2.2.2.2.2.2.2.2.2.2.1; (fun i0 h0 => (sealBit (sealAll P i0 h0)))))
class Tube.Out.Holds : Prop where
  [parent0 : _root_.Tube.Layer.Holds]
  [parent1 : _root_.Tube.Wide.Holds]
attribute [instance] Tube.Out.Holds.parent0
attribute [instance] Tube.Out.Holds.parent1
set_option Elab.async false in theorem Tube.Out.holds (H : Facts) : _root_.Tube.Out.Holds := @_root_.Tube.Out.Holds.mk (_root_.Tube.Layer.holds H) (_root_.Tube.Wide.holds H)
class Top.Encl.Holds : Prop where
  [parent0 : _root_.Top.Mix.Holds]
  [parent1 : _root_.Zip.All.Holds]
  [parent2 : _root_.Two.Out.Holds]
  [parent3 : _root_.Tube.Out.Holds]
  «flK_eq» : ∀ («e» : ℕ) («k» : ℕ), Numerics1.«flK» «e» «k» = (let «a» : ℝ := ((Numerics1.«zipLam» «e») ^ (Numerics1.«hxL» … (the rest restates the numerics in Lean)
attribute [instance] Top.Encl.Holds.parent0
attribute [instance] Top.Encl.Holds.parent1
attribute [instance] Top.Encl.Holds.parent2
attribute [instance] Top.Encl.Holds.parent3
set_option Elab.async false in theorem Top.Encl.holds (H : Facts) : _root_.Top.Encl.Holds := @_root_.Top.Encl.Holds.mk (_root_.Top.Mix.holds H) (_root_.Zip.All.holds H) (_root_.Two.Out.holds H) (_root_.Tube.Out.holds H) (sealed% (unmerged% Numerics.«flK».eq_def)) (sealed% (have P := unmerged% H.2.2.2.2.2.2.2.2.2.2.2.2.2.2.2.2.2.2.2.2.2.2.2.2.2.2.2.2.2.2.2.2.2.2.2.2.2.2.2.2.2.2.2.2.2.2.2.2.2.2.2.2.1; (fun i0 h0 i1 h1 => (sealBit (sealAll (sealAll P i0 h0) i1 h1))))) (sealed% (have P := unmerged% H.2.2.2.2.2.2.2.2.2.2.2.2.2.2.2.2.2.2.2.2.2.2.2.2.2.2.2.2.2.2.2.2.2.2.2.2.2.2.2.2.2.2.2.2.2.2.2.2.2.2.2.2.2.1; (fun i0 h0 i1 h1 => (sealBit (sealAll (sealAll P i0 h0) i1 h1))))) (sealed% (have P := unmerged% H.2.2.2.2.2.2.2.2.2.2.2.2.2.2.2.2.2.2.2.2.2.2.2.2.2.2.2.2.2.2.2.2.2.2.2.2.2.2.2.2.2.2.2.2.2.2.2.2.2.2.2.2.2.2.1; (fun i0 h0 i1 h1 => (sealBit (sealAll (sealAll P i0 h0) i1 h1))))) (sealed% (unmerged% Numerics.«hxMid».eq_def)) (sealed% (unmerged% Numerics.«hxRad».eq_def)) (sealed% (unmerged% Numerics.«hxErr».eq_def))
class Mix.Low.Holds : Prop where
  [parent0 : _root_.Mix.Tori.Holds]
  «concave» : ((Numerics1.«pepsSum» (Numerics1.«hxLast») (0 : ℝ) (1 : ℝ)) ≤ (0 : ℝ))
  «test» : ((Numerics1.«pepsTest» (Numerics1.«hxLast») (Numerics1.«pepsRoot» (Numerics1.«hxLast») (0 : ℕ))) < (0 : ℝ))
attribute [instance] Mix.Low.Holds.parent0
set_option Elab.async false in theorem Mix.Low.holds (H : Facts) : _root_.Mix.Low.Holds := @_root_.Mix.Low.Holds.mk (_root_.Mix.Tori.holds H) (sealed% (have P := unmerged% H.2.2.2.2.2.2.2.2.2.2.2.2.2.2.2.2.2.2.2.2.2.2.2.2.2.2.2.2.2.2.2.2.2.2.2.2.2.2.2.2.2.2.2.2.2.2.2.2.2.2.2.2.2.2.2.1; P)) (sealed% (have P := unmerged% H.2.2.2.2.2.2.2.2.2.2.2.2.2.2.2.2.2.2.2.2.2.2.2.2.2.2.2.2.2.2.2.2.2.2.2.2.2.2.2.2.2.2.2.2.2.2.2.2.2.2.2.2.2.2.2.2.1; P))
class Top.BoundL.Holds : Prop where
  [parent0 : _root_.Top.Encl.Holds]
  [parent1 : _root_.Mix.Low.Holds]
  «bound» : ((0.878653781431031456888237279824 : ℝ) ≤ Numerics1.«pepsLower»)
attribute [instance] Top.BoundL.Holds.parent0
attribute [instance] Top.BoundL.Holds.parent1
set_option Elab.async false in theorem Top.BoundL.holds (H : Facts) : _root_.Top.BoundL.Holds := @_root_.Top.BoundL.Holds.mk (_root_.Top.Encl.holds H) (_root_.Mix.Low.holds H) (sealed% (have P := unmerged% H.2.2.2.2.2.2.2.2.2.2.2.2.2.2.2.2.2.2.2.2.2.2.2.2.2.2.2.2.2.2.2.2.2.2.2.2.2.2.2.2.2.2.2.2.2.2.2.2.2.2.2.2.2.2.2.2.2.1; P))
-- Only for speed.  These instances lead to long searches that fail, and the next ones are found slowly and often.
set_option linter.all false
attribute [-instance] Zero.instNonempty One.instNonempty infSet_to_nonempty supSet_to_nonempty IrreducibleSpace.toNonempty ConnectedSpace.toNonempty
  top_nonempty bot_nonempty AddTorsor.nonempty … (more names)
namespace Speed
instance {G} [AddGroup G] : Nonempty G := ⟨0⟩
instance : Nonempty Chance.Draw := ⟨0⟩
instance : AddLeftMono ℝ := inferInstance
instance : AddRightMono ℝ := inferInstance
instance : AddLeftStrictMono ℝ := inferInstance
instance : AddRightStrictMono ℝ := inferInstance
instance : AddLeftMono ℕ := inferInstance
instance : AddRightMono ℕ := inferInstance
instance : PosMulMono ℝ := inferInstance
instance : MulPosMono ℝ := inferInstance
instance : PosMulStrictMono ℝ := inferInstance
instance : PosMulReflectLT ℝ := inferInstance
instance : MulPosReflectLT ℝ := inferInstance
instance : CharZero ℝ := inferInstance
instance : OrderedSub ℝ := inferInstance
instance : ExistsAddOfLE ℝ := inferInstance
instance : NoZeroDivisors ℝ := inferInstance
instance : NeZero (1 : ℝ) := inferInstance
instance : IsOrderedRing ℤ := inferInstance
instance : Std.IsPreorder ℤ := inferInstance
instance : Lean.Grind.NoNatZeroDivisors ℝ := inferInstance
end Speed
-- Otherwise the search goes through étale algebras, which the kernels must then replay.
attribute [instance high] DivisionSemiring.to_moduleIsTorsionFree
section -- Hex.Defs


/-! Honeycomb tensor networks on a cylinder: the definitions that all parts share (docs/DESIGN.md). -/

namespace Hex
open Matrix Finset
open scoped Kronecker

/-- A tensor with a physical leg and two bond legs. -/
abbrev Ten (P ι κ : Type*) := P → Matrix ι κ ℝ

variable {P ι ι' κ κ' : Type*}

def Sym (A : Ten P ι ι) : Prop := ∀ s a b, A s a b = A s b a

/-- A vertex of the honeycomb is symmetric in its three legs. -/
structure Vertex (V : Ten P P P) : Prop where
  sym : Sym V
  swap : ∀ s a b, V s a b = V a s b

def Signs (σ : ι → ℝ) : Prop := ∀ a, σ a * σ a = 1

def flat (B : Ten P ι κ) : Matrix ι (P × κ) ℝ := of fun μ p => B p.1 μ p.2

/-- Sector 0 is the vacuum `o`, and sector 1 is the rest. -/
def sector [DecidableEq ι] (o a : ι) : Fin 2 := if a = o then 0 else 1

variable [Fintype P] [Fintype ι] [Fintype κ]

/-- Two tensors joined along their physical legs. -/
def gate (X : Ten P ι ι') (Y : Ten P κ κ') : Matrix (ι × κ) (ι' × κ') ℝ := ∑ s, X s ⊗ₖ Y s

/-- The squared Frobenius norm with weights. -/
def wsq (x : ι → ℝ) (y : κ → ℝ) (M : Matrix ι κ ℝ) : ℝ := ∑ a, ∑ b, x a * y b * M a b ^ 2

/-- `∑ s, q s • (A s)ᵀ * diagonal x * A s ≤ diagonal y`. -/
def Lmi (A : Ten P ι κ) (q : P → ℝ) (x : ι → ℝ) (y : κ → ℝ) : Prop :=
  ∀ v : κ → ℝ, ∑ s, ∑ a, q s * x a * (A s *ᵥ v) a ^ 2 ≤ ∑ b, y b * v b ^ 2

variable [DecidableEq P] [DecidableEq ι] [DecidableEq κ]

/-- `n i j k` bounds the norm of `A s a b` as a map from `b` in sector `k` to `(s, a)` in sectors `(i, j)`. -/
structure Blocks (A : Ten P ι ι) (p : P) (o : ι) (n : Fin 2 → Fin 2 → Fin 2 → ℝ) : Prop where
  nonneg : ∀ i j k, 0 ≤ n i j k
  le : ∀ i j k (v : ι → ℝ), (∀ b, sector o b ≠ k → v b = 0) →
    ∑ s with sector p s = i, ∑ a with sector o a = j, (A s *ᵥ v) a ^ 2 ≤ n i j k ^ 2 * ∑ b, v b ^ 2

/-- The matrix product state on `L` legs. -/
def ring (L : ℕ) (Γ : Ten P ι ι) (σ : ι → ℝ) (s : Fin L → P) : ℝ :=
  trace (List.ofFn fun i => Γ (s i) * diagonal σ).prod

/-- One row: `Tri` splits each incoming leg in two, and `Site` merges adjacent halves. -/
def rowT (L : ℕ) (Site Tri : Ten P P P) : Matrix (Fin L → P) (Fin L → P) ℝ :=
  of fun t s => trace (List.ofFn fun i => Tri (s i) * Site (t i)).prod

def torusZ (L N : ℕ) (Site Tri : Ten P P P) : ℝ := trace (rowT L Site Tri ^ N)

/-- `merge V X σ Y a μ ν = ∑ b c γ, V a b c * X b μ γ * σ γ * Y c ν γ`. -/
def merge (V : Ten P P P) (X : Ten P ι κ) (σ : κ → ℝ) (Y : Ten P ι' κ) : Ten P ι ι' :=
  fun a => flat X * (V a ⊗ₖ diagonal σ) * (flat Y)ᵀ

def mergeDefect (V : Ten P P P) (X : Ten P ι κ) (σ : κ → ℝ) (Y : Ten P ι' κ) (c : ℝ) (Z : Ten P ι ι') :
    Ten P ι ι' := fun a => merge V X σ Y a - c • Z a

def splitDefect (V : Ten P P P) (Γ B : Ten P ι ι) (σ : ι → ℝ) : Matrix (P × ι) (P × ι) ℝ :=
  gate V Γ - (flat B)ᵀ * diagonal σ * flat B

/-- `M` maps the unit ball to within `ν` of the line through `r`. -/
def NearLine (M : Matrix ι ι ℝ) (r : ι → ℝ) (ν : ℝ) : Prop :=
  ∀ x : ι → ℝ, ∃ c : ℝ, ∑ a, (M *ᵥ x - c • r) a ^ 2 ≤ ν ^ 2 * ∑ a, x a ^ 2

end Hex

end

section -- Gap.Inst


/-! Shortcuts. Without them, instance search goes through Dedekind domains, which the kernels must then replay. -/

instance Gap.noetherianReal : IsNoetherianRing ℝ := PrincipalIdealRing.isNoetherianRing

instance Gap.torsionFreeReal {M : Type*} [AddCommMonoid M] [Module ℝ M] : Module.IsTorsionFree ℝ M :=
  DivisionSemiring.to_moduleIsTorsionFree

end

section -- Top.Len



/-! Euclidean, operator and Frobenius norms, by hand. -/

namespace Cyl
open Matrix Finset

variable {ι κ μ : Type*} [Fintype ι] [Fintype κ] [Fintype μ] {a b : ℝ} {x y : ι → ℝ}

noncomputable def len (x : ι → ℝ) : ℝ := √(∑ i, x i ^ 2)

lemma len_nonneg (x : ι → ℝ) : 0 ≤ len x := Real.sqrt_nonneg _

lemma len_sq (x : ι → ℝ) : len x ^ 2 = ∑ i, x i ^ 2 := Real.sq_sqrt (by positivity)

lemma len_sq_dot (x : ι → ℝ) : len x ^ 2 = x ⬝ᵥ x := by rw [len_sq]; /-> ⊢ ∑ i, x i ^ 2 = x ⬝ᵥ x -/ simp only [sq, dotProduct]

lemma len_le_iff (h : 0 ≤ a) : len x ≤ a ↔ len x ^ 2 ≤ a ^ 2 := (sq_le_sq₀ (len_nonneg x) h).symm

lemma abs_dot_le (x y : ι → ℝ) : |x ⬝ᵥ y| ≤ len x * len y :=
  abs_le_of_sq_le_sq (by rw [mul_pow, len_sq, len_sq]; /-> ⊢ (x ⬝ᵥ y) ^ 2 ≤ (∑ i, x i ^ 2) * ∑ i, y i ^ 2 -/ exact sum_mul_sq_le_sq_mul_sq _ _ _)
    (mul_nonneg (len_nonneg x) (len_nonneg y))

lemma len_mul_le {y : κ → ℝ} (hx : len x ≤ a) (hy : len y ≤ b) : len x * len y ≤ a * b :=
  mul_le_mul hx hy (len_nonneg y) ((len_nonneg x).trans hx)

lemma len_add_le (x y : ι → ℝ) : len (x + y) ≤ len x + len y := by
  rw [len_le_iff (add_nonneg (len_nonneg x) (len_nonneg y)), add_sq]
  --> ⊢ len (x + y) ^ 2 ≤ len x ^ 2 + 2 * len x * len y + len y ^ 2
  simp only [len_sq_dot, add_dotProduct, dotProduct_add, dotProduct_comm y x]
  --> ⊢ x ⬝ᵥ x + x ⬝ᵥ y + (x ⬝ᵥ y + y ⬝ᵥ y) ≤ x ⬝ᵥ x + 2 * len x * len y + y ⬝ᵥ y
  linarith [le_of_abs_le (abs_dot_le x y)]

lemma len_smul (a : ℝ) (x : ι → ℝ) : len (a • x) = |a| * len x := by
  simp only [len, Pi.smul_apply, smul_eq_mul, mul_pow, ← mul_sum]
  --> ⊢ √(a ^ 2 * ∑ i, x i ^ 2) = |a| * √(∑ i, x i ^ 2)
  rw [Real.sqrt_mul (sq_nonneg a), Real.sqrt_sq_eq_abs]

lemma len_sub_le (x y : ι → ℝ) : len (x - y) ≤ len x + len y := by
  simpa only [len, sub_eq_add_neg, Pi.neg_apply, neg_sq] using len_add_le x (-y)

structure OpLe (M : Matrix κ ι ℝ) (a : ℝ) : Prop where
  nonneg : 0 ≤ a
  le : ∀ x, len (M *ᵥ x) ≤ a * len x

noncomputable def frob (M : Matrix κ ι ℝ) : ℝ := len fun p : κ × ι => M p.1 p.2

variable {M M' : Matrix κ ι ℝ} {N : Matrix ι μ ℝ}

lemma frob_eq (M : Matrix κ ι ℝ) : frob M = √(∑ i, ∑ j, M i j ^ 2) := by
  rw [frob, len, Fintype.sum_prod_type]

lemma frob_sq (M : Matrix κ ι ℝ) : frob M ^ 2 = ∑ i, ∑ j, M i j ^ 2 := by
  rw [frob, len_sq, Fintype.sum_prod_type]

lemma frob_nonneg (M : Matrix κ ι ℝ) : 0 ≤ frob M := len_nonneg _

lemma frob_add_le (M M' : Matrix κ ι ℝ) : frob (M + M') ≤ frob M + frob M' := len_add_le _ _

lemma frob_sub_le (M M' : Matrix κ ι ℝ) : frob (M - M') ≤ frob M + frob M' := len_sub_le _ _

lemma frob_outer {y : κ → ℝ} (hx : len x ≤ a) (hy : len y ≤ b) : frob (vecMulVec x y) ≤ a * b := by
  refine le_of_eq_of_le ?_ (len_mul_le hx hy)
  --> ⊢ frob (vecMulVec x y) = len x * len y
  rw [frob_eq, len, len, ← Real.sqrt_mul (by positivity), sum_mul_sum]
  --> ⊢ √(∑ i, ∑ j, vecMulVec x y i j ^ 2) = √(∑ i, ∑ j, x i ^ 2 * y j ^ 2)
  simp only [vecMulVec_apply, mul_pow]

lemma abs_trace_mul_le (M : Matrix κ ι ℝ) (N : Matrix ι κ ℝ) : |trace (M * N)| ≤ frob M * frob N := by
  have : frob N = frob Nᵀ := by rw [frob_eq, frob_eq, sum_comm]; /-> ⊢ √(∑ y, ∑ x, N x y ^ 2) = √(∑ i, ∑ j, Nᵀ i j ^ 2) -/ rfl
  rw [this]
  --> ⊢ |(M * N).trace| ≤ frob M * frob Nᵀ
  refine le_of_eq_of_le ?_ (abs_dot_le _ _)
  --> ⊢ |(M * N).trace| = |(fun p => M p.1 p.2) ⬝ᵥ fun p => Nᵀ p.1 p.2|
  rw [dotProduct, Fintype.sum_prod_type]; /-> ⊢ |(M * N).trace| = |∑ x, ∑ y, M (x, y).1 (x, y).2 * Nᵀ (x, y).1 (x, y).2| -/ rfl

lemma OpLe.apply (h : OpLe M a) (hx : len x ≤ b) : len (M *ᵥ x) ≤ a * b :=
  (h.le x).trans (mul_le_mul_of_nonneg_left hx h.nonneg)

lemma OpLe.mul (h : OpLe M a) (h' : OpLe N b) : OpLe (M * N) (a * b) :=
  ⟨mul_nonneg h.1 h'.1, fun x => by rw [← mulVec_mulVec, mul_assoc]; /-> ⊢ len (M *ᵥ N *ᵥ x) ≤ a * (b * len x) -/ exact h.apply (h'.le x)⟩

lemma OpLe.sub (h : OpLe M a) (h' : OpLe M' b) : OpLe (M - M') (a + b) :=
  ⟨add_nonneg h.1 h'.1, fun x => by grw [sub_mulVec, len_sub_le, h.le, h'.le, add_mul]⟩

lemma OpLe.pow [DecidableEq ι] {M : Matrix ι ι ℝ} (h : OpLe M a) : ∀ n : ℕ, OpLe (M ^ n) (a ^ n)
  | 0 => ⟨zero_le_one, by simp⟩
  | n + 1 => (h.pow n).mul h

lemma OpLe.of_frob (h : frob M ≤ a) : OpLe M a := by
  refine ⟨(frob_nonneg M).trans h, fun x => le_trans ?_ (mul_le_mul_of_nonneg_right h (len_nonneg x))⟩
  --> x : ι → ℝ  ⊢ len (M *ᵥ x) ≤ frob M * len x
  rw [len_le_iff (mul_nonneg (frob_nonneg M) (len_nonneg x)), mul_pow, frob_sq, len_sq, len_sq, sum_mul]
  --> ⊢ ∑ i, (M *ᵥ x) i ^ 2 ≤ ∑ i, (∑ j, M i j ^ 2) * ∑ i, x i ^ 2
  exact sum_le_sum fun i _ => sum_mul_sq_le_sq_mul_sq _ _ _

lemma OpLe.frob_mul (h : OpLe M a) (h' : frob N ≤ b) : frob (M * N) ≤ a * b := by
  refine le_trans ?_ (mul_le_mul_of_nonneg_left h' h.1)
  --> ⊢ frob (M * N) ≤ a * frob N
  rw [← sq_le_sq₀ (frob_nonneg _) (mul_nonneg h.1 (frob_nonneg N)), mul_pow, frob_sq, frob_sq, sum_comm,
    sum_comm (γ := ι), mul_sum]
  --> ⊢ ∑ y, ∑ x, (M * N) x y ^ 2 ≤ ∑ i, a ^ 2 * ∑ x, N x i ^ 2
  refine sum_le_sum fun j _ => ?_
  --> j : μ;  x✝ : j ∈ univ  ⊢ ∑ x, (M * N) x j ^ 2 ≤ a ^ 2 * ∑ x, N x j ^ 2
  have := pow_le_pow_left₀ (len_nonneg _) (h.le fun i => N i j) 2
  --> this : len (M *ᵥ fun i => N i j) ^ 2 ≤ (a * len fun i => N i j) ^ 2
  rwa [mul_pow, len_sq, len_sq] at this

variable [DecidableEq ι]

/-- The orthogonal projection along `r`. -/
noncomputable def perp (r : ι → ℝ) : Matrix ι ι ℝ := 1 - vecMulVec r ((r ⬝ᵥ r)⁻¹ • r)

omit [Fintype κ] [DecidableEq ι] in
lemma outer_mulVec (u : κ → ℝ) (x y : ι → ℝ) : vecMulVec u x *ᵥ y = (x ⬝ᵥ y) • u := by
  rw [vecMulVec_mulVec, op_smul_eq_smul]

lemma perp_mulVec (r x : ι → ℝ) : perp r *ᵥ x = x - ((r ⬝ᵥ r)⁻¹ * r ⬝ᵥ x) • r := by
  rw [perp, sub_mulVec, one_mulVec, outer_mulVec, smul_dotProduct, smul_eq_mul]

lemma perp_self (r : ι → ℝ) : perp r *ᵥ r = 0 := by
  by_cases h : r ⬝ᵥ r = 0
  --> h : r ⬝ᵥ r = 0
  · rw [dotProduct_self_eq_zero.1 h, mulVec_zero]
  --> h : ¬r ⬝ᵥ r = 0
  · rw [perp_mulVec, inv_mul_cancel₀ h, one_smul, sub_self]

lemma opLe_perp (r : ι → ℝ) : OpLe (perp r) 1 := by
  refine ⟨zero_le_one, fun x => ?_⟩
  --> x : ι → ℝ  ⊢ len (perp r *ᵥ x) ≤ 1 * len x
  rw [one_mul, len_le_iff (len_nonneg x), len_sq_dot, len_sq_dot, perp_mulVec]
  --> ⊢ (x - ((r ⬝ᵥ r)⁻¹ * r ⬝ᵥ x) • r) ⬝ᵥ (x - ((r ⬝ᵥ r)⁻¹ * r ⬝ᵥ x) • r) ≤ x ⬝ᵥ x
  simp only [sub_dotProduct, dotProduct_sub, smul_dotProduct, dotProduct_smul, smul_eq_mul, dotProduct_comm x r]
  --> ⊢ x ⬝ᵥ x - (r ⬝ᵥ r)⁻¹ * r ⬝ᵥ x * r ⬝ᵥ x - (r ⬝ᵥ r)⁻¹ * r ⬝ᵥ x * (r ⬝ᵥ x - (r ⬝ᵥ r)⁻¹ * r ⬝ᵥ x * r ⬝ᵥ r) ≤ x ⬝ᵥ x
  have h0 : 0 ≤ (r ⬝ᵥ r)⁻¹ * (r ⬝ᵥ x) ^ 2 := by rw [← len_sq_dot]; /-> ⊢ 0 ≤ (len r ^ 2)⁻¹ * (r ⬝ᵥ x) ^ 2 -/ positivity
  linarith [mul_le_mul_of_nonneg_left (inv_mul_le_one (a := r ⬝ᵥ r)) h0]

lemma OpLe.of_nearLine {M : Matrix ι ι ℝ} {r : ι → ℝ} (h : Hex.NearLine M r a) (h0 : 0 ≤ a) :
    OpLe (perp r * M) a := by
  refine ⟨h0, fun x => ?_⟩
  --> x : ι → ℝ  ⊢ len ((perp r * M) *ᵥ x) ≤ a * len x
  obtain ⟨c, hc⟩ := h x
  --> c : ℝ;  hc : ∑ a, (M *ᵥ x - c • r) a ^ 2 ≤ a ^ 2 * ∑ a, x a ^ 2
  rw [← len_sq, ← len_sq, ← mul_pow, ← len_le_iff (mul_nonneg h0 (len_nonneg x))] at hc
  --> hc : len (M *ᵥ x - c • r) ≤ a * len x
  have := (opLe_perp r).apply hc
  --> this : len (perp r *ᵥ (M *ᵥ x - c • r)) ≤ 1 * (a * len x)
  rwa [mulVec_sub, mulVec_smul, perp_self, smul_zero, sub_zero, one_mul, mulVec_mulVec] at this

end Cyl

end

section -- Top.Trace


/-! Second-order perturbation theory for `trace (T ^ N)`, without eigenvalues or positivity. -/

namespace Cyl
open Matrix Finset

variable {ι : Type*} [Fintype ι] [DecidableEq ι] {A T : Matrix ι ι ℝ} {r l u w : ι → ℝ} {α β Λ ν1 ν F S e : ℝ}

lemma pow_rank_one (hT : T = A + vecMulVec u l) (m k : ℕ) :
    T ^ (m + 1) * A ^ k = T ^ m * A ^ (k + 1) + vecMulVec (T ^ m *ᵥ u) (l ᵥ* A ^ k) := by
  rw [← vecMulVec_mul, ← mul_vecMulVec, pow_succ, pow_succ', ← mul_assoc, ← add_mul, ← mul_add, ← hT]

lemma dot_rank_one (hT : T = A + vecMulVec u l) (h : ∀ k : ℕ, |l ⬝ᵥ A ^ k *ᵥ u| ≤ S)
    (hw : ∀ k : ℕ, |w ⬝ᵥ A ^ k *ᵥ u| ≤ S) (m k : ℕ) : |w ⬝ᵥ (T ^ m * A ^ k) *ᵥ u| ≤ (1 + S) ^ m * S := by
  induction m generalizing k with
  --> ⊢ |w ⬝ᵥ (T ^ 0 * A ^ k) *ᵥ u| ≤ (1 + S) ^ 0 * S
  | zero => simpa using hw k
  | succ m ih =>
    --> ih : ∀ (k : ℕ), |w ⬝ᵥ (T ^ m * A ^ k) *ᵥ u| ≤ (1 + S) ^ m * S
    --> ⊢ |w ⬝ᵥ (T ^ (m + 1) * A ^ k) *ᵥ u| ≤ (1 + S) ^ (m + 1) * S
    have S0 := (abs_nonneg _).trans (h 0)
    --> S0 : 0 ≤ S
    have h0 := ih 0
    --> h0 : |w ⬝ᵥ (T ^ m * A ^ 0) *ᵥ u| ≤ (1 + S) ^ m * S
    rw [pow_zero, mul_one] at h0
    --> h0 : |w ⬝ᵥ T ^ m *ᵥ u| ≤ (1 + S) ^ m * S
    grw [pow_rank_one hT, add_mulVec, dotProduct_add, outer_mulVec, dotProduct_smul, smul_eq_mul,
      ← dotProduct_mulVec, abs_add_le, abs_mul, ih, h, h0]
    --> ⊢ (1 + S) ^ m * S + S * ((1 + S) ^ m * S) ≤ (1 + S) ^ (m + 1) * S
    exact le_of_eq (by ring)

lemma trace_rank_one (hT : T = A + vecMulVec u l) (h : ∀ k : ℕ, |l ⬝ᵥ A ^ k *ᵥ u| ≤ S) (m k : ℕ) :
    |trace (T ^ m * A ^ k) - trace (A ^ (k + m))| ≤ (1 + S) ^ m - 1 := by
  induction m generalizing k with
  --> ⊢ |(T ^ 0 * A ^ k).trace - (A ^ (k + 0)).trace| ≤ (1 + S) ^ 0 - 1
  | zero => simp
  | succ m ih =>
    --> ih : ∀ (k : ℕ), |(T ^ m * A ^ k).trace - (A ^ (k + m)).trace| ≤ (1 + S) ^ m - 1
    --> ⊢ |(T ^ (m + 1) * A ^ k).trace - (A ^ (k + (m + 1))).trace| ≤ (1 + S) ^ (m + 1) - 1
    have h0 := dot_rank_one (w := l ᵥ* A ^ k) hT h
      (fun j => by rw [← dotProduct_mulVec, mulVec_mulVec, ← pow_add]; exact h _) m 0
    --> h0 : |l ᵥ* A ^ k ⬝ᵥ (T ^ m * A ^ 0) *ᵥ u| ≤ (1 + S) ^ m * S
    rw [pow_zero, mul_one] at h0
    --> h0 : |l ᵥ* A ^ k ⬝ᵥ T ^ m *ᵥ u| ≤ (1 + S) ^ m * S
    grw [pow_rank_one hT, trace_add, trace_vecMulVec, dotProduct_comm, add_sub_right_comm, abs_add_le, h0,
      ← add_assoc, add_right_comm k, ih]
    --> ⊢ (1 + S) ^ m - 1 + (1 + S) ^ m * S ≤ (1 + S) ^ (m + 1) - 1
    exact le_of_eq (by ring)

lemma pow_fixed (h : A *ᵥ r = r) (n : ℕ) : A ^ n *ᵥ r = r := by
  induction n with
  --> ⊢ A ^ 0 *ᵥ r = r
  | zero => simp
  --> ih : A ^ n *ᵥ r = r  ⊢ A ^ (n + 1) *ᵥ r = r
  | succ n ih => rw [pow_succ, ← mulVec_mulVec, h, ih]

lemma perp_comm (h : A *ᵥ r = r) : SemiconjBy (perp r) A (perp r * A) := by
  show _ = _ * (1 - _)
  --> ⊢ perp r * A = perp r * A * (1 - vecMulVec r ((r ⬝ᵥ r)⁻¹ • r))
  rw [mul_sub, mul_vecMulVec, ← mulVec_mulVec, h, perp_self, zero_vecMulVec, mul_one, sub_zero]

lemma perp_pow (h : A *ᵥ r = r) (n : ℕ) : (perp r * A) ^ (n + 1) = perp r * A ^ (n + 1) := by
  rw [pow_succ, ← mul_assoc, ← (perp_comm h).pow_right n, mul_assoc, pow_succ]

lemma trace_perp (h : A *ᵥ r = r) (r0 : r ≠ 0) : trace (perp r * A) = trace A - 1 := by
  rw [trace_mul_comm, perp, mul_sub, mul_one, trace_sub, mul_vecMulVec, h, trace_vecMulVec, dotProduct_smul,
    smul_eq_mul, inv_mul_cancel₀ (mt dotProduct_self_eq_zero.1 r0)]

lemma trace_fixed (h : A *ᵥ r = r) (r0 : r ≠ 0) (hν : OpLe (perp r * A) ν) (hF : frob (perp r * A) ≤ F) (n : ℕ) :
    |trace (A ^ (n + 2)) - 1| ≤ ν ^ n * F ^ 2 := by
  rw [← trace_perp (pow_fixed h _) r0, ← perp_pow h, pow_succ, pow_succ, sq, ← mul_assoc (ν ^ n)]
  --> ⊢ |((perp r * A) ^ n * (perp r * A) * (perp r * A)).trace| ≤ ν ^ n * F * F
  exact (abs_trace_mul_le _ _).trans (len_mul_le ((hν.pow n).frob_mul hF) hF)

/-- Nearly the partial sums of `v ᵥ* (c • T) ^ k`. -/
structure Orbit (T : Matrix ι ι ℝ) (r : ι → ℝ) (c B : ℝ) (v : ι → ℝ) (Φ : ℕ → ι → ℝ) : Prop where
  zero : Φ 0 = 0
  perp : ∀ k, Φ k ⬝ᵥ r = 0
  le : ∀ k, len (Φ k) ≤ B
  step : ∀ k, len (Φ (k + 1) - v - c • Φ k ᵥ* T) ≤ 1e-4 * B

def Steady (T : Matrix ι ι ℝ) (r : ι → ℝ) (c K ε : ℝ) := ∀ v β Φ, len v ≤ β → Orbit T r c (K * β) v Φ → ∀ k, Φ k ⬝ᵥ T *ᵥ r ≤ β * ε

variable {c K : ℝ}

omit [DecidableEq ι] in
lemma len_le_of_dot (b : 0 ≤ β) (h : |u ⬝ᵥ u| ≤ len u * β) : len u ≤ β := by
  rw [← len_sq_dot, abs_sq] at h; /-> h : len u ^ 2 ≤ len u * β -/ nlinarith

lemma dot_fixed (h : A *ᵥ r = r) (hu : len u ≤ α) (hv : len (l ᵥ* A - l) ≤ β)
    (h1 : OpLe (perp r * A) ν1) (h2 : OpLe (perp r * A ^ 2) ν) (hν : ν < 1) (hS : α * β * (1 + ν1) ≤ (1 - ν) * S)
    (k : ℕ) : |l ⬝ᵥ A ^ k *ᵥ u - l ⬝ᵥ u| ≤ S := by
  have α0 := (len_nonneg _).trans hu
  --> α0 : 0 ≤ α
  have β0 := (len_nonneg _).trans hv
  --> β0 : 0 ≤ β
  have := h1.1
  --> this : 0 ≤ ν1
  have ν0 := h2.1
  --> ν0 : 0 ≤ ν
  have S0 : 0 ≤ S := (mul_nonneg_iff_of_pos_left (sub_pos.2 hν)).1 (le_trans (by positivity) hS)
  rw [← perp_pow h] at h2
  --> h2 : OpLe ((perp r * A) ^ (1 + 1)) ν
  have step {k c} (hc : OpLe ((perp r * A) ^ k) c) : |l ⬝ᵥ A ^ (k + 1) *ᵥ u - l ⬝ᵥ u| ≤ |l ⬝ᵥ A ^ k *ᵥ u - l ⬝ᵥ u| + β * (c * 1 * α) := by
    have := (abs_dot_le _ _).trans (len_mul_le hv ((hc.mul (opLe_perp r)).apply hu))
    --> this : |(l ᵥ* A - l) ⬝ᵥ ((perp r * A) ^ k * perp r) *ᵥ u| ≤ β * (c * 1 * α)
    rw [← (perp_comm h).pow_right k, ← mulVec_mulVec, perp_mulVec, dotProduct_sub, dotProduct_smul] at this
    --> this : |(l ᵥ* A - l) ⬝ᵥ A ^ k *ᵥ u - ((r ⬝ᵥ r)⁻¹ * r ⬝ᵥ A ^ k *ᵥ u) • ((l ᵥ* A - l) ⬝ᵥ r)| ≤ β * (c * 1 * α)
    simp only [sub_dotProduct, ← dotProduct_mulVec, h, sub_self, smul_zero, sub_zero, mulVec_mulVec, ← pow_succ'] at this
    --> this : |l ⬝ᵥ A ^ (k + 1) *ᵥ u - l ⬝ᵥ A ^ k *ᵥ u| ≤ β * (c * 1 * α)
    grw [← this, add_comm |_|, ← abs_sub_le]
  have even (n : ℕ) : |l ⬝ᵥ A ^ (2 * n) *ᵥ u - l ⬝ᵥ u| ≤ S - ν ^ n * S := by
    induction n with
    --> ⊢ |l ⬝ᵥ A ^ (2 * 0) *ᵥ u - l ⬝ᵥ u| ≤ S - ν ^ 0 * S
    | zero => simp
    | succ n ih =>
      --> ih : |l ⬝ᵥ A ^ (2 * n) *ᵥ u - l ⬝ᵥ u| ≤ S - ν ^ n * S
      --> ⊢ |l ⬝ᵥ A ^ (2 * (n + 1)) *ᵥ u - l ⬝ᵥ u| ≤ S - ν ^ (n + 1) * S
      have hn := h2.pow n
      --> hn : OpLe (((perp r * A) ^ (1 + 1)) ^ n) (ν ^ n)
      rw [← pow_mul] at hn
      --> hn : OpLe ((perp r * A) ^ ((1 + 1) * n)) (ν ^ n)
      rw [show 2 * (n + 1) = 2 * n + 1 + 1 from rfl, pow_succ ν]
      --> ⊢ |l ⬝ᵥ A ^ (2 * n + 1 + 1) *ᵥ u - l ⬝ᵥ u| ≤ S - ν ^ n * ν * S
      linarith [step (k := 2 * n) hn, step (k := 2 * n + 1) (hn.mul h1), mul_le_mul_of_nonneg_left hS hn.1]
  obtain ⟨n, rfl | rfl⟩ := k.even_or_odd'
  --> n : ℕ  ⊢ |l ⬝ᵥ A ^ (2 * n) *ᵥ u - l ⬝ᵥ u| ≤ S
  · exact (even n).trans (sub_le_self _ (by positivity))
  --> n : ℕ  ⊢ |l ⬝ᵥ A ^ (2 * n + 1) *ᵥ u - l ⬝ᵥ u| ≤ S
  have hn := h2.pow n
  --> hn : OpLe (((perp r * A) ^ (1 + 1)) ^ n) (ν ^ n)
  rw [← pow_mul] at hn
  --> hn : OpLe ((perp r * A) ^ ((1 + 1) * n)) (ν ^ n)
  linarith [step (k := 2 * n) hn, even n, mul_le_mul_of_nonneg_left hS hn.1, (by positivity : 0 ≤ ν ^ n * (ν * S + α * β * ν1))]

lemma Steady.dot (H : Steady T r c K α) (hA : A = T - vecMulVec u l) (hu : u = T *ᵥ r - r) (h : A *ᵥ r = r) (lu : len u ≤ α) (hv : len (l ᵥ* A - l) ≤ β) (hl : len l ≤ Λ)
    (n1 : OpLe (perp r * T) ν1) (hc : K ≠ 1 → |1 - c| * ν1 + α * Λ ≤ 1e-4) (B0 : 0 ≤ K * β) (hB : ∀ k x, |(l ᵥ* A ^ k - l) ⬝ᵥ x| ≤ len x * (K * β)) (k : ℕ) : |(l ᵥ* A ^ k - l) ⬝ᵥ u| ≤ β * α := by
  by_cases K1 : K = 1
  --> K1 : K = 1
  · grw [hB, lu, K1]; /-> ⊢ α * (1 * β) ≤ β * α -/ linarith
  --> K1 : ¬K = 1
  have p (k : ℕ) : (l ᵥ* A ^ k - l) ⬝ᵥ r = 0 := by simp [← dotProduct_mulVec, pow_fixed h]
  have b (k) := len_le_of_dot B0 (hB k _)
  --> b : ∀ (k : ℕ), len (l ᵥ* A ^ k - l) ≤ K * β
  have s (k) : len (l ᵥ* A ^ (k + 1) - l - (l ᵥ* A - l) - c • (l ᵥ* A ^ k - l) ᵥ* T) ≤ 1e-4 * (K * β) := by
    rw [sub_sub_sub_cancel_right, pow_succ, ← vecMul_vecMul, ← sub_vecMul]
    --> ⊢ len ((l ᵥ* A ^ k - l) ᵥ* A - c • (l ᵥ* A ^ k - l) ᵥ* T) ≤ 1e-4 * (K * β)
    specialize p k; specialize b k
    --> b : len (l ᵥ* A ^ k - l) ≤ K * β;  p : (l ᵥ* A ^ k - l) ⬝ᵥ r = 0
    generalize l ᵥ* A ^ k - l = Φ at *
    --> Φ : ι → ℝ;  b : len Φ ≤ K * β;  p : Φ ⬝ᵥ r = 0  ⊢ len (Φ ᵥ* A - c • Φ ᵥ* T) ≤ 1e-4 * (K * β)
    have : len (Φ ᵥ* T) ≤ K * β * ν1 := len_le_of_dot (mul_nonneg B0 n1.1) <| by
      --> ⊢ |Φ ᵥ* T ⬝ᵥ Φ ᵥ* T| ≤ len (Φ ᵥ* T) * (K * β * ν1)
      have := (abs_dot_le _ _).trans (len_mul_le b (n1.le (Φ ᵥ* T)))
      --> this : |Φ ⬝ᵥ (perp r * T) *ᵥ Φ ᵥ* T| ≤ K * β * (ν1 * len (Φ ᵥ* T))
      rw [← mulVec_mulVec, perp_mulVec, dotProduct_sub, dotProduct_smul, p, smul_zero, sub_zero, dotProduct_mulVec] at this; /-> this : |Φ ᵥ* T ⬝ᵥ Φ ᵥ* T| ≤ K * β * (ν1 * len (Φ ᵥ* T)) -/ linarith
    grw [show Φ ᵥ* A - c • Φ ᵥ* T = (1 - c) • Φ ᵥ* T - (Φ ⬝ᵥ u) • l by rw [hA, vecMul_sub, vecMul_vecMulVec]; module, len_sub_le, len_smul, len_smul, this, ← hc K1,
      mul_le_mul ((abs_dot_le _ _).trans (len_mul_le b lu)) hl (len_nonneg _) (mul_nonneg B0 ((len_nonneg _).trans lu))]
    --> ⊢ |1 - c| * (K * β * ν1) + K * β * α * Λ ≤ (|1 - c| * ν1 + α * Λ) * (K * β)
    linarith
  have n (x : ι → ℝ) : len (-x) = len x := by simp [len]
  rw [hu, dotProduct_sub, p, sub_zero, abs_le', ← neg_dotProduct]
  --> ⊢ (l ᵥ* A ^ k - l) ⬝ᵥ T *ᵥ r ≤ β * α ∧ -(l ᵥ* A ^ k - l) ⬝ᵥ T *ᵥ r ≤ β * α
  exact ⟨H _ _ _ hv ⟨by simp, p, b, s⟩ k, H _ _ (fun k => -(l ᵥ* A ^ k - l)) ((n _).trans_le hv)
    ⟨by simp, by simp [-neg_sub, -sub_dotProduct, p], by simpa only [n], by simpa only [neg_vecMul, smul_neg, ← neg_sub', n]⟩ k⟩

theorem trace_normalised (H : Steady T r c K α) (K0 : 0 < K) (hc : K ≠ 1 → |1 - c| * ν1 + e ≤ 1e-4) (h0 : l ⬝ᵥ r = 1) (h1 : l ⬝ᵥ T *ᵥ r = 1) (hu : len (T *ᵥ r - r) ≤ α)
    (hv : len (l ᵥ* T - l) ≤ β) (hl : len l ≤ Λ) (n1 : OpLe (perp r * T) ν1) (n2 : OpLe (perp r * T ^ 2) ν)
    (hF : frob (perp r * T ^ 2) ≤ F) (he : α * (β + Λ + ν1 * Λ) ≤ e) (hν : ν + e < 1)
    (hS : α * β * max 1 ((1 + (ν1 + e)) / (1 - (ν + e)) / K) ≤ S) (n : ℕ) :
    |trace (T ^ (2 * (n + 2))) - 1| ≤ (1 + S) ^ (2 * (n + 2)) - 1 + (ν + e) ^ n * (F + e) ^ 2 := by
  set u := T *ᵥ r - r with hu'
  have lu : l ⬝ᵥ u = 0 := by rw [dotProduct_sub, h0, h1, sub_self]
  obtain ⟨A, hA⟩ : ∃ A, A = T - vecMulVec u l := ⟨_, rfl⟩
  have Ar : A *ᵥ r = r := by rw [hA, sub_mulVec, outer_mulVec, h0, one_smul, sub_sub_cancel]
  have lA : l ᵥ* A = l ᵥ* T := by rw [hA, vecMul_sub, vecMul_vecMulVec, lu, zero_smul, sub_zero]
  have pu := (opLe_perp r).apply hu
  --> pu : len (perp r *ᵥ u) ≤ 1 * α
  have e1 : frob (vecMulVec (perp r *ᵥ u) l) ≤ e := by
    linarith [frob_outer pu hl, mul_nonneg ((len_nonneg _).trans hu)
      (add_nonneg ((len_nonneg _).trans hv) (mul_nonneg n1.1 ((len_nonneg _).trans hl)))]
  obtain ⟨E, hE, e2⟩ : ∃ E, perp r * A ^ 2 = perp r * T ^ 2 - E ∧ frob E ≤ e := by
    refine ⟨vecMulVec (perp r *ᵥ u) (l ᵥ* A) + vecMulVec ((perp r * T) *ᵥ u) l, ?_, ?_⟩
    --> ⊢ perp r * A ^ 2 = perp r * T ^ 2 - (vecMulVec (perp r *ᵥ u) (l ᵥ* A) + vecMulVec ((perp r * T) *ᵥ u) l)
    · rw [← vecMulVec_mul, ← mul_vecMulVec, ← mul_vecMulVec, hA]
      --> ⊢ perp r * (T - vecMulVec u l) ^ 2 = perp r * T ^ 2 - (perp r * vecMulVec u l * (T - vecMulVec u l) + perp r * T * vecMulVec u l)
      noncomm_ring
    --> ⊢ frob (vecMulVec (perp r *ᵥ u) (l ᵥ* A) + vecMulVec ((perp r * T) *ᵥ u) l) ≤ e
    · have : len (l ᵥ* A) ≤ β + Λ := by grw [← hv, ← hl, ← len_add_le, sub_add_cancel, lA]
      grw [frob_add_le, frob_outer pu this, frob_outer (n1.apply hu) hl]
      --> ⊢ 1 * α * (β + Λ) + ν1 * α * Λ ≤ e
      linarith
  have m1 : OpLe (perp r * A) (ν1 + e) := by rw [hA, mul_sub, mul_vecMulVec]; /-> ⊢ OpLe (perp r * T - vecMulVec (perp r *ᵥ u) l) (ν1 + e) -/ exact n1.sub (.of_frob e1)
  have m2 : OpLe (perp r * A ^ 2) (ν + e) := hE ▸ n2.sub (.of_frob e2)
  obtain ⟨M1, M2⟩ := max_le_iff.1 (le_refl (max 1 ((1 + (ν1 + e)) / (1 - (ν + e)) / K)))
  --> M1 : 1 ≤ max 1 ((1 + (ν1 + e)) / (1 - (ν + e)) / K)
  --> M2 : (1 + (ν1 + e)) / (1 - (ν + e)) / K ≤ max 1 ((1 + (ν1 + e)) / (1 - (ν + e)) / K)
  generalize max (1 : ℝ) _ = M at *
  --> M : ℝ;  hS : α * β * M ≤ S;  M1 : 1 ≤ M;  M2 : (1 + (ν1 + e)) / (1 - (ν + e)) / K ≤ M
  rw [div_le_iff₀ K0, div_le_iff₀ (sub_pos.2 hν)] at M2
  --> M2 : 1 + (ν1 + e) ≤ M * K * (1 - (ν + e))
  have β0 := (len_nonneg _).trans hv
  --> β0 : 0 ≤ β
  have := H.dot (β := β * M) hA rfl Ar hu (by grw [lA, hv, ← M1, mul_one]) hl n1
    (fun k => by linarith [hc k, mul_nonneg ((len_nonneg _).trans hu) (add_nonneg β0 (mul_nonneg n1.1 ((len_nonneg _).trans hl)))]) (by positivity) fun k x => by
      --> k : ℕ;  x : ι → ℝ  ⊢ |(l ᵥ* A ^ k - l) ⬝ᵥ x| ≤ len x * (K * (β * M))
      rw [sub_dotProduct, ← dotProduct_mulVec]
      --> ⊢ |l ⬝ᵥ A ^ k *ᵥ x - l ⬝ᵥ x| ≤ len x * (K * (β * M))
      exact dot_fixed Ar le_rfl (lA ▸ hv) m1 m2 hν (by have := len_nonneg x; grw [M2]; linarith) k
  --> this : ∀ (k : ℕ), |(l ᵥ* A ^ k - l) ⬝ᵥ u| ≤ β * M * α
  simp only [sub_dotProduct, lu, sub_zero, ← dotProduct_mulVec] at this
  --> this : ∀ (k : ℕ), |l ⬝ᵥ A ^ k *ᵥ u| ≤ β * M * α
  have k1 := trace_rank_one (S := S) (eq_sub_iff_add_eq.1 hA).symm (fun k => by linarith [this k]) (2 * (n + 2)) 0
  --> k1 : |(T ^ (2 * (n + 2)) * A ^ 0).trace - (A ^ (0 + 2 * (n + 2))).trace| ≤ (1 + S) ^ (2 * (n + 2)) - 1
  have k2 := trace_fixed (F := F + e) (pow_fixed Ar 2) (by rintro rfl; simp at h0) m2
    (by grw [hE, frob_sub_le, hF, e2]) n
  --> k2 : |((A ^ 2) ^ (n + 2)).trace - 1| ≤ (ν + e) ^ n * (F + e) ^ 2
  rw [pow_zero, mul_one, zero_add] at k1
  --> k1 : |(T ^ (2 * (n + 2))).trace - (A ^ (2 * (n + 2))).trace| ≤ (1 + S) ^ (2 * (n + 2)) - 1
  rw [← pow_mul] at k2
  --> k2 : |(A ^ (2 * (n + 2))).trace - 1| ≤ (ν + e) ^ n * (F + e) ^ 2
  exact (abs_sub_le _ _ _).trans (add_le_add k1 k2)

omit [DecidableEq ι] in
lemma len_resid {x : ι → ℝ} {a q ε R δ : ℝ} (h : len (x - a • r) ≤ ε) (hr : len r ≤ R) (hq : 0 < q)
    (hδ : |a - q| ≤ δ) : len (q⁻¹ • x - r) ≤ (ε + δ * R) / q := by
  have := (abs_nonneg _).trans hδ
  --> this : 0 ≤ δ
  have := len_nonneg r
  --> this : 0 ≤ len r
  have e : q⁻¹ • x - r = q⁻¹ • (x - a • r + (a - q) • r) := by
    rw [sub_smul, sub_add_sub_cancel, smul_sub, inv_smul_smul₀ hq.ne']
  grw [e, len_smul, len_add_le, len_smul, h, hδ, hr, abs_inv, abs_of_pos hq, inv_mul_eq_div]

omit [DecidableEq ι] in
lemma frob_smul (a : ℝ) (M : Matrix ι ι ℝ) : frob (a • M) = |a| * frob M := len_smul a fun p : ι × ι => M p.1 p.2

omit [DecidableEq ι] in
lemma OpLe.div {M : Matrix ι ι ℝ} {q q0 : ℝ} (h : OpLe M ν) (h0 : 0 < q0) (hq : q0 ≤ q) :
    OpLe (q⁻¹ • M) (ν / q0) := by
  have := h.1
  --> this : 0 ≤ ν
  have q0 := h0.trans_le hq
  --> h0 : 0 < q0✝;  hq : q0✝ ≤ q;  q0 : 0 < q  ⊢ OpLe (q⁻¹ • M) (ν / q0✝)
  refine ⟨by positivity, fun x => ?_⟩
  --> x : ι → ℝ  ⊢ len ((q⁻¹ • M) *ᵥ x) ≤ ν / q0✝ * len x
  have := len_nonneg x
  --> this : 0 ≤ len x
  grw [smul_mulVec, len_smul, h.le, abs_inv, abs_of_pos q0, ← mul_assoc, inv_mul_eq_div, ← hq]

/-- What parts I, II and III deliver. -/
structure Known (T : Matrix ι ι ℝ) (r l : ι → ℝ) (a b εr εl R R' p0 p1 w0 w1 ν1 ν F : ℝ) : Prop where
  right : len (T *ᵥ r - a • r) ≤ εr
  left : len (l ᵥ* T - b • l) ≤ εl
  len_r : len r ≤ R
  len_l : len l ≤ R'
  dot : l ⬝ᵥ r ∈ Set.Icc p0 p1
  dotT : l ⬝ᵥ T *ᵥ r ∈ Set.Icc w0 w1
  near1 : Hex.NearLine T r ν1
  near2 : Hex.NearLine (T ^ 2) r ν
  frob : frob (T ^ 2) ≤ F

theorem Known.trace {a b εr εl R R' p0 p1 w0 w1 : ℝ} (h : Known T r l a b εr εl R R' p0 p1 w0 w1 ν1 ν F) (H : Steady T r a⁻¹ K εr) (K0 : 0 < K) (a0 : 0 < a) {n N : ℕ} (hN : 2 * (n + 2) = N) :
    let q0 := w0 / p1
    let q1 := w1 / p0
    let α := (εr + max (a - q0) (q1 - a) * R) / q0
    let β := (εl + max (b - q0) (q1 - b) * R') / q0 / p0
    0 < p0 → 0 < w0 → 0 ≤ ν1 → 0 ≤ ν → ν / q0 ^ 2 + e < 1 → α * (β + R' / p0 + ν1 / q0 * (R' / p0)) ≤ e →
      (K ≠ 1 → max (a - q0) (q1 - a) / a * (ν1 / q0) + e ≤ 1e-4) → α * β * max 1 ((1 + (ν1 / q0 + e)) / (1 - (ν / q0 ^ 2 + e)) / K) ≤ S →
      ∃ z ∈ Set.Icc (q0 ^ N) (q1 ^ N), 0 < z ∧ |trace (T ^ N) - z| ≤ z * ((1 + S) ^ N - 1 + (ν / q0 ^ 2 + e) ^ n * (F / q0 ^ 2 + e) ^ 2) := by
  intro q0 q1 α β hp hw ν10 ν0 hν he hc hS
  --> q0 q1 α β : ℝ;  hp : 0 < p0;  hw : 0 < w0;  ν10 : 0 ≤ ν1;  ν0 : 0 ≤ ν;  hν : ν / q0 ^ 2 + e < 1
  --> he : α * (β + R' / p0 + ν1 / q0 * (R' / p0)) ≤ e
  --> hc : K ≠ 1 → max (a - q0) (q1 - a) / a * (ν1 / q0) + e ≤ 1e-4
  --> hS : α * β * max 1 ((1 + (ν1 / q0 + e)) / (1 - (ν / q0 ^ 2 + e)) / K) ≤ S
  obtain ⟨hr, hl, hR, hR', ⟨hp0, hp1⟩, ⟨hw0, hw1⟩, n1, n2, hF⟩ := h
  --> hr : len (T *ᵥ r - a • r) ≤ εr;  hl : len (l ᵥ* T - b • l) ≤ εl;  hR : len r ≤ R;  hR' : len l ≤ R'
  --> n1 : Hex.NearLine T r ν1;  n2 : Hex.NearLine (T ^ 2) r ν;  hF : Cyl.frob (T ^ 2) ≤ F
  --> hp0 : p0 ≤ l ⬝ᵥ r;  hp1 : l ⬝ᵥ r ≤ p1;  hw0 : w0 ≤ l ⬝ᵥ T *ᵥ r;  hw1 : l ⬝ᵥ T *ᵥ r ≤ w1
  generalize ep : l ⬝ᵥ r = p at *
  --> p : ℝ;  ep : l ⬝ᵥ r = p;  hp0 : p0 ≤ p;  hp1 : p ≤ p1
  generalize ew : l ⬝ᵥ T *ᵥ r = w at *
  --> w : ℝ;  ew : l ⬝ᵥ T *ᵥ r = w;  hw0 : w0 ≤ w;  hw1 : w ≤ w1
  have pp := hp.trans_le hp0
  --> pp : 0 < p
  have ww := hw.trans_le hw0
  --> ww : 0 < w
  have qq0 : 0 < q0 := div_pos hw (pp.trans_le hp1)
  obtain ⟨q, eq, hq0, hq1⟩ : ∃ q, q = w / p ∧ q0 ≤ q ∧ q ≤ q1 :=
    ⟨_, rfl, div_le_div₀ ww.le hw0 pp hp1, div_le_div₀ (ww.le.trans hw1) hw1 hp hp0⟩
  have qq := qq0.trans_le hq0
  --> qq : 0 < q
  have hδ {a} : |a - q| ≤ max (a - q0) (q1 - a) := abs_le'.2 ⟨le_max_of_le_left (by linarith), le_max_of_le_right (by linarith)⟩
  replace H : Steady (q⁻¹ • T) r (q / a) K α := fun v b Φ hv F k => by
    --> hl : len (l ᵥ* T - b✝ • l) ≤ εl;  hF : Cyl.frob (T ^ 2) ≤ F✝;  v : ι → ℝ;  Φ : ℕ → ι → ℝ
    --> hv : len v ≤ b;  F : Orbit (q⁻¹ • T) r (q / a) (K * b) v Φ;  k : ℕ  ⊢ Φ k ⬝ᵥ (q⁻¹ • T) *ᵥ r ≤ b * α
    have := (len_nonneg _).trans hv; have := (len_nonneg _).trans hr; have := (len_nonneg _).trans hR; have := (abs_nonneg _).trans (@hδ a)
    --> this✝² : 0 ≤ b;  this✝¹ : 0 ≤ εr;  this✝ : 0 ≤ R;  this : 0 ≤ max (a - q0) (q1 - a)
    grw [smul_mulVec, dotProduct_smul, smul_eq_mul, H v b Φ hv ⟨F.1, F.2, F.3, by simpa [vecMul_smul, smul_smul, div_eq_inv_mul, qq.ne'] using F.4⟩, mul_left_comm, inv_mul_eq_div]
    --> ⊢ b * (εr / q) ≤ b * α
    unfold α; /-> ⊢ b * (εr / q) ≤ b * ((εr + max (a - q0) (q1 - a) * R) / q0) -/ bound
  have res {x r : ι → ℝ} {a ε R} (h : len (x - a • r) ≤ ε) (hr : len r ≤ R) :
      len (q⁻¹ • x - r) ≤ (ε + max (a - q0) (q1 - a) * R) / q0 := by
    exact (len_resid h hr qq hδ).trans (div_le_div_of_nonneg_left (add_nonneg ((len_nonneg _).trans h)
      (mul_nonneg ((abs_nonneg _).trans hδ) ((len_nonneg _).trans hr))) qq0 hq0)
  have scale {x : ι → ℝ} {c} (h : len x ≤ c) : len (p⁻¹ • x) ≤ c / p0 := by
    rw [len_smul, abs_inv, abs_of_pos pp, inv_mul_eq_div]
    --> ⊢ len x / p ≤ c / p0
    exact div_le_div₀ ((len_nonneg _).trans h) h hp hp0
  have key := trace_normalised (T := q⁻¹ • T) (l := p⁻¹ • l) (r := r) (α := α) (β := β) (S := S)
    (e := e) (ν := ν / q0 ^ 2) (ν1 := ν1 / q0) (F := F / q0 ^ 2) (Λ := R' / p0) H K0 (fun k => by grw [one_sub_div a0.ne', abs_div, abs_of_pos a0, hδ, hc k])
    (by simp [ep, pp.ne']) (by simp [smul_mulVec, ew, eq]; /-> ⊢ p / w * (p⁻¹ * w) = 1 -/ field_simp)
    (by rw [smul_mulVec]; /-> ⊢ len (q⁻¹ • T *ᵥ r - r) ≤ α -/ exact res hr hR)
    (by rw [smul_vecMul, ← smul_sub, vecMul_smul]; exact scale (res hl hR')) (scale hR')
    (by rw [Matrix.mul_smul]; /-> ⊢ OpLe (q⁻¹ • (perp r * T)) (ν1 / q0) -/ exact (OpLe.of_nearLine n1 ν10).div qq0 hq0)
    (by rw [smul_pow, Matrix.mul_smul, inv_pow]; /-> ⊢ OpLe ((q ^ 2)⁻¹ • (perp r * T ^ 2)) (ν / q0 ^ 2) -/ exact (OpLe.of_nearLine n2 ν0).div (by positivity) (by gcongr))
    (by
      --> ⊢ Cyl.frob (perp r * (q⁻¹ • T) ^ 2) ≤ F / q0 ^ 2
      rw [smul_pow, Matrix.mul_smul, inv_pow]
      --> ⊢ Cyl.frob ((q ^ 2)⁻¹ • (perp r * T ^ 2)) ≤ F / q0 ^ 2
      rw [frob_smul, abs_inv, abs_of_pos (by positivity), inv_mul_eq_div]
      --> ⊢ Cyl.frob (perp r * T ^ 2) / q ^ 2 ≤ F / q0 ^ 2
      exact div_le_div₀ ((frob_nonneg _).trans hF) (((opLe_perp r).frob_mul hF).trans_eq (one_mul F))
        (by positivity) (by gcongr))
    he hν hS n
  --> key : |((q⁻¹ • T) ^ (2 * (n + 2))).trace - 1| ≤ (1 + S) ^ (2 * (n + 2)) - 1 + (ν / q0 ^ 2 + e) ^ n * (F / q0 ^ 2 + e) ^ 2
  have z := pow_pos qq N
  --> z : 0 < q ^ N
  refine ⟨_, ⟨pow_le_pow_left₀ qq0.le hq0 N, pow_le_pow_left₀ qq.le hq1 N⟩, z, ?_⟩
  --> ⊢ |(T ^ N).trace - q ^ N| ≤ q ^ N * ((1 + S) ^ N - 1 + (ν / q0 ^ 2 + e) ^ n * (F / q0 ^ 2 + e) ^ 2)
  rwa [hN, smul_pow, trace_smul, inv_pow, smul_eq_mul, inv_mul_eq_div, div_sub_one z.ne', abs_div, abs_of_pos z, div_le_iff₀' z] at key

end Cyl

end

section -- Top.Affine



namespace Cyl
open Matrix Numerics1

theorem Known.mix {ι : Type*} [Fintype ι] [DecidableEq ι] {T : Matrix ι ι ℝ} {r l : ι → ℝ} {N : ℕ} {s t K0 M cr cl a b er el R R' p0 p1 w0 w1 ν1 ν F : ℝ}
    (h : Known T r l a b (cr * s + er) (cl * t + el) R R' p0 p1 w0 w1 ν1 ν F) (fl : Steady T r a⁻¹ K0 (cr * s + er)) (s0 : 0 ≤ s) (t0 : 0 ≤ t) (hs : s ≤ M) (ht : t ≤ M) (st : s * t ≤ 1) :
    let f j := topMix j N K0 M cr cl a b er el R R' p0 p1 w0 w1 ν1 ν F
    0 < f 0 → |Matrix.trace (T ^ N) - f 0| ≤ f 1 + s * t * f 2 := by
  dsimp -zeta only [topMix]
  extract_lets q0 q1 a0 b0 a1 b1 e K S err more f
  --> q0 q1 a0 b0 a1 b1 e K S err more : ℝ;  f : ℕ → ℝ
  --> ⊢ 0 < f 0 → |(T ^ N).trace - f 0| ≤ f 1 + s * t * f 2
  intro h0
  --> h0 : 0 < f 0
  have c := (ite_ne_right_iff.1 h0.ne').1
  --> c : 2 * (N / 2 - 2 + 2) = N ∧ 0 < p0 ∧ 0 < w0 ∧ 0 ≤ ν1 ∧ 0 ≤ ν ∧ ν / q0 ^ 2 + e < 1 ∧ 0 ≤ a0 ∧ 0 ≤ b0 ∧ 0 ≤ a1 ∧ 0 ≤ b1 ∧ 0 < K0 ∧ 0 < a ∧ max (a - q0) (q1 - a) / a * (ν1 / q0) + e ≤ 1e-4
  simp only [f, if_pos c, reduceIte, Nat.reduceEqDiff, one_ne_zero]
  --> ⊢ |(T ^ N).trace - (q1 ^ N + q0 ^ N) / 2| ≤ (q1 ^ N - q0 ^ N) / 2 + q1 ^ N * err + s * t * (q1 ^ N * more)
  obtain ⟨hN, p, w, n1, n, lt, _, _, _, _, k, ap, small⟩ := c
  --> hN : 2 * (N / 2 - 2 + 2) = N;  p : 0 < p0;  w : 0 < w0;  n1 : 0 ≤ ν1;  n : 0 ≤ ν
  --> lt : ν / q0 ^ 2 + e < 1;  left✝³ : 0 ≤ a0;  left✝² : 0 ≤ b0;  left✝¹ : 0 ≤ a1;  left✝ : 0 ≤ b1
  --> k : 0 < K0;  ap : 0 < a;  small : max (a - q0) (q1 - a) / a * (ν1 / q0) + e ≤ 1e-4
  have := (len_nonneg _).trans h.len_l
  --> this : 0 ≤ R'
  have := s0.trans hs
  --> this : 0 ≤ M
  have : 0 < q0 := div_pos w (p.trans_le (h.dot.1.trans h.dot.2))
  have : 0 ≤ e := by positivity
  have : 0 ≤ K := by positivity
  have ea : (cr * s + er + max (a - q0) (q1 - a) * R) / q0 = a1 * s + a0 := by rw [add_assoc, add_div, mul_div_right_comm]
  have eb : (cl * t + el + max (b - q0) (q1 - b) * R') / q0 / p0 = b1 * t + b0 := by rw [add_assoc, add_div, add_div, mul_div_right_comm, mul_div_right_comm]
  obtain ⟨z, ⟨z0, z1⟩, pos, H⟩ := h.trace (S := S + s * t * (a1 * b1 * K)) fl k ap hN p w n1 n lt (by grw [ea, eb, hs, ht]) (fun _ => small) <| by
    --> ⊢ (cr * s + er + max (a - w0 / p1) (w1 / p0 - a) * R) / (w0 / p1) * ((cl * t + el + max (b - w0 / p1) (w1 / p0 - b) * R') / (w0 / p1) / p0) * max 1 ((1 + (ν1 / (w0 / p1) + e)) / (1 - (ν / (w0 / p1) ^ 2 + e)) / K0) ≤ S + s * t * (a1 * b1 * K)
    grw [ea, eb, show S = _ * K from rfl, ← show a1 * s ≤ a1 * M by gcongr, ← ht]
    --> ⊢ (a1 * s + a0) * (b1 * t + b0) * … ≤ (a1 * s * b0 + a0 * (b1 * t + b0)) * K + s * t * (a1 * b1 * K)
    change _ * K ≤ _
    --> ⊢ (a1 * s + a0) * (b1 * t + b0) * K ≤ (a1 * s * b0 + a0 * (b1 * t + b0)) * K + s * t * (a1 * b1 * K)
    clear_value K a0 a1 b0 b1
    linarith only
  --> z : ℝ;  z0 : (w0 / p1) ^ N ≤ z;  z1 : z ≤ (w1 / p0) ^ N;  pos : 0 < z
  --> H : |(T ^ N).trace - z| ≤ z * ((1 + (S + s * t * (a1 * b1 * K))) ^ N - 1 + (ν / (w0 / p1) ^ 2 + e) ^ (N / 2 - 2) * (F / (w0 / p1) ^ 2 + e) ^ 2)
  have := (convexOn_pow N).2 (x := 1 + S) (Set.mem_Ici.2 (by positivity)) (y := 1 + S + a1 * b1 * K) (Set.mem_Ici.2 (by positivity))
    (sub_nonneg.2 st) (mul_nonneg s0 t0) (sub_add_cancel ..)
  --> this : (fun x => x ^ N) ((1 - s * t) • (1 + S) + (s * t) • (1 + S + a1 * b1 * K)) ≤ (1 - s * t) • (fun x => x ^ N) (1 + S) + (s * t) • (fun x => x ^ N) (1 + S + a1 * b1 * K)
  simp only [smul_eq_mul] at this
  --> this : ((1 - s * t) * (1 + S) + s * t * (1 + S + a1 * b1 * K)) ^ N ≤ (1 - s * t) * (1 + S) ^ N + s * t * (1 + S + a1 * b1 * K) ^ N
  rw [mul_add (s * t), ← add_assoc, ← add_mul, sub_add_cancel, one_mul, add_assoc] at this
  --> this : (1 + (S + s * t * (a1 * b1 * K))) ^ N ≤ (1 - s * t) * (1 + S) ^ N + s * t * (1 + S + a1 * b1 * K) ^ N
  replace H : _ ≤ q1 ^ N * (err + s * t * more) := H.trans <|
    mul_le_mul z1 (by simp only [err, more]; clear_value S K e a1 b1; linarith only [this]) (nonneg_of_mul_nonneg_right ((abs_nonneg _).trans H) pos) (pos.le.trans z1)
  --> H : |(T ^ N).trace - z| ≤ q1 ^ N * (err + s * t * more)
  rw [abs_le] at H ⊢
  --> H : -(q1 ^ N * (err + s * t * more)) ≤ (T ^ N).trace - z ∧ (T ^ N).trace - z ≤ q1 ^ N * (err + s * t * more)
  --> ⊢ -(… + s * t * (q1 ^ N * more)) ≤ (T ^ N).trace - (q1 ^ N + q0 ^ N) / 2 ∧ (T ^ N).trace - (q1 ^ N + q0 ^ N) / 2 ≤ (q1 ^ N - q0 ^ N) / 2 + q1 ^ N * err + s * t * (q1 ^ N * more)
  clear_value err more
  constructor <;> linarith only [H.1, H.2, z0, z1]

end Cyl

end

section -- NL.GamLemmas


namespace NL
open Numerics1

variable {e s a b : ℕ}

lemma gmAt_comm (e a b : ℕ) : gmAt e a b = gmAt e b a := by simp only [gmAt, and_comm, max_comm, min_comm]
lemma gmInt_comm (e s a b : ℕ) : gmInt e s a b = gmInt e s b a := by rw [gmInt, gmAt_comm, gmInt]
lemma gmGet_comm (e s a b : ℕ) : gmGet e s a b = gmGet e s b a := congrArg gmVal (gmInt_comm ..)
lemma gmInt_lt (e s a b : ℕ) : gmInt e s a b < 2 ^ 62 := by rw [gmInt, gmRaw]; /-> ⊢ (if gmAt e a b = 0 then 2305843009213693952 else gmCell (gmAt e a b) s % 4611686018427387904) < 2 ^ 62 -/ split <;> omega
lemma gmVal_eq (x : ℕ) : gmVal x = (x - 2 ^ 61) / 2 ^ 60 := by rw [gmVal, gmUnit]; /-> ⊢ ↑x * (1 / 2 ^ 60) - 2 = (↑x - 2 ^ 61) / 2 ^ 60 -/ ring
lemma gmInt_zero (h : gmWidth e a ≤ b) : gmInt e s a b = 2 ^ 61 := by rw [gmInt, gmAt, if_neg (by omega)]; /-> ⊢ gmRaw 0 s = 2 ^ 61 -/ rfl
lemma gmGet_zero (h : gmWidth e a ≤ b) : gmGet e s a b = 0 := by rw [gmGet, gmInt_zero h, gmVal_eq]; /-> ⊢ (↑(2 ^ 61) - 2 ^ 61) / 2 ^ 60 = 0 -/ norm_num

end NL

end

section -- NL.Side




/-! The tensors of side `e`.  The leg dimension `d` is an argument, so that the two sides of a slab share the type `Fin d`. -/

namespace NL
open Numerics1

noncomputable def vtx (e d : ℕ) : Hex.Ten (Fin d) (Fin d) (Fin d) := fun a => .of fun b c => hxV e a b c
noncomputable def sig (e n : ℕ) (a : Fin n) : ℝ := hxSig e a
noncomputable def gam (e d : ℕ) : Hex.Ten (Fin d) (Fin (hxChi e)) (Fin (hxChi e)) := fun s => .of fun a b => gmGet e s a b

lemma of_ite {P : Prop} {_ : Decidable P} (h : (if P then 1 else 0 : ℕ) = 1) : P := by simpa using h

lemma sum_gmLen {M : Type*} [AddCommMonoid M] (e a : ℕ) {f : ℕ → M} (h : ∀ b, gmAt e a b = 0 → f b = 0) :
    ∑ b ∈ .range (gmLen e a), f b = ∑ b ∈ .range (hxChi e), f b :=
  Finset.sum_subset (Finset.range_mono (min_le_right ..)) fun b _ _ => h b (if_neg (by grind [gmLen]))

@[simp] lemma gam_apply (e d : ℕ) (s a b) : gam e d s a b = gmGet e s a b := rfl
@[simp] lemma vtx_apply (e d : ℕ) (a b c) : vtx e d a b c = hxV e a b c := rfl

lemma hxSig_mul_self (e a : ℕ) : hxSig e a * hxSig e a = 1 := by unfold hxSig; /-> ⊢ ((if hxNeg e a = 0 then 1 else -1) * if hxNeg e a = 0 then 1 else -1) = 1 -/ split <;> simp

lemma signs (e n : ℕ) : Hex.Signs (sig e n) := fun a => hxSig_mul_self e a

structure Side (e d : ℕ) : Prop where
  lt : e < 2 * hxSlabs
  d_eq : hxDim (e / 2) = d

lemma Side.even {i : ℕ} (h : i < hxSlabs) : Side (2 * i) (hxDim i) := ⟨by omega, congrArg _ (by omega)⟩
lemma Side.odd {i : ℕ} (h : i < hxSlabs) : Side (2 * i + 1) (hxDim i) := ⟨by omega, congrArg _ (by omega)⟩

namespace Side
variable [NL.Sides.Holds] {e d : ℕ} (h : Side e d)
include h

lemma d_pos : 0 < d := h.d_eq ▸ (Sides.Holds.shapes e h.lt).1
lemma chi_pos : 0 < hxChi e := (Sides.Holds.shapes e h.lt).2
omit [NL.Sides.Holds] h in
lemma sym (_ : Side e d) : Hex.Sym (gam e d) := fun _ _ _ => gmGet_comm ..

end Side
end NL

end

section -- Peps.Net


/-! Honeycomb networks with position-dependent tensors, as sums over configurations. -/

namespace Peps
open Finset Matrix Hex

section Tensors
variable {P Q : Type*}

def kron (A : Ten P P P) (B : Ten Q Q Q) : Ten (P × Q) (P × Q) (P × Q) :=
  fun a b c => A a.1 b.1 c.1 * B a.2 b.2 c.2

def pull (e : Q → P) (A : Ten P P P) : Ten Q Q Q := fun a b c => A (e a) (e b) (e c)

def at3 (A : Ten P P P) (x : P × P × P) : ℝ := A x.1 x.2.1 x.2.2

def cube3 (M : Q → P → ℝ) (x : Q × Q × Q) (y : P × P × P) : ℝ := M x.1 y.1 * M x.2.1 y.2.1 * M x.2.2 y.2.2

/-- `M` applied to all three legs. -/
def legs [Fintype P] (M : Q → P → ℝ) (A : Ten P P P) : Ten Q Q Q :=
  fun a b c => ∑ i, M a i * ∑ j, M b j * ∑ k, M c k * A i j k

lemma at3_legs [Fintype P] (M : Q → P → ℝ) (A : Ten P P P) (x) :
    at3 (legs M A) x = ∑ y, cube3 M x y * at3 A y := by
  simp only [at3, legs, cube3, Fintype.sum_prod_type, mul_sum, mul_assoc]

lemma vertex_legs [Fintype P] (M : Q → P → ℝ) {A : Ten P P P} (h : Vertex A) : Vertex (legs M A) := by
  constructor <;> intro s a b <;> simp only [legs, mul_sum]
  --> s a b : Q
  --> ⊢ ∑ x, ∑ x_1, ∑ i, M s x * (M a x_1 * (M b i * A x x_1 i)) = ∑ x, ∑ x_1, ∑ i, M s x * (M b x_1 * (M a i * A x x_1 i))
  · refine sum_congr rfl fun i _ => sum_comm.trans (sum_congr rfl fun j _ => sum_congr rfl fun k _ => ?_)
    --> i : P;  x✝² : i ∈ univ;  j : P;  x✝¹ : j ∈ univ;  k : P;  x✝ : k ∈ univ
    --> ⊢ M s i * (M a k * (M b j * A i k j)) = M s i * (M b j * (M a k * A i j k))
    rw [h.sym, mul_left_comm (M a _)]
  --> s a b : Q
  --> ⊢ ∑ x, ∑ x_1, ∑ i, M s x * (M a x_1 * (M b i * A x x_1 i)) = ∑ x, ∑ x_1, ∑ i, M a x * (M s x_1 * (M b i * A x x_1 i))
  · refine sum_comm.trans (sum_congr rfl fun i _ => sum_congr rfl fun j _ => sum_congr rfl fun k _ => ?_)
    --> i : P;  x✝² : i ∈ univ;  j : P;  x✝¹ : j ∈ univ;  k : P;  x✝ : k ∈ univ
    --> ⊢ M s j * (M a i * (M b k * A j i k)) = M a i * (M s j * (M b k * A i j k))
    rw [h.swap, mul_left_comm (M s _)]

end Tensors

variable {V P Q U : Type*} [AddCommGroup V] (g h : V)

/-- From the legs of the triangles to the legs of the sites. -/
@[simps] def twist : (V → P × P × P) ≃ (V → P × P × P) where
  toFun x v := ((x (v - g)).1, (x v).2.2, (x (v + h)).2.1)
  invFun x v := ((x (v + g)).1, (x (v - h)).2.2, (x v).2.1)
  left_inv x := by simp
  right_inv x := by simp

variable [Fintype V]

lemma prod_shift (a b c : V → ℝ) : ∏ v, a (v - g) * c v * b (v + h) = ∏ v, a v * b v * c v := by
  simp only [prod_mul_distrib]
  --> ⊢ ((∏ x, a (x - g)) * ∏ x, c x) * ∏ x, b (x + h) = ((∏ x, a x) * ∏ x, b x) * ∏ x, c x
  rw [← Equiv.prod_comp (.subRight g) a, ← Equiv.prod_comp (.addRight h) b]
  --> ⊢ … = ((∏ i, a ((Equiv.subRight g) i)) * ∏ i, b ((Equiv.addRight h) i)) * ∏ x, c x
  exact mul_right_comm ..

variable [DecidableEq V] [Fintype P] [Fintype Q] [Fintype U]

def net (A B : V → Ten P P P) : ℝ := ∑ x, (∏ v, at3 (A v) (twist g h x v)) * ∏ v, at3 (B v) (x v)

lemma net_kron (A B : V → Ten P P P) (A' B' : V → Ten Q Q Q) :
    net g h (fun v => kron (A v) (A' v)) (fun v => kron (B v) (B' v)) = net g h A B * net g h A' B' := by
  rw [net, net, net, sum_mul_sum, ← Fintype.sum_prod_type']
  --> ⊢ ∑ x, (∏ v, at3 (kron (A v) (A' v)) ((twist g h) x v)) * ∏ v, at3 (kron (B v) (B' v)) (x v) = ∑ x, ((∏ v, at3 (A v) ((twist g h) x.1 v)) * ∏ v, at3 (B v) (x.1 v)) * ((∏ v, at3 (A' v) ((twist g h) x.2 v)) * ∏ v, at3 (B' v) (x.2 v))
  refine Fintype.sum_equiv ⟨fun x => (fun v => ((x v).1.1, (x v).2.1.1, (x v).2.2.1),
    fun v => ((x v).1.2, (x v).2.1.2, (x v).2.2.2)), fun x v => (((x.1 v).1, (x.2 v).1),
    ((x.1 v).2.1, (x.2 v).2.1), (x.1 v).2.2, (x.2 v).2.2), fun _ => rfl, fun _ => rfl⟩ _ _ fun x => ?_
  --> x : V → (P × Q) × (P × Q) × P × Q  ⊢ (long)
  rw [mul_mul_mul_comm]
  exact congrArg₂ _ prod_mul_distrib prod_mul_distrib

lemma net_pull (e : Q ≃ P) (A B : V → Ten P P P) :
    net g h (fun v => pull e (A v)) (fun v => pull e (B v)) = net g h A B :=
  Fintype.sum_equiv (.piCongrRight fun _ => e.prodCongr (e.prodCongr e)) _ _ fun _ => rfl

lemma net_sum_left (A : V → U → Ten P P P) (B : V → Ten P P P) :
    net g h (fun v a b c => ∑ u, A v u a b c) B = ∑ u : V → U, net g h (fun v => A v (u v)) B := by
  simp only [net, at3, Fintype.prod_sum, sum_mul]
  --> ⊢ ∑ x, ∑ i, (∏ i_1, A i_1 (i i_1) ((twist g h) x i_1).1 ((twist g h) x i_1).2.1 ((twist g h) x i_1).2.2) * ∏ v, B v (x v).1 (x v).2.1 (x v).2.2 = ∑ u, ∑ x, (∏ v, A v (u v) ((twist g h) x v).1 ((twist g h) x v).2.1 ((twist g h) x v).2.2) * ∏ v, B v (x v).1 (x v).2.1 (x v).2.2
  exact sum_comm

lemma net_sum_right (A : V → Ten P P P) (B : V → U → Ten P P P) :
    net g h A (fun v a b c => ∑ u, B v u a b c) = ∑ u : V → U, net g h A fun v => B v (u v) := by
  simp only [net, at3, Fintype.prod_sum, mul_sum]
  --> ⊢ ∑ x, ∑ i, (∏ v, A v ((twist g h) x v).1 ((twist g h) x v).2.1 ((twist g h) x v).2.2) * ∏ i_1, B i_1 (i i_1) (x i_1).1 (x i_1).2.1 (x i_1).2.2 = ∑ u, ∑ x, (∏ v, A v ((twist g h) x v).1 ((twist g h) x v).2.1 ((twist g h) x v).2.2) * ∏ v, B v (u v) (x v).1 (x v).2.1 (x v).2.2
  exact sum_comm

lemma net_mul (s t : ℝ) (A B : V → Ten P P P) :
    net g h (fun v a b c => s * A v a b c) (fun v a b c => t * B v a b c) =
      (s * t) ^ Fintype.card V * net g h A B := by
  simp only [net, at3, prod_mul_distrib, prod_const, card_univ, mul_sum, mul_pow]
  --> ⊢ ∑ x, (s ^ Fintype.card V * ∏ x_1, A x_1 ((twist g h) x x_1).1 ((twist g h) x x_1).2.1 ((twist g h) x x_1).2.2) * (t ^ Fintype.card V * ∏ x_1, B x_1 (x x_1).1 (x x_1).2.1 (x x_1).2.2) = ∑ i, s ^ Fintype.card V * t ^ Fintype.card V * ((∏ v, A v ((twist g h) i v).1 ((twist g h) i v).2.1 ((twist g h) i v).2.2) * ∏ v, B v (i v).1 (i v).2.1 (i v).2.2)
  exact sum_congr rfl fun _ _ => mul_mul_mul_comm ..

/-- Gauge invariance. -/
lemma net_legs [DecidableEq P] (G H : Q → P → ℝ) (e : ∀ i j, ∑ a, G a i * H a j = if i = j then 1 else 0)
    (A B : V → Ten P P P) : net g h (fun v => legs G (A v)) (fun v => legs H (B v)) = net g h A B := by
  have k1 (x y) : ∏ v, cube3 G (twist g h x v) (twist g h y v) = ∏ v, cube3 G (x v) (y v) :=
    prod_shift g h (fun v => G (x v).1 (y v).1) (fun v => G (x v).2.1 (y v).2.1) _
  have k2 (y z) : ∑ x, cube3 G x y * cube3 H x z = if y = z then 1 else 0 := by
    have (a b c : Q) : cube3 G (a, b, c) y * cube3 H (a, b, c) z =
        G a y.1 * H a z.1 * (G b y.2.1 * H b z.2.1 * (G c y.2.2 * H c z.2.2)) := by unfold cube3; /-> ⊢ G (a, b, c).1 y.1 * G (a, b, c).2.1 y.2.1 * G (a, b, c).2.2 y.2.2 * (H (a, b, c).1 z.1 * H (a, b, c).2.1 z.2.1 * H (a, b, c).2.2 z.2.2) = … -/ ring
    simp only [Fintype.sum_prod_type, this, ← mul_sum, ← sum_mul, e]
    --> ⊢ (if y.1 = z.1 then 1 else 0) * ((if y.2.1 = z.2.1 then 1 else 0) * if y.2.2 = z.2.2 then 1 else 0) = if y = z then 1 else 0
    simp only [boole_mul, Prod.ext_iff, ite_and]
  have k3 (y z : V → P × P × P) :
      ∑ x : V → Q × Q × Q, (∏ v, cube3 G (x v) (y v)) * ∏ v, cube3 H (x v) (z v) = if y = z then 1 else 0 := by
    simp only [← prod_mul_distrib]
    --> ⊢ ∑ x, ∏ x_1, cube3 G (x x_1) (y x_1) * cube3 H (x x_1) (z x_1) = if y = z then 1 else 0
    rw [← Fintype.prod_sum fun v x => cube3 G x (y v) * cube3 H x (z v)]
    --> ⊢ ∏ i, ∑ j, cube3 G j (y i) * cube3 H j (z i) = if y = z then 1 else 0
    simp only [k2, Fintype.prod_boole, funext_iff]
  have k4 (x) : ∏ v, at3 (legs G (A v)) (twist g h x v) =
      ∑ y, (∏ v, cube3 G (x v) (y v)) * ∏ v, at3 (A v) (twist g h y v) := by
    simp only [at3_legs, Fintype.prod_sum, prod_mul_distrib]
    --> ⊢ ∑ x_1, (∏ x_2, cube3 G ((twist g h) x x_2) (x_1 x_2)) * ∏ x, at3 (A x) (x_1 x) = …
    rw [← (twist g h).sum_comp]
    --> ⊢ ∑ i, (∏ x_1, cube3 G ((twist g h) x x_1) ((twist g h) i x_1)) * ∏ x, at3 (A x) ((twist g h) i x) = …
    simp only [k1]
  simp only [net, k4]
  --> ⊢ ∑ x, (∑ y, (∏ v, cube3 G (x v) (y v)) * ∏ v, at3 (A v) ((twist g h) y v)) * ∏ x_1, at3 (legs H (B x_1)) (x x_1) = ∑ x, (∏ v, at3 (A v) ((twist g h) x v)) * ∏ v, at3 (B v) (x v)
  simp only [at3_legs, Fintype.prod_sum, prod_mul_distrib, sum_mul_sum]
  --> ⊢ ∑ x, ∑ i, ∑ j, ((∏ v, cube3 G (x v) (i v)) * ∏ v, at3 (A v) ((twist g h) i v)) * ((∏ x_1, cube3 H (x x_1) (j x_1)) * ∏ x, at3 (B x) (j x)) = …
  refine sum_comm.trans (sum_congr rfl fun y _ => sum_comm.trans ?_)
  --> y : V → P × P × P;  x✝ : y ∈ univ
  --> ⊢ ∑ y_1, ∑ x, ((∏ v, cube3 G (x v) (y v)) * ∏ v, at3 (A v) ((twist g h) y v)) * ((∏ x_1, cube3 H (x x_1) (y_1 x_1)) * ∏ x, at3 (B x) (y_1 x)) = (∏ v, at3 (A v) ((twist g h) y v)) * ∏ v, at3 (B v) (y v)
  simp only [mul_mul_mul_comm _ (∏ v, at3 (A v) _), ← sum_mul, k3, boole_mul, sum_ite_eq, mem_univ, if_true]

/-- Triangles of rank one cut the network into its sites. -/
lemma net_rank_one (A : V → Ten P P P) (f : V → P → ℝ) : net g h A (fun v a b c => f v a * f v b * f v c) =
    ∏ v, ∑ y, at3 (A v) y * (f (v - g) y.1 * f v y.2.1 * f (v + h) y.2.2) := by
  rw [Fintype.prod_sum]
  --> ⊢ … = ∑ x, ∏ i, at3 (A i) (x i) * (f (i - g) (x i).1 * f i (x i).2.1 * f (i + h) (x i).2.2)
  refine Fintype.sum_equiv (twist g h) _ _ fun x => ?_
  --> x : V → P × P × P
  --> ⊢ (∏ v, at3 (A v) ((twist g h) x v)) * ∏ v, at3 ((fun v a b c => f v a * f v b * f v c) v) (x v) = ∏ i, at3 (A i) ((twist g h) x i) * (f (i - g) ((twist g h) x i).1 * f i ((twist g h) x i).2.1 * f (i + h) ((twist g h) x i).2.2)
  rw [prod_mul_distrib]
  --> ⊢ … = (∏ x_1, at3 (A x_1) ((twist g h) x x_1)) * ∏ x_1, f (x_1 - g) ((twist g h) x x_1).1 * f x_1 ((twist g h) x x_1).2.1 * f (x_1 + h) ((twist g h) x x_1).2.2
  exact congrArg _ (prod_shift g h (fun v => f v (x v).1) (fun v => f v (x v).2.1) _).symm

lemma prod_ofFn_apply [DecidableEq P] {n : ℕ} (M : Fin (n + 1) → Matrix P P ℝ) (a b : P) :
    (List.ofFn M).prod a b = ∑ x : Fin n → P, ∏ i, M i (Fin.cons (α := fun _ => P) a x i)
      (Fin.snoc (α := fun _ => P) x b i) := by
  induction n generalizing a with
  --> M : Fin (0 + 1) → Matrix P P ℝ
  | zero => simp [Fin.snoc]
  | succ n ih =>
    --> ih : ∀ (M : Fin (n + 1) → Matrix P P ℝ) (a : P), (List.ofFn M).prod a b = ∑ x, ∏ i, M i (Fin.cons a x i) (Fin.snoc x b i)
    --> M : Fin (n + 1 + 1) → Matrix P P ℝ
    rw [List.ofFn_succ, List.prod_cons, Matrix.mul_apply, ← (Fin.consEquiv fun _ => P).sum_comp, Fintype.sum_prod_type]
    --> ⊢ ∑ j, M 0 a j * (List.ofFn fun i => M i.succ).prod j b = ∑ x, ∑ y, ∏ i, M i (Fin.cons a ((Fin.consEquiv fun x => P) (x, y)) i) (Fin.snoc ((Fin.consEquiv fun x => P) (x, y)) b i)
    refine sum_congr rfl fun c _ => ?_
    --> c : P;  x✝ : c ∈ univ
    --> ⊢ M 0 a c * (List.ofFn fun i => M i.succ).prod c b = ∑ y, ∏ i, M i (Fin.cons a ((Fin.consEquiv fun x => P) (c, y)) i) (Fin.snoc ((Fin.consEquiv fun x => P) (c, y)) b i)
    rw [ih, mul_sum]
    --> ⊢ ∑ i, M 0 a c * ∏ i_1, M i_1.succ (Fin.cons c i i_1) (Fin.snoc i b i_1) = …
    refine sum_congr rfl fun x _ => ?_
    --> x : Fin n → P;  x✝ : x ∈ univ
    --> ⊢ M 0 a c * ∏ i, M i.succ (Fin.cons c x i) (Fin.snoc x b i) = ∏ i, M i (Fin.cons a ((Fin.consEquiv fun x => P) (c, x)) i) (Fin.snoc ((Fin.consEquiv fun x => P) (c, x)) b i)
    rw [Fin.prod_univ_succ (n := n + 1), show Fin.consEquiv (fun _ => P) (c, x) = Fin.cons c x from rfl,
      ← Fin.cons_snoc_eq_snoc_cons]
    --> ⊢ … = M 0 (Fin.cons a (Fin.cons c x) 0) (Fin.cons c (Fin.snoc x b) 0) * ∏ i, M i.succ (Fin.cons a (Fin.cons c x) i.succ) (Fin.cons c (Fin.snoc x b) i.succ)
    rfl

lemma trace_prod_ofFn [DecidableEq P] {n : ℕ} (M : Fin (n + 1) → Matrix P P ℝ) :
    trace (List.ofFn M).prod = ∑ x : Fin (n + 1) → P, ∏ i, M i (x i) (x (i + 1)) := by
  rw [← (Fin.consEquiv fun _ => P).sum_comp, Fintype.sum_prod_type]
  --> ⊢ (List.ofFn M).prod.trace = ∑ x, ∑ y, ∏ i, M i ((Fin.consEquiv fun x => P) (x, y) i) ((Fin.consEquiv fun x => P) (x, y) (i + 1))
  simp only [trace, Matrix.diag, prod_ofFn_apply, Fin.snoc_eq_cons_rotate, finRotate_apply]
  --> ⊢ ∑ i, ∑ x, ∏ x_1, M x_1 (Fin.cons i x x_1) (Fin.cons i x (x_1 + 1)) = …
  rfl

lemma torusZ_eq_net [DecidableEq P] (L N : ℕ) [NeZero L] [NeZero N] (A B : Ten P P P) :
    torusZ L N A B = net ((1, 0) : ZMod N × ZMod L) (0, 1) (fun _ => A) fun _ => B := by
  obtain ⟨L, rfl⟩ := Nat.exists_eq_add_one_of_ne_zero (NeZero.ne L)
  --> ⊢ torusZ (L + 1) N A B = net (1, 0) (0, 1) (fun x => A) fun x => B
  obtain ⟨N, rfl⟩ := Nat.exists_eq_add_one_of_ne_zero (NeZero.ne N)
  --> ⊢ torusZ (L + 1) (N + 1) A B = net (1, 0) (0, 1) (fun x => A) fun x => B
  change _ = net ((1, 0) : Fin (N + 1) × Fin (L + 1)) (0, 1) (fun _ => A) fun _ => B
  rw [torusZ, ← List.prod_replicate, ← List.ofFn_const]
  --> ⊢ (List.ofFn fun x => rowT (L + 1) A B).prod.trace = net (1, 0) (0, 1) (fun x => A) fun x => B
  simp only [trace_prod_ofFn, rowT, of_apply, Matrix.mul_apply, Fintype.prod_sum, ← Fintype.sum_prod_type']
  --> ⊢ ∑ x, ∏ i, ∏ i_1, B (x.1 (i + 1) i_1) ((x.2 i).1 i_1) ((x.2 i).2 i_1) * A (x.1 i i_1) ((x.2 i).2 i_1) ((x.2 i).1 (i_1 + 1)) = …
  refine Fintype.sum_equiv ⟨fun x v => (x.1 (v.1 + 1) v.2, (x.2 v.1).1 v.2, (x.2 v.1).2 v.2),
    fun x => (fun j i => (x (j - 1, i)).1, fun j => (fun i => (x (j, i)).2.1, fun i => (x (j, i)).2.2)),
    fun _ => by simp, fun _ => by simp⟩ _ _ fun x => ?_
  --> x : (Fin (N + 1) → Fin (L + 1) → P) × (Fin (N + 1) → (Fin (L + 1) → P) × (Fin (L + 1) → P))  ⊢ (long)
  rw [mul_comm, ← prod_mul_distrib, Fintype.prod_prod_type]
  simp [at3]

end Peps

end

section -- Core.Basic


/-! Weighted monomer-dimer partition functions of finite vertex sets. -/

namespace MD

open Finset

variable {V V' R : Type*}

/-- Edge weights are symmetric. The diagonal `w v v` is never used. -/
def Symm (w : V → V → R) : Prop := ∀ u v, w u v = w v u

section Ring

variable [CommRing R]

open Classical in
/-- The sum over all matchings of `S` of `∏ (unmatched v) z v * ∏ (matched {u, v}) w u v`.
Use it only through `Z_empty` and `Z_rec` or `Z_insert`. -/
noncomputable def Z (z : V → R) (w : V → V → R) (S : Finset V) : R :=
  if h : S.Nonempty then
    z h.choose * Z z w (S.erase h.choose) +
      ∑ u ∈ S.erase h.choose, w h.choose u * Z z w ((S.erase h.choose).erase u)
  else 1
termination_by S.card
decreasing_by
  --> ⊢ #(S.erase ⋯.choose) < #S
  · exact card_erase_lt_of_mem h.choose_spec
  --> ⊢ #((S.erase ⋯.choose).erase u) < #S
  · exact card_erase_le.trans_lt (card_erase_lt_of_mem h.choose_spec)

variable {z z₁ z₂ : V → R} {w w₁ w₂ : V → V → R} {z' : V' → R} {w' : V' → V' → R}
  {S A B : Finset V} {u v : V}

theorem Symm.add (h₁ : Symm w₁) (h₂ : Symm w₂) : Symm (w₁ + w₂) := fun u v => by
  --> ⊢ (w₁ + w₂) u v = (w₁ + w₂) v u
  simp only [Pi.add_apply, h₁ u v, h₂ u v]

theorem Symm.zero : Symm (0 : V → V → R) := fun _ _ => rfl

theorem Symm.const_mul (h : Symm w) (c : R) : Symm fun u v => c * w u v := fun u v => by
  --> ⊢ (fun u v => c * w u v) u v = (fun u v => c * w u v) v u
  simp only [h u v]

theorem Symm.scale (h : Symm w) (c : V → R) : Symm fun u v => c u * c v * w u v := fun u v => by
  --> ⊢ (fun u v => c u * c v * w u v) u v = (fun u v => c u * c v * w u v) v u
  simp only [h u v, mul_comm (c u)]

omit [CommRing R] in
theorem Symm.comp (h : Symm w') (f : V → V') : Symm fun u v => w' (f u) (f v) := fun _ _ => h _ _

@[simp] theorem Z_empty : Z z w ∅ = 1 := by rw [Z]; /-> ⊢ (if h : ∅.Nonempty then z (Exists.choose h) * Z z w (∅.erase (Exists.choose h)) + ∑ u ∈ ∅.erase (Exists.choose h), w (Exists.choose h) u * Z z w ((∅.erase (Exists.choose h)).erase u) else 1) = 1 -/ simp

theorem sum_erase_comm [DecidableEq V] {M : Type*} [AddCommMonoid M] (S : Finset V) (f : V → V → M) :
    ∑ a ∈ S, ∑ b ∈ S.erase a, f a b = ∑ b ∈ S, ∑ a ∈ S.erase b, f a b :=
  sum_comm' fun a b => by simp only [mem_erase]; /-> ⊢ a ∈ S ∧ b ≠ a ∧ b ∈ S ↔ (a ≠ b ∧ a ∈ S) ∧ b ∈ S -/ tauto

theorem Z_rec_some [inst : DecidableEq V] (z : V → R) (w : V → V → R) (h : S.Nonempty) : ∃ v ∈ S,
    Z z w S = z v * Z z w (S.erase v) + ∑ u ∈ S.erase v, w v u * Z z w ((S.erase v).erase u) := by
  obtain rfl : inst = fun a b => Classical.propDecidable (a = b) := Subsingleton.elim _ _
  exact ⟨h.choose, h.choose_spec, by rw [Z, dif_pos h]⟩

/-- The recursion at any vertex. -/
theorem Z_rec [DecidableEq V] (hw : Symm w) (hv : v ∈ S) :
    Z z w S = z v * Z z w (S.erase v) + ∑ u ∈ S.erase v, w v u * Z z w ((S.erase v).erase u) := by
  induction S using Finset.strongInduction generalizing v with | H S ih => ?_
  --> ih : ∀ t ⊂ S, ∀ {v : V}, v ∈ t → Z z w t = z v * Z z w (t.erase v) + ∑ u ∈ t.erase v, w v u * Z z w ((t.erase v).erase u)
  obtain ⟨c, hc, e⟩ := Z_rec_some z w ⟨v, hv⟩
  --> c : V;  hc : c ∈ S
  --> e : Z z w S = z c * Z z w (S.erase c) + ∑ u ∈ S.erase c, w c u * Z z w ((S.erase c).erase u)
  by_cases hcv : c = v
  --> hcv : c = v
  · rwa [hcv] at e
  --> hcv : ¬c = v
  have two : ∀ a ∈ S, ∀ b ∈ S, a ≠ b → ∀ T, T = (S.erase a).erase b →
      z a * Z z w (S.erase a) + ∑ u ∈ S.erase a, w a u * Z z w ((S.erase a).erase u) =
      (z a * z b + w a b) * Z z w T + (∑ u ∈ T, z a * (w b u * Z z w (T.erase u)) +
        ∑ u ∈ T, z b * (w a u * Z z w (T.erase u))) +
        ∑ u ∈ T, ∑ x ∈ T.erase u, w a u * (w b x * Z z w ((T.erase u).erase x)) := by
    intro a ha b hb hab T hT
    --> a : V;  ha : a ∈ S;  b : V;  hb : b ∈ S;  hab : a ≠ b;  T : Finset V;  hT : T = (S.erase a).erase b
    have hb' : b ∈ S.erase a := mem_erase.2 ⟨hab.symm, hb⟩
    have : ∀ u ∈ T, w a u * Z z w ((S.erase a).erase u) = z b * (w a u * Z z w (T.erase u)) +
        ∑ x ∈ T.erase u, w a u * (w b x * Z z w ((T.erase u).erase x)) := fun u hu => by
      --> u : V;  hu : u ∈ T  ⊢ w a u * Z z w ((S.erase a).erase u) = z b * (w a u * Z z w (T.erase u)) + …
      rw [ih _ ((erase_subset _ _).trans_ssubset (erase_ssubset ha))
        (mem_erase.2 ⟨(ne_of_mem_erase (hT ▸ hu)).symm, hb'⟩), erase_right_comm (a := u), ← hT, ← mul_sum]
      --> ⊢ w a u * (z b * Z z w (T.erase u) + ∑ u_1 ∈ T.erase u, w b u_1 * Z z w ((T.erase u).erase u_1)) = z b * (w a u * Z z w (T.erase u)) + w a u * ∑ i ∈ T.erase u, w b i * Z z w ((T.erase u).erase i)
      ring
    rw [ih _ (erase_ssubset ha) hb', ← add_sum_erase _ _ hb', ← hT, sum_congr rfl this, sum_add_distrib,
      ← mul_sum _ _ (z a)]
    --> ⊢ z a * (z b * Z z w T + ∑ u ∈ T, w b u * Z z w (T.erase u)) + (w a b * Z z w T + (∑ x ∈ T, z b * (w a x * Z z w (T.erase x)) + ∑ x ∈ T, ∑ x_1 ∈ T.erase x, w a x * (w b x_1 * Z z w ((T.erase x).erase x_1)))) = (z a * z b + w a b) * Z z w T + (z a * ∑ i ∈ T, w b i * Z z w (T.erase i) + …) + …
    ring
  rw [e, two c hc v hv hcv _ erase_right_comm, two v hv c hc (Ne.symm hcv) _ rfl, sum_erase_comm, hw c v]
  congr 1
  · ring
  --> ⊢ ∑ b ∈ (S.erase v).erase c, ∑ a ∈ ((S.erase v).erase c).erase b, w c a * (w v b * Z z w ((((S.erase v).erase c).erase a).erase b)) = ∑ u ∈ (S.erase v).erase c, ∑ x ∈ ((S.erase v).erase c).erase u, w v u * (w c x * Z z w ((((S.erase v).erase c).erase u).erase x))
  · refine sum_congr rfl fun a _ => sum_congr rfl fun b _ => ?_
    --> a : V;  x✝¹ : a ∈ (S.erase v).erase c;  b : V;  x✝ : b ∈ ((S.erase v).erase c).erase a
    --> ⊢ w c b * (w v a * Z z w ((((S.erase v).erase c).erase b).erase a)) = w v a * (w c b * …)
    rw [erase_right_comm (a := b)]
    --> ⊢ w c b * (w v a * …) = w v a * (w c b * Z z w ((((S.erase v).erase c).erase a).erase b))
    ring

theorem Z_insert [DecidableEq V] (hw : Symm w) (hv : v ∉ S) :
    Z z w (insert v S) = z v * Z z w S + ∑ u ∈ S, w v u * Z z w (S.erase u) := by
  rw [Z_rec hw (mem_insert_self v S), erase_insert hv]

/-- The induction that goes with `Z_insert`. -/
theorem induction [DecidableEq V] {P : Finset V → Prop} (empty : P ∅)
    (step : ∀ v S, v ∉ S → P S → (∀ u ∈ S, P (S.erase u)) → P (insert v S)) (S : Finset V) : P S := by
  induction S using Finset.strongInduction with | H S ih => ?_
  --> ih : ∀ t ⊂ S, P t
  rcases S.eq_empty_or_nonempty with rfl | ⟨v, hv⟩
  --> ih : ∀ t ⊂ ∅, P t  ⊢ P ∅
  · exact empty
  --> v : V;  hv : v ∈ S
  rw [← insert_erase hv]
  --> ⊢ P (insert v (S.erase v))
  exact step v _ (notMem_erase v S) (ih _ (erase_ssubset hv))
    fun u _ => ih _ ((erase_subset _ _).trans_ssubset (erase_ssubset hv))

/-- Anything that obeys the recursion at some vertex of each set is a multiple of `Z`. -/
theorem Z_unique [DecidableEq V] (hw : Symm w) (F : Finset V → R)
    (h : ∀ T ⊆ S, T.Nonempty → ∃ v ∈ T,
      F T = z v * F (T.erase v) + ∑ u ∈ T.erase v, w v u * F ((T.erase v).erase u)) :
    F S = Z z w S * F ∅ := by
  induction S using Finset.strongInduction with | H S ih => ?_
  --> ih : ∀ t ⊂ S, (∀ T ⊆ t, T.Nonempty → ∃ v ∈ T, F T = z v * F (T.erase v) + ∑ u ∈ T.erase v, w v u * F ((T.erase v).erase u)) → F t = Z z w t * F ∅
  rcases S.eq_empty_or_nonempty with rfl | hS
  --> ih : ∀ t ⊂ ∅, (∀ T ⊆ t, T.Nonempty → ∃ v ∈ T, F T = z v * F (T.erase v) + ∑ u ∈ T.erase v, w v u * F ((T.erase v).erase u)) → F t = Z z w t * F ∅
  --> h : ∀ T ⊆ ∅, T.Nonempty → ∃ v ∈ T, F T = z v * F (T.erase v) + ∑ u ∈ T.erase v, w v u * F ((T.erase v).erase u)
  --> ⊢ F ∅ = Z z w ∅ * F ∅
  · simp
  --> hS : S.Nonempty
  obtain ⟨v, hv, e⟩ := h S Subset.rfl hS
  --> v : V;  hv : v ∈ S;  e : F S = z v * F (S.erase v) + ∑ u ∈ S.erase v, w v u * F ((S.erase v).erase u)
  have ih' : ∀ T ⊆ S.erase v, F T = Z z w T * F ∅ := fun T hT =>
    ih T (hT.trans_ssubset (erase_ssubset hv)) fun U hU => h U (hU.trans (hT.trans (erase_subset _ _)))
  rw [e, Z_rec hw hv, ih' _ Subset.rfl, add_mul, sum_mul, mul_assoc]
  --> ⊢ z v * (Z z w (S.erase v) * F ∅) + ∑ u ∈ S.erase v, w v u * F ((S.erase v).erase u) = z v * (Z z w (S.erase v) * F ∅) + ∑ i ∈ S.erase v, w v i * Z z w ((S.erase v).erase i) * F ∅
  congr 1
  --> ⊢ ∑ u ∈ S.erase v, w v u * F ((S.erase v).erase u) = ∑ i ∈ S.erase v, w v i * Z z w ((S.erase v).erase i) * F ∅
  exact sum_congr rfl fun u _ => by rw [ih' _ (erase_subset _ _), mul_assoc]

/-- Relabelling. -/
theorem Z_image [DecidableEq V'] (hw : Symm w) (hw' : Symm w') (f : V → V') (hf : Set.InjOn f S)
    (hz : ∀ v ∈ S, z' (f v) = z v) (he : ∀ u ∈ S, ∀ v ∈ S, u ≠ v → w' (f u) (f v) = w u v) :
    Z z' w' (S.image f) = Z z w S := by
  classical
  have er : ∀ T ⊆ S, ∀ v ∈ T, (T.image f).erase (f v) = (T.erase v).image f := fun T hT v hv => by
    --> T : Finset V;  hT : T ⊆ S;  v : V;  hv : v ∈ T  ⊢ (image f T).erase (f v) = image f (T.erase v)
    ext x
    --> x : V'  ⊢ x ∈ (image f T).erase (f v) ↔ x ∈ image f (T.erase v)
    simp only [mem_erase, mem_image]
    --> ⊢ (x ≠ f v ∧ ∃ a ∈ T, f a = x) ↔ ∃ a, (a ≠ v ∧ a ∈ T) ∧ f a = x
    constructor
    --> ⊢ (x ≠ f v ∧ ∃ a ∈ T, f a = x) → ∃ a, (a ≠ v ∧ a ∈ T) ∧ f a = x
    · rintro ⟨h, a, ha, rfl⟩
      --> a : V;  ha : a ∈ T;  h : f a ≠ f v  ⊢ ∃ a_1, (a_1 ≠ v ∧ a_1 ∈ T) ∧ f a_1 = f a
      exact ⟨a, ⟨fun e => h (e ▸ rfl), ha⟩, rfl⟩
    --> ⊢ (∃ a, (a ≠ v ∧ a ∈ T) ∧ f a = x) → x ≠ f v ∧ ∃ a ∈ T, f a = x
    · rintro ⟨a, ⟨h, ha⟩, rfl⟩
      --> a : V;  h : a ≠ v;  ha : a ∈ T  ⊢ f a ≠ f v ∧ ∃ a_1 ∈ T, f a_1 = f a
      exact ⟨fun e => h (hf (hT ha) (hT hv) e), a, ha, rfl⟩
  refine (Z_unique (z := z) hw (fun T => Z z' w' (T.image f)) ?_).trans (by simp)
  --> ⊢ ∀ T ⊆ S, T.Nonempty → ∃ v ∈ T, Z z' w' (image f T) = z v * Z z' w' (image f (T.erase v)) + ∑ u ∈ T.erase v, w v u * Z z' w' (image f ((T.erase v).erase u))
  rintro T hT ⟨v, hv⟩
  --> T : Finset V;  hT : T ⊆ S;  v : V;  hv : v ∈ T
  have hT' := (erase_subset v T).trans hT
  --> hT' : T.erase v ⊆ S
  refine ⟨v, hv, ?_⟩
  --> ⊢ Z z' w' (image f T) = z v * Z z' w' (image f (T.erase v)) + ∑ u ∈ T.erase v, w v u * Z z' w' (image f ((T.erase v).erase u))
  rw [Z_rec hw' (mem_image_of_mem f hv), er T hT v hv, hz v (hT hv), sum_image (hf.mono hT')]
  --> ⊢ z v * Z z' w' (image f (T.erase v)) + ∑ x ∈ T.erase v, w' (f v) (f x) * Z z' w' ((image f (T.erase v)).erase (f x)) = …
  congr 1
  --> ⊢ ∑ x ∈ T.erase v, w' (f v) (f x) * Z z' w' ((image f (T.erase v)).erase (f x)) = ∑ u ∈ T.erase v, w v u * Z z' w' (image f ((T.erase v).erase u))
  exact sum_congr rfl fun u hu => by rw [er _ hT' u hu, he v (hT hv) u (hT' hu) (ne_of_mem_erase hu).symm]

theorem Z_congr (hw₁ : Symm w₁) (hw₂ : Symm w₂) (hz : ∀ v ∈ S, z₁ v = z₂ v)
    (he : ∀ u ∈ S, ∀ v ∈ S, u ≠ v → w₁ u v = w₂ u v) : Z z₁ w₁ S = Z z₂ w₂ S := by
  classical
  simpa using Z_image hw₂ hw₁ id (Set.injOn_id _) hz he

theorem Z_bij {S' : Finset V'} (hw : Symm w) (hw' : Symm w') (f : V → V') (hm : ∀ v ∈ S, f v ∈ S')
    (hi : ∀ u ∈ S, ∀ v ∈ S, f u = f v → u = v) (hs : ∀ x ∈ S', ∃ v ∈ S, f v = x)
    (hz : ∀ v ∈ S, z' (f v) = z v) (he : ∀ u ∈ S, ∀ v ∈ S, u ≠ v → w' (f u) (f v) = w u v) :
    Z z w S = Z z' w' S' := by
  classical
  rw [← Z_image hw hw' f (fun u hu v hv => hi u hu v hv) hz he]
  --> ⊢ Z z' w' (image f S) = Z z' w' S'
  congr 1
  --> ⊢ image f S = S'
  exact Subset.antisymm (image_subset_iff.2 hm) fun x hx => mem_image.2 (hs x hx)

theorem Z_map (hw' : Symm w') (f : V ↪ V') (S : Finset V) :
    Z z' w' (S.map f) = Z (fun v => z' (f v)) (fun u v => w' (f u) (f v)) S := by
  classical
  rw [map_eq_image]
  --> ⊢ Z z' w' (image (⇑f) S) = Z (fun v => z' (f v)) (fun u v => w' (f u) (f v)) S
  exact Z_image (hw'.comp f) hw' f f.injective.injOn (fun _ _ => rfl) fun _ _ _ _ _ => rfl

theorem map_Z {R' : Type*} [CommRing R'] (φ : R →+* R') (hw : Symm w) (S : Finset V) :
    φ (Z z w S) = Z (fun v => φ (z v)) (fun u v => φ (w u v)) S := by
  classical
  induction S using MD.induction with
  --> ⊢ φ (Z z w ∅) = Z (fun v => φ (z v)) (fun u v => φ (w u v)) ∅
  | empty => simp
  | step v S hv h1 h2 =>
    --> v : V;  hv : v ∉ S;  h1 : φ (Z z w S) = Z (fun v => φ (z v)) (fun u v => φ (w u v)) S
    --> h2 : ∀ u ∈ S, φ (Z z w (S.erase u)) = Z (fun v => φ (z v)) (fun u v => φ (w u v)) (S.erase u)
    --> ⊢ φ (Z z w (insert v S)) = Z (fun v => φ (z v)) (fun u v => φ (w u v)) (insert v S)
    rw [Z_insert hw hv, Z_insert (fun u v => congrArg φ (hw u v)) hv, map_add, map_mul, map_sum, h1]
    --> ⊢ φ (z v) * Z (fun v => φ (z v)) (fun u v => φ (w u v)) S + ∑ x ∈ S, φ (w v x * Z z w (S.erase x)) = φ (z v) * Z (fun v => φ (z v)) (fun u v => φ (w u v)) S + ∑ u ∈ S, φ (w v u) * Z (fun v => φ (z v)) (fun u v => φ (w u v)) (S.erase u)
    congr 1
    --> ⊢ ∑ x ∈ S, φ (w v x * Z z w (S.erase x)) = ∑ u ∈ S, φ (w v u) * Z (fun v => φ (z v)) (fun u v => φ (w u v)) (S.erase u)
    exact sum_congr rfl fun u hu => by rw [map_mul, h2 u hu]

/-- Vertex rescaling. -/
theorem Z_scale (hw : Symm w) (c : V → R) (S : Finset V) :
    Z (fun v => c v * z v) (fun u v => c u * c v * w u v) S = (∏ v ∈ S, c v) * Z z w S := by
  classical
  induction S using MD.induction with
  --> ⊢ Z (fun v => c v * z v) (fun u v => c u * c v * w u v) ∅ = (∏ v ∈ ∅, c v) * Z z w ∅
  | empty => simp
  | step v S hv h1 h2 =>
    --> v : V;  hv : v ∉ S
    --> h1 : Z (fun v => c v * z v) (fun u v => c u * c v * w u v) S = (∏ v ∈ S, c v) * Z z w S
    --> h2 : ∀ u ∈ S, Z (fun v => c v * z v) (fun u v => c u * c v * w u v) (S.erase u) = (∏ v ∈ S.erase u, c v) * Z z w (S.erase u)
    --> ⊢ Z (fun v => c v * z v) (fun u v => c u * c v * w u v) (insert v S) = (∏ v ∈ insert v S, c v) * Z z w (insert v S)
    rw [Z_insert hw hv, Z_insert (hw.scale c) hv, h1, prod_insert hv, mul_add, mul_sum]
    --> ⊢ c v * z v * ((∏ v ∈ S, c v) * Z z w S) + ∑ u ∈ S, c v * c u * w v u * Z (fun v => c v * z v) (fun u v => c u * c v * w u v) (S.erase u) = (c v * ∏ x ∈ S, c x) * (z v * Z z w S) + ∑ i ∈ S, (c v * ∏ x ∈ S, c x) * (w v i * Z z w (S.erase i))
    congr 1
    --> ⊢ c v * z v * ((∏ v ∈ S, c v) * Z z w S) = (c v * ∏ x ∈ S, c x) * (z v * Z z w S)
    · ring
    --> ⊢ ∑ u ∈ S, c v * c u * w v u * Z (fun v => c v * z v) (fun u v => c u * c v * w u v) (S.erase u) = ∑ i ∈ S, (c v * ∏ x ∈ S, c x) * (w v i * Z z w (S.erase i))
    · refine sum_congr rfl fun u hu => ?_
      --> u : V;  hu : u ∈ S  ⊢ … = (c v * ∏ x ∈ S, c x) * (w v u * Z z w (S.erase u))
      rw [h2 u hu, ← mul_prod_erase _ _ hu]
      --> ⊢ c v * c u * w v u * ((∏ v ∈ S.erase u, c v) * Z z w (S.erase u)) = c v * (c u * ∏ x ∈ S.erase u, c x) * (w v u * Z z w (S.erase u))
      ring

theorem Z_eq_prod (hw : Symm w) (h : ∀ u ∈ S, ∀ v ∈ S, u ≠ v → w u v = 0) : Z z w S = ∏ v ∈ S, z v := by
  classical
  rw [Z_congr hw Symm.zero (fun _ _ => rfl) h]
  --> ⊢ Z z 0 S = ∏ v ∈ S, z v
  clear h
  induction S using Finset.induction with
  --> ⊢ Z z 0 ∅ = ∏ v ∈ ∅, z v
  | empty => simp
  --> v : V;  hv : v ∉ S;  ih : Z z 0 S = ∏ v ∈ S, z v  ⊢ Z z 0 (insert v S) = ∏ v ∈ insert v S, z v
  | insert v S hv ih => simp [Z_insert Symm.zero hv, ih, prod_insert hv]

variable [DecidableEq V]

theorem sum_powerset_sum_mem {M : Type*} [AddCommMonoid M] (S : Finset V) (f : V → Finset V → M) :
    ∑ A ∈ S.powerset, ∑ u ∈ A, f u A = ∑ u ∈ S, ∑ A ∈ (S.erase u).powerset, f u (insert u A) := by
  rw [sum_sigma', sum_sigma']
  --> ⊢ ∑ x ∈ S.powerset.sigma fun A => A, f x.snd x.fst = ∑ x ∈ S.sigma fun u => (S.erase u).powerset, f x.fst (insert x.fst x.snd)
  refine sum_nbij' (fun p => ⟨p.2, p.1.erase p.2⟩) (fun p => ⟨insert p.1 p.2, p.1⟩) ?_ ?_ ?_ ?_ ?_ <;>
    rintro ⟨a, b⟩ h <;> simp only [mem_sigma, mem_powerset, subset_erase] at h ⊢
  --> a : Finset V;  b : V;  h : a ⊆ S ∧ b ∈ a  ⊢ b ∈ S ∧ a.erase b ⊆ S ∧ b ∉ a.erase b
  · exact ⟨h.1 h.2, (erase_subset _ _).trans h.1, notMem_erase _ _⟩
  --> a : V;  b : Finset V;  h : a ∈ S ∧ b ⊆ S ∧ a ∉ b  ⊢ insert a b ⊆ S ∧ a ∈ insert a b
  · exact ⟨insert_subset h.1 h.2.1, mem_insert_self _ _⟩
  --> a : Finset V;  b : V;  h : a ⊆ S ∧ b ∈ a  ⊢ ⟨insert b (a.erase b), b⟩ = ⟨a, b⟩
  · rw [insert_erase h.2]
  --> a : V;  b : Finset V;  h : a ∈ S ∧ b ⊆ S ∧ a ∉ b  ⊢ ⟨a, (insert a b).erase a⟩ = ⟨a, b⟩
  · rw [erase_insert h.2.2]
  --> a : Finset V;  b : V;  h : a ⊆ S ∧ b ∈ a  ⊢ f b a = f b (insert b (a.erase b))
  · rw [insert_erase h.2]

theorem sum_powerset_sum_sdiff {M : Type*} [AddCommMonoid M] (S : Finset V) (f : V → Finset V → M) :
    ∑ A ∈ S.powerset, ∑ u ∈ S \ A, f u A = ∑ u ∈ S, ∑ A ∈ (S.erase u).powerset, f u A :=
  sum_comm' fun a b => by simp only [mem_powerset, mem_sdiff, subset_erase]; /-> ⊢ a ⊆ S ∧ b ∈ S ∧ b ∉ a ↔ (a ⊆ S ∧ b ∉ a) ∧ b ∈ S -/ tauto

/-- The convolution formula. -/
theorem Z_add (hw₁ : Symm w₁) (hw₂ : Symm w₂) (S : Finset V) :
    Z (z₁ + z₂) (w₁ + w₂) S = ∑ A ∈ S.powerset, Z z₁ w₁ A * Z z₂ w₂ (S \ A) := by
  induction S using MD.induction with
  --> ⊢ Z (z₁ + z₂) (w₁ + w₂) ∅ = ∑ A ∈ ∅.powerset, Z z₁ w₁ A * Z z₂ w₂ (∅ \ A)
  | empty => simp
  | step v S hv h1 h2 =>
    --> v : V;  hv : v ∉ S;  h1 : Z (z₁ + z₂) (w₁ + w₂) S = ∑ A ∈ S.powerset, Z z₁ w₁ A * Z z₂ w₂ (S \ A)
    --> h2 : ∀ u ∈ S, Z (z₁ + z₂) (w₁ + w₂) (S.erase u) = ∑ A ∈ (S.erase u).powerset, Z z₁ w₁ A * Z z₂ w₂ (S.erase u \ A)
    --> ⊢ Z (z₁ + z₂) (w₁ + w₂) (insert v S) = ∑ A ∈ (insert v S).powerset, Z z₁ w₁ A * Z z₂ w₂ (insert v S \ A)
    have e1 : ∀ A ∈ S.powerset, Z z₁ w₁ A * Z z₂ w₂ (insert v S \ A) =
        z₂ v * (Z z₁ w₁ A * Z z₂ w₂ (S \ A)) +
          ∑ u ∈ S \ A, w₂ v u * (Z z₁ w₁ A * Z z₂ w₂ (S.erase u \ A)) := fun A hA => by
      --> A : Finset V;  hA : A ∈ S.powerset
      --> ⊢ … = z₂ v * (Z z₁ w₁ A * Z z₂ w₂ (S \ A)) + ∑ u ∈ S \ A, w₂ v u * (Z z₁ w₁ A * Z z₂ w₂ (S.erase u \ A))
      rw [insert_sdiff_of_notMem _ fun h => hv (mem_powerset.1 hA h),
        Z_insert hw₂ fun h => hv (mem_sdiff.1 h).1, mul_add, mul_sum, mul_left_comm]
      --> ⊢ … + ∑ i ∈ S \ A, Z z₁ w₁ A * (w₂ v i * Z z₂ w₂ ((S \ A).erase i)) = z₂ v * (Z z₁ w₁ A * Z z₂ w₂ (S \ A)) + …
      congr 1
      --> ⊢ ∑ i ∈ S \ A, Z z₁ w₁ A * (w₂ v i * Z z₂ w₂ ((S \ A).erase i)) = ∑ u ∈ S \ A, w₂ v u * (Z z₁ w₁ A * Z z₂ w₂ (S.erase u \ A))
      exact sum_congr rfl fun u _ => by rw [erase_sdiff_comm, mul_left_comm]
    have e2 : ∀ A ∈ S.powerset, Z z₁ w₁ (insert v A) * Z z₂ w₂ (insert v S \ insert v A) =
        z₁ v * (Z z₁ w₁ A * Z z₂ w₂ (S \ A)) +
          ∑ u ∈ A, w₁ v u * (Z z₁ w₁ (A.erase u) * Z z₂ w₂ (S \ A)) := fun A hA => by
      --> A : Finset V;  hA : A ∈ S.powerset
      --> ⊢ Z z₁ w₁ (insert v A) * Z z₂ w₂ (insert v S \ insert v A) = z₁ v * (Z z₁ w₁ A * Z z₂ w₂ (S \ A)) + ∑ u ∈ A, w₁ v u * (Z z₁ w₁ (A.erase u) * Z z₂ w₂ (S \ A))
      rw [insert_sdiff_insert, sdiff_insert_of_notMem hv, Z_insert hw₁ fun h => hv (mem_powerset.1 hA h)]
      --> ⊢ (z₁ v * Z z₁ w₁ A + ∑ u ∈ A, w₁ v u * Z z₁ w₁ (A.erase u)) * Z z₂ w₂ (S \ A) = …
      simp only [add_mul, sum_mul, mul_assoc]
    rw [Z_insert (hw₁.add hw₂) hv, sum_powerset_insert hv, sum_congr rfl e1, sum_congr rfl e2,
      sum_add_distrib, sum_add_distrib, sum_powerset_sum_mem, sum_powerset_sum_sdiff, ← mul_sum, ← mul_sum,
      ← h1, add_add_add_comm, ← sum_add_distrib]
    --> ⊢ (z₁ + z₂) v * Z (z₁ + z₂) (w₁ + w₂) S + ∑ u ∈ S, (w₁ + w₂) v u * Z (z₁ + z₂) (w₁ + w₂) (S.erase u) = z₂ v * Z (z₁ + z₂) (w₁ + w₂) S + z₁ v * Z (z₁ + z₂) (w₁ + w₂) S + ∑ x ∈ S, (∑ A ∈ (S.erase x).powerset, w₂ v x * (Z z₁ w₁ A * Z z₂ w₂ (S.erase x \ A)) + ∑ A ∈ (S.erase x).powerset, w₁ v x * (Z z₁ w₁ ((insert x A).erase x) * Z z₂ w₂ (S \ insert x A)))
    congr 1
    --> ⊢ (z₁ + z₂) v * Z (z₁ + z₂) (w₁ + w₂) S = z₂ v * Z (z₁ + z₂) (w₁ + w₂) S + z₁ v * Z (z₁ + z₂) (w₁ + w₂) S
    · simp only [Pi.add_apply]; /-> ⊢ (z₁ v + z₂ v) * Z (z₁ + z₂) (w₁ + w₂) S = z₂ v * Z (z₁ + z₂) (w₁ + w₂) S + z₁ v * Z (z₁ + z₂) (w₁ + w₂) S -/ ring
    --> ⊢ ∑ u ∈ S, (w₁ + w₂) v u * Z (z₁ + z₂) (w₁ + w₂) (S.erase u) = ∑ x ∈ S, (∑ A ∈ (S.erase x).powerset, w₂ v x * (Z z₁ w₁ A * Z z₂ w₂ (S.erase x \ A)) + ∑ A ∈ (S.erase x).powerset, w₁ v x * (Z z₁ w₁ ((insert x A).erase x) * Z z₂ w₂ (S \ insert x A)))
    · refine sum_congr rfl fun u hu => ?_
      --> u : V;  hu : u ∈ S
      --> ⊢ … = ∑ A ∈ (S.erase u).powerset, w₂ v u * (Z z₁ w₁ A * Z z₂ w₂ (S.erase u \ A)) + ∑ A ∈ (S.erase u).powerset, w₁ v u * (Z z₁ w₁ ((insert u A).erase u) * Z z₂ w₂ (S \ insert u A))
      rw [h2 u hu, mul_sum, ← sum_add_distrib]
      --> ⊢ ∑ i ∈ (S.erase u).powerset, (w₁ + w₂) v u * (Z z₁ w₁ i * Z z₂ w₂ (S.erase u \ i)) = ∑ x ∈ (S.erase u).powerset, (w₂ v u * (Z z₁ w₁ x * Z z₂ w₂ (S.erase u \ x)) + w₁ v u * (Z z₁ w₁ ((insert u x).erase u) * Z z₂ w₂ (S \ insert u x)))
      refine sum_congr rfl fun A hA => ?_
      --> A : Finset V;  hA : A ∈ (S.erase u).powerset
      --> ⊢ (w₁ + w₂) v u * (Z z₁ w₁ A * Z z₂ w₂ (S.erase u \ A)) = w₂ v u * (Z z₁ w₁ A * Z z₂ w₂ (S.erase u \ A)) + w₁ v u * (Z z₁ w₁ ((insert u A).erase u) * Z z₂ w₂ (S \ insert u A))
      rw [erase_insert (subset_erase.1 (mem_powerset.1 hA)).2, sdiff_insert, erase_sdiff_comm]
      --> ⊢ (w₁ + w₂) v u * (Z z₁ w₁ A * Z z₂ w₂ ((S \ A).erase u)) = w₂ v u * (Z z₁ w₁ A * Z z₂ w₂ ((S \ A).erase u)) + w₁ v u * (Z z₁ w₁ A * Z z₂ w₂ ((S \ A).erase u))
      simp only [Pi.add_apply]; /-> ⊢ (w₁ v u + w₂ v u) * … = … -/ ring

end Ring

section Order

/-- Nonnegative weights. -/
structure Nonneg (z : V → ℝ) (w : V → V → ℝ) : Prop where
  symm : Symm w
  z_nonneg : ∀ v, 0 ≤ z v
  w_nonneg : ∀ u v, 0 ≤ w u v

/-- Positive monomer weights and nonnegative edge weights. -/
structure Pos (z : V → ℝ) (w : V → V → ℝ) : Prop where
  symm : Symm w
  z_pos : ∀ v, 0 < z v
  w_nonneg : ∀ u v, 0 ≤ w u v

variable {z z₁ z₂ : V → ℝ} {w w₁ w₂ : V → V → ℝ} {S A B : Finset V} {u v : V}

theorem Pos.nonneg (h : Pos z w) : Nonneg z w := ⟨h.symm, fun v => (h.z_pos v).le, h.w_nonneg⟩

theorem abs_Z_le (hw₁ : Symm w₁) (hw₂ : Symm w₂) (hz : ∀ v ∈ S, |z₁ v| ≤ z₂ v)
    (he : ∀ u ∈ S, ∀ v ∈ S, u ≠ v → |w₁ u v| ≤ w₂ u v) : |Z z₁ w₁ S| ≤ Z z₂ w₂ S := by
  classical
  suffices ∀ T ⊆ S, |Z z₁ w₁ T| ≤ Z z₂ w₂ T from this S Subset.rfl
  intro T
  --> T : Finset V  ⊢ T ⊆ S → |Z z₁ w₁ T| ≤ Z z₂ w₂ T
  have mul : ∀ {a b c d : ℝ}, |a| ≤ b → |c| ≤ d → |a * c| ≤ b * d := fun h1 h2 => by
    --> a✝ b✝ c✝ d✝ : ℝ;  h1 : |a✝| ≤ b✝;  h2 : |c✝| ≤ d✝  ⊢ |a✝ * c✝| ≤ b✝ * d✝
    rw [abs_mul]; /-> ⊢ |a✝| * |c✝| ≤ b✝ * d✝ -/ exact mul_le_mul h1 h2 (abs_nonneg _) ((abs_nonneg _).trans h1)
  induction T using MD.induction with
  --> ⊢ ∅ ⊆ S → |Z z₁ w₁ ∅| ≤ Z z₂ w₂ ∅
  | empty => simp
  | step v T hv h1 h2 =>
    --> v : V;  hv : v ∉ T;  h1 : T ⊆ S → |Z z₁ w₁ T| ≤ Z z₂ w₂ T
    --> h2 : ∀ u ∈ T, T.erase u ⊆ S → |Z z₁ w₁ (T.erase u)| ≤ Z z₂ w₂ (T.erase u)
    --> ⊢ insert v T ⊆ S → |Z z₁ w₁ (insert v T)| ≤ Z z₂ w₂ (insert v T)
    rw [insert_subset_iff, Z_insert hw₁ hv, Z_insert hw₂ hv]
    --> ⊢ v ∈ S ∧ T ⊆ S → |z₁ v * Z z₁ w₁ T + ∑ u ∈ T, w₁ v u * Z z₁ w₁ (T.erase u)| ≤ z₂ v * Z z₂ w₂ T + ∑ u ∈ T, w₂ v u * Z z₂ w₂ (T.erase u)
    rintro ⟨hvS, hT⟩
    --> hvS : v ∈ S;  hT : T ⊆ S
    refine (abs_add_le _ _).trans (add_le_add (mul (hz v hvS) (h1 hT)) ?_)
    --> ⊢ |∑ u ∈ T, w₁ v u * Z z₁ w₁ (T.erase u)| ≤ ∑ u ∈ T, w₂ v u * Z z₂ w₂ (T.erase u)
    refine (abs_sum_le_sum_abs _ _).trans (sum_le_sum fun u hu => ?_)
    --> u : V;  hu : u ∈ T  ⊢ |w₁ v u * Z z₁ w₁ (T.erase u)| ≤ w₂ v u * Z z₂ w₂ (T.erase u)
    exact mul (he v hvS u (hT hu) fun e => hv (e ▸ hu)) (h2 u hu ((erase_subset _ _).trans hT))

theorem Z_nonneg (h : Nonneg z w) (S : Finset V) : 0 ≤ Z z w S :=
  (abs_nonneg _).trans (abs_Z_le h.symm h.symm (fun v _ => (abs_of_nonneg (h.z_nonneg v)).le)
    fun u _ v _ _ => (abs_of_nonneg (h.w_nonneg u v)).le)

theorem mul_Z_erase_le [DecidableEq V] (h : Nonneg z w) (hv : v ∈ S) :
    z v * Z z w (S.erase v) ≤ Z z w S := by
  rw [Z_rec h.symm hv]
  --> ⊢ z v * Z z w (S.erase v) ≤ z v * Z z w (S.erase v) + ∑ u ∈ S.erase v, w v u * Z z w ((S.erase v).erase u)
  exact le_add_of_nonneg_right (sum_nonneg fun u _ => mul_nonneg (h.w_nonneg _ _) (Z_nonneg h _))

theorem prod_le_Z (h : Nonneg z w) (S : Finset V) : ∏ v ∈ S, z v ≤ Z z w S := by
  classical
  induction S using Finset.induction with
  --> ⊢ ∏ v ∈ ∅, z v ≤ Z z w ∅
  | empty => simp
  | insert v S hv ih =>
    --> v : V;  hv : v ∉ S;  ih : ∏ v ∈ S, z v ≤ Z z w S  ⊢ ∏ v ∈ insert v S, z v ≤ Z z w (insert v S)
    refine le_trans ?_ (mul_Z_erase_le h (mem_insert_self v S))
    --> ⊢ ∏ v ∈ insert v S, z v ≤ z v * Z z w ((insert v S).erase v)
    rw [prod_insert hv, erase_insert hv]
    --> ⊢ z v * ∏ x ∈ S, z x ≤ z v * Z z w S
    exact mul_le_mul_of_nonneg_left ih (h.z_nonneg v)

theorem Z_pos (h : Pos z w) (S : Finset V) : 0 < Z z w S :=
  (prod_pos fun v _ => h.z_pos v).trans_le (prod_le_Z h.nonneg S)

variable [DecidableEq V]

/-- Supermultiplicativity. -/
theorem Z_mul_le_union (h : Nonneg z w) (hd : Disjoint A B) : Z z w A * Z z w B ≤ Z z w (A ∪ B) := by
  induction A using MD.induction with
  --> hd : Disjoint ∅ B  ⊢ Z z w ∅ * Z z w B ≤ Z z w (∅ ∪ B)
  | empty => simp
  | step v A hv h1 h2 =>
    --> v : V;  hv : v ∉ A;  h1 : Disjoint A B → Z z w A * Z z w B ≤ Z z w (A ∪ B)
    --> h2 : ∀ u ∈ A, Disjoint (A.erase u) B → Z z w (A.erase u) * Z z w B ≤ Z z w (A.erase u ∪ B)
    --> hd : Disjoint (insert v A) B  ⊢ Z z w (insert v A) * Z z w B ≤ Z z w (insert v A ∪ B)
    rw [disjoint_insert_left] at hd
    --> hd : v ∉ B ∧ Disjoint A B
    rw [insert_union, Z_insert h.symm hv, Z_insert h.symm (by simp [hv, hd.1]), add_mul, mul_assoc, sum_mul]
    --> ⊢ z v * (Z z w A * Z z w B) + ∑ i ∈ A, w v i * Z z w (A.erase i) * Z z w B ≤ z v * Z z w (A ∪ B) + ∑ u ∈ A ∪ B, w v u * Z z w ((A ∪ B).erase u)
    refine add_le_add (mul_le_mul_of_nonneg_left (h1 hd.2) (h.z_nonneg v)) (le_trans ?_
      (sum_le_sum_of_subset_of_nonneg subset_union_left fun u _ _ => mul_nonneg (h.w_nonneg _ _) (Z_nonneg h _)))
    --> ⊢ ∑ i ∈ A, w v i * Z z w (A.erase i) * Z z w B ≤ ∑ i ∈ A, w v i * Z z w ((A ∪ B).erase i)
    refine sum_le_sum fun u hu => ?_
    --> u : V;  hu : u ∈ A  ⊢ w v u * Z z w (A.erase u) * Z z w B ≤ w v u * Z z w ((A ∪ B).erase u)
    rw [mul_assoc, erase_union_distrib, erase_eq_of_notMem (disjoint_left.1 hd.2 hu)]
    --> ⊢ w v u * (Z z w (A.erase u) * Z z w B) ≤ w v u * Z z w (A.erase u ∪ B)
    exact mul_le_mul_of_nonneg_left (h2 u hu (hd.2.mono_left (erase_subset _ _))) (h.w_nonneg _ _)

/-- The cavity ratio. `z v * ratio z w S v` is the probability that `v ∈ S` is unmatched. -/
noncomputable def ratio (z : V → ℝ) (w : V → V → ℝ) (S : Finset V) (v : V) : ℝ :=
  Z z w (S.erase v) / Z z w S

/-- The field that `S` exerts on an extra vertex joined to it with weights `c`. -/
noncomputable def field (z : V → ℝ) (w : V → V → ℝ) (S : Finset V) (c : V → ℝ) : ℝ :=
  ∑ u ∈ S, c u * ratio z w S u

theorem ratio_pos (h : Pos z w) (S : Finset V) (v : V) : 0 < ratio z w S v :=
  div_pos (Z_pos h _) (Z_pos h _)

theorem field_nonneg (h : Pos z w) (S : Finset V) {c : V → ℝ} (hc : ∀ u, 0 ≤ c u) : 0 ≤ field z w S c :=
  sum_nonneg fun u _ => mul_nonneg (hc u) (ratio_pos h S u).le

theorem Z_eq_field_mul (h : Pos z w) (hv : v ∈ S) :
    Z z w S = (z v + field z w (S.erase v) (w v)) * Z z w (S.erase v) := by
  rw [Z_rec h.symm hv, add_mul, field, sum_mul]
  --> ⊢ z v * Z z w (S.erase v) + ∑ u ∈ S.erase v, w v u * Z z w ((S.erase v).erase u) = z v * Z z w (S.erase v) + ∑ i ∈ S.erase v, w v i * ratio z w (S.erase v) i * Z z w (S.erase v)
  congr 1
  --> ⊢ ∑ u ∈ S.erase v, w v u * Z z w ((S.erase v).erase u) = ∑ i ∈ S.erase v, w v i * ratio z w (S.erase v) i * Z z w (S.erase v)
  exact sum_congr rfl fun u _ => by rw [ratio, mul_assoc, div_mul_cancel₀ _ (Z_pos h _).ne']

/-- The tree recursion. -/
theorem ratio_eq (h : Pos z w) (hv : v ∈ S) : ratio z w S v = (z v + field z w (S.erase v) (w v))⁻¹ := by
  rw [ratio, Z_eq_field_mul h hv, div_mul_cancel_right₀ (Z_pos h _).ne']

theorem ratio_le (h : Pos z w) (hv : v ∈ S) : ratio z w S v ≤ (z v)⁻¹ := by
  rw [ratio_eq h hv]
  --> ⊢ (z v + field z w (S.erase v) (w v))⁻¹ ≤ (z v)⁻¹
  exact inv_anti₀ (h.z_pos v) (le_add_of_nonneg_right (field_nonneg h _ (h.w_nonneg v)))

end Order

end MD

end

section -- Core.Decay


/-! Decay of correlations along the tree recursion. -/

namespace MD

open Finset

/-- The invariant that two cavity ratios `a`, `b` satisfy. It allows `a = b = 0`, for an absent vertex. -/
structure Near (ε β a b : ℝ) : Prop where
  left : 0 ≤ ε * (2 * a - β * a ^ 2)
  right : 0 ≤ ε * (2 * b - β * b ^ 2)
  sq_le : (a - b) ^ 2 ≤ ε * (2 * a - β * a ^ 2) * (ε * (2 * b - β * b ^ 2))

section Real

variable {ε β z X Y a b : ℝ}

theorem Near.zero : Near ε β 0 0 := by constructor <;> simp

theorem Near.of_field (hε : 0 ≤ ε) (hβ : β ≤ 2 * z) (hz : 0 < z) (hX : 0 ≤ X) (hY : 0 ≤ Y)
    (h : (X - Y) ^ 2 ≤ ε * (2 * z - β + 2 * X) * (ε * (2 * z - β + 2 * Y))) :
    Near ε β (z + X)⁻¹ (z + Y)⁻¹ := by
  have e : ∀ X, 0 ≤ X → ε * (2 * (z + X)⁻¹ - β * (z + X)⁻¹ ^ 2) = ε * (2 * z - β + 2 * X) / (z + X) ^ 2 :=
    fun X hX => by field_simp; /-> hX✝ : 0 ≤ X✝;  h : (X✝ - Y) ^ 2 ≤ ε * (2 * z - β + 2 * X✝) * (ε * (2 * z - β + 2 * Y))  ⊢ ε * (2 * (z + X) - β) = ε * (2 * z - β + 2 * X) -/ ring
  have := sub_nonneg.2 hβ
  --> this : 0 ≤ 2 * z - β
  refine ⟨by rw [e X hX]; positivity, by rw [e Y hY]; positivity, ?_⟩
  --> ⊢ ((z + X)⁻¹ - (z + Y)⁻¹) ^ 2 ≤ ε * (2 * (z + X)⁻¹ - β * (z + X)⁻¹ ^ 2) * (ε * (2 * (z + Y)⁻¹ - β * (z + Y)⁻¹ ^ 2))
  rw [e X hX, e Y hY, div_mul_div_comm, le_div_iff₀ (by positivity)]
  --> ⊢ ((z + X)⁻¹ - (z + Y)⁻¹) ^ 2 * ((z + X) ^ 2 * (z + Y) ^ 2) ≤ ε * (2 * z - β + 2 * X) * (ε * (2 * z - β + 2 * Y))
  refine le_of_eq_of_le ?_ h
  --> ⊢ ((z + X)⁻¹ - (z + Y)⁻¹) ^ 2 * ((z + X) ^ 2 * (z + Y) ^ 2) = (X - Y) ^ 2
  field_simp
  --> ⊢ (z + Y - (z + X)) ^ 2 = (X - Y) ^ 2
  ring

theorem Near.base (hε : 0 ≤ ε) (hβ : β ≤ 2 * z) (hz : 0 < z) (hX : 0 ≤ X) (hY : 0 ≤ Y)
    (h1 : X ≤ 2 * ε ^ 2 * (2 * z - β)) (h2 : Y ≤ 2 * ε ^ 2 * (2 * z - β)) :
    Near ε β (z + X)⁻¹ (z + Y)⁻¹ := by
  refine .of_field hε hβ hz hX hY ?_
  --> ⊢ (X - Y) ^ 2 ≤ ε * (2 * z - β + 2 * X) * (ε * (2 * z - β + 2 * Y))
  linarith only [mul_le_mul_of_nonneg_left h1 hX, mul_le_mul_of_nonneg_left h2 hY, mul_nonneg hX hY,
    sq_nonneg (ε * (2 * z - β)), mul_nonneg (sq_nonneg ε) (mul_nonneg hX hY)]

theorem Near.step {ι : Type*} {I : Finset ι} {w e c a b : ι → ℝ} (hε : 0 ≤ ε) (hβ : β ≤ 2 * z) (hz : 0 < z)
    (hw : ∀ i ∈ I, 0 ≤ w i) (ha : 0 ≤ a) (hb : 0 ≤ b) (hn : ∀ i ∈ I, w i ≠ 0 → Near (e i) (c i) (a i) (b i))
    (h : ∀ r : ι → ℝ, 0 ≤ r → ∑ i ∈ I, w i * (2 * (e i - ε) * r i - e i * c i * r i ^ 2) ≤ ε * (2 * z - β)) :
    Near ε β (z + ∑ i ∈ I, w i * a i)⁻¹ (z + ∑ i ∈ I, w i * b i)⁻¹ := by
  refine .of_field hε hβ hz (sum_nonneg fun i hi => mul_nonneg (hw i hi) (ha i))
    (sum_nonneg fun i hi => mul_nonneg (hw i hi) (hb i)) ?_
  --> ⊢ (∑ i ∈ I, w i * a i - ∑ i ∈ I, w i * b i) ^ 2 ≤ ε * (2 * z - β + 2 * ∑ i ∈ I, w i * a i) * (ε * (2 * z - β + 2 * ∑ i ∈ I, w i * b i))
  have key : ∀ r : ι → ℝ, 0 ≤ r → ∑ i ∈ I, w i * (e i * (2 * r i - c i * r i ^ 2)) ≤
      ε * (2 * z - β + 2 * ∑ i ∈ I, w i * r i) := fun r hr => by
    --> r : ι → ℝ;  hr : 0 ≤ r
    --> ⊢ ∑ i ∈ I, w i * (e i * (2 * r i - c i * r i ^ 2)) ≤ ε * (2 * z - β + 2 * ∑ i ∈ I, w i * r i)
    rw [mul_add, ← sub_le_iff_le_add, mul_sum, mul_sum, ← sum_sub_distrib]
    --> ⊢ ∑ x ∈ I, (w x * (e x * (2 * r x - c x * r x ^ 2)) - ε * (2 * (w x * r x))) ≤ ε * (2 * z - β)
    exact (sum_congr rfl fun i _ => by ring).trans_le (h r hr)
  have na : ∀ i ∈ I, 0 ≤ w i * (e i * (2 * a i - c i * a i ^ 2)) := fun i hi => by
    --> i : ι;  hi : i ∈ I  ⊢ 0 ≤ w i * (e i * (2 * a i - c i * a i ^ 2))
    by_cases h0 : w i = 0
    --> h0 : w i = 0
    · simp [h0]
    --> h0 : ¬w i = 0
    · exact mul_nonneg (hw i hi) (hn i hi h0).left
  have nb : ∀ i ∈ I, 0 ≤ w i * (e i * (2 * b i - c i * b i ^ 2)) := fun i hi => by
    --> i : ι;  hi : i ∈ I  ⊢ 0 ≤ w i * (e i * (2 * b i - c i * b i ^ 2))
    by_cases h0 : w i = 0
    --> h0 : w i = 0
    · simp [h0]
    --> h0 : ¬w i = 0
    · exact mul_nonneg (hw i hi) (hn i hi h0).right
  refine le_trans ?_ (mul_le_mul (key a ha) (key b hb) (sum_nonneg nb) ((sum_nonneg na).trans (key a ha)))
  --> ⊢ … ≤ (∑ i ∈ I, w i * (e i * (2 * a i - c i * a i ^ 2))) * ∑ i ∈ I, w i * (e i * (2 * b i - c i * b i ^ 2))
  rw [← sum_sub_distrib]
  --> ⊢ (∑ x ∈ I, (w x * a x - w x * b x)) ^ 2 ≤ …
  refine sum_sq_le_sum_mul_sum_of_sq_le_mul I na nb fun i hi => ?_
  --> i : ι;  hi : i ∈ I  ⊢ (w i * a i - w i * b i) ^ 2 ≤ … * (w i * (e i * (2 * b i - c i * b i ^ 2)))
  by_cases h0 : w i = 0
  --> h0 : w i = 0
  · simp [h0]
  --> h0 : ¬w i = 0
  · linarith [mul_le_mul_of_nonneg_left (hn i hi h0).sq_le (sq_nonneg (w i))]

theorem Near.abs_le (h : Near ε z a b) (hε : 0 ≤ ε) (hz : 0 < z) : |z * a - z * b| ≤ ε := by
  have key : ∀ a : ℝ, z * (ε * (2 * a - z * a ^ 2)) ≤ ε := fun a => by
    --> h : Near ε z a✝ b  ⊢ z * (ε * (2 * a - z * a ^ 2)) ≤ ε
    linarith [mul_nonneg hε (sq_nonneg (z * a - 1))]
  refine abs_le_of_sq_le_sq ?_ hε
  --> ⊢ (z * a - z * b) ^ 2 ≤ ε ^ 2
  linarith [mul_le_mul (key a) (key b) (mul_nonneg hz.le h.right) hε,
    mul_le_mul_of_nonneg_left h.sq_le (sq_nonneg z)]

/-- The bound on one term of the step hypothesis, for a child with potential `e`. -/
theorem term_le_of_pos {e c : ℝ} (ε r : ℝ) (h : 0 < e * c) :
    2 * (e - ε) * r - e * c * r ^ 2 ≤ (e - ε) ^ 2 / (e * c) := by
  rw [le_div_iff₀ h]
  --> ⊢ (2 * (e - ε) * r - e * c * r ^ 2) * (e * c) ≤ (e - ε) ^ 2
  linarith [sq_nonneg (e - ε - e * c * r)]

end Real

variable {V : Type*} [DecidableEq V] {z : V → ℝ} {w : V → V → ℝ}

/-- The cavity ratio, extended by 0. -/
noncomputable def ratio0 (z : V → ℝ) (w : V → V → ℝ) (S : Finset V) (v : V) : ℝ :=
  if v ∈ S then ratio z w S v else 0

theorem ratio0_nonneg (h : Pos z w) (S : Finset V) (v : V) : 0 ≤ ratio0 z w S v := by
  have := ratio_pos h S v
  --> this : 0 < ratio z w S v
  unfold ratio0
  --> ⊢ 0 ≤ if v ∈ S then ratio z w S v else 0
  positivity

theorem ratio0_le (h : Pos z w) (S : Finset V) (v : V) : ratio0 z w S v ≤ (z v)⁻¹ := by
  unfold ratio0
  --> ⊢ (if v ∈ S then ratio z w S v else 0) ≤ (z v)⁻¹
  split_ifs with hv
  --> hv : v ∈ S  ⊢ ratio z w S v ≤ (z v)⁻¹
  exacts [ratio_le h hv, inv_nonneg.2 (h.z_pos v).le]

end MD

end

section -- Core.SlabDef


/-! Slabs: a graph of columns, each with `m` sites. Definitions only; the theorems are in Core.Slab. -/

namespace MD

open Finset

/-- A column of sites `0, …, m - 1`, with monomer weights `z`, weights `c k l` of dimers inside the column,
and weights `w k l` of dimers between site `k` of a column and site `l` of an adjacent one. -/
structure Col where
  m : ℕ
  z : ℕ → ℝ
  c : ℕ → ℕ → ℝ
  w : ℕ → ℕ → ℝ

/-- `m` layers with monomer weights `z k`, in-plane weights `w k`, and vertical weights 1. -/
def layered (m : ℕ) (z w : ℕ → ℝ) : Col :=
  ⟨m, z, fun k l => if k + 1 = l ∨ l + 1 = k then 1 else 0, fun k l => if k = l then w k else 0⟩

/-- What the finite-size theorems need. -/
structure Col.Good (M : Col) : Prop where
  z_pos : ∀ k < M.m, 0 < M.z k
  c_symm : Symm M.c
  w_symm : Symm M.w
  c_nonneg : ∀ k < M.m, ∀ l < M.m, 0 ≤ M.c k l
  w_nonneg : ∀ k < M.m, ∀ l < M.m, 0 ≤ M.w k l
  c_le : ∀ k < M.m, ∑ l ∈ range M.m, M.c k l / M.z l ≤ 2.4 * M.z k
  w_le : ∀ k < M.m, ∑ l ∈ range M.m, M.w k l / M.z l ≤ 1.06 * M.z k

variable {C : Type*} [DecidableEq C]

/-- The edge weights of the slab over the graph with adjacency matrix `a`. -/
def Col.W (M : Col) (a : C → C → ℝ) (p q : C × ℕ) : ℝ :=
  (if p.1 = q.1 then M.c p.2 q.2 else 0) + a p.1 q.1 * M.w p.2 q.2

/-- The partition function of the columns `S`. -/
noncomputable def Col.Z (M : Col) (a : C → C → ℝ) (S : Finset C) : ℝ :=
  MD.Z (fun p => M.z p.2) (M.W a) (S ×ˢ range M.m)

def triDirs : Finset (ℤ × ℤ) := {(1, 0), (0, 1), (1, 1), (-1, 0), (0, -1), (-1, -1)}

/-- The quotient of the triangular lattice with steps `±g, ±h, ±(g + h)`, with multiplicities. -/
def triAdj [AddCommGroup C] (g h x y : C) : ℝ :=
  ∑ d ∈ triDirs, if x + (d.1 • g + d.2 • h) = y then 1 else 0

def torusAdj (L : ℕ) : ZMod L × ZMod L → ZMod L × ZMod L → ℝ := triAdj (1, 0) (0, 1)

/-- The free energy per column of the infinite slab over the triangular lattice. -/
noncomputable def Col.F (M : Col) : ℝ :=
  Filter.limUnder Filter.atTop fun L : ℕ => Real.log (M.Z (torusAdj (L + 1)) univ) / ((L + 1 : ℕ) : ℝ) ^ 2

noncomputable abbrev slabF (m : ℕ) (z w : ℕ → ℝ) : ℝ := (layered m z w).F

theorem triAdj_symm [AddCommGroup C] (g h : C) : Symm (triAdj g h) := fun x y => by
  --> ⊢ triAdj g h x y = triAdj g h y x
  refine sum_nbij' (-·) (-·) (by decide) (by decide) (by simp) (by simp) fun d _ => if_congr ?_ rfl rfl
  --> d : ℤ × ℤ;  x✝ : d ∈ triDirs  ⊢ x + (d.1 • g + d.2 • h) = y ↔ y + ((-d).1 • g + (-d).2 • h) = x
  rw [Prod.fst_neg, Prod.snd_neg, neg_smul, neg_smul, ← neg_add, add_neg_eq_iff_eq_add, eq_comm]

theorem triAdj_nonneg [AddCommGroup C] (g h x y : C) : 0 ≤ triAdj g h x y :=
  sum_nonneg fun _ _ => by positivity

theorem Col.W_symm {M : Col} {a : C → C → ℝ} (hc : Symm M.c) (hw : Symm M.w) (ha : Symm a) :
    Symm (M.W a) := fun p q => by
  --> ⊢ M.W a p q = M.W a q p
  simp only [Col.W, hc p.2, hw p.2, ha p.1, eq_comm (a := p.1)]

theorem layered_c_symm (m : ℕ) (z w : ℕ → ℝ) : Symm (layered m z w).c :=
  fun _ _ => if_congr or_comm rfl rfl

theorem layered_w_symm (m : ℕ) (z w : ℕ → ℝ) : Symm (layered m z w).w := fun k l => by
  --> ⊢ (layered m z w).w k l = (layered m z w).w l k
  by_cases h : k = l
  --> h : k = l
  · rw [h]
  --> h : ¬k = l
  · simp [layered, h, Ne.symm h]

theorem layered_good {m : ℕ} {z w : ℕ → ℝ} (hz : ∀ k < m, 0.92 ≤ z k) (h0 : ∀ k < m, 0 ≤ w k)
    (h1 : ∀ k < m, w k ≤ 1.06 * z k ^ 2) : (layered m z w).Good := by
  have pos : ∀ k < m, 0 < z k := fun k hk => by linarith [hz k hk]
  refine ⟨pos, layered_c_symm m z w, layered_w_symm m z w, ?_, ?_, ?_, ?_⟩ <;> simp only [layered] <;> intro k hk
  --> k : ℕ;  hk : k < m  ⊢ ∀ l < m, 0 ≤ if k + 1 = l ∨ l + 1 = k then 1 else 0
  · intro l _; /-> l : ℕ;  a✝ : l < m -/ positivity
  --> k : ℕ;  hk : k < m  ⊢ ∀ l < m, 0 ≤ if k = l then w k else 0
  · intro l _; have := h0 k hk; /-> l : ℕ;  a✝ : l < m;  this : 0 ≤ w k -/ positivity
  --> k : ℕ;  hk : k < m  ⊢ ∑ l ∈ range m, (if k + 1 = l ∨ l + 1 = k then 1 else 0) / z l ≤ 2.4 * z k
  · calc _ ≤ ∑ l ∈ range m, if l ∈ ({k + 1, k - 1} : Finset ℕ) then (1.1 : ℝ) else 0 :=
          sum_le_sum fun l hl => by
            --> l : ℕ;  hl : l ∈ range m
            --> ⊢ (if k + 1 = l ∨ l + 1 = k then 1 else 0) / z l ≤ if l ∈ {k + 1, k - 1} then 1.1 else 0
            have := hz l (mem_range.1 hl)
            --> this : 0.92 ≤ z l
            rw [div_le_iff₀ (by linarith)]
            --> ⊢ (if k + 1 = l ∨ l + 1 = k then 1 else 0) ≤ (if l ∈ {k + 1, k - 1} then 1.1 else 0) * z l
            simp only [mem_insert, mem_singleton]
            --> ⊢ (if k + 1 = l ∨ l + 1 = k then 1 else 0) ≤ (if l = k + 1 ∨ l = k - 1 then 1.1 else 0) * z l
            split_ifs <;> first | linarith | omega
      _ ≤ ∑ l ∈ {k + 1, k - 1}, (1.1 : ℝ) := by
          rw [sum_ite_mem]
          --> ⊢ ∑ i ∈ range m ∩ {k + 1, k - 1}, 1.1 ≤ ∑ l ∈ {k + 1, k - 1}, 1.1
          exact sum_le_sum_of_subset_of_nonneg inter_subset_right fun _ _ _ => by norm_num
      _ ≤ _ := by rw [sum_pair (by omega)]; /-> ⊢ 1.1 + 1.1 ≤ 2.4 * z k -/ linarith [hz k hk]
  --> k : ℕ;  hk : k < m  ⊢ ∑ l ∈ range m, (if k = l then w k else 0) / z l ≤ 1.06 * z k
  · simp only [ite_div, zero_div, sum_ite_eq, mem_range, hk, if_true]
    --> ⊢ w k / z k ≤ 1.06 * z k
    rw [div_le_iff₀ (pos k hk)]
    --> ⊢ w k ≤ 1.06 * z k * z k
    linarith [h1 k hk]

/-- The same system on `C × Fin m`, where all the weights are positive. -/
theorem Col.Z_eq_fin {M : Col} {a : C → C → ℝ} (hW : Symm (M.W a)) (S : Finset C) : M.Z a S =
    MD.Z (fun p : C × Fin M.m => M.z p.2) (fun p q => M.W a (p.1, p.2) (q.1, q.2)) (S ×ˢ univ) := by
  refine (Z_bij (hW.comp _) hW (fun p : C × Fin M.m => (p.1, p.2.1)) (by simp) ?_ ?_
    (fun _ _ => rfl) fun _ _ _ _ _ => rfl).symm
  --> ⊢ ∀ u ∈ S ×ˢ univ, ∀ v ∈ S ×ˢ univ, (u.1, ↑u.2) = (v.1, ↑v.2) → u = v
  · rintro ⟨_, _, _⟩ - ⟨_, _, _⟩ - ⟨⟩
    --> fst✝ : C;  val✝ : ℕ;  isLt✝¹ isLt✝ : val✝ < M.m  ⊢ (fst✝, ⟨val✝, isLt✝¹⟩) = (fst✝, ⟨val✝, isLt✝⟩)
    rfl
  --> ⊢ ∀ x ∈ S ×ˢ range M.m, ∃ v ∈ S ×ˢ univ, (v.1, ↑v.2) = x
  · rintro ⟨x, k⟩ h
    --> x : C;  k : ℕ;  h : (x, k) ∈ S ×ˢ range M.m  ⊢ ∃ v ∈ S ×ˢ univ, (v.1, ↑v.2) = (x, k)
    rw [mem_product, mem_range] at h
    --> h : (x, k).1 ∈ S ∧ (x, k).2 < M.m
    exact ⟨(x, ⟨k, h.2⟩), by simpa using h.1, rfl⟩

theorem Col.Good.pos {M : Col} (hM : M.Good) {a : C → C → ℝ} (ha : Symm a) (h0 : ∀ x y, 0 ≤ a x y) :
    Pos (fun p : C × Fin M.m => M.z p.2) fun p q => M.W a (p.1, p.2) (q.1, q.2) := by
  refine ⟨(Col.W_symm hM.c_symm hM.w_symm ha).comp _, fun p => hM.z_pos _ p.2.2, fun p q => ?_⟩
  --> p q : C × Fin M.m  ⊢ 0 ≤ M.W a (p.1, ↑p.2) (q.1, ↑q.2)
  have := hM.c_nonneg _ p.2.2 _ q.2.2
  --> this : 0 ≤ M.c ↑p.2 ↑q.2
  have := hM.w_nonneg _ p.2.2 _ q.2.2
  --> this : 0 ≤ M.w ↑p.2 ↑q.2
  have := h0 p.1 q.1
  --> this : 0 ≤ a p.1 q.1
  simp only [Col.W]
  --> ⊢ 0 ≤ (if p.1 = q.1 then M.c ↑p.2 ↑q.2 else 0) + a p.1 q.1 * M.w ↑p.2 ↑q.2
  positivity

theorem Col.Good.Z_pos {M : Col} (hM : M.Good) {a : C → C → ℝ} (ha : Symm a) (h0 : ∀ x y, 0 ≤ a x y)
    (S : Finset C) : 0 < M.Z a S := by
  rw [Col.Z_eq_fin (Col.W_symm hM.c_symm hM.w_symm ha)]
  --> ⊢ 0 < MD.Z (fun p => M.z ↑p.2) (fun p q => M.W a (p.1, ↑p.2) (q.1, ↑q.2)) (S ×ˢ univ)
  exact MD.Z_pos (hM.pos ha h0) _

end MD

end

section -- Core.Cover



/-! Slabs that look alike inside a hexagon around each column have nearly the same free energy. -/

namespace MD

open Finset

section Deriv

variable {V : Type*} [DecidableEq V] {z : V → ℝ} {w : V → V → ℝ}

omit [DecidableEq V] in
theorem Pos.const_mul (h : Pos z w) {t : ℝ} (ht : 0 ≤ t) : Pos z fun u v => t * w u v :=
  ⟨h.symm.const_mul t, h.z_pos, fun _ _ => mul_nonneg ht (h.w_nonneg _ _)⟩

theorem continuous_Z {X : Type*} [TopologicalSpace X] {z : X → V → ℝ} {w : X → V → V → ℝ}
    (hw : ∀ t, Symm (w t)) (h1 : ∀ v, Continuous fun t => z t v) (h2 : ∀ u v, Continuous fun t => w t u v)
    (S : Finset V) : Continuous fun t => Z (z t) (w t) S := by
  induction S using MD.induction with
  --> ⊢ Continuous fun t => Z (z t) (w t) ∅
  | empty => simpa using continuous_const
  | step v S hv i1 i2 =>
    --> v : V;  hv : v ∉ S;  i1 : Continuous fun t => Z (z t) (w t) S
    --> i2 : ∀ u ∈ S, Continuous fun t => Z (z t) (w t) (S.erase u)
    --> ⊢ Continuous fun t => Z (z t) (w t) (insert v S)
    simp only [Z_insert (hw _) hv]
    --> ⊢ Continuous fun t => z t v * Z (z t) (w t) S + ∑ u ∈ S, w t v u * Z (z t) (w t) (S.erase u)
    exact ((h1 v).mul i1).add (continuous_finsetSum _ fun u hu => (h2 v u).mul (i2 u hu))

theorem hasDerivAt_Z (hw : Symm w) {τ : ℝ} (hτ : τ ≠ 0) (S : Finset V) :
    HasDerivAt (fun t : ℝ => Z z (fun u v => t ^ 2 * w u v) S) (∑ x ∈ S,
      (Z z (fun u v => τ ^ 2 * w u v) S - z x * Z z (fun u v => τ ^ 2 * w u v) (S.erase x)) / τ) τ := by
  induction S using MD.induction with
  --> ⊢ HasDerivAt (fun t => Z z (fun u v => t ^ 2 * w u v) ∅) (∑ x ∈ ∅, (Z z (fun u v => τ ^ 2 * w u v) ∅ - z x * Z z (fun u v => τ ^ 2 * w u v) (∅.erase x)) / τ) τ
  | empty => simpa using hasDerivAt_const τ (1 : ℝ)
  | step v S hv i1 i2 =>
    --> v : V;  hv : v ∉ S
    --> i1 : HasDerivAt (fun t => Z z (fun u v => t ^ 2 * w u v) S) (∑ x ∈ S, (Z z (fun u v => τ ^ 2 * w u v) S - z x * Z z (fun u v => τ ^ 2 * w u v) (S.erase x)) / τ) τ
    --> i2 : ∀ u ∈ S, HasDerivAt (fun t => Z z (fun u v => t ^ 2 * w u v) (S.erase u)) (∑ x ∈ S.erase u, (Z z (fun u v => τ ^ 2 * w u v) (S.erase u) - z x * Z z (fun u v => τ ^ 2 * w u v) ((S.erase u).erase x)) / τ) τ
    --> ⊢ HasDerivAt (fun t => Z z (fun u v => t ^ 2 * w u v) (insert v S)) (∑ x ∈ insert v S, (Z z (fun u v => τ ^ 2 * w u v) (insert v S) - z x * Z z (fun u v => τ ^ 2 * w u v) ((insert v S).erase x)) / τ) τ
    simp only [Z_insert (hw.const_mul _) hv]
    --> ⊢ HasDerivAt (fun t => z v * Z z (fun u v => t ^ 2 * w u v) S + ∑ u ∈ S, t ^ 2 * w v u * Z z (fun u v => t ^ 2 * w u v) (S.erase u)) (∑ x ∈ insert v S, (z v * Z z (fun u v => τ ^ 2 * w u v) S + ∑ u ∈ S, τ ^ 2 * w v u * Z z (fun u v => τ ^ 2 * w u v) (S.erase u) - …) / τ) τ
    refine ((i1.const_mul (z v)).fun_add (HasDerivAt.fun_sum fun u hu =>
      ((hasDerivAt_pow 2 τ).mul_const (w v u)).fun_mul (i2 u hu))).congr_deriv ?_
    --> ⊢ z v * ∑ x ∈ S, (Z z (fun u v => τ ^ 2 * w u v) S - z x * Z z (fun u v => τ ^ 2 * w u v) (S.erase x)) / τ + ∑ i ∈ S, (↑2 * τ ^ (2 - 1) * w v i * Z z (fun u v => τ ^ 2 * w u v) (S.erase i) + τ ^ 2 * w v i * ∑ x ∈ S.erase i, (Z z (fun u v => τ ^ 2 * w u v) (S.erase i) - z x * Z z (fun u v => τ ^ 2 * w u v) ((S.erase i).erase x)) / τ) = ∑ x ∈ insert v S, …
    have e : ∀ x ∈ S, Z z (fun u v => τ ^ 2 * w u v) ((insert v S).erase x) = _ := fun x hx =>
      (congrArg _ (erase_insert_of_ne fun e : v = x => hv (e ▸ hx))).trans
        (Z_insert (hw.const_mul _) fun h => hv (mem_of_mem_erase h))
    --> e : ∀ x ∈ S, Z z (fun u v => τ ^ 2 * w u v) ((insert v S).erase x) = z v * Z z (fun u v => τ ^ 2 * w u v) (S.erase x) + ∑ u ∈ S.erase x, τ ^ 2 * w v u * Z z (fun u v => τ ^ 2 * w u v) ((S.erase x).erase u)
    generalize Z z (fun u v => τ ^ 2 * w u v) = Y at e
    --> Y : Finset V → ℝ
    --> e : ∀ x ∈ S, Y ((insert v S).erase x) = z v * Y (S.erase x) + ∑ u ∈ S.erase x, τ ^ 2 * w v u * Y ((S.erase x).erase u)
    --> ⊢ z v * ∑ x ∈ S, (Y S - z x * Y (S.erase x)) / τ + ∑ i ∈ S, (↑2 * τ ^ (2 - 1) * w v i * Y (S.erase i) + τ ^ 2 * w v i * ∑ x ∈ S.erase i, (Y (S.erase i) - z x * Y ((S.erase i).erase x)) / τ) = ∑ x ∈ insert v S, (z v * Y S + ∑ u ∈ S, τ ^ 2 * w v u * Y (S.erase u) - z x * Y ((insert v S).erase x)) / τ
    have e2 : ∀ u ∈ S, (2 : ℕ) * τ ^ (2 - 1) * w v u * Y (S.erase u) +
        τ ^ 2 * w v u * ∑ x ∈ S.erase u, (Y (S.erase u) - z x * Y ((S.erase u).erase x)) / τ =
        ((#S + 1) * (τ ^ 2 * w v u * Y (S.erase u)) -
          ∑ x ∈ S.erase u, z x * (τ ^ 2 * w v u * Y ((S.erase x).erase u))) / τ := fun u hu => by
      --> u : V;  hu : u ∈ S
      --> ⊢ ↑2 * τ ^ (2 - 1) * w v u * Y (S.erase u) + τ ^ 2 * w v u * ∑ x ∈ S.erase u, (Y (S.erase u) - z x * Y ((S.erase u).erase x)) / τ = ((↑(#S) + 1) * (τ ^ 2 * w v u * Y (S.erase u)) - ∑ x ∈ S.erase u, z x * (τ ^ 2 * w v u * Y ((S.erase x).erase u))) / τ
      simp only [erase_right_comm (s := S) (b := u), mul_left_comm (z _), ← mul_sum]
      --> ⊢ … = (… - τ ^ 2 * w v u * ∑ i ∈ S.erase u, z i * Y ((S.erase u).erase i)) / τ
      rw [← sum_div, sum_sub_distrib, sum_const, nsmul_eq_mul, cast_card_erase_of_mem hu]
      --> ⊢ … + τ ^ 2 * w v u * (((↑(#S) - 1) * Y (S.erase u) - ∑ x ∈ S.erase u, z x * Y ((S.erase u).erase x)) / τ) = …
      field_simp
      --> ⊢ w v u * (↑2 * τ ^ (2 - 1) * Y (S.erase u) + τ * (Y (S.erase u) * (↑(#S) - 1) - …)) = w v u * τ * (Y (S.erase u) * (↑(#S) + 1) - ∑ x ∈ S.erase u, z x * Y ((S.erase u).erase x))
      ring
    rw [sum_congr rfl e2]
    --> ⊢ … + ∑ x ∈ S, ((↑(#S) + 1) * (τ ^ 2 * w v x * Y (S.erase x)) - ∑ x_1 ∈ S.erase x, z x_1 * (τ ^ 2 * w v x * Y ((S.erase x_1).erase x))) / τ = …
    simp only [← sum_div, sum_sub_distrib]
    --> ⊢ z v * ((∑ x ∈ S, Y S - ∑ x ∈ S, z x * Y (S.erase x)) / τ) + (∑ x ∈ S, … - ∑ x ∈ S, …) / τ = (∑ x ∈ insert v S, (z v * Y S + …) - ∑ x ∈ insert v S, z x * Y ((insert v S).erase x)) / τ
    rw [sum_erase_comm, sum_const (s := insert v S), card_insert_of_notMem hv, sum_insert hv, erase_insert hv,
      sum_congr rfl fun x hx => congrArg (z x * ·) (e x hx)]
    --> ⊢ … + (… - ∑ b ∈ S, ∑ a ∈ S.erase b, z b * (τ ^ 2 * w v a * Y ((S.erase b).erase a))) / τ = ((#S + 1) • … - (z v * Y S + ∑ x ∈ S, z x * (z v * Y (S.erase x) + ∑ u ∈ S.erase x, τ ^ 2 * w v u * Y ((S.erase x).erase u)))) / τ
    simp only [mul_add (z _), sum_add_distrib, mul_left_comm _ (z v), ← mul_sum, sum_const, nsmul_eq_mul]
    --> ⊢ z v * ((↑(#S) * Y S - ∑ x ∈ S, z x * Y (S.erase x)) / τ) + ((↑(#S) + 1) * ∑ i ∈ S, τ ^ 2 * w v i * Y (S.erase i) - ∑ x ∈ S, z x * ∑ i ∈ S.erase x, τ ^ 2 * w v i * Y ((S.erase x).erase i)) / τ = (↑(#S + 1) * … - (z v * Y S + (z v * ∑ i ∈ S, z i * Y (S.erase i) + ∑ x ∈ S, z x * …))) / τ
    push_cast
    --> ⊢ … = ((↑(#S) + 1) * … - …) / τ
    ring

theorem hasDerivAt_log_Z (h : Pos z w) {τ : ℝ} (hτ : τ ≠ 0) (S : Finset V) :
    HasDerivAt (fun t : ℝ => Real.log (Z z (fun u v => t ^ 2 * w u v) S))
      ((∑ x ∈ S, (1 - z x * ratio0 z (fun u v => τ ^ 2 * w u v) S x)) / τ) τ := by
  have p := (Z_pos (h.const_mul (sq_nonneg τ)) S).ne'
  --> p : Z z (fun u v => τ ^ 2 * w u v) S ≠ 0
  refine ((hasDerivAt_Z h.symm hτ S).log p).congr_deriv ?_
  --> ⊢ (∑ x ∈ S, (Z z (fun u v => τ ^ 2 * w u v) S - z x * Z z (fun u v => τ ^ 2 * w u v) (S.erase x)) / τ) / Z z (fun u v => τ ^ 2 * w u v) S = … / τ
  rw [sum_div, sum_div]
  --> ⊢ ∑ i ∈ S, (Z z (fun u v => τ ^ 2 * w u v) S - z i * Z z (fun u v => τ ^ 2 * w u v) (S.erase i)) / τ / Z z (fun u v => τ ^ 2 * w u v) S = ∑ i ∈ S, (1 - z i * ratio0 z (fun u v => τ ^ 2 * w u v) S i) / τ
  refine sum_congr rfl fun x hx => ?_
  --> x : V;  hx : x ∈ S
  --> ⊢ (Z z (fun u v => τ ^ 2 * w u v) S - z x * Z z (fun u v => τ ^ 2 * w u v) (S.erase x)) / τ / Z z (fun u v => τ ^ 2 * w u v) S = (1 - z x * ratio0 z (fun u v => τ ^ 2 * w u v) S x) / τ
  rw [ratio0, if_pos hx, ratio]
  --> ⊢ … = (1 - z x * (Z z (fun u v => τ ^ 2 * w u v) (S.erase x) / Z z (fun u v => τ ^ 2 * w u v) S)) / τ
  field_simp

end Deriv

/-- Twice the Euclidean inner product of the triangular lattice. -/
def triDot (j p : ℤ × ℤ) : ℤ := (2 * j.1 - j.2) * p.1 + (2 * j.2 - j.1) * p.2

/-- The open hexagon whose side with normal `j` is at distance `d j / 2`. -/
def InHex (d : ℤ × ℤ → ℤ) (p : ℤ × ℤ) : Prop := ∀ j ∈ triDirs, triDot j p < d j

noncomputable def hexPot (d : ℤ × ℤ → ℤ) : ℝ := ∑ j ∈ triDirs, 2.1 * 1.475 ^ (2 - d j)

def hexStep (d : ℤ × ℤ → ℤ) (e j : ℤ × ℤ) : ℤ := d j - max (triDot j e) 0

noncomputable def hexCost (d : ℤ × ℤ → ℤ) (e : ℤ × ℤ) : ℝ :=
  ∑ j ∈ triDirs, 2.1 * 1.475 ^ (2 - d j) * ((1.475 ^ max (triDot j e) 0 - 1) ^ 2 / 1.475 ^ max (triDot j e) 0)

theorem hexPot_nonneg (d : ℤ × ℤ → ℤ) : 0 ≤ hexPot d := by unfold hexPot; /-> ⊢ 0 ≤ ∑ j ∈ triDirs, 2.1 * 1.475 ^ (2 - d j) -/ positivity

theorem hexPot_step (d : ℤ × ℤ → ℤ) (e : ℤ × ℤ) {z : ℝ} (hz : 0 < z) (r : ℝ) :
    2 * (hexPot (hexStep d e) - hexPot d) * r - hexPot (hexStep d e) * z * r ^ 2 ≤ hexCost d e / z := by
  simp only [hexPot, hexCost, ← sum_sub_distrib, mul_sum, sum_mul, sum_div]
  --> ⊢ ∑ x ∈ triDirs, (2 * (2.1 * 1.475 ^ (2 - hexStep d e x) - 2.1 * 1.475 ^ (2 - d x)) * r - 2.1 * 1.475 ^ (2 - hexStep d e x) * z * r ^ 2) ≤ ∑ i ∈ triDirs, 2.1 * 1.475 ^ (2 - d i) * ((1.475 ^ max (triDot i e) 0 - 1) ^ 2 / 1.475 ^ max (triDot i e) 0) / z
  refine sum_le_sum fun j _ => ?_
  --> j : ℤ × ℤ;  x✝ : j ∈ triDirs
  --> ⊢ 2 * (2.1 * 1.475 ^ (2 - hexStep d e j) - 2.1 * 1.475 ^ (2 - d j)) * r - 2.1 * 1.475 ^ (2 - hexStep d e j) * z * r ^ 2 ≤ 2.1 * 1.475 ^ (2 - d j) * ((1.475 ^ max (triDot j e) 0 - 1) ^ 2 / 1.475 ^ max (triDot j e) 0) / z
  rw [hexStep, ← sub_add, zpow_add₀ (by norm_num)]
  --> ⊢ 2 * (2.1 * (1.475 ^ (2 - d j) * 1.475 ^ max (triDot j e) 0) - 2.1 * 1.475 ^ (2 - d j)) * r - 2.1 * (1.475 ^ (2 - d j) * 1.475 ^ max (triDot j e) 0) * z * r ^ 2 ≤ …
  have := mul_le_mul_of_nonneg_left (term_le_of_pos (e := 1.475 ^ max (triDot j e) 0) (c := z) 1 r (by positivity))
    (by positivity : (0 : ℝ) ≤ 2.1 * 1.475 ^ (2 - d j))
  --> this : 2.1 * 1.475 ^ (2 - d j) * (2 * (1.475 ^ max (triDot j e) 0 - 1) * r - 1.475 ^ max (triDot j e) 0 * z * r ^ 2) ≤ 2.1 * 1.475 ^ (2 - d j) * ((1.475 ^ max (triDot j e) 0 - 1) ^ 2 / (1.475 ^ max (triDot j e) 0 * z))
  rw [mul_div_assoc, div_div]
  --> ⊢ … ≤ 2.1 * 1.475 ^ (2 - d j) * (… / (1.475 ^ max (triDot j e) 0 * z))
  linarith

theorem sum_hexCost (d : ℤ × ℤ → ℤ) : 1.06 * ∑ e ∈ triDirs, hexCost d e ≤ hexPot d := by
  unfold hexCost hexPot
  --> ⊢ 1.06 * ∑ e ∈ triDirs, ∑ j ∈ triDirs, 2.1 * 1.475 ^ (2 - d j) * ((1.475 ^ max (triDot j e) 0 - 1) ^ 2 / 1.475 ^ max (triDot j e) 0) ≤ ∑ j ∈ triDirs, 2.1 * 1.475 ^ (2 - d j)
  rw [sum_comm, mul_sum]
  --> ⊢ ∑ i ∈ triDirs, 1.06 * ∑ x ∈ triDirs, 2.1 * 1.475 ^ (2 - d i) * ((1.475 ^ max (triDot i x) 0 - 1) ^ 2 / 1.475 ^ max (triDot i x) 0) ≤ …
  refine sum_le_sum fun j hj => ?_
  --> j : ℤ × ℤ;  hj : j ∈ triDirs
  --> ⊢ 1.06 * ∑ x ∈ triDirs, 2.1 * 1.475 ^ (2 - d j) * ((1.475 ^ max (triDot j x) 0 - 1) ^ 2 / 1.475 ^ max (triDot j x) 0) ≤ 2.1 * 1.475 ^ (2 - d j)
  rw [← mul_sum, mul_left_comm]
  --> ⊢ 2.1 * 1.475 ^ (2 - d j) * (1.06 * ∑ i ∈ triDirs, (1.475 ^ max (triDot j i) 0 - 1) ^ 2 / 1.475 ^ max (triDot j i) 0) ≤ 2.1 * 1.475 ^ (2 - d j)
  refine mul_le_of_le_one_right (by positivity) ?_
  --> ⊢ 1.06 * ∑ i ∈ triDirs, (1.475 ^ max (triDot j i) 0 - 1) ^ 2 / 1.475 ^ max (triDot j i) 0 ≤ 1
  have e : ∀ j ∈ triDirs, triDirs.val.map (fun e => max (triDot j e) 0) = {0, 0, 0, 1, 1, 2} := by decide
  have := congrArg (fun s => (s.map fun n : ℤ => ((1.475 : ℝ) ^ n - 1) ^ 2 / 1.475 ^ n).sum) (e j hj)
  --> this : (Multiset.map (fun n => (1.475 ^ n - 1) ^ 2 / 1.475 ^ n) (Multiset.map (fun e => max (triDot j e) 0) triDirs.val)).sum = (Multiset.map (fun n => (1.475 ^ n - 1) ^ 2 / 1.475 ^ n) {0, 0, 0, 1, 1, 2}).sum
  simp only [Multiset.map_map, Function.comp_def] at this
  --> this : (Multiset.map (fun x => (1.475 ^ max (triDot j x) 0 - 1) ^ 2 / 1.475 ^ max (triDot j x) 0) triDirs.val).sum = …
  rw [sum_eq_multiset_sum, this]
  --> ⊢ 1.06 * (Multiset.map (fun n => (1.475 ^ n - 1) ^ 2 / 1.475 ^ n) {0, 0, 0, 1, 1, 2}).sum ≤ 1
  simp only [Multiset.insert_eq_cons, Multiset.map_cons, Multiset.map_singleton, Multiset.sum_cons, Multiset.sum_singleton]
  --> ⊢ 1.06 * ((1.475 ^ 0 - 1) ^ 2 / 1.475 ^ 0 + ((1.475 ^ 0 - 1) ^ 2 / 1.475 ^ 0 + ((1.475 ^ 0 - 1) ^ 2 / 1.475 ^ 0 + ((1.475 ^ 1 - 1) ^ 2 / 1.475 ^ 1 + ((1.475 ^ 1 - 1) ^ 2 / 1.475 ^ 1 + (1.475 ^ 2 - 1) ^ 2 / 1.475 ^ 2))))) ≤ 1
  norm_num1

theorem InHex.of_step {d : ℤ × ℤ → ℤ} {e p : ℤ × ℤ} (h : InHex (hexStep d e) p) :
    InHex d p ∧ InHex d (e + p) := by
  constructor <;> intro j hj <;> have h1 := h j hj <;> unfold hexStep at h1
  --> j : ℤ × ℤ;  hj : j ∈ triDirs;  h1 : triDot j p < d j - max (triDot j e) 0  ⊢ triDot j p < d j
  · omega
  --> j : ℤ × ℤ;  hj : j ∈ triDirs;  h1 : triDot j p < d j - max (triDot j e) 0  ⊢ triDot j (e + p) < d j
  · have : triDot j (e + p) = triDot j e + triDot j p := by
      simp only [triDot, Prod.fst_add, Prod.snd_add]; /-> ⊢ (2 * j.1 - j.2) * (e.1 + p.1) + (2 * j.2 - j.1) * (e.2 + p.2) = (2 * j.1 - j.2) * e.1 + (2 * j.2 - j.1) * e.2 + ((2 * j.1 - j.2) * p.1 + (2 * j.2 - j.1) * p.2) -/ ring
    omega

variable {C C' : Type*} [DecidableEq C] [AddCommGroup C] [DecidableEq C'] [AddCommGroup C'] {M : Col}

def triMap (g h : C) (p : ℤ × ℤ) : C := p.1 • g + p.2 • h

omit [DecidableEq C] in
theorem triMap_add (g h : C) (p q : ℤ × ℤ) : triMap g h (p + q) = triMap g h p + triMap g h q := by
  simp only [triMap, Prod.fst_add, Prod.snd_add, add_smul]; /-> ⊢ p.1 • g + q.1 • g + (p.2 • h + q.2 • h) = p.1 • g + p.2 • h + (q.1 • g + q.2 • h) -/ abel

omit [DecidableEq C] in
@[simp] theorem triMap_zero (g h : C) : triMap g h 0 = 0 := by simp [triMap]

def Col.dirW (M : Col) (k : Fin M.m) (i : (ℤ × ℤ) × Fin M.m) : ℝ := if i.1 = 0 then M.c k i.2 else M.w k i.2

theorem Col.sum_dirW (M : Col) (k : Fin M.m) (f : (ℤ × ℤ) × Fin M.m → ℝ) :
    ∑ i ∈ insert 0 triDirs ×ˢ univ, M.dirW k i * f i =
      ∑ l : Fin M.m, M.c k l * f (0, l) + ∑ e ∈ triDirs, ∑ l : Fin M.m, M.w k l * f (e, l) := by
  have h0 : 0 ∉ triDirs := by decide
  rw [sum_product, sum_insert h0]
  --> ⊢ ∑ y, M.dirW k (0, y) * f (0, y) + ∑ x ∈ triDirs, ∑ y, M.dirW k (x, y) * f (x, y) = …
  refine congrArg₂ _ (by simp [Col.dirW]) (sum_congr rfl fun e he => ?_)
  --> e : ℤ × ℤ;  he : e ∈ triDirs  ⊢ ∑ y, M.dirW k (e, y) * f (e, y) = ∑ l, M.w ↑k ↑l * f (e, l)
  simp [Col.dirW, ne_of_mem_of_not_mem he h0]

/-- The cavity ratios of a slab whose dimer weights are multiplied by `t`. -/
noncomputable def Col.r (M : Col) (g h : C) (t : ℝ) : Finset (C × Fin M.m) → C × Fin M.m → ℝ :=
  ratio0 (fun p => M.z p.2) fun p q => t * M.W (triAdj g h) (p.1, p.2) (q.1, q.2)

theorem Col.Good.tri_pos (hM : M.Good) (g h : C) :
    Pos (fun p : C × Fin M.m => M.z p.2) fun p q => M.W (triAdj g h) (p.1, p.2) (q.1, q.2) :=
  hM.pos (triAdj_symm g h) (triAdj_nonneg g h)

theorem Col.W_eq_sum (M : Col) (g h x : C) (k : Fin M.m) (q : C × Fin M.m) :
    M.W (triAdj g h) (x, k) (q.1, q.2) =
      ∑ i ∈ insert 0 triDirs ×ˢ univ, M.dirW k i * if (x + triMap g h i.1, i.2) = q then 1 else 0 := by
  rw [M.sum_dirW, Col.W, triAdj, sum_mul]
  --> ⊢ (if (x, ↑k).1 = (q.1, ↑q.2).1 then M.c (x, ↑k).2 (q.1, ↑q.2).2 else 0) + ∑ i ∈ triDirs, (if (x, ↑k).1 + (i.1 • g + i.2 • h) = (q.1, ↑q.2).1 then 1 else 0) * M.w (x, ↑k).2 (q.1, ↑q.2).2 = (∑ l, M.c ↑k ↑l * if (x + triMap g h (0, l).1, (0, l).2) = q then 1 else 0) + ∑ e ∈ triDirs, ∑ l, M.w ↑k ↑l * if (x + triMap g h (e, l).1, (e, l).2) = q then 1 else 0
  simp [Prod.ext_iff, ite_and, triMap]

theorem Col.Good.r_eq (hM : M.Good) (g h : C) {t : ℝ} (ht : 0 ≤ t) {S : Finset (C × Fin M.m)} {x : C}
    {k : Fin M.m} (hv : (x, k) ∈ S) : M.r g h t S (x, k) = (M.z k + ∑ i ∈ insert 0 triDirs ×ˢ univ,
      t * M.dirW k i * M.r g h t (S.erase (x, k)) (x + triMap g h i.1, i.2))⁻¹ := by
  rw [Col.r, ratio0, if_pos hv, ratio_eq ((hM.tri_pos g h).const_mul ht) hv, field]
  --> ⊢ (M.z ↑(x, k).2 + ∑ u ∈ S.erase (x, k), t * M.W (triAdj g h) ((x, k).1, ↑(x, k).2) (u.1, ↑u.2) * ratio (fun p => M.z ↑p.2) (fun u v => t * M.W (triAdj g h) (u.1, ↑u.2) (v.1, ↑v.2)) (S.erase (x, k)) u)⁻¹ = (M.z ↑k + ∑ i ∈ insert 0 triDirs ×ˢ univ, t * M.dirW k i * ratio0 (fun p => M.z ↑p.2) (fun p q => t * M.W (triAdj g h) (p.1, ↑p.2) (q.1, ↑q.2)) (S.erase (x, k)) (x + triMap g h i.1, i.2))⁻¹
  simp only [ratio0]
  --> ⊢ (M.z ↑k + ∑ x_1 ∈ S.erase (x, k), t * M.W (triAdj g h) (x, ↑k) (x_1.1, ↑x_1.2) * ratio (fun p => M.z ↑p.2) … (S.erase (x, k)) x_1)⁻¹ = (M.z ↑k + ∑ i ∈ insert 0 triDirs ×ˢ univ, t * M.dirW k i * if (x + triMap g h i.1, i.2) ∈ S.erase (x, k) then ratio (fun p => M.z ↑p.2) … (S.erase (x, k)) (x + triMap g h i.1, i.2) else 0)⁻¹
  generalize ratio _ _ (S.erase (x, k)) = f
  --> f : C × Fin M.m → ℝ
  --> ⊢ (M.z ↑k + ∑ x_1 ∈ S.erase (x, k), … * f x_1)⁻¹ = (M.z ↑k + ∑ i ∈ insert 0 triDirs ×ˢ univ, t * M.dirW k i * if … then f (x + triMap g h i.1, i.2) else 0)⁻¹
  simp only [M.W_eq_sum, mul_sum, sum_mul]
  --> ⊢ (M.z ↑k + ∑ x_1 ∈ S.erase (x, k), ∑ i ∈ insert 0 triDirs ×ˢ univ, t * (M.dirW k i * if (x + triMap g h i.1, i.2) = x_1 then 1 else 0) * f x_1)⁻¹ = …
  rw [sum_comm]
  --> ⊢ (M.z ↑k + ∑ y ∈ insert 0 triDirs ×ˢ univ, ∑ x_1 ∈ S.erase (x, k), t * (M.dirW k y * if (x + triMap g h y.1, y.2) = x_1 then 1 else 0) * f x_1)⁻¹ = …
  simp only [mul_ite, ite_mul, mul_one, mul_zero, zero_mul, sum_ite_eq]

theorem Col.Good.sum_dirW_le (hM : M.Good) (k : Fin M.m) (G : ℤ × ℤ → ℝ) (hG : ∀ e, 0 ≤ G e) :
    ∑ i ∈ insert 0 triDirs ×ˢ univ, M.dirW k i * (G i.1 / M.z i.2) ≤
      (2.4 * G 0 + 1.06 * ∑ e ∈ triDirs, G e) * M.z k := by
  have h1 := mul_le_mul_of_nonneg_left (hM.c_le k k.2) (hG 0)
  --> h1 : G 0 * ∑ l ∈ range M.m, M.c (↑k) l / M.z l ≤ G 0 * (2.4 * M.z ↑k)
  have h2 := mul_le_mul_of_nonneg_left (hM.w_le k k.2) (sum_nonneg (s := triDirs) fun e _ => hG e)
  --> h2 : (∑ i ∈ triDirs, G i) * ∑ l ∈ range M.m, M.w (↑k) l / M.z l ≤ (∑ i ∈ triDirs, G i) * (1.06 * M.z ↑k)
  rw [sum_range] at h1 h2
  --> h1 : G 0 * ∑ i, M.c ↑k ↑i / M.z ↑i ≤ G 0 * (2.4 * M.z ↑k)
  --> h2 : (∑ i ∈ triDirs, G i) * ∑ i, M.w ↑k ↑i / M.z ↑i ≤ (∑ i ∈ triDirs, G i) * (1.06 * M.z ↑k)
  rw [M.sum_dirW]
  --> ⊢ ∑ l, M.c ↑k ↑l * (G (0, l).1 / M.z ↑(0, l).2) + ∑ e ∈ triDirs, ∑ l, M.w ↑k ↑l * (G (e, l).1 / M.z ↑(e, l).2) ≤ …
  simp only [mul_div_left_comm _ (G _), ← mul_sum, ← sum_mul]
  --> ⊢ G 0 * ∑ i, M.c ↑k ↑i / M.z ↑i + (∑ i ∈ triDirs, G i) * ∑ i, M.w ↑k ↑i / M.z ↑i ≤ (2.4 * G 0 + 1.06 * ∑ i ∈ triDirs, G i) * M.z ↑k
  linarith

theorem Col.Good.dirW_nonneg (hM : M.Good) (k : Fin M.m) (i : (ℤ × ℤ) × Fin M.m) : 0 ≤ M.dirW k i :=
  ite_nonneg (hM.c_nonneg _ k.2 _ i.2.2) (hM.w_nonneg _ k.2 _ i.2.2)

theorem Col.Good.field_mem (hM : M.Good) (g h : C) {t : ℝ} (ht : 0 ≤ t) (S : Finset (C × Fin M.m)) (x : C)
    (k : Fin M.m) : ∑ i ∈ insert 0 triDirs ×ˢ univ, t * M.dirW k i * M.r g h t S (x + triMap g h i.1, i.2) ∈
      Set.Icc 0 (t * (8.76 * M.z k)) := by
  have p := (hM.tri_pos g h).const_mul ht
  --> p : Pos (fun p => M.z ↑p.2) fun u v => t * M.W (triAdj g h) (u.1, ↑u.2) (v.1, ↑v.2)
  refine ⟨sum_nonneg fun i _ => mul_nonneg (mul_nonneg ht (hM.dirW_nonneg k i)) (ratio0_nonneg p _ _), ?_⟩
  --> ⊢ ∑ i ∈ insert 0 triDirs ×ˢ univ, t * M.dirW k i * M.r g h t S (x + triMap g h i.1, i.2) ≤ t * (8.76 * M.z ↑k)
  simp only [mul_assoc, ← mul_sum]
  --> ⊢ t * ∑ i ∈ insert 0 triDirs ×ˢ univ, M.dirW k i * M.r g h t S (x + triMap g h i.1, i.2) ≤ t * (8.76 * M.z ↑k)
  gcongr
  --> ⊢ ∑ i ∈ insert 0 triDirs ×ˢ univ, M.dirW k i * M.r g h t S (x + triMap g h i.1, i.2) ≤ 8.76 * M.z ↑k
  refine le_trans (sum_le_sum fun i _ => mul_le_mul_of_nonneg_left ?_ (hM.dirW_nonneg k i))
    ((hM.sum_dirW_le k (fun _ => 1) fun _ => zero_le_one).trans ?_)
  --> i : (ℤ × ℤ) × Fin M.m;  x✝ : i ∈ insert 0 triDirs ×ˢ univ
  --> ⊢ M.r g h t S (x + triMap g h i.1, i.2) ≤ 1 / M.z ↑i.2
  · exact (ratio0_le p _ _).trans_eq (one_div _).symm
  --> ⊢ (2.4 * 1 + 1.06 * ∑ e ∈ triDirs, 1) * M.z ↑k ≤ 8.76 * M.z ↑k
  · norm_num [show #triDirs = 6 from rfl]

theorem Col.Good.near (hM : M.Good) (g h : C) (g' h' : C') {τ : ℝ} (h0 : 0 ≤ τ) (h1 : τ ≤ 1)
    (S : Finset (C × Fin M.m)) (S' : Finset (C' × Fin M.m)) (d : ℤ × ℤ → ℤ) (x : C) (x' : C') (k : Fin M.m)
    (H : ∀ p, InHex d p → (triMap g h p = 0 ↔ triMap g' h' p = 0) ∧
      ∀ l, (x + triMap g h p, l) ∈ S ↔ (x' + triMap g' h' p, l) ∈ S')
    (hx : (x, k) ∈ S ↔ (x', k) ∈ S') :
    Near (τ * hexPot d) (M.z k) (M.r g h (τ ^ 2) S (x, k)) (M.r g' h' (τ ^ 2) S' (x', k)) := by
  induction S using Finset.strongInduction generalizing S' d x x' k with | H S ih => ?_
  --> ih : ∀ t ⊂ S, ∀ (S' : Finset (C' × Fin M.m)) (d : ℤ × ℤ → ℤ) (x : C) (x' : C') (k : Fin M.m), (∀ (p : ℤ × ℤ), InHex d p → (triMap g h p = 0 ↔ triMap g' h' p = 0) ∧ ∀ (l : Fin M.m), (x + triMap g h p, l) ∈ t ↔ (x' + triMap g' h' p, l) ∈ S') → ((x, k) ∈ t ↔ (x', k) ∈ S') → Near (τ * hexPot d) (M.z ↑k) (M.r g h (τ ^ 2) t (x, k)) (M.r g' h' (τ ^ 2) S' (x', k))
  by_cases hv : (x, k) ∈ S
  swap
  --> hv : (x, k) ∉ S
  · rw [Col.r, Col.r, ratio0, ratio0, if_neg hv, if_neg (mt hx.2 hv)]
    --> ⊢ Near (τ * hexPot d) (M.z ↑k) 0 0
    exact .zero
  --> hv : (x, k) ∈ S
  have ht := sq_nonneg τ
  --> ht : 0 ≤ τ ^ 2
  have hz := hM.z_pos k k.2
  --> hz : 0 < M.z ↑k
  have hε := mul_nonneg h0 (hexPot_nonneg d)
  --> hε : 0 ≤ τ * hexPot d
  rw [hM.r_eq g h ht hv, hM.r_eq g' h' ht (hx.1 hv)]
  --> ⊢ Near (τ * hexPot d) (M.z ↑k) (M.z ↑k + ∑ i ∈ insert 0 triDirs ×ˢ univ, τ ^ 2 * M.dirW k i * M.r g h (τ ^ 2) (S.erase (x, k)) (x + triMap g h i.1, i.2))⁻¹ (M.z ↑k + ∑ i ∈ insert 0 triDirs ×ˢ univ, τ ^ 2 * M.dirW k i * M.r g' h' (τ ^ 2) (S'.erase (x', k)) (x' + triMap g' h' i.1, i.2))⁻¹
  by_cases! hd : ∃ j ∈ triDirs, d j ≤ 2
  --> hd : ∃ j ∈ triDirs, d j ≤ 2
  · obtain ⟨j, hj, hd⟩ := hd
    --> j : ℤ × ℤ;  hj : j ∈ triDirs;  hd : d j ≤ 2
    have h2 : 2.1 ≤ hexPot d := le_trans
      (le_mul_of_one_le_right (by norm_num) (one_le_zpow₀ (by norm_num) (sub_nonneg.2 hd)))
      (single_le_sum (f := fun j => 2.1 * (1.475 : ℝ) ^ (2 - d j)) (fun _ _ => by positivity) hj)
    have h3 : τ ^ 2 * (8.76 * M.z k) ≤ 2 * (τ * hexPot d) ^ 2 * (2 * M.z k - M.z k) := by
      linarith only [mul_le_mul_of_nonneg_left (by nlinarith only [h2] : 8.76 ≤ 2 * hexPot d ^ 2) (mul_nonneg ht hz.le)]
    exact .base hε (le_mul_of_one_le_left hz.le one_le_two) hz (hM.field_mem g h ht _ _ _).1 (hM.field_mem g' h' ht _ _ _).1
      ((hM.field_mem g h ht _ _ _).2.trans h3) ((hM.field_mem g' h' ht _ _ _).2.trans h3)
  --> hd : ∀ j ∈ triDirs, 2 < d j
  refine .step (e := fun i => τ * hexPot (hexStep d i.1)) (c := fun i : (ℤ × ℤ) × Fin M.m => M.z i.2)
    hε (le_mul_of_one_le_left hz.le one_le_two) hz (fun i _ => mul_nonneg ht (hM.dirW_nonneg k i))
    (fun _ => ratio0_nonneg ((hM.tri_pos g h).const_mul ht) _ _)
    (fun _ => ratio0_nonneg ((hM.tri_pos g' h').const_mul ht) _ _) (fun i hi _ => ?_) fun r _ => ?_
  --> i : (ℤ × ℤ) × Fin M.m;  hi : i ∈ insert 0 triDirs ×ˢ univ;  x✝ : τ ^ 2 * M.dirW k i ≠ 0
  --> ⊢ Near (τ * hexPot (hexStep d i.1)) (M.z ↑i.2) (M.r g h (τ ^ 2) (S.erase (x, k)) (x + triMap g h i.1, i.2)) (M.r g' h' (τ ^ 2) (S'.erase (x', k)) (x' + triMap g' h' i.1, i.2))
  · have H' : ∀ p, InHex (hexStep d i.1) p → (triMap g h p = 0 ↔ triMap g' h' p = 0) ∧
        ∀ l, (x + triMap g h i.1 + triMap g h p, l) ∈ S.erase (x, k) ↔
          (x' + triMap g' h' i.1 + triMap g' h' p, l) ∈ S'.erase (x', k) := fun p hp =>
      ⟨(H p hp.of_step.1).1, fun l => by
        --> p : ℤ × ℤ;  hp : InHex (hexStep d i.1) p;  l : Fin M.m
        --> ⊢ (x + triMap g h i.1 + triMap g h p, l) ∈ S.erase (x, k) ↔ (x' + triMap g' h' i.1 + triMap g' h' p, l) ∈ S'.erase (x', k)
        have := H _ hp.of_step.2
        --> this : (triMap g h (i.1 + p) = 0 ↔ triMap g' h' (i.1 + p) = 0) ∧ ∀ (l : Fin M.m), (x + triMap g h (i.1 + p), l) ∈ S ↔ (x' + triMap g' h' (i.1 + p), l) ∈ S'
        simp only [add_assoc, ← triMap_add, mem_erase, ne_eq, Prod.mk.injEq, add_eq_left, this.1, this.2]⟩
    have le : ∀ j ∈ triDirs, ∀ e ∈ insert 0 triDirs, max (triDot j e) 0 ≤ 2 := by decide
    refine ih _ (erase_ssubset hv) _ _ _ _ _ H' ?_
    --> ⊢ (x + triMap g h i.1, i.2) ∈ S.erase (x, k) ↔ (x' + triMap g' h' i.1, i.2) ∈ S'.erase (x', k)
    simpa only [triMap_zero, add_zero] using (H' 0 fun j hj => lt_of_eq_of_lt (by simp [triDot])
      (sub_pos.2 ((le j hj _ (mem_product.1 hi).1).trans_lt (hd j hj)))).2 i.2
  --> r : (ℤ × ℤ) × Fin M.m → ℝ;  x✝ : 0 ≤ r
  --> ⊢ ∑ i ∈ insert 0 triDirs ×ˢ univ, τ ^ 2 * M.dirW k i * (2 * (τ * hexPot (hexStep d i.1) - τ * hexPot d) * r i - τ * hexPot (hexStep d i.1) * M.z ↑i.2 * r i ^ 2) ≤ τ * hexPot d * (2 * M.z ↑k - M.z ↑k)
  · have h2 := hM.sum_dirW_le k (hexCost d) fun e => by unfold hexCost; /-> e : ℤ × ℤ  ⊢ 0 ≤ ∑ j ∈ triDirs, 2.1 * 1.475 ^ (2 - d j) * ((1.475 ^ max (triDot j e) 0 - 1) ^ 2 / 1.475 ^ max (triDot j e) 0) -/ positivity
    --> h2 : ∑ i ∈ insert 0 triDirs ×ˢ univ, M.dirW k i * (hexCost d i.1 / M.z ↑i.2) ≤ (2.4 * hexCost d 0 + 1.06 * ∑ e ∈ triDirs, hexCost d e) * M.z ↑k
    rw [show hexCost d 0 = 0 by simp [hexCost, triDot], mul_zero, zero_add] at h2
    --> h2 : … ≤ (1.06 * ∑ e ∈ triDirs, hexCost d e) * M.z ↑k
    calc _ ≤ τ ^ 3 * ∑ i ∈ insert 0 triDirs ×ˢ univ, M.dirW k i * (hexCost d i.1 / M.z i.2) := by
          rw [mul_sum]
          --> ⊢ … ≤ ∑ i ∈ insert 0 triDirs ×ˢ univ, τ ^ 3 * (M.dirW k i * (hexCost d i.1 / M.z ↑i.2))
          refine sum_le_sum fun i _ => ?_
          --> i : (ℤ × ℤ) × Fin M.m;  x✝ : i ∈ insert 0 triDirs ×ˢ univ
          --> ⊢ τ ^ 2 * M.dirW k i * (2 * (τ * hexPot (hexStep d i.1) - τ * hexPot d) * r i - τ * hexPot (hexStep d i.1) * M.z ↑i.2 * r i ^ 2) ≤ τ ^ 3 * (M.dirW k i * (hexCost d i.1 / M.z ↑i.2))
          linarith only [mul_le_mul_of_nonneg_left (hexPot_step d i.1 (hM.z_pos _ i.2.2) (r i))
            (mul_nonneg (pow_nonneg h0 3) (hM.dirW_nonneg k i))]
      _ ≤ τ ^ 3 * (hexPot d * M.z k) := mul_le_mul_of_nonneg_left
          (h2.trans (mul_le_mul_of_nonneg_right (sum_hexCost d) hz.le)) (pow_nonneg h0 3)
      _ ≤ _ := by linarith only [mul_le_mul_of_nonneg_right (pow_le_one₀ (n := 2) h0 h1) (mul_nonneg hε hz.le)]

theorem Col.Good.compare (hM : M.Good) (g h : C) (g' h' : C') (S : Finset C) (S' : Finset C')
    (d : C → ℤ × ℤ → ℤ) (H : ∀ x ∈ S, ∀ x' ∈ S', ∀ p, InHex (d x) p →
      (triMap g h p = 0 ↔ triMap g' h' p = 0) ∧ (x + triMap g h p ∈ S ↔ x' + triMap g' h' p ∈ S')) :
    |#S' * Real.log (M.Z (triAdj g h) S) - #S * Real.log (M.Z (triAdj g' h') S')| ≤
      #S' * (M.m * ∑ x ∈ S, hexPot (d x)) := by
  have p := hM.tri_pos g h
  --> p : Pos (fun p => M.z ↑p.2) fun p q => M.W (triAdj g h) (p.1, ↑p.2) (q.1, ↑q.2)
  have p' := hM.tri_pos g' h'
  --> p' : Pos (fun p => M.z ↑p.2) fun p q => M.W (triAdj g' h') (p.1, ↑p.2) (q.1, ↑q.2)
  have c := (continuous_Z (z := fun _ (p : C × Fin M.m) => M.z p.2) (fun t : ℝ => p.symm.const_mul (t ^ 2))
    (fun _ => continuous_const) (fun _ _ => by fun_prop) (S ×ˢ univ)).log
    fun t => (MD.Z_pos (p.const_mul (sq_nonneg t)) _).ne'
  --> c : Continuous fun x => Real.log (MD.Z (fun p => M.z ↑p.2) (fun u v => x ^ 2 * M.W (triAdj g h) (u.1, ↑u.2) (v.1, ↑v.2)) (S ×ˢ univ))
  have c' := (continuous_Z (z := fun _ (p : C' × Fin M.m) => M.z p.2) (fun t : ℝ => p'.symm.const_mul (t ^ 2))
    (fun _ => continuous_const) (fun _ _ => by fun_prop) (S' ×ˢ univ)).log
    fun t => (MD.Z_pos (p'.const_mul (sq_nonneg t)) _).ne'
  --> c' : Continuous fun x => Real.log (MD.Z (fun p => M.z ↑p.2) (fun u v => x ^ 2 * M.W (triAdj g' h') (u.1, ↑u.2) (v.1, ↑v.2)) (S' ×ˢ univ))
  obtain ⟨τ, hτ, e⟩ := exists_hasDerivAt_eq_slope _ _ zero_lt_one
    ((c.const_mul (#S' : ℝ)).sub (c'.const_mul (#S : ℝ))).continuousOn fun τ hτ =>
    ((hasDerivAt_log_Z p hτ.1.ne' _).const_mul (#S' : ℝ)).sub ((hasDerivAt_log_Z p' hτ.1.ne' _).const_mul (#S : ℝ))
  --> τ : ℝ;  hτ : τ ∈ Set.Ioo 0 1
  have e2 : #S' * Real.log (M.Z (triAdj g h) S) - #S * Real.log (M.Z (triAdj g' h') S') =
      (∑ x' ∈ S', ∑ x ∈ S, ∑ k : Fin M.m, ((1 - M.z k * M.r g h (τ ^ 2) (S ×ˢ univ) (x, k)) -
        (1 - M.z k * M.r g' h' (τ ^ 2) (S' ×ˢ univ) (x', k)))) / τ := by
    refine Eq.trans ?_ (e.symm.trans ?_)
    · rw [Col.Z_eq_fin (Col.W_symm hM.c_symm hM.w_symm (triAdj_symm g h)),
        Col.Z_eq_fin (Col.W_symm hM.c_symm hM.w_symm (triAdj_symm g' h'))]
      simp only [Pi.sub_apply, one_pow, one_mul, zero_pow two_ne_zero, zero_mul, prod_product, prod_const,
        Z_eq_prod (w := fun _ _ => (0 : ℝ)) Symm.zero fun _ _ _ _ _ => rfl, Real.log_pow]
      ring
    --> ⊢ ↑(#S') * ((∑ x ∈ S ×ˢ univ, (1 - M.z ↑x.2 * ratio0 (fun p => M.z ↑p.2) (fun u v => τ ^ 2 * M.W (triAdj g h) (u.1, ↑u.2) (v.1, ↑v.2)) (S ×ˢ univ) x)) / τ) - ↑(#S) * ((∑ x ∈ S' ×ˢ univ, (1 - M.z ↑x.2 * ratio0 (fun p => M.z ↑p.2) (fun u v => τ ^ 2 * M.W (triAdj g' h') (u.1, ↑u.2) (v.1, ↑v.2)) (S' ×ˢ univ) x)) / τ) = …
    · simp only [Col.r, sum_product, sum_sub_distrib, sum_const, nsmul_eq_mul, ← mul_sum, card_product]
      push_cast
      ring
  rw [e2, abs_div, abs_of_pos hτ.1, div_le_iff₀ hτ.1]
  --> ⊢ |∑ x' ∈ S', ∑ x ∈ S, ∑ k, (1 - M.z ↑k * M.r g h (τ ^ 2) (S ×ˢ univ) (x, k) - (1 - M.z ↑k * M.r g' h' (τ ^ 2) (S' ×ˢ univ) (x', k)))| ≤ … * τ
  calc _ ≤ ∑ x' ∈ S', ∑ x ∈ S, ∑ k : Fin M.m, τ * hexPot (d x) := by
        refine (abs_sum_le_sum_abs _ _).trans (sum_le_sum fun x' hx' => ?_)
        --> x' : C';  hx' : x' ∈ S'  ⊢ |…| ≤ ∑ x ∈ S, ∑ k, τ * hexPot (d x)
        refine (abs_sum_le_sum_abs _ _).trans (sum_le_sum fun x hx => ?_)
        --> x : C;  hx : x ∈ S  ⊢ |…| ≤ ∑ k, τ * hexPot (d x)
        refine (abs_sum_le_sum_abs _ _).trans (sum_le_sum fun k _ => ?_)
        --> k : Fin M.m;  x✝ : k ∈ univ  ⊢ |… - …| ≤ τ * hexPot (d x)
        rw [sub_sub_sub_cancel_left, abs_sub_comm]
        --> ⊢ |… - …| ≤ τ * hexPot (d x)
        exact (hM.near g h g' h' hτ.1.le hτ.2.le _ _ (d x) x x' k
          (fun p hp => by simp [H x hx x' hx' p hp]) (by simp [hx, hx'])).abs_le
          (mul_nonneg hτ.1.le (hexPot_nonneg _)) (hM.z_pos k k.2)
    _ = _ := by
        simp only [sum_const, nsmul_eq_mul, ← mul_sum, card_univ, Fintype.card_fin]
        --> ⊢ ↑(#S') * (↑M.m * (τ * ∑ i ∈ S, hexPot (d i))) = ↑(#S') * (↑M.m * ∑ i ∈ S, hexPot (d i)) * τ
        ring

end MD

end

section -- Core.Slab


/-! Finite-size theorems for slabs. -/

namespace MD

open Finset Filter Topology

theorem inHex_iff {d : ℤ × ℤ → ℤ} {p : ℤ × ℤ} : InHex d p ↔
    2 * p.1 - p.2 < d (1, 0) ∧ 2 * p.2 - p.1 < d (0, 1) ∧ p.1 + p.2 < d (1, 1) ∧
      p.2 - 2 * p.1 < d (-1, 0) ∧ p.1 - 2 * p.2 < d (0, -1) ∧ -p.1 - p.2 < d (-1, -1) := by
  simp only [InHex, triDirs, triDot, mem_insert, mem_singleton, forall_eq_or_imp, forall_eq]
  --> ⊢ (2 * 1 - 0) * p.1 + (2 * 0 - 1) * p.2 < d (1, 0) ∧ (2 * 0 - 1) * p.1 + (2 * 1 - 0) * p.2 < d (0, 1) ∧ (2 * 1 - 1) * p.1 + (2 * 1 - 1) * p.2 < d (1, 1) ∧ (2 * -1 - 0) * p.1 + (2 * 0 - -1) * p.2 < d (-1, 0) ∧ (2 * 0 - -1) * p.1 + (2 * -1 - 0) * p.2 < d (0, -1) ∧ (2 * -1 - -1) * p.1 + (2 * -1 - -1) * p.2 < d (-1, -1) ↔ …
  omega

theorem hexPot_add_le (d : ℤ × ℤ → ℤ) (L : ℕ) : hexPot (fun j => d j + 2 * L) ≤ hexPot d * 0.46 ^ L := by
  simp only [hexPot, sum_mul]
  --> ⊢ ∑ x ∈ triDirs, 2.1 * 1.475 ^ (2 - (d x + 2 * ↑L)) ≤ ∑ i ∈ triDirs, 2.1 * 1.475 ^ (2 - d i) * 0.46 ^ L
  refine sum_le_sum fun j _ => ?_
  --> j : ℤ × ℤ;  x✝ : j ∈ triDirs
  --> ⊢ 2.1 * 1.475 ^ (2 - (d j + 2 * ↑L)) ≤ 2.1 * 1.475 ^ (2 - d j) * 0.46 ^ L
  rw [← sub_sub, zpow_sub₀ (by norm_num) (2 - d j), zpow_mul, zpow_natCast, div_eq_mul_inv, ← inv_pow, mul_assoc]
  --> ⊢ 2.1 * (1.475 ^ (2 - d j) * (1.475 ^ 2)⁻¹ ^ L) ≤ 2.1 * (1.475 ^ (2 - d j) * 0.46 ^ L)
  gcongr
  --> ⊢ (1.475 ^ 2)⁻¹ ≤ 0.46
  norm_num

theorem hexPot_const_le (L : ℕ) : hexPot (fun _ => 2 * L) ≤ 28 * 0.46 ^ L := by
  have := hexPot_add_le (fun _ => 0) L
  --> this : (hexPot fun j => 0 + 2 * ↑L) ≤ (hexPot fun x => 0) * 0.46 ^ L
  rw [zero_add] at this
  --> this : (hexPot fun j => 2 * ↑L) ≤ (hexPot fun x => 0) * 0.46 ^ L
  refine this.trans ?_
  --> ⊢ (hexPot fun x => 0) * 0.46 ^ L ≤ 28 * 0.46 ^ L
  gcongr
  --> ⊢ (hexPot fun x => 0) ≤ 28
  norm_num [hexPot, show #triDirs = 6 from rfl]

theorem triMap_torus {L : ℕ} {p : ℤ × ℤ} (h : InHex (fun _ => 2 * L) p) :
    triMap ((1, 0) : ZMod L × ZMod L) (0, 1) p = 0 ↔ p = 0 := by
  refine ⟨fun e => ?_, fun e => by rw [e, triMap_zero]⟩
  --> e : triMap (1, 0) (0, 1) p = 0  ⊢ p = 0
  obtain ⟨x, y⟩ := p
  --> x y : ℤ;  h : InHex (fun x => 2 * ↑L) (x, y);  e : triMap (1, 0) (0, 1) (x, y) = 0  ⊢ (x, y) = 0
  obtain ⟨⟨a, rfl⟩, b, rfl⟩ : (L : ℤ) ∣ x ∧ (L : ℤ) ∣ y := by
    simpa [triMap, ZMod.intCast_zmod_eq_zero_iff_dvd] using e
  --> ⊢ (↑L * a, ↑L * b) = 0
  have : InHex (fun _ => 2) (a, b) := fun j hj => lt_of_mul_lt_mul_right
    (lt_of_eq_of_lt (by simp only [triDot]; ring) (h j hj)) (Int.natCast_nonneg L)
  --> this : InHex (fun x => 2) (a, b)
  simp only [inHex_iff] at this
  --> this : 2 * a - b < 2 ∧ 2 * b - a < 2 ∧ a + b < 2 ∧ b - 2 * a < 2 ∧ a - 2 * b < 2 ∧ -a - b < 2
  obtain ⟨rfl, rfl⟩ : a = 0 ∧ b = 0 := by omega
  --> ⊢ (↑L * 0, ↑L * 0) = 0
  rfl

theorem card_torus (L : ℕ) [NeZero L] : (#(univ : Finset (ZMod L × ZMod L)) : ℝ) = L ^ 2 := by
  simp [sq]

variable {C : Type*} [DecidableEq C] [AddCommGroup C] {M : Col}

theorem Col.Good.approx_torus (hM : M.Good) (g h : C) (S : Finset C) (d : C → ℤ × ℤ → ℤ)
    (H : ∀ x ∈ S, ∀ p, InHex (d x) p → (triMap g h p = 0 → p = 0) ∧ x + triMap g h p ∈ S)
    (L : ℕ) [NeZero L] (hL : ∀ x ∈ S, ∀ j ∈ triDirs, d x j ≤ 2 * L) :
    |Real.log (M.Z (triAdj g h) S) - #S * (Real.log (M.Z (torusAdj L) univ) / (L : ℝ) ^ 2)| ≤
      M.m * ∑ x ∈ S, hexPot (d x) := by
  have h1 := hM.compare g h ((1, 0) : ZMod L × ZMod L) (0, 1) S univ d fun x hx x' _ p hp => by
    --> x : C;  hx : x ∈ S;  x' : ZMod L × ZMod L;  x✝ : x' ∈ univ;  p : ℤ × ℤ;  hp : InHex (d x) p
    --> ⊢ (triMap g h p = 0 ↔ triMap (1, 0) (0, 1) p = 0) ∧ (x + triMap g h p ∈ S ↔ x' + triMap (1, 0) (0, 1) p ∈ univ)
    rw [triMap_torus fun j hj => (hp j hj).trans_le (hL x hx j hj)]
    --> ⊢ (triMap g h p = 0 ↔ p = 0) ∧ (x + triMap g h p ∈ S ↔ x' + triMap (1, 0) (0, 1) p ∈ univ)
    exact ⟨⟨(H x hx p hp).1, fun e => by rw [e, triMap_zero]⟩, by simp [(H x hx p hp).2]⟩
  --> h1 : |↑(#univ) * Real.log (M.Z (triAdj g h) S) - ↑(#S) * Real.log (M.Z (triAdj (1, 0) (0, 1)) univ)| ≤ ↑(#univ) * (↑M.m * ∑ x ∈ S, hexPot (d x))
  have h2 : (0 : ℝ) < L ^ 2 := by have := NeZero.pos L; /-> this : 0 < L -/ positivity
  rw [card_torus] at h1
  --> h1 : |↑L ^ 2 * Real.log (M.Z (triAdj g h) S) - …| ≤ ↑L ^ 2 * (↑M.m * ∑ x ∈ S, hexPot (d x))
  refine le_of_mul_le_mul_left (le_of_eq_of_le ?_ h1) h2
  --> ⊢ ↑L ^ 2 * … = |↑L ^ 2 * Real.log (M.Z (triAdj g h) S) - ↑(#S) * Real.log (M.Z (triAdj (1, 0) (0, 1)) univ)|
  nth_rw 1 [← abs_of_pos h2]
  --> ⊢ |↑L ^ 2| * … = …
  rw [← abs_mul, mul_sub, mul_left_comm, mul_div_cancel₀ _ h2.ne', torusAdj]

theorem Col.Good.tendsto_torus (hM : M.Good) :
    Tendsto (fun L : ℕ => Real.log (M.Z (torusAdj (L + 1)) univ) / ((L + 1 : ℕ) : ℝ) ^ 2) atTop (𝓝 M.F) := by
  refine CauchySeq.tendsto_limUnder (cauchySeq_of_le_geometric 0.46 (M.m * 28 * 0.46) (by norm_num) fun L => ?_)
  --> L : ℕ
  --> ⊢ dist (… / ↑(L + 1) ^ 2) (Real.log (M.Z (torusAdj (L + 1 + 1)) univ) / ↑(L + 1 + 1) ^ 2) ≤ ↑M.m * 28 * 0.46 * 0.46 ^ L
  have h1 := hM.approx_torus ((1, 0) : ZMod (L + 1) × ZMod (L + 1)) (0, 1) univ (fun _ _ => 2 * (L + 1 : ℕ))
    (fun x _ p hp => ⟨(triMap_torus hp).1, mem_univ _⟩) (L + 1 + 1) fun _ _ _ _ => by omega
  --> h1 : |Real.log (M.Z (triAdj (1, 0) (0, 1)) univ) - ↑(#univ) * (Real.log (M.Z (torusAdj (L + 1 + 1)) univ) / ↑(L + 1 + 1) ^ 2)| ≤ ↑M.m * ∑ x, hexPot fun x => 2 * ↑(L + 1)
  have h2 : (0 : ℝ) < (L + 1 : ℕ) ^ 2 := by positivity
  rw [sum_const, nsmul_eq_mul, card_torus] at h1
  --> h1 : |… - ↑(L + 1) ^ 2 * …| ≤ ↑M.m * (↑(L + 1) ^ 2 * hexPot fun x => 2 * ↑(L + 1))
  refine le_of_mul_le_mul_left ((le_of_eq_of_le ?_ h1).trans ?_) h2
  --> ⊢ ↑(L + 1) ^ 2 * … = |Real.log (M.Z (triAdj (1, 0) (0, 1)) univ) - ↑(L + 1) ^ 2 * (Real.log (M.Z (torusAdj (L + 1 + 1)) univ) / ↑(L + 1 + 1) ^ 2)|
  · nth_rw 1 [← abs_of_pos h2]
    --> ⊢ |↑(L + 1) ^ 2| * … = …
    rw [Real.dist_eq, ← abs_mul, mul_sub, mul_div_cancel₀ _ h2.ne', torusAdj]
  --> ⊢ ↑M.m * (↑(L + 1) ^ 2 * hexPot fun x => 2 * ↑(L + 1)) ≤ ↑(L + 1) ^ 2 * (↑M.m * 28 * 0.46 * 0.46 ^ L)
  · grw [hexPot_const_le]
    --> ⊢ ↑M.m * (↑(L + 1) ^ 2 * (28 * 0.46 ^ (L + 1))) ≤ ↑(L + 1) ^ 2 * (↑M.m * 28 * 0.46 * 0.46 ^ L)
    exact le_of_eq (by ring)

/-- The general finite-size theorem: `S` looks like the plane in the hexagon `d x` around each column `x`. -/
theorem Col.Good.approx (hM : M.Good) (g h : C) (S : Finset C) (d : C → ℤ × ℤ → ℤ)
    (H : ∀ x ∈ S, ∀ p, InHex (d x) p → (triMap g h p = 0 → p = 0) ∧ x + triMap g h p ∈ S) :
    |Real.log (M.Z (triAdj g h) S) - #S * M.F| ≤ M.m * ∑ x ∈ S, hexPot (d x) := by
  refine le_of_tendsto ((hM.tendsto_torus.const_mul _).const_sub _).abs ?_
  --> ⊢ ∀ᶠ (c : ℕ) in atTop, |Real.log (M.Z (triAdj g h) S) - ↑(#S) * (Real.log (M.Z (torusAdj (c + 1)) univ) / ↑(c + 1) ^ 2)| ≤ ↑M.m * ∑ x ∈ S, hexPot (d x)
  refine Eventually.mono ?_ fun L => hM.approx_torus g h S d H (L + 1)
  --> ⊢ ∀ᶠ (x : ℕ) in atTop, ∀ x_1 ∈ S, ∀ j ∈ triDirs, d x_1 j ≤ 2 * ↑(x + 1)
  simp only [eventually_all_finset]
  --> ⊢ ∀ i ∈ S, ∀ i_1 ∈ triDirs, ∀ᶠ (x : ℕ) in atTop, d i i_1 ≤ 2 * ↑(x + 1)
  exact fun x _ j _ => (eventually_ge_atTop (d x j).toNat).mono fun L hL => by omega

theorem Col.Good.approx_interior (hM : M.Good) (g h : C) (S I : Finset C) (d : ℤ × ℤ → ℤ)
    (H : ∀ x ∈ I, ∀ p, InHex d p → (triMap g h p = 0 → p = 0) ∧ x + triMap g h p ∈ S) :
    |Real.log (M.Z (triAdj g h) S) - #S * M.F| ≤ M.m * (#S * hexPot d + #(S \ I) * 28) := by
  refine (hM.approx g h S (fun x => if x ∈ I then d else fun _ => 0) fun x _ p hp => ?_).trans ?_
  --> x : C;  x✝ : x ∈ S;  p : ℤ × ℤ;  hp : InHex (if x ∈ I then d else fun x => 0) p
  --> ⊢ (triMap g h p = 0 → p = 0) ∧ x + triMap g h p ∈ S
  · split_ifs at hp with hx
    --> hx : x ∈ I;  hp : InHex d p
    · exact H x hx p hp
    --> hx : x ∉ I;  hp : InHex (fun x => 0) p
    · rw [inHex_iff] at hp; /-> hp : 2 * p.1 - p.2 < 0 ∧ 2 * p.2 - p.1 < 0 ∧ p.1 + p.2 < 0 ∧ p.2 - 2 * p.1 < 0 ∧ p.1 - 2 * p.2 < 0 ∧ -p.1 - p.2 < 0 -/ omega
  --> ⊢ ↑M.m * ∑ x ∈ S, hexPot (if x ∈ I then d else fun x => 0) ≤ ↑M.m * (↑(#S) * hexPot d + ↑(#(S \ I)) * 28)
  gcongr
  --> ⊢ ∑ x ∈ S, hexPot (if x ∈ I then d else fun x => 0) ≤ ↑(#S) * hexPot d + ↑(#(S \ I)) * 28
  rw [sdiff_eq_filter, ← nsmul_eq_mul, ← nsmul_eq_mul, ← sum_const, ← sum_const, sum_filter, ← sum_add_distrib]
  --> ⊢ ∑ x ∈ S, hexPot (if x ∈ I then d else fun x => 0) ≤ ∑ x ∈ S, (hexPot d + if x ∉ I then 28 else 0)
  refine sum_le_sum fun x _ => ?_
  --> x : C;  x✝ : x ∈ S  ⊢ hexPot (if x ∈ I then d else fun x => 0) ≤ hexPot d + if x ∉ I then 28 else 0
  split_ifs
  --> h✝ : x ∈ I  ⊢ hexPot d ≤ hexPot d + 0
  · simp
  --> h✝ : x ∉ I  ⊢ (hexPot fun x => 0) ≤ hexPot d + 28
  · exact le_add_of_nonneg_of_le (hexPot_nonneg d) (by simpa using hexPot_const_le 0)

theorem triAdj_eq (g h x y : C) : triAdj g h x y = (if x + g = y then 1 else 0) + ((if x + h = y then 1 else 0) +
    ((if x + (g + h) = y then 1 else 0) + ((if x = y + g then 1 else 0) + ((if x = y + h then 1 else 0) +
      if x = y + (g + h) then 1 else 0)))) := by
  rw [triAdj, triDirs]
  --> ⊢ (∑ d ∈ {(1, 0), (0, 1), (1, 1), (-1, 0), (0, -1), (-1, -1)}, if x + (d.1 • g + d.2 • h) = y then 1 else 0) = …
  repeat rw [sum_insert (by decide)]
  --> ⊢ (if x + ((1, 0).1 • g + (1, 0).2 • h) = y then 1 else 0) + ((if x + ((0, 1).1 • g + (0, 1).2 • h) = y then 1 else 0) + ((if x + ((1, 1).1 • g + (1, 1).2 • h) = y then 1 else 0) + ((if x + ((-1, 0).1 • g + (-1, 0).2 • h) = y then 1 else 0) + ((if x + ((0, -1).1 • g + (0, -1).2 • h) = y then 1 else 0) + ∑ x_1 ∈ {(-1, -1)}, if x + (x_1.1 • g + x_1.2 • h) = y then 1 else 0)))) = …
  simp only [sum_singleton, one_smul, zero_smul, add_zero, zero_add, neg_smul, ← neg_add, add_neg_eq_iff_eq_add]

def planeAdj : ℤ × ℤ → ℤ × ℤ → ℝ := triAdj (1, 0) (0, 1)

theorem Col.Good.box (hM : M.Good) (L R : ℕ) :
    |Real.log (M.Z planeAdj (Ico (0 : ℤ) L ×ˢ Ico (0 : ℤ) L)) - (L : ℝ) ^ 2 * M.F| ≤
      M.m * 28 * (L ^ 2 * 0.46 ^ R + 8 * R * L) := by
  have h1 := hM.approx_interior ((1, 0) : ℤ × ℤ) (0, 1) (Ico (0 : ℤ) L ×ˢ Ico (0 : ℤ) L)
    (Ico (2 * R : ℤ) (L - 2 * R) ×ˢ Ico (2 * R : ℤ) (L - 2 * R)) (fun _ => 2 * R) fun x hx p hp => by
      --> x : ℤ × ℤ;  hx : x ∈ Ico (2 * ↑R) (↑L - 2 * ↑R) ×ˢ Ico (2 * ↑R) (↑L - 2 * ↑R);  p : ℤ × ℤ
      --> hp : InHex (fun x => 2 * ↑R) p
      --> ⊢ (triMap (1, 0) (0, 1) p = 0 → p = 0) ∧ x + triMap (1, 0) (0, 1) p ∈ Ico 0 ↑L ×ˢ Ico 0 ↑L
      simp [inHex_iff, triMap, Prod.ext_iff] at hx hp ⊢
      --> hx : (2 * ↑R ≤ x.1 ∧ x.1 < ↑L - 2 * ↑R) ∧ 2 * ↑R ≤ x.2 ∧ x.2 < ↑L - 2 * ↑R
      --> hp : 2 * p.1 - p.2 < 2 * ↑R ∧ 2 * p.2 - p.1 < 2 * ↑R ∧ p.1 + p.2 < 2 * ↑R ∧ p.2 - 2 * p.1 < 2 * ↑R ∧ p.1 - 2 * p.2 < 2 * ↑R ∧ -p.1 - p.2 < 2 * ↑R
      --> ⊢ (0 ≤ x.1 + p.1 ∧ x.1 + p.1 < ↑L) ∧ 0 ≤ x.2 + p.2 ∧ x.2 + p.2 < ↑L
      omega
  --> h1 : |Real.log (M.Z (triAdj (1, 0) (0, 1)) (Ico 0 ↑L ×ˢ Ico 0 ↑L)) - ↑(#(Ico 0 ↑L ×ˢ Ico 0 ↑L)) * M.F| ≤ ↑M.m * ((↑(#(Ico 0 ↑L ×ˢ Ico 0 ↑L)) * hexPot fun x => 2 * ↑R) + ↑(#(Ico 0 ↑L ×ˢ Ico 0 ↑L \ Ico (2 * ↑R) (↑L - 2 * ↑R) ×ˢ Ico (2 * ↑R) (↑L - 2 * ↑R))) * 28)
  have h2 : Ico (2 * R : ℤ) (L - 2 * R) ⊆ Ico (0 : ℤ) L := Ico_subset_Ico (by omega) (by omega)
  have h3 : ∀ n, L ≤ n + 4 * R → n ≤ L → L * L - n * n ≤ 8 * R * L := fun n a b =>
    Nat.sub_le_of_le_add (by nlinarith)
  simp only [card_sdiff_of_subset (product_subset_product h2 h2), card_product, Int.card_Ico, sub_zero,
    Int.toNat_natCast] at h1
  --> h1 : |… - ↑(L * L) * M.F| ≤ ↑M.m * ((↑(L * L) * hexPot fun x => 2 * ↑R) + ↑(L * L - (↑L - 2 * ↑R - 2 * ↑R).toNat * (↑L - 2 * ↑R - 2 * ↑R).toNat) * 28)
  grw [h3 _ (by omega) (by omega), hexPot_const_le, ← sq, Nat.cast_pow] at h1
  --> h1 : |… - ↑L ^ 2 * M.F| ≤ ↑M.m * (↑L ^ 2 * (28 * 0.46 ^ R) + ↑(8 * R * L) * 28)
  exact h1.trans_eq (by push_cast; /-> ⊢ ↑M.m * (↑L ^ 2 * (28 * 0.46 ^ R) + 8 * ↑R * ↑L * 28) = ↑M.m * 28 * (↑L ^ 2 * 0.46 ^ R + 8 * ↑R * ↑L) -/ ring)

end MD

end

section -- Gap.Layers


/-! Cutting a partial matching, and the transfer-matrix formula for a stack of layers. -/

namespace Gap
open Matrix Finset MD

variable {V W R : Type*} [CommRing R] [DecidableEq V] [DecidableEq W]

/-- The only edge from `g v` to `X` goes to `f v`, with weight `c v`. -/
theorem Z_cut {z : W → R} {w : W → W → R} (hw : Symm w) (f g : V ↪ W) (c : V → R) (B : Finset V)
    (X : Finset W) (hX : ∀ v, g v ∉ X) (he : ∀ v ∈ B, ∀ x ∈ X, w (g v) x = if f v = x then c v else 0) :
    Z z w (B.map g ∪ X) = ∑ S ∈ B.powerset, (∏ v ∈ S, if f v ∈ X then c v else 0) *
      Z z w (X \ S.map f) * Z z w ((B \ S).map g) := by
  induction B using MD.induction generalizing X with
  --> he : ∀ v ∈ ∅, ∀ x ∈ X, w (g v) x = if f v = x then c v else 0
  --> ⊢ Z z w (Finset.map g ∅ ∪ X) = ∑ S ∈ ∅.powerset, … * Z z w (Finset.map g (∅ \ S))
  | empty => simp
  | step v B hv h1 h2 =>
    --> v : V;  hv : v ∉ B
    --> h1 : ∀ (X : Finset W), (∀ (v : V), g v ∉ X) → (∀ v ∈ B, ∀ x ∈ X, w (g v) x = if f v = x then c v else 0) → Z z w (Finset.map g B ∪ X) = ∑ S ∈ B.powerset, (∏ v ∈ S, if f v ∈ X then c v else 0) * Z z w (X \ Finset.map f S) * Z z w (Finset.map g (B \ S))
    --> h2 : ∀ u ∈ B, ∀ (X : Finset W), (∀ (v : V), g v ∉ X) → (∀ v ∈ B.erase u, ∀ x ∈ X, w (g v) x = if f v = x then c v else 0) → Z z w (Finset.map g (B.erase u) ∪ X) = ∑ S ∈ (B.erase u).powerset, (∏ v ∈ S, if f v ∈ X then c v else 0) * Z z w (X \ Finset.map f S) * Z z w (Finset.map g (B.erase u \ S))
    --> he : ∀ v_1 ∈ insert v B, ∀ x ∈ X, w (g v_1) x = if f v_1 = x then c v_1 else 0
    --> ⊢ Z z w (Finset.map g (insert v B) ∪ X) = ∑ S ∈ (insert v B).powerset, … * Z z w (Finset.map g (insert v B \ S))
    obtain ⟨hv', he⟩ := (forall_mem_insert _ _ _).1 he
    --> hv' : ∀ x ∈ X, w (g v) x = if f v = x then c v else 0
    --> he : ∀ x ∈ B, ∀ x_1 ∈ X, w (g x) x_1 = if f x = x_1 then c x else 0
    have e1 : ∑ x ∈ X, w (g v) x * Z z w ((B.map g ∪ X).erase x) =
        (if f v ∈ X then c v else 0) * Z z w (B.map g ∪ X.erase (f v)) := by
      rw [ite_mul, zero_mul, ← sum_ite_eq X (f v) fun x => c v * Z z w (B.map g ∪ X.erase x)]
      --> ⊢ … = ∑ x ∈ X, if f v = x then c v * Z z w (Finset.map g B ∪ X.erase x) else 0
      refine sum_congr rfl fun x hx => ?_
      --> x : W;  hx : x ∈ X
      --> ⊢ w (g v) x * Z z w ((Finset.map g B ∪ X).erase x) = if f v = x then c v * Z z w (Finset.map g B ∪ X.erase x) else 0
      rw [hv' x hx, ite_mul, zero_mul, erase_union_distrib, erase_eq_of_notMem]
      --> ⊢ x ∉ Finset.map g B
      simp only [mem_map]
      --> ⊢ ¬∃ a ∈ B, g a = x
      rintro ⟨u, -, rfl⟩
      --> u : V;  hx : g u ∈ X  ⊢ False
      exact hX u hx
    rw [map_insert, insert_union, Z_insert hw (by simp [hv, hX]),
      sum_union (by simpa [disjoint_left] using fun v _ => hX v), ← add_assoc, e1, sum_powerset_insert hv]
    congr 1
    --> ⊢ z (g v) * Z z w (Finset.map g B ∪ X) + ∑ x ∈ Finset.map g B, w (g v) x * Z z w ((Finset.map g B ∪ X).erase x) = ∑ t ∈ B.powerset, (∏ v ∈ t, if f v ∈ X then c v else 0) * Z z w (X \ Finset.map f t) * Z z w (Finset.map g (insert v B \ t))
    · have e2 : ∀ u ∈ B, w (g v) (g u) * Z z w ((B.map g ∪ X).erase (g u)) =
          ∑ S ∈ (B.erase u).powerset, (∏ v ∈ S, if f v ∈ X then c v else 0) *
            Z z w (X \ S.map f) * (w (g v) (g u) * Z z w (((B \ S).map g).erase (g u))) := fun u hu => by
        --> u : V;  hu : u ∈ B
        --> ⊢ w (g v) (g u) * Z z w ((Finset.map g B ∪ X).erase (g u)) = ∑ S ∈ (B.erase u).powerset, (∏ v ∈ S, if f v ∈ X then c v else 0) * Z z w (X \ Finset.map f S) * (w (g v) (g u) * Z z w ((Finset.map g (B \ S)).erase (g u)))
        rw [erase_union_distrib, erase_eq_of_notMem (hX u), ← map_erase, h2 u hu X hX fun _ h => he _ (mem_of_mem_erase h), mul_sum]
        --> ⊢ ∑ i ∈ (B.erase u).powerset, w (g v) (g u) * ((∏ v ∈ i, if f v ∈ X then c v else 0) * Z z w (X \ Finset.map f i) * Z z w (Finset.map g (B.erase u \ i))) = …
        exact sum_congr rfl fun S _ => by rw [erase_sdiff_comm, map_erase, mul_left_comm]
      rw [sum_map, sum_congr rfl e2, ← sum_powerset_sum_sdiff, h1 X hX he, mul_sum, ← sum_add_distrib]
      --> ⊢ ∑ x ∈ B.powerset, (z (g v) * ((∏ v ∈ x, if f v ∈ X then c v else 0) * Z z w (X \ Finset.map f x) * Z z w (Finset.map g (B \ x))) + ∑ u ∈ B \ x, (∏ v ∈ x, if f v ∈ X then c v else 0) * Z z w (X \ Finset.map f x) * (w (g v) (g u) * Z z w ((Finset.map g (B \ x)).erase (g u)))) = …
      refine sum_congr rfl fun S hS => ?_
      --> S : Finset V;  hS : S ∈ B.powerset
      --> ⊢ z (g v) * ((∏ v ∈ S, if f v ∈ X then c v else 0) * Z z w (X \ Finset.map f S) * Z z w (Finset.map g (B \ S))) + ∑ u ∈ B \ S, (∏ v ∈ S, if f v ∈ X then c v else 0) * Z z w (X \ Finset.map f S) * (w (g v) (g u) * Z z w ((Finset.map g (B \ S)).erase (g u))) = (∏ v ∈ S, if f v ∈ X then c v else 0) * Z z w (X \ Finset.map f S) * Z z w (Finset.map g (insert v B \ S))
      rw [insert_sdiff_of_notMem _ fun h => hv (mem_powerset.1 hS h), map_insert,
        Z_insert hw (by simp [hv]), sum_map, ← mul_sum]
      --> ⊢ … + … * ∑ i ∈ B \ S, w (g v) (g i) * Z z w ((Finset.map g (B \ S)).erase (g i)) = … * (z (g v) * Z z w (Finset.map g (B \ S)) + ∑ x ∈ B \ S, w (g v) (g x) * Z z w ((Finset.map g (B \ S)).erase (g x)))
      ring
    --> ⊢ (if f v ∈ X then c v else 0) * Z z w (Finset.map g B ∪ X.erase (f v)) = ∑ t ∈ B.powerset, (∏ v ∈ insert v t, if f v ∈ X then c v else 0) * Z z w (X \ Finset.map f (insert v t)) * Z z w (Finset.map g (insert v B \ insert v t))
    · rw [h1 _ (fun u h => hX u (mem_of_mem_erase h)) fun u hu x h => he u hu x (mem_of_mem_erase h), mul_sum]
      --> ⊢ ∑ i ∈ B.powerset, (if f v ∈ X then c v else 0) * ((∏ v_1 ∈ i, if f v_1 ∈ X.erase (f v) then c v_1 else 0) * Z z w (X.erase (f v) \ Finset.map f i) * Z z w (Finset.map g (B \ i))) = …
      refine sum_congr rfl fun S hS => ?_
      --> S : Finset V;  hS : S ∈ B.powerset
      --> ⊢ (if f v ∈ X then c v else 0) * ((∏ v_1 ∈ S, …) * Z z w (X.erase (f v) \ Finset.map f S) * Z z w (Finset.map g (B \ S))) = (∏ v ∈ insert v S, if f v ∈ X then c v else 0) * Z z w (X \ Finset.map f (insert v S)) * Z z w (Finset.map g (insert v B \ insert v S))
      have hvS : v ∉ S := fun h => hv (mem_powerset.1 hS h)
      rw [prod_insert hvS, insert_sdiff_insert, sdiff_insert_of_notMem hv, map_insert, sdiff_insert,
        erase_sdiff_comm, ← mul_assoc, ← mul_assoc]
      --> ⊢ ((if f v ∈ X then c v else 0) * ∏ v_1 ∈ S, …) * Z z w ((X \ Finset.map f S).erase (f v)) * Z z w (Finset.map g (B \ S)) = ((if f v ∈ X then c v else 0) * ∏ x ∈ S, if f x ∈ X then c x else 0) * Z z w ((X \ Finset.map f S).erase (f v)) * Z z w (Finset.map g (B \ S))
      congr 3
      --> ⊢ (∏ v_1 ∈ S, if f v_1 ∈ X.erase (f v) then c v_1 else 0) = ∏ x ∈ S, if f x ∈ X then c x else 0
      exact prod_congr rfl fun u hu => by simp [ne_of_mem_of_not_mem hu hvS]

/-- Edge weights of a stack: `w j` inside layer `j`, and `c j v` between `(v, j)` and `(v, j + 1)`. -/
def stackW (w : ℕ → V → V → R) (c : ℕ → V → R) (p q : V × ℕ) : R :=
  (if p.2 = q.2 then w p.2 p.1 q.1 else 0) + ((if (p.1, p.2 + 1) = q then c p.2 p.1 else 0) +
    if (q.1, q.2 + 1) = p then c q.2 q.1 else 0)

def stackZ (z : ℕ → V → R) (p : V × ℕ) : R := z p.2 p.1

lemma stackW_symm {w : ℕ → V → V → R} (hw : ∀ j, Symm (w j)) (c : ℕ → V → R) : Symm (stackW w c) := by
  intro p q
  --> p q : V × ℕ  ⊢ stackW w c p q = stackW w c q p
  unfold stackW
  --> ⊢ (if p.2 = q.2 then w p.2 p.1 q.1 else 0) + ((if (p.1, p.2 + 1) = q then c p.2 p.1 else 0) + if (q.1, q.2 + 1) = p then c q.2 q.1 else 0) = (if q.2 = p.2 then w q.2 q.1 p.1 else 0) + ((if (q.1, q.2 + 1) = p then c q.2 q.1 else 0) + if (p.1, p.2 + 1) = q then c p.2 p.1 else 0)
  congr 1
  --> ⊢ (if p.2 = q.2 then w p.2 p.1 q.1 else 0) = if q.2 = p.2 then w q.2 q.1 p.1 else 0
  · by_cases h : p.2 = q.2
    --> h : p.2 = q.2
    · simp [h, hw _ p.1]
    --> h : ¬p.2 = q.2
    · simp [h, Ne.symm h]
  --> ⊢ ((if (p.1, p.2 + 1) = q then c p.2 p.1 else 0) + if (q.1, q.2 + 1) = p then c q.2 q.1 else 0) = (if (q.1, q.2 + 1) = p then c q.2 q.1 else 0) + if (p.1, p.2 + 1) = q then c p.2 p.1 else 0
  · exact add_comm _ _

/-- The diagonal matrix of product weights. -/
def prodDiag (a : V → R) : Matrix (Finset V) (Finset V) R := diagonal fun S => ∏ v ∈ S, a v

@[simp] lemma prodDiag_one : prodDiag (1 : V → R) = 1 := by simp [prodDiag]

variable [Fintype V]

/-- The transfer matrix of one layer. -/
noncomputable def layerM (z : V → R) (w : V → V → R) : Matrix (Finset V) (Finset V) R :=
  of fun S S' => if Disjoint S S' then Z z w (S ∪ S')ᶜ else 0

@[simp] lemma layerM_transpose (z : V → R) (w : V → V → R) : (layerM z w)ᵀ = layerM z w := by
  ext S S'
  --> S S' : Finset V  ⊢ (layerM z w)ᵀ S S' = layerM z w S S'
  simp only [layerM, transpose_apply, of_apply, disjoint_comm (a := S), union_comm S]

/-- Layers `0, …, n`, without `S` in the last and `S'` in the first. -/
def stackSet (n : ℕ) (S S' : Finset V) : Finset (V × ℕ) :=
  (univ ×ˢ range (n + 1)).filter fun p => ¬(p.2 = n ∧ p.1 ∈ S) ∧ ¬(p.2 = 0 ∧ p.1 ∈ S')

lemma mem_stackSet {n : ℕ} {S S' : Finset V} {p : V × ℕ} :
    p ∈ stackSet n S S' ↔ p.2 ≤ n ∧ ¬(p.2 = n ∧ p.1 ∈ S) ∧ ¬(p.2 = 0 ∧ p.1 ∈ S') := by
  simp only [stackSet, mem_filter, mem_product, mem_univ, mem_range, true_and, Nat.lt_succ_iff]

noncomputable def stackM (z : ℕ → V → R) (w : ℕ → V → V → R) (c : ℕ → V → R) :
    ℕ → Matrix (Finset V) (Finset V) R
  | 0 => layerM (z 0) (w 0)
  | n + 1 => layerM (z (n + 1)) (w (n + 1)) * prodDiag (c n) * stackM z w c n

theorem stackM_apply (z : ℕ → V → R) {w : ℕ → V → V → R} (hw : ∀ j, Symm (w j)) (c : ℕ → V → R)
    (n : ℕ) (S S' : Finset V) : stackM z w c n S S' =
      if n = 0 → Disjoint S S' then Z (stackZ z) (stackW w c) (stackSet n S S') else 0 := by
  have hs := stackW_symm hw c
  --> hs : Symm (stackW w c)
  have one (j : ℕ) (A : Finset V) :
      Z (stackZ z) (stackW w c) (A.map (.sectL V j)) = Z (z j) (w j) A := by
    rw [Z_map hs]; /-> ⊢ Z (fun v => stackZ z ((Function.Embedding.sectL V j) v)) (fun u v => stackW w c ((Function.Embedding.sectL V j) u) ((Function.Embedding.sectL V j) v)) A = Z (z j) (w j) A -/ simp [stackZ, stackW]
  induction n generalizing S with
  | zero =>
    --> ⊢ stackM z w c 0 S S' = if 0 = 0 → Disjoint S S' then Z (stackZ z) (stackW w c) (stackSet 0 S S') else 0
    have : stackSet 0 S S' = (S ∪ S')ᶜ.map (.sectL V 0) := by
      ext ⟨v, j⟩; simp [mem_stackSet]; /-> v : V;  j : ℕ  ⊢ j = 0 ∧ (j = 0 → v ∉ S) ∧ (j = 0 → v ∉ S') ↔ (v ∉ S ∧ v ∉ S') ∧ 0 = j -/ grind
    simp [this, one, stackM, layerM]
  | succ n ih =>
    --> ih : ∀ (S : Finset V), stackM z w c n S S' = if n = 0 → Disjoint S S' then Z (stackZ z) (stackW w c) (stackSet n S S') else 0
    --> ⊢ stackM z w c (n + 1) S S' = if n + 1 = 0 → Disjoint S S' then Z (stackZ z) (stackW w c) (stackSet (n + 1) S S') else 0
    have e1 : stackSet (n + 1) S S' = Sᶜ.map (.sectL V (n + 1)) ∪ stackSet n ∅ S' := by
      ext ⟨v, j⟩; simp [mem_stackSet]; /-> v : V;  j : ℕ  ⊢ j ≤ n + 1 ∧ (j = n + 1 → v ∉ S) ∧ (j = 0 → v ∉ S') ↔ v ∉ S ∧ n + 1 = j ∨ j ≤ n ∧ (j = 0 → v ∉ S') -/ grind
    have e2 (T : Finset V) : stackSet n ∅ S' \ T.map (.sectL V n) = stackSet n T S' := by
      ext ⟨v, j⟩; simp [mem_stackSet]; /-> v : V;  j : ℕ  ⊢ (j ≤ n ∧ (j = 0 → v ∉ S')) ∧ (v ∈ T → ¬n = j) ↔ j ≤ n ∧ (j = n → v ∉ T) ∧ (j = 0 → v ∉ S') -/ grind
    have e3 : Sᶜ.powerset = univ.filter (Disjoint S) := by
      ext T; /-> T : Finset V  ⊢ T ∈ Sᶜ.powerset ↔ T ∈ filter (Disjoint S) univ -/ simp [subset_compl_iff_disjoint_left]
    rw [if_pos (by simp), e1, Z_cut hs (.sectL V n) _ (c n) _ _ (by simp [mem_stackSet]), e3, sum_filter,
      stackM, mul_apply]
    --> ⊢ ∑ j, (layerM (z (n + 1)) (w (n + 1)) * prodDiag (c n)) S j * stackM z w c n j S' = ∑ a, if Disjoint S a then (∏ v ∈ a, if (Function.Embedding.sectL V n) v ∈ stackSet n ∅ S' then c n v else 0) * Z (stackZ z) (stackW w c) (stackSet n ∅ S' \ Finset.map (Function.Embedding.sectL V n) a) * Z (stackZ z) (stackW w c) (Finset.map (Function.Embedding.sectL V (n + 1)) (Sᶜ \ a)) else 0
    · refine sum_congr rfl fun T _ => ?_
      --> T : Finset V;  x✝ : T ∈ univ
      --> ⊢ … S T * stackM z w c n T S' = if Disjoint S T then (∏ v ∈ T, …) * Z (stackZ z) (stackW w c) (stackSet n ∅ S' \ Finset.map (Function.Embedding.sectL V n) T) * Z (stackZ z) (stackW w c) (Finset.map … (Sᶜ \ T)) else 0
      have e4 : (∀ v ∈ T, Function.Embedding.sectL V n v ∈ stackSet n ∅ S') ↔ (n = 0 → Disjoint T S') := by
        simp [mem_stackSet, disjoint_left]; /-> ⊢ (∀ v ∈ T, n = 0 → v ∉ S') ↔ n = 0 → ∀ ⦃a : V⦄, a ∈ T → a ∉ S' -/ grind
      rw [prodDiag, mul_diagonal, ih, e2, one, prod_ite_zero, layerM, of_apply, compl_union,
        ← sdiff_eq_inter_compl]
      --> ⊢ (((if Disjoint S T then Z (z (n + 1)) (w (n + 1)) (Sᶜ \ T) else 0) * ∏ v ∈ T, c n v) * if n = 0 → Disjoint T S' then Z (stackZ z) (stackW w c) (stackSet n T S') else 0) = if Disjoint S T then (if ∀ i ∈ T, (Function.Embedding.sectL V n) i ∈ stackSet n ∅ S' then ∏ i ∈ T, c n i else 0) * Z (stackZ z) (stackW w c) (stackSet n T S') * Z (z (n + 1)) (w (n + 1)) (Sᶜ \ T) else 0
      simp only [e4]
      --> ⊢ … = if Disjoint S T then (if n = 0 → Disjoint T S' then ∏ v ∈ T, c n v else 0) * … * Z (z (n + 1)) (w (n + 1)) (Sᶜ \ T) else 0
      split_ifs <;> ring
    --> ⊢ ∀ v ∈ Sᶜ, ∀ x ∈ stackSet n ∅ S', stackW w c ((Function.Embedding.sectL V (n + 1)) v) x = if (Function.Embedding.sectL V n) v = x then c n v else 0
    · rintro v - ⟨u, j⟩ h
      --> v u : V;  j : ℕ;  h : (u, j) ∈ stackSet n ∅ S'
      --> ⊢ stackW w c … (u, j) = if (Function.Embedding.sectL V n) v = (u, j) then c n v else 0
      have : j ≤ n := (mem_stackSet.1 h).1
      simp only [stackW, Function.Embedding.sectL_apply, Prod.mk.injEq]
      --> ⊢ (if n + 1 = j then w (n + 1) v u else 0) + ((if v = u ∧ n + 1 + 1 = j then c (n + 1) v else 0) + if u = v ∧ j + 1 = n + 1 then c j u else 0) = if v = u ∧ n = j then c n v else 0
      grind

end Gap

end

section -- Peps.Plain




/-! One layer of the monomer-dimer model as a honeycomb network. -/

namespace Peps
open Finset Matrix Hex MD Gap

variable {V : Type*} [DecidableEq V]

lemma Z_complete (A : Finset V) (h : #A ≤ 3) : 2 * Z (fun _ => (0 : ℝ)) (fun _ _ => 1) A = 1 + (-1) ^ #A := by
  induction A using MD.induction with
  --> h : #∅ ≤ 3  ⊢ 2 * Z (fun x => 0) (fun x x_1 => 1) ∅ = 1 + (-1) ^ #∅
  | empty => norm_num
  | step v S hv _ ih =>
    --> v : V;  S : Finset V;  hv : v ∉ S
    --> a✝ : #S ≤ 3 → 2 * Z (fun x => 0) (fun x x_1 => 1) S = 1 + (-1) ^ #S
    --> ih : ∀ u ∈ S, #(S.erase u) ≤ 3 → 2 * Z (fun x => 0) (fun x x_1 => 1) (S.erase u) = 1 + (-1) ^ #(S.erase u)
    --> h : #(insert v S) ≤ 3  ⊢ 2 * Z (fun x => 0) (fun x x_1 => 1) (insert v S) = 1 + (-1) ^ #(insert v S)
    rw [card_insert_of_notMem hv] at h ⊢
    --> h : #S + 1 ≤ 3  ⊢ 2 * Z (fun x => 0) (fun x x_1 => 1) (insert v S) = 1 + (-1) ^ (#S + 1)
    simp only [Z_insert (w := fun _ _ => (1 : ℝ)) (fun _ _ => rfl) hv, zero_mul, zero_add, one_mul, mul_sum]
    --> ⊢ ∑ i ∈ S, 2 * Z (fun x => 0) (fun x x_1 => 1) (S.erase i) = 1 + (-1) ^ (#S + 1)
    rw [sum_congr rfl fun u hu => (ih u hu (card_erase_le.trans (by omega))).trans (by rw [card_erase_of_mem hu]),
      sum_const]
    --> ⊢ #S • (1 + (-1) ^ (#S - 1)) = 1 + (-1) ^ (#S + 1)
    generalize #S = n at h
    --> n : ℕ;  h : n + 1 ≤ 3  ⊢ n • (1 + (-1) ^ (n - 1)) = 1 + (-1) ^ (n + 1)
    obtain rfl | rfl | rfl : n = 0 ∨ n = 1 ∨ n = 2 := by omega
    --> ⊢ 0 • (1 + (-1) ^ (0 - 1)) = 1 + (-1) ^ (0 + 1)
    all_goals norm_num

/-- The indicator function of at most three points. -/
structure Clique (I : V → ℝ) : Prop where
  ex : ∃ a b c, ∀ v, I v ≠ 0 → v = a ∨ v = b ∨ v = c

/-- The edges of a triangle are generated by a random sign. -/
lemma Clique.Z_add {I : V → ℝ} (hI : Clique I) (z : V → ℝ) {w : V → V → ℝ} (hw : Symm w) (S : Finset V) :
    Z (-I + z) w S + Z (I + z) w S = 2 * Z z ((fun u v => I u * I v) + w) S := by
  have e (y : V → ℝ) := MD.Z_add (z₁ := y) (z₂ := z) Symm.zero hw S
  --> e : ∀ (y : V → ℝ), Z (y + z) (0 + w) S = ∑ A ∈ S.powerset, Z y 0 A * Z z w (S \ A)
  have e2 := MD.Z_add (z₁ := 0) (z₂ := z) (w₁ := fun u v => I u * I v) (fun _ _ => mul_comm _ _) hw S
  --> e2 : Z (0 + z) ((fun u v => I u * I v) + w) S = ∑ A ∈ S.powerset, Z 0 (fun u v => I u * I v) A * Z z w (S \ A)
  simp only [zero_add, Z_eq_prod (w := (0 : V → V → ℝ)) Symm.zero fun _ _ _ _ _ => rfl] at e e2
  --> e : ∀ (y : V → ℝ), Z (y + z) w S = ∑ x ∈ S.powerset, (∏ v ∈ x, y v) * Z z w (S \ x)
  --> e2 : Z z ((fun u v => I u * I v) + w) S = ∑ A ∈ S.powerset, Z 0 (fun u v => I u * I v) A * Z z w (S \ A)
  rw [e, e, e2, ← sum_add_distrib, mul_sum]
  --> ⊢ ∑ x ∈ S.powerset, ((∏ v ∈ x, (-I) v) * Z z w (S \ x) + (∏ v ∈ x, I v) * Z z w (S \ x)) = ∑ i ∈ S.powerset, 2 * (Z 0 (fun u v => I u * I v) i * Z z w (S \ i))
  refine sum_congr rfl fun A _ => ?_
  --> A : Finset V;  x✝ : A ∈ S.powerset
  --> ⊢ (∏ v ∈ A, (-I) v) * Z z w (S \ A) + (∏ v ∈ A, I v) * Z z w (S \ A) = 2 * (Z 0 (fun u v => I u * I v) A * Z z w (S \ A))
  have e3 := Z_scale (z := fun _ => 0) (w := fun _ _ => 1) (fun _ _ => rfl) I A
  --> e3 : Z (fun v => I v * 0) (fun u v => I u * I v * 1) A = (∏ v ∈ A, I v) * Z (fun x => 0) (fun x x_1 => 1) A
  simp only [mul_zero, mul_one] at e3
  --> e3 : Z (fun v => 0) (fun u v => I u * I v) A = (∏ v ∈ A, I v) * Z (fun x => 0) (fun x x_1 => 1) A
  rw [Pi.zero_def, e3, Pi.neg_def, prod_neg]
  --> ⊢ ((-1) ^ #A * ∏ x ∈ A, I x) * Z z w (S \ A) + (∏ v ∈ A, I v) * Z z w (S \ A) = 2 * ((∏ v ∈ A, I v) * Z (fun x => 0) (fun x x_1 => 1) A * Z z w (S \ A))
  by_cases h0 : ∏ v ∈ A, I v = 0
  --> h0 : ∏ v ∈ A, I v = 0
  · simp [h0]
  --> h0 : ¬∏ v ∈ A, I v = 0
  obtain ⟨a, b, c, h⟩ := hI
  --> a b c : V;  h : ∀ (v : V), I v ≠ 0 → v = a ∨ v = b ∨ v = c
  have := Z_complete A ((card_le_card fun v hv => by simpa using h v (prod_ne_zero_iff.1 h0 v hv)).trans
    (card_le_three (a := a) (b := b) (c := c)))
  --> this : 2 * Z (fun x => 0) (fun x x_1 => 1) A = 1 + (-1) ^ #A
  linear_combination -((∏ v ∈ A, I v) * Z z w (S \ A)) * this

lemma sum_signs {I : V → V → ℝ} (hI : ∀ t, Clique (I t)) (T S : Finset V) (z : V → ℝ) :
    ∑ R ∈ T.powerset, ∏ v ∈ S, (z v + (2 * ∑ t ∈ R, I t v - ∑ t ∈ T, I t v)) =
      2 ^ #T * Z z (fun u v => ∑ t ∈ T, I t u * I t v) S := by
  induction T using Finset.induction generalizing z with
  --> ⊢ ∑ R ∈ ∅.powerset, ∏ v ∈ S, (z v + (2 * ∑ t ∈ R, I t v - ∑ t ∈ ∅, I t v)) = 2 ^ #∅ * Z z (fun u v => ∑ t ∈ ∅, I t u * I t v) S
  | empty => simpa using (Z_eq_prod (fun _ _ => rfl) fun _ _ _ _ _ => rfl).symm
  | insert t T ht ih =>
    --> t : V;  ht : t ∉ T
    --> ih : ∀ (z : V → ℝ), ∑ R ∈ T.powerset, ∏ v ∈ S, (z v + (2 * ∑ t ∈ R, I t v - ∑ t ∈ T, I t v)) = 2 ^ #T * Z z (fun u v => ∑ t ∈ T, I t u * I t v) S
    --> ⊢ ∑ R ∈ (insert t T).powerset, ∏ v ∈ S, (z v + (2 * ∑ t ∈ R, I t v - ∑ t ∈ insert t T, I t v)) = 2 ^ #(insert t T) * Z z (fun u v => ∑ t ∈ insert t T, I t u * I t v) S
    have := (hI t).Z_add z (w := fun u v => ∑ t ∈ T, I t u * I t v) (fun _ _ => by simp only [mul_comm]) S
    --> this : Z (-I t + z) (fun u v => ∑ t ∈ T, I t u * I t v) S + Z (I t + z) (fun u v => ∑ t ∈ T, I t u * I t v) S = 2 * Z z ((fun u v => I t u * I t v) + fun u v => ∑ t ∈ T, I t u * I t v) S
    simp only [sum_powerset_insert ht, sum_insert ht, card_insert_of_notMem ht, pow_succ, mul_assoc]
    --> ⊢ ∑ t_1 ∈ T.powerset, ∏ x ∈ S, (z x + (2 * ∑ t ∈ t_1, I t x - (I t x + ∑ t ∈ T, I t x))) + ∑ t_1 ∈ T.powerset, ∏ x ∈ S, (z x + (2 * ∑ t ∈ insert t t_1, I t x - (I t x + ∑ t ∈ T, I t x))) = 2 ^ #T * (2 * Z z (fun u v => I t u * I t v + ∑ t ∈ T, I t u * I t v) S)
    refine Eq.trans ?_ (congrArg _ this)
    --> ⊢ … = 2 ^ #T * (Z (-I t + z) (fun u v => ∑ t ∈ T, I t u * I t v) S + Z (I t + z) (fun u v => ∑ t ∈ T, I t u * I t v) S)
    rw [mul_add, ← ih, ← ih]
    --> ⊢ … = ∑ R ∈ T.powerset, ∏ v ∈ S, ((-I t + z) v + (2 * ∑ t ∈ R, I t v - ∑ t ∈ T, I t v)) + ∑ R ∈ T.powerset, ∏ v ∈ S, ((I t + z) v + (2 * ∑ t ∈ R, I t v - ∑ t ∈ T, I t v))
    congr 1 <;> refine sum_congr rfl fun R hR => prod_congr rfl fun v _ => ?_
    --> R : Finset V;  hR : R ∈ T.powerset;  v : V;  x✝ : v ∈ S
    --> ⊢ z v + (2 * ∑ t ∈ R, I t v - (I t v + ∑ t ∈ T, I t v)) = (-I t + z) v + (2 * ∑ t ∈ R, I t v - ∑ t ∈ T, I t v)
    · simp only [Pi.add_apply, Pi.neg_apply]; /-> ⊢ z v + (2 * ∑ t ∈ R, I t v - (I t v + ∑ t ∈ T, I t v)) = -I t v + z v + (2 * ∑ t ∈ R, I t v - ∑ t ∈ T, I t v) -/ ring
    --> R : Finset V;  hR : R ∈ T.powerset;  v : V;  x✝ : v ∈ S
    --> ⊢ z v + (2 * ∑ t ∈ insert t R, I t v - (I t v + ∑ t ∈ T, I t v)) = (I t + z) v + …
    · rw [sum_insert fun h => ht (mem_powerset.1 hR h), Pi.add_apply]; /-> ⊢ z v + (2 * (I t v + ∑ x ∈ R, I x v) - (I t v + ∑ t ∈ T, I t v)) = I t v + z v + … -/ ring

/-- `u`, `v` are the vertical dimers; a leg is 1 if the site is covered by an edge of that triangle. -/
def plainS (u v : Fin 2) : Ten (Fin 2) (Fin 2) (Fin 2) :=
  fun a b c => if u.1 + v + (a + b + c) ≤ 1 then 1 else 0

def plainT : Ten (Fin 2) (Fin 2) (Fin 2) := fun a b c => if (a.1 + b + c) % 2 = 0 then 1 else 0

variable [Fintype V]

def bits : Finset V ≃ (V → Fin 2) where
  toFun S v := if v ∈ S then 1 else 0
  invFun u := {v | u v = 1}
  left_inv S := by simp
  right_inv u := by ext v; simp only [mem_filter_univ]; generalize u v = a; revert a; /-> v : V  ⊢ ∀ (a : Fin 2), ↑(if a = 1 then 1 else 0) = ↑a -/ decide

variable [AddCommGroup V] (g h : V)

def inc (t v : V) : ℝ := (if v - g = t then 1 else 0) + (if v = t then 1 else 0) + if v + h = t then 1 else 0

lemma Z_inc (S : Finset V) :
    Z (fun _ => 1) (fun u v => ∑ t, inc g h t u * inc g h t v) S = Z (fun _ => 1) (triAdj g h) S := by
  refine Z_congr (fun _ _ => by simp only [mul_comm]) (triAdj_symm g h) (fun _ _ => rfl) fun u _ v _ e => ?_
  --> u : V;  x✝¹ : u ∈ S;  v : V;  x✝ : v ∈ S;  e : u ≠ v
  --> ⊢ ∑ t, inc g h t u * inc g h t v = triAdj g h u v
  simp only [inc, add_mul, boole_mul, sum_add_distrib, sum_ite_eq, mem_univ, if_true, triAdj_eq]
  simp only [sub_left_inj, add_left_inj, if_neg e.symm]
  --> ⊢ ((0 + if v = u - g then 1 else 0) + if v + h = u - g then 1 else 0) + ((if v - g = u then 1 else 0) + 0 + if v + h = u then 1 else 0) + (((if v - g = u + h then 1 else 0) + if v = u + h then 1 else 0) + 0) = (if u + g = v then 1 else 0) + ((if u + h = v then 1 else 0) + ((if u + (g + h) = v then 1 else 0) + ((if u = v + g then 1 else 0) + ((if u = v + h then 1 else 0) + if u = v + (g + h) then 1 else 0))))
  simp only [eq_sub_iff_add_eq, sub_eq_iff_eq_add, add_assoc, add_comm h g, eq_comm (a := v), eq_comm (a := u)]
  ring

theorem net_plain (S S' : Finset V) :
    net g h (fun v => plainS (bits S v) (bits S' v)) (fun _ => plainT) = layerM (fun _ => 1) (triAdj g h) S S' := by
  let f (s a : Fin 2) : ℝ := (2 * s.1 - 1) ^ a.1
  have e1 : plainT = fun a b c => 2⁻¹ * ∑ s, f s a * f s b * f s c := by
    ext a b c
    --> a b c : Fin 2  ⊢ plainT a b c = 2⁻¹ * ∑ s, f s a * f s b * f s c
    revert a b c
    --> ⊢ ∀ (a b c : Fin 2), plainT a b c = 2⁻¹ * ∑ s, f s a * f s b * f s c
    norm_num [plainT, f]
  have e2 := net_mul g h 1 2⁻¹ (fun v => plainS (bits S v) (bits S' v)) fun _ a b c => ∑ s, f s a * f s b * f s c
  --> e2 : (net g h (fun v a b c => 1 * plainS (bits S v) (bits S' v) a b c) fun v a b c => 2⁻¹ * ∑ s, f s a * f s b * f s c) = (1 * 2⁻¹) ^ Fintype.card V * net g h (fun v => plainS (bits S v) (bits S' v)) fun x a b c => ∑ s, f s a * f s b * f s c
  simp only [one_mul] at e2
  --> e2 : (net g h (fun v a b c => plainS (bits S v) (bits S' v) a b c) …) = 2⁻¹ ^ Fintype.card V * …
  have e3 (R : Finset V) (v) : ∑ y, at3 (plainS (bits S v) (bits S' v)) y *
      (f (bits R (v - g)) y.1 * f (bits R v) y.2.1 * f (bits R (v + h)) y.2.2) =
      (if v ∈ S → v ∉ S' then 1 else 0) *
        if v ∈ (S ∪ S')ᶜ then 1 + (2 * ∑ t ∈ R, inc g h t v - ∑ t, inc g h t v) else 1 := by
    have (v : V) : (if v ∈ R then 1 else 0 : ℝ) = (bits R v).1 := by by_cases e : v ∈ R <;> simp [bits, e]
    simp only [inc, sum_add_distrib, sum_ite_eq, this]
    --> ⊢ … = (if v ∈ S → v ∉ S' then 1 else 0) * if v ∈ (S ∪ S')ᶜ then 1 + (2 * (↑↑(bits R (v - g)) + ↑↑(bits R v) + ↑↑(bits R (v + h))) - (((if v - g ∈ univ then 1 else 0) + if v ∈ univ then 1 else 0) + if v + h ∈ univ then 1 else 0)) else 1
    generalize bits R = s
    --> s : V → Fin 2
    --> ⊢ ∑ y, … * (f (s (v - g)) y.1 * f (s v) y.2.1 * f (s (v + h)) y.2.2) = (if v ∈ S → v ∉ S' then 1 else 0) * if v ∈ (S ∪ S')ᶜ then 1 + (2 * (↑↑(s (v - g)) + ↑↑(s v) + ↑↑(s (v + h))) - …) else 1
    by_cases h1 : v ∈ S <;> by_cases h2 : v ∈ S' <;>
      simp [Fintype.sum_prod_type, at3, plainS, bits, h1, h2, f, -sum_boole]
    --> h1 : v ∉ S;  h2 : v ∉ S'
    --> ⊢ 2 * ↑↑(s (v + h)) + (2 * ↑↑(s v) - 1) + (2 * ↑↑(s (v - g)) - 1) = 1 + (… - (1 + 1 + 1))
    ring
  rw [e1, e2, net_sum_right g h _ fun _ s a b c => f s a * f s b * f s c, ← bits.sum_comp]
  --> ⊢ (2⁻¹ ^ Fintype.card V * ∑ i, net g h … fun v a b c => f (bits i v) a * f (bits i v) b * f (bits i v) c) = …
  simp only [net_rank_one g h _ fun v => f (bits _ v), e3, prod_mul_distrib, Fintype.prod_boole,
    Fintype.prod_ite_mem, ← mul_sum, ← disjoint_left]
  --> ⊢ 2⁻¹ ^ Fintype.card V * ((if Disjoint S S' then 1 else 0) * ∑ i, ∏ i_1 ∈ (S ∪ S')ᶜ, (1 + (2 * ∑ t ∈ i, inc g h t i_1 - ∑ t, inc g h t i_1))) = …
  rw [← powerset_univ, sum_signs, Z_inc]
  --> ⊢ 2⁻¹ ^ Fintype.card V * ((if Disjoint S S' then 1 else 0) * (2 ^ #univ * Z (fun x => 1) (triAdj g h) (S ∪ S')ᶜ)) = …
  · simp [layerM]
  --> ⊢ ∀ (t : V), Clique (inc g h t)
  · refine fun t => ⟨t + g, t, t - h, fun v => ?_⟩
    --> t v : V  ⊢ inc g h t v ≠ 0 → v = t + g ∨ v = t ∨ v = t - h
    rw [← sub_eq_iff_eq_add, eq_sub_iff_add_eq]
    --> ⊢ inc g h t v ≠ 0 → v - g = t ∨ v = t ∨ v + h = t
    contrapose!
    --> ⊢ v - g ≠ t ∧ v ≠ t ∧ v + h ≠ t → inc g h t v = 0
    simp +contextual [inc]

end Peps

end

section -- Peps.Trial


/-! Trial states for the transfer matrix in the z direction, and their moments. -/

namespace Peps
open Finset Matrix Hex MD Gap
set_option backward.isDefEq.respectTransparency false

abbrev State := ∀ (L N : ℕ) [NeZero L] [NeZero N], Finset (ZMod N × ZMod L) → ℝ

def adj (L N : ℕ) : ZMod N × ZMod L → ZMod N × ZMod L → ℝ := triAdj (1, 0) (0, 1)

variable {P Q : Type*} [Fintype P] [Fintype Q] (L N : ℕ) [NeZero L] [NeZero N]

noncomputable abbrev Tz := layerM (fun _ => 1) (adj L N)

def amp (S : Fin 2 → Ten P P P) (T : Ten P P P) : State :=
  fun _ _ _ _ X => net (1, 0) (0, 1) (fun v => S (bits X v)) fun _ => T

/-- Two site tensors joined by a vertical bond. -/
def glue (S : Fin 2 → Ten P P P) (S' : Fin 2 → Ten Q Q Q) : Ten (P × Q) (P × Q) (P × Q) :=
  fun a b c => ∑ u, kron (S u) (S' u) a b c

variable (S : Fin 2 → Ten P P P) (S' : Fin 2 → Ten Q Q Q) (T A B : Ten P P P) (T' : Ten Q Q Q)

lemma amp_pull (e : Q ≃ P) : amp (fun u => pull e (S u)) (pull e T) L N = amp S T L N :=
  funext fun _ => net_pull ..

lemma amp_layer : amp (fun u => glue S (plainS u)) (kron T plainT) L N = Tz L N *ᵥ amp S T L N := by
  ext X
  --> X : Finset (ZMod N × ZMod L)
  --> ⊢ amp (fun u => glue S (plainS u)) (kron T plainT) L N X = (Tz L N *ᵥ amp S T L N) X
  refine (net_sum_left ..).trans (Fintype.sum_equiv bits _ _ fun Y => ?_).symm
  --> Y : Finset (ZMod N × ZMod L)
  --> ⊢ (fun j => Tz L N X j) Y * amp S T L N Y = net (1, 0) (0, 1) (fun v => kron (S (bits Y v)) (plainS (bits X v) (bits Y v))) fun x => kron T plainT
  rw [net_kron, net_plain]
  --> ⊢ … = (net (1, 0) (0, 1) (fun v => S (bits Y v)) fun x => T) * layerM (fun x => 1) (triAdj (1, 0) (0, 1)) X Y
  exact mul_comm _ _

variable [DecidableEq P] [DecidableEq Q]

lemma torusZ_glue : torusZ L N (glue S S') (kron T T') = amp S T L N ⬝ᵥ amp S' T' L N := by
  rw [torusZ_eq_net]
  --> ⊢ (net (1, 0) (0, 1) (fun x => glue S S') fun x => kron T T') = amp S T L N ⬝ᵥ amp S' T' L N
  exact (net_sum_left ..).trans (Fintype.sum_equiv bits _ _ fun Y => (net_kron ..).symm).symm

lemma torusZ_pull (e : Q ≃ P) : torusZ L N (pull e A) (pull e B) = torusZ L N A B := by
  rw [torusZ_eq_net, torusZ_eq_net, net_pull]

/-- The network of `A` and `B` is `⟨ψ|Tzⁿ|ψ⟩`, up to a factor `exp c` per cell. -/
def IsSlab (ψ : State) (n : ℕ) (c : ℝ) (A B : Ten P P P) : Prop := ∀ (L N : ℕ) [NeZero L] [NeZero N],
  ψ L N ⬝ᵥ (Tz L N ^ n) *ᵥ ψ L N = Real.exp (L * N * c) * torusZ L N A B

variable {A B} in
lemma IsSlab.gauge {ψ : State} {n : ℕ} (h : IsSlab ψ n 0 A B) (G H : Q → P → ℝ)
    (e : ∀ i j, ∑ a, G a i * H a j = if i = j then 1 else 0) {s t : ℝ} (hs : 0 < s * t) :
    IsSlab ψ n (-Real.log (s * t)) (fun a b c => s * legs G A a b c) fun a b c => t * legs H B a b c := by
  intro L N _ _
  --> L N : ℕ
  --> ⊢ ψ L N ⬝ᵥ Tz L N ^ n *ᵥ ψ L N = Real.exp (↑L * ↑N * -Real.log (s * t)) * torusZ L N (fun a b c => s * legs G A a b c) fun a b c => t * legs H B a b c
  rw [h, torusZ_eq_net, torusZ_eq_net, net_mul _ _ s t (fun _ => legs G A) fun _ => legs H B, net_legs _ _ G H e,
    ← mul_assoc, ← Real.exp_log (pow_pos hs _), ← Real.exp_add]
  --> ⊢ (Real.exp (↑L * ↑N * 0) * net (1, 0) (0, 1) (fun x => A) fun x => B) = Real.exp (↑L * ↑N * -Real.log (s * t) + Real.log ((s * t) ^ Fintype.card (ZMod N × ZMod L))) * net (1, 0) (0, 1) (fun x => A) fun x => B
  congr 2
  --> ⊢ ↑L * ↑N * 0 = ↑L * ↑N * -Real.log (s * t) + Real.log ((s * t) ^ Fintype.card (ZMod N × ZMod L))
  simp [mul_comm N]

end Peps

end

section -- Mix.Merge


/-! Merging the leg states that the site tensor cannot tell apart. -/

namespace Peps
open Finset Matrix Hex
set_option backward.isDefEq.respectTransparency false

variable {V P Q : Type*} [AddCommGroup V] [Fintype V] [DecidableEq V] [Fintype P] [Fintype Q] (g h : V)

lemma net_merge (M : P → Q → ℝ) {A : V → Ten P P P} {A' : V → Ten Q Q Q} {B B'} (hB : ∀ a b c, B a b c = legs M B' a b c)
    (hA : ∀ v a b c, legs (flip M) (A v) a b c = A' v a b c) : net g h A (fun _ => B) = net g h A' fun _ => B' := by
  rw [funext₃ hB, show A' = fun v => legs (flip M) (A v) from .symm (funext fun v => funext₃ (hA v))]
  --> ⊢ (net g h A fun x => legs M B') = net g h (fun v => legs (flip M) (A v)) fun x => B'
  simp only [net, at3_legs, Fintype.prod_sum, prod_mul_distrib, sum_mul, mul_sum]
  --> ⊢ ∑ x, ∑ i, (∏ v, at3 (A v) ((twist g h) x v)) * ((∏ x_1, cube3 M (x x_1) (i x_1)) * ∏ x, at3 B' (i x)) = ∑ x, ∑ i, ((∏ x_1, cube3 (flip M) ((twist g h) x x_1) (i x_1)) * ∏ x, at3 (A x) (i x)) * ∏ x_1, at3 B' (x x_1)
  refine sum_comm.trans (sum_congr rfl fun x _ => Fintype.sum_equiv (twist g h) _ _ fun y => ?_)
  --> x : V → Q × Q × Q;  x✝ : x ∈ univ;  y : V → P × P × P
  --> ⊢ (∏ v, at3 (A v) ((twist g h) y v)) * ((∏ x_1, cube3 M (y x_1) (x x_1)) * ∏ x_1, at3 B' (x x_1)) = ((∏ x_1, cube3 (flip M) ((twist g h) x x_1) ((twist g h) y x_1)) * ∏ x, at3 (A x) ((twist g h) y x)) * ∏ x_1, at3 B' (x x_1)
  rw [mul_assoc, mul_left_comm]
  --> ⊢ (∏ x_1, cube3 M (y x_1) (x x_1)) * ((∏ v, at3 (A v) ((twist g h) y v)) * ∏ x_1, at3 B' (x x_1)) = … * ((∏ x, at3 (A x) ((twist g h) y x)) * ∏ x_1, at3 B' (x x_1))
  exact congrArg (· * _) (prod_shift g h (fun v => M (y v).1 (x v).1) (fun v => M (y v).2.1 (x v).2.1) _).symm

def cut (d : ℕ) (f : ℕ → ℕ → ℕ → ℝ) : Ten (Fin d) (Fin d) (Fin d) := fun a => of fun b c => f a b c

def sel (d e : ℕ) (f : ℕ → ℕ) (a : Fin d) (i : Fin e) : ℝ := if f i = a then 1 else 0

variable {d e : ℕ} (f : ℕ → ℕ) (A : ℕ → ℕ → ℕ → ℝ)

lemma legs_sel (a b c) : legs (sel d e f) (cut e A) a b c =
    ∑ i ∈ range e, if f i = a then ∑ j ∈ range e, if f j = b then ∑ k ∈ range e, if f k = c then A i j k else 0 else 0 else 0 := by
  simp only [legs, sel, boole_mul, sum_range]; /-> ⊢ (∑ x, if f ↑x = ↑a then ∑ x_1, if f ↑x_1 = ↑b then ∑ x_2, if f ↑x_2 = ↑c then cut e A x x_1 x_2 else 0 else 0 else 0) = ∑ i, if f ↑i = ↑a then ∑ i_1, if f ↑i_1 = ↑b then ∑ i_2, if f ↑i_2 = ↑c then A ↑i ↑i_1 ↑i_2 else 0 else 0 else 0 -/ rfl

lemma legs_flip_sel (a b c) : legs (flip (sel d e f)) (cut d A) a b c =
    if max (f a) (max (f b) (f c)) < d then A (f a) (f b) (f c) else 0 := by
  have (i : Fin e) (F : ℕ → ℝ) : (if f i < d then F (f i) else 0) = ∑ a, sel d e f a i * F a := by
    simp [sel, ← sum_range fun a => if f i = a then F a else 0]
  simp only [max_lt_iff, ite_and]
  --> ⊢ … = if f ↑a < d then if f ↑b < d then if f ↑c < d then A (f ↑a) (f ↑b) (f ↑c) else 0 else 0 else 0
  rw [this c, this b fun j => ∑ k, sel d e f k c * A (f a) j k]
  --> ⊢ … = if f ↑a < d then ∑ a_1, sel d e f a_1 b * ∑ k, sel d e f k c * A (f ↑a) ↑a_1 ↑k else 0
  exact (this a fun i => ∑ j, sel d e f j b * ∑ k, sel d e f k c * A i j k).symm

end Peps

end

section -- Mix.Build




/-! The networks that numerics.py builds are the inner products of the halves. -/

namespace Peps
open Finset Matrix Hex Numerics1 Mix.Slab
set_option backward.isDefEq.respectTransparency false

noncomputable def half (h : ℕ) : State := amp (fun u => cut (pepsD h) (pepsIn h u)) (cut _ (pepsIn h 2))

variable {n j e d : ℕ}

lemma orth_eq (hj : j < pepsSub n) (t a) : pepsOrth n (2 * j + 1) t a = pepsGram n j t a - ∑ i ∈ range j,
    (∑ b ∈ range (pepsSub n), pepsGram n j 1 b * pepsOrth n (2 * i + 1) 1 b) * pepsNorm n i * pepsOrth n (2 * i + 1) t a := by
  rw [pepsOrth, show (2 * j + 1) / 2 = j by omega, if_pos hj, if_pos (by omega)]
  --> ⊢ pepsGram n j t a - ∑ i ∈ range j, (fun q u b => if q < 2 * j + 1 then pepsOrth n q u b else 0) (2 * j + 1 - 1) 0 i * (fun q u b => if q < 2 * j + 1 then pepsOrth n q u b else 0) (2 * i + 1) t a = …
  refine congrArg _ (sum_congr rfl fun i hi => ?_)
  --> i : ℕ;  hi : i ∈ range j
  --> ⊢ (fun q u b => if q < 2 * j + 1 then pepsOrth n q u b else 0) (2 * j + 1 - 1) 0 i * (fun q u b => if q < 2 * j + 1 then pepsOrth n q u b else 0) (2 * i + 1) t a = (∑ b ∈ range (pepsSub n), pepsGram n j 1 b * pepsOrth n (2 * i + 1) 1 b) * pepsNorm n i * pepsOrth n (2 * i + 1) t a
  rw [mem_range] at hi
  --> hi : i < j
  simp [pepsOrth.eq_def n (2 * j), hi, hj, show 2 * i + 1 < 2 * j by omega, pepsNorm, div_eq_mul_inv]

lemma orth_mul (hj : j < pepsSub n) (i) : ∑ a ∈ range (pepsSub n), pepsG n a i * pepsOrth n (2 * j + 1) 0 a = pepsOrth n (2 * j + 1) 1 i := by
  induction j using Nat.strong_induction_on with | _ j ih
  --> ih : ∀ m < j, m < pepsSub n → ∑ a ∈ range (pepsSub n), pepsG n a i * pepsOrth n (2 * m + 1) 0 a = pepsOrth n (2 * m + 1) 1 i
  simp only [orth_eq hj, mul_sub, sum_sub_distrib, mul_sum, mul_left_comm (pepsG _ _ _)]
  --> ⊢ ∑ x ∈ range (pepsSub n), pepsG n x i * pepsGram n j 0 x - ∑ x ∈ range (pepsSub n), ∑ x_1 ∈ range j, (∑ b ∈ range (pepsSub n), pepsGram n j 1 b * pepsOrth n (2 * x_1 + 1) 1 b) * pepsNorm n x_1 * (pepsG n x i * pepsOrth n (2 * x_1 + 1) 0 x) = pepsGram n j 1 i - ∑ i_1 ∈ range j, (∑ b ∈ range (pepsSub n), pepsGram n j 1 b * pepsOrth n (2 * i_1 + 1) 1 b) * pepsNorm n i_1 * pepsOrth n (2 * i_1 + 1) 1 i
  refine congrArg₂ _ rfl (sum_comm.trans (sum_congr rfl fun k hk => ?_))
  --> k : ℕ;  hk : k ∈ range j
  --> ⊢ ∑ x ∈ range (pepsSub n), (∑ b ∈ range (pepsSub n), pepsGram n j 1 b * pepsOrth n (2 * k + 1) 1 b) * pepsNorm n k * (pepsG n x i * pepsOrth n (2 * k + 1) 0 x) = (∑ b ∈ range (pepsSub n), pepsGram n j 1 b * pepsOrth n (2 * k + 1) 1 b) * pepsNorm n k * pepsOrth n (2 * k + 1) 1 i
  rw [← mul_sum, ih k (mem_range.1 hk) ((mem_range.1 hk).trans hj)]

lemma merged_tri (h : hxDim n ≠ pepsDim n) {s} (hs : s ≠ 0) : cut d (pepsMerged n s) = legs (sel _ _ (pepsTo n)) (cut (pepsDim n) (pepsRaw n 1)) := by
  ext
  --> x✝ i✝ j✝ : Fin d
  --> ⊢ cut d (pepsMerged n s) x✝ i✝ j✝ = legs (sel d (pepsDim n) (pepsTo n)) (cut (pepsDim n) (pepsRaw n 1)) x✝ i✝ j✝
  rw [legs_sel]
  --> ⊢ cut d (pepsMerged n s) x✝ i✝ j✝ = ∑ i ∈ range (pepsDim n), if pepsTo n i = ↑x✝ then ∑ j ∈ range (pepsDim n), if pepsTo n j = ↑i✝ then ∑ k ∈ range (pepsDim n), if pepsTo n k = ↑j✝ then pepsRaw n 1 i j k else 0 else 0 else 0
  exact (if_neg h).trans (if_neg hs)

noncomputable def shear (n s : ℕ) (a i : Fin d) : ℝ :=
  (if i = a then 1 else 0) + if s = 0 then if i.1 = 0 then -pepsShear n a else 0 else if a.1 = 0 then pepsShear n i else 0

lemma shear_sum (n s) (a : Fin d) (F : ℕ → ℝ) :
    F a + (if s = 0 then -pepsShear n a * F 0 else if a.1 = 0 then ∑ j ∈ range d, pepsShear n j * F j else 0) = ∑ i, shear n s a i * F i := by
  have := a.neZero
  --> this : NeZero d
  simp only [shear, add_mul, sum_add_distrib, sum_range]
  --> ⊢ (F ↑a + if s = 0 then -pepsShear n ↑a * F 0 else if ↑a = 0 then ∑ i, pepsShear n ↑i * F ↑i else 0) = ∑ x, (if x = a then 1 else 0) * F ↑x + ∑ x, (if s = 0 then if ↑x = 0 then -pepsShear n ↑a else 0 else if ↑a = 0 then pepsShear n ↑x else 0) * F ↑x
  split_ifs <;> simp

lemma sum_split {p q : ℕ} (h : d = p * q) {f g F G : ℕ → ℝ} {H : Fin d → ℝ} (e : ∀ a : Fin d, F (a / q) * G (a % q) = H a) :
    (∑ i ∈ range p, f i * F i) * ∑ j ∈ range q, g j * G j = ∑ a : Fin d, f (a / q) * g (a % q) * H a := by
  subst h
  --> H : Fin (p * q) → ℝ;  e : ∀ (a : Fin (p * q)), F (↑a / q) * G (↑a % q) = H a
  rw [sum_range, sum_range, sum_mul_sum, ← Fintype.sum_prod_type', ← finProdFinEquiv.symm.sum_comp]
  --> ⊢ ∑ i, f ↑(finProdFinEquiv.symm i).1 * F ↑(finProdFinEquiv.symm i).1 * (g ↑(finProdFinEquiv.symm i).2 * G ↑(finProdFinEquiv.symm i).2) = ∑ a, f (↑a / q) * g (↑a % q) * H a
  exact sum_congr rfl fun a _ => (mul_mul_mul_comm ..).trans (congrArg _ (e a))

noncomputable def both (n s : ℕ) (a i : Fin d) : ℝ :=
  pepsLeg (2 * n) s (a / pepsSub (2 * n + 1)) (i / pepsSub (2 * n + 1)) * pepsLeg (2 * n + 1) s (a % pepsSub (2 * n + 1)) (i % pepsSub (2 * n + 1))

variable [Holds]

lemma orth_dot (hn : n < 2 * hxSlabs) (hj : j ≤ pepsSub n) : ∀ k < j, ∀ l < j,
    (∑ b ∈ range (pepsSub n), pepsOrth n (2 * k + 1) 1 b * pepsOrth n (2 * l + 1) 1 b) = if k = l then (pepsNorm n k)⁻¹ else 0 := by
  induction j with
  --> hj : 0 ≤ pepsSub n  ⊢ ∀ k < 0, ∀ l < 0, …
  | zero => simp
  | succ j ih =>
    --> ih : j ≤ pepsSub n → ∀ k < j, ∀ l < j, ∑ b ∈ range (pepsSub n), pepsOrth n (2 * k + 1) 1 b * pepsOrth n (2 * l + 1) 1 b = if k = l then (pepsNorm n k)⁻¹ else 0
    --> hj : j + 1 ≤ pepsSub n  ⊢ ∀ k < j + 1, ∀ l < j + 1, …
    replace ih := ih (by omega)
    --> ih : ∀ k < j, ∀ l < j, ∑ b ∈ range (pepsSub n), pepsOrth n (2 * k + 1) 1 b * pepsOrth n (2 * l + 1) 1 b = if k = l then (pepsNorm n k)⁻¹ else 0
    have (l) (hl : l < j) : ∑ b ∈ range (pepsSub n), pepsOrth n (2 * j + 1) 1 b * pepsOrth n (2 * l + 1) 1 b = 0 := by
      simp only [orth_eq hj, sub_mul, sum_sub_distrib, sum_mul (range j), mul_assoc (_ * pepsNorm n _)]
      --> ⊢ ∑ x ∈ range (pepsSub n), pepsGram n j 1 x * pepsOrth n (2 * l + 1) 1 x - ∑ x ∈ range (pepsSub n), ∑ x_1 ∈ range j, (∑ b ∈ range (pepsSub n), pepsGram n j 1 b * pepsOrth n (2 * x_1 + 1) 1 b) * pepsNorm n x_1 * (pepsOrth n (2 * x_1 + 1) 1 x * pepsOrth n (2 * l + 1) 1 x) = 0
      rw [sum_comm, sum_congr (s₁ := range j) rfl fun i hi => by rw [← mul_sum, ih i (mem_range.1 hi) l hl]]
      --> ⊢ (… - ∑ i ∈ range j, (∑ b ∈ range (pepsSub n), pepsGram n j 1 b * pepsOrth n (2 * i + 1) 1 b) * pepsNorm n i * if i = l then (pepsNorm n i)⁻¹ else 0) = 0
      simp [hl, (Holds.pivots n hn l (by omega)).ne']
    simp only [Nat.forall_lt_succ_right]
    refine ⟨fun k hk => ⟨ih k hk, ?_⟩, fun l hl => by rw [this l hl, if_neg hl.ne'], by simp [pepsNorm]⟩
    --> k : ℕ;  hk : k < j
    --> ⊢ ∑ b ∈ range (pepsSub n), pepsOrth n (2 * k + 1) 1 b * pepsOrth n (2 * j + 1) 1 b = if k = j then (pepsNorm n k)⁻¹ else 0
    rw [if_neg hk.ne, ← this k hk]
    --> ⊢ … = ∑ b ∈ range (pepsSub n), pepsOrth n (2 * j + 1) 1 b * pepsOrth n (2 * k + 1) 1 b
    exact sum_congr rfl fun _ _ => mul_comm ..

lemma leg_dual (hn : n < 2 * hxSlabs) (i k : Fin (pepsSub n)) :
    ∑ a : Fin (pepsSub n), pepsLeg n 0 a i * pepsLeg n 1 a k = if i = k then 1 else 0 := by
  let Q : Matrix (Fin (pepsSub n)) (Fin (pepsSub n)) ℝ := of fun i j => pepsOrth n (2 * j + 1) 1 i
  have : Q * of (fun j k => Q k j * pepsNorm n j) = 1 := mul_eq_one_comm.1 <| Matrix.ext fun j l => by
    --> j l : Fin (pepsSub n)  ⊢ ((of fun j k => Q k j * pepsNorm n ↑j) * Q) j l = 1 j l
    have := orth_dot hn le_rfl j j.2 l l.2
    --> this : ∑ b ∈ range (pepsSub n), pepsOrth n (2 * ↑j + 1) 1 b * pepsOrth n (2 * ↑l + 1) 1 b = if ↑j = ↑l then (pepsNorm n ↑j)⁻¹ else 0
    rw [sum_range] at this
    --> this : ∑ i, pepsOrth n (2 * ↑j + 1) 1 ↑i * pepsOrth n (2 * ↑l + 1) 1 ↑i = if ↑j = ↑l then (pepsNorm n ↑j)⁻¹ else 0
    simp [Q, Matrix.mul_apply, mul_right_comm _ (pepsNorm _ _), ← sum_mul, this, one_apply, Fin.ext_iff, (Holds.pivots n hn j j.2).ne']
  refine .trans ?_ (congrFun₂ this i k)
  --> ⊢ ∑ a, pepsLeg n 0 ↑a ↑i * pepsLeg n 1 ↑a ↑k = (Q * of fun j k => Q k j * pepsNorm n ↑j) i k
  simp only [pepsLeg, if_true, one_ne_zero, if_false, mul_sum, sum_range, ← mul_assoc (pepsG _ _ _) (pepsOrth _ _ _ _)]
  --> ⊢ ∑ x, ∑ x_1, pepsG n ↑x ↑i * pepsOrth n (2 * ↑x_1 + 1) 0 ↑x * (pepsOrth n (2 * ↑x_1 + 1) 1 ↑k * pepsNorm n ↑x_1) = …
  refine sum_comm.trans (sum_congr rfl fun j _ => ?_)
  --> j : Fin (pepsSub n);  x✝ : j ∈ univ
  --> ⊢ ∑ x, pepsG n ↑x ↑i * pepsOrth n (2 * ↑j + 1) 0 ↑x * (pepsOrth n (2 * ↑j + 1) 1 ↑k * pepsNorm n ↑j) = (fun j => Q i j) j * (fun j => of (fun j k => Q k j * pepsNorm n ↑j) j k) j
  rw [← sum_mul, (sum_range _).symm.trans (orth_mul j.2 i)]
  --> ⊢ pepsOrth n (2 * ↑j + 1) 1 ↑i * … = …
  rfl

lemma half_succ (hj : j < pepsK) (L N : ℕ) [NeZero L] [NeZero N] : half (2 * j + 1) L N = Tz L N *ᵥ half (2 * j) L N := by
  rw [half, half, ← amp_layer, ← amp_pull L N (fun u => glue _ _) _ finProdFinEquiv.symm]
  --> ⊢ amp (fun u => cut (pepsD (2 * j + 1)) (pepsIn (2 * j + 1) ↑u)) (cut (pepsD (2 * j + 1)) (pepsIn (2 * j + 1) 2)) L N = amp (fun u => pull (⇑finProdFinEquiv.symm) (glue (fun u => cut (pepsD (2 * j)) (pepsIn (2 * j) ↑u)) (plainS u))) (pull (⇑finProdFinEquiv.symm) (kron (cut (pepsD (2 * j)) (pepsIn (2 * j) 2)) plainT)) L N
  ext X
  --> X : Finset (ZMod N × ZMod L)  ⊢ amp … … L N X = amp … … L N X
  refine net_merge _ _ (sel _ _ (pepsUp j)) (fun a b c => ?_) fun v a b c => ?_
  --> a b c : Fin (pepsD (2 * j + 1))
  --> ⊢ cut (pepsD (2 * j + 1)) (pepsIn (2 * j + 1) 2) a b c = legs (sel (pepsD (2 * j + 1)) (pepsD (2 * j) * 2) (pepsUp j)) … a b c
  · exact (Holds.tri j hj a a.2 b b.2 c c.2).trans (legs_sel ..).symm
  --> v : ZMod N × ZMod L;  a b c : Fin (pepsD (2 * j) * 2)
  --> ⊢ legs (flip (sel (pepsD (2 * j + 1)) (pepsD (2 * j) * 2) (pepsUp j))) (… (bits X v)) a b c = … (bits X v) a b c
  · rw [legs_flip_sel, ← Holds.site j hj _ (bits X v).2 a a.2 b b.2 c c.2, sum_range]; /-> ⊢ (∑ i, pepsIn (2 * j) (↑i) (↑a / 2) (↑b / 2) (↑c / 2) * if ↑(bits X v) + ↑i + (↑a % 2 + ↑b % 2 + ↑c % 2) ≤ 1 then 1 else 0) = … -/ rfl

lemma raw_sym (hn : n < hxSlabs) (s) : Vertex (cut (pepsDim n) (pepsRaw n s)) := by
  have ⟨h0, h1, _⟩ := Holds.built n hn
  --> h0 : pepsHalf n 0 < 2 * pepsK;  h1 : pepsHalf n 1 < 2 * pepsK
  --> right✝ : 0 < pepsScale n 0 * pepsScale n 1 ∧ hxDim n = pepsSub (2 * n) * pepsSub (2 * n + 1) ∧ pepsShear n 0 = 0 ∧ ∀ a < hxDim n, pepsFrom n a < pepsDim n
  have p (a b c : Fin (pepsDim n)) (k hk) := Holds.sym _ h0 k hk _ a.divNat.2 _ b.divNat.2 _ c.divNat.2
  --> p : ∀ (a b c : Fin (pepsDim n)), ∀ k < 3, pepsIn (pepsHalf n 0) k ↑a.divNat ↑b.divNat ↑c.divNat = pepsIn (pepsHalf n 0) k ↑a.divNat ↑c.divNat ↑b.divNat ∧ pepsIn (pepsHalf n 0) k ↑a.divNat ↑b.divNat ↑c.divNat = pepsIn (pepsHalf n 0) k ↑b.divNat ↑a.divNat ↑c.divNat
  have q (a b c : Fin (pepsDim n)) (k hk) := Holds.sym _ h1 k hk _ a.modNat.2 _ b.modNat.2 _ c.modNat.2
  --> q : ∀ (a b c : Fin (pepsDim n)), ∀ k < 3, pepsIn (pepsHalf n 1) k ↑a.modNat ↑b.modNat ↑c.modNat = pepsIn (pepsHalf n 1) k ↑a.modNat ↑c.modNat ↑b.modNat ∧ pepsIn (pepsHalf n 1) k ↑a.modNat ↑b.modNat ↑c.modNat = pepsIn (pepsHalf n 1) k ↑b.modNat ↑a.modNat ↑c.modNat
  have r {f g : ℕ → ℝ} (h : ∀ k < 3, f k = g k) : (if s = 0 then f 0 + f 1 else f 2) = if s = 0 then g 0 + g 1 else g 2 := by simp [h]
  exact ⟨fun a b c => r fun k hk => congrArg₂ (· * ·) (p a b c k hk).1 (q a b c k hk).1, fun a b c => r fun k hk => congrArg₂ (· * ·) (p a b c k hk).2 (q a b c k hk).2⟩

lemma merged_sym (hn : n < hxSlabs) (s) : Vertex (cut (hxDim n) (pepsMerged n s)) := by
  by_cases h : hxDim n = pepsDim n
  --> h : hxDim n = pepsDim n
  · unfold pepsMerged; simp only [if_pos h]; /-> ⊢ Vertex (cut (hxDim n) fun a b c => pepsRaw n s a b c) -/ exact h ▸ raw_sym hn s
  --> h : ¬hxDim n = pepsDim n
  by_cases hs : s = 0
  --> hs : s = 0
  · let f (a : Fin (hxDim n)) : Fin _ := ⟨_, (Holds.built n hn).2.2.2.2.2 a a.2⟩
    unfold pepsMerged; simp only [if_neg h, if_pos hs]
    --> ⊢ Vertex (cut (hxDim n) fun a b c => pepsRaw n 0 (pepsFrom n a) (pepsFrom n b) (pepsFrom n c))
    exact ⟨fun a b c => (raw_sym hn 0).sym (f a) (f b) (f c), fun a b c => (raw_sym hn 0).swap (f a) (f b) (f c)⟩
  --> hs : ¬s = 0
  exact merged_tri h hs ▸ vertex_legs _ (raw_sym hn 1)

lemma merged_eq (hn : n < hxSlabs) (L N : ℕ) [NeZero L] [NeZero N] :
    torusZ L N (cut (hxDim n) (pepsMerged n 0)) (cut _ (pepsMerged n 1)) = half (pepsHalf n 0) L N ⬝ᵥ half (pepsHalf n 1) L N := by
  trans torusZ L N (cut (pepsDim n) (pepsRaw n 0)) (cut _ (pepsRaw n 1))
  --> ⊢ … = torusZ L N (cut (pepsDim n) (pepsRaw n 0)) (cut (pepsDim n) (pepsRaw n 1))
  · by_cases h : hxDim n = pepsDim n
    --> h : hxDim n = pepsDim n
    · unfold pepsMerged; simp only [if_pos h]; /-> ⊢ torusZ L N (cut (hxDim n) fun a b c => pepsRaw n 0 a b c) (cut (hxDim n) fun a b c => pepsRaw n 1 a b c) = … -/ rw [h]
    --> h : ¬hxDim n = pepsDim n
    rw [torusZ_eq_net, torusZ_eq_net, merged_tri h one_ne_zero]
    --> ⊢ (net (1, 0) (0, 1) (fun x => cut (hxDim n) (pepsMerged n 0)) fun x => legs (sel (hxDim n) (pepsDim n) (pepsTo n)) (cut (pepsDim n) (pepsRaw n 1))) = net (1, 0) (0, 1) (fun x => cut (pepsDim n) (pepsRaw n 0)) fun x => cut (pepsDim n) (pepsRaw n 1)
    exact net_merge _ _ _ (fun _ _ _ => rfl) fun _ a b c => (legs_flip_sel ..).trans ((Holds.merged n hn a a.2 b b.2 c c.2).resolve_left h).symm
  --> ⊢ torusZ L N (cut (pepsDim n) (pepsRaw n 0)) (cut (pepsDim n) (pepsRaw n 1)) = …
  rw [half, half, ← torusZ_glue, ← torusZ_pull L N (glue _ _) _ finProdFinEquiv.symm]
  --> ⊢ … = torusZ L N (pull (⇑finProdFinEquiv.symm) (glue (fun u => cut (pepsD (pepsHalf n 0)) (pepsIn (pepsHalf n 0) ↑u)) fun u => cut (pepsD (pepsHalf n 1)) (pepsIn (pepsHalf n 1) ↑u))) (pull (⇑finProdFinEquiv.symm) (kron (cut (pepsD (pepsHalf n 0)) (pepsIn (pepsHalf n 0) 2)) (cut (pepsD (pepsHalf n 1)) (pepsIn (pepsHalf n 1) 2))))
  refine congrArg₂ _ ?_ rfl
  --> ⊢ cut (pepsDim n) (pepsRaw n 0) = pull (⇑finProdFinEquiv.symm) …
  ext
  --> x✝ i✝ j✝ : Fin (pepsDim n)
  --> ⊢ cut (pepsDim n) (pepsRaw n 0) x✝ i✝ j✝ = pull (⇑finProdFinEquiv.symm) … x✝ i✝ j✝
  rw [pull, glue, Fin.sum_univ_two]
  --> ⊢ … = kron (cut (pepsD (pepsHalf n 0)) (pepsIn (pepsHalf n 0) ↑0)) (cut (pepsD (pepsHalf n 1)) (pepsIn (pepsHalf n 1) ↑0)) (finProdFinEquiv.symm x✝) (finProdFinEquiv.symm i✝) (finProdFinEquiv.symm j✝) + kron (cut (pepsD (pepsHalf n 0)) (pepsIn (pepsHalf n 0) ↑1)) (cut (pepsD (pepsHalf n 1)) (pepsIn (pepsHalf n 1) ↑1)) (finProdFinEquiv.symm x✝) (finProdFinEquiv.symm i✝) (finProdFinEquiv.symm j✝)
  rfl

lemma shear_dual (hn : n < hxSlabs) (i k : Fin d) : ∑ a, shear n 0 a i * shear n 1 a k = if i = k then 1 else 0 := by
  have := i.neZero
  --> this : NeZero d
  have ⟨_, _, _, _, z, _⟩ := Holds.built n hn
  --> left✝³ : pepsHalf n 0 < 2 * pepsK;  left✝² : pepsHalf n 1 < 2 * pepsK
  --> left✝¹ : 0 < pepsScale n 0 * pepsScale n 1;  left✝ : hxDim n = pepsSub (2 * n) * pepsSub (2 * n + 1)
  --> z : pepsShear n 0 = 0;  right✝ : ∀ a < hxDim n, pepsFrom n a < pepsDim n
  by_cases h : i = 0 <;> simp [shear, mul_add, sum_add_distrib, z, h]

lemma both_dual (hn : n < hxSlabs) (i k : Fin (hxDim n)) : ∑ a, both n 0 a i * both n 1 a k = if i = k then 1 else 0 := by
  have ⟨_, _, _, h, _⟩ := Holds.built n hn
  --> left✝² : pepsHalf n 0 < 2 * pepsK;  left✝¹ : pepsHalf n 1 < 2 * pepsK
  --> left✝ : 0 < pepsScale n 0 * pepsScale n 1;  h : hxDim n = pepsSub (2 * n) * pepsSub (2 * n + 1)
  --> right✝ : pepsShear n 0 = 0 ∧ ∀ a < hxDim n, pepsFrom n a < pepsDim n
  revert i k
  --> ⊢ ∀ (i k : Fin (hxDim n)), ∑ a, both n 0 a i * both n 1 a k = if i = k then 1 else 0
  rw [h]
  --> ⊢ ∀ (i k : Fin (pepsSub (2 * n) * pepsSub (2 * n + 1))), …
  intro i k
  --> i k : Fin (pepsSub (2 * n) * pepsSub (2 * n + 1))
  rw [if_congr (finProdFinEquiv.symm.injective.eq_iff.symm.trans Prod.ext_iff) (mul_one _).symm rfl, ← ite_zero_mul_ite_zero,
    ← leg_dual (by omega), ← leg_dual (by omega), sum_mul_sum, ← Fintype.sum_prod_type', ← finProdFinEquiv.symm.sum_comp]
  --> ⊢ ∑ a, both n 0 a i * both n 1 a k = ∑ i_1, pepsLeg (2 * n) 0 ↑(finProdFinEquiv.symm i_1).1 ↑(finProdFinEquiv.symm i).1 * pepsLeg (2 * n) 1 ↑(finProdFinEquiv.symm i_1).1 ↑(finProdFinEquiv.symm k).1 * (pepsLeg (2 * n + 1) 0 ↑(finProdFinEquiv.symm i_1).2 ↑(finProdFinEquiv.symm i).2 * pepsLeg (2 * n + 1) 1 ↑(finProdFinEquiv.symm i_1).2 ↑(finProdFinEquiv.symm k).2)
  exact sum_congr rfl fun _ _ => mul_mul_mul_comm ..

lemma kron_eq (h : NL.Side e d) : cut d (pepsKron e (pepsSub (2 * (e / 2) + 1))) = legs (both (e / 2) (e % 2)) (cut d (pepsMerged (e / 2) (e % 2))) := by
  obtain ⟨he, rfl⟩ := h
  --> he : e < 2 * hxSlabs
  --> ⊢ cut (hxDim (e / 2)) … = legs (both (e / 2) (e % 2)) (cut (hxDim (e / 2)) (pepsMerged (e / 2) (e % 2)))
  have ⟨_, _, _, h, _⟩ := Holds.built (e / 2) (by omega)
  --> left✝² : pepsHalf (e / 2) 0 < 2 * pepsK;  left✝¹ : pepsHalf (e / 2) 1 < 2 * pepsK
  --> left✝ : 0 < pepsScale (e / 2) 0 * pepsScale (e / 2) 1
  --> h : hxDim (e / 2) = pepsSub (2 * (e / 2)) * pepsSub (2 * (e / 2) + 1)
  --> right✝ : pepsShear (e / 2) 0 = 0 ∧ ∀ a < hxDim (e / 2), pepsFrom (e / 2) a < pepsDim (e / 2)
  ext a b c
  --> a b c : Fin (hxDim (e / 2))  ⊢ cut (hxDim (e / 2)) … a b c = legs (both (e / 2) (e % 2)) … a b c
  simp only [cut, legs, of_apply, fun a b c : Fin _ => Holds.terms e he a a.2 b b.2 c c.2, mul_sum (range _), sum_comm (t := range _)]
  --> ⊢ pepsKron e (pepsSub (2 * (e / 2) + 1)) ↑a ↑b ↑c = ∑ y ∈ range (pepsTerms e), ∑ x, both (e / 2) (e % 2) a x * ∑ x_1, both (e / 2) (e % 2) b x_1 * ∑ x_2, both (e / 2) (e % 2) c x_2 * (pepsTerm e 0 y (↑x / pepsSub (2 * (e / 2) + 1)) (↑x_1 / pepsSub (2 * (e / 2) + 1)) (↑x_2 / pepsSub (2 * (e / 2) + 1)) * pepsTerm e 1 y (↑x % pepsSub (2 * (e / 2) + 1)) (↑x_1 % pepsSub (2 * (e / 2) + 1)) (↑x_2 % pepsSub (2 * (e / 2) + 1)))
  refine sum_congr rfl fun k hk => ?_
  --> k : ℕ;  hk : k ∈ range (pepsTerms e)  ⊢ (long)
  simp only [pepsPart, if_pos (mem_range.1 hk)]
  exact sum_split h fun _ => sum_split h fun _ => sum_split h fun _ => rfl

lemma vtx_eq (h : NL.Side e d) : NL.vtx e d = fun a b c =>
    pepsScale (e / 2) (e % 2) * legs (shear (e / 2) (e % 2)) (legs (both (e / 2) (e % 2)) (cut d (pepsMerged (e / 2) (e % 2)))) a b c := by
  have K := kron_eq h
  --> K : cut d (pepsKron e (pepsSub (2 * (e / 2) + 1))) = legs (both (e / 2) (e % 2)) (cut d (pepsMerged (e / 2) (e % 2)))
  obtain ⟨he, rfl⟩ := h
  --> he : e < 2 * hxSlabs
  --> K : cut (hxDim (e / 2)) … = legs (both (e / 2) (e % 2)) (cut (hxDim (e / 2)) (pepsMerged (e / 2) (e % 2)))
  --> ⊢ NL.vtx e (hxDim (e / 2)) = fun a b c => pepsScale (e / 2) (e % 2) * legs (shear (e / 2) (e % 2)) (legs (both (e / 2) (e % 2)) (cut (hxDim (e / 2)) (pepsMerged (e / 2) (e % 2)))) a b c
  have sort {A : Ten (Fin (hxDim (e / 2))) _ _} (h : Vertex A) (a b c) : A (min a b) (max a b) c = A a b c ∧ A a (min b c) (max b c) = A a b c := by
    constructor
    --> ⊢ A (min a b) (max a b) c = A a b c
    · rcases le_total a b with l | l <;> simp [l, h.swap b]
    --> ⊢ A a (min b c) (max b c) = A a b c
    · rcases le_total b c with l | l <;> simp [l, h.sym a c]
  have s := vertex_legs (both (e / 2) (e % 2)) (merged_sym (n := e / 2) (by omega) (e % 2))
  --> s : Vertex (legs (both (e / 2) (e % 2)) (cut (hxDim (e / 2)) (pepsMerged (e / 2) (e % 2))))
  rw [← K] at s ⊢
  --> s : Vertex (cut (hxDim (e / 2)) (pepsKron e (pepsSub (2 * (e / 2) + 1))))
  --> ⊢ NL.vtx e (hxDim (e / 2)) = fun a b c => pepsScale (e / 2) (e % 2) * legs (shear (e / 2) (e % 2)) (cut (hxDim (e / 2)) (pepsKron e (pepsSub (2 * (e / 2) + 1)))) a b c
  have r (a b : Fin _) := Holds.rows e he a a.2 b b.2
  --> r : ∀ (a b : Fin (hxDim (e / 2))), pepsOf (pepsAt e ↑a ↑b) 0 = e ∧ pepsOf (pepsAt e ↑a ↑b) 1 = min ↑a ↑b ∧ pepsOf (pepsAt e ↑a ↑b) 2 = max ↑a ↑b
  have t := sort (vertex_legs (shear (e / 2) (e % 2)) s)
  ext a b c
  --> a b c : Fin (hxDim (e / 2))  ⊢ NL.vtx e (hxDim (e / 2)) a b c = …
  rw [← (t ..).2, ← (t ..).1, NL.vtx_apply, Holds.hxV_eq, if_pos (max_lt a.2 (max_lt b.2 c.2))]
  --> ⊢ pepsW3 (pepsAt e (max (↑a) (min ↑b ↑c)) (max ↑b ↑c)) (min (↑a) (min ↑b ↑c)) = pepsScale (e / 2) (e % 2) * legs (shear (e / 2) (e % 2)) … (min a (min b c)) (max a (min b c)) (max b c)
  have l : min a (min b c) ≤ min (max a (min b c)) (max b c) := le_min min_le_max (min_le_of_right_le min_le_max)
  simp only [← Fin.coe_min, ← Fin.coe_max] at r ⊢
  --> r : ∀ (a b : Fin (hxDim (e / 2))), pepsOf (pepsAt e ↑a ↑b) 0 = e ∧ pepsOf (pepsAt e ↑a ↑b) 1 = ↑(min a b) ∧ pepsOf (pepsAt e ↑a ↑b) 2 = ↑(max a b)
  --> ⊢ pepsW3 (pepsAt e ↑(max a (min b c)) ↑(max b c)) ↑(min a (min b c)) = …
  generalize min a (min b c) = x, max a (min b c) = y, max b c = z at l ⊢
  --> x y z : Fin (hxDim (e / 2));  l : x ≤ min y z
  --> ⊢ pepsW3 (pepsAt e ↑y ↑z) ↑x = pepsScale (e / 2) (e % 2) * legs (shear (e / 2) (e % 2)) … x y z
  rw [← (t ..).2]
  --> ⊢ pepsW3 (pepsAt e ↑y ↑z) ↑x = pepsScale (e / 2) (e % 2) * legs (shear (e / 2) (e % 2)) … x (min y z) (max y z)
  simp only [pepsW3, r, Fin.val_fin_le, l, if_true]
  --> ⊢ pepsScale (e / 2) (e % 2) * (pepsW2 (pepsAt e ↑y ↑z) ↑x + if e % 2 = 0 then -pepsShear (e / 2) ↑x * pepsW2 (pepsAt e ↑y ↑z) 0 else if ↑x = 0 then ∑ x ∈ range (hxDim (e / 2)), pepsShear (e / 2) x * pepsW2 (pepsAt e ↑y ↑z) x else 0) = …
  refine congrArg _ ((shear_sum _ _ _ _).trans (sum_congr rfl fun i _ => congrArg _ ?_))
  --> i : Fin (hxDim (e / 2));  x✝ : i ∈ univ
  --> ⊢ pepsW2 (pepsAt e ↑y ↑z) ↑i = ∑ j, shear (e / 2) (e % 2) (min y z) j * ∑ k, shear (e / 2) (e % 2) (max y z) k * cut (hxDim (e / 2)) … i j k
  simp only [pepsW2, r, i.2, if_true]
  --> ⊢ (pepsW1 (pepsAt e ↑i ↑(min y z)) ↑(max y z) + if e % 2 = 0 then -pepsShear (e / 2) ↑(min y z) * pepsW1 (pepsAt e (↑i) 0) ↑(max y z) else if ↑(min y z) = 0 then ∑ x ∈ range (hxDim (e / 2)), pepsShear (e / 2) x * pepsW1 (pepsAt e (↑i) x) ↑(max y z) else 0) = …
  refine (shear_sum _ _ _ fun j => pepsW1 (pepsAt e i j) _).trans (sum_congr rfl fun j _ => congrArg _ ?_)
  --> j : Fin (hxDim (e / 2));  x✝ : j ∈ univ  ⊢ pepsW1 (pepsAt e ↑i ↑j) ↑(max y z) = …
  simp only [pepsW1, r, Fin.is_lt, if_true]
  --> ⊢ (pepsW0 (pepsAt e ↑i ↑j) ↑(max y z) + if e % 2 = 0 then -pepsShear (e / 2) ↑(max y z) * pepsW0 (pepsAt e ↑i ↑j) 0 else if ↑(max y z) = 0 then ∑ x ∈ range (hxDim (e / 2)), pepsShear (e / 2) x * pepsW0 (pepsAt e ↑i ↑j) x else 0) = …
  refine (shear_sum _ _ _ _).trans (sum_congr rfl fun k _ => congrArg _ ?_)
  --> k : Fin (hxDim (e / 2));  x✝ : k ∈ univ
  --> ⊢ pepsW0 (pepsAt e ↑i ↑j) ↑k = cut (hxDim (e / 2)) (pepsKron e (pepsSub (2 * (e / 2) + 1))) i j k
  simp only [pepsW0, r, k.2, if_true]
  --> ⊢ pepsKron e (pepsSub (2 * (e / 2) + 1)) ↑k ↑(min i j) ↑(max i j) = …
  exact (sort s k i j).2.trans ((s.swap ..).trans (s.sym ..))

theorem _root_.NL.Side.vertex (h : NL.Side e d) : Vertex (NL.vtx e d) := by
  rw [vtx_eq h]
  --> ⊢ Vertex fun a b c => pepsScale (e / 2) (e % 2) * legs (shear (e / 2) (e % 2)) (legs (both (e / 2) (e % 2)) (cut d (pepsMerged (e / 2) (e % 2)))) a b c
  obtain ⟨he, rfl⟩ := h
  --> he : e < 2 * hxSlabs
  --> ⊢ Vertex fun a b c => pepsScale (e / 2) (e % 2) * legs (shear (e / 2) (e % 2)) (legs (both (e / 2) (e % 2)) (cut (hxDim (e / 2)) (pepsMerged (e / 2) (e % 2)))) a b c
  have s := vertex_legs (both (e / 2) (e % 2)) (merged_sym (n := e / 2) (by omega) (e % 2))
  --> s : Vertex (legs (both (e / 2) (e % 2)) (cut (hxDim (e / 2)) (pepsMerged (e / 2) (e % 2))))
  exact ⟨fun _ _ _ => congrArg _ ((vertex_legs _ s).sym ..), fun _ _ _ => congrArg _ ((vertex_legs _ s).swap ..)⟩

theorem moment (hn : n < hxSlabs) (L N : ℕ) [NeZero L] [NeZero N] : torusZ L N (NL.vtx (2 * n) (hxDim n)) (NL.vtx (2 * n + 1) (hxDim n)) =
    (pepsScale n 0 * pepsScale n 1) ^ (L * N) * (half (pepsHalf n 0) L N ⬝ᵥ half (pepsHalf n 1) L N) := by
  rw [← merged_eq hn, vtx_eq (.even hn), vtx_eq (.odd hn), torusZ_eq_net, torusZ_eq_net, net_mul _ _ _ _ (fun _ => legs _ _) fun _ => legs _ _,
    show (2 * n + 1) / 2 = n by omega, show 2 * n / 2 = n by omega, Nat.mul_add_mod, Nat.mul_mod_right, net_legs _ _ _ _ (shear_dual hn), net_legs _ _ _ _ (both_dual hn)]
  --> ⊢ ((pepsScale n 0 * pepsScale n (1 % 2)) ^ Fintype.card (ZMod N × ZMod L) * net (1, 0) (0, 1) (fun x => cut (hxDim n) (pepsMerged n 0)) fun x => cut (hxDim n) (pepsMerged n (1 % 2))) = … * net (1, 0) (0, 1) (fun x => cut (hxDim n) (pepsMerged n 0)) fun x => cut (hxDim n) (pepsMerged n 1)
  simp [mul_comm N]

end Peps

end

section -- Mix.Enclosed



/-! What the two-dimensional part has to prove. -/

namespace Peps
open Numerics1 Hex

noncomputable def netZ (n k : ℕ) : ℝ := torusZ (hxL k) (hxN k) (NL.vtx (2 * n) (hxDim n)) (NL.vtx (2 * n + 1) (hxDim n))

def Enclosed : Prop := ∀ k ≤ hxLast, ∃ x : ℕ → ℝ, 0 ≤ x ∧ ∑ n ∈ .range hxSlabs, x n ≤ 1 ∧
  ∀ n < hxSlabs, |netZ n k - hxMid n k| ≤ hxRad n k + x n * hxErr n k

end Peps

end

section -- Zip.Defs


/-! Part I (docs/ZIP.md).  `T r` and `lam ^ L • r` are the same polynomial in their pieces, and one chain `D` gives the differences of the pieces. -/

namespace Zip
open Matrix Finset Hex Cyl
open scoped Kronecker

variable {P W O ι : Type*} [Fintype P] [Fintype W] [Fintype O] [Fintype ι] [DecidableEq ι]

/-- The squared length of `M * D tₖ * … * D t₁ *ᵥ z`, summed over all words. -/
def mass (D : Ten P W W) (M : Matrix O W ℝ) : ℕ → (W → ℝ) → ℝ
  | 0, z => ∑ o, (M *ᵥ z) o ^ 2
  | k + 1, z => ∑ t, mass D M k (D t *ᵥ z)

structure Decay (D : Ten P W W) (M : Matrix O W ℝ) (c ν : ℝ) : Prop where
  c_nonneg : 0 ≤ c
  nonneg : 0 ≤ ν
  le : ∀ k z, mass D M k z ≤ (c * ν ^ k) ^ 2 * ∑ w, z w ^ 2

/-- `v` is the vacuum of the bond, and `x` the dominant eigenvector of `gate Tri Γ * S 0`, with eigenvalue `x ⬝ᵥ S 0 *ᵥ x = lam * Γ 0 0 0`. -/
structure Zipper (P ι : Type*) where
  (Site Tri : Ten P P P) (Γ : Ten P ι ι) (σ v : ι → ℝ) (x : P × ι → ℝ) (lam : ℝ)

namespace Zipper
variable (Z : Zipper P ι)

def S : Ten P (P × ι) (P × ι) := fun t => Z.Site t ⊗ₖ diagonal Z.σ

def Θ' : Matrix (P × ι) (P × ι) ℝ := gate Z.Tri Z.Γ - vecMulVec Z.x Z.x

def σ' : Matrix ι ι ℝ := diagonal Z.σ - vecMulVec Z.v Z.v

def y : P × ι ⊕ ι → ℝ := Sum.elim Z.x Z.v

def D : Ten P (P × ι ⊕ ι) (P × ι ⊕ ι) := fun t => fromBlocks (Z.Θ' * Z.S t) 0 0 (Z.lam • (Z.σ' * Z.Γ t))

/-- The last leg of a piece. -/
def last : Matrix P (P × ι ⊕ ι) ℝ := of fun t => Sum.elim (Z.x ᵥ* Z.S t) (-Z.lam • Z.v ᵥ* Z.Γ t)

/-- The last two legs of a piece.  By symmetry this is `(Z.last * Z.D t.2) t.1`. -/
def out : Matrix (P × P) (P × ι ⊕ ι) ℝ := of fun t => (Z.D t.1 *ᵥ Z.y) ᵥ* fromBlocks (Z.S t.2) 0 0 (-Z.lam • Z.Γ t.2)

/-- `ε n` bounds the difference of the pieces with `n` legs, and `ε 0` the error in `x` and `lam`. -/
structure Pieces (p : P) (ε : ℕ → ℝ) : Prop where
  vac : len (Z.D p *ᵥ Z.y) ≤ ε 0
  lam : |(Z.last *ᵥ Z.y) p| ≤ ε 0
  one : len (Z.last *ᵥ Z.y) ≤ ε 1
  long : ∀ k, √(mass Z.D Z.out k Z.y) ≤ ε (k + 2)

end Zipper
end Zip

end

section -- Zip.Word


/-! States on `n` legs, as functions of words. -/

namespace Zip
open Matrix Finset Hex Cyl

variable {P : Type*} [Fintype P] {f g h : List P → ℝ} {m n : ℕ} {a b : ℝ}

def words (n : ℕ) : Finset (List P) := univ.map ⟨List.ofFn (n := n), List.ofFn_injective⟩

@[simp] lemma mem_words {w : List P} : w ∈ words n ↔ w.length = n := by
  simp only [words, mem_map, mem_univ, true_and, Function.Embedding.coeFn_mk]
  --> ⊢ (∃ a, List.ofFn a = w) ↔ w.length = n
  exact ⟨by rintro ⟨s, rfl⟩; simp, by rintro rfl; /-> ⊢ ∃ a, List.ofFn a = w -/ exact ⟨_, List.ofFn_get w⟩⟩

@[simp] lemma words_zero : (words 0 : Finset (List P)) = {[]} := by ext; /-> a✝ : List P  ⊢ a✝ ∈ words 0 ↔ a✝ ∈ {[]} -/ simp

lemma sum_words_succ (f : List P → ℝ) : ∑ w ∈ words (n + 1), f w = ∑ w ∈ words n, ∑ t, f (t :: w) := by
  rw [← sum_product']
  --> ⊢ ∑ w ∈ words (n + 1), f w = ∑ x ∈ words n ×ˢ univ, f (x.2 :: x.1)
  refine (sum_bij (fun x _ => x.2 :: x.1) (by simp) (by grind) ?_ (by simp)).symm
  --> ⊢ ∀ b ∈ words (n + 1), ∃ a, ∃ (_ : a ∈ words n ×ˢ univ), a.2 :: a.1 = b
  rintro (_ | ⟨t, w⟩) <;> simp

lemma sum_words_add (f : List P → List P → ℝ) :
    ∑ w ∈ words (m + n), f (w.take m) (w.drop m) = ∑ u ∈ words m, ∑ v ∈ words n, f u v := by
  rw [← sum_product']
  --> ⊢ ∑ w ∈ words (m + n), f (List.take m w) (List.drop m w) = ∑ x ∈ words m ×ˢ words n, f x.1 x.2
  exact sum_nbij' (fun w => (w.take m, w.drop m)) (fun x => x.1 ++ x.2) (by simp +contextual) (by simp +contextual)
    (by simp) (by simp +contextual) (by simp)

lemma sum_words_comp {e : List P → List P} (hi : e.Injective) (hl : ∀ w, (e w).length = w.length) (f : List P → ℝ) :
    ∑ w ∈ words n, f (e w) = ∑ w ∈ words n, f w := by
  have : (words n).map ⟨e, hi⟩ = words n := map_eq_of_subset (by simp +contextual [subset_iff, hl])
  conv_rhs => rw [← this, sum_map]
  --> ⊢ ∑ w ∈ words n, f (e w) = ∑ x ∈ words n, f ({ toFun := e, inj' := hi } x)
  rfl

lemma sum_words_rotate (f : List P → ℝ) (k : ℕ) : ∑ w ∈ words n, f (w.rotate k) = ∑ w ∈ words n, f w :=
  sum_words_comp (List.rotate_injective k) (by simp) f

lemma sum_words_snoc (f : List P → ℝ) : ∑ w ∈ words (n + 1), f w = ∑ t, ∑ w ∈ words n, f (w ++ [t]) := by
  rw [← sum_words_rotate f 1, sum_words_succ, sum_comm]; /-> ⊢ ∑ y, ∑ x ∈ words n, f ((y :: x).rotate 1) = ∑ t, ∑ w ∈ words n, f (w ++ [t]) -/ simp

noncomputable def nrm (n : ℕ) (f : List P → ℝ) : ℝ := √(∑ w ∈ words n, f w ^ 2)

lemma nrm_eq_len : nrm n f = len fun s : Fin n → P => f (List.ofFn s) := by rw [nrm, words, sum_map]; /-> ⊢ √(∑ x, f ({ toFun := List.ofFn, inj' := ⋯ } x) ^ 2) = len fun s => f (List.ofFn s) -/ rfl

lemma nrm_nonneg : 0 ≤ nrm n f := Real.sqrt_nonneg _

lemma nrm_sq : nrm n f ^ 2 = ∑ w ∈ words n, f w ^ 2 := Real.sq_sqrt (by positivity)

lemma nrm_mono (H : ∀ w, w.length = n → |f w| ≤ |g w|) : nrm n f ≤ nrm n g :=
  Real.sqrt_le_sqrt (sum_le_sum fun w hw => sq_le_sq.2 (H w (mem_words.1 hw)))

lemma nrm_congr (H : ∀ w, w.length = n → f w = g w) : nrm n f = nrm n g :=
  congrArg Real.sqrt (sum_congr rfl fun w hw => by rw [H w (mem_words.1 hw)])

lemma nrm_add (hg : nrm n g ≤ a) (hh : nrm n h ≤ b) (H : ∀ w, w.length = n → f w = g w + h w) : nrm n f ≤ a + b := by
  grw [nrm_congr H, ← hg, ← hh]
  --> ⊢ (nrm n fun w => g w + h w) ≤ nrm n g + nrm n h
  simp only [nrm_eq_len]
  --> ⊢ (len fun s => g (List.ofFn s) + h (List.ofFn s)) ≤ (len fun s => g (List.ofFn s)) + len fun s => h (List.ofFn s)
  exact len_add_le _ _

lemma nrm_sum {α : Type*} {s : Finset α} {g : α → List P → ℝ} {a : α → ℝ} (H : ∀ i ∈ s, nrm n (g i) ≤ a i) :
    nrm n (fun w => ∑ i ∈ s, g i w) ≤ ∑ i ∈ s, a i := by
  induction s using cons_induction with
  --> H : ∀ i ∈ ∅, nrm n (g i) ≤ a i  ⊢ (nrm n fun w => ∑ i ∈ ∅, g i w) ≤ ∑ i ∈ ∅, a i
  | empty => simp [nrm]
  --> i : α;  hi : i ∉ s
  --> ih : (∀ i ∈ s, nrm n (g i) ≤ a i) → (nrm n fun w => ∑ i ∈ s, g i w) ≤ ∑ i ∈ s, a i
  --> H : ∀ i_1 ∈ cons i s hi, nrm n (g i_1) ≤ a i_1
  --> ⊢ (nrm n fun w => ∑ i ∈ cons i s hi, g i w) ≤ ∑ i ∈ cons i s hi, a i
  | cons i s hi ih => rw [sum_cons]; /-> ⊢ (nrm n fun w => ∑ i ∈ cons i s hi, g i w) ≤ a i + ∑ x ∈ s, a x -/ exact nrm_add (H i (by simp)) (ih (by grind)) fun w _ => sum_cons hi

lemma nrm_smul : nrm n (fun w => a * f w) = |a| * nrm n f := by simp only [nrm_eq_len]; /-> ⊢ (len fun s => a * f (List.ofFn s)) = |a| * len fun s => f (List.ofFn s) -/ exact len_smul a _

lemma nrm_rotate (f : List P → ℝ) (k : ℕ) : nrm n (fun w => f (w.rotate k)) = nrm n f :=
  congrArg Real.sqrt (sum_words_rotate (f · ^ 2) k)

lemma nrm_mul {k : ℕ} (hf : nrm m f ≤ a) (hg : nrm n g ≤ b) (hk : k = m + n) :
    nrm k (fun w => f (w.take m) * g (w.drop m)) ≤ a * b := by
  refine le_of_eq_of_le ?_ (mul_le_mul hf hg nrm_nonneg (nrm_nonneg.trans hf))
  --> ⊢ (nrm k fun w => f (List.take m w) * g (List.drop m w)) = nrm m f * nrm n g
  rw [nrm, nrm, nrm, ← Real.sqrt_mul (by positivity), sum_mul_sum, ← sum_words_add, hk]
  --> ⊢ √(∑ w ∈ words (m + n), (f (List.take m w) * g (List.drop m w)) ^ 2) = √(∑ w ∈ words (m + n), f (List.take m w) ^ 2 * g (List.drop m w) ^ 2)
  simp only [mul_pow]

/-- A sum of local terms round a ring.  `S n p w` is necessary for the term `n` at place `p` to be nonzero. -/
theorem nrm_cross {L : ℕ} {F : ℕ → List P → ℝ} (S : ℕ → ℕ → List P → Prop) [∀ n p w, Decidable (S n p w)]
    {h : ℕ → ℕ → ℕ → ℝ} (hS : ∀ n < L, ∀ p < L, ∀ w : List P, w.length = L → F n (w.rotate p) ≠ 0 → S n p w)
    (hh : ∀ m < L, ∀ n p, nrm L (fun w => if S n p w then F m w else 0) ≤ h m n p) :
    nrm L (fun w => ∑ p ∈ range L, ∑ n ∈ range L, F n (w.rotate p))
      ≤ √(L * ∑ p ∈ range L, ∑ m ∈ range L, ∑ n ∈ range L, h m n p * h n m ((L - p) % L)) := by
  set Φ := fun w : List P => ∑ p ∈ range L, ∑ n ∈ range L, F n (w.rotate p)
  --> ⊢ nrm L Φ ≤ √(↑L * ∑ p ∈ range L, ∑ m ∈ range L, ∑ n ∈ range L, h m n p * h n m ((L - p) % L))
  have inv (k) (w : List P) (hw : w.length = L) : Φ (w.rotate k) = Φ w := by
    induction k generalizing w with
    --> ⊢ Φ (w.rotate 0) = Φ w
    | zero => simp
    | succ k ih =>
      --> ih : ∀ (w : List P), w.length = L → Φ (w.rotate k) = Φ w  ⊢ Φ (w.rotate (k + 1)) = Φ w
      rw [add_comm, ← List.rotate_rotate, ih _ (by simpa)]
      --> ⊢ Φ (w.rotate 1) = Φ w
      have := sum_range_succ' (fun p => ∑ n ∈ range L, F n (w.rotate p)) L
      --> this : ∑ k ∈ range (L + 1), ∑ n ∈ range L, F n (w.rotate k) = ∑ k ∈ range L, ∑ n ∈ range L, F n (w.rotate (k + 1)) + ∑ n ∈ range L, F n (w.rotate 0)
      simpa [sum_range_succ, Φ, ← hw, add_comm 1] using this.symm
  have e : ∑ w ∈ words L, Φ w ^ 2 = ∑ p ∈ range L, ∑ w ∈ words L, (∑ m ∈ range L, F m w) * Φ w := by
    refine Eq.trans ?_ (sum_congr rfl fun p _ => sum_words_rotate _ p)
    --> ⊢ ∑ w ∈ words L, Φ w ^ 2 = ∑ p ∈ range L, ∑ w ∈ words L, (∑ m ∈ range L, F m (w.rotate p)) * Φ (w.rotate p)
    rw [sum_comm]
    --> ⊢ ∑ w ∈ words L, Φ w ^ 2 = ∑ y ∈ words L, ∑ x ∈ range L, (∑ m ∈ range L, F m (y.rotate x)) * Φ (y.rotate x)
    exact sum_congr rfl fun w hw => by simp only [inv _ w (mem_words.1 hw), ← sum_mul, sq]; /-> w : List P;  hw : w ∈ words L  ⊢ Φ w * Φ w = (∑ i ∈ range L, ∑ m ∈ range L, F m (w.rotate i)) * Φ w -/ rfl
  rw [nrm, e, sum_const, card_range, nsmul_eq_mul]
  --> ⊢ √(↑L * ∑ w ∈ words L, (∑ m ∈ range L, F m w) * Φ w) ≤ …
  gcongr √(_ * ?_)
  --> ⊢ ∑ w ∈ words L, (∑ m ∈ range L, F m w) * Φ w ≤ ∑ p ∈ range L, ∑ m ∈ range L, ∑ n ∈ range L, h m n p * h n m ((L - p) % L)
  simp only [Φ]
  --> ⊢ ∑ x ∈ words L, (∑ m ∈ range L, F m x) * ∑ p ∈ range L, ∑ n ∈ range L, F n (x.rotate p) ≤ …
  conv_lhs => enter [2, w]; rw [mul_sum]; enter [2, p]; rw [sum_mul_sum]
  --> ⊢ ∑ w ∈ words L, ∑ p ∈ range L, ∑ i ∈ range L, ∑ j ∈ range L, F i w * F j (w.rotate p) ≤ …
  simp only [sum_comm (s := words L)]
  --> ⊢ ∑ x ∈ range L, ∑ x_1 ∈ range L, ∑ y ∈ range L, ∑ x_2 ∈ words L, F x_1 x_2 * F y (x_2.rotate x) ≤ …
  gcongr with p hp m hm n hn
  --> p : ℕ;  hp : p ∈ range L;  m : ℕ;  hm : m ∈ range L;  n : ℕ;  hn : n ∈ range L
  --> ⊢ ∑ x ∈ words L, F m x * F n (x.rotate p) ≤ h m n p * h n m ((L - p) % L)
  rw [mem_range] at hp hm hn
  --> hp : p < L;  hm : m < L;  hn : n < L
  have h1 := hh m hm n p
  --> h1 : (nrm L fun w => if S n p w then F m w else 0) ≤ h m n p
  have h2 := (nrm_rotate _ p).trans_le (hh n hn m ((L - p) % L))
  --> h2 : (nrm L fun w => if S m ((L - p) % L) (w.rotate p) then F n (w.rotate p) else 0) ≤ h n m ((L - p) % L)
  refine le_of_eq_of_le (sum_congr rfl fun w hw => ?_)
    ((Real.sum_mul_le_sqrt_mul_sqrt _ _ _).trans (mul_le_mul h1 h2 nrm_nonneg (nrm_nonneg.trans h1)))
  --> w : List P;  hw : w ∈ words L
  --> ⊢ F m w * F n (w.rotate p) = (if S n p w then F m w else 0) * if S m ((L - p) % L) (w.rotate p) then F n (w.rotate p) else 0
  rw [mem_words] at hw
  --> hw : w.length = L
  have a := hS n hn p hp w hw
  --> a : F n (w.rotate p) ≠ 0 → S n p w
  have b := hS m hm ((L - p) % L) (Nat.mod_lt _ (by omega)) (w.rotate p) (by simpa)
  --> b : F m ((w.rotate p).rotate ((L - p) % L)) ≠ 0 → S m ((L - p) % L) (w.rotate p)
  rw [List.rotate_rotate, ← List.rotate_mod, hw, Nat.add_mod_mod, Nat.add_sub_cancel' hp.le, Nat.mod_self,
    List.rotate_zero] at b
  --> b : F m w ≠ 0 → S m ((L - p) % L) (w.rotate p)
  by_cases x : F m w = 0
  --> x : F m w = 0
  · simp [x]
  --> x : ¬F m w = 0
  by_cases y : F n (w.rotate p) = 0
  --> y : F n (w.rotate p) = 0
  · simp [y]
  --> y : ¬F n (w.rotate p) = 0
  simp only [a y, b x, if_true]

end Zip

end

section -- Zip.Expand


/-! A matrix product state changes to first order when every site changes by rank one. -/

namespace Zip
open Matrix Finset Hex Cyl

variable {P W V : Type*} [Fintype W] [DecidableEq W] [Fintype V] [DecidableEq V] {M N : Ten P W W} {y : W → ℝ}
  {u : P → W → ℝ}

def path (M : Ten P W W) (w : List P) : Matrix W W ℝ := (w.map M).prod

@[simp] lemma path_nil : path M [] = 1 := rfl

@[simp] lemma path_cons (t w) : path M (t :: w) = M t * path M w := rfl

@[simp] lemma path_append (a b) : path M (a ++ b) = path M a * path M b := by simp [path]

lemma path_smul (a : ℝ) (w) : path (fun t => a • M t) w = a ^ w.length • path M w := by
  induction w <;> simp [*, smul_smul, pow_succ]

lemma path_upper (B : Ten P W V) (D : Ten P V V) (w) :
    ∃ B', path (fun t => fromBlocks (M t) (B t) 0 (D t)) w = fromBlocks (path M w) B' 0 (path D w) := by
  induction w with
  --> ⊢ ∃ B', path (fun t => fromBlocks (M t) (B t) 0 (D t)) [] = fromBlocks (path M []) B' 0 (path D [])
  | nil => exact ⟨0, by simp⟩
  --> t : P
  --> ih : ∃ B', path (fun t => fromBlocks (M t) (B t) 0 (D t)) w = fromBlocks (path M w) B' 0 (path D w)
  --> ⊢ ∃ B', path … (t :: w) = fromBlocks (path M (t :: w)) B' 0 (path D (t :: w))
  | cons t w ih => obtain ⟨_, h⟩ := ih; /-> w✝ : Matrix W V ℝ;  h : path (fun t => fromBlocks (M t) (B t) 0 (D t)) w = fromBlocks (path M w) w✝ 0 (path D w) -/ simp [h, fromBlocks_multiply]

lemma path_lower (B : Ten P V W) (D : Ten P V V) (w) :
    ∃ B', path (fun t => fromBlocks (M t) 0 (B t) (D t)) w = fromBlocks (path M w) 0 B' (path D w) := by
  induction w with
  --> ⊢ ∃ B', path (fun t => fromBlocks (M t) 0 (B t) (D t)) [] = fromBlocks (path M []) 0 B' (path D [])
  | nil => exact ⟨0, by simp⟩
  --> t : P
  --> ih : ∃ B', path (fun t => fromBlocks (M t) 0 (B t) (D t)) w = fromBlocks (path M w) 0 B' (path D w)
  --> ⊢ ∃ B', path … (t :: w) = fromBlocks (path M (t :: w)) 0 B' (path D (t :: w))
  | cons t w ih => obtain ⟨_, h⟩ := ih; /-> w✝ : Matrix V W ℝ;  h : path (fun t => fromBlocks (M t) 0 (B t) (D t)) w = fromBlocks (path M w) 0 w✝ (path D w) -/ simp [h, fromBlocks_multiply]

lemma path_diag (D : Ten P V V) (w) :
    path (fun t => fromBlocks (M t) 0 0 (D t)) w = fromBlocks (path M w) 0 0 (path D w) := by
  induction w <;> simp [*, fromBlocks_multiply]

def amp (u : P → W → ℝ) (M : Ten P W W) (y : W → ℝ) : List P → ℝ
  | [] => 0
  | t :: w => u t ⬝ᵥ path M w *ᵥ y

variable (hN : ∀ t, N t = M t + vecMulVec y (u t))
include hN

lemma trace_swap (a t b) : trace (path N (a ++ [t]) * path M b) - trace (path N a * path M (t :: b))
    = amp u M (path N a *ᵥ y) (t :: b) := by
  simp only [path_append, path_cons, path_nil, mul_one, hN, mul_add, add_mul, trace_add, ← mul_assoc,
    add_sub_cancel_left, amp]
  --> ⊢ (path N a * vecMulVec y (u t) * path M b).trace = u t ⬝ᵥ path M b *ᵥ path N a *ᵥ y
  rw [trace_mul_comm, mul_vecMulVec, mul_vecMulVec, trace_vecMulVec, dotProduct_comm]

lemma trace_telescope (w : List P) : trace (path N w) - trace (path M w) = ∑ j ∈ range w.length,
    amp u M (path N ((w.rotate j).drop (w.length - j)) *ᵥ y) ((w.rotate j).take (w.length - j)) := by
  have := sum_range_sub (fun j => trace (path N (w.take j) * path M (w.drop j))) w.length
  --> this : ∑ i ∈ range w.length, ((path N (List.take (i + 1) w) * path M (List.drop (i + 1) w)).trace - (path N (List.take i w) * path M (List.drop i w)).trace) = (path N (List.take w.length w) * path M (List.drop w.length w)).trace - (path N (List.take 0 w) * path M (List.drop 0 w)).trace
  refine Eq.trans (by simp) (this.symm.trans (sum_congr rfl fun j hj => ?_))
  --> j : ℕ;  hj : j ∈ range w.length
  --> ⊢ (path N (List.take (j + 1) w) * path M (List.drop (j + 1) w)).trace - (path N (List.take j w) * path M (List.drop j w)).trace = …
  rw [mem_range] at hj
  --> hj : j < w.length
  rw [List.rotate_eq_drop_append_take hj.le, List.drop_left' (by simp), List.take_left' (by simp),
    List.drop_eq_getElem_cons hj, List.take_succ_eq_append_getElem hj, trace_swap hN]

/-- Split at the last visit to `y`. -/
lemma amp_renew {φ : List P → ℝ} (h0 : φ [] = 1) (h1 : ∀ t w, φ (t :: w) = amp u N y (t :: w)) (v : P → W → ℝ) (w : List P) :
    amp v N y w = ∑ n ∈ range w.length, amp v M y (w.take (n + 1)) * φ (w.drop (n + 1)) := by
  have key (w : List P) : path N w *ᵥ y = ∑ n ∈ range (w.length + 1), φ (w.drop n) • path M (w.take n) *ᵥ y := by
    induction w with
    --> ⊢ path N [] *ᵥ y = ∑ n ∈ range ([].length + 1), φ (List.drop n []) • path M (List.take n []) *ᵥ y
    | nil => simp [h0]
    | cons t w ih =>
      --> t : P
      --> ih : path N w *ᵥ y = ∑ n ∈ range (w.length + 1), φ (List.drop n w) • path M (List.take n w) *ᵥ y
      --> ⊢ path N (t :: w) *ᵥ y = ∑ n ∈ range ((t :: w).length + 1), φ (List.drop n (t :: w)) • path M (List.take n (t :: w)) *ᵥ y
      rw [sum_range_succ', path_cons, ← mulVec_mulVec, hN, add_mulVec, outer_mulVec, ← amp, ← h1, ih]
      --> ⊢ M t *ᵥ ∑ n ∈ range (w.length + 1), φ (List.drop n w) • path M (List.take n w) *ᵥ y + φ (t :: w) • y = ∑ k ∈ range (t :: w).length, φ (List.drop (k + 1) (t :: w)) • path M (List.take (k + 1) (t :: w)) *ᵥ y + φ (List.drop 0 (t :: w)) • path M (List.take 0 (t :: w)) *ᵥ y
      simp [mulVec_sum, mulVec_smul]
  cases w <;> simp [amp, key, dotProduct_sum, mul_comm]

variable [Fintype P] {L : ℕ} {E : ℝ} (hE : ∀ m ≤ L, nrm m (amp u M y) ≤ E)
include hE

lemma nrm_mixed (m k n : ℕ) (hn : n = k + m) (hk : 0 < k) (h : n ≤ L) :
    nrm n (fun w => amp u M (path N (w.drop k) *ᵥ y) (w.take k) - amp u M y w) ≤ E * ((1 + E) ^ m - 1) := by
  induction m generalizing k n with
  | zero =>
    --> hn : n = k + 0
    --> ⊢ (nrm n fun w => amp u M (path N (List.drop k w) *ᵥ y) (List.take k w) - amp u M y w) ≤ E * ((1 + E) ^ 0 - 1)
    rw [nrm_congr (g := 0) fun w hw => by simp [← hw.trans (hn.trans k.add_zero)]]
    --> ⊢ nrm n 0 ≤ E * ((1 + E) ^ 0 - 1)
    simp [nrm]
  | succ m ih =>
    --> ih : ∀ (k n : ℕ), n = k + m → 0 < k → n ≤ L → (nrm n fun w => amp u M (path N (List.drop k w) *ᵥ y) (List.take k w) - amp u M y w) ≤ E * ((1 + E) ^ m - 1)
    --> hn : n = k + (m + 1)  ⊢ … ≤ E * ((1 + E) ^ (m + 1) - 1)
    have h0 := nrm_add (ih 1 _ rfl one_pos (by omega)) (hE _ (by omega)) fun w _ => (sub_add_cancel _ _).symm
    --> h0 : (nrm (1 + m) fun w => amp u M (path N (List.drop 1 w) *ᵥ y) (List.take 1 w)) ≤ E * ((1 + E) ^ m - 1) + E
    refine (nrm_add (ih (k + 1) n (by omega) (by omega) h) (nrm_mul (hE k (by omega)) h0 (by omega))
      fun w hw => ?_).trans_eq (by ring)
    --> w : List P;  hw : w.length = n
    --> ⊢ … = amp u M (path N (List.drop (k + 1) w) *ᵥ y) (List.take (k + 1) w) - amp u M y w + amp u M y (List.take k w) * amp u M (path N (List.drop 1 (List.drop k w)) *ᵥ y) (List.take 1 (List.drop k w))
    have hj : k < w.length := by omega
    obtain ⟨t, b, e⟩ := List.exists_cons_of_length_pos (l := w.take k) (by grind)
    --> t : P;  b : List P;  e : List.take k w = t :: b
    rw [List.drop_eq_getElem_cons hj, List.take_succ_eq_append_getElem hj, e]
    --> ⊢ amp u M (path N (w[k] :: List.drop (k + 1) w) *ᵥ y) (t :: b) - amp u M y w = amp u M (path N (List.drop (k + 1) w) *ᵥ y) (t :: b ++ [w[k]]) - amp u M y w + amp u M y (t :: b) * amp u M (path N (List.drop 1 (w[k] :: List.drop (k + 1) w)) *ᵥ y) (List.take 1 (w[k] :: List.drop (k + 1) w))
    generalize w[k] = s
    --> s : P
    --> ⊢ amp u M (path N (s :: List.drop (k + 1) w) *ᵥ y) (t :: b) - amp u M y w = amp u M (path N (List.drop (k + 1) w) *ᵥ y) (t :: b ++ [s]) - amp u M y w + amp u M y (t :: b) * amp u M (path N (List.drop 1 (s :: List.drop (k + 1) w)) *ᵥ y) (List.take 1 (s :: List.drop (k + 1) w))
    simp [amp, ← mulVec_mulVec, hN, add_mulVec, mulVec_add, outer_mulVec, mulVec_smul]
    --> ⊢ (u t ⬝ᵥ path M b *ᵥ M s *ᵥ path N (List.drop (k + 1) w) *ᵥ y + u s ⬝ᵥ path N (List.drop (k + 1) w) *ᵥ y * u t ⬝ᵥ path M b *ᵥ y - match w with | [] => 0 | t :: w => u t ⬝ᵥ path M w *ᵥ y) = (u t ⬝ᵥ path M b *ᵥ M s *ᵥ path N (List.drop (k + 1) w) *ᵥ y - match w with | [] => 0 | t :: w => u t ⬝ᵥ path M w *ᵥ y) + u t ⬝ᵥ path M b *ᵥ y * u s ⬝ᵥ path N (List.drop (k + 1) w) *ᵥ y
    ring

theorem nrm_second : nrm L (fun w => trace (path N w) - trace (path M w) - ∑ p ∈ range L, amp u M y (w.rotate p))
    ≤ ∑ p ∈ range L, E * ((1 + E) ^ p - 1) := by
  refine le_of_eq_of_le (nrm_congr fun w hw => ?_) (nrm_sum fun p hp =>
    (nrm_rotate _ p).trans_le (nrm_mixed hN hE p (L - p) L (by grind) (by grind) le_rfl))
  --> w : List P;  hw : w.length = L
  --> ⊢ … = ∑ i ∈ range L, (amp u M (path N (List.drop (L - i) (w.rotate i)) *ᵥ y) (List.take (L - i) (w.rotate i)) - amp u M y (w.rotate i))
  rw [trace_telescope hN, hw, sum_sub_distrib]

end Zip

end

section -- Zip.Maj


/-! Majorants: the norms of the blocks of a tensor bound every chain made of it. -/

namespace Zip
open Matrix Finset Hex Cyl
open scoped Kronecker

lemma sum_sum_sq_le {α β : Type*} {S : Finset α} {T : Finset β} {f : β → α → ℝ} {c : β → ℝ} (c0 : ∀ k, 0 ≤ c k)
    (h : ∀ k, ∑ x ∈ S, f k x ^ 2 ≤ c k ^ 2) : ∑ x ∈ S, (∑ k ∈ T, f k x) ^ 2 ≤ (∑ k ∈ T, c k) ^ 2 := by
  simp only [sq, sum_mul_sum, sum_comm (s := S)]
  --> ⊢ ∑ x ∈ T, ∑ y ∈ T, ∑ x_1 ∈ S, f x x_1 * f y x_1 ≤ ∑ i ∈ T, ∑ j ∈ T, c i * c j
  gcongr with k _ l
  --> k : β;  a✝¹ : k ∈ T;  l : β;  a✝ : l ∈ T  ⊢ ∑ x ∈ S, f k x * f l x ≤ c k * c l
  grw [Real.sum_mul_le_sqrt_mul_sqrt, h, h, Real.sqrt_sq (c0 _), Real.sqrt_sq (c0 _)]

lemma sum_mul_le_of_sq {α : Type*} {S : Finset α} {f g : α → ℝ} {a b : ℝ} (a0 : 0 ≤ a) (b0 : 0 ≤ b)
    (hf : ∑ x ∈ S, f x ^ 2 ≤ a ^ 2) (hg : ∑ x ∈ S, g x ^ 2 ≤ b ^ 2) : ∑ x ∈ S, f x * g x ≤ a * b := by
  grw [Real.sum_mul_le_sqrt_mul_sqrt, hf, hg, Real.sqrt_sq a0, Real.sqrt_sq b0]

def sec {α : Type*} [DecidableEq α] (o a : α) : ℕ := if a = o then 0 else 1

lemma sec_lt {α : Type*} [DecidableEq α] (o a : α) : sec o a < 2 := by grind [sec]

variable {P W : Type*} [Fintype P] [Fintype W] [DecidableEq P] {s : W → ℕ} {n i j k : ℕ} {u z : W → ℝ} {c c' : ℝ}

noncomputable def slen (s : W → ℕ) (z : W → ℝ) (k : ℕ) : ℝ := √(∑ a with s a = k, z a ^ 2)

lemma slen_nonneg : 0 ≤ slen s z k := Real.sqrt_nonneg _

lemma slen_sq : slen s z k ^ 2 = ∑ a with s a = k, z a ^ 2 := Real.sq_sqrt (by positivity)

def cut (s : W → ℕ) (z : W → ℝ) (k : ℕ) (a : W) : ℝ := if s a = k then z a else 0

lemma len_cut : len (cut s z k) = slen s z k := by simp [len, slen, cut, sum_filter]

lemma cut_dot : cut s u k ⬝ᵥ z = ∑ a with s a = k, u a * z a := by simp [dotProduct, cut, sum_filter]

lemma abs_cut_dot : |cut s u k ⬝ᵥ z| ≤ slen s u k * slen s z k := by
  grw [← len_cut, ← len_cut, ← abs_dot_le]
  --> ⊢ |cut s u k ⬝ᵥ z| ≤ |cut s u k ⬝ᵥ cut s z k|
  simp +contextual [dotProduct, cut]

lemma sum_sectors (hs : ∀ a, s a < n) (f : W → ℝ) : ∑ k ∈ range n, ∑ a with s a = k, f a = ∑ a, f a :=
  sum_fiberwise_of_maps_to (by simpa) f

lemma mulVec_cut (hs : ∀ a, s a < n) (M : Matrix W W ℝ) (a) : (M *ᵥ z) a = ∑ k ∈ range n, (M *ᵥ cut s z k) a := by
  rw [← Finset.sum_apply, ← mulVec_sum]
  --> ⊢ (M *ᵥ z) a = (M *ᵥ ∑ i ∈ range n, cut s z i) a
  congr; ext; /-> ⊢ z x✝ = (∑ i ∈ range n, cut s z i) x✝ -/ simp [cut, hs]

/-- `c` bounds the block of `M` from sector `k` to sector `j`. -/
structure Blk (M : Matrix W W ℝ) (s : W → ℕ) (j k : ℕ) (c : ℝ) : Prop where
  nonneg : 0 ≤ c
  le : ∀ u z, cut s u j ⬝ᵥ M *ᵥ cut s z k ≤ c * slen s u j * slen s z k

structure Maj (A : Ten P W W) (p : P) (s : W → ℕ) (N : ℕ → ℕ → ℕ → ℝ) : Prop where
  nonneg : ∀ i j k, 0 ≤ N i j k
  le : ∀ i j k z, ∑ t with sec p t = i, slen s (A t *ᵥ cut s z k) j ^ 2 ≤ (N i j k * slen s z k) ^ 2

variable {M : Matrix W W ℝ} {A B : Ten P W W} {p : P} {N N' : ℕ → ℕ → ℕ → ℝ} {Q Q' : ℕ → ℕ → ℝ}

lemma Blk.symm (h : Blk M s j k c) (hM : Mᵀ = M) : Blk M s k j c :=
  ⟨h.1, fun u z => by grw [dotProduct_mulVec, ← mulVec_transpose, hM, dotProduct_comm, h.le, mul_right_comm]⟩

lemma Blk.tr (h : Blk M s j k c) : Blk Mᵀ s k j c :=
  ⟨h.1, fun u z => by grw [dotProduct_mulVec, vecMul_transpose, dotProduct_comm, h.le, mul_right_comm]⟩

lemma Blk.mono (h : Blk M s j k c) (H : c ≤ c') : Blk M s j k c' := ⟨h.1.trans H, fun u z => (h.2 u z).trans (by unfold slen; /-> ⊢ c * √(∑ a with s a = j, u a ^ 2) * √(∑ a with s a = k, z a ^ 2) ≤ c' * √(∑ a with s a = j, u a ^ 2) * √(∑ a with s a = k, z a ^ 2) -/ gcongr)⟩

lemma Blk.min (h : Blk M s j k c) (h' : Blk M s j k c') : Blk M s j k (min c c') := min_rec' _ h h'

lemma Blk.sub_outer (h : Blk M s j k c) (x y : W → ℝ) : Blk (M - vecMulVec x y) s j k (c + slen s x j * slen s y k) := by
  refine ⟨add_nonneg h.1 (mul_nonneg slen_nonneg slen_nonneg), fun u z => ?_⟩
  --> u z : W → ℝ
  --> ⊢ cut s u j ⬝ᵥ (M - vecMulVec x y) *ᵥ cut s z k ≤ (c + slen s x j * slen s y k) * slen s u j * slen s z k
  grw [sub_mulVec, dotProduct_sub, h.le, outer_mulVec, dotProduct_smul, smul_eq_mul, dotProduct_comm y,
    ← neg_abs_le (_ * _ ⬝ᵥ x), abs_mul,
    mul_le_mul abs_cut_dot abs_cut_dot (abs_nonneg _) (mul_nonneg slen_nonneg slen_nonneg)]
  --> ⊢ c * slen s u j * slen s z k - -(slen s z k * slen s y k * (slen s u j * slen s x j)) ≤ …
  linarith

lemma Blk.of_col {o : W} (h : ∀ a, s a = k ↔ a = o) : Blk M s j k (slen s (M · o) j) := by
  classical
  refine ⟨slen_nonneg, fun u z => ?_⟩
  --> u z : W → ℝ  ⊢ cut s u j ⬝ᵥ M *ᵥ cut s z k ≤ slen s (fun x => M x o) j * slen s u j * slen s z k
  have a : M *ᵥ cut s z k = z o • (M · o) := by ext; /-> ⊢ (M *ᵥ cut s z k) x✝ = (z o • fun x => M x o) x✝ -/ simp [mulVec, dotProduct, cut, h, mul_comm]
  have b : slen s z k = |z o| := by simp [slen, h, sum_filter, Real.sqrt_sq_eq_abs]
  grw [le_abs_self (_ ⬝ᵥ _), a, b, dotProduct_smul, smul_eq_mul, abs_mul, abs_cut_dot]
  --> ⊢ |z o| * (slen s u j * slen s (fun x => M x o) j) ≤ slen s (fun x => M x o) j * slen s u j * |z o|
  linarith

lemma Blk.sq_le (h : Blk M s j k c) : ∑ a with s a = j, (M *ᵥ cut s z k) a ^ 2 ≤ (c * slen s z k) ^ 2 := by
  have := h.le (M *ᵥ cut s z k) z
  --> this : cut s (M *ᵥ cut s z k) j ⬝ᵥ M *ᵥ cut s z k ≤ c * slen s (M *ᵥ cut s z k) j * slen s z k
  simp only [cut_dot, ← sq, ← slen_sq] at this ⊢
  --> this : slen s (M *ᵥ cut s z k) j ^ 2 ≤ c * slen s (M *ᵥ cut s z k) j * slen s z k
  --> ⊢ slen s (M *ᵥ cut s z k) j ^ 2 ≤ (c * slen s z k) ^ 2
  linarith [sq_nonneg (slen s (M *ᵥ cut s z k) j - c * slen s z k)]

lemma Blk.full (hs : ∀ a, s a < n) (hM : ∀ j k, Blk M s j k (Q j k)) :
    slen s (M *ᵥ z) j ^ 2 ≤ (∑ l ∈ range n, Q j l * slen s z l) ^ 2 := by
  refine le_of_eq_of_le ?_ (sum_sum_sq_le (fun _ => mul_nonneg (hM ..).1 slen_nonneg) fun _ => (hM ..).sq_le)
  --> ⊢ slen s (M *ᵥ z) j ^ 2 = ∑ x with s x = j, (∑ k ∈ range n, (M *ᵥ cut s z k) x) ^ 2
  simp only [slen_sq, ← mulVec_cut hs]

lemma Blk.sum_le (hs : ∀ a, s a < n) (hM : ∀ j k, Blk M s j k (Q j k)) (z) :
    ∑ a, (M *ᵥ z) a ^ 2 ≤ (∑ j ∈ range n, ∑ k ∈ range n, Q j k ^ 2) * ∑ a, z a ^ 2 := by
  simp only [← sum_sectors hs, ← slen_sq]
  --> ⊢ ∑ x ∈ range n, slen s (M *ᵥ z) x ^ 2 ≤ … * ∑ x ∈ range n, slen s z x ^ 2
  grw [sum_le_sum fun _ _ => (Blk.full hs hM).trans (sum_mul_sq_le_sq_mul_sq ..), ← sum_mul]

lemma Maj.pos (h : Maj A p s N) : 0 ≤ N i j k * slen s z k := mul_nonneg (h.1 ..) slen_nonneg

lemma Maj.le' (h : Maj A p s N) :
    ∑ x ∈ ({t | sec p t = i} : Finset P) ×ˢ ({a | s a = j} : Finset W), (A x.1 *ᵥ cut s z k) x.2 ^ 2 ≤ (N i j k * slen s z k) ^ 2 := by
  simpa only [sum_product, slen_sq] using h.le i j k z

lemma Maj.full (h : Maj A p s N) (hs : ∀ a, s a < n) :
    ∑ t with sec p t = i, slen s (A t *ᵥ z) j ^ 2 ≤ (∑ k ∈ range n, N i j k * slen s z k) ^ 2 := by
  refine le_of_eq_of_le ?_ (sum_sum_sq_le (fun _ => h.pos) fun _ => h.le')
  --> ⊢ … = ∑ x ∈ {t | sec p t = i} ×ˢ {a | s a = j}, (∑ k ∈ range n, (A x.1 *ᵥ cut s z k) x.2) ^ 2
  simp only [sum_product, slen_sq, ← mulVec_cut hs]

lemma Maj.mul (h : Maj A p s N) (hs : ∀ a, s a < n) (hM : ∀ j k, Blk M s j k (Q j k)) :
    Maj (fun t => M * A t) p s fun i j k => ∑ l ∈ range n, Q j l * N i l k := by
  refine ⟨fun _ _ _ => sum_nonneg fun _ _ => mul_nonneg (hM ..).1 (h.1 ..), fun i j k z => ?_⟩
  --> i j k : ℕ;  z : W → ℝ
  --> ⊢ ∑ t with sec p t = i, slen s ((M * A t) *ᵥ cut s z k) j ^ 2 ≤ ((∑ l ∈ range n, Q j l * N i l k) * slen s z k) ^ 2
  simp only [← mulVec_mulVec, sum_mul, mul_assoc]
  --> ⊢ ∑ x with sec p x = i, slen s (M *ᵥ A x *ᵥ cut s z k) j ^ 2 ≤ (∑ x ∈ range n, Q j x * (N i x k * slen s z k)) ^ 2
  refine (sum_le_sum fun _ _ => Blk.full hs hM).trans (sum_sum_sq_le (fun _ => mul_nonneg (hM ..).1 h.pos) fun l => ?_)
  --> l : ℕ
  --> ⊢ ∑ x with sec p x = i, (Q j l * slen s (A x *ᵥ cut s z k) l) ^ 2 ≤ (Q j l * (N i l k * slen s z k)) ^ 2
  simp only [mul_pow (Q j l), ← mul_sum]
  --> ⊢ Q j l ^ 2 * ∑ i with sec p i = i, slen s (A i *ᵥ cut s z k) l ^ 2 ≤ Q j l ^ 2 * (N i l k * slen s z k) ^ 2
  grw [h.le]

lemma Maj.gram (h : Maj A p s N) (h' : Maj B p s N') (hs : ∀ a, s a < n) :
    Blk (∑ t, (A t)ᵀ * B t) s j k (∑ i ∈ range 2, ∑ l ∈ range n, N i l j * N' i l k) := by
  refine ⟨sum_nonneg fun _ _ => sum_nonneg fun _ _ => mul_nonneg (h.1 ..) (h'.1 ..), fun u z => ?_⟩
  --> u z : W → ℝ  ⊢ cut s u j ⬝ᵥ (∑ t, (A t)ᵀ * B t) *ᵥ cut s z k ≤ … * slen s u j * slen s z k
  rw [sum_mulVec, dotProduct_sum, ← sum_sectors (sec_lt p)]
  --> ⊢ ∑ k_1 ∈ range 2, ∑ a with sec p a = k_1, cut s u j ⬝ᵥ ((A a)ᵀ * B a) *ᵥ cut s z k ≤ …
  simp only [← mulVec_mulVec, dotProduct_mulVec _ _ᵀ, vecMul_transpose, sum_mul]
  --> ⊢ ∑ x ∈ range 2, ∑ x with sec p x = x, A x *ᵥ cut s u j ⬝ᵥ B x *ᵥ cut s z k ≤ ∑ x ∈ range 2, ∑ i ∈ range n, N x i j * N' x i k * slen s u j * slen s z k
  refine sum_le_sum fun i _ => ?_
  --> i : ℕ;  x✝ : i ∈ range 2
  --> ⊢ ∑ x with sec p x = i, … ≤ ∑ i_1 ∈ range n, N i i_1 j * N' i i_1 k * slen s u j * slen s z k
  simp only [dotProduct, ← sum_sectors hs]
  --> ⊢ ∑ x with sec p x = i, ∑ k_1 ∈ range n, ∑ i with s i = k_1, (A x *ᵥ cut s u j) i * (B x *ᵥ cut s z k) i ≤ …
  rw [sum_comm]
  --> ⊢ ∑ y ∈ range n, ∑ x with sec p x = i, ∑ i with s i = y, … ≤ …
  refine sum_le_sum fun l _ => ?_
  --> l : ℕ;  x✝ : l ∈ range n
  --> ⊢ ∑ x with sec p x = i, ∑ i with s i = l, … ≤ N i l j * N' i l k * slen s u j * slen s z k
  grw [← sum_product', sum_mul_le_of_sq h.pos h'.pos h.le' h'.le']
  --> ⊢ N i l j * slen s u j * (N' i l k * slen s z k) ≤ N i l j * N' i l k * slen s u j * slen s z k
  linarith

lemma Maj.scale [DecidableEq W] (h : Maj A p s N) {σ : W → ℝ} {c : ℕ → ℝ} (c0 : ∀ j, 0 ≤ c j)
    (hσ : ∀ a, σ a ^ 2 = c (s a) ^ 2) (hB : ∀ t, B t = diagonal σ * A t) : Maj B p s fun i j k => c j * N i j k := by
  refine ⟨fun _ _ _ => mul_nonneg (c0 _) (h.1 ..), fun i j k z => ?_⟩
  --> i j k : ℕ;  z : W → ℝ
  --> ⊢ ∑ t with sec p t = i, slen s (B t *ᵥ cut s z k) j ^ 2 ≤ (c j * N i j k * slen s z k) ^ 2
  grw [mul_assoc, mul_pow, ← h.le]
  --> ⊢ … ≤ c j ^ 2 * ∑ t with sec p t = i, slen s (A t *ᵥ cut s z k) j ^ 2
  simp +contextual only [slen_sq, mul_sum, hB, ← mulVec_mulVec, mulVec_diagonal, mul_pow, hσ, sum_filter, mul_ite,
    mul_zero, le_rfl]

lemma Maj.of_blocks [DecidableEq W] {o : W} (h : Blocks A p o fun i j k => N i j k) (h0 : ∀ i j k, 0 ≤ N i j k) :
    Maj A p (sec o) N := by
  refine ⟨h0, fun i j k z => ?_⟩
  --> i j k : ℕ;  z : W → ℝ
  --> ⊢ ∑ t with sec p t = i, slen (sec o) (A t *ᵥ cut (sec o) z k) j ^ 2 ≤ (N i j k * slen (sec o) z k) ^ 2
  by_cases H : i < 2 ∧ j < 2 ∧ k < 2
  --> H : i < 2 ∧ j < 2 ∧ k < 2
  · have := h.le ⟨i, H.1⟩ ⟨j, H.2.1⟩ ⟨k, H.2.2⟩ (cut (sec o) z k)
    --> this : (∀ (b : W), sector o b ≠ ⟨k, ⋯⟩ → cut (sec o) z k b = 0) → ∑ s with sector p s = ⟨i, ⋯⟩, ∑ a with sector o a = ⟨j, ⋯⟩, (A s *ᵥ cut (sec o) z k) a ^ 2 ≤ N ↑⟨i, ⋯⟩ ↑⟨j, ⋯⟩ ↑⟨k, ⋯⟩ ^ 2 * ∑ b, cut (sec o) z k b ^ 2
    simp only [ne_eq, Fin.ext_iff, sector, apply_ite Fin.val] at this
    --> this : (∀ (b : W), ¬(if b = o then ↑0 else ↑1) = k → cut (sec o) z k b = 0) → ∑ x with (if x = p then ↑0 else ↑1) = i, ∑ x_1 with (if x_1 = o then ↑0 else ↑1) = j, (A x *ᵥ cut (sec o) z k) x_1 ^ 2 ≤ N i j k ^ 2 * ∑ b, cut (sec o) z k b ^ 2
    simp only [slen_sq]
    --> ⊢ ∑ x with sec p x = i, ∑ a with sec o a = j, (A x *ᵥ cut (sec o) z k) a ^ 2 ≤ (N i j k * slen (sec o) z k) ^ 2
    rw [mul_pow, ← len_cut, len_sq]
    --> ⊢ … ≤ N i j k ^ 2 * ∑ i, cut (sec o) z k i ^ 2
    exact this fun _ h => if_neg h
  --> H : ¬(i < 2 ∧ j < 2 ∧ k < 2)
  refine le_of_eq_of_le (sum_eq_zero fun t ht => slen_sq.trans (sum_eq_zero fun a ha => ?_)) (sq_nonneg _)
  --> t : P;  ht : t ∈ {t | sec p t = i};  a : W;  ha : a ∈ {a | sec o a = j}
  --> ⊢ (A t *ᵥ cut (sec o) z k) a ^ 2 = 0
  have : cut (sec o) z k = 0 := funext fun b => if_neg (by grind [sec])
  simp [this]

/-- `B` is `A` acting on one factor of a product. -/
lemma Maj.kron {U V : Type*} [Fintype U] [Fintype V] (h : Maj A p s N) {B : Ten P U U} {r : U → ℕ} (e : V × W ≃ U)
    (s' : V → ℕ) (f g : ℕ → ℕ) (hr : ∀ b a j, r (e (b, a)) = j ↔ s' b = g j ∧ s a = f j)
    (hB : ∀ t z b a, (B t *ᵥ z) (e (b, a)) ^ 2 = (A t *ᵥ fun a => z (e (b, a))) a ^ 2) :
    Maj B p r fun i j k => if g j = g k then N i (f j) (f k) else 0 := by
  refine ⟨fun _ _ _ => ite_nonneg (h.1 ..) le_rfl, fun i j k z => ?_⟩
  --> i j k : ℕ;  z : U → ℝ
  --> ⊢ ∑ t with sec p t = i, slen r (B t *ᵥ cut r z k) j ^ 2 ≤ ((if g j = g k then N i (f j) (f k) else 0) * slen r z k) ^ 2
  have e1 (z : U → ℝ) (j) : slen r z j ^ 2 = ∑ b with s' b = g j, slen s (fun a => z (e (b, a))) (f j) ^ 2 := by
    simp [slen_sq, sum_filter, ← e.sum_comp, Fintype.sum_prod_type, hr, ite_and]
  have e2 (b) : (fun a => cut r z k (e (b, a))) = cut s (fun a => if s' b = g k then z (e (b, a)) else 0) (f k) := by
    ext; /-> x✝ : W  ⊢ cut r z k (e (b, x✝)) = cut s (fun a => if s' b = g k then z (e (b, a)) else 0) (f k) x✝ -/ simp only [cut, hr, ← ite_and, and_comm]
  simp only [mul_pow, e1]
  --> ⊢ ∑ x with sec p x = i, ∑ b with s' b = g j, slen s (fun a => (B x *ᵥ cut r z k) (e (b, a))) (f j) ^ 2 ≤ … ^ 2 * ∑ b with s' b = g k, slen s (fun a => z (e (b, a))) (f k) ^ 2
  conv_lhs => simp only [slen_sq, hB, e2]; simp only [← slen_sq (s := s)]
  --> ⊢ ∑ x with sec p x = i, ∑ x_1 with s' x_1 = g j, slen s (A x *ᵥ cut s (fun a => if s' x_1 = g k then z (e (x_1, a)) else 0) (f k)) (f j) ^ 2 ≤ …
  grw [sum_comm, sum_le_sum fun _ _ => h.le ..]
  --> ⊢ ∑ i_1 with s' i_1 = g j, (N i (f j) (f k) * slen s (fun a => if s' i_1 = g k then z (e (i_1, a)) else 0) (f k)) ^ 2 ≤ …
  split_ifs with H <;> simp +contextual [sum_filter, H, mul_pow, mul_sum, slen]

noncomputable def quad (n : ℕ) (s : W → ℕ) (Q : ℕ → ℕ → ℝ) (z : W → ℝ) : ℝ :=
  ∑ j ∈ range n, ∑ k ∈ range n, Q j k * (slen s z j * slen s z k)

/-- The quadratic form after one more site, whose leg is in a sector `≥ i0`. -/
def push (n : ℕ) (N : ℕ → ℕ → ℕ → ℝ) (i0 : ℕ) (Q : ℕ → ℕ → ℝ) (k k' : ℕ) : ℝ :=
  ∑ j ∈ range n, ∑ j' ∈ range n, Q j j' * ∑ i ∈ range 2, if i0 ≤ i then N i j k * N i j' k' else 0

lemma quad_mono (h : ∀ j < n, ∀ k < n, Q j k ≤ Q' j k) : quad n s Q z ≤ quad n s Q' z :=
  sum_le_sum fun j hj => sum_le_sum fun k hk =>
    mul_le_mul_of_nonneg_right (h j (mem_range.1 hj) k (mem_range.1 hk)) (mul_nonneg slen_nonneg slen_nonneg)

lemma quad_one (hs : ∀ a, s a < n) : quad n s (fun j k => if j = k then 1 else 0) z = ∑ a, z a ^ 2 := by
  simp +contextual [quad, ← sq, slen_sq, sum_sectors hs, -mem_range]

lemma quad_le (hs : ∀ a, s a < n) : quad n s Q z ≤ √(∑ j ∈ range n, ∑ k ∈ range n, Q j k ^ 2) * ∑ a, z a ^ 2 := by
  grw [quad, ← sum_product', Real.sum_mul_le_sqrt_mul_sqrt]
  --> ⊢ √(∑ i ∈ range n ×ˢ range n, Q i.1 i.2 ^ 2) * √(∑ i ∈ range n ×ˢ range n, (slen s z i.1 * slen s z i.2) ^ 2) ≤ …
  simp only [sum_product, mul_pow, ← mul_sum, ← sum_mul, slen_sq, sum_sectors hs]
  --> ⊢ √(∑ x ∈ range n, ∑ x_1 ∈ range n, Q x x_1 ^ 2) * √((∑ a, z a ^ 2) * ∑ a, z a ^ 2) ≤ √(∑ x ∈ range n, ∑ x_1 ∈ range n, Q x x_1 ^ 2) * ∑ a, z a ^ 2
  rw [Real.sqrt_mul_self (by positivity)]

lemma dot_sq_le_quad (hs : ∀ a, s a < n) {x : ℕ → ℝ} (h : ∀ k, slen s u k ≤ x k) : (u ⬝ᵥ z) ^ 2 ≤ quad n s (fun j k => x j * x k) z := by
  have : |u ⬝ᵥ z| ≤ ∑ k ∈ range n, x k * slen s z k := by
    grw [dotProduct, ← sum_sectors hs, abs_sum_le_sum_abs]
    --> ⊢ ∑ i ∈ range n, |∑ a with s a = i, u a * z a| ≤ ∑ k ∈ range n, x k * slen s z k
    exact sum_le_sum fun _ _ => cut_dot (u := u) ▸ abs_cut_dot.trans (mul_le_mul_of_nonneg_right (h _) slen_nonneg)
  grw [← sq_abs, this, sq, sum_mul_sum]
  --> ⊢ ∑ i ∈ range n, ∑ j ∈ range n, x i * slen s z i * (x j * slen s z j) ≤ quad n s (fun j k => x j * x k) z
  exact sum_le_sum fun _ _ => sum_le_sum fun _ _ => (mul_mul_mul_comm ..).le

lemma Maj.step (h : Maj A p s N) (hs : ∀ a, s a < n) (Q0 : ∀ j < n, ∀ k < n, 0 ≤ Q j k) (i0 : ℕ) :
    ∑ t with i0 ≤ sec p t, quad n s Q (A t *ᵥ z) ≤ quad n s (push n N i0 Q) z := by
  have e (f : P → ℝ) : ∑ t with i0 ≤ sec p t, f t = ∑ i ∈ range 2 with i0 ≤ i, ∑ t with sec p t = i, f t := by
    rw [sum_fiberwise_eq_sum_filter]; /-> ⊢ ∑ t with i0 ≤ sec p t, f t = ∑ i with sec p i ∈ {i ∈ range 2 | i0 ≤ i}, f i -/ simp only [mem_filter, mem_range, sec_lt, true_and]
  simp only [quad, push, ← sum_filter, ← sum_product' (range n)]
  --> ⊢ ∑ t with i0 ≤ sec p t, ∑ x ∈ range n ×ˢ range n, Q x.1 x.2 * (slen s (A t *ᵥ z) x.1 * slen s (A t *ᵥ z) x.2) ≤ ∑ x ∈ range n ×ˢ range n, (∑ x_1 ∈ range n ×ˢ range n, Q x_1.1 x_1.2 * ∑ a ∈ range 2 with i0 ≤ a, N a x_1.1 x.1 * N a x_1.2 x.2) * (slen s z x.1 * slen s z x.2)
  simp only [sum_mul]
  --> ⊢ … ≤ ∑ x ∈ range n ×ˢ range n, ∑ i ∈ range n ×ˢ range n, (Q i.1 i.2 * ∑ a ∈ range 2 with i0 ≤ a, N a i.1 x.1 * N a i.2 x.2) * (slen s z x.1 * slen s z x.2)
  rw [sum_comm, sum_comm (t := _ ×ˢ _)]
  --> ⊢ ∑ y ∈ range n ×ˢ range n, ∑ x with i0 ≤ sec p x, Q y.1 y.2 * (slen s (A x *ᵥ z) y.1 * slen s (A x *ᵥ z) y.2) ≤ ∑ y ∈ range n ×ˢ range n, ∑ x ∈ range n ×ˢ range n, (Q y.1 y.2 * ∑ a ∈ range 2 with i0 ≤ a, N a y.1 x.1 * N a y.2 x.2) * (slen s z x.1 * slen s z x.2)
  refine sum_le_sum fun j hj => ?_
  --> j : ℕ × ℕ;  hj : j ∈ range n ×ˢ range n
  --> ⊢ ∑ x with i0 ≤ sec p x, Q j.1 j.2 * (slen s (A x *ᵥ z) j.1 * slen s (A x *ᵥ z) j.2) ≤ ∑ x ∈ range n ×ˢ range n, (Q j.1 j.2 * ∑ a ∈ range 2 with i0 ≤ a, N a j.1 x.1 * N a j.2 x.2) * (slen s z x.1 * slen s z x.2)
  simp only [mul_assoc, ← mul_sum]
  --> ⊢ Q j.1 j.2 * ∑ i with i0 ≤ sec p i, slen s (A i *ᵥ z) j.1 * slen s (A i *ᵥ z) j.2 ≤ Q j.1 j.2 * ∑ i ∈ range n ×ˢ range n, (∑ a ∈ range 2 with i0 ≤ a, N a j.1 i.1 * N a j.2 i.2) * (slen s z i.1 * slen s z i.2)
  refine mul_le_mul_of_nonneg_left ?_ (by grind)
  --> ⊢ ∑ i with i0 ≤ sec p i, slen s (A i *ᵥ z) j.1 * slen s (A i *ᵥ z) j.2 ≤ ∑ i ∈ range n ×ˢ range n, (∑ a ∈ range 2 with i0 ≤ a, N a j.1 i.1 * N a j.2 i.2) * (slen s z i.1 * slen s z i.2)
  simp only [sum_mul]
  --> ⊢ … ≤ ∑ x ∈ range n ×ˢ range n, ∑ i ∈ range 2 with i0 ≤ i, N i j.1 x.1 * N i j.2 x.2 * (slen s z x.1 * slen s z x.2)
  rw [e, sum_comm (s := _ ×ˢ _)]
  --> ⊢ ∑ i ∈ range 2 with i0 ≤ i, ∑ t with sec p t = i, slen s (A t *ᵥ z) j.1 * slen s (A t *ᵥ z) j.2 ≤ ∑ y ∈ range 2 with i0 ≤ y, ∑ x ∈ range n ×ˢ range n, N y j.1 x.1 * N y j.2 x.2 * (slen s z x.1 * slen s z x.2)
  refine sum_le_sum fun i _ => ?_
  --> i : ℕ;  x✝ : i ∈ {i ∈ range 2 | i0 ≤ i}
  --> ⊢ … ≤ ∑ x ∈ range n ×ˢ range n, N i j.1 x.1 * N i j.2 x.2 * (slen s z x.1 * slen s z x.2)
  grw [sum_mul_le_of_sq (sum_nonneg fun _ _ => h.pos) (sum_nonneg fun _ _ => h.pos) (h.full hs) (h.full hs),
    sum_product, sum_mul_sum]
  --> ⊢ ∑ i_1 ∈ range n, ∑ j_1 ∈ range n, N i j.1 i_1 * slen s z i_1 * (N i j.2 j_1 * slen s z j_1) ≤ ∑ x ∈ range n, ∑ y ∈ range n, N i j.1 (x, y).1 * N i j.2 (x, y).2 * (slen s z (x, y).1 * slen s z (x, y).2)
  exact sum_le_sum fun _ _ => sum_le_sum fun _ _ => (mul_mul_mul_comm ..).le

/-- The legs `k` with `π k = 1` are excited. -/
def Exc (p : P) (π : ℕ → ℕ) (w : List P) : Prop := ∀ x ∈ w.zipIdx, π x.2 ≤ sec p x.1

instance (π w) : Decidable (Exc p π w) := by unfold Exc; /-> ⊢ Decidable (∀ x ∈ w.zipIdx, π x.2 ≤ sec p x.1) -/ infer_instance

variable [DecidableEq W]

theorem Maj.chain (h : Maj A p s N) (hs : ∀ a, s a < n) (π : ℕ → ℕ) (Q : ℕ → ℕ → ℕ → ℝ)
    (Q0 : ∀ j < n, ∀ k < n, 0 ≤ Q 0 j k) (hQ : ∀ m, ∀ j < n, ∀ k < n, push n N (π m) (Q m) j k ≤ Q (m + 1) j k) (m : ℕ) :
    (∀ j < n, ∀ k < n, 0 ≤ Q m j k) ∧
      ∀ z, ∑ w ∈ words m with Exc p π w, quad n s (Q 0) (path A w *ᵥ z) ≤ quad n s (Q m) z := by
  induction m with
  --> ⊢ (∀ j < n, ∀ k < n, 0 ≤ Q 0 j k) ∧ ∀ (z : W → ℝ), ∑ w ∈ words 0 with Exc p π w, quad n s (Q 0) (path A w *ᵥ z) ≤ quad n s (Q 0) z
  | zero => exact ⟨Q0, by simp [filter_singleton, show Exc p π [] by simp [Exc]]⟩
  | succ m ih =>
    --> ih : (∀ j < n, ∀ k < n, 0 ≤ Q m j k) ∧ ∀ (z : W → ℝ), ∑ w ∈ words m with Exc p π w, quad n s (Q 0) (path A w *ᵥ z) ≤ quad n s (Q m) z
    --> ⊢ (∀ j < n, ∀ k < n, 0 ≤ Q (m + 1) j k) ∧ ∀ (z : W → ℝ), ∑ w ∈ words (m + 1) with Exc p π w, quad n s (Q 0) (path A w *ᵥ z) ≤ quad n s (Q (m + 1)) z
    refine ⟨fun j hj k hk => le_trans ?_ (hQ m j hj k hk), fun z => ?_⟩
    --> j : ℕ;  hj : j < n;  k : ℕ;  hk : k < n  ⊢ 0 ≤ push n N (π m) (Q m) j k
    · exact sum_nonneg fun _ a => sum_nonneg fun _ b => mul_nonneg (ih.1 _ (mem_range.1 a) _ (mem_range.1 b))
        (sum_nonneg fun _ _ => ite_nonneg (mul_nonneg (h.1 ..) (h.1 ..)) le_rfl)
    --> z : W → ℝ
    grw [← quad_mono (hQ m), ← h.step hs ih.1, ← sum_le_sum fun t _ => ih.2 (A t *ᵥ z), sum_filter, sum_words_snoc,
      sum_filter]
    --> ⊢ (∑ t, ∑ w ∈ words m, if Exc p π (w ++ [t]) then quad n s (Q 0) (path A (w ++ [t]) *ᵥ z) else 0) ≤ ∑ a, if π m ≤ sec p a then ∑ w ∈ words m with Exc p π w, quad n s (Q 0) (path A w *ᵥ A a *ᵥ z) else 0
    refine sum_le_sum fun t _ => ?_
    --> t : P;  x✝ : t ∈ univ
    --> ⊢ (∑ w ∈ words m, …) ≤ if π m ≤ sec p t then ∑ w ∈ words m with Exc p π w, quad n s (Q 0) (path A w *ᵥ A t *ᵥ z) else 0
    have e (w : List P) : Exc p π (w ++ [t]) ↔ Exc p π w ∧ π w.length ≤ sec p t := by
      simp only [Exc, List.zipIdx_append, List.forall_mem_append]; /-> ⊢ ((∀ x ∈ w.zipIdx, π x.2 ≤ sec p x.1) ∧ ∀ x ∈ [t].zipIdx (0 + w.length), π x.2 ≤ sec p x.1) ↔ (∀ x ∈ w.zipIdx, π x.2 ≤ sec p x.1) ∧ π w.length ≤ sec p t -/ simp
    rw [← sum_filter, filter_congr fun w hw => by rw [e, mem_words.1 hw]]
    --> ⊢ ∑ a ∈ words m with Exc p π a ∧ π m ≤ sec p t, quad n s (Q 0) (path A (a ++ [t]) *ᵥ z) ≤ …
    split_ifs with ht <;> simp [ht]

variable {O : Type*} [Fintype O] {R : Matrix O W ℝ}

omit [DecidableEq P] in
lemma mass_eq_sum : mass A R k z = ∑ w ∈ words k, ∑ o, (R *ᵥ path A w *ᵥ z) o ^ 2 := by
  induction k generalizing z <;> simp [mass, sum_words_snoc, *]

omit [DecidableEq W] in
lemma Maj.adjoint (h : Maj A p s N) (hs : ∀ a, s a < n) (Y : P → W → ℝ) :
    slen s (∑ t, Y t ᵥ* A t) k ^ 2 ≤ (∑ i ∈ range 2, ∑ j ∈ range n, N i j k ^ 2) * ∑ t, ∑ a, Y t a ^ 2 := by
  generalize e : ∑ t, Y t ᵥ* A t = z
  --> z : W → ℝ;  e : ∑ t, Y t ᵥ* A t = z
  --> ⊢ slen s z k ^ 2 ≤ (∑ i ∈ range 2, ∑ j ∈ range n, N i j k ^ 2) * ∑ t, ∑ a, Y t a ^ 2
  have a : slen s z k ^ 2 = ∑ t, Y t ⬝ᵥ A t *ᵥ cut s z k := by
    simp only [dotProduct_mulVec, ← sum_dotProduct, e, dotProduct_comm z, cut_dot, slen_sq, ← sq]
  have b : ∑ t, ∑ a, (A t *ᵥ cut s z k) a ^ 2 ≤ (∑ i ∈ range 2, ∑ j ∈ range n, N i j k ^ 2) * slen s z k ^ 2 := by
    simp only [← sum_sectors hs, ← sum_sectors (sec_lt p), ← slen_sq, sum_mul, ← mul_pow]
    --> ⊢ ∑ k_1 ∈ range 2, ∑ a with sec p a = k_1, ∑ x ∈ range n, slen s (A a *ᵥ cut s z k) x ^ 2 ≤ ∑ x ∈ range 2, ∑ x_1 ∈ range n, (N x x_1 k * slen s z k) ^ 2
    exact sum_le_sum fun _ _ => sum_comm.trans_le (sum_le_sum fun _ _ => h.le ..)
  have c := sum_mul_sq_le_sq_mul_sq univ (fun x : P × W => Y x.1 x.2) fun x => (A x.1 *ᵥ cut s z k) x.2
  --> c : (∑ i, Y i.1 i.2 * (A i.1 *ᵥ cut s z k) i.2) ^ 2 ≤ (∑ i, Y i.1 i.2 ^ 2) * ∑ i, (A i.1 *ᵥ cut s z k) i.2 ^ 2
  simp only [Fintype.sum_prod_type, ← dotProduct.eq_1 (Y _), ← a] at c
  --> c : (slen s z k ^ 2) ^ 2 ≤ (∑ x, ∑ x_1, Y x x_1 ^ 2) * ∑ x, ∑ x_1, (A x *ᵥ cut s z k) x_1 ^ 2
  grw [b] at c
  --> c : (slen s z k ^ 2) ^ 2 ≤ (∑ x, ∑ x_1, Y x x_1 ^ 2) * ((∑ i ∈ range 2, ∑ j ∈ range n, N i j k ^ 2) * slen s z k ^ 2)
  rcases (sq_nonneg (slen s z k)).eq_or_lt with h | h
  --> h : 0 = slen s z k ^ 2
  exacts [h ▸ by positivity, le_of_mul_le_mul_right (by linarith) h]

end Zip

end

section -- Zip.Pattern


/-! Overlaps of local terms round a ring, sorted by which legs are excited. -/

namespace Zip
open Matrix Finset Hex Cyl

variable {P W : Type*} [DecidableEq P] [Fintype W] [DecidableEq W] {p t : P} {π : ℕ → ℕ} {w : List P} {L m n q : ℕ}

/-- Leg `k` is not in sector `π k`. -/
def Avoid (p : P) (π : ℕ → ℕ) (w : List P) : Prop := ∀ k (h : k < w.length), sec p w[k] ≠ π k

instance : Decidable (Avoid p π w) := Nat.decidableBallLT ..

lemma avoid_cons : Avoid p π (t :: w) ↔ Avoid p (fun k => π (k + 1)) w ∧ sec p t ≠ π 0 :=
  ⟨fun h => ⟨fun k a => h (k + 1) (by simpa), h 0 (by simp)⟩,
    fun h => fun | 0, _ => h.2 | k + 1, a => h.1 k (by simpa using a)⟩

lemma Avoid.rest (h : Avoid p π w) : Avoid p (fun k => π ((k + (n + q)) % w.length)) ((w.rotate q).drop n) :=
  fun k _ => by simp only [List.getElem_drop, List.getElem_rotate, add_comm n k, add_assoc]; /-> ⊢ sec p w[(k + (n + q)) % w.length] ≠ π ((k + (n + q)) % w.length) -/ apply h

lemma avoid_two : Avoid p (fun _ => 2) w := fun _ _ => (sec_lt ..).ne

variable [Fintype P] {x : List P → ℕ → ℝ} {N : ℕ → ℕ → ℕ → ℝ}

structure Dom (p : P) (x : List P → ℕ → ℝ) (N : ℕ → ℕ → ℕ → ℝ) : Prop where
  pos : ∀ w k, 0 ≤ x w k
  nonneg : ∀ i j k, 0 ≤ N i j k
  le : ∀ i j w, ∑ t with sec p t = i, x (t :: w) j ^ 2 ≤ (∑ k ∈ range 3, N i j k * x w k) ^ 2

def moment (p : P) (x : List P → ℕ → ℝ) (π : ℕ → ℕ) (n a : ℕ) : ℝ := ∑ w ∈ words n with Avoid p π w, x w (a / 3) * x w (a % 3)

lemma Dom.moment_nonneg (h : Dom p x N) (a) : 0 ≤ moment p x π n a := sum_nonneg fun _ _ => mul_nonneg (h.pos ..) (h.pos ..)

lemma Dom.step (h : Dom p x N) {c : ℕ} (hc : c = π 0 ∨ c = 2) (a) : moment p x π (n + 1) a ≤ ∑ b ∈ range 9,
    (∑ i ∈ range 2, if i ≠ c then N i (a / 3) (b / 3) * N i (a % 3) (b % 3) else 0) * moment p x (fun k => π (k + 1)) n b := by
  have e (f : P → ℝ) (f0 : ∀ t, 0 ≤ f t) : ∑ t with sec p t ≠ π 0, f t ≤ ∑ i ∈ range 2 with i ≠ c, ∑ t with sec p t = i, f t := by
    rw [sum_fiberwise_eq_sum_filter]
    --> ⊢ ∑ t with sec p t ≠ π 0, f t ≤ ∑ i with sec p i ∈ {i ∈ range 2 | i ≠ c}, f i
    exact sum_le_sum_of_subset_of_nonneg (by grind [sec]) fun _ _ _ => f0 _
  have pos (i j w) : 0 ≤ ∑ k ∈ range 3, N i j k * x w k := sum_nonneg fun _ _ => mul_nonneg (h.nonneg ..) (h.pos ..)
  rw [moment, sum_filter, sum_words_succ]
  --> ⊢ (∑ w ∈ words n, ∑ t, if Avoid p π (t :: w) then x (t :: w) (a / 3) * x (t :: w) (a % 3) else 0) ≤ …
  simp only [avoid_cons, ite_and, sum_ite_irrel, sum_const_zero]
  --> ⊢ (∑ x_1 ∈ words n, if Avoid p (fun k => π (k + 1)) x_1 then ∑ x_2, if sec p x_2 ≠ π 0 then x (x_2 :: x_1) (a / 3) * x (x_2 :: x_1) (a % 3) else 0 else 0) ≤ …
  simp only [moment, ← sum_filter, mul_sum, sum_comm (s := range 9)]
  --> ⊢ ∑ a_1 ∈ words n with Avoid p (fun k => π (k + 1)) a_1, ∑ a_2 with sec p a_2 ≠ π 0, x (a_2 :: a_1) (a / 3) * x (a_2 :: a_1) (a % 3) ≤ ∑ y ∈ words n with Avoid p (fun k => π (k + 1)) y, ∑ x_1 ∈ range 9, (∑ a_1 ∈ range 2 with a_1 ≠ c, N a_1 (a / 3) (x_1 / 3) * N a_1 (a % 3) (x_1 % 3)) * (x y (x_1 / 3) * x y (x_1 % 3))
  gcongr ∑ w ∈ _, ?_
  --> w : List P;  a✝ : w ∈ {a ∈ words n | Avoid p (fun k => π (k + 1)) a}
  --> ⊢ ∑ a_1 with sec p a_1 ≠ π 0, x (a_1 :: w) (a / 3) * x (a_1 :: w) (a % 3) ≤ ∑ x_1 ∈ range 9, … * (x w (x_1 / 3) * x w (x_1 % 3))
  simp only [sum_mul, sum_comm (s := range 9)]
  --> ⊢ … ≤ ∑ y ∈ range 2 with y ≠ c, ∑ x_1 ∈ range 9, N y (a / 3) (x_1 / 3) * N y (a % 3) (x_1 % 3) * (x w (x_1 / 3) * x w (x_1 % 3))
  refine (e _ fun _ => mul_nonneg (h.pos ..) (h.pos ..)).trans (sum_le_sum fun i _ => ?_)
  --> i : ℕ;  x✝ : i ∈ {i ∈ range 2 | i ≠ c}
  --> ⊢ ∑ t with sec p t = i, x (t :: w) (a / 3) * x (t :: w) (a % 3) ≤ ∑ x_1 ∈ range 9, N i (a / 3) (x_1 / 3) * N i (a % 3) (x_1 % 3) * (x w (x_1 / 3) * x w (x_1 % 3))
  grw [sum_mul_le_of_sq (pos ..) (pos ..) (h.le ..) (h.le ..)]
  --> ⊢ (∑ k ∈ range 3, N i (a / 3) k * x w k) * ∑ k ∈ range 3, N i (a % 3) k * x w k ≤ …
  simp only [sum_range_succ, sum_range_zero]
  exact le_of_eq (by ring_nf)

section
variable {M : Ten P W W} {o : W} {f : ℕ → ℝ}

lemma slen_add_le {α : Type*} [Fintype α] {s : α → ℕ} {u v z : α → ℝ} {c : ℝ} (h : ∀ a, z a = c * u a + v a) :
    slen s z n ≤ slen s u n * |c| + slen s v n := by
  grw [← len_cut, ← len_cut, ← len_cut, mul_comm, ← len_smul, ← len_add_le]
  --> ⊢ len (cut s z n) ≤ len (c • cut s u n + cut s v n)
  exact (congrArg len (by ext; simp [cut, h, ite_add_ite])).le

/-- The vacuum part, the excited part, and what the next leg can take from one to the other. -/
noncomputable def part (M : Ten P W W) (p : P) (o : W) (z : W → ℝ) (k : ℕ) : ℝ :=
  if k = 2 then slen (sec p) (fun s => (M s *ᵥ cut (sec o) z 1) o) 1 else slen (sec o) z k

lemma slen_vac (z : W → ℝ) : slen (sec o) z 0 = |z o| := by simp [slen, sec, sum_filter, Real.sqrt_sq_eq_abs]

lemma part_single (k) : part M p o (Pi.single o 1) k = if k = 0 then 1 else 0 := by
  have : cut (sec o) (Pi.single o 1) 1 = 0 := by ext; /-> ⊢ cut (sec o) (Pi.single o 1) 1 x✝ = 0 x✝ -/ simp +contextual [cut, sec]
  cases k <;> simp [part, this, slen, Pi.single_apply, show sec o o = 0 from if_pos rfl]

theorem Maj.dom (h : Maj M p (sec o) N) (hf : ∀ i, √(∑ t with sec p t = i, part M p o (M t · o) 2 ^ 2) ≤ f i) (v) :
    Dom p (fun w => part M p o (path M w *ᵥ v)) fun i j k => if k = 0 then if j = 2 then f i else N i j 0 else
      if i = 1 ∧ j = 0 then if k = 2 then 1 else 0 else if k = 2 then 0 else if j = 2 then N 1 0 1 * N i 1 1 else N i j 1 := by
  have pos (z k) : 0 ≤ part M p o z k := ite_nonneg slen_nonneg slen_nonneg
  have f0 (i) : 0 ≤ f i := (Real.sqrt_nonneg _).trans (hf i)
  refine (fun N0 => ⟨fun _ => pos _, N0, fun i j w => ?_⟩) fun _ _ _ => by split_ifs <;> bound [h.1]
  --> N0 : ∀ (x x_1 x_2 : ℕ), 0 ≤ if x_2 = 0 then if x_1 = 2 then f x else N x x_1 0 else if x = 1 ∧ x_1 = 0 then if x_2 = 2 then 1 else 0 else if x_2 = 2 then 0 else if x_1 = 2 then N 1 0 1 * N x 1 1 else N x x_1 1
  --> i j : ℕ;  w : List P
  --> ⊢ ∑ t with sec p t = i, part M p o (path M (t :: w) *ᵥ v) j ^ 2 ≤ (∑ k ∈ range 3, (if k = 0 then if j = 2 then f i else N i j 0 else …) * part M p o (path M w *ᵥ v) k) ^ 2
  simp only [path_cons, ← mulVec_mulVec]
  --> ⊢ ∑ x with sec p x = i, part M p o (M x *ᵥ path M w *ᵥ v) j ^ 2 ≤ …
  generalize path M w *ᵥ v = z
  --> z : W → ℝ
  --> ⊢ ∑ x with sec p x = i, part M p o (M x *ᵥ z) j ^ 2 ≤ (∑ k ∈ range 3, … * part M p o z k) ^ 2
  have e (t) (z : W → ℝ) : M t *ᵥ cut (sec o) z 0 = fun a => z o * M t a o := by
    ext; /-> ⊢ (M t *ᵥ cut (sec o) z 0) x✝ = z o * M t x✝ o -/ simp [mulVec, dotProduct, cut, sec, mul_comm]
  have e' (t a) : (M t *ᵥ z) a = z o * M t a o + (M t *ᵥ cut (sec o) z 1) a := by
    rw [mulVec_cut (sec_lt o), sum_range_succ, sum_range_one, e]
  have a (t) : part M p o (M t *ᵥ z) j ≤ part M p o (M t · o) j * |z o| + part M p o (M t *ᵥ cut (sec o) z 1) j := by
    unfold part
    --> ⊢ (if j = 2 then slen (sec p) (fun s => (M s *ᵥ cut (sec o) (M t *ᵥ z) 1) o) 1 else slen (sec o) (M t *ᵥ z) j) ≤ (if j = 2 then slen (sec p) (fun s => (M s *ᵥ cut (sec o) (fun x => M t x o) 1) o) 1 else slen (sec o) (fun x => M t x o) j) * |z o| + if j = 2 then slen (sec p) (fun s => (M s *ᵥ cut (sec o) (M t *ᵥ cut (sec o) z 1) 1) o) 1 else slen (sec o) (M t *ᵥ cut (sec o) z 1) j
    split
    --> h✝ : j = 2  ⊢ … ≤ … * |z o| + …
    · refine slen_add_le fun s => ?_
      --> s : P  ⊢ (M s *ᵥ cut (sec o) (M t *ᵥ z) 1) o = z o * … + …
      rw [show cut (sec o) (M t *ᵥ z) 1 = z o • cut (sec o) (M t · o) 1 + cut (sec o) (M t *ᵥ cut (sec o) z 1) 1 by
        ext; /-> ⊢ cut (sec o) (M t *ᵥ z) 1 x✝ = (… + …) x✝ -/ simp [cut.eq_1 _ _ _ _, e', ite_add_ite]]
      --> ⊢ (M s *ᵥ (z o • cut (sec o) (fun x => M t x o) 1 + …)) o = z o * (M s *ᵥ cut (sec o) (fun x => M t x o) 1) o + (M s *ᵥ cut (sec o) (M t *ᵥ cut (sec o) z 1) 1) o
      simp [mulVec_add, mulVec_smul]
    --> h✝ : ¬j = 2  ⊢ slen (sec o) (M t *ᵥ z) j ≤ slen (sec o) (fun x => M t x o) j * |z o| + …
    · exact slen_add_le (e' t)
  have key {f g : P → ℝ} {a b : ℝ} (a0 : 0 ≤ a) (b0 : 0 ≤ b) (hf : ∑ t with sec p t = i, f t ^ 2 ≤ a ^ 2)
      (hg : ∑ t with sec p t = i, g t ^ 2 ≤ b ^ 2) : ∑ t with sec p t = i, (f t + g t) ^ 2 ≤ (a + b) ^ 2 := by
    simp only [add_sq, sum_add_distrib, mul_assoc, ← mul_sum]
    --> ⊢ ∑ x with sec p x = i, f x ^ 2 + 2 * ∑ i with sec p i = i, f i * g i + ∑ x with sec p x = i, g x ^ 2 ≤ a ^ 2 + 2 * (a * b) + b ^ 2
    grw [sum_mul_le_of_sq a0 b0 hf hg, hf, hg]
  have b (k) := mul_nonneg (N0 i j k) (pos z k)
  --> b : ∀ (k : ℕ), 0 ≤ (if k = 0 then if j = 2 then f i else N i j 0 else if i = 1 ∧ j = 0 then if k = 2 then 1 else 0 else if k = 2 then 0 else if j = 2 then N 1 0 1 * N i 1 1 else N i j 1) * part M p o z k
  grw [sum_le_sum fun t _ => pow_le_pow_left₀ (pos ..) (a t) 2, sum_range_succ, sum_range_succ, sum_range_one, add_assoc]
  refine key (b 0) (add_nonneg (b 1) (b 2)) ?_ ?_
  --> ⊢ ∑ t with sec p t = i, (part M p o (fun x => M t x o) j * |z o|) ^ 2 ≤ ((if 0 = 0 then if j = 2 then f i else N i j 0 else if i = 1 ∧ j = 0 then if 0 = 2 then 1 else 0 else if 0 = 2 then 0 else …) * part M p o z 0) ^ 2
  · simp only [mul_pow, ← sum_mul, if_true, show part M p o z 0 = _ from slen_vac z]
    --> ⊢ (∑ i with sec p i = i, part M p o (fun x => M i x o) j ^ 2) * |z o| ^ 2 ≤ (if j = 2 then f i else N i j 0) ^ 2 * |z o| ^ 2
    gcongr ?_ * _
    --> ⊢ ∑ i with sec p i = i, part M p o (fun x => M i x o) j ^ 2 ≤ (if j = 2 then f i else N i j 0) ^ 2
    split_ifs with H
    --> H : j = 2  ⊢ ∑ i with sec p i = i, part M p o (fun x => M i x o) j ^ 2 ≤ f i ^ 2
    · exact H ▸ (Real.sqrt_le_iff.1 (hf i)).2
    --> H : ¬j = 2  ⊢ ∑ i with sec p i = i, part M p o (fun x => M i x o) j ^ 2 ≤ N i j 0 ^ 2
    · simpa [e, part, H, slen_vac] using h.le i j 0 1
  --> ⊢ ∑ t with sec p t = i, part M p o (M t *ᵥ cut (sec o) z 1) j ^ 2 ≤ ((if 1 = 0 then if j = 2 then f i else N i j 0 else if i = 1 ∧ j = 0 then if 1 = 2 then 1 else 0 else if 1 = 2 then 0 else …) * part M p o z 1 + (if 2 = 0 then if j = 2 then f i else N i j 0 else if i = 1 ∧ j = 0 then if 2 = 2 then 1 else 0 else if 2 = 2 then 0 else if j = 2 then N 1 0 1 * N i 1 1 else N i j 1) * part M p o z 2) ^ 2
  by_cases H : i = 1 ∧ j = 0
  --> H : i = 1 ∧ j = 0
  · simp [H, part, slen_vac, slen_sq]
  --> H : ¬(i = 1 ∧ j = 0)
  by_cases J : j = 2
  --> J : j = 2
  · have (y : W → ℝ) : part M p o y 2 ^ 2 ≤ N 1 0 1 ^ 2 * slen (sec o) y 1 ^ 2 := by
      simpa [part, slen_vac, slen_sq, mul_pow] using h.le 1 0 1 y
    grw [J, sum_le_sum fun _ _ => this _, ← mul_sum, h.le]
    simp [part, mul_pow, mul_assoc]
  --> J : ¬j = 2
  · simpa [part, H, J] using h.le i j 1 z

end

def overlap (L : ℕ) (f g : List P → ℝ) (q : ℕ) : ℝ := ∑ w ∈ words L, f w * g (w.rotate q)

omit [DecidableEq P] in
theorem nrm_orbit {f : List P → ℝ} {Y : ℕ → ℝ} (h : ∀ q, overlap L f f q ≤ Y q) :
    nrm L (fun w => ∑ q ∈ range L, f (w.rotate q)) ≤ √(L * ∑ q ∈ range L, Y (min q (L - q))) := by
  set Φ := fun w : List P => ∑ q ∈ range L, f (w.rotate q)
  --> ⊢ nrm L Φ ≤ √(↑L * ∑ q ∈ range L, Y (min q (L - q)))
  have inv (k) (w : List P) (hw : w.length = L) : Φ (w.rotate k) = Φ w := by
    induction k generalizing w with
    --> ⊢ Φ (w.rotate 0) = Φ w
    | zero => simp
    | succ k ih =>
      --> ih : ∀ (w : List P), w.length = L → Φ (w.rotate k) = Φ w  ⊢ Φ (w.rotate (k + 1)) = Φ w
      rw [add_comm, ← List.rotate_rotate, ih _ (by simpa)]
      --> ⊢ Φ (w.rotate 1) = Φ w
      simpa [sum_range_succ, Φ, ← hw, add_comm 1] using (sum_range_succ' (fun q => f (w.rotate q)) L).symm
  have e : ∑ w ∈ words L, Φ w ^ 2 = ∑ p ∈ range L, ∑ w ∈ words L, f w * Φ w := by
    refine Eq.trans ?_ (sum_congr rfl fun p _ => sum_words_rotate _ p)
    --> ⊢ ∑ w ∈ words L, Φ w ^ 2 = ∑ p ∈ range L, ∑ w ∈ words L, f (w.rotate p) * Φ (w.rotate p)
    rw [sum_comm]
    --> ⊢ ∑ w ∈ words L, Φ w ^ 2 = ∑ y ∈ words L, ∑ x ∈ range L, f (y.rotate x) * Φ (y.rotate x)
    exact sum_congr rfl fun w hw => by simp only [inv _ w (mem_words.1 hw), ← sum_mul, sq]; /-> w : List P;  hw : w ∈ words L  ⊢ Φ w * Φ w = (∑ i ∈ range L, f (w.rotate i)) * Φ w -/ rfl
  rw [nrm, e, sum_const, card_range, nsmul_eq_mul]
  --> ⊢ √(↑L * ∑ w ∈ words L, f w * Φ w) ≤ √(↑L * ∑ q ∈ range L, Y (min q (L - q)))
  gcongr √(_ * ?_)
  --> ⊢ ∑ w ∈ words L, f w * Φ w ≤ ∑ q ∈ range L, Y (min q (L - q))
  simp only [Φ, mul_sum, sum_comm (s := words L)]
  --> ⊢ ∑ y ∈ range L, ∑ x ∈ words L, f x * f (x.rotate y) ≤ ∑ q ∈ range L, Y (min q (L - q))
  refine sum_le_sum fun q hq => min_rec' (fun r => _ ≤ Y r) (h q) ?_
  --> q : ℕ;  hq : q ∈ range L  ⊢ ∑ x ∈ words L, f x * f (x.rotate q) ≤ Y (L - q)
  grw [← h, overlap, ← sum_words_rotate _ (L - q)]
  --> ⊢ ∑ w ∈ words L, f (w.rotate (L - q)) * f ((w.rotate (L - q)).rotate q) ≤ ∑ w ∈ words L, f w * f (w.rotate (L - q))
  refine sum_le_sum fun w hw => ?_
  --> w : List P;  hw : w ∈ words L
  --> ⊢ f (w.rotate (L - q)) * f ((w.rotate (L - q)).rotate q) ≤ f w * f (w.rotate (L - q))
  rw [List.rotate_rotate, Nat.sub_add_cancel (mem_range_le hq), ← mem_words.1 hw, List.rotate_length, mul_comm]

lemma overlap_le {f g : List P → ℝ} {π : ℕ → ℕ → ℕ} {a b : ℕ → ℝ} {S : ℕ}
    (h : ∀ w : List P, w.length = L → f (w.rotate 0) ≠ 0 → g (w.rotate q) ≠ 0 → ∃ s < S, Avoid p (π s) w)
    (ha : ∀ s, nrm L (fun w => if Avoid p (π s) w then f (w.rotate 0) else 0) ≤ a s)
    (hb : ∀ s, nrm L (fun w => if Avoid p (π s) w then g (w.rotate q) else 0) ≤ b s) :
    overlap L f g q ≤ ∑ s ∈ range S, a s * b s := by
  simp only [List.rotate_zero, nrm] at h ha hb
  --> h : ∀ (w : List P), w.length = L → f w ≠ 0 → g (w.rotate q) ≠ 0 → ∃ s < S, Avoid p (π s) w
  --> ha : ∀ (s : ℕ), √(∑ x ∈ words L, (if Avoid p (π s) x then f x else 0) ^ 2) ≤ a s
  --> hb : ∀ (s : ℕ), √(∑ x ∈ words L, (if Avoid p (π s) x then g (x.rotate q) else 0) ^ 2) ≤ b s
  simp +singlePass only [← sq_abs] at ha hb
  --> ha : ∀ (s : ℕ), √(∑ x ∈ words L, |if Avoid p (π s) x then f x else 0| ^ 2) ≤ a s
  --> hb : ∀ (s : ℕ), √(∑ x ∈ words L, |if Avoid p (π s) x then g (x.rotate q) else 0| ^ 2) ≤ b s
  grw [← sum_le_sum fun s _ => (Real.sum_mul_le_sqrt_mul_sqrt ..).trans
    (mul_le_mul (ha s) (hb s) (Real.sqrt_nonneg _) ((Real.sqrt_nonneg _).trans (ha s))), sum_comm]
  --> ⊢ overlap L f g q ≤ ∑ y ∈ words L, ∑ x ∈ range S, |if Avoid p (π x) y then f y else 0| * |if Avoid p (π x) y then g (y.rotate q) else 0|
  refine sum_le_sum fun w hw => ?_
  --> w : List P;  hw : w ∈ words L
  --> ⊢ f w * g (w.rotate q) ≤ ∑ x ∈ range S, |if Avoid p (π x) w then f w else 0| * |if Avoid p (π x) w then g (w.rotate q) else 0|
  by_cases H : f w * g (w.rotate q) = 0
  --> H : f w * g (w.rotate q) = 0
  · rw [H]; /-> ⊢ 0 ≤ ∑ x ∈ range S, |if Avoid p (π x) w then f w else 0| * |if Avoid p (π x) w then g (w.rotate q) else 0| -/ positivity
  --> H : ¬f w * g (w.rotate q) = 0
  obtain ⟨s, hs, e⟩ := h w (mem_words.1 hw) (left_ne_zero_of_mul H) (right_ne_zero_of_mul H)
  --> s : ℕ;  hs : s < S;  e : Avoid p (π s) w
  refine le_trans ?_ (single_le_sum (fun _ _ => by positivity) (mem_range.2 hs))
  --> ⊢ f w * g (w.rotate q) ≤ |if Avoid p (π s) w then f w else 0| * |if Avoid p (π s) w then g (w.rotate q) else 0|
  simp only [e, if_true, ← abs_mul, le_abs_self]

variable {δ φ : List P → ℝ}

def term (δ φ : List P → ℝ) (n : ℕ) (w : List P) : ℝ := δ (w.take (n + 1)) * φ (w.drop (n + 1))

lemma nrm_term {ε H : ℝ} (hn : n < L) (hδ : nrm (n + 1) δ ≤ ε)
    (h : ∑ w ∈ words (L - (n + 1)) with Avoid p (fun k => π ((k + (n + 1 + q)) % L)) w, φ w ^ 2 ≤ H) :
    nrm L (fun w => if Avoid p π w then term δ φ n (w.rotate q) else 0) ≤ ε * √H := by
  refine (nrm_mono fun w hw => ?_).trans <| (nrm_rotate _ q).trans_le <|
    nrm_mul hδ (n := L - (n + 1)) (g := fun w => if Avoid p (fun k => π ((k + (n + 1 + q)) % L)) w then φ w else 0)
      (Real.sqrt_le_sqrt (by simpa [sum_filter] using h)) (by omega)
  --> w : List P;  hw : w.length = L
  --> ⊢ |…| ≤ |δ (List.take (n + 1) (w.rotate q)) * if Avoid p (fun k => π ((k + (n + 1 + q)) % L)) (List.drop (n + 1) (w.rotate q)) then φ (List.drop (n + 1) (w.rotate q)) else 0|
  split
  --> h✝ : Avoid p π w  ⊢ |term δ φ n (w.rotate q)| ≤ …
  next a => rw [if_pos (hw ▸ a.rest), term]
  --> h✝ : ¬Avoid p π w
  --> ⊢ |0| ≤ |δ (List.take (n + 1) (w.rotate q)) * if Avoid p (fun k => π ((k + (n + 1 + q)) % L)) (List.drop (n + 1) (w.rotate q)) then φ (List.drop (n + 1) (w.rotate q)) else 0|
  · simp [-abs_mul]

omit [Fintype P] [DecidableEq P] in
lemma term_ends (h0 : ∀ w, w.head? = some p ∨ w.getLast? = some p → δ w = 0) (hn : n < w.length)
    (h : term δ φ n (w.rotate q) ≠ 0) : w[(0 + q) % w.length]? ≠ some p ∧ w[(n + q) % w.length]? ≠ some p := by
  rw [← List.getElem?_rotate hn, ← List.getElem?_rotate (by omega)]
  --> ⊢ (w.rotate q)[0]? ≠ some p ∧ (w.rotate q)[n]? ≠ some p
  refine not_or.1 fun a => left_ne_zero_of_mul h (h0 _ (a.imp (fun a => ?_) fun a => ?_))
  --> a✝ : (w.rotate q)[0]? = some p ∨ (w.rotate q)[n]? = some p;  a : (w.rotate q)[0]? = some p
  --> ⊢ (List.take (n + 1) (w.rotate q)).head? = some p
  · simp [List.head?_eq_getElem?, a]
  --> a✝ : (w.rotate q)[0]? = some p ∨ (w.rotate q)[n]? = some p;  a : (w.rotate q)[n]? = some p
  --> ⊢ (List.take (n + 1) (w.rotate q)).getLast? = some p
  · simp [List.getLast?_take, a]

lemma exists_bits (b : ℕ → ℕ) (n) : ∃ s < 2 ^ n, ∀ r < n, b r ≠ s / 2 ^ r % 2 := by
  induction n generalizing b with
  --> ⊢ ∃ s < 2 ^ 0, ∀ r < 0, b r ≠ s / 2 ^ r % 2
  | zero => simp
  | succ n ih =>
    --> ih : ∀ (b : ℕ → ℕ), ∃ s < 2 ^ n, ∀ r < n, b r ≠ s / 2 ^ r % 2
    --> ⊢ ∃ s < 2 ^ (n + 1), ∀ r < n + 1, b r ≠ s / 2 ^ r % 2
    obtain ⟨s, hs, h⟩ := ih fun r => b (r + 1)
    --> s : ℕ;  hs : s < 2 ^ n;  h : ∀ r < n, b (r + 1) ≠ s / 2 ^ r % 2
    refine ⟨2 * s + (1 - b 0), by omega, fun | 0, _ => by omega | r + 1, _ => ?_⟩
    --> r : ℕ;  x✝ : r + 1 < n + 1  ⊢ b (r + 1) ≠ (2 * s + (1 - b 0)) / 2 ^ (r + 1) % 2
    rw [pow_succ', ← Nat.div_div_eq_div_mul]
    --> ⊢ b (r + 1) ≠ (2 * s + (1 - b 0)) / 2 / 2 ^ r % 2
    convert h r (by omega) using 3
    --> ⊢ (2 * s + (1 - b 0)) / 2 = s
    omega

end Zip

end

section -- Flow.Series


/-! Series in non-commuting letters, and functionals that are invariant under rotation. -/

namespace Flow
open Matrix Finset Hex Cyl Zip

variable {P W R : Type*} [Ring R] {f g h : List P → R} {L : ℕ}

def conv (f g : List P → R) (w : List P) : R := ∑ n ∈ range (w.length + 1), f (w.take n) * g (w.drop n)

scoped infixl:70 " ⋆ " => conv

@[simp] def pre (a : R) (G : P → List P → R) : List P → R
  | [] => a
  | t :: w => G t w

abbrev unit : List P → R := pre 1 0

@[simp] lemma conv_nil : (f ⋆ g) [] = f [] * g [] := by simp [conv]
lemma conv_cons (t w) : (f ⋆ g) (t :: w) = ((f <| t :: ·) ⋆ g) w + f [] * g (t :: w) := sum_range_succ' ..
lemma add_conv : (f + g) ⋆ h = f ⋆ h + g ⋆ h := by ext; /-> x✝ : List P  ⊢ ((f + g) ⋆ h) x✝ = (f ⋆ h + g ⋆ h) x✝ -/ simp [conv, add_mul, sum_add_distrib]
lemma conv_add : f ⋆ (g + h) = f ⋆ g + f ⋆ h := by ext; /-> x✝ : List P  ⊢ (f ⋆ (g + h)) x✝ = (f ⋆ g + f ⋆ h) x✝ -/ simp [conv, mul_add, sum_add_distrib]
lemma sub_conv : (f - g) ⋆ h = f ⋆ h - g ⋆ h := by ext; /-> x✝ : List P  ⊢ ((f - g) ⋆ h) x✝ = (f ⋆ h - g ⋆ h) x✝ -/ simp [conv, sub_mul]
lemma conv_sub : f ⋆ (g - h) = f ⋆ g - f ⋆ h := by ext; /-> x✝ : List P  ⊢ (f ⋆ (g - h)) x✝ = (f ⋆ g - f ⋆ h) x✝ -/ simp [conv, mul_sub]
lemma smul_conv (a : R) : (a • f) ⋆ g = a • (f ⋆ g) := by ext; /-> x✝ : List P  ⊢ (a • f ⋆ g) x✝ = (a • (f ⋆ g)) x✝ -/ simp [conv, mul_sum, mul_assoc]
lemma pre_conv (a : R) (G) : pre a G ⋆ g = pre 0 (G · ⋆ g) + a • g := by ext (_ | _) <;> simp [conv_cons]
lemma pre_conv₀ (G) : pre 0 G ⋆ g = pre 0 (G · ⋆ g) := by simp [pre_conv]
@[simp] lemma zero_conv : 0 ⋆ g = 0 := by ext; /-> x✝ : List P  ⊢ (0 ⋆ g) x✝ = 0 x✝ -/ simp [conv]
@[simp] lemma unit_conv : unit ⋆ g = g := by ext (_ | _) <;> simp [pre_conv]
@[simp] lemma conv_unit : g ⋆ unit = g := by ext w; /-> w : List P  ⊢ (g ⋆ unit) w = g w -/ induction w generalizing g <;> simp [conv_cons, *]

lemma conv_assoc : f ⋆ g ⋆ h = f ⋆ (g ⋆ h) := by
  ext w
  --> w : List P  ⊢ (f ⋆ g ⋆ h) w = (f ⋆ (g ⋆ h)) w
  induction w generalizing f with
  --> ⊢ (f ⋆ g ⋆ h) [] = (f ⋆ (g ⋆ h)) []
  | nil => simp [mul_assoc]
  --> t : P;  ih : ∀ {f : List P → R}, (f ⋆ g ⋆ h) w = (f ⋆ (g ⋆ h)) w
  --> ⊢ (f ⋆ g ⋆ h) (t :: w) = (f ⋆ (g ⋆ h)) (t :: w)
  | cons t w ih => simp only [conv_cons, ← ih]; /-> ⊢ ((fun x => ((fun x => f (t :: x)) ⋆ g) x + f [] * g (t :: x)) ⋆ h) w + (f ⋆ g) [] * h (t :: w) = ((fun x => f (t :: x)) ⋆ g ⋆ h) w + f [] * (((fun x => g (t :: x)) ⋆ h) w + g [] * h (t :: w)) -/ simp [conv.eq_1 _ h w, add_mul, mul_add, sum_add_distrib, mul_sum, mul_assoc, add_assoc]

lemma inv_comm (f0 : f [] = 1) (H : f ⋆ g = unit) : g ⋆ f = unit := by
  have : f ⋆ (g ⋆ f - unit) = 0 := by simp [conv_sub, ← conv_assoc, H]
  rw [← sub_eq_zero]
  --> ⊢ g ⋆ f - unit = 0
  generalize g ⋆ f - unit = h at *
  --> h : List P → R;  this : f ⋆ h = 0  ⊢ h = 0
  ext w
  --> w : List P  ⊢ h w = 0 w
  induction w using (measure (@List.length P)).wf.induction with | _ w ih
  --> ih : ∀ (y : List P), WellFoundedRelation.rel y w → h y = 0 y
  have := congrFun this w
  --> this : (f ⋆ h) w = 0 w
  rw [conv, sum_range_succ', sum_eq_zero fun n hn => by rw [ih _ (show (w.drop _).length < _ by grind), Pi.zero_apply, mul_zero]] at this
  --> this : 0 + f (List.take 0 w) * h (List.drop 0 w) = 0 w
  simpa [f0] using this

lemma conv_term {δ : List P → ℝ} (h : δ [] = 0) (φ w) : (δ ⋆ φ) w = ∑ n ∈ range w.length, term δ φ n w := by
  simp [conv, sum_range_succ', h, term]

section
variable [Fintype W] [DecidableEq W] {C D : Ten P W W} {x : W → ℝ} {u : P → W → ℝ} (hC : ∀ t, C t = D t + vecMulVec x (u t))

lemma path_inv (C : Ten P W W) : (unit - pre 0 fun t => C t • unit) ⋆ path C = unit := by
  funext w; /-> w : List P  ⊢ ((unit - pre 0 fun t => C t • unit) ⋆ path C) w = unit w -/ cases w <;> simp [sub_conv, pre_conv₀, smul_conv]

def whole (u : P → W → ℝ) (C : Ten P W W) (x : W → ℝ) := pre 1 fun t w => u t ⬝ᵥ path C w *ᵥ x

include hC

lemma path_step (t w) : path C (t :: w) *ᵥ x = D t *ᵥ path C w *ᵥ x + whole u C x (t :: w) • x := by
  rw [path_cons, ← mulVec_mulVec, hC, add_mulVec, outer_mulVec]; /-> ⊢ D t *ᵥ path C w *ᵥ x + (u t ⬝ᵥ path C w *ᵥ x) • x = D t *ᵥ path C w *ᵥ x + whole u C x (t :: w) • x -/ rfl

lemma renew (c w) : ((fun w => c ⬝ᵥ path D w *ᵥ x) ⋆ whole u C x) w = c ⬝ᵥ path C w *ᵥ x := by
  induction w generalizing c with
  --> ⊢ ((fun w => c ⬝ᵥ path D w *ᵥ x) ⋆ whole u C x) [] = c ⬝ᵥ path C [] *ᵥ x
  | nil => simp [whole]
  --> t : P;  ih : ∀ (c : W → ℝ), ((fun w => c ⬝ᵥ path D w *ᵥ x) ⋆ whole u C x) w = c ⬝ᵥ path C w *ᵥ x
  --> ⊢ ((fun w => c ⬝ᵥ path D w *ᵥ x) ⋆ whole u C x) (t :: w) = c ⬝ᵥ path C (t :: w) *ᵥ x
  | cons t w ih => rw [path_step hC]; /-> ⊢ … = c ⬝ᵥ (D t *ᵥ path C w *ᵥ x + whole u C x (t :: w) • x) -/ simp [conv_cons, ← mulVec_mulVec, dotProduct_mulVec c (D t), ih, mul_comm]

lemma renew_twice (c w) : ((fun w => (w.length + 1) * c ⬝ᵥ path D w *ᵥ x) ⋆ whole u C x) w = c ⬝ᵥ (path D ⋆ path C) w *ᵥ x := by
  induction w generalizing c with
  --> ⊢ ((fun w => (↑w.length + 1) * c ⬝ᵥ path D w *ᵥ x) ⋆ whole u C x) [] = c ⬝ᵥ (path D ⋆ path C) [] *ᵥ x
  | nil => simp [whole]
  | cons t w ih =>
    --> t : P
    --> ih : ∀ (c : W → ℝ), ((fun w => (↑w.length + 1) * c ⬝ᵥ path D w *ᵥ x) ⋆ whole u C x) w = c ⬝ᵥ (path D ⋆ path C) w *ᵥ x
    --> ⊢ … (t :: w) = c ⬝ᵥ (path D ⋆ path C) (t :: w) *ᵥ x
    have := congrArg₂ (· + ·) (ih (c ᵥ* D t)) (renew hC (c ᵥ* D t) w)
    --> this : ((fun w => (↑w.length + 1) * c ᵥ* D t ⬝ᵥ path D w *ᵥ x) ⋆ whole u C x) w + ((fun w => c ᵥ* D t ⬝ᵥ path D w *ᵥ x) ⋆ whole u C x) w = c ᵥ* D t ⬝ᵥ (path D ⋆ path C) w *ᵥ x + c ᵥ* D t ⬝ᵥ path C w *ᵥ x
    rw [conv_cons, conv_cons, add_mulVec, path_nil, one_mul, path_step hC]
    --> ⊢ ((fun x_1 => (↑(t :: x_1).length + 1) * c ⬝ᵥ path D (t :: x_1) *ᵥ x) ⋆ whole u C x) w + (↑[].length + 1) * c ⬝ᵥ 1 *ᵥ x * whole u C x (t :: w) = c ⬝ᵥ (((fun x => path D (t :: x)) ⋆ path C) w *ᵥ x + (D t *ᵥ path C w *ᵥ x + whole u C x (t :: w) • x))
    simp [conv, ← mulVec_mulVec, ← dotProduct_mulVec, add_mul, sum_add_distrib, sum_mulVec, mulVec_sum] at this ⊢
    linarith

lemma whole_inv : (unit - amp u D x) ⋆ whole u C x = unit := by
  rw [sub_conv, unit_conv]
  --> ⊢ whole u C x - amp u D x ⋆ whole u C x = unit
  ext (_ | _) <;> simp [conv_cons, amp, renew hC] <;> simp [whole]

lemma resolvent : path C = path D + path C ⋆ (pre 0 fun t => vecMulVec x (u t) • unit) ⋆ path D := by
  have : (pre 0 fun t => vecMulVec x (u t) • unit) = (unit - pre 0 fun t => D t • unit) - (unit - pre (0 : Matrix W W ℝ) fun t => C t • unit) := by
    funext w; /-> w : List P  ⊢ pre 0 (fun t => vecMulVec x (u t) • unit) w = ((unit - pre 0 fun t => D t • unit) - (unit - pre 0 fun t => C t • unit)) w -/ cases w <;> simp [hC, add_mul]
  rw [this, conv_sub, sub_conv, conv_assoc, path_inv, inv_comm (by simp) (path_inv C)]
  --> ⊢ path C = path D + (path C ⋆ unit - unit ⋆ path D)
  simp

end

variable [Fintype P] {Φ : (Fin L → P) → ℝ} {f g : List P → ℝ} {B c : ℝ}

lemma nrm_conv {a b : ℕ → ℝ} (hf : ∀ n ≤ L, nrm n f ≤ a n) (hg : ∀ n ≤ L, nrm n g ≤ b n) : nrm L (f ⋆ g) ≤ ∑ n ∈ range (L + 1), a n * b (L - n) :=
  (nrm_congr fun w h => by rw [conv, h]).trans_le (nrm_sum fun n h => nrm_mul (hf n (by grind)) (hg _ (by omega)) (by grind))

def cyc (Φ : (Fin L → P) → ℝ) : (List P → ℝ) →ₗ[ℝ] ℝ := ∑ s, Φ s • ∑ q ∈ range L, .proj ((List.ofFn s).rotate q)

lemma cyc_apply : cyc Φ g = Φ ⬝ᵥ fun s => ∑ q ∈ range L, g ((List.ofFn s).rotate q) := by simp [cyc, dotProduct]

lemma cyc_congr (h : ∀ w, w.length = L → f w = g w) : cyc Φ f = cyc Φ g := by simp [cyc_apply, h]

lemma cyc_unit : cyc Φ unit = 0 := by
  cases L
  --> Φ : (Fin 0 → P) → ℝ
  exacts [by simp [cyc], (cyc_congr (g := 0) (by rintro (_ | _) <;> simp)).trans (cyc Φ).map_zero]

lemma cyc_le (h : len Φ ≤ B) (H : nrm L (fun w => ∑ q ∈ range L, g (w.rotate q)) ≤ c) : cyc Φ g ≤ B * c := by
  rw [nrm_eq_len] at H
  --> H : (len fun s => ∑ q ∈ range L, g ((List.ofFn s).rotate q)) ≤ c
  grw [cyc_apply, le_of_abs_le (abs_dot_le _ _), len_mul_le h H]

lemma cyc_crude (h : len Φ ≤ B) (H : nrm L g ≤ c) : cyc Φ g ≤ B * (L * c) :=
  cyc_le h ((nrm_sum fun q _ => (nrm_rotate g q).trans_le H).trans (by simp))

lemma cyc_rotate (k) : cyc Φ (fun w => g (w.rotate k)) = cyc Φ g := by
  induction k with
  --> ⊢ ((cyc Φ) fun w => g (w.rotate 0)) = (cyc Φ) g
  | zero => simp
  | succ k ih =>
    --> ih : ((cyc Φ) fun w => g (w.rotate k)) = (cyc Φ) g
    --> ⊢ ((cyc Φ) fun w => g (w.rotate (k + 1))) = (cyc Φ) g
    rw [← ih, cyc_apply, cyc_apply]
    --> ⊢ (Φ ⬝ᵥ fun s => ∑ q ∈ range L, g (((List.ofFn s).rotate q).rotate (k + 1))) = Φ ⬝ᵥ fun s => ∑ q ∈ range L, g (((List.ofFn s).rotate q).rotate k)
    congr! 2 with s
    --> s : Fin L → P
    --> ⊢ ∑ q ∈ range L, g (((List.ofFn s).rotate q).rotate (k + 1)) = ∑ q ∈ range L, g (((List.ofFn s).rotate q).rotate k)
    have : (List.ofFn s).rotate (L + k) = (List.ofFn s).rotate k := by rw [← List.rotate_mod, ← List.rotate_mod _ k]; /-> ⊢ (List.ofFn s).rotate ((L + k) % (List.ofFn s).length) = (List.ofFn s).rotate (k % (List.ofFn s).length) -/ simp
    simpa [sum_range_succ, this, add_assoc, add_comm 1] using (sum_range_succ' (fun q => g ((List.ofFn s).rotate (q + k))) L).symm

lemma cyc_conv (τ : R →+ ℝ) (h : ∀ a b, τ (a * b) = τ (b * a)) (F G : List P → R) : cyc Φ (τ ∘ (F ⋆ G)) = cyc Φ (τ ∘ (G ⋆ F)) := by
  have (F G : List P → R) : cyc Φ (τ ∘ (F ⋆ G)) = ∑ n ∈ range (L + 1), cyc Φ fun w => τ (F (w.take n) * G (w.drop n)) :=
    (cyc_congr fun w h => by simp [conv, h]).trans (map_sum ..)
  rw [this, this, ← sum_flip]
  --> ⊢ (∑ r ∈ range (L + 1), (cyc Φ) fun w => τ (F (List.take (L - r) w) * G (List.drop (L - r) w))) = ∑ n ∈ range (L + 1), (cyc Φ) fun w => τ (G (List.take n w) * F (List.drop n w))
  refine sum_congr rfl fun n hn => (cyc_rotate n).symm.trans (cyc_congr ?_)
  --> n : ℕ;  hn : n ∈ range (L + 1)
  --> ⊢ ∀ (w : List P), w.length = L → τ (F (List.take (L - n) (w.rotate n)) * G (List.drop (L - n) (w.rotate n))) = …
  rintro w rfl
  --> w : List P;  Φ : (Fin w.length → P) → ℝ
  --> this : ∀ (F G : List P → R), (cyc Φ) (⇑τ ∘ (F ⋆ G)) = ∑ n ∈ range (w.length + 1), …
  --> hn : n ∈ range (w.length + 1)
  --> ⊢ τ (F (List.take (w.length - n) (w.rotate n)) * G (List.drop (w.length - n) (w.rotate n))) = …
  rw [List.rotate_eq_drop_append_take (by grind), List.drop_left' (by simp), List.take_left' (by simp), h]

lemma cyc_comm (f g : List P → ℝ) : cyc Φ (f ⋆ g) = cyc Φ (g ⋆ f) := cyc_conv (.id ℝ) mul_comm f g

variable [Fintype W] [DecidableEq W] {C D : Ten P W W} {x : W → ℝ} {u : P → W → ℝ}

lemma cyc_trace (F G : List P → Matrix W W ℝ) : cyc Φ (trace ∘ (F ⋆ G)) = cyc Φ (trace ∘ (G ⋆ F)) := cyc_conv (traceAddMonoidHom W ℝ) trace_mul_comm F G

theorem cyc_renew (hC : ∀ t, C t = D t + vecMulVec x (u t)) (X) :
    cyc Φ (trace ∘ (X ⋆ path C)) = cyc Φ (trace ∘ (path D ⋆ X)) + cyc Φ (pre 0 fun t w => u t ⬝ᵥ (path D ⋆ (X ⋆ path C)) w *ᵥ x) := by
  conv_lhs => rw [resolvent hC, conv_add, show ∀ F G : List P → Matrix W W ℝ, trace ∘ (F + G) = trace ∘ F + trace ∘ G from fun _ _ => funext fun _ => trace_add ..,
    (cyc Φ).map_add, cyc_trace, conv_assoc, ← conv_assoc, cyc_trace (X ⋆ _), conv_assoc]
  --> ⊢ (cyc Φ) (trace ∘ (path D ⋆ X)) + (cyc Φ) (trace ∘ ((pre 0 fun t => vecMulVec x (u t) • unit) ⋆ (path D ⋆ (X ⋆ path C)))) = …
  congr 2; /-> ⊢ trace ∘ … = pre 0 … -/ ext (_ | _) <;> simp [pre_conv₀, smul_conv, vecMulVec_mul, dotProduct_mulVec, dotProduct_comm]

/-- A row acting on a series. -/
def act (A : P → Ten P W W) (g : List P → ℝ) (w : List P) : Matrix W W ℝ := ∑ s ∈ words w.length, g s • (w.zipWith A s).prod

variable {A : P → Ten P W W}

@[simp] lemma act_nil : act A g [] = g [] • 1 := by simp [act]

lemma act_cons (t w) : act A g (t :: w) = ∑ s, A t s * act A (g <| s :: ·) w := by 
  simp only [act, mul_sum, sum_comm (γ := P)]
  --> ⊢ ∑ s ∈ words (t :: w).length, g s • (List.zipWith A (t :: w) s).prod = ∑ y ∈ words w.length, ∑ x, A t x * g (x :: y) • (List.zipWith A w y).prod
  ext; /-> i✝ j✝ : W  ⊢ (∑ s ∈ words (t :: w).length, …) i✝ j✝ = (∑ y ∈ words w.length, …) i✝ j✝ -/ simp [Matrix.sum_apply, sum_words_succ]

lemma act_conv (w) : act A (f ⋆ g) w = (act A f ⋆ act A g) w := by
  have (f g : List P → ℝ) (a w) : act A (fun s => f s + a * g s) w = act A f w + a • act A g w := by simp [act, add_smul, sum_add_distrib, smul_sum, mul_smul]
  induction w generalizing f with
  --> ⊢ act A (f ⋆ g) [] = (act A f ⋆ act A g) []
  | nil => simp [smul_smul, mul_comm]
  --> t : P;  ih : ∀ {f : List P → ℝ}, act A (f ⋆ g) w = (act A f ⋆ act A g) w
  --> ⊢ act A (f ⋆ g) (t :: w) = (act A f ⋆ act A g) (t :: w)
  | cons t w ih => simp only [act_cons, conv_cons, this, ih]; /-> ⊢ ∑ x, A t x * (((act A fun x_1 => f (x :: x_1)) ⋆ act A g) w + f [] • act A (fun s => g (x :: s)) w) = ((fun x => ∑ s, A t s * act A (fun x => f (s :: x)) x) ⋆ act A g) w + act A f [] * ∑ s, A t s * act A (fun x => g (s :: x)) w -/ simp [conv, mul_add, sum_add_distrib, mul_sum, sum_mul, mul_assoc, sum_comm (γ := P)]

lemma act_rotate (w q) : trace (act A g (w.rotate q)) = trace (act A (fun s => g (s.rotate q)) w) := by
  rw [act, trace_sum, ← sum_words_rotate _ q, act, trace_sum]
  --> ⊢ ∑ w_1 ∈ words (w.rotate q).length, (g (w_1.rotate q) • (List.zipWith A (w.rotate q) (w_1.rotate q)).prod).trace = ∑ i ∈ words w.length, (g (i.rotate q) • (List.zipWith A w i).prod).trace
  refine sum_congr (by simp) fun s hs => ?_
  --> s : List P;  hs : s ∈ words w.length
  --> ⊢ (g (s.rotate q) • (List.zipWith A (w.rotate q) (s.rotate q)).prod).trace = (g (s.rotate q) • (List.zipWith A w s).prod).trace
  rw [trace_smul, trace_smul, ← List.zipWith_rotate_distrib _ _ _ _ (mem_words.1 hs).symm, List.rotate_eq_drop_append_take_mod (l := w.zipWith ..), List.prod_append, trace_mul_comm,
    List.prod_take_mul_prod_drop]

theorem cyc_row [DecidableEq P] (S T : Ten P P P) (a : ℝ) : cyc (a ^ L • Φ ᵥ* rowT L S T) g = cyc Φ (trace ∘ act (fun t s => a • (T s * S t)) g) := by
  have {L} (t s : Fin L → P) : ((List.ofFn t).zipWith (fun t s => a • (T s * S t)) (.ofFn s)).prod = a ^ L • (List.ofFn fun i => T (s i) * S (t i)).prod := by
    induction L <;> simp [*, smul_smul, pow_succ]
  rw [cyc_apply, cyc_apply, ← vecMul_smul, ← dotProduct_mulVec]
  --> ⊢ (Φ ⬝ᵥ (a ^ L • rowT L S T) *ᵥ fun s => ∑ q ∈ range L, g ((List.ofFn s).rotate q)) = Φ ⬝ᵥ fun s => ∑ q ∈ range L, … ((List.ofFn s).rotate q)
  congr 1; ext t
  --> t : Fin L → P  ⊢ ((a ^ L • rowT L S T) *ᵥ …) t = ∑ q ∈ range L, … ((List.ofFn t).rotate q)
  simp only [Function.comp_apply, act_rotate]
  --> ⊢ … = ∑ x ∈ range L, (act (fun t s => a • (T s * S t)) (fun s => g (s.rotate x)) (List.ofFn t)).trace
  simp only [act, List.length_ofFn]
  --> ⊢ … = ∑ x ∈ range L, (∑ x_1 ∈ words L, g (x_1.rotate x) • (List.zipWith (fun t s => a • (T s * S t)) (List.ofFn t) x_1).prod).trace
  simp [words, this, mulVec, dotProduct, rowT, sum_comm (γ := ℕ), ← sum_mul, mul_comm (_ * _)]

end Flow

end

section -- Top.Known



namespace Cyl
open Matrix Numerics1

theorem Known.out {ι : Type*} [Fintype ι] [DecidableEq ι] {T : Matrix ι ι ℝ} {r l : ι → ℝ}
    {a b εr εl R R' p0 p1 w0 w1 ν1 ν F : ℝ} (h : Known T r l a b εr εl R R' p0 p1 w0 w1 ν1 ν F) {N : ℕ}
    (h0 : 0 < topOut 0 N a b εr εl R R' p0 p1 w0 w1 ν1 ν F) : Matrix.trace (T ^ N) ∈
    Set.Icc (topOut 0 N a b εr εl R R' p0 p1 w0 w1 ν1 ν F) (topOut 1 N a b εr εl R R' p0 p1 w0 w1 ν1 ν F) := by
  unfold topOut at h0 ⊢
  dsimp only at h0 ⊢
  rw [if_neg Nat.zero_ne_one] at h0 ⊢
  have c := (ite_ne_right_iff.1 h0.ne').1
  rw [if_pos c, if_pos rfl]
  obtain ⟨_, _, p, w, n1, n, lt, le, a0⟩ := c
  --> left✝¹ : N % 2 = 0;  left✝ : 4 ≤ N;  p : 0 < p0;  w : 0 < w0;  n1 : 0 ≤ ν1;  n : 0 ≤ ν
  --> lt : ν / (w0 / p1) ^ 2 + (εr + max (a - w0 / p1) (w1 / p0 - a) * R) / (w0 / p1) * ((εl + max (b - w0 / p1) (w1 / p0 - b) * R') / (w0 / p1) / p0 + R' / p0 + ν1 / (w0 / p1) * (R' / p0)) < 1
  --> a0 : 0 < a  ⊢ (long)
  have : Steady T r a⁻¹ 1 εr := fun _ _ _ _ F k => by simpa [F.perp] using (le_of_abs_le (abs_dot_le _ _)).trans (len_mul_le (F.le k) h.right)
  obtain ⟨z, ⟨z0, z1⟩, pos, H⟩ := h.trace (n := N / 2 - 2) (N := N) this one_pos a0 (by omega) p w n1 n lt le_rfl (absurd rfl) le_rfl
  --> z : ℝ;  z0 : (w0 / p1) ^ N ≤ z;  z1 : z ≤ (w1 / p0) ^ N;  pos : 0 < z  ⊢ (long)
  have := nonneg_of_mul_nonneg_right ((abs_nonneg _).trans H) pos
  exact ⟨(mul_le_mul_of_nonneg_right z0 (sub_nonneg.2 le)).trans ((mul_one_sub ..).trans_le (sub_le_of_abs_sub_le_left H)),
    (sub_le_iff_le_add'.1 (le_of_abs_le H)).trans ((mul_one_add ..).ge.trans (mul_le_mul_of_nonneg_right z1 (add_nonneg zero_le_one this)))⟩

end Cyl

end

section -- Chan.Trace



/-! The trace of `(F1 * F2) ^ L` for symmetric `F1`, `F2`, from trial vectors.  The error is about `(δ1 + δ2)² / (1 - m) + δ1 δ2` per site. -/

namespace Chan
open Matrix Finset Cyl Hex Numerics1

variable {ι : Type*} [Fintype ι] [DecidableEq ι] {E F1 F2 : Matrix ι ι ℝ} {u v : ι → ℝ} {o : ι}
  {m M F a b δ1 δ2 R v0 z1 z2 c η ε ν : ℝ}

structure Crude (F1 F2 : Matrix ι ι ℝ) (o : ι) (m M F : ℝ) : Prop where
  sym1 : F1ᵀ = F1
  sym2 : F2ᵀ = F2
  op1 : OpLe F1 M
  op2 : OpLe F2 M
  nonneg : 0 ≤ m
  off : ∀ x, x o = 0 → len ((F1 * F2) *ᵥ x) ≤ m * len x
  frob : frob (F1 * F2) ≤ F

structure Trial (F1 F2 : Matrix ι ι ℝ) (o : ι) (u v : ι → ℝ) (a b δ1 δ2 R v0 z1 z2 c η : ℝ) : Prop where
  res1 : len (F1 *ᵥ u - a • v) ≤ δ1
  res2 : len (F2 *ᵥ v - b • u) ≤ δ2
  len_u : len u ≤ R
  len_v : len v ≤ R
  vac : v0 ≤ |v o|
  dot1 : |u ⬝ᵥ F1 *ᵥ u - z1| ≤ η
  dot2 : |v ⬝ᵥ F2 *ᵥ v - z2| ≤ η
  dot : |u ⬝ᵥ v - c| ≤ η

omit [DecidableEq ι] in
lemma nearLine_iff (h : 0 ≤ ν) : NearLine E v ν ↔ ∀ x, ∃ c : ℝ, len (E *ᵥ x - c • v) ≤ ν * len x :=
  forall_congr' fun x => exists_congr fun c => by rw [len_le_iff (mul_nonneg h (len_nonneg x)), mul_pow, len_sq, len_sq]

omit [DecidableEq ι] in
lemma abs_le_len (x : ι → ℝ) (o : ι) : |x o| ≤ len x :=
  Real.abs_le_sqrt (single_le_sum (fun i _ => sq_nonneg (x i)) (mem_univ o))

lemma len_oblique (v x : ι → ℝ) (o : ι) : len (v o • x - x o • v) ≤ len v * len x := by
  rw [len_le_iff (mul_nonneg (len_nonneg v) (len_nonneg x)), mul_pow]
  --> ⊢ len (v o • x - x o • v) ^ 2 ≤ len v ^ 2 * len x ^ 2
  have := sum_mul_sq_le_sq_mul_sq (univ.erase o) v x
  --> this : (∑ i ∈ univ.erase o, v i * x i) ^ 2 ≤ (∑ i ∈ univ.erase o, v i ^ 2) * ∑ i ∈ univ.erase o, x i ^ 2
  simp only [sum_erase_eq_sub (mem_univ o), ← len_sq, len_sq_dot] at this
  --> this : (∑ i, v i * x i - v o * x o) ^ 2 ≤ (v ⬝ᵥ v - v o ^ 2) * (x ⬝ᵥ x - x o ^ 2)
  change (v ⬝ᵥ x - _) ^ 2 ≤ _ at this
  --> this : (v ⬝ᵥ x - v o * x o) ^ 2 ≤ (v ⬝ᵥ v - v o ^ 2) * (x ⬝ᵥ x - x o ^ 2)
  simp only [len_sq_dot, sub_dotProduct, dotProduct_sub, smul_dotProduct, dotProduct_smul, smul_eq_mul, dotProduct_comm x v]
  --> ⊢ v o * (v o * x ⬝ᵥ x - x o * v ⬝ᵥ x) - x o * (v o * v ⬝ᵥ x - x o * v ⬝ᵥ v) ≤ v ⬝ᵥ v * x ⬝ᵥ x
  linarith [sq_nonneg (v ⬝ᵥ x)]

lemma near_of_off (m0 : 0 ≤ m) (h : ∀ x, x o = 0 → len (E *ᵥ x) ≤ m * len x) (hv : len (E *ᵥ v - a • v) ≤ ε)
    (hR : len v ≤ R) (p0 : 0 < v0) (h0 : v0 ≤ |v o|) (x) : ∃ c : ℝ, len (E *ᵥ x - c • v) ≤ (m * R + ε) / v0 * len x := by
  have ne : v o ≠ 0 := abs_pos.1 (p0.trans_le h0)
  have := len_nonneg x
  --> this : 0 ≤ len x
  have := (len_nonneg _).trans hv
  --> this : 0 ≤ ε
  have := (len_nonneg _).trans hR
  --> this : 0 ≤ R
  refine ⟨x o / v o * a, ?_⟩
  --> ⊢ len (E *ᵥ x - (x o / v o * a) • v) ≤ (m * R + ε) / v0 * len x
  have e : E *ᵥ x - (x o / v o * a) • v = (v o)⁻¹ • (E *ᵥ (v o • x - x o • v) + x o • (E *ᵥ v - a • v)) := by
    ext i; simp [mulVec_sub, mulVec_smul]; field_simp; /-> i : ι  ⊢ (E *ᵥ x) i * v o - x o * a * v i = (E *ᵥ x) i * v o - x o * (E *ᵥ v) i + x o * ((E *ᵥ v) i - a * v i) -/ ring
  grw [e, len_smul, len_add_le, h _ (by simp [mul_comm]), len_oblique, len_smul, hv, hR, abs_le_len x, abs_inv, ← h0]
  --> ⊢ v0⁻¹ * (m * (R * len x) + len x * ε) ≤ (m * R + ε) / v0 * len x
  exact le_of_eq (by ring)

lemma near_sq (h : ∀ x, ∃ c : ℝ, len (E *ᵥ x - c • v) ≤ ν * len x) (ν0 : 0 ≤ ν) (hE : OpLe E M)
    (hv : len (E *ᵥ v - a • v) ≤ ε) (p0 : 0 < v0) (h0 : v0 ≤ len v) (x) :
    ∃ c : ℝ, len (E ^ 2 *ᵥ x - c • v) ≤ (ν * ν + ε * (M + ν) / v0) * len x := by
  obtain ⟨c, hc⟩ := h x
  --> c : ℝ;  hc : len (E *ᵥ x - c • v) ≤ ν * len x
  obtain ⟨c', hc'⟩ := h (E *ᵥ x - c • v)
  --> c' : ℝ;  hc' : len (E *ᵥ (E *ᵥ x - c • v) - c' • v) ≤ ν * len (E *ᵥ x - c • v)
  have := (len_nonneg _).trans hv
  --> this : 0 ≤ ε
  have k : |c| ≤ (M + ν) * len x / v0 := by
    grw [le_div_iff₀ p0, h0, ← len_smul, ← sub_sub_cancel (E *ᵥ x) (c • v), len_sub_le, hc, hE.le, add_mul]
  refine ⟨c' + c * a, ?_⟩
  --> ⊢ len (E ^ 2 *ᵥ x - (c' + c * a) • v) ≤ (ν * ν + ε * (M + ν) / v0) * len x
  have e : E ^ 2 *ᵥ x - (c' + c * a) • v = E *ᵥ (E *ᵥ x - c • v) - c' • v + c • (E *ᵥ v - a • v) := by
    ext i; simp [mulVec_sub, mulVec_smul, sq]; /-> i : ι  ⊢ ((E * E) *ᵥ x) i - (c' + c * a) * v i = ((E * E) *ᵥ x) i - c * (E *ᵥ v) i - c' * v i + c * ((E *ᵥ v) i - a * v i) -/ ring
  grw [e, len_add_le, hc', hc, len_smul, hv, k]
  --> ⊢ ν * (ν * len x) + (M + ν) * len x / v0 * ε ≤ (ν * ν + ε * (M + ν) / v0) * len x
  exact le_of_eq (by ring)

omit [DecidableEq ι] in
lemma res_mul (h : OpLe F1 M) (h1 : len (F1 *ᵥ u - a • v) ≤ δ1) (h2 : len (F2 *ᵥ v - b • u) ≤ δ2) :
    len ((F1 * F2) *ᵥ v - (a * b) • v) ≤ M * δ2 + |b| * δ1 := by
  grw [← h.apply h2, ← h1, ← len_smul, ← len_add_le, mulVec_sub, mulVec_smul, smul_sub, sub_add_sub_cancel,
    mulVec_mulVec, smul_smul, mul_comm b]

/-- **The channel lemma.**  `L` must be even. -/
theorem trace_mem (hC : Crude F1 F2 o m M F) (hT : Trial F1 F2 o u v a b δ1 δ2 R v0 z1 z2 c η) {L : ℕ}
    (h : 0 < chanOut 0 L m M F a b δ1 δ2 R v0 z1 z2 c η) :
    trace ((F1 * F2) ^ L) ∈
      Set.Icc (chanOut 0 L m M F a b δ1 δ2 R v0 z1 z2 c η) (chanOut 1 L m M F a b δ1 δ2 R v0 z1 z2 c η) := by
  unfold chanOut at h ⊢
  --> h : 0 < have er := M * δ2 + |b| * δ1; have nu := (m * R + er) / v0; have w := a * z2 + b * z1 - a * b * c; have dw := (|a| + |b| + |a * b|) * η + δ1 * δ2; if 0 < v0 then topOut 0 L (a * b) (b * a) er (M * δ1 + |a| * δ2) R R (c - η) (c + η) (w - dw) (w + dw) nu (nu * nu + er * (M * M + nu) / v0) (M * M * F) else 0
  --> ⊢ (long)
  have p0 : 0 < v0 := (ite_ne_right_iff.1 h.ne').1
  simp only [if_pos p0] at h ⊢
  have r := res_mul hC.op1 hT.res1 hT.res2
  --> r : len ((F1 * F2) *ᵥ v - (a * b) • v) ≤ M * δ2 + |b| * δ1  ⊢ (long)
  have ε0 := (len_nonneg _).trans r
  --> ε0 : 0 ≤ M * δ2 + |b| * δ1  ⊢ (long)
  have op := hC.op1.mul hC.op2
  --> op : OpLe (F1 * F2) (M * M)  ⊢ (long)
  have n := near_of_off hC.nonneg hC.off r hT.len_v p0 hT.vac
  --> n : ∀ (x : ι → ℝ), ∃ c, len ((F1 * F2) *ᵥ x - c • v) ≤ (m * R + (M * δ2 + |b| * δ1)) / v0 * len x
  --> ⊢ (long)
  have ν0 := div_nonneg (add_nonneg (mul_nonneg hC.nonneg ((len_nonneg _).trans hT.len_v)) ε0) p0.le
  --> ν0 : 0 ≤ (m * R + (M * δ2 + |b| * δ1)) / v0  ⊢ (long)
  have icc {x y r : ℝ} (h : |x - y| ≤ r) : x ∈ Set.Icc (y - r) (y + r) := by constructor <;> linarith [abs_le.1 h]
  refine Known.out ⟨r, ?_, hT.len_v, hT.len_u, icc hT.dot, icc ?_, (nearLine_iff ν0).2 n,
    (nearLine_iff (add_nonneg (mul_self_nonneg _) (div_nonneg (mul_nonneg ε0 (add_nonneg op.1 ν0)) p0.le))).2
      (near_sq n ν0 op r p0 (hT.vac.trans (abs_le_len ..))), sq (F1 * F2) ▸ op.frob_mul hC.frob⟩ h
  --> ⊢ len (u ᵥ* (F1 * F2) - (b * a) • u) ≤ M * δ1 + |a| * δ2
  · rw [← mulVec_transpose, transpose_mul, hC.sym1, hC.sym2]
    --> ⊢ len ((F2 * F1) *ᵥ u - (b * a) • u) ≤ M * δ1 + |a| * δ2
    exact res_mul hC.op2 hT.res2 hT.res1
  --> ⊢ |u ⬝ᵥ (F1 * F2) *ᵥ v - (a * z2 + b * z1 - a * b * c)| ≤ (|a| + |b| + |a * b|) * η + δ1 * δ2
  have e : u ⬝ᵥ (F1 * F2) *ᵥ v - (a * z2 + b * z1 - a * b * c) = a * (v ⬝ᵥ F2 *ᵥ v - z2) + b * (u ⬝ᵥ F1 *ᵥ u - z1)
      - a * b * (u ⬝ᵥ v - c) + (F1 *ᵥ u - a • v) ⬝ᵥ (F2 *ᵥ v - b • u) := by
    rw [← mulVec_mulVec, dotProduct_mulVec, ← mulVec_transpose, hC.sym1]
    --> ⊢ F1 *ᵥ u ⬝ᵥ F2 *ᵥ v - (a * z2 + b * z1 - a * b * c) = …
    simp only [sub_dotProduct, dotProduct_sub, smul_dotProduct, dotProduct_smul, smul_eq_mul, dotProduct_comm u]
    --> ⊢ … = a * (v ⬝ᵥ F2 *ᵥ v - z2) + b * (F1 *ᵥ u ⬝ᵥ u - z1) - a * b * (v ⬝ᵥ u - c) + (F1 *ᵥ u ⬝ᵥ F2 *ᵥ v - a * v ⬝ᵥ F2 *ᵥ v - b * (F1 *ᵥ u ⬝ᵥ u - a * v ⬝ᵥ u))
    ring
  grw [e, abs_add_le, abs_sub, abs_add_le, abs_mul, abs_mul, abs_mul, hT.dot, hT.dot1, hT.dot2, abs_dot_le,
    len_mul_le hT.res1 hT.res2, add_mul, add_mul]

end Chan

end

section -- Zip.Inst




namespace Zip
open Numerics1 NL

noncomputable def zipper (e d : ℕ) : Zipper (Fin d) (Fin (hxChi e)) where
  Site := vtx e d
  Tri := vtx (zipOther e) d
  Γ := gam e d
  σ := sig e _
  v a := if a.val = 0 then 1 else 0
  x w := zipX e w.1 w.2
  lam := zipLam e

noncomputable abbrev zipAt {e d : ℕ} (x : Fin d × Fin (hxChi e) → ℝ) := { zipper e d with x := x }

def Near {e d : ℕ} (x : Fin d × Fin (hxChi e) → ℝ) : Prop := ∑ w, (zipMul e w.2.1 * (x w - zipX e w.1 w.2)) ^ 2 ≤ 1e-6

/-- The squared norm in which errors are measured. -/
noncomputable def weighted {e d : ℕ} (z : Fin d × Fin (hxChi e) ⊕ Fin (hxChi e) → ℝ) : ℝ :=
  ∑ w, (z (.inl w) / zipMul e w.2) ^ 2 + ∑ b, (z (.inr b) / zipMul e b) ^ 2

end Zip

end

section -- NL.Op


/-! Bounds on the squared spectral norm of a matrix given as a function. -/

namespace NL
open Finset

variable {ρ κ : Type*} {R R' : Finset ρ} {C C' : Finset κ} {A : ρ → κ → ℝ} {c c' : ℝ}

structure SqLe (R : Finset ρ) (C : Finset κ) (A : ρ → κ → ℝ) (c : ℝ) : Prop where
  nonneg : 0 ≤ c
  le : ∀ v : κ → ℝ, ∑ r ∈ R, (∑ b ∈ C, A r b * v b) ^ 2 ≤ c * ∑ b ∈ C, v b ^ 2

lemma SqLe.mono (h : SqLe R C A c) (l : c ≤ c') : SqLe R C A c' :=
  ⟨h.1.trans l, fun v => (h.2 v).trans (by gcongr)⟩

lemma sqLe_frob (R : Finset ρ) (C : Finset κ) (A : ρ → κ → ℝ) : SqLe R C A (∑ r ∈ R, ∑ b ∈ C, A r b ^ 2) :=
  ⟨by positivity, fun v => by rw [sum_mul]; /-> ⊢ ∑ r ∈ R, (∑ b ∈ C, A r b * v b) ^ 2 ≤ ∑ i ∈ R, (∑ b ∈ C, A i b ^ 2) * ∑ b ∈ C, v b ^ 2 -/ exact sum_le_sum fun r _ => sum_mul_sq_le_sq_mul_sq ..⟩

lemma SqLe.of_gram (h : SqLe C C (fun b b' => ∑ r ∈ R, A r b * A r b') c) : SqLe R C A √c := by
  refine ⟨by positivity, fun v => le_of_sq_le_sq ?_ (by positivity)⟩
  --> v : κ → ℝ  ⊢ (∑ r ∈ R, (∑ b ∈ C, A r b * v b) ^ 2) ^ 2 ≤ (√c * ∑ b ∈ C, v b ^ 2) ^ 2
  have e : ∑ r ∈ R, (∑ b ∈ C, A r b * v b) ^ 2 = ∑ b ∈ C, (∑ b' ∈ C, (∑ r ∈ R, A r b * A r b') * v b') * v b := by
    simp only [sq, sum_mul_sum]
    --> ⊢ ∑ x ∈ R, ∑ i ∈ C, ∑ j ∈ C, A x i * v i * (A x j * v j) = …
    simp only [sum_mul, sum_comm (s := R)]
    --> ⊢ ∑ x ∈ C, ∑ y ∈ C, ∑ x_1 ∈ R, A x_1 x * v x * (A x_1 y * v y) = ∑ x ∈ C, ∑ x_1 ∈ C, ∑ i ∈ R, A i x * A i x_1 * v x_1 * v x
    congr! 3
    --> x✝² : κ;  a✝² : x✝² ∈ C;  x✝¹ : κ;  a✝¹ : x✝¹ ∈ C;  x✝ : ρ;  a✝ : x✝ ∈ R
    --> ⊢ A x✝ x✝² * v x✝² * (A x✝ x✝¹ * v x✝¹) = A x✝ x✝² * A x✝ x✝¹ * v x✝¹ * v x✝²
    ring
  grw [e, sum_mul_sq_le_sq_mul_sq, h.2 v, mul_pow, Real.sq_sqrt h.1, mul_assoc, ← sq]

lemma sum_add_sq_le {f g : ρ → ℝ} {x y : ℝ} (c0 : 0 ≤ c) (c1 : 0 ≤ c') (x0 : 0 ≤ x) (y0 : 0 ≤ y)
    (hf : ∑ r ∈ R, f r ^ 2 ≤ c * x) (hg : ∑ r ∈ R, g r ^ 2 ≤ c' * y) :
    ∑ r ∈ R, (f r + g r) ^ 2 ≤ (c + c') * (x + y) := by
  have : 2 * ∑ r ∈ R, f r * g r ≤ c * y + c' * x := by
    refine le_of_sq_le_sq ?_ (by positivity)
    --> ⊢ (2 * ∑ r ∈ R, f r * g r) ^ 2 ≤ (c * y + c' * x) ^ 2
    grw [mul_pow, sum_mul_sq_le_sq_mul_sq, hf, hg]
    --> ⊢ 2 ^ 2 * (c * x * (c' * y)) ≤ (c * y + c' * x) ^ 2
    linarith [sq_nonneg (c * y - c' * x)]
  simp only [add_sq, sum_add_distrib, mul_assoc, ← mul_sum]
  --> ⊢ ∑ x ∈ R, f x ^ 2 + 2 * ∑ i ∈ R, f i * g i + ∑ x ∈ R, g x ^ 2 ≤ (c + c') * (x + y)
  linarith

lemma sqLe_squares {G : ℕ → κ → κ → ℝ} {B : κ → κ → ℝ}
    (h : ∀ n j k, G n j k = if n = 0 then B j k else
      ∑ a ∈ C, (if n = 0 then 0 else G (n - 1) a j) * if n = 0 then 0 else G (n - 1) a k) :
    SqLe C C B √√√√√√(∑ j ∈ C, ∑ k ∈ C, G 6 j k ^ 2) := by
  have s (n : ℕ) {c : ℝ} (H : SqLe C C (G (n + 1)) c) : SqLe C C (G n) √c := .of_gram (by rwa [funext₂ (h (n + 1))] at H)
  exact (show G 0 = B from funext₂ (h 0)) ▸ s 0 (s 1 (s 2 (s 3 (s 4 (s 5 (sqLe_frob ..))))))

lemma SqLe.extend (h : SqLe R' C' A c) (hR : R' ⊆ R) (hC : C' ⊆ C) :
    SqLe R C A (c - ∑ r ∈ R', ∑ b ∈ C', A r b ^ 2 + ∑ r ∈ R, ∑ b ∈ C, A r b ^ 2) := by
  classical
  have h1 := sqLe_frob (R \ R') C' A
  --> h1 : SqLe (R \ R') C' A (∑ r ∈ R \ R', ∑ b ∈ C', A r b ^ 2)
  have h2 := sqLe_frob R (C \ C') A
  --> h2 : SqLe R (C \ C') A (∑ r ∈ R, ∑ b ∈ C \ C', A r b ^ 2)
  have h3 : SqLe R C' A _ := ⟨add_nonneg h1.1 h.1, fun v => by grw [← sum_sdiff hR, h1.2 v, h.2 v, add_mul]⟩
  --> h3 : SqLe R C' A (∑ r ∈ R \ R', ∑ b ∈ C', A r b ^ 2 + c)
  refine SqLe.mono ⟨add_nonneg h2.1 h3.1, fun v => ?_⟩ ?_ <;> simp only [← sum_sdiff hC]
  --> v : κ → ℝ
  --> ⊢ ∑ x ∈ R, (∑ b ∈ C \ C', A x b * v b + ∑ b ∈ C', A x b * v b) ^ 2 ≤ (∑ r ∈ R, ∑ b ∈ C \ C', A r b ^ 2 + (∑ r ∈ R \ R', ∑ b ∈ C', A r b ^ 2 + c)) * (∑ b ∈ C \ C', v b ^ 2 + ∑ b ∈ C', v b ^ 2)
  · exact sum_add_sq_le h2.1 h3.1 (by positivity) (by positivity) (h2.2 v) (h3.2 v)
  --> ⊢ ∑ r ∈ R, ∑ b ∈ C \ C', A r b ^ 2 + (∑ r ∈ R \ R', ∑ b ∈ C', A r b ^ 2 + c) ≤ c - ∑ r ∈ R', ∑ b ∈ C', A r b ^ 2 + ∑ x ∈ R, (∑ b ∈ C \ C', A x b ^ 2 + ∑ b ∈ C', A x b ^ 2)
  · simp only [sum_add_distrib, ← sum_sdiff hR]
    --> ⊢ ∑ r ∈ R \ R', ∑ b ∈ C \ C', A r b ^ 2 + ∑ r ∈ R', ∑ b ∈ C \ C', A r b ^ 2 + … ≤ c - ∑ r ∈ R', ∑ b ∈ C', A r b ^ 2 + (∑ r ∈ R \ R', ∑ b ∈ C \ C', A r b ^ 2 + ∑ r ∈ R \ R', ∑ b ∈ C', A r b ^ 2 + (∑ r ∈ R', ∑ b ∈ C \ C', A r b ^ 2 + ∑ r ∈ R', ∑ b ∈ C', A r b ^ 2))
    linarith

def masked (f : ℕ → ℕ → ℕ → ℝ) (i j k : ℕ) (r : ℕ × ℕ) (b : ℕ) : ℝ :=
  if min r.1 1 = i ∧ min r.2 1 = j ∧ min b 1 = k then f r.1 r.2 b else 0

lemma sector_iff {n : ℕ} {o : Fin n} (ho : o.val = 0) (a : Fin n) (i : Fin 2) : Hex.sector o a = i ↔ min a.val 1 = i := by
  grind [Hex.sector]

lemma blocks_of_sqLe {d n : ℕ} {f c : ℕ → ℕ → ℕ → ℝ} {p : Fin d} {o : Fin n} (hp : p.val = 0) (ho : o.val = 0)
    (h : ∀ i j k, SqLe (range d ×ˢ range n) (range n) (masked f i j k) (c i j k)) :
    Hex.Blocks (fun s : Fin d => .of fun a b : Fin n => f s a b) p o fun i j k => √(c i j k) := by
  refine ⟨fun _ _ _ => by positivity, fun i j k v hv => ?_⟩
  --> i j k : Fin 2;  v : Fin n → ℝ;  hv : ∀ (b : Fin n), Hex.sector o b ≠ k → v b = 0
  --> ⊢ ∑ s with Hex.sector p s = i, ∑ a with Hex.sector o a = j, (Matrix.of fun a b => f ↑s ↑a ↑b).mulVec v a ^ 2 ≤ √(c ↑i ↑j ↑k) ^ 2 * ∑ b, v b ^ 2
  obtain ⟨v, rfl⟩ := Fin.val_injective.surjective_comp_right v
  --> v : ℕ → ℝ;  hv : ∀ (b : Fin n), Hex.sector o b ≠ k → (fun g => g ∘ Fin.val) v b = 0
  --> ⊢ ∑ s with Hex.sector p s = i, ∑ a with Hex.sector o a = j, … ((fun g => g ∘ Fin.val) v) a ^ 2 ≤ √(c ↑i ↑j ↑k) ^ 2 * ∑ b, (fun g => g ∘ Fin.val) v b ^ 2
  have := (h i j k).2 v
  --> this : ∑ r ∈ range d ×ˢ range n, (∑ b ∈ range n, masked f (↑i) (↑j) (↑k) r b * v b) ^ 2 ≤ c ↑i ↑j ↑k * ∑ b ∈ range n, v b ^ 2
  simp only [sum_product, sum_range, ne_eq, sector_iff ho, Function.comp_apply] at this hv
  --> this : ∑ i_1, ∑ i_2, (∑ i_3, masked f ↑i ↑j ↑k (↑i_1, ↑i_2) ↑i_3 * v ↑i_3) ^ 2 ≤ c ↑i ↑j ↑k * ∑ i, v ↑i ^ 2
  --> hv : ∀ (b : Fin n), ¬min (↑b) 1 = ↑k → v ↑b = 0
  rw [Real.sq_sqrt (h ..).1]
  --> ⊢ … ≤ c ↑i ↑j ↑k * ∑ b, (fun g => g ∘ Fin.val) v b ^ 2
  refine le_of_eq_of_le ?_ this
  --> ⊢ … = ∑ i_1, ∑ i_2, (∑ i_3, masked f ↑i ↑j ↑k (↑i_1, ↑i_2) ↑i_3 * v ↑i_3) ^ 2
  simp only [sum_filter, sector_iff hp, sector_iff ho, Matrix.mulVec, dotProduct, masked]
  --> ⊢ (∑ a, if min (↑a) 1 = ↑i then ∑ a_1, if min (↑a_1) 1 = ↑j then (∑ x, Matrix.of (fun a_2 b => f ↑a ↑a_2 ↑b) a_1 x * (v ∘ Fin.val) x) ^ 2 else 0 else 0) = ∑ x, ∑ x_1, (∑ x_2, (if min (↑x) 1 = ↑i ∧ min (↑x_1) 1 = ↑j ∧ min (↑x_2) 1 = ↑k then f ↑x ↑x_1 ↑x_2 else 0) * v ↑x_2) ^ 2
  refine sum_congr rfl fun s _ => ?_
  --> s : Fin d;  x✝ : s ∈ univ
  --> ⊢ (if min (↑s) 1 = ↑i then ∑ a, if min (↑a) 1 = ↑j then (∑ x, Matrix.of (fun a b => f ↑s ↑a ↑b) a x * (v ∘ Fin.val) x) ^ 2 else 0 else 0) = ∑ x, (∑ x_1, (if min (↑s) 1 = ↑i ∧ min (↑x) 1 = ↑j ∧ min (↑x_1) 1 = ↑k then f ↑s ↑x ↑x_1 else 0) * v ↑x_1) ^ 2
  split_ifs with hs
  --> hs : min (↑s) 1 = ↑i
  --> ⊢ (∑ a, if min (↑a) 1 = ↑j then (∑ x, Matrix.of (fun a b => f ↑s ↑a ↑b) a x * (v ∘ Fin.val) x) ^ 2 else 0) = ∑ x, (∑ x_1, (if min (↑s) 1 = ↑i ∧ min (↑x) 1 = ↑j ∧ min (↑x_1) 1 = ↑k then f ↑s ↑x ↑x_1 else 0) * v ↑x_1) ^ 2
  · refine sum_congr rfl fun a _ => ?_
    --> a : Fin n;  x✝ : a ∈ univ
    --> ⊢ (if min (↑a) 1 = ↑j then … else 0) = (∑ x, (if min (↑s) 1 = ↑i ∧ min (↑a) 1 = ↑j ∧ min (↑x) 1 = ↑k then f ↑s ↑a ↑x else 0) * v ↑x) ^ 2
    split_ifs with ha
    --> ha : min (↑a) 1 = ↑j
    --> ⊢ (∑ x, Matrix.of (fun a b => f ↑s ↑a ↑b) a x * (v ∘ Fin.val) x) ^ 2 = (∑ x, (if min (↑s) 1 = ↑i ∧ min (↑a) 1 = ↑j ∧ min (↑x) 1 = ↑k then f ↑s ↑a ↑x else 0) * v ↑x) ^ 2
    · congr! 2 with b
      --> b : Fin n;  a✝ : b ∈ univ
      --> ⊢ Matrix.of (fun a b => f ↑s ↑a ↑b) a b * (v ∘ Fin.val) b = (if min (↑s) 1 = ↑i ∧ min (↑a) 1 = ↑j ∧ min (↑b) 1 = ↑k then f ↑s ↑a ↑b else 0) * v ↑b
      by_cases hb : min b.val 1 = k <;> simp [hs, ha, hb, hv b]
    --> ha : ¬min (↑a) 1 = ↑j
    --> ⊢ 0 = (∑ x, (if min (↑s) 1 = ↑i ∧ min (↑a) 1 = ↑j ∧ min (↑x) 1 = ↑k then f ↑s ↑a ↑x else 0) * v ↑x) ^ 2
    · simp [ha]
  --> hs : ¬min (↑s) 1 = ↑i
  --> ⊢ 0 = ∑ x, (∑ x_1, (if min (↑s) 1 = ↑i ∧ min (↑x) 1 = ↑j ∧ min (↑x_1) 1 = ↑k then f ↑s ↑x ↑x_1 else 0) * v ↑x_1) ^ 2
  · simp [hs]

end NL

end

section -- Zip.Pair



/-! The algebra of the two chains side by side. -/

namespace Zip
open Matrix Finset Hex Cyl
open scoped Kronecker

variable {P W V O ι : Type*} [Fintype P] [Fintype W] [Fintype V] [Fintype O] [Fintype ι] [DecidableEq ι]

section
variable [DecidableEq W] [DecidableEq V] {A : Ten P W W} {B : Ten P V V} {c c' ν : ℝ}

lemma mass_blocks {R : Matrix O W ℝ} {R' : Matrix O V ℝ} {k z} (c0 : 0 ≤ c) (c1 : 0 ≤ c') (h : ∀ z, mass A R k z ≤ c * ∑ w, z w ^ 2)
    (h' : ∀ z, mass B R' k z ≤ c' * ∑ w, z w ^ 2) : mass (fun t => fromBlocks (A t) 0 0 (B t)) (fromCols R R') k z ≤ (c + c') * ∑ w, z w ^ 2 := by
  simp only [mass_eq_sum, ← sum_product', path_diag, fromBlocks_mulVec, fromCols_mulVec_sumElim, zero_mulVec, add_zero, zero_add, Fintype.sum_sum_type] at h h' ⊢
  --> h : ∀ (z : W → ℝ), ∑ x ∈ words k ×ˢ univ, (R *ᵥ path A x.1 *ᵥ z) x.2 ^ 2 ≤ c * ∑ w, z w ^ 2
  --> h' : ∀ (z : V → ℝ), ∑ x ∈ words k ×ˢ univ, (R' *ᵥ path B x.1 *ᵥ z) x.2 ^ 2 ≤ c' * ∑ w, z w ^ 2
  --> ⊢ ∑ x ∈ words k ×ˢ univ, (R *ᵥ path A x.1 *ᵥ z ∘ Sum.inl + R' *ᵥ path B x.1 *ᵥ z ∘ Sum.inr) x.2 ^ 2 ≤ (c + c') * (∑ a₁, z (Sum.inl a₁) ^ 2 + ∑ a₂, z (Sum.inr a₂) ^ 2)
  exact NL.sum_add_sq_le c0 c1 (by positivity) (by positivity) (h _) (h' _)

omit [DecidableEq W] in
lemma mass_conj {A' : Ten P W W} {R R' : Matrix O W ℝ} (ω : W → ℝ) (hA : ∀ t a b, A' t a b * ω b = ω a * A t a b) (hR : ∀ o b, R' o b * ω b = R o b) (k z) :
    mass A R k z = mass A' R' k fun a => ω a * z a := by
  induction k generalizing z <;> simp only [mass, show ∀ (M : Matrix W W ℝ) z, M *ᵥ z = fun a => M a ⬝ᵥ z from fun _ _ => rfl, mulVec, dotProduct, mul_sum, ← mul_assoc, *]

lemma nrm_trace {L : ℕ} (h : ∀ z, mass A (1 : Matrix W W ℝ) L z ≤ c * ∑ w, z w ^ 2) : nrm L (fun w => trace (path A w)) ≤ Fintype.card W * √c := by
  rw [← nsmul_eq_mul, ← card_univ, ← sum_const]
  --> ⊢ (nrm L fun w => (path A w).trace) ≤ ∑ _x, √c
  refine nrm_sum fun a _ => Real.sqrt_le_sqrt ?_
  --> a : W;  x✝ : a ∈ univ  ⊢ ∑ w ∈ words L, (fun w => (path A w).diag a) w ^ 2 ≤ c
  refine le_trans ?_ ((h (Pi.single a 1)).trans (by simp [Pi.single_apply]))
  --> ⊢ ∑ w ∈ words L, (fun w => (path A w).diag a) w ^ 2 ≤ mass A 1 L (Pi.single a 1)
  simp only [mass_eq_sum, one_mulVec, mulVec_single_one]
  --> ⊢ ∑ x ∈ words L, (path A x).diag a ^ 2 ≤ ∑ x ∈ words L, ∑ x_1, (path A x).col a x_1 ^ 2
  exact sum_le_sum fun w _ => single_le_sum (fun b _ => sq_nonneg (path A w b a)) (mem_univ a)

lemma nrm_amp (R : Matrix P W ℝ) (z k) : nrm (k + 1) (amp R A z) = √(mass A R k z) := by
  rw [nrm, sum_words_succ, mass_eq_sum]; /-> ⊢ √(∑ w ∈ words k, ∑ t, amp R A z (t :: w) ^ 2) = √(∑ w ∈ words k, ∑ o, (R *ᵥ path A w *ᵥ z) o ^ 2) -/ rfl

omit [DecidableEq W] [DecidableEq V] in
lemma trace_blocks (A : Matrix W W ℝ) (B C) (D : Matrix V V ℝ) : trace (fromBlocks A B C D) = trace A + trace D := by
  simp [trace]

end

namespace Zipper
variable (Z : Zipper P ι) {o : ι}

structure OK (o : ι) : Prop where
  site : ∀ t, (Z.Site t)ᵀ = Z.Site t
  tri : ∀ t, (Z.Tri t)ᵀ = Z.Tri t
  gam : ∀ t, (Z.Γ t)ᵀ = Z.Γ t
  vac : Z.σ o = 1
  v : Z.v = Pi.single o 1

def A : Ten P (P × ι ⊕ ι) (P × ι ⊕ ι) := fun t => fromBlocks (Z.S t) 0 0 (-Z.lam • Z.Γ t)

def J := fromBlocks Z.Θ' 0 0 (-Z.σ')

/-- The tensor of `lam ^ L • r`. -/
def M : Ten P ι ι := fun t => Z.lam • (diagonal Z.σ * Z.Γ t)

lemma D_eq (t) : Z.D t = Z.J * Z.A t := by simp [D, J, A, fromBlocks_multiply]

lemma last_eq (t) : Z.last t = Z.y ᵥ* Z.A t := by
  ext (a | a) <;> simp [last, y, A, vecMul_fromBlocks, vecMul_smul, -neg_smul]

variable {Z} (h : Z.OK o)
include h

lemma OK.A_sym (t) : (Z.A t)ᵀ = Z.A t := by simp [A, S, fromBlocks_transpose, ← kroneckerMap_transpose, h.site, h.gam]

lemma OK.theta_sym : Z.Θ'ᵀ = Z.Θ' := by simp [Θ', gate, transpose_sum, ← kroneckerMap_transpose, h.tri, h.gam]

lemma OK.J_sym : Z.Jᵀ = Z.J := by simp [J, σ', fromBlocks_transpose, h.theta_sym]

lemma OK.dot_swap (s t u z) : (Z.D s *ᵥ u) ᵥ* Z.A t ⬝ᵥ z = u ᵥ* Z.A s ⬝ᵥ Z.D t *ᵥ z := by
  simp only [D_eq, vecMul_mulVec, transpose_mul, h.A_sym, h.J_sym, dotProduct_mulVec, vecMul_vecMul, Matrix.mul_assoc]

lemma OK.out_eq (s t z) : (Z.out *ᵥ z) (s, t) = (Z.last *ᵥ Z.D t *ᵥ z) s :=
  (h.dot_swap ..).trans (congrArg (· ⬝ᵥ _) (Z.last_eq s).symm)

lemma OK.mass_out (k z) : mass Z.D Z.out k z = mass Z.D Z.last (k + 1) z := by
  induction k generalizing z with
  --> ⊢ mass Z.D Z.out 0 z = mass Z.D Z.last (0 + 1) z
  | zero => simp only [mass, Fintype.sum_prod_type_right, h.out_eq]
  --> ih : ∀ (z : P × ι ⊕ ι → ℝ), mass Z.D Z.out k z = mass Z.D Z.last (k + 1) z
  --> ⊢ mass Z.D Z.out (k + 1) z = mass Z.D Z.last (k + 1 + 1) z
  | succ k ih => exact sum_congr rfl fun _ _ => ih _

lemma OK.decay_out {c ν : ℝ} (d : Decay Z.D Z.last c ν) : Decay Z.D Z.out (c * ν) ν :=
  ⟨mul_nonneg d.1 d.2, d.2, fun k z => by grw [h.mass_out, d.le, pow_succ' ν, mul_assoc]⟩

variable [DecidableEq P] {p : P} {ε : ℕ → ℝ} {c ν : ℝ}

variable (Z) in
/-- The difference of the pieces. -/
def δ := amp Z.last Z.D Z.y

lemma OK.reverse (w : List P) : Z.δ w.reverse = Z.δ w := by
  have a (w : List P) (s t u z) :
      u ᵥ* Z.A s ⬝ᵥ path Z.D w *ᵥ Z.D t *ᵥ z = z ᵥ* Z.A t ⬝ᵥ path Z.D w.reverse *ᵥ Z.D s *ᵥ u := by
    induction w generalizing s u with
    --> ⊢ u ᵥ* Z.A s ⬝ᵥ path Z.D [] *ᵥ Z.D t *ᵥ z = z ᵥ* Z.A t ⬝ᵥ path Z.D [].reverse *ᵥ Z.D s *ᵥ u
    | nil => simp only [path_nil, List.reverse_nil, one_mulVec]
             --> ⊢ u ᵥ* Z.A s ⬝ᵥ Z.D t *ᵥ z = z ᵥ* Z.A t ⬝ᵥ Z.D s *ᵥ u
             rw [← h.dot_swap, ← mulVec_transpose, h.A_sym, dotProduct_comm, dotProduct_mulVec]
    --> r : P
    --> ih : ∀ (s : P) (u : P × ι ⊕ ι → ℝ), u ᵥ* Z.A s ⬝ᵥ path Z.D w *ᵥ Z.D t *ᵥ z = z ᵥ* Z.A t ⬝ᵥ path Z.D w.reverse *ᵥ Z.D s *ᵥ u
    --> ⊢ u ᵥ* Z.A s ⬝ᵥ path Z.D (r :: w) *ᵥ Z.D t *ᵥ z = z ᵥ* Z.A t ⬝ᵥ path Z.D (r :: w).reverse *ᵥ Z.D s *ᵥ u
    | cons r w ih => rw [path_cons, ← mulVec_mulVec, ← h.dot_swap, ih]; /-> ⊢ z ᵥ* Z.A t ⬝ᵥ path Z.D w.reverse *ᵥ Z.D r *ᵥ Z.D s *ᵥ u = … -/ simp [mul_assoc]
  rcases w with _ | ⟨s, w⟩
  --> ⊢ Z.δ [].reverse = Z.δ []
  · rfl
  --> s : P  ⊢ Z.δ (s :: w).reverse = Z.δ (s :: w)
  rcases w.eq_nil_or_concat' with rfl | ⟨w, t, rfl⟩
  --> ⊢ Z.δ [s].reverse = Z.δ [s]
  · rfl
  --> t : P  ⊢ Z.δ (s :: (w ++ [t])).reverse = Z.δ (s :: (w ++ [t]))
  simpa [δ, amp, last_eq] using (a w s t Z.y Z.y).symm

lemma OK.nrm_δ (hP : Z.Pieces p ε) : ∀ n, nrm (n + 1) Z.δ ≤ ε (n + 1)
  | 0 => (nrm_amp ..).trans_le hP.one
  | k + 1 => by rw [δ, nrm_amp, ← h.mass_out]; /-> ⊢ √(mass Z.D Z.out k Z.y) ≤ ε (k + 1 + 1) -/ exact hP.long k

lemma OK.nrm_bad (hP : Z.Pieces p ε) (d : Decay Z.D Z.last c ν) (n : ℕ) :
    nrm (n + 1) (fun w => if w.head? = some p ∨ w.getLast? = some p then Z.δ w else 0)
      ≤ √2 * ((if n = 0 then 1 else c * ν ^ (n - 1)) * ε 0) := by
  have a : nrm n (fun w => Z.δ (w ++ [p])) ≤ (if n = 0 then 1 else c * ν ^ (n - 1)) * ε 0 := by
    rcases n with _ | k
    --> ⊢ (nrm 0 fun w => Z.δ (w ++ [p])) ≤ (if 0 = 0 then 1 else c * ν ^ (0 - 1)) * ε 0
    · simpa [nrm, δ, amp, Real.sqrt_sq_eq_abs, mulVec] using hP.lam
    --> k : ℕ  ⊢ (nrm (k + 1) fun w => Z.δ (w ++ [p])) ≤ (if k + 1 = 0 then 1 else c * ν ^ (k + 1 - 1)) * ε 0
    have := mul_nonneg d.1 (pow_nonneg d.2 k)
    --> this : 0 ≤ c * ν ^ k
    rw [nrm_congr (g := amp Z.last Z.D (Z.D p *ᵥ Z.y)) (by rintro (_ | _) <;> simp [δ, amp]), if_neg (by omega)]
    --> ⊢ nrm (k + 1) (amp Z.last Z.D (Z.D p *ᵥ Z.y)) ≤ c * ν ^ (k + 1 - 1) * ε 0
    grw [nrm_amp, d.le, Real.sqrt_mul (sq_nonneg _), Real.sqrt_sq this, ← len, hP.vac]
    --> ⊢ c * ν ^ k * ε 0 ≤ c * ν ^ (k + 1 - 1) * ε 0
    rfl
  let f (w : List P) := if w.getLast? = some p then Z.δ w ^ 2 else 0
  have b : ∑ w ∈ words (n + 1), (f w + f w.reverse) = 2 * ∑ w ∈ words n, Z.δ (w ++ [p]) ^ 2 := by
    rw [sum_add_distrib, sum_words_comp List.reverse_injective (by simp), sum_words_snoc, ← two_mul]
    --> ⊢ 2 * ∑ t, ∑ w ∈ words n, f (w ++ [t]) = 2 * ∑ w ∈ words n, Z.δ (w ++ [p]) ^ 2
    simp [f]
  grw [← a, nrm, nrm, ← Real.sqrt_mul two_pos.le, ← b]
  --> ⊢ √(∑ w ∈ words (n + 1), (if … then Z.δ w else 0) ^ 2) ≤ √(∑ w ∈ words (n + 1), (f w + f w.reverse))
  gcongr with w
  --> w : List P;  a✝ : w ∈ words (n + 1)
  --> ⊢ (if w.head? = some p ∨ w.getLast? = some p then Z.δ w else 0) ^ 2 ≤ f w + f w.reverse
  simp only [f, h.reverse, List.getLast?_reverse, ite_or]
  --> ⊢ (if w.head? = some p then Z.δ w else if w.getLast? = some p then Z.δ w else 0) ^ 2 ≤ (if w.getLast? = some p then Z.δ w ^ 2 else 0) + if w.head? = some p then Z.δ w ^ 2 else 0
  split_ifs <;> simp [sq_nonneg]

/-- The tensor of `lam ^ L • r`, feeding the other chain. -/
def N (Z : Zipper P ι) (t : P) := fromBlocks (Z.Θ' * Z.S t) (vecMulVec Z.x (Z.lam • Z.v ᵥ* Z.Γ t)) 0 (Z.M t)

omit [Fintype P] [DecidableEq P] in
lemma OK.row (t) : Z.lam • Z.v ᵥ* Z.Γ t = Z.M t o := by ext; /-> ⊢ (Z.lam • Z.v ᵥ* Z.Γ t) x✝ = Z.M t o x✝ -/ simp [M, h.v, h.vac]

omit h [Fintype P] [DecidableEq P] in
lemma M_eq (t) : Z.M t = Z.lam • (Z.σ' * Z.Γ t) + vecMulVec Z.v (Z.lam • Z.v ᵥ* Z.Γ t) := by
  simp [M, σ', sub_mul, smul_sub, vecMulVec_mul]

lemma OK.renew (w : List P) :
    amp Z.last Z.N Z.y w = ∑ n ∈ range w.length, Z.δ (w.take (n + 1)) * path Z.M (w.drop (n + 1)) o o := by
  refine amp_renew (u := fun t => Sum.elim 0 (Z.lam • Z.v ᵥ* Z.Γ t)) (φ := (path Z.M · o o)) (fun t => ?_) (by simp)
    (fun t w => ?_) _ w
  --> t : P  ⊢ Z.N t = Z.D t + vecMulVec Z.y (0 ⊕ᵥ Z.lam • Z.v ᵥ* Z.Γ t)
  · ext (a | a) (b | b) <;> simp [N, D, y, M_eq, vecMulVec_apply, -vecMulVec_smul]
  --> t : P  ⊢ path Z.M (t :: w) o o = amp (fun t => 0 ⊕ᵥ Z.lam • Z.v ᵥ* Z.Γ t) Z.N Z.y (t :: w)
  obtain ⟨B, e : path Z.N w = _⟩ := path_upper (M := fun t => Z.Θ' * Z.S t) _ Z.M w
  --> B : Matrix (P × ι) ι ℝ;  e : path Z.N w = fromBlocks (path (fun t => Z.Θ' * Z.S t) w) B 0 (path Z.M w)
  rw [amp, h.row, e]
  --> ⊢ path Z.M (t :: w) o o = (0 ⊕ᵥ Z.M t o) ⬝ᵥ fromBlocks (path (fun t => Z.Θ' * Z.S t) w) B 0 (path Z.M w) *ᵥ Z.y
  simp [y, fromBlocks_mulVec, h.v, mul_apply, dotProduct]

omit h in
lemma trace_eq (w : List P) : trace (path (fun t => gate Z.Tri Z.Γ * Z.S t) w) - trace (path Z.M w)
    = trace (path (fun t => Z.N t + vecMulVec Z.y (Z.last t)) w) - trace (path Z.N w)
      + (trace (path (fun t => Z.Θ' * Z.S t) w) + -1 * trace (path (fun t => Z.lam • (Z.σ' * Z.Γ t)) w)) := by
  have a (t) : Z.N t + vecMulVec Z.y (Z.last t)
      = fromBlocks (gate Z.Tri Z.Γ * Z.S t) 0 (vecMulVec Z.v (Z.x ᵥ* Z.S t)) (Z.lam • (Z.σ' * Z.Γ t)) := by
    ext (a | a) (b | b) <;> simp [N, y, last, M_eq, Θ', sub_mul, vecMulVec_mul, vecMulVec_apply, -vecMulVec_smul]
  obtain ⟨B, e : path Z.N w = _⟩ := path_upper (M := fun t => Z.Θ' * Z.S t) _ Z.M w
  --> B : Matrix (P × ι) ι ℝ;  e : path Z.N w = fromBlocks (path (fun t => Z.Θ' * Z.S t) w) B 0 (path Z.M w)
  simp only [a]
  --> ⊢ … = (path (fun t => fromBlocks (gate Z.Tri Z.Γ * Z.S t) 0 (vecMulVec Z.v (Z.x ᵥ* Z.S t)) (Z.lam • (Z.σ' * Z.Γ t))) w).trace - (path Z.N w).trace + …
  rw [(path_lower _ _ w).choose_spec, e, trace_blocks, trace_blocks]
  --> ⊢ … = (path (fun t => gate Z.Tri Z.Γ * Z.S t) w).trace + … - ((path (fun t => Z.Θ' * Z.S t) w).trace + (path Z.M w).trace) + ((path (fun t => Z.Θ' * Z.S t) w).trace + -1 * (path (fun t => Z.lam • (Z.σ' * Z.Γ t)) w).trace)
  ring

end Zipper
end Zip

end

section -- Blk.Proof




namespace Blk
open Finset Numerics1 NL

lemma schur {ρ κ : Type*} {R : Finset ρ} {C : Finset κ} {A : ρ → κ → ℝ} {x : ℝ} {w : κ → ℝ} (h0 : 0 ≤ x)
    (hw : ∀ b, 0 < w b) (h : ∀ b ∈ C, (∑ c ∈ C, |∑ r ∈ R, A r b * A r c| * w c) / w b ≤ x) : SqLe R C A x := by
  refine ⟨h0, fun v => ?_⟩
  --> v : κ → ℝ  ⊢ ∑ r ∈ R, (∑ b ∈ C, A r b * v b) ^ 2 ≤ x * ∑ b ∈ C, v b ^ 2
  let f (b c) := |∑ r ∈ R, A r b * A r c| * w c / w b * v b ^ 2
  calc _ = ∑ b ∈ C, ∑ c ∈ C, (∑ r ∈ R, A r b * A r c) * (v b * v c) := by
        simp only [sq, sum_mul_sum]
        --> ⊢ ∑ x ∈ R, ∑ i ∈ C, ∑ j ∈ C, A x i * v i * (A x j * v j) = …
        simp only [sum_mul, sum_comm (s := R), mul_mul_mul_comm]
    _ ≤ ∑ b ∈ C, ∑ c ∈ C, (f b c + f c b) / 2 := by
        refine sum_le_sum fun b _ => sum_le_sum fun c _ => (le_abs_self _).trans ?_
        --> b : κ;  x✝¹ : b ∈ C;  c : κ;  x✝ : c ∈ C
        --> ⊢ |(∑ r ∈ R, A r b * A r c) * (v b * v c)| ≤ (f b c + f c b) / 2
        simp only [f, mul_comm (A _ c), abs_mul]
        --> ⊢ |∑ r ∈ R, A r b * A r c| * (|v b| * |v c|) ≤ (|∑ r ∈ R, A r b * A r c| * w c / w b * v b ^ 2 + |∑ x ∈ R, A x b * A x c| * w b / w c * v c ^ 2) / 2
        have := hw b; have := hw c
        --> this✝ : 0 < w b;  this : 0 < w c
        rw [← sq_abs (v b), ← sq_abs (v c)]
        --> ⊢ … ≤ (… * |v b| ^ 2 + … * |v c| ^ 2) / 2
        field_simp
        --> ⊢ |∑ x ∈ R, A x b * A x c| * |v b| * |v c| * w c * w b * 2 ≤ |∑ x ∈ R, A x b * A x c| * (|v b| ^ 2 * w c ^ 2 + |v c| ^ 2 * w b ^ 2)
        linarith [mul_nonneg (abs_nonneg (∑ r ∈ R, A r b * A r c)) (sq_nonneg (|v b| * w c - |v c| * w b))]
    _ = ∑ b ∈ C, ∑ c ∈ C, f b c := by simp only [← sum_div, sum_add_distrib]; /-> ⊢ (∑ x ∈ C, ∑ x_1 ∈ C, f x x_1 + ∑ x ∈ C, ∑ x_1 ∈ C, f x_1 x) / 2 = ∑ b ∈ C, ∑ c ∈ C, f b c -/ rw [sum_comm, add_self_div_two]
    _ ≤ _ := by
        simp only [f, ← sum_mul, ← sum_div, mul_sum]
        --> ⊢ ∑ x ∈ C, (∑ i ∈ C, |∑ r ∈ R, A r x * A r i| * w i) / w x * v x ^ 2 ≤ ∑ i ∈ C, x * v i ^ 2
        gcongr with b hb
        --> b : κ;  hb : b ∈ C  ⊢ (∑ i ∈ C, |∑ r ∈ R, A r b * A r i| * w i) / w b ≤ x
        exact h b hb

lemma schur_abs {ρ κ : Type*} {R : Finset ρ} {C : Finset κ} {A : ρ → κ → ℝ} {x : ℝ} (w : κ → ℝ) (U : ρ → ℝ) {D : κ → κ → ℝ} (h0 : 0 ≤ x) (hw : ∀ b, 0 < w b)
    (hD : ∀ b c, D b c ≤ ∑ r ∈ R, |A r b * A r c| - |∑ r ∈ R, A r b * A r c|) (hU : ∀ r ∈ R, ∑ c ∈ C, |A r c| * w c ≤ U r)
    (h : ∀ b ∈ C, (∑ r ∈ R, |A r b| * U r - ∑ c ∈ C, D b c * w c) / w b ≤ x) : SqLe R C A x := by
  refine schur h0 hw fun b hb => le_trans (div_le_div_of_nonneg_right ?_ (hw b).le) (h b hb)
  --> b : κ;  hb : b ∈ C
  --> ⊢ ∑ c ∈ C, |∑ r ∈ R, A r b * A r c| * w c ≤ ∑ r ∈ R, |A r b| * U r - ∑ c ∈ C, D b c * w c
  grw [sum_le_sum fun c _ => mul_le_mul_of_nonneg_right (le_sub_comm.1 (hD b c)) (hw c).le]
  --> ⊢ ∑ i ∈ C, (∑ r ∈ R, |A r b * A r i| - D b i) * w i ≤ ∑ r ∈ R, |A r b| * U r - ∑ c ∈ C, D b c * w c
  simp only [sub_mul, sum_sub_distrib, sum_mul, sum_comm (s := C), abs_mul, mul_assoc, ← mul_sum]
  --> ⊢ ∑ x ∈ R, |A x b| * ∑ i ∈ C, |A x i| * w i - ∑ x ∈ C, D b x * w x ≤ …
  gcongr with r hr
  --> r : ρ;  hr : r ∈ R  ⊢ ∑ i ∈ C, |A r i| * w i ≤ U r
  exact hU r hr

lemma cancel {ρ : Type*} (R : Finset ρ) (f : ρ → ℝ) {x : ℝ} (h : ∀ t < 2, x ≤ ∑ r ∈ R, (|f r| + (-1) ^ t * f r)) : x ≤ ∑ r ∈ R, |f r| - |∑ r ∈ R, f r| := by
  simp only [sum_add_distrib, ← mul_sum] at h
  --> h : ∀ t < 2, x ≤ ∑ x ∈ R, |f x| + (-1) ^ t * ∑ i ∈ R, f i
  rcases abs_choice (∑ r ∈ R, f r) with e | e <;> linarith [h 0 two_pos, h 1 one_lt_two]

lemma parts (x y : ℝ) {t : ℕ} (h : t < 2) :
    |x * y| + (-1) ^ t * (x * y) = 2 * (((-1) ^ 0 * x)⁺ * ((-1) ^ t * y)⁺ + ((-1) ^ 1 * x)⁺ * ((-1) ^ (1 - t) * y)⁺) := by
  have (x : ℝ) : x⁺ = (|x| + x) / 2 := by linarith [posPart_add_negPart x, posPart_sub_negPart x]
  interval_cases t <;> simp [this] <;> ring

lemma le_up (x : ℕ) : |gmVal x| ≤ blkUp x / 2 ^ 30 := by
  have : x ≤ 2 ^ 61 + 2 ^ 30 * blkUp x ∧ 2 ^ 61 ≤ x + 2 ^ 30 * blkUp x := by unfold blkUp; /-> ⊢ x ≤ 2 ^ 61 + 2 ^ 30 * ((1073741823 + max (x - 2305843009213693952) (2305843009213693952 - x)) / 1073741824) ∧ 2 ^ 61 ≤ x + 2 ^ 30 * ((1073741823 + max (x - 2305843009213693952) (2305843009213693952 - x)) / 1073741824) -/ omega
  simp only [← Nat.cast_le (α := ℝ), push_cast] at this
  --> this : ↑x ≤ 2 ^ 61 + 2 ^ 30 * ↑(blkUp x) ∧ 2 ^ 61 ≤ ↑x + 2 ^ 30 * ↑(blkUp x)
  rw [gmVal_eq, abs_le]
  --> ⊢ -(↑(blkUp x) / 2 ^ 30) ≤ (↑x - 2 ^ 61) / 2 ^ 60 ∧ (↑x - 2 ^ 61) / 2 ^ 60 ≤ ↑(blkUp x) / 2 ^ 30
  constructor <;> linarith

lemma up_zero (s : ℕ) : blkUp (gmRaw 0 s) = 0 := by simp [blkUp, gmRaw]

lemma divMod {i n : ℕ} (h : i < n) (j : ℕ) : (j * n + i) / n = j ∧ (j * n + i) % n = i := (Nat.div_mod_unique h.pos).2 ⟨by ring, h⟩

lemma le_sqrt_iterate {x y : ℝ} (k N : ℕ) (e : N = 2 ^ k) (h : x ^ N ≤ y) : x ≤ (√·)^[k] y := by
  subst e
  --> h : x ^ 2 ^ k ≤ y
  induction k generalizing y with
  --> h : x ^ 2 ^ 0 ≤ y  ⊢ x ≤ (fun x => √x)^[0] y
  | zero => simpa using h
  --> ih : ∀ {y : ℝ}, x ^ 2 ^ k ≤ y → x ≤ (fun x => √x)^[k] y;  h : x ^ 2 ^ (k + 1) ≤ y
  --> ⊢ x ≤ (fun x => √x)^[k + 1] y
  | succ k ih => exact ih (Real.le_sqrt_of_sq_le (by rwa [← pow_mul]))

lemma mul_pos' (e v b : ℕ) : 0 < blkMul e v b := by unfold blkMul zipMul; /-> ⊢ 0 < if v = 0 then 2 ^ zipLog e b else if v = 1 then 64 else 2 ^ (12 - zipLog e b) -/ positivity

noncomputable def tilted (e v s a b : ℕ) : ℝ := gmGet e s a b * (blkMul e v b / blkMul e v a)

lemma sum_blocks (f : ℕ → ℝ) (m k : ℕ) : ∑ a ∈ range (m * k), f a = ∑ a ∈ range m, ∑ j ∈ range k, f (a * k + j) := by
  induction m <;> simp [add_mul, sum_range_add, *]

lemma down_le (e v s a b : ℕ) {t : ℕ} (h : t < 2) : blkDown (gmInt e s a b) (blkMul e v b) (blkMul e v a) t ≤ 2 ^ 24 * ((-1) ^ t * tilted e v s a b)⁺ := by
  have sub (x y : ℕ) : ((x - y : ℕ) : ℝ) = (x - y : ℝ)⁺ := by rcases le_total x y with h | h <;> simp [h, posPart_def]
  have := mul_pos' e v a
  --> this : 0 < blkMul e v a
  grw [blkDown, Nat.mod_le, Nat.cast_div_le, Nat.cast_mul, Nat.cast_div_le, tilted, gmGet, gmVal_eq]
  --> ⊢ ↑(if t = 0 then gmInt e s a b - 2305843009213693952 else 2305843009213693952 - gmInt e s a b) / ↑65536 * ↑(blkMul e v b) / ↑(1048576 * blkMul e v a) ≤ 2 ^ 24 * ((-1) ^ t * ((↑(gmInt e s a b) - 2 ^ 61) / 2 ^ 60 * (↑(blkMul e v b) / ↑(blkMul e v a))))⁺
  interval_cases t <;> simp (disch := positivity) only [if_true, one_ne_zero, if_false, sub, posPart_def, ← max_div_div_right, max_mul_of_nonneg, mul_max_of_nonneg]
  --> h : 0 < 2
  --> ⊢ max ((↑(gmInt e s a b) - ↑2305843009213693952) / ↑65536 * ↑(blkMul e v b) / ↑(1048576 * blkMul e v a)) (0 / ↑65536 * ↑(blkMul e v b) / ↑(1048576 * blkMul e v a)) ≤ max (2 ^ 24 * ((-1) ^ 0 * …)) (2 ^ 24 * 0)
  all_goals exact max_le_max (le_of_eq (by push_cast; ring)) (by simp)

lemma scan_eq (e : ℕ) {n a : ℕ} (h : a < n) (k) : blkScan e n (∑ j ∈ range a, blkLen e j + k) n = blkScan e n k (n - a) := by
  induction a generalizing k with
  --> h : 0 < n  ⊢ blkScan e n (∑ j ∈ range 0, blkLen e j + k) n = blkScan e n k (n - 0)
  | zero => simp
  --> ih : a < n → ∀ (k : ℕ), blkScan e n (∑ j ∈ range a, blkLen e j + k) n = blkScan e n k (n - a)
  --> h : a + 1 < n  ⊢ blkScan e n (∑ j ∈ range (a + 1), blkLen e j + k) n = blkScan e n k (n - (a + 1))
  | succ a ih => rw [sum_range_succ, add_assoc, ih (by omega), blkScan, if_neg (by omega), Nat.sub_sub_self (by omega), if_neg (by omega), Nat.add_sub_cancel_left, Nat.sub_sub]

lemma pack_eq (e i d) : blkSchur e 0 i d 1 =
    ((blkField (blkSchur e 2 i d 0) * 2097152 + blkField (blkSchur e 1 i d 0)) * 2097152 + blkField (blkSchur e 0 i d 0) : ℕ) := by
  unfold blkSchur
  extract_lets -underBinder n At Own F W S
  --> n : ℕ;  At Own F W : ℕ → ℕ;  S : ℕ → ℝ  ⊢ (long)
  clear_value S
  simp only [if_true, one_ne_zero, if_false]

lemma field_spec (x) : blkField x < 2097152 ∧ (blkField x ≠ 0 → x ≤ blkLevel (blkField x)) := by
  rw [blkField]
  generalize skFloor _ _ _ = k
  --> k : ℕ
  --> ⊢ (if x < blkLevel (k % 2097152) then k % 2097152 else 0) < 2097152 ∧ ((if x < blkLevel (k % 2097152) then k % 2097152 else 0) ≠ 0 → x ≤ blkLevel (if x < blkLevel (k % 2097152) then k % 2097152 else 0))
  split_ifs with h
  --> h : x < blkLevel (k % 2097152)
  --> ⊢ k % 2097152 < 2097152 ∧ (k % 2097152 ≠ 0 → x ≤ blkLevel (k % 2097152))
  exacts [⟨by omega, fun _ => h.le⟩, by simp]

lemma le_excited (e v i) : blkSchur e v i (blkLegs e i) 0 ≤ blkExcited e v i := by
  have : blkPacked e i = 0 ∨ blkPacked e i = blkSchur e 0 i (blkLegs e i) 1 := by
    rw [blkPacked]
    --> ⊢ (if ↑(skFloor (blkSchur e 0 i (blkLegs e i) 1) 0 63) = blkSchur e 0 i (blkLegs e i) 1 then skFloor (blkSchur e 0 i (blkLegs e i) 1) 0 63 else 0) = 0 ∨ ↑(if ↑(skFloor (blkSchur e 0 i (blkLegs e i) 1) 0 63) = blkSchur e 0 i (blkLegs e i) 1 then skFloor (blkSchur e 0 i (blkLegs e i) 1) 0 63 else 0) = blkSchur e 0 i (blkLegs e i) 1
    generalize blkSchur = S, skFloor = F
    --> S : ℕ → ℕ → ℕ → ℕ → ℕ → ℝ;  F : ℝ → ℕ → ℕ → ℕ
    --> ⊢ (if ↑(F (S e 0 i (blkLegs e i) 1) 0 63) = S e 0 i (blkLegs e i) 1 then F (S e 0 i (blkLegs e i) 1) 0 63 else 0) = 0 ∨ ↑(if ↑(F (S e 0 i (blkLegs e i) 1) 0 63) = S e 0 i (blkLegs e i) 1 then F (S e 0 i (blkLegs e i) 1) 0 63 else 0) = S e 0 i (blkLegs e i) 1
    split <;> tauto
  rw [pack_eq, Nat.cast_inj] at this
  --> this : blkPacked e i = 0 ∨ blkPacked e i = (blkField (blkSchur e 2 i (blkLegs e i) 0) * 2097152 + blkField (blkSchur e 1 i (blkLegs e i) 0)) * 2097152 + blkField (blkSchur e 0 i (blkLegs e i) 0)
  rw [blkExcited]
  --> ⊢ blkSchur e v i (blkLegs e i) 0 ≤ if v < 3 ∧ blkPacked e i / 2097152 ^ v % 2097152 ≠ 0 then blkLevel (blkPacked e i / 2097152 ^ v % 2097152) else blkSchur e v i (blkLegs e i) 0
  generalize blkSchur = S, blkPacked e i = p at this ⊢
  --> S : ℕ → ℕ → ℕ → ℕ → ℕ → ℝ;  p : ℕ
  --> this : p = 0 ∨ p = (blkField (S e 2 i (blkLegs e i) 0) * 2097152 + blkField (S e 1 i (blkLegs e i) 0)) * 2097152 + blkField (S e 0 i (blkLegs e i) 0)
  --> ⊢ S e v i (blkLegs e i) 0 ≤ if v < 3 ∧ p / 2097152 ^ v % 2097152 ≠ 0 then blkLevel (p / 2097152 ^ v % 2097152) else S e v i (blkLegs e i) 0
  have f (v) := field_spec (S e v i (blkLegs e i) 0)
  --> f : ∀ (v : ℕ), blkField (S e v i (blkLegs e i) 0) < 2097152 ∧ (blkField (S e v i (blkLegs e i) 0) ≠ 0 → S e v i (blkLegs e i) 0 ≤ blkLevel (blkField (S e v i (blkLegs e i) 0)))
  generalize blkField = F at this f
  --> F : ℝ → ℕ
  --> this : p = 0 ∨ p = (F (S e 2 i (blkLegs e i) 0) * 2097152 + F (S e 1 i (blkLegs e i) 0)) * 2097152 + F (S e 0 i (blkLegs e i) 0)
  --> f : ∀ (v : ℕ), F (S e v i (blkLegs e i) 0) < 2097152 ∧ (F (S e v i (blkLegs e i) 0) ≠ 0 → S e v i (blkLegs e i) 0 ≤ blkLevel (F (S e v i (blkLegs e i) 0)))
  refine iteInduction (fun ⟨hv, h⟩ => ?_) fun _ => le_rfl
  --> x✝ : v < 3 ∧ p / 2097152 ^ v % 2097152 ≠ 0;  hv : v < 3;  h : p / 2097152 ^ v % 2097152 ≠ 0
  --> ⊢ S e v i (blkLegs e i) 0 ≤ blkLevel (p / 2097152 ^ v % 2097152)
  have k : p / 2097152 ^ v % 2097152 = F (S e v i (blkLegs e i) 0) := by
    have := (f 0).1; have := (f 1).1; have := (f 2).1
    --> this✝¹ : F (S e 0 i (blkLegs e i) 0) < 2097152;  this✝ : F (S e 1 i (blkLegs e i) 0) < 2097152
    --> this : F (S e 2 i (blkLegs e i) 0) < 2097152
    interval_cases v <;> omega
  rw [k] at h ⊢
  --> h : F (S e v i (blkLegs e i) 0) ≠ 0
  --> ⊢ S e v i (blkLegs e i) 0 ≤ blkLevel (F (S e v i (blkLegs e i) 0))
  exact (f v).2 h

theorem schur_spec (e v i d : ℕ) : SqLe (range d ×ˢ range (hxChi e)) (range (hxChi e)) (masked (tilted e v) i 1 1) (blkSchur e v i d 0) := by
  unfold blkSchur
  extract_lets -underBinder n At Own F W S
  --> n : ℕ;  At Own F W : ℕ → ℕ;  S : ℕ → ℝ
  --> ⊢ SqLe (range d ×ˢ range (hxChi e)) (range (hxChi e)) (masked (tilted e v) i 1 1) (if 0 = 0 then S v else ↑((blkField (S 2) * 2097152 + blkField (S 1)) * 2097152 + blkField (S 0)))
  rw [if_pos rfl]
  --> ⊢ SqLe (range d ×ˢ range (hxChi e)) (range (hxChi e)) (masked (tilted e v) i 1 1) (S v)
  unfold S
  clear S
  extract_lets -underBinder m cols M corner both T dot alike D saved Y row U back R
  --> m cols : ℕ;  M : ℕ → ℕ;  corner : ℕ → ℕ → ℕ;  both : ℕ → ℕ → ℕ → ℕ;  T : ℕ → ℕ
  --> dot alike : ℕ → ℕ → ℕ → ℕ;  D saved : ℕ → ℕ → ℕ;  Y : ℕ → ℕ;  row : ℕ → ℕ → ℕ;  U : ℕ → ℕ
  --> back : ℕ → ℕ → ℕ;  R : ℕ → ℝ
  --> ⊢ SqLe (range d ×ˢ range (hxChi e)) (range (hxChi e)) (masked (tilted e v) i 1 1) √√√√√√√√√√√√(∑ b ∈ range n, ((R b - ↑(∑ c ∈ range (if b < cols then n else 0), saved b c * (blkWeight e v i c + 1)) / 140737488355328) / ↑(blkWeight e v i b + 1)) ^ 4096)
  let A := masked (tilted e v) i 1 1
  let H (t x : ℕ) := if t = 0 then x % 4294967296 else x / 4294967296
  have hH (s b) {a t} (ha : a < n) (ht : t < 2) : H t (both s a b) ≤ 2 ^ 24 * ((-1) ^ t * A (s, a) b)⁺ := by
    have lt (x y z) : blkDown x y z 0 < 4294967296 := Nat.mod_lt _ (by omega)
    simp only [both, A, masked]
    --> ⊢ ↑(H t (if min s 1 = i ∧ min a 1 = 1 ∧ min b 1 = 1 then blkDown (gmRaw (corner b a) s) (M b) (M a) 1 * 4294967296 + blkDown (gmRaw (corner b a) s) (M b) (M a) 0 else 0)) ≤ 2 ^ 24 * ((-1) ^ t * if min s 1 = i ∧ min a 1 = 1 ∧ min b 1 = 1 then tilted e v s a b else 0)⁺
    split
    swap; /-> h✝ : ¬(min s 1 = i ∧ min a 1 = 1 ∧ min b 1 = 1)  ⊢ ↑(H t 0) ≤ 2 ^ 24 * ((-1) ^ t * 0)⁺ -/ · simp [H]
    --> h✝ : min s 1 = i ∧ min a 1 = 1 ∧ min b 1 = 1
    --> ⊢ ↑(H t (… + …)) ≤ 2 ^ 24 * ((-1) ^ t * tilted e v s a b)⁺
    grw [← down_le (h := ht), show corner b a = _ from gmAt_comm ..]
    --> ⊢ ↑(H t (blkDown (gmRaw (gmAt e a b) s) (M b) (M a) 1 * 4294967296 + blkDown (gmRaw (gmAt e a b) s) (M b) (M a) 0)) ≤ ↑(blkDown (gmInt e s a b) (blkMul e v b) (blkMul e v a) t)
    interval_cases t <;> simp only [H, divMod (lt ..), M, gmInt, if_true, one_ne_zero, if_false, le_rfl]
  have hdot (p q) {t} (ht : t < 2) : dot p q t = ∑ j ∈ range 8, (H 0 (T (p * 8 + j)) * H t (T (q * 8 + j)) + H 1 (T (p * 8 + j)) * H (1 - t) (T (q * 8 + j))) := by
    rw [← sum_range_reflect]
    --> ⊢ dot p q t = ∑ j ∈ range 8, (H 0 (T (p * 8 + (8 - 1 - j))) * H t (T (q * 8 + (8 - 1 - j))) + H 1 (T (p * 8 + (8 - 1 - j))) * H (1 - t) (T (q * 8 + (8 - 1 - j))))
    interval_cases t <;> simp [dot, H, sum_range_succ]
  have hD (b c) : (D b c / 2 ^ 47 : ℝ) ≤ ∑ r ∈ range d ×ˢ range n, |A r b * A r c| - |∑ r ∈ range d ×ˢ range n, A r b * A r c| := by
    refine cancel _ _ fun t ht => ?_
    --> t : ℕ;  ht : t < 2
    --> ⊢ ↑(D b c) / 2 ^ 47 ≤ ∑ r ∈ range d ×ˢ range n, (|A r b * A r c| + (-1) ^ t * (A r b * A r c))
    have : D b c ≤ alike b c t := by simp only [D]; /-> ⊢ (if c < b then min (alike b c 0) (alike b c 1) else 0) ≤ alike b c t -/ interval_cases t <;> split <;> omega
    grw [this]
    --> ⊢ ↑(alike b c t) / 2 ^ 47 ≤ ∑ r ∈ range d ×ˢ range n, (|A r b * A r c| + (-1) ^ t * (A r b * A r c))
    simp only [parts _ _ ht, sum_product_right, alike, hdot _ _ ht, Nat.cast_sum, sum_div]
    --> ⊢ ∑ x ∈ range m, ∑ x_1 ∈ range d, ∑ i ∈ range 8, ↑(H 0 (T (((b * m + x) * d + x_1) * 8 + i)) * H t (T (((c * m + x) * d + x_1) * 8 + i)) + H 1 (T (((b * m + x) * d + x_1) * 8 + i)) * H (1 - t) (T (((c * m + x) * d + x_1) * 8 + i))) / 2 ^ 47 ≤ ∑ y ∈ range n, ∑ x ∈ range d, 2 * (((-1) ^ 0 * A (x, y) b)⁺ * ((-1) ^ t * A (x, y) c)⁺ + ((-1) ^ 1 * A (x, y) b)⁺ * ((-1) ^ (1 - t) * A (x, y) c)⁺)
    have le : m * 8 ≤ n := by omega
    refine le_trans ?_ (sum_le_sum_of_subset_of_nonneg (range_mono le) fun _ _ _ => by positivity)
    --> ⊢ … ≤ ∑ i ∈ range (m * 8), ∑ x ∈ range d, 2 * (((-1) ^ 0 * A (x, i) b)⁺ * ((-1) ^ t * A (x, i) c)⁺ + ((-1) ^ 1 * A (x, i) b)⁺ * ((-1) ^ (1 - t) * A (x, i) c)⁺)
    rw [sum_blocks]
    --> ⊢ … ≤ ∑ a ∈ range m, ∑ j ∈ range 8, ∑ x ∈ range d, 2 * (((-1) ^ 0 * A (x, a * 8 + j) b)⁺ * ((-1) ^ t * A (x, a * 8 + j) c)⁺ + ((-1) ^ 1 * A (x, a * 8 + j) b)⁺ * ((-1) ^ (1 - t) * A (x, a * 8 + j) c)⁺)
    refine sum_le_sum fun a ha => sum_comm.trans_le (sum_le_sum fun j hj => sum_le_sum fun s hs => ?_)
    --> a : ℕ;  ha : a ∈ range m;  j : ℕ;  hj : j ∈ range 8;  s : ℕ;  hs : s ∈ range d
    --> ⊢ ↑(H 0 (T (((b * m + a) * d + s) * 8 + j)) * H t (T (((c * m + a) * d + s) * 8 + j)) + H 1 (T (((b * m + a) * d + s) * 8 + j)) * H (1 - t) (T (((c * m + a) * d + s) * 8 + j))) / 2 ^ 47 ≤ 2 * (((-1) ^ 0 * A (s, a * 8 + j) b)⁺ * ((-1) ^ t * A (s, a * 8 + j) c)⁺ + ((-1) ^ 1 * A (s, a * 8 + j) b)⁺ * ((-1) ^ (1 - t) * A (s, a * 8 + j) c)⁺)
    rw [mem_range] at ha hj hs
    --> ha : a < m;  hj : j < 8;  hs : s < d
    have lt : a * 8 + j < n := by omega
    simp only [T, divMod ha, divMod hs, divMod hj, Nat.cast_add, Nat.cast_mul]
    --> ⊢ (↑(H 0 (both s (a * 8 + j) b)) * ↑(H t (both s (a * 8 + j) c)) + ↑(H 1 (both s (a * 8 + j) b)) * ↑(H (1 - t) (both s (a * 8 + j) c))) / 2 ^ 47 ≤ …
    grw [hH _ _ lt two_pos, hH _ _ lt ht, hH _ _ lt one_lt_two, hH _ _ lt (t := 1 - t) (by omega)]
    --> ⊢ (2 ^ 24 * ((-1) ^ 0 * A (s, a * 8 + j) b)⁺ * (2 ^ 24 * ((-1) ^ t * A (s, a * 8 + j) c)⁺) + 2 ^ 24 * ((-1) ^ 1 * A (s, a * 8 + j) b)⁺ * (2 ^ 24 * …)) / 2 ^ 47 ≤ 2 * (((-1) ^ 0 * A (s, a * 8 + j) b)⁺ * ((-1) ^ t * A (s, a * 8 + j) c)⁺ + ((-1) ^ 1 * A (s, a * 8 + j) b)⁺ * ((-1) ^ (1 - t) * A (s, a * 8 + j) c)⁺)
    exact le_of_eq (by simp only [A]; ring)
  replace hD (b c) : (saved b c / 2 ^ 47 : ℝ) ≤ ∑ r ∈ range d ×ˢ range n, |A r b * A r c| - |∑ r ∈ range d ×ˢ range n, A r b * A r c| := by
    simp only [saved, max_def (D b c)]
    --> ⊢ ↑(if max b c < cols then if D b c ≤ D c b then D c b else D b c else 0) / 2 ^ 47 ≤ …
    split_ifs
    --> h✝¹ : max b c < cols;  h✝ : D b c ≤ D c b
    --> ⊢ ↑(D c b) / 2 ^ 47 ≤ ∑ r ∈ range d ×ˢ range n, |A r b * A r c| - |∑ r ∈ range d ×ˢ range n, A r b * A r c|
    exacts [by simpa only [mul_comm] using hD c b, hD b c, le_trans (by gcongr; omega) (hD b c)]
  have eF (a b) (ha : a ∈ range n) (hb : b ∈ range (gmLen e a)) : F (At a * 32 + b) = gmAt e a b := by
    rw [mem_range] at ha hb
    --> ha : a < n;  hb : b < gmLen e a
    have : gmLen e a ≤ n := min_le_right ..
    have : Own ((At a * 32 + b) / 32) = b / 32 * n + a := by
      rw [show (At a * 32 + b) / 32 = At a + b / 32 by omega, show Own _ = _ from scan_eq e ha _, blkScan, if_neg (by omega), Nat.sub_sub_self ha.le, if_pos (by rw [blkLen]; /-> ⊢ b / 32 < (gmLen e a + 31) / 32 -/ omega)]
    simp only [F, this, divMod ha]
    --> ⊢ gmAt e a (min (b / 32 * 32 + (At a * 32 + b) % 32) (n - 1)) = gmAt e a b
    exact congrArg _ (by omega)
  have eW (p s) (hs : s ∈ range d) : W (p * d + s) = blkUp (gmRaw (F p) s) := by simp only [W, divMod (mem_range.1 hs)]
  have le (s a b) : |tilted e v s a b| ≤ blkUp (gmInt e s a b) / 2 ^ 30 * (blkMul e v b / blkMul e v a) := by
    grw [tilted, abs_mul, gmGet, le_up, abs_of_nonneg (by positivity)]
  refine schur_abs (fun b => ↑(blkWeight e v i b + 1)) (fun r => row r.2 r.1 * blkMul e v r.2 / 2 ^ 19) (Real.sqrt_nonneg _) (fun _ => by positivity) hD
    (fun ⟨s, a⟩ hr => ?_) fun b hb => le_trans' (le_sqrt_iterate 12 4096 rfl (le_trans' (single_le_sum (fun _ _ => by positivity) hb) le_rfl))
      (div_le_div_of_nonneg_right (sub_le_sub ?_ ?_) (by positivity))
  --> x✝ : ℕ × ℕ;  s a : ℕ;  hr : (s, a) ∈ range d ×ˢ range (hxChi e)
  --> ⊢ ∑ c ∈ range (hxChi e), |masked (tilted e v) i 1 1 (s, a) c| * ↑(blkWeight e v i c + 1) ≤ ↑(row (s, a).2 (s, a).1) * ↑(blkMul e v (s, a).2) / 2 ^ 19
  · have := mul_pos' e v a
    --> this : 0 < blkMul e v a
    simp only [row]
    --> ⊢ … ≤ ↑(if min s 1 = i ∧ a ≠ 0 then (∑ x ∈ range (gmLen e a), W ((At a * 32 + x) * d + s) * Y x) / (2048 * blkMul e v a ^ 2) + 1 else 0) * ↑(blkMul e v a) / 2 ^ 19
    split_ifs with h
    swap; /-> h : ¬(min s 1 = i ∧ a ≠ 0)  ⊢ … ≤ ↑0 * ↑(blkMul e v a) / 2 ^ 19 -/ · rw [sum_eq_zero fun b _ => by rw [masked, if_neg (by omega), abs_zero, zero_mul]]; /-> ⊢ 0 ≤ ↑0 * ↑(blkMul e v a) / 2 ^ 19 -/ positivity
    --> h : min s 1 = i ∧ a ≠ 0  ⊢ … ≤ ↑(… + 1) * ↑(blkMul e v a) / 2 ^ 19
    rw [sum_congr rfl (s₁ := range (gmLen e a)) fun b hb => by rw [eW _ _ (mem_product.1 hr).1, eF a b (mem_product.1 hr).2 hb], sum_gmLen e a fun b h => by simp [h, up_zero]]
    --> ⊢ … ≤ ↑((∑ b ∈ range (hxChi e), blkUp (gmRaw (gmAt e a b) (s, a).1) * Y b) / (2048 * blkMul e v a ^ 2) + 1) * ↑(blkMul e v a) / 2 ^ 19
    have up {x y : ℕ} (h : 0 < y) : (x / y : ℝ) ≤ ↑(x / y + 1) := (div_le_iff₀' (by positivity)).2 (mod_cast (Nat.lt_mul_div_succ x h).le)
    grw [← up (by positivity), Nat.cast_sum, sum_div, sum_mul, sum_div]
    --> ⊢ … ≤ ∑ i ∈ range (hxChi e), ↑(blkUp (gmRaw (gmAt e a i) (s, a).1) * Y i) / ↑(2048 * blkMul e v a ^ 2) * ↑(blkMul e v a) / 2 ^ 19
    refine sum_le_sum fun b _ => ?_
    --> b : ℕ;  x✝ : b ∈ range (hxChi e)
    --> ⊢ |masked (tilted e v) i 1 1 (s, a) b| * ↑(blkWeight e v i b + 1) ≤ ↑(blkUp (gmRaw (gmAt e a b) (s, a).1) * Y b) / ↑(2048 * blkMul e v a ^ 2) * ↑(blkMul e v a) / 2 ^ 19
    rw [masked]
    --> ⊢ |if min (s, a).1 1 = i ∧ min (s, a).2 1 = 1 ∧ min b 1 = 1 then tilted e v (s, a).1 (s, a).2 b else 0| * ↑(blkWeight e v i b + 1) ≤ …
    split
    swap; /-> h✝ : ¬(min (s, a).1 1 = i ∧ min (s, a).2 1 = 1 ∧ min b 1 = 1)  ⊢ |0| * ↑(blkWeight e v i b + 1) ≤ … -/ · rw [abs_zero, zero_mul]; /-> ⊢ 0 ≤ ↑(blkUp (gmRaw (gmAt e a b) (s, a).1) * Y b) / ↑(2048 * blkMul e v a ^ 2) * ↑(blkMul e v a) / 2 ^ 19 -/ positivity
    --> h✝ : min (s, a).1 1 = i ∧ min (s, a).2 1 = 1 ∧ min b 1 = 1
    --> ⊢ |tilted e v (s, a).1 (s, a).2 b| * ↑(blkWeight e v i b + 1) ≤ …
    grw [le, show Y b = _ from if_neg (by omega), gmInt]
    --> ⊢ ↑(blkUp (gmRaw (gmAt e (s, a).2 b) (s, a).1)) / 2 ^ 30 * (↑(blkMul e v b) / ↑(blkMul e v (s, a).2)) * ↑(blkWeight e v i b + 1) ≤ ↑(blkUp (gmRaw (gmAt e a b) (s, a).1) * ((blkWeight e v i b + 1) * blkMul e v b)) / ↑(2048 * blkMul e v a ^ 2) * ↑(blkMul e v a) / 2 ^ 19
    simp only [push_cast]
    --> ⊢ ↑(blkUp (gmRaw (gmAt e a b) s)) / 2 ^ 30 * (↑(blkMul e v b) / ↑(blkMul e v a)) * (↑(blkWeight e v i b) + 1) ≤ ↑(blkUp (gmRaw (gmAt e a b) s)) * ((↑(blkWeight e v i b) + 1) * ↑(blkMul e v b)) / (2048 * ↑(blkMul e v a) ^ 2) * ↑(blkMul e v a) / 2 ^ 19
    exact le_of_eq (by field_simp; /-> ⊢ ↑(blkUp (gmRaw (gmAt e a b) s)) * ↑(blkMul e v b) * 2048 = ↑(blkUp (gmRaw (gmAt e a b) s)) * 2 ^ 11 * ↑(blkMul e v b) -/ ring)
  swap
  --> b : ℕ;  hb : b ∈ range (hxChi e)
  --> ⊢ … ≤ ∑ c ∈ range (hxChi e), ↑(saved b c) / 2 ^ 47 * ↑(blkWeight e v i c + 1)
  · grw [sum_le_sum_of_subset (range_mono (show (if b < cols then n else 0) ≤ n by split <;> omega)), Nat.cast_sum, sum_div]
    --> ⊢ ∑ i_1 ∈ range n, ↑(saved b i_1 * (blkWeight e v i i_1 + 1)) / 140737488355328 ≤ …
    exact sum_le_sum fun _ _ => le_of_eq (by rw [Nat.cast_mul]; /-> x✝ : x✝¹ ∈ range n  ⊢ ↑(saved b x✝¹) * ↑(blkWeight e v i x✝¹ + 1) / 140737488355328 = ↑(saved b x✝¹) / 2 ^ 47 * ↑(blkWeight e v i x✝¹ + 1) -/ ring)
  --> b : ℕ;  hb : b ∈ range (hxChi e)
  --> ⊢ ∑ r ∈ range d ×ˢ range (hxChi e), |masked (tilted e v) i 1 1 r b| * (↑(row r.2 r.1) * ↑(blkMul e v r.2) / 2 ^ 19) ≤ R b
  simp only [R]
  --> ⊢ … ≤ if b = 0 then 0 else ↑(∑ a ∈ range (gmLen e b), back (At b * 32 + a) (a * d)) / 562949953421312 * ↑(blkMul e v b)
  split
  --> h✝ : b = 0
  --> ⊢ ∑ r ∈ range d ×ˢ range (hxChi e), |masked (tilted e v) i 1 1 r b| * (↑(row r.2 r.1) * ↑(blkMul e v r.2) / 2 ^ 19) ≤ 0
  · simp [masked, ‹b = 0›]
  --> h✝ : ¬b = 0
  --> ⊢ ∑ r ∈ range d ×ˢ range (hxChi e), |masked (tilted e v) i 1 1 r b| * (↑(row r.2 r.1) * ↑(blkMul e v r.2) / 2 ^ 19) ≤ ↑(∑ a ∈ range (gmLen e b), back (At b * 32 + a) (a * d)) / 562949953421312 * ↑(blkMul e v b)
  rw [sum_congr rfl (s₁ := range (gmLen e b)) fun a ha => by
    --> a : ℕ;  ha : a ∈ range (gmLen e b)  ⊢ back (At b * 32 + a) (a * d) = ?m.1997 a
    rw [show back _ _ = _ from ite_eq_right_iff.2 fun h => .symm (sum_eq_zero fun s hs => by simp [eW _ s hs, h, up_zero]),
      sum_congr rfl fun s hs => congrArg (· * U (a * d + s)) (eW _ s hs), eF b a hb ha], sum_gmLen e b fun b h => by simp [h, up_zero]]
  --> ⊢ … ≤ ↑(∑ b_1 ∈ range (hxChi e), ∑ s ∈ range d, blkUp (gmRaw (gmAt e b b_1) s) * U (b_1 * d + s)) / 562949953421312 * ↑(blkMul e v b)
  simp only [sum_product_right, Nat.cast_sum, sum_div, sum_mul]
  --> ⊢ ∑ x ∈ range (hxChi e), ∑ x_1 ∈ range d, |masked (tilted e v) i 1 1 (x_1, x) b| * (↑(row x x_1) * ↑(blkMul e v x) / 2 ^ 19) ≤ ∑ x ∈ range (hxChi e), ∑ i ∈ range d, ↑(blkUp (gmRaw (gmAt e b x) i) * U (x * d + i)) / 562949953421312 * ↑(blkMul e v b)
  refine sum_le_sum fun a _ => sum_le_sum fun s hs => ?_
  --> a : ℕ;  x✝ : a ∈ range (hxChi e);  s : ℕ;  hs : s ∈ range d
  --> ⊢ |masked (tilted e v) i 1 1 (s, a) b| * (↑(row a s) * ↑(blkMul e v a) / 2 ^ 19) ≤ ↑(blkUp (gmRaw (gmAt e b a) s) * U (a * d + s)) / 562949953421312 * ↑(blkMul e v b)
  have := mul_pos' e v a
  --> this : 0 < blkMul e v a
  simp only [U, divMod (mem_range.1 hs), masked]
  --> ⊢ |if min s 1 = i ∧ min a 1 = 1 ∧ min b 1 = 1 then tilted e v s a b else 0| * … ≤ ↑(blkUp (gmRaw (gmAt e b a) s) * row a s) / 562949953421312 * ↑(blkMul e v b)
  split
  swap; /-> h✝ : ¬(min s 1 = i ∧ min a 1 = 1 ∧ min b 1 = 1)  ⊢ |0| * (↑(row a s) * ↑(blkMul e v a) / 2 ^ 19) ≤ ↑(blkUp (gmRaw (gmAt e b a) s) * row a s) / 562949953421312 * ↑(blkMul e v b) -/ · rw [abs_zero, zero_mul]; /-> ⊢ 0 ≤ ↑(blkUp (gmRaw (gmAt e b a) s) * row a s) / 562949953421312 * ↑(blkMul e v b) -/ positivity
  --> h✝ : min s 1 = i ∧ min a 1 = 1 ∧ min b 1 = 1  ⊢ |tilted e v s a b| * … ≤ …
  grw [le, gmInt, gmAt_comm, Nat.cast_mul]
  --> ⊢ ↑(blkUp (gmRaw (gmAt e b a) s)) / 2 ^ 30 * (↑(blkMul e v b) / ↑(blkMul e v a)) * … ≤ ↑(blkUp (gmRaw (gmAt e b a) s)) * ↑(row a s) / 562949953421312 * ↑(blkMul e v b)
  exact le_of_eq (by field_simp; /-> ⊢ ↑(blkUp (gmRaw (gmAt e b a) s)) * ↑(blkMul e v b) * ↑(row a s) * 562949953421312 = ↑(blkUp (gmRaw (gmAt e b a) s)) * 2 ^ 49 * ↑(blkMul e v b) * ↑(row a s) -/ ring)

theorem excited_spec (e v i : ℕ) :
    SqLe (range (hxDim (e / 2)) ×ˢ range (hxChi e)) (range (hxChi e)) (masked (tilted e v) i 1 1) (blkExcited e v i) := by
  suffices h : SqLe (range (hxDim (e / 2)) ×ˢ range (hxChi e)) (range (hxChi e)) (masked (tilted e v) i 1 1) (blkSchur e v i (blkLegs e i) 0) from ⟨h.1.trans (le_excited e v i), fun x => (h.2 x).trans (mul_le_mul_of_nonneg_right (le_excited ..) (by positivity))⟩
  rw [blkLegs]
  --> ⊢ SqLe … (range (hxChi e)) (masked (tilted e v) i 1 1) (blkSchur e v i (if i = 0 then min (hxDim (e / 2)) 1 else hxDim (e / 2)) 0)
  split
  swap; /-> h✝ : ¬i = 0  ⊢ SqLe … (range (hxChi e)) (masked (tilted e v) i 1 1) (blkSchur e v i (hxDim (e / 2)) 0) -/ · exact schur_spec ..
  --> h✝ : i = 0
  --> ⊢ SqLe … (range (hxChi e)) (masked (tilted e v) i 1 1) (blkSchur e v i (min (hxDim (e / 2)) 1) 0)
  refine ⟨(schur_spec ..).1, fun x => le_of_eq_of_le (.symm ?_) ((schur_spec ..).2 x)⟩
  --> x : ℕ → ℝ
  --> ⊢ ∑ r ∈ range (min (hxDim (e / 2)) 1) ×ˢ range (hxChi e), (∑ b ∈ range (hxChi e), masked (tilted e v) i 1 1 r b * x b) ^ 2 = ∑ r ∈ range (hxDim (e / 2)) ×ˢ range (hxChi e), (∑ b ∈ range (hxChi e), masked (tilted e v) i 1 1 r b * x b) ^ 2
  refine sum_subset (product_subset_product_left (range_mono (min_le_left ..))) fun r h h' => ?_
  --> r : ℕ × ℕ;  h : r ∈ range (hxDim (e / 2)) ×ˢ range (hxChi e)
  --> h' : r ∉ range (min (hxDim (e / 2)) 1) ×ˢ range (hxChi e)
  --> ⊢ (∑ b ∈ range (hxChi e), masked (tilted e v) i 1 1 r b * x b) ^ 2 = 0
  simp [masked, show min r.1 1 ≠ i by grind]

theorem frob_le {e d : ℕ} (h : Side e d) : ∑ s, ∑ a, ∑ b, gam e d s a b ^ 2 ≤ chanFrobGam e := by
  rw [chanFrobGam, h.d_eq, sum_congr rfl (s₁ := range _) fun a _ =>
    sum_gmLen e a (f := fun b => blkSquare (gmAt e a b) d) fun b h => if_pos h, sum_comm_cycle, sum_comm_cycle]
  --> ⊢ ∑ z, ∑ x, ∑ y, gam e d y z x ^ 2 ≤ ↑(∑ a ∈ range (hxChi e), ∑ b ∈ range (hxChi e), blkSquare (gmAt e a b) d) / 1152921504606846976
  simp only [sum_range, Nat.cast_sum, sum_div]
  --> ⊢ ∑ z, ∑ x, ∑ y, gam e d y z x ^ 2 ≤ ∑ x, ∑ i, ↑(blkSquare (gmAt e ↑x ↑i) d) / 1152921504606846976
  gcongr with a _ b
  --> a : Fin (hxChi e);  a✝¹ : a ∈ univ;  b : Fin (hxChi e);  a✝ : b ∈ univ
  --> ⊢ ∑ y, gam e d y a b ^ 2 ≤ ↑(blkSquare (gmAt e ↑a ↑b) d) / 1152921504606846976
  rw [blkSquare, ite_eq_right_iff.2 fun h => by simp [h, up_zero], sum_range, Nat.cast_sum, sum_div]
  --> ⊢ ∑ y, gam e d y a b ^ 2 ≤ ∑ i, ↑((fun x => x * x) (blkUp (gmRaw (gmAt e ↑a ↑b) ↑i))) / 1152921504606846976
  refine sum_le_sum fun s _ => ?_
  --> s : Fin d;  x✝ : s ∈ univ
  --> ⊢ gam e d s a b ^ 2 ≤ ↑((fun x => x * x) (blkUp (gmRaw (gmAt e ↑a ↑b) ↑s))) / 1152921504606846976
  grw [← sq_abs, gam_apply, gmGet, le_up, gmInt, Nat.cast_mul]
  --> ⊢ (↑(blkUp (gmRaw (gmAt e ↑a ↑b) ↑s)) / 2 ^ 30) ^ 2 ≤ ↑(blkUp (gmRaw (gmAt e ↑a ↑b) ↑s)) * ↑(blkUp (gmRaw (gmAt e ↑a ↑b) ↑s)) / 1152921504606846976
  linarith

end Blk

end

section -- NL.Blocks



namespace NL
open Finset Numerics1

lemma SqLe.near {ρ κ : Type*} {R : Finset ρ} {C : Finset κ} {B : ρ → κ → ℝ} {c : ℝ} (h : SqLe R C B c) (A : ρ → κ → ℝ) :
    SqLe R C A ((√c + √(∑ r ∈ R, ∑ b ∈ C, (A r b - B r b) ^ 2)) ^ 2) := by
  have k := sqLe_frob R C fun r b => A r b - B r b
  --> k : SqLe R C (fun r b => A r b - B r b) (∑ r ∈ R, ∑ b ∈ C, (A r b - B r b) ^ 2)
  generalize ∑ r ∈ R, ∑ b ∈ C, (A r b - B r b) ^ 2 = x at k
  --> x : ℝ;  k : SqLe R C (fun r b => A r b - B r b) x  ⊢ SqLe R C A ((√c + √x) ^ 2)
  refine ⟨sq_nonneg _, fun v => ?_⟩
  --> v : κ → ℝ  ⊢ ∑ r ∈ R, (∑ b ∈ C, A r b * v b) ^ 2 ≤ (√c + √x) ^ 2 * ∑ b ∈ C, v b ^ 2
  have := Real.sum_mul_le_sqrt_mul_sqrt R (fun r => ∑ b ∈ C, B r b * v b) fun r => ∑ b ∈ C, (A r b - B r b) * v b
  --> this : ∑ i ∈ R, (∑ b ∈ C, B i b * v b) * ∑ b ∈ C, (A i b - B i b) * v b ≤ √(∑ i ∈ R, (∑ b ∈ C, B i b * v b) ^ 2) * √(∑ i ∈ R, (∑ b ∈ C, (A i b - B i b) * v b) ^ 2)
  grw [h.2, k.2, Real.sqrt_mul h.1, Real.sqrt_mul k.1, mul_mul_mul_comm, Real.mul_self_sqrt (by positivity)] at this
  --> this : ∑ i ∈ R, (∑ b ∈ C, B i b * v b) * ∑ b ∈ C, (A i b - B i b) * v b ≤ √c * √x * ∑ b ∈ C, v b ^ 2
  have e (r b) : A r b * v b = B r b * v b + (A r b - B r b) * v b := by ring
  simp only [e, sum_add_distrib, add_sq, mul_assoc, ← mul_sum, Real.sq_sqrt h.1, Real.sq_sqrt k.1]
  --> ⊢ ∑ x ∈ R, (∑ x_1 ∈ C, B x x_1 * v x_1) ^ 2 + 2 * ∑ i ∈ R, (∑ x ∈ C, B i x * v x) * ∑ x ∈ C, (A i x - B i x) * v x + ∑ x ∈ R, (∑ x_1 ∈ C, (A x x_1 - B x x_1) * v x_1) ^ 2 ≤ (c + 2 * (√c * √x) + x) * ∑ b ∈ C, v b ^ 2
  linarith [h.2 v, k.2 v]

lemma blkGain_spec (e v i j k : ℕ) {d n d' m h : ℕ} (hd : d' ≤ d) (hm : m ≤ n) (hh : h ≤ n) :
    SqLe (range d ×ˢ range n) (range n) (masked (blkEntry e v) i j k) (blkGain e v i j k d' m h +
      ∑ r ∈ range d ×ˢ range n, ∑ b ∈ range n, masked (blkEntry e v) i j k r b ^ 2) := by
  have sub := product_subset_product (range_mono hd) (range_mono hm)
  --> sub : range d' ×ˢ range m ⊆ range d ×ˢ range n
  let A := masked (blkEntry e v) i j k
  have H : SqLe (range d' ×ˢ range m) (range h) A
      (blkGain e v i j k d' m h + ∑ r ∈ range d' ×ˢ range m, ∑ b ∈ range h, A r b ^ 2) := by
    unfold blkGain
    extract_lets -underBinder A' T S dot H G0 G1 G2 G3 G4 unit
    --> A' : ℕ → ℕ → ℕ → ℝ;  T S : ℕ → ℕ;  dot : ℕ → ℕ → ℕ;  H G0 G1 G2 G3 G4 : ℕ → ℕ → ℝ;  unit : ℝ
    --> ⊢ SqLe (range d' ×ˢ range m) (range h) A ((√√√√√√(∑ nlI ∈ range h, ∑ nlI_1 ∈ range h, G4 nlI nlI_1 ^ 2) + √(∑ s ∈ range d', ∑ nlI ∈ range m, ∑ nlI_1 ∈ range h, (A' nlI_1 s nlI - (↑(T ((nlI_1 * d' + s) * m + nlI)) * unit - 8)) ^ 2)) ^ 2 - ∑ nlI ∈ range d', ∑ nlI_1 ∈ range m, ∑ nlI_2 ∈ range h, A' nlI_2 nlI nlI_1 ^ 2 + …)
    let B (r : ℕ × ℕ) (b : ℕ) := T ((b * d' + r.1) * m + r.2) * unit - 8
    have key {b c} (le : b ≤ c) : H b c = ∑ r ∈ range d' ×ˢ range m, B r b * B r c := by
      simp only [H, le, if_true, dot, S, sum_product, ← sum_add_distrib, Nat.cast_sum, sum_div, ← sum_sub_distrib, B, unit]
      --> ⊢ ∑ x ∈ range d', ∑ x_1 ∈ range m, (↑(T ((b * d' + x) * m + x_1) * T ((c * d' + x) * m + x_1) + 70368744177664) / 1099511627776 - ↑(T ((b * d' + x) * m + x_1) + T ((c * d' + x) * m + x_1)) / 131072) = ∑ x ∈ range d', ∑ x_1 ∈ range m, (↑(T ((b * d' + x) * m + x_1)) * (1 / 1048576) - 8) * (↑(T ((c * d' + x) * m + x_1)) * (1 / 1048576) - 8)
      congr! 2; push_cast; /-> a✝¹ : x✝¹ ∈ range d';  a✝ : x✝ ∈ range m  ⊢ (↑(T ((b * d' + x✝¹) * m + x✝)) * ↑(T ((c * d' + x✝¹) * m + x✝)) + 70368744177664) / 1099511627776 - (↑(T ((b * d' + x✝¹) * m + x✝)) + ↑(T ((c * d' + x✝¹) * m + x✝))) / 131072 = (↑(T ((b * d' + x✝¹) * m + x✝)) * (1 / 1048576) - 8) * (↑(T ((c * d' + x✝¹) * m + x✝)) * (1 / 1048576) - 8) -/ ring
    have : SqLe (range h) (range h) G0 _ := .of_gram <| .of_gram (A := G1) <| .of_gram (A := G2) <|
      .of_gram (A := G3) <| sqLe_frob (range h) (range h) G4
    --> this : SqLe (range h) (range h) G0 √√√√(∑ r ∈ range h, ∑ b ∈ range h, G4 r b ^ 2)
    suffices SqLe (range d' ×ˢ range m) (range h) B √√√√√(∑ b ∈ range h, ∑ c ∈ range h, G4 b c ^ 2) from
      (this.near A).mono (by simp only [sum_product]; /-> this : SqLe (range d' ×ˢ range m) (range h) B √√√√√(∑ b ∈ range h, ∑ c ∈ range h, G4 b c ^ 2)  ⊢ (√√√√√√(∑ b ∈ range h, ∑ c ∈ range h, G4 b c ^ 2) + √(∑ x ∈ range d', ∑ y ∈ range m, ∑ b ∈ range h, (A (x, y) b - B (x, y) b) ^ 2)) ^ 2 ≤ (√√√√√√(∑ b ∈ range h, ∑ c ∈ range h, G4 b c ^ 2) + …) ^ 2 - … + ∑ x ∈ range d', ∑ y ∈ range m, ∑ b ∈ range h, A (x, y) b ^ 2 -/ exact (sub_add_cancel _ _).ge)
    --> ⊢ SqLe (range d' ×ˢ range m) (range h) B √√√√√(∑ b ∈ range h, ∑ c ∈ range h, G4 b c ^ 2)
    apply SqLe.of_gram
    --> ⊢ SqLe (range h) (range h) (fun b b' => ∑ r ∈ range d' ×ˢ range m, B r b * B r b') …
    convert! this using 1
    --> ⊢ (fun b b' => ∑ r ∈ range d' ×ˢ range m, B r b * B r b') = G0
    ext b c
    --> b c : ℕ  ⊢ ∑ r ∈ range d' ×ˢ range m, B r b * B r c = G0 b c
    rcases le_total b c with le | le <;> simp only [G0, key le, le, min_eq_left, min_eq_right, max_eq_left, max_eq_right]
    --> le : c ≤ b  ⊢ ∑ r ∈ range d' ×ˢ range m, B r b * B r c = ∑ r ∈ range d' ×ˢ range m, B r c * B r b
    exact sum_congr rfl fun _ _ => mul_comm ..
  exact (H.extend sub (range_mono hh)).mono (by rw [add_sub_cancel_right])

lemma blkNorm_spec (e v d n i j k : ℕ) : SqLe (range d ×ˢ range n) (range n) (masked (blkEntry e v) i j k) (blkNorm e v i j k d n) := by
  have cut (n k) {f : ℕ → ℝ} (h : ∀ b, min b 1 ≠ k → f b = 0) : ∑ b ∈ range (min n (1 + k * n)), f b = ∑ b ∈ range n, f b :=
    sum_subset (range_mono (min_le_left ..)) fun b _ _ => h b (by rcases k with _ | _ | k <;> grind)
  convert! blkGain_spec e v i j k (min_le_right (blkCorner v i j k 0) d) (min_le_right (blkCorner v i j k 1) n) (min_le_right (blkCorner v i j k 2) n) using 1
  --> ⊢ blkNorm e v i j k d n = blkGain e v i j k (min (blkCorner v i j k 0) d) (min (blkCorner v i j k 1) n) (min (blkCorner v i j k 2) n) + ∑ r ∈ range d ×ˢ range n, ∑ b ∈ range n, masked (blkEntry e v) i j k r b ^ 2
  rw [blkNorm, sum_product]
  refine congrArg _ ((cut _ _ (by simp +contextual)).trans (sum_congr rfl fun s _ => (cut _ _ (by simp +contextual)).trans (sum_congr rfl fun a _ => ?_)))
  --> s : ℕ;  x✝¹ : s ∈ range d;  a : ℕ;  x✝ : a ∈ range n
  --> ⊢ (if min s 1 = i ∧ min a 1 = j then ∑ nlI ∈ range (min n (1 + k * n)), if min nlI 1 = k then blkEntry e v s a nlI ^ 2 else 0 else 0) = ∑ b ∈ range n, masked (blkEntry e v) i j k (s, a) b ^ 2
  rw [cut _ _ (by simp +contextual)]
  --> ⊢ (if min s 1 = i ∧ min a 1 = j then ∑ b ∈ range n, if min b 1 = k then blkEntry e v s a b ^ 2 else 0 else 0) = …
  simp [masked, ite_and]

variable {e d v : ℕ}

theorem Side.blocks_vtx (h : Side e d) {p : Fin d} (hp : p.val = 0 := by simp) : Hex.Blocks (vtx e d) p p fun i j k => blkV e i j k := by
  obtain rfl := h.d_eq
  --> h : Side e (hxDim (e / 2));  p : Fin (hxDim (e / 2))
  --> ⊢ Hex.Blocks (vtx e (hxDim (e / 2))) p p fun i j k => blkV e ↑i ↑j ↑k
  exact blocks_of_sqLe hp hp (blkNorm_spec e 3 _ _)

noncomputable def tilt (e d v : ℕ) : Hex.Ten (Fin d) (Fin (hxChi e)) (Fin (hxChi e)) := fun s => .of fun a b => Blk.tilted e v s a b

theorem Side.blocks_tilt (h : Side e d) (hv : v ≠ 3) {p : Fin d} {o : Fin (hxChi e)} (hp : p.val = 0 := by simp) (ho : o.val = 0 := by simp) :
    Hex.Blocks (tilt e d v) p o fun i j k => blkOf e v i j k := by
  obtain rfl := h.d_eq
  --> h : Side e (hxDim (e / 2));  p : Fin (hxDim (e / 2))
  --> ⊢ Hex.Blocks (tilt e (hxDim (e / 2)) v) p o fun i j k => blkOf e v ↑i ↑j ↑k
  simp only [blkOf, if_neg hv]
  --> ⊢ Hex.Blocks (tilt e (hxDim (e / 2)) v) p o fun i j k => √(if ↑j = 1 ∧ ↑k = 1 then blkExcited e v ↑i else blkNorm e v (↑i) (↑j) (↑k) (hxDim (e / 2)) (hxChi e))
  refine blocks_of_sqLe (c := fun i j k => if j = 1 ∧ k = 1 then blkExcited e v i else blkNorm e v i j k (hxDim (e / 2)) (hxChi e)) hp ho fun i j k => ?_
  --> i j k : ℕ
  --> ⊢ SqLe (range (hxDim (e / 2)) ×ˢ range (hxChi e)) (range (hxChi e)) (masked (Blk.tilted e v) i j k) (if j = 1 ∧ k = 1 then blkExcited e v i else blkNorm e v i j k (hxDim (e / 2)) (hxChi e))
  split
  --> h✝ : j = 1 ∧ k = 1  ⊢ SqLe … (range (hxChi e)) (masked (Blk.tilted e v) i j k) (blkExcited e v i)
  next h => rw [h.1, h.2]; /-> h : j = 1 ∧ k = 1  ⊢ SqLe … (range (hxChi e)) (masked (Blk.tilted e v) i 1 1) (blkExcited e v i) -/ exact Blk.excited_spec ..
  --> h✝ : ¬(j = 1 ∧ k = 1)
  --> ⊢ SqLe … (range (hxChi e)) (masked (Blk.tilted e v) i j k) (blkNorm e v i j k (hxDim (e / 2)) (hxChi e))
  exact (show blkEntry e v = Blk.tilted e v from funext₃ fun _ _ _ => if_neg hv) ▸ blkNorm_spec ..

end NL

end

section -- Zip.Decay






/-! Part I: the crude bounds. -/

namespace Zip
open Matrix Finset Numerics1 NL Hex Cyl
open scoped Kronecker

variable {e d : ℕ}

lemma _root_.NL.Side.other (h : Side e d) : Side (zipOther e) d :=
  ⟨by have := h.lt; grind [zipOther], .trans (congrArg _ (by grind [zipOther])) h.d_eq⟩

def sec1 {n : ℕ} (a : Fin n) : ℕ := min a.val 1
def sec2 {n : ℕ} (a : Fin d × Fin n) : ℕ := 2 * sec1 a.1 + sec1 a.2

lemma sec1_lt {n : ℕ} (a : Fin n) : sec1 a < 2 := by grind [sec1]
lemma sec2_lt {n : ℕ} (a : Fin d × Fin n) : sec2 a < 4 := by grind [sec1, sec2]
lemma sec1_eq {n : ℕ} (h : 0 < n) : sec ⟨0, h⟩ = sec1 := by ext; /-> x✝ : Fin n  ⊢ sec ⟨0, h⟩ x✝ = sec1 x✝ -/ grind [sec, sec1]

lemma slen_single {n : ℕ} (h : 0 < n) (k : ℕ) : slen sec1 (Pi.single ⟨0, h⟩ 1) k = if k = 0 then 1 else 0 := by
  cases k <;> simp [slen, Pi.single_apply, show sec1 ⟨0, h⟩ = 0 from rfl]

section
variable {m n : ℕ} {X : Ten (Fin d) (Fin m) (Fin m)} {Y : Ten (Fin d) (Fin n) (Fin n)} {p : Fin d} {N N' : ℕ → ℕ → ℕ → ℝ}

lemma Maj.left (h : Maj X p sec1 N) {σ : Fin n → ℝ} (hσ : Signs σ) :
    Maj (fun t => X t ⊗ₖ diagonal σ) p sec2 fun i j k => if j % 2 = k % 2 then N i (j / 2) (k / 2) else 0 := by
  refine h.kron (.prodComm ..) sec1 (· / 2) (· % 2) (fun b a j => ?_) fun t z b a => ?_
  --> b : Fin n;  a : Fin m;  j : ℕ
  --> ⊢ sec2 ((Equiv.prodComm (Fin n) (Fin m)) (b, a)) = j ↔ sec1 b = j % 2 ∧ sec1 a = j / 2
  · simp only [sec2, sec1, Equiv.prodComm_apply, Prod.swap]; /-> ⊢ 2 * min (↑a) 1 + min (↑b) 1 = j ↔ min (↑b) 1 = j % 2 ∧ min (↑a) 1 = j / 2 -/ omega
  --> t : Fin d;  z : Fin m × Fin n → ℝ;  b : Fin n;  a : Fin m
  --> ⊢ (… *ᵥ z) ((Equiv.prodComm (Fin n) (Fin m)) (b, a)) ^ 2 = (X t *ᵥ fun a => z ((Equiv.prodComm (Fin n) (Fin m)) (b, a))) a ^ 2
  · rw [← mul_one ((_ *ᵥ _) a ^ 2), ← hσ b, ← sq, ← mul_pow]
    --> ⊢ … = (… * σ b) ^ 2
    simp [mulVec, dotProduct, Fintype.sum_prod_type, diagonal_apply, sum_mul, mul_right_comm]

lemma Maj.gate (h : Maj X p sec1 N) (h' : Maj Y p sec1 N') (hX : ∀ t, (X t)ᵀ = X t) (j k : ℕ) :
    Blk (gate X Y) sec2 j k (∑ i ∈ range 2, ∑ l ∈ range 4,
      (if l % 2 = j % 2 then N i (l / 2) (j / 2) else 0) * if l / 2 = k / 2 then N' i (l % 2) (k % 2) else 0) := by
  have := h'.kron (B := fun t => (1 : Matrix (Fin m) (Fin m) ℝ) ⊗ₖ Y t) (r := sec2) (.refl _) sec1 (· % 2) (· / 2)
    (fun b a j => by simp only [sec2, sec1, Equiv.refl_apply]; omega) (by simp [mulVec, dotProduct, Fintype.sum_prod_type, one_apply])
  --> this : Maj (fun t => kroneckerMap (fun x1 x2 => x1 * x2) 1 (Y t)) p sec2 fun i j k => if j / 2 = k / 2 then N' i (j % 2) (k % 2) else 0
  convert! (h.left (σ := 1) fun _ => mul_one 1).gram this sec2_lt using 1
  --> ⊢ Hex.gate X Y = ∑ t, (kroneckerMap (fun x1 x2 => x1 * x2) (X t) (diagonal 1))ᵀ * kroneckerMap (fun x1 x2 => x1 * x2) 1 (Y t)
  simp [Hex.gate, ← kroneckerMap_transpose, ← mul_kronecker_mul, hX]

end

section
variable {P W O : Type*} [Fintype P] [DecidableEq P] [Fintype W] [DecidableEq W] [Fintype O] {S D : Ten P W W} {p : P} {s : W → ℕ} {n v : ℕ}

lemma push_eq (hn : n % 2 = 0) {j k} (hj : j < n) (hk : k < n) (c Q) :
    push n (zipMaj e v n c) 0 Q j k = ∑ a ∈ range n, ∑ b ∈ range n, Q a b * zipPair e v n c a b j k :=
  sum_congr rfl fun a ha => sum_congr rfl fun b hb => by simp_all [zipPair]

lemma mass_tail (hs : ∀ a, s a < n) (hn : n % 2 = 0) (hD : Maj D p s (zipMaj e v n 1)) {R : Matrix O W ℝ} (Q0 : ∀ j < n, ∀ k < n, 0 ≤ zipForm e v n 0 j k)
    (hR : ∀ z, ∑ o, (R *ᵥ z) o ^ 2 ≤ quad n s (zipForm e v n 0) z) (m z) : mass D R m z ≤ zipTail e v n m * ∑ w, z w ^ 2 := by
  have := (hD.chain hs (fun _ => 0) _ Q0 (fun m j hj k hk => by rw [push_eq hn hj hk, zipForm.eq_def _ _ _ (m + 1)]; simp [hn]) m).2 z
  --> this : ∑ w ∈ words m with Exc p (fun x => 0) w, quad n s (zipForm e v n 0) (path D w *ᵥ z) ≤ quad n s (zipForm e v n m) z
  grw [mass_eq_sum, sum_le_sum fun w _ => hR _, zipTail, ← quad_le hs]
  --> ⊢ ∑ i ∈ words m, quad n s (zipForm e v n 0) (path D i *ᵥ z) ≤ quad n s (zipForm e v n m) z
  simpa [Exc] using this

lemma loop_tail (hs : ∀ a, s a < n) (hn : n % 2 = 0) (hD : Maj D p s (zipMaj e 1 n 1)) (L) :
    nrm L (fun w => trace (path D w)) ≤ Fintype.card W * √(zipTail e 1 n L) := by
  have : zipForm e 1 n 0 = fun j k => if j = k then 1 else 0 := by ext; rw [zipForm]; /-> ⊢ (if n % 2 = 1 then 0 else if 0 < 0 then ∑ j ∈ range n, ∑ j2 ∈ range n, zipForm e 1 n (0 - 1) j j2 * zipPair e 1 n 1 j j2 x✝¹ x✝ else if 1 = 0 then ∑ j ∈ range n, ∑ j2 ∈ range n, zipEnd e n j * zipEnd e n j2 * zipPair e 1 n 0 j j2 x✝¹ x✝ else if x✝¹ = x✝ then 1 else 0) = if x✝¹ = x✝ then 1 else 0 -/ simp [hn]
  exact nrm_trace (mass_tail hs hn hD (fun _ _ _ _ => by rw [this]; positivity) (by simp [this, quad_one hs]) L)

lemma last_tail (hs : ∀ a, s a < n) (hn : n % 2 = 0) (hS : Maj S p s (zipMaj e 0 n 0)) (hD : Maj D p s (zipMaj e 0 n 1)) {x}
    (hx : ∀ k, slen s x k ≤ zipEnd e n k) (m z) : mass D (of fun t => x ᵥ* S t) m z ≤ zipTail e 0 n m * ∑ w, z w ^ 2 := by
  have e0 (j) (hj : j < n) (k) (hk : k < n) : zipForm e 0 n 0 j k = push n (zipMaj e 0 n 0) 0 (zipEnd e n · * zipEnd e n ·) j k := by
    rw [zipForm, push_eq hn hj hk]; /-> ⊢ (if n % 2 = 1 then 0 else if 0 < 0 then ∑ j_1 ∈ range n, ∑ j2 ∈ range n, zipForm e 0 n (0 - 1) j_1 j2 * zipPair e 0 n 1 j_1 j2 j k else if 0 = 0 then ∑ j_1 ∈ range n, ∑ j2 ∈ range n, zipEnd e n j_1 * zipEnd e n j2 * zipPair e 0 n 0 j_1 j2 j k else if j = k then 1 else 0) = ∑ a ∈ range n, ∑ b ∈ range n, zipEnd e n a * zipEnd e n b * zipPair e 0 n 0 a b j k -/ simp [hn]
  have pos (j k) := mul_nonneg (slen_nonneg.trans (hx j)) (slen_nonneg.trans (hx k))
  --> pos : ∀ (j k : ℕ), 0 ≤ zipEnd e n j * zipEnd e n k
  refine mass_tail hs hn hD (fun j a k b => e0 j a k b ▸ sum_nonneg fun _ _ => sum_nonneg fun _ _ => mul_nonneg (pos ..)
    (sum_nonneg fun _ _ => mul_nonneg (hS.1 ..) (hS.1 ..))) (fun z => ?_) m z
  --> ⊢ ∑ o, ((of fun t => x ᵥ* S t) *ᵥ z) o ^ 2 ≤ quad n s (zipForm e 0 n 0) z
  grw [← quad_mono fun j a k b => (e0 j a k b).ge, ← hS.step hs fun _ _ _ _ => pos .., filter_true_of_mem fun _ _ => Nat.zero_le _]
  --> ⊢ … ≤ ∑ t, quad n s (fun x x_1 => zipEnd e n x * zipEnd e n x_1) (S t *ᵥ z)
  exact sum_le_sum fun t _ => le_of_eq_of_le (by rw [dotProduct_mulVec]; rfl) (dot_sq_le_quad hs hx)

omit [DecidableEq W] in
lemma slen_lin {u y z : W → ℝ} {k a b c} (hy : slen s y k ≤ b) (hz : slen s z k ≤ c) (t) (ht : |t| ≤ a) (e : ∀ w, u w = y w + t * z w) : slen s u k ≤ b + a * c := by
  grw [← hy, ← mul_le_mul ht hz slen_nonneg ((abs_nonneg t).trans ht), ← len_cut, ← len_cut, ← len_cut, ← len_smul, ← len_add_le]
  --> ⊢ len (cut s u k) ≤ len (cut s y k + t • cut s z k)
  exact (congrArg _ (funext fun w => by simp [cut, e, ite_add_ite])).le

end

variable {v : ℕ}

lemma wt_pos (e v b : ℕ) : 0 < zipWt e v b := div_pos (mod_cast Blk.mul_pos' ..) (mod_cast Blk.mul_pos' ..)
@[simp] lemma wt_vac : zipWt e v 0 = 1 := div_self (mod_cast (Blk.mul_pos' ..).ne')
@[simp] lemma wt_one (b) : zipWt e 1 b = 1 := wt_vac (e := e) (v := 1)
lemma wt_zero (b) : zipWt e 0 b = (zipMul e b : ℝ)⁻¹ := by simp [zipWt, blkMul, show zipMul e 0 = 1 from rfl]

lemma wt_dual (hv : v < 3) (b) : zipWt e (2 - v) b = (zipWt e v b)⁻¹ := by
  have prod (b) : blkMul e (2 - v) b * blkMul e v b = 2 ^ 12 := by
    have : zipLog e b ≤ 12 := by grind [zipLog]
    interval_cases v <;> simp [blkMul, zipMul, ← pow_add, this]
  exact eq_inv_of_mul_eq_one_left (by simp only [zipWt, div_mul_div_comm, ← Nat.cast_mul, prod]; /-> ⊢ ↑(2 ^ 12) / ↑(2 ^ 12) = 1 -/ simp)

lemma wt_two (b) : zipWt e 2 b = (zipWt e 0 b)⁻¹ := wt_dual three_pos b

lemma wt_le (hv : v < 3) (b) : zipWt e v b ≤ zipMul e b := by
  have : (1 : ℝ) ≤ zipMul e b := mod_cast Nat.one_le_two_pow
  interval_cases v
  --> hv : 0 < 3  ⊢ zipWt e 0 b ≤ ↑(zipMul e b)
  exacts [by grw [wt_zero, inv_le_one_of_one_le₀ this, this], by rwa [wt_one], by rw [wt_two, wt_zero, inv_inv]]

lemma tilt_apply (s a b) : tilt e d v s a b = zipWt e v a * gam e d s a b * (zipWt e v b)⁻¹ := by
  have := Blk.mul_pos' e v 0
  --> this : 0 < blkMul e v 0
  simp only [tilt, of_apply, Blk.tilted, zipWt, gam_apply]
  --> ⊢ gmGet e ↑s ↑a ↑b * (↑(blkMul e v ↑b) / ↑(blkMul e v ↑a)) = ↑(blkMul e v 0) / ↑(blkMul e v ↑a) * gmGet e ↑s ↑a ↑b * (↑(blkMul e v 0) / ↑(blkMul e v ↑b))⁻¹
  field_simp

@[simp] lemma tilt_one : tilt e d 1 = gam e d := by ext; /-> x✝ : Fin d;  i✝ j✝ : Fin (hxChi e)  ⊢ tilt e d 1 x✝ i✝ j✝ = gam e d x✝ i✝ j✝ -/ simp [tilt_apply]

lemma tilt_dual (hv : v < 3) (s) : (tilt e d (2 - v) s)ᵀ = tilt e d v s := by
  ext a b
  --> a b : Fin (hxChi e)  ⊢ (tilt e d (2 - v) s)ᵀ a b = tilt e d v s a b
  simp only [transpose_apply, tilt_apply, wt_dual hv, gam_apply, gmGet_comm e s b, inv_inv]
  --> ⊢ (zipWt e v ↑b)⁻¹ * gmGet e ↑s ↑a ↑b * zipWt e v ↑a = zipWt e v ↑a * gmGet e ↑s ↑a ↑b * (zipWt e v ↑b)⁻¹
  ring

noncomputable def wtd (v : ℕ) (x : Fin d × Fin (hxChi e) → ℝ) (w : Fin d × Fin (hxChi e)) := zipWt e v w.2 * x w

noncomputable def theta (v : ℕ) (x : Fin d × Fin (hxChi e) → ℝ) := gate (vtx (zipOther e) d) (tilt e d v) - vecMulVec (wtd v x) (wtd (2 - v) x)

variable {x : Fin d × Fin (hxChi e) → ℝ}

lemma theta_apply (hv : v < 3) (a b) : theta v x a b = zipWt e v a.2 * (zipAt x).Θ' a b * (zipWt e v b.2)⁻¹ := by
  simp only [theta, Zipper.Θ', gate, Matrix.sub_apply, Matrix.sum_apply, kroneckerMap_apply, tilt_apply, vecMulVec_apply, wtd, wt_dual hv, zipper,
    mul_sub, sub_mul, mul_sum, sum_mul]
  --> ⊢ ∑ c, vtx (zipOther e) d c a.1 b.1 * (zipWt e v ↑a.2 * gam e d c a.2 b.2 * (zipWt e v ↑b.2)⁻¹) - zipWt e v ↑a.2 * x a * ((zipWt e v ↑b.2)⁻¹ * x b) = ∑ i, zipWt e v ↑a.2 * (vtx (zipOther e) d i a.1 b.1 * gam e d i a.2 b.2) * (zipWt e v ↑b.2)⁻¹ - zipWt e v ↑a.2 * (x a * x b) * (zipWt e v ↑b.2)⁻¹
  ac_rfl

variable [Zip.Crude.Holds] (h : Side e d)
include h

lemma zipAt_ok (x : Fin d × Fin (hxChi e) → ℝ) : (zipAt x).OK ⟨0, h.chi_pos⟩ where
  site t := Matrix.ext fun _ _ => h.vertex.sym ..
  tri t := Matrix.ext fun _ _ => h.other.vertex.sym ..
  gam t := Matrix.ext fun a b => gmGet_comm e t b a
  vac := by simp [zipper, sig, hxSig, Names.Holds.vac e h.lt]
  v := by ext; /-> x✝ : Fin (hxChi e)  ⊢ (zipAt x).v x✝ = Pi.single ⟨0, ⋯⟩ 1 x✝ -/ simp [zipper, Pi.single_apply, Fin.ext_iff]

lemma zipper_ok : (zipper e d).OK ⟨0, h.chi_pos⟩ := zipAt_ok h _

lemma lam_pos : 0 < zipLam e := Crude.Holds.lam e h.lt

lemma maj_tilt (hv : v < 3) : Maj (tilt e d v) ⟨0, h.d_pos⟩ sec1 (blkOf e v) :=
  sec1_eq h.chi_pos ▸ .of_blocks (h.blocks_tilt hv.ne) fun _ _ _ => Real.sqrt_nonneg _

lemma maj_gam : Maj (gam e d) ⟨0, h.d_pos⟩ sec1 (blkGam e) := tilt_one ▸ maj_tilt h (by omega)

lemma maj_vtx : Maj (vtx e d) ⟨0, h.d_pos⟩ sec1 (blkV e) :=
  sec1_eq h.d_pos ▸ .of_blocks h.blocks_vtx fun _ _ _ => Real.sqrt_nonneg _

lemma gate_dual (hv : v < 3) : (gate (vtx (zipOther e) d) (tilt e d (2 - v)))ᵀ = gate (vtx (zipOther e) d) (tilt e d v) := by
  simp [gate, transpose_sum, ← kroneckerMap_transpose, tilt_dual hv, show ∀ t, (vtx _ d t)ᵀ = vtx _ d t from (zipper_ok h).tri]

lemma blk_gate (hv : v < 3) (j k) : Blk (gate (vtx (zipOther e) d) (tilt e d v)) sec2 j k (zipGate e v j k) :=
  have g {v} (hv : v < 3) := (maj_vtx h.other).gate (maj_tilt h hv) (zipper_ok h).tri
  (g hv j k).min (gate_dual h hv ▸ (g (by omega) k j).tr)

lemma maj_bond (hv : v < 3) (c : ℕ) (σ : Fin (hxChi e) → ℝ) (hσ : ∀ a, σ a ^ 2 = if c ≤ sec1 a then 1 else 0) :
    Maj (fun t => zipLam e • (diagonal σ * tilt e d v t)) ⟨0, h.d_pos⟩ sec1 (zipMaj e v 2 c) :=
  (maj_tilt h hv).scale (σ := zipLam e • σ) (c := fun j => if c ≤ j then zipLam e else 0)
    (fun _ => ite_nonneg (lam_pos h).le le_rfl) (by simp [mul_pow, hσ]) (by simp)

lemma excited_eq : (zipper e d).σ' = diagonal fun a => if 1 ≤ sec1 a then hxSig e a else 0 := by
  have : hxSig e 0 = 1 := (zipper_ok h).vac
  ext a b
  --> a b : Fin (hxChi e)
  --> ⊢ (zipper e d).σ' a b = diagonal (fun a => if 1 ≤ sec1 a then hxSig e ↑a else 0) a b
  simp only [Zipper.σ', Matrix.sub_apply, diagonal_apply, vecMulVec_apply, zipper, sig, sec1]
  --> ⊢ ((if a = b then hxSig e ↑a else 0) - (if ↑a = 0 then 1 else 0) * if ↑b = 0 then 1 else 0) = if a = b then if 1 ≤ min (↑a) 1 then hxSig e ↑a else 0 else 0
  grind

lemma maj_excited (hv : v < 3) : Maj (fun t => zipLam e • ((zipper e d).σ' * tilt e d v t)) ⟨0, h.d_pos⟩ sec1 (zipMaj e v 2 1) :=
  excited_eq h ▸ maj_bond h hv 1 _ (by simp +contextual [sq, hxSig_mul_self])

theorem loop_right (L) : nrm L (fun w => trace (path (fun t => zipLam e • ((zipper e d).σ' * gam e d t)) w)) ≤ zipLoop e 2 L := by
  simpa [zipLoop] using loop_tail sec1_lt rfl (maj_excited h (by omega)) L

variable (hx : Near x)
include hx

omit h [Zip.Crude.Holds] in
lemma Near.le (hv : v < 3) (k) : slen sec2 (wtd v (x - (zipper e d).x)) k ≤ 1e-3 := by
  refine Real.sqrt_le_iff.2 ⟨by norm_num, (sum_le_univ_sum_of_nonneg fun _ => sq_nonneg _).trans (le_trans (sum_le_sum fun w _ => ?_) (hx.trans (by norm_num)))⟩
  --> w : Fin d × Fin (hxChi e);  x✝ : w ∈ univ
  --> ⊢ wtd v (x - (zipper e d).x) w ^ 2 ≤ (↑(zipMul e ↑w.2) * (x w - zipX e ↑w.1 ↑w.2)) ^ 2
  have := wt_pos e v w.2
  --> this : 0 < zipWt e v ↑w.2
  grw [wtd, mul_pow, mul_pow, wt_le hv]
  --> ⊢ ↑(zipMul e ↑w.2) ^ 2 * (x - (zipper e d).x) w ^ 2 ≤ ↑(zipMul e ↑w.2) ^ 2 * (x w - zipX e ↑w.1 ↑w.2) ^ 2
  rfl

omit [Zip.Crude.Holds] in
lemma slen_x (hv : v < 3) (k) : slen sec2 (wtd v x) k ≤ zipXi e v k := by
  obtain rfl := h.d_eq
  --> x : Fin (hxDim (e / 2)) × Fin (hxChi e) → ℝ;  h : Side e (hxDim (e / 2))
  refine (slen_lin (y := wtd v (zipper e _).x) le_rfl (hx.le hv k) 1 abs_one.le fun _ => by simp [wtd, mul_sub]).trans_eq ?_
  --> ⊢ slen sec2 (wtd v (zipper e (hxDim (e / 2))).x) k + 1 * 1e-3 = zipXi e v k
  simp only [slen, zipXi, sum_filter, Fintype.sum_prod_type_right, sum_range, one_mul, mul_sum, mul_ite, mul_zero, ← mul_pow]; /-> ⊢ √(∑ y, ∑ x, if sec2 (x, y) = k then wtd v (zipper e (hxDim (e / 2))).x (x, y) ^ 2 else 0) + 1e-3 = √(∑ i, ∑ x, if 2 * min (↑x) 1 + min (↑i) 1 = k then (zipWt e v ↑i * zipX e ↑x ↑i) ^ 2 else 0) + 1e-3 -/ rfl

lemma blk_edge (hv : v < 3) (j) : Blk (theta v x) sec2 j 0 (zipEdge e v j) := by
  let o : Fin d × Fin (hxChi e) := (⟨0, h.d_pos⟩, ⟨0, h.chi_pos⟩)
  have ho (a) : sec2 a = 0 ↔ a = o := by simp [sec2, sec1, Prod.ext_iff, Fin.ext_iff, o]
  refine (Blk.of_col ho).mono ((slen_lin (slen_lin (y := wtd v ((zipper e d).Θ' · o)) (Real.sqrt_le_sqrt ?_) (slen_x h hx hv j) (zipX e 0 0 - x o) ?_ fun _ => rfl)
    (hx.le hv j) _ (abs_neg _).le fun w => ?_).trans_eq (add_assoc ..))
  · grw [sum_le_univ_sum_of_nonneg fun _ => sq_nonneg _]
    simp only [h.d_eq, sum_range, Fintype.sum_prod_type_right, wtd, mul_pow (zipWt ..), ← mul_sum, Zipper.Θ', gate, Matrix.sub_apply, Matrix.sum_apply,
      vecMulVec_apply, mul_comm _ ((zipper e d).x o), sum_add_distrib, sub_eq_add_neg, kroneckerMap_apply, gam_apply, vtx_apply]
    obtain rfl := h.d_eq
    --> x : Fin (hxDim (e / 2)) × Fin (hxChi e) → ℝ;  h : Side e (hxDim (e / 2))
    --> o : Fin (hxDim (e / 2)) × Fin (hxChi e)
    --> ho : ∀ (a : Fin (hxDim (e / 2)) × Fin (hxChi e)), sec2 a = 0 ↔ a = o  ⊢ (long)
    gcongr with b
    --> b : Fin (hxChi e);  a✝ : b ∈ univ  ⊢ (long)
    split
    --> h✝ : ↑b < 100 + 300 * v ^ 4
    --> ⊢ ∑ i, (∑ x, (zipper e (hxDim (e / 2))).Tri x i o.1 * (zipper e (hxDim (e / 2))).Γ x b o.2 + -((zipper e (hxDim (e / 2))).x o * (zipper e (hxDim (e / 2))).x (i, b))) ^ 2 ≤ ∑ i, (∑ i_1, hxV (zipOther e) (↑i_1) (↑i) 0 * gmGet e (↑i_1) (↑b) 0 + -(zipX e 0 0 * zipX e ↑i ↑b)) ^ 2
    · rfl
    --> h✝ : ¬↑b < 100 + 300 * v ^ 4
    --> ⊢ ∑ i, (∑ x, (zipper e (hxDim (e / 2))).Tri x i o.1 * (zipper e (hxDim (e / 2))).Γ x b o.2 + -((zipper e (hxDim (e / 2))).x o * (zipper e (hxDim (e / 2))).x (i, b))) ^ 2 ≤ (∑ i, ∑ i_1, hxV (zipOther e) (↑i_1) (↑i) 0 ^ 2 + zipX e 0 0 ^ 2) * (∑ i, gmGet e (↑i) (↑b) 0 ^ 2 + ∑ i, zipX e ↑i ↑b ^ 2)
    refine sum_add_sq_le (by positivity) (by positivity) (by positivity) (by positivity) ?_ (by simp [mul_pow, mul_sum, zipper, o])
    --> ⊢ ∑ r, (∑ x, (zipper e (hxDim (e / 2))).Tri x r o.1 * …) ^ 2 ≤ (∑ i, …) * ∑ i, gmGet e (↑i) (↑b) 0 ^ 2
    rw [sum_mul]
    --> ⊢ … ≤ ∑ i, (∑ i_1, hxV (zipOther e) (↑i_1) (↑i) 0 ^ 2) * ∑ i, gmGet e (↑i) (↑b) 0 ^ 2
    exact sum_le_sum fun _ _ => sum_mul_sq_le_sq_mul_sq ..
  --> ⊢ |zipX e 0 0 - x o| ≤ 1e-3
  · simpa [slen, ho, sum_filter, Real.sqrt_sq_eq_abs, wtd, o, zipper, abs_sub_comm] using hx.le hv 0
  --> w : Fin d × Fin (hxChi e)
  --> ⊢ theta v x w o = wtd v (fun x => (zipper e d).Θ' x o) w + (zipX e 0 0 - x o) * wtd v x w + -zipX e 0 0 * wtd v (x - (zipper e d).x) w
  · simp [theta_apply hv, wtd, Zipper.Θ', vecMulVec_apply, o, zipper]
    --> ⊢ zipWt e v ↑w.2 * (gate (vtx (zipOther e) d) (gam e d) w (⟨0, ⋯⟩, ⟨0, ⋯⟩) - x w * x (⟨0, ⋯⟩, ⟨0, ⋯⟩)) = zipWt e v ↑w.2 * (gate (vtx (zipOther e) d) (gam e d) w (⟨0, ⋯⟩, ⟨0, ⋯⟩) - zipX e ↑w.1 ↑w.2 * zipX e 0 0) + (zipX e 0 0 - x (⟨0, ⋯⟩, ⟨0, ⋯⟩)) * (zipWt e v ↑w.2 * x w) + -(zipX e 0 0 * (zipWt e v ↑w.2 * (x w - zipX e ↑w.1 ↑w.2)))
    ring

lemma blk_theta (hv : v < 3) (j k) : Blk (theta v x) sec2 j k (zipTheta e v j k) := by
  have dual : 2 - v < 3 := by omega
  unfold zipTheta
  --> ⊢ Blk (theta v x) sec2 j k (if k = 0 then zipEdge e v j else if j = 0 then zipEdge e (2 - v) k else zipGate e v j k + zipXi e v j * zipXi e (2 - v) k)
  split_ifs with a b
  --> a : k = 0  ⊢ Blk (theta v x) sec2 j k (zipEdge e v j)
  · exact a ▸ blk_edge h hx hv j
  --> a : ¬k = 0;  b : j = 0  ⊢ Blk (theta v x) sec2 j k (zipEdge e (2 - v) k)
  · simpa only [theta, transpose_sub, gate_dual h hv, transpose_vecMulVec, b, show 2 - (2 - v) = v by omega] using (blk_edge h hx dual k).tr
  --> a : ¬k = 0;  b : ¬j = 0
  --> ⊢ Blk (theta v x) sec2 j k (zipGate e v j k + zipXi e v j * zipXi e (2 - v) k)
  · exact ((blk_gate h hv j k).sub_outer ..).mono (add_le_add le_rfl
      (mul_le_mul (slen_x h hx hv j) (slen_x h hx dual k) slen_nonneg (slen_nonneg.trans (slen_x h hx hv j))))

lemma maj_left (hv : v < 3) : Maj (fun t => theta v x * (zipAt x).S t) ⟨0, h.d_pos⟩ sec2 (zipMaj e v 4 1) :=
  ((maj_vtx h).left (signs e _)).mul sec2_lt (blk_theta h hx hv)

theorem loop_left (L) : nrm L (fun w => trace (path (fun t => (zipAt x).Θ' * (zipAt x).S t) w)) ≤ zipLoop e 4 L := by
  simpa [zipLoop, h.d_eq, show theta 1 x = (zipAt x).Θ' by ext; simp [theta_apply]] using loop_tail sec2_lt rfl (maj_left h hx (by omega)) L

theorem decay (k z) : mass (zipAt x).D (zipAt x).last k z ≤ zipDecay e k * weighted z := by
  refine (mass_conj (Sum.elim (fun w : Fin d × Fin _ => zipWt e 0 w.2) fun b : Fin _ => zipWt e 0 b) ?_ ?_ k z).trans_le ((mass_blocks (Real.sqrt_nonneg _) (Real.sqrt_nonneg _)
    (last_tail sec2_lt rfl ((maj_vtx h).left (signs e _)) (maj_left h hx three_pos) (slen_x h hx (lt_add_one 2)) k)
    (last_tail sec1_lt rfl (maj_bond h three_pos 0 (fun _ => -1) (by simp)) (maj_excited h three_pos) (slen_single h.chi_pos · |>.le) k)).trans_eq ?_)
  --> ⊢ ∀ (t : Fin d) (a b : Fin d × Fin (hxChi e) ⊕ Fin (hxChi e)), fromBlocks (theta 0 x * (zipAt x).S t) 0 0 (zipLam e • ((zipper e d).σ' * tilt e d 0 t)) a b * ((fun w => zipWt e 0 ↑w.2) ⊕ᵥ fun b => zipWt e 0 ↑b) b = ((fun w => zipWt e 0 ↑w.2) ⊕ᵥ fun b => zipWt e 0 ↑b) a * (zipAt x).D t a b
  · rintro t (a | a) (b | b) <;> simp [Zipper.D, show (zipAt x).σ' = _ from excited_eq h, excited_eq h, -ite_mul]
    --> t : Fin d;  a b : Fin d × Fin (hxChi e)
    --> ⊢ (theta 0 x * (zipAt x).S t) a b * zipWt e 0 ↑b.2 = zipWt e 0 ↑a.2 * ((zipAt x).Θ' * (zipAt x).S t) a b
    · simp only [mul_apply, sum_mul, mul_sum, theta_apply three_pos, Zipper.S, kroneckerMap_apply, diagonal_apply]
      --> ⊢ ∑ i, zipWt e 0 ↑a.2 * (zipAt x).Θ' a i * (zipWt e 0 ↑i.2)⁻¹ * ((zipper e d).Site t i.1 b.1 * if i.2 = b.2 then (zipper e d).σ i.2 else 0) * zipWt e 0 ↑b.2 = ∑ i, zipWt e 0 ↑a.2 * ((zipAt x).Θ' a i * ((zipper e d).Site t i.1 b.1 * if i.2 = b.2 then (zipper e d).σ i.2 else 0))
      have := (wt_pos e 0 b.2).ne'
      --> this : zipWt e 0 ↑b.2 ≠ 0
      exact sum_congr rfl fun c _ => by grind
    --> t : Fin d;  a b : Fin (hxChi e)
    --> ⊢ zipLam e * ((if 1 ≤ sec1 a then hxSig e ↑a else 0) * tilt e d 0 t a b) * zipWt e 0 ↑b = zipWt e 0 ↑a * ((zipper e d).lam * ((if 1 ≤ sec1 a then hxSig e ↑a else 0) * (zipper e d).Γ t a b))
    · have := wt_pos e 0 b
      --> this : 0 < zipWt e 0 ↑b
      simp only [tilt_apply, zipper]; /-> ⊢ zipLam e * (… * (zipWt e 0 ↑a * gam e d t a b * (zipWt e 0 ↑b)⁻¹)) * zipWt e 0 ↑b = zipWt e 0 ↑a * (zipLam e * (… * gam e d t a b)) -/ field_simp
  --> ⊢ ∀ (o : Fin d) (b : Fin d × Fin (hxChi e) ⊕ Fin (hxChi e)), (of fun t => wtd 2 x ᵥ* kroneckerMap (fun x1 x2 => x1 * x2) (vtx e d t) (diagonal (sig e (hxChi e)))).fromCols (of fun t => Pi.single ⟨0, ⋯⟩ 1 ᵥ* (zipLam e • ((diagonal fun x => -1) * tilt e d 0 t))) o b * ((fun w => zipWt e 0 ↑w.2) ⊕ᵥ fun b => zipWt e 0 ↑b) b = (zipAt x).last o b
  · rintro t (b | b)
    --> t : Fin d;  b : Fin d × Fin (hxChi e)
    --> ⊢ … … t (Sum.inl b) * … (Sum.inl b) = (zipAt x).last t (Sum.inl b)
    · simp [Zipper.last, vecMul, dotProduct, sum_mul, wtd, wt_two, Zipper.S, diagonal_apply, zipper]
      --> ⊢ (∑ x_1, if x_1.2 = b.2 then (zipWt e 0 ↑x_1.2)⁻¹ * x x_1 * (hxV e ↑t ↑x_1.1 ↑b.1 * sig e (hxChi e) x_1.2) * zipWt e 0 ↑b.2 else 0) = ∑ x_1, if x_1.2 = b.2 then x x_1 * (hxV e ↑t ↑x_1.1 ↑b.1 * sig e (hxChi e) x_1.2) else 0
      have := (wt_pos e 0 b.2).ne'
      --> this : zipWt e 0 ↑b.2 ≠ 0
      exact sum_congr rfl fun c _ => by grind
    --> t : Fin d;  b : Fin (hxChi e)  ⊢ … … t (Sum.inr b) * … (Sum.inr b) = (zipAt x).last t (Sum.inr b)
    · simp [Zipper.last, (zipper_ok h).v, tilt_apply, mul_assoc, (wt_pos ..).ne']; /-> ⊢ zipLam e * gmGet e (↑t) 0 ↑b = (zipper e d).lam * (zipper e d).Γ t ⟨0, ⋯⟩ b -/ rfl
  --> ⊢ (√(∑ j ∈ range 4, ∑ nlI ∈ range 4, zipForm e 0 4 k j nlI ^ 2) + √(∑ j ∈ range 2, ∑ nlI ∈ range 2, zipForm e 0 2 k j nlI ^ 2)) * ∑ w, (((fun w => zipWt e 0 ↑w.2) ⊕ᵥ fun b => zipWt e 0 ↑b) w * z w) ^ 2 = zipDecay e k * weighted z
  · simp [weighted, wt_zero, inv_mul_eq_div, zipDecay, zipTail]

theorem weighted_le (Y) (Y' : Fin d → _) : weighted (Sum.elim ((zipAt x).Θ' *ᵥ Y) (zipLam e • (zipper e d).σ' *ᵥ ∑ t, gam e d t *ᵥ Y' t)) ≤
    zipB e * (∑ w, (Y w / zipMul e w.2) ^ 2 + ∑ t, ∑ b, (Y' t b / zipMul e b) ^ 2) := by
  simp only [weighted, mul_add, div_eq_inv_mul, ← wt_zero]
  --> ⊢ ∑ x_1, (zipWt e 0 ↑x_1.2 * … (Sum.inl x_1)) ^ 2 + ∑ x_1, (zipWt e 0 ↑x_1 * ((zipAt x).Θ' *ᵥ Y ⊕ᵥ zipLam e • (zipper e d).σ' *ᵥ ∑ t, gam e d t *ᵥ Y' t) (Sum.inr x_1)) ^ 2 ≤ zipB e * ∑ x, (zipWt e 0 ↑x.2 * Y x) ^ 2 + zipB e * ∑ x, ∑ x_1, (zipWt e 0 ↑x_1 * Y' x x_1) ^ 2
  refine add_le_add (le_trans ?_ (mul_le_mul_of_nonneg_right (le_max_left ..) (by positivity))) (le_trans ?_ (mul_le_mul_of_nonneg_right (le_max_right ..) (by positivity)))
  --> ⊢ … ≤ (∑ nlI ∈ range 4, ∑ nlI_1 ∈ range 4, zipTheta e 0 nlI nlI_1 ^ 2) * ∑ x, (zipWt e 0 ↑x.2 * Y x) ^ 2
  · refine le_of_eq_of_le ?_ (Blk.sum_le sec2_lt (blk_theta h hx three_pos) _)
    --> ⊢ … = ∑ a, (theta 0 x *ᵥ fun x => zipWt e 0 ↑x.2 * Y x) a ^ 2
    simp [mulVec, dotProduct, theta_apply, mul_sum, mul_assoc, (wt_pos ..).ne']
  --> ⊢ … ≤ (zipLam e ^ 2 * ∑ nlI ∈ range 2, ∑ nlI_1 ∈ range 2, blkOf e 2 nlI nlI_1 1 ^ 2) * …
  grw [mul_assoc, ← (maj_tilt h (lt_add_one 2)).adjoint sec1_lt, slen_sq, sum_filter, mul_sum]
  --> ⊢ … ≤ ∑ i, zipLam e ^ 2 * if sec1 i = 1 then (∑ t, (fun x => zipWt e 0 ↑x * Y' t x) ᵥ* tilt e d 2 t) i ^ 2 else 0
  refine sum_le_sum fun a _ => ?_
  --> a : Fin (hxChi e);  x✝ : a ∈ univ
  --> ⊢ (zipWt e 0 ↑a * … (Sum.inr a)) ^ 2 ≤ zipLam e ^ 2 * if sec1 a = 1 then … a ^ 2 else 0
  have : (∑ t, (fun b : Fin _ => zipWt e 0 b * Y' t b) ᵥ* tilt e d 2 t) a = zipWt e 0 a * (∑ t, gam e d t *ᵥ Y' t) a := by
    simp [vecMul, wt_two, gmGet_comm e _ a, mulVec, dotProduct, tilt_apply, mul_sum]
    --> ⊢ ∑ c, ∑ x, zipWt e 0 ↑x * Y' c x * ((zipWt e 0 ↑x)⁻¹ * gmGet e ↑c ↑x ↑a * zipWt e 0 ↑a) = ∑ x, ∑ i, zipWt e 0 ↑a * (gmGet e ↑x ↑i ↑a * Y' x i)
    congr! 2 with t _ b
    --> t : Fin d;  a✝¹ : t ∈ univ;  b : Fin (hxChi e);  a✝ : b ∈ univ
    --> ⊢ zipWt e 0 ↑b * Y' t b * ((zipWt e 0 ↑b)⁻¹ * gmGet e ↑t ↑b ↑a * zipWt e 0 ↑a) = zipWt e 0 ↑a * (gmGet e ↑t ↑b ↑a * Y' t b)
    have := wt_pos e 0 b
    --> this : 0 < zipWt e 0 ↑b
    field_simp
  --> this : (∑ t, (fun b => zipWt e 0 ↑b * Y' t b) ᵥ* tilt e d 2 t) a = zipWt e 0 ↑a * (∑ t, gam e d t *ᵥ Y' t) a
  simp only [this, excited_eq h, Sum.elim_inr, Pi.smul_apply, mulVec_diagonal, show 1 ≤ sec1 a ↔ sec1 a = 1 by grind [sec1]]
  --> ⊢ (zipWt e 0 ↑a * zipLam e • ((if sec1 a = 1 then hxSig e ↑a else 0) * (∑ t, gam e d t *ᵥ Y' t) a)) ^ 2 ≤ zipLam e ^ 2 * if sec1 a = 1 then (zipWt e 0 ↑a * (∑ t, gam e d t *ᵥ Y' t) a) ^ 2 else 0
  split <;> simp [mul_pow, sq (hxSig ..), hxSig_mul_self, mul_left_comm]

end Zip

end

section -- Chan.Crude




/-! The crude bounds for the channels of `⟨l, r⟩` and `⟨l, T r⟩`. -/

namespace Chan
open Matrix Finset Cyl Hex Numerics1 Zip NL
open scoped Kronecker

section
variable {P U V W : Type*} [Fintype P] [Fintype U] [Fintype V] [Fintype W] {s : W → ℕ} {M M' : Matrix W W ℝ} {n : ℕ}
  {Q Q' : ℕ → ℕ → ℝ}

lemma blk_iff : (∀ j k, Blk M s j k (Q j k)) ↔ Maj (fun _ : Unit => M) () s fun _ => Q := by
  refine ⟨fun h => ⟨fun _ _ _ => (h ..).1, fun i j k z => ?_⟩, fun h j k => ⟨h.1 0 j k, fun u z => ?_⟩⟩
  --> h : ∀ (j k : ℕ), Blk M s j k (Q j k);  i j k : ℕ;  z : W → ℝ
  --> ⊢ ∑ t with sec () t = i, slen s (M *ᵥ cut s z k) j ^ 2 ≤ (Q j k * slen s z k) ^ 2
  · grw [sum_le_univ_sum_of_nonneg fun _ => sq_nonneg _, Fintype.sum_unique, slen_sq, (h j k).sq_le]
  --> h : Maj (fun x => M) () s fun x => Q;  j k : ℕ;  u z : W → ℝ
  --> ⊢ cut s u j ⬝ᵥ M *ᵥ cut s z k ≤ Q j k * slen s u j * slen s z k
  · grw [cut_dot, sum_mul_le_of_sq slen_nonneg (h.pos (i := 0)) slen_sq.ge (by simpa [sec, slen_sq] using h.le 0 j k z)]
    --> ⊢ slen s u j * (Q j k * slen s z k) ≤ Q j k * slen s u j * slen s z k
    linarith

lemma blk_mul (hs : ∀ a, s a < n) (h : ∀ j k, Blk M s j k (Q j k)) (h' : ∀ j k, Blk M' s j k (Q' j k)) :
    ∀ j k, Blk (M * M') s j k (∑ l ∈ range n, Q j l * Q' l k) := blk_iff.2 ((blk_iff.1 h').mul hs h)

lemma len_le_scaled {i c : ℕ} (hs : ∀ a, s a < 8) (h : ∀ j k, Blk M s j k (chanMaj i c j k)) (k0 : ℕ) {z : W → ℝ} (w : ℕ → ℝ)
    (hz : ∀ a, chanScale k0 (s a) * w (s a) ≠ 1 → z a = 0) : len (M *ᵥ z) ≤ chanNorm i c k0 * len fun a => w (s a) * z a := by
  unfold chanNorm
  --> ⊢ len (M *ᵥ z) ≤ √√√√√√√(∑ j ∈ range 8, ∑ k ∈ range 8, chanNorm.G i c k0 6 j k ^ 2) * len fun a => w (s a) * z a
  have := sqLe_squares (chanNorm.G.eq_def i c k0)
  --> this : SqLe (range 8) (range 8) (fun j k => chanMaj i c j k * chanScale k0 k) √√√√√√(∑ j ∈ range 8, ∑ k ∈ range 8, chanNorm.G i c k0 6 j k ^ 2)
  rw [len, len, ← Real.sqrt_mul this.1]
  --> ⊢ √(∑ i, (M *ᵥ z) i ^ 2) ≤ √(… * ∑ i, (w (s i) * z i) ^ 2)
  refine Real.sqrt_le_sqrt ?_
  --> ⊢ ∑ i, (M *ᵥ z) i ^ 2 ≤ … * ∑ i, (w (s i) * z i) ^ 2
  have e (k) : slen s (fun a => w (s a) * z a) k ^ 2 = (w k * slen s z k) ^ 2 := by simp +contextual [slen_sq, mul_pow, mul_sum, sum_filter]
  simp only [← sum_sectors hs, ← slen_sq, e]
  --> ⊢ ∑ x ∈ range 8, slen s (M *ᵥ z) x ^ 2 ≤ … * ∑ x ∈ range 8, (w x * slen s z x) ^ 2
  refine (sum_le_sum fun j _ => (Blk.full hs h).trans_eq ?_).trans (this.2 _)
  --> j : ℕ;  x✝ : j ∈ range 8
  --> ⊢ (∑ l ∈ range 8, chanMaj i c j l * slen s z l) ^ 2 = (∑ b ∈ range 8, chanMaj i c j b * chanScale k0 b * (w b * slen s z b)) ^ 2
  congr! 2 with k
  --> k : ℕ;  a✝ : k ∈ range 8
  --> ⊢ chanMaj i c j k * slen s z k = chanMaj i c j k * chanScale k0 k * (w k * slen s z k)
  by_cases H : chanScale k0 k * w k = 1
  --> H : chanScale k0 k * w k = 1
  · rw [mul_assoc, ← mul_assoc (chanScale ..), H, one_mul]
  --> H : ¬chanScale k0 k * w k = 1
  · rw [slen, sum_eq_zero fun a ha => by simp [hz a ((mem_filter.1 ha).2 ▸ H)]]; /-> ⊢ chanMaj i c j k * √0 = chanMaj i c j k * chanScale k0 k * (w k * √0) -/ simp

lemma len_le_norm {i c : ℕ} (hs : ∀ a, s a < 8) (h : ∀ j k, Blk M s j k (chanMaj i c j k)) (k0 : ℕ) {z : W → ℝ}
    (hz : ∀ a, s a < k0 → z a = 0) (ne : k0 ≠ 2 := by omega) : len (M *ᵥ z) ≤ chanNorm i c k0 * len z := by
  simpa using len_le_scaled hs h k0 1 (z := z) (by simpa [chanScale, ne])

lemma len_le_leg {i c : ℕ} (hs : ∀ a, s a < 8) (h : ∀ j k, Blk M s j k (chanMaj i c j k)) (le : chanNorm i c 2 ≤ chanLeg i) (z : W → ℝ) :
    len (M *ᵥ z) ≤ chanLeg i * √(len z ^ 2 + ∑ a with s a / 2 % 2 = 0, z a ^ 2) := by
  refine (len_le_scaled hs h 2 (fun k => if k / 2 % 2 = 0 then √2 else 1) fun a => absurd ?_).trans ?_
  --> a : W  ⊢ (chanScale 2 (s a) * if s a / 2 % 2 = 0 then √2 else 1) = 1
  · rw [chanScale, if_pos rfl]; /-> ⊢ ((if s a / 2 % 2 = 0 then √0.5 else 1) * if s a / 2 % 2 = 0 then √2 else 1) = 1 -/ split <;> norm_num
  --> ⊢ (chanNorm i c 2 * len fun a => (if s a / 2 % 2 = 0 then √2 else 1) * z a) ≤ …
  refine (mul_le_mul_of_nonneg_right le (len_nonneg _)).trans_eq ?_
  --> ⊢ (chanLeg i * …) = …
  rw [len, len, Real.sq_sqrt (by positivity), sum_filter, ← sum_add_distrib]
  --> ⊢ chanLeg i * √(∑ i, ((if s i / 2 % 2 = 0 then √2 else 1) * z i) ^ 2) = chanLeg i * √(∑ x, (z x ^ 2 + if s x / 2 % 2 = 0 then z x ^ 2 else 0))
  congr! 3; /-> x✝ : W;  a✝ : x✝ ∈ univ  ⊢ ((if s x✝ / 2 % 2 = 0 then √2 else 1) * z x✝) ^ 2 = z x✝ ^ 2 + if s x✝ / 2 % 2 = 0 then z x✝ ^ 2 else 0 -/ split <;> simp [mul_pow, two_mul]

lemma opLe_norm {i c : ℕ} {x : ℝ} (hs : ∀ a, s a < 8) (h : ∀ j k, Blk M s j k (chanMaj i c j k)) (hx : chanNorm i c 0 ≤ x) :
    OpLe M x := ⟨(Real.sqrt_nonneg _).trans hx, fun z =>
  (len_le_norm hs h 0 (by simp)).trans (mul_le_mul_of_nonneg_right hx (len_nonneg z))⟩

lemma sum_sq_dot (f : P → V → ℝ) (g : P → W → ℝ) :
    ∑ x : V × W, (∑ s, f s x.1 * g s x.2) ^ 2 ≤ (∑ s, ∑ a, f s a ^ 2) * ∑ s, ∑ a, g s a ^ 2 := by
  grw [sum_le_sum fun _ _ => sum_mul_sq_le_sq_mul_sq .., sum_comm, sum_comm (γ := P), sum_mul_sum, Fintype.sum_prod_type]

lemma frob_gate (X : Ten P V V) (Y : Ten P W W) :
    ∑ x : _ × _, gate X Y x.1 x.2 ^ 2 ≤ (∑ s, ∑ a, ∑ b, X s a b ^ 2) * ∑ s, ∑ a, ∑ b, Y s a b ^ 2 := by
  rw [← (Equiv.prodProdProdComm ..).sum_comp]
  --> ⊢ ∑ i, gate X Y ((Equiv.prodProdProdComm V V W W) i).1 ((Equiv.prodProdProdComm V V W W) i).2 ^ 2 ≤ …
  simpa [gate, Matrix.sum_apply, Fintype.sum_prod_type] using
    sum_sq_dot (fun s (a : V × V) => X s a.1 a.2) fun s (a : W × W) => Y s a.1 a.2

variable [DecidableEq U] [DecidableEq W] {τ : U → ℝ} {σ : W → ℝ}

lemma frob_gates (hτ : Signs τ) (hσ : Signs σ) (A : Ten P U U) (B C : Ten P V V) (D : Ten P W W) :
    frob (diagonal τ ⊗ₖ gate C D * gate A fun t => B t ⊗ₖ diagonal σ) ≤ √((∑ s, ∑ a, ∑ b, C s a b ^ 2) *
      (∑ s, ∑ a, ∑ b, D s a b ^ 2) * ((∑ s, ∑ a, ∑ b, A s a b ^ 2) * ∑ s, ∑ a, ∑ b, B s a b ^ 2)) := by
  refine Real.sqrt_le_sqrt ?_
  --> ⊢ ∑ i, (fun p => … p.1 p.2) i ^ 2 ≤ … * …
  grw [← frob_gate, ← frob_gate]
  --> ⊢ … ≤ (∑ x, gate C D x.1 x.2 ^ 2) * ∑ x, gate A B x.1 x.2 ^ 2
  have e (x y) : gate A (fun t => B t ⊗ₖ diagonal σ) x y = gate A B (x.1, x.2.1) (y.1, y.2.1) * diagonal σ x.2.2 y.2.2 := by
    simp [gate, Matrix.sum_apply, sum_mul, mul_assoc]
  convert! sum_sq_dot (fun h (x : (V × W) × W) => gate C D x.1 (h, x.2)) (fun h (x : U × U × V) => gate A B (x.1, h) x.2) using 1
  --> ⊢ … = ∑ x, (∑ s, gate C D x.1.1 (s, x.1.2) * gate A B (x.2.1, s) x.2.2) ^ 2
  · refine Fintype.sum_equiv ⟨fun x => ((x.1.2, x.2.2.2), x.1.1, x.2.1, x.2.2.1),
      fun x => ((x.2.1, x.1.1), x.2.2.1, x.2.2.2, x.1.2), fun _ => rfl, fun _ => rfl⟩ _ _ fun x => ?_
    --> x : (U × V × W) × U × V × W  ⊢ (long)
    conv_rhs => rw [← one_mul (_ ^ 2), ← hσ x.2.2.2, ← sq, ← mul_pow, ← one_mul (_ ^ 2), ← hτ x.1.1, ← sq, ← mul_pow]
    simp [mul_apply, e, Fintype.sum_prod_type, diagonal_apply, mul_sum]
    --> ⊢ (∑ x_1, τ x.1.1 * gate C D x.1.2 (x_1, x.2.2.2) * (gate A B (x.1.1, x_1) (x.2.1, x.2.2.1) * σ x.2.2.2)) ^ 2 = (∑ i, τ x.1.1 * (σ x.2.2.2 * (gate C D x.1.2 (i, x.2.2.2) * gate A B (x.1.1, i) (x.2.1, x.2.2.1)))) ^ 2
    congr! 2; /-> x✝ : V;  a✝ : x✝ ∈ univ  ⊢ τ x.1.1 * gate C D x.1.2 (x✝, x.2.2.2) * (gate A B (x.1.1, x✝) (x.2.1, x.2.2.1) * σ x.2.2.2) = τ x.1.1 * (σ x.2.2.2 * (gate C D x.1.2 (x✝, x.2.2.2) * gate A B (x.1.1, x✝) (x.2.1, x.2.2.1))) -/ ring
  --> ⊢ … = (∑ s, ∑ a, gate C D a.1 (s, a.2) ^ 2) * ∑ s, ∑ a, gate A B (a.1, s) a.2 ^ 2
  congr 1 <;> rw [← Fintype.sum_prod_type']
  --> ⊢ ∑ x, gate C D x.1 x.2 ^ 2 = ∑ x, gate C D x.2.1 (x.1, x.2.2) ^ 2
  · exact Fintype.sum_equiv ⟨fun x => (x.2.1, x.1, x.2.2), fun x => (x.2.1, x.1, x.2.2), fun _ => rfl, fun _ => rfl⟩ _ _ fun _ => rfl
  --> ⊢ ∑ x, gate A B x.1 x.2 ^ 2 = ∑ x, gate A B (x.2.1, x.1) x.2.2 ^ 2
  · exact Fintype.sum_equiv (((Equiv.prodComm ..).prodCongr (.refl _)).trans (.prodAssoc ..)) _ _ fun _ => rfl

end

def sec3 {l m n : ℕ} (a : Fin l × Fin m × Fin n) : ℕ := 4 * sec1 a.1 + sec2 a.2

lemma sec3_lt {l m n : ℕ} (a : Fin l × Fin m × Fin n) : sec3 a < 8 := by grind [sec1, sec2, sec3]

variable [Narrow.Holds] {e d i : ℕ}

lemma blk_flat (h : Side e d) (j k) : Blk (gate (vtx (zipOther e) d) (gam e d)) sec2 j k (zipGate e 1 j k) := tilt_one ▸ blk_gate h (by omega) j k

omit [Narrow.Holds] in
lemma frob_vtx (h : Side e d) : chanFrobV e = ∑ s, ∑ a, ∑ b, vtx e d s a b ^ 2 := by
  simp only [chanFrobV, h.d_eq]
  --> ⊢ ∑ x ∈ range d, ∑ x_1 ∈ range d, ∑ x_2 ∈ range d, hxV e x x_1 x_2 ^ 2 = ∑ s, ∑ a, ∑ b, vtx e d s a b ^ 2
  simp only [sum_range, vtx_apply]

variable (hi : i < hxSlabs) {o' : Fin (hxChi (2 * i + 1))} {p : Fin (hxDim i)} {o : Fin (hxChi (2 * i))}
include hi

theorem crude0 (h0 : o'.1 = 0) (h3 : o.1 = 0) :
    letI F1 := gate (gam (2 * i + 1) (hxDim i)) (gam (2 * i) _)
    letI F2 := diagonal (sig (2 * i + 1) (hxChi (2 * i + 1))) ⊗ₖ diagonal (sig (2 * i) (hxChi (2 * i)))
    Crude F1 F2 (o', o) (chanOff0 i) (chanOp0 i) (chanFrob0 i) ∧ ∀ x, x (o', o) = 0 → len ((F2 * F1) *ᵥ x) ≤ chanOff0 i * len x := by
  have l := Side.odd hi
  --> l : Side (2 * i + 1) (hxDim i)
  have r := Side.even hi
  --> r : Side (2 * i) (hxDim i)
  have s {e} (h : Side e (hxDim i)) : ∀ t, (gam e (hxDim i) t)ᵀ = gam e _ t := (zipper_ok h).gam
  --> s : ∀ {e : ℕ}, Side e (hxDim i) → ∀ (t : Fin (hxDim i)), (gam e (hxDim i) t)ᵀ = gam e (hxDim i) t
  have sym : (gate (gam (2 * i + 1) (hxDim i)) (gam (2 * i) _)).IsSymm := by
    simp [Matrix.IsSymm, gate, transpose_sum, ← kroneckerMap_transpose, s l, s r]
  --> sym : (gate (gam (2 * i + 1) (hxDim i)) (gam (2 * i) (hxDim i))).IsSymm
  have g (j k) : Blk _ _ j k (chanGate i j k) := (maj_gam l).gate (maj_gam r) (s l) j k
  --> g : ∀ (j k : ℕ), Blk (gate (gam (2 * i + 1) (hxDim i)) (gam (2 * i) (hxDim i))) sec2 j k (chanGate i j k)
  have b (j k) : Blk (gate (gam (2 * i + 1) (hxDim i)) (gam (2 * i) _)) sec2 j k (chanMaj i 0 j k) := by
    rw [chanMaj, if_pos rfl]
    --> ⊢ Blk … sec2 j k (if j < 4 ∧ k < 4 then min (chanGate i j k) (chanGate i k j) else 0)
    split_ifs with H
    --> H : j < 4 ∧ k < 4  ⊢ Blk … sec2 j k (min (chanGate i j k) (chanGate i k j))
    · exact (g j k).min ((g k j).symm sym)
    --> H : ¬(j < 4 ∧ k < 4)  ⊢ Blk (gate (gam (2 * i + 1) (hxDim i)) (gam (2 * i) (hxDim i))) sec2 j k 0
    refine ⟨le_rfl, fun u z => ?_⟩
    --> u z : Fin (hxChi (2 * i + 1)) × Fin (hxChi (2 * i)) → ℝ
    --> ⊢ cut sec2 u j ⬝ᵥ gate (gam (2 * i + 1) (hxDim i)) (gam (2 * i) (hxDim i)) *ᵥ cut sec2 z k ≤ 0 * slen sec2 u j * slen sec2 z k
    obtain H | H : cut sec2 u j = 0 ∨ cut sec2 z k = 0 := by
      refine (not_and_or.1 H).imp ?_ ?_ <;> exact fun H => funext fun a => if_neg (by have := sec2_lt a; omega)
    all_goals simp [H]
  --> b : ∀ (j k : ℕ), Blk (gate (gam (2 * i + 1) (hxDim i)) (gam (2 * i) (hxDim i))) sec2 j k (chanMaj i 0 j k)
  have iso (z) : len ((diagonal (sig (2 * i + 1) (hxChi (2 * i + 1))) ⊗ₖ diagonal (sig (2 * i) (hxChi (2 * i)))) *ᵥ z) = len z := by
    simp [len, diagonal_kronecker_diagonal, mulVec_diagonal, mul_pow, sq (sig ..), signs _ _ _]
  have lt {m n} (a : Fin m × Fin n) : sec2 a < 8 := (sec2_lt a).trans (by omega)
  have off (z : _ → ℝ) (hz : z (o', o) = 0) := len_le_norm (z := z) lt b 1 fun a ha => by
    --> z : Fin (hxChi (2 * i + 1)) × Fin (hxChi (2 * i)) → ℝ;  hz : z (o', o) = 0
    --> a : Fin (hxChi (2 * i + 1)) × Fin (hxChi (2 * i));  ha : sec2 a < 1  ⊢ z a = 0
    simp only [sec2, sec1] at ha
    --> ha : 2 * min (↑a.1) 1 + min (↑a.2) 1 < 1
    rwa [show a = (o', o) by ext <;> dsimp only <;> omega]
  --> off : ∀ (z : Fin (hxChi (2 * i + 1)) × Fin (hxChi (2 * i)) → ℝ), z (o', o) = 0 → len (gate (gam (2 * i + 1) (hxDim i)) (gam (2 * i) (hxDim i)) *ᵥ z) ≤ chanNorm i 0 1 * len z
  refine ⟨⟨sym, by simp [← kroneckerMap_transpose], opLe_norm lt b (le_max_left ..),
    ⟨zero_le_one.trans (le_max_right ..), fun z => le_trans ?_ (le_mul_of_one_le_left (len_nonneg z) (le_max_right ..))⟩,
    Real.sqrt_nonneg _, fun z hz => ?_, ?_⟩, fun z hz => by grw [← mulVec_mulVec, iso, off z hz, chanOff0]⟩
  --> z : Fin (hxChi (2 * i + 1)) × Fin (hxChi (2 * i)) → ℝ  ⊢ len (… *ᵥ z) ≤ len z
  · exact (iso z).le
  --> z : Fin (hxChi (2 * i + 1)) × Fin (hxChi (2 * i)) → ℝ;  hz : z (o', o) = 0
  --> ⊢ len ((… * kroneckerMap (fun x1 x2 => x1 * x2) (diagonal (sig (2 * i + 1) (hxChi (2 * i + 1)))) (diagonal (sig (2 * i) (hxChi (2 * i))))) *ᵥ z) ≤ chanOff0 i * len z
  · rw [← mulVec_mulVec, ← iso z]
    --> ⊢ len (… *ᵥ … *ᵥ z) ≤ chanOff0 i * len (kroneckerMap (fun x1 x2 => x1 * x2) (diagonal (sig (2 * i + 1) (hxChi (2 * i + 1)))) (diagonal (sig (2 * i) (hxChi (2 * i)))) *ᵥ z)
    exact off _ (by rw [diagonal_kronecker_diagonal, mulVec_diagonal, hz, mul_zero])
  --> ⊢ frob (… * kroneckerMap (fun x1 x2 => x1 * x2) (diagonal (sig (2 * i + 1) (hxChi (2 * i + 1)))) (diagonal (sig (2 * i) (hxChi (2 * i))))) ≤ chanFrob0 i
  · grw [chanFrob0, ← mul_le_mul_of_nonneg (Blk.frob_le l) (Blk.frob_le r) (by positivity) (le_trans (by positivity) (Blk.frob_le r))]
    --> ⊢ … ≤ √((∑ s, ∑ a, ∑ b, gam (2 * i + 1) (hxDim i) s a b ^ 2) * ∑ s, ∑ a, ∑ b, gam (2 * i) (hxDim i) s a b ^ 2)
    refine Real.sqrt_le_sqrt (le_of_eq_of_le ?_ (frob_gate ..))
    --> ⊢ ∑ i_1, (fun p => … p.1 p.2) i_1 ^ 2 = ∑ x, gate (gam (2 * i + 1) (hxDim i)) (gam (2 * i) (hxDim i)) x.1 x.2 ^ 2
    simp [diagonal_kronecker_diagonal, mul_pow, sq (sig ..), signs _ _ _]

theorem crude2 (h0 : o'.1 = 0) (h1 : p.1 = 0) (h3 : o.1 = 0) :
    letI F1 := diagonal (sig (2 * i + 1) (hxChi (2 * i + 1))) ⊗ₖ gate (vtx (2 * i + 1) _) (gam (2 * i) (hxDim i))
    letI F2 := gate (gam (2 * i + 1) _) fun t => vtx (2 * i) (hxDim i) t ⊗ₖ diagonal (sig (2 * i) (hxChi (2 * i)))
    Crude F1 F2 (o', p, o) (chanOff1 i) (chanOp1 i) (chanFrob1 i) ∧ (∀ x, x (o', p, o) = 0 → len ((F2 * F1) *ᵥ x) ≤ chanOff1 i * len x) ∧
      ∀ F, F = F1 ∨ F = F2 → ∀ x, len (F *ᵥ x) ≤ chanLeg i * √(len x ^ 2 + ∑ a with a.2.1 = p, x a ^ 2) := by
  have l := Side.odd hi
  --> l : Side (2 * i + 1) (hxDim i)
  have r := Side.even hi
  --> r : Side (2 * i) (hxDim i)
  have b1 := blk_iff.2 <| (blk_iff.1 (blk_flat r)).kron (r := sec3)
    (B := fun _ => diagonal (sig (2 * i + 1) (hxChi (2 * i + 1))) ⊗ₖ gate (vtx (2 * i + 1) _) (gam (2 * i) _)) (.refl _) sec1 (· % 4) (· / 4)
    (fun b a j => by simp only [sec3, sec2, sec1, Equiv.refl_apply]; omega) fun _ z b a => by
      --> x✝ : Unit;  z : Fin (hxChi (2 * i + 1)) × Fin (hxDim i) × Fin (hxChi (2 * i)) → ℝ
      --> b : Fin (hxChi (2 * i + 1));  a : Fin (hxDim i) × Fin (hxChi (2 * i))
      --> ⊢ (… *ᵥ z) ((Equiv.refl …) (b, a)) ^ 2 = (gate (vtx (zipOther (2 * i)) (hxDim i)) (gam (2 * i) (hxDim i)) *ᵥ fun a => z ((Equiv.refl …) (b, a))) a ^ 2
      rw [← one_mul ((_ *ᵥ _) a ^ 2), ← signs (2 * i + 1) _ b, ← sq, ← mul_pow]
      --> ⊢ … = (sig (2 * i + 1) (hxChi (2 * i + 1)) b * …) ^ 2
      simp [mulVec, dotProduct, Fintype.sum_prod_type, diagonal_apply, mul_sum, mul_assoc, zipOther]
  --> b1 : ∀ (j k : ℕ), Blk (kroneckerMap (fun x1 x2 => x1 * x2) (diagonal (sig (2 * i + 1) (hxChi (2 * i + 1)))) (gate (vtx (2 * i + 1) (hxDim i)) (gam (2 * i) (hxDim i)))) sec3 j k (if j / 4 = k / 4 then zipGate (2 * i) 1 (j % 4) (k % 4) else 0)
  have b2 := blk_iff.2 <| (blk_iff.1 (blk_flat l)).kron (r := sec3)
    (B := fun _ => gate (gam (2 * i + 1) _) fun t => vtx (2 * i) _ t ⊗ₖ diagonal (sig (2 * i) (hxChi (2 * i))))
    ⟨fun x : _ × _ × _ => (x.2.2, x.2.1, x.1), fun x => (x.2.2, x.2.1, x.1), fun _ => rfl, fun _ => rfl⟩
    sec1 (fun j => if j < 8 then 2 * (j / 2 % 2) + j / 4 else 4) (· % 2)
    (fun b a j => by simp only [sec3, sec2, sec1, Equiv.coe_fn_mk]; split; (interval_cases j <;> omega); omega) fun _ z b a => by
      --> x✝ : Unit;  z : Fin (hxChi (2 * i + 1)) × Fin (hxDim i) × Fin (hxChi (2 * i)) → ℝ
      --> b : Fin (hxChi (2 * i));  a : Fin (hxDim i) × Fin (hxChi (2 * i + 1))
      --> ⊢ (… *ᵥ z) ({ toFun := fun x => (x.2.2, x.2.1, x.1), invFun := fun x => (x.2.2, x.2.1, x.1), left_inv := ⋯, right_inv := ⋯ } (b, a)) ^ 2 = (gate (vtx (zipOther (2 * i + 1)) (hxDim i)) (gam (2 * i + 1) (hxDim i)) *ᵥ fun a => z ({ toFun := fun x => (x.2.2, x.2.1, x.1), invFun := fun x => (x.2.2, x.2.1, x.1), left_inv := ⋯, right_inv := ⋯ } (b, a))) a ^ 2
      rw [← one_mul ((_ *ᵥ _) a ^ 2), ← signs (2 * i) _ b, ← sq, ← mul_pow]
      --> ⊢ … = (sig (2 * i) (hxChi (2 * i)) b * …) ^ 2
      simp only [mulVec, dotProduct]
      --> ⊢ (∑ x, gate (gam (2 * i + 1) (hxDim i)) (fun t => …) … x * z x) ^ 2 = (sig (2 * i) (hxChi (2 * i)) b * ∑ x, gate … (gam (2 * i + 1) (hxDim i)) a x * z (… (b, x))) ^ 2
      conv_rhs => rw [Fintype.sum_prod_type_right]
      --> ⊢ … = (sig (2 * i) (hxChi (2 * i)) b * ∑ y, ∑ x, gate … (gam (2 * i + 1) (hxDim i)) a (x, y) * z (… (b, x, y))) ^ 2
      simp [Fintype.sum_prod_type, diagonal_apply, gate, Matrix.sum_apply, mul_sum, sum_mul, zipOther]
      --> ⊢ (∑ x, ∑ x_1, ∑ x_2, gmGet (2 * i + 1) ↑x_2 ↑a.2 ↑x * (hxV (2 * i) ↑x_2 ↑a.1 ↑x_1 * sig (2 * i) (hxChi (2 * i)) b) * z (x, x_1, b)) ^ 2 = (∑ x, ∑ x_1, ∑ i_1, sig (2 * i) (hxChi (2 * i)) b * (hxV (2 * i) ↑i_1 ↑a.1 ↑x_1 * gmGet (2 * i + 1) ↑i_1 ↑a.2 ↑x * z (x, x_1, b))) ^ 2
      congr! 4; /-> a✝² : x✝² ∈ univ;  a✝¹ : x✝¹ ∈ univ;  a✝ : x✝ ∈ univ  ⊢ gmGet (2 * i + 1) ↑x✝ ↑a.2 ↑x✝² * (hxV (2 * i) ↑x✝ ↑a.1 ↑x✝¹ * sig (2 * i) (hxChi (2 * i)) b) * z (x✝², x✝¹, b) = sig (2 * i) (hxChi (2 * i)) b * (hxV (2 * i) ↑x✝ ↑a.1 ↑x✝¹ * gmGet (2 * i + 1) ↑x✝ ↑a.2 ↑x✝² * z (x✝², x✝¹, b)) -/ ring
  --> b2 : ∀ (j k : ℕ), Blk (gate (gam (2 * i + 1) (hxDim i)) fun t => kroneckerMap (fun x1 x2 => x1 * x2) (vtx (2 * i) (hxDim i) t) (diagonal (sig (2 * i) (hxChi (2 * i))))) sec3 j k (if j % 2 = k % 2 then zipGate (2 * i + 1) 1 (if j < 8 then 2 * (j / 2 % 2) + j / 4 else 4) (if k < 8 then 2 * (k / 2 % 2) + k / 4 else 4) else 0)
  have s {e} (h : Side e (hxDim i)) : (∀ t, (gam e (hxDim i) t)ᵀ = gam e _ t) ∧ ∀ t, (vtx e (hxDim i) t)ᵀ = vtx e _ t :=
    ⟨(zipper_ok h).gam, (zipper_ok h).site⟩
  --> s : ∀ {e : ℕ}, Side e (hxDim i) → (∀ (t : Fin (hxDim i)), (gam e (hxDim i) t)ᵀ = gam e (hxDim i) t) ∧ ∀ (t : Fin (hxDim i)), (vtx e (hxDim i) t)ᵀ = vtx e (hxDim i) t
  have vac {z : _ → ℝ} (hz : z (o', p, o) = 0) (a) (ha : sec3 a < 1) : z a = 0 := by
    simp only [sec3, sec2, sec1] at ha
    --> ha : 4 * min (↑a.1) 1 + (2 * min (↑a.2.1) 1 + min (↑a.2.2) 1) < 1
    rwa [show a = (o', p, o) by ext <;> dsimp only <;> omega]
  refine ⟨⟨?_, ?_, opLe_norm (c := 1) sec3_lt b1 (le_max_left ..), opLe_norm (c := 2) sec3_lt b2 (le_max_right ..), le_max_of_le_left (Real.sqrt_nonneg _),
    fun z hz => (len_le_norm (c := 3) sec3_lt (blk_mul sec3_lt b1 b2) 1 (vac hz)).trans (mul_le_mul_of_nonneg_right (le_max_left ..) (len_nonneg z)), ?_⟩,
    fun z hz => (len_le_norm (c := 4) sec3_lt (blk_mul sec3_lt b2 b1) 1 (vac hz)).trans (mul_le_mul_of_nonneg_right (le_max_right ..) (len_nonneg z)), ?_⟩
  rotate_right
  · have e {m n} (a : Fin m × _ × Fin n) : a.2.1 = p ↔ sec3 a / 2 % 2 = 0 := by simp only [sec3, sec2, sec1]; /-> ⊢ a.2.1 = p ↔ (4 * min (↑a.1) 1 + (2 * min (↑a.2.1) 1 + min (↑a.2.2) 1)) / 2 % 2 = 0 -/ omega
    simp only [e]
    --> ⊢ ∀ (F : …), … → ∀ (x : …), len (F *ᵥ x) ≤ chanLeg i * √(len x ^ 2 + ∑ x_1 with sec3 x_1 / 2 % 2 = 0, x x_1 ^ 2)
    rintro F (rfl | rfl)
    --> ⊢ ∀ (x : …), len (kroneckerMap (fun x1 x2 => x1 * x2) (diagonal (sig (2 * i + 1) (hxChi (2 * i + 1)))) (gate (vtx (2 * i + 1) (hxDim i)) (gam (2 * i) (hxDim i))) *ᵥ x) ≤ …
    exacts [len_le_leg (c := 1) sec3_lt b1 (le_max_left ..), len_le_leg (c := 2) sec3_lt b2 (le_max_right ..)]
  --> ⊢ (kroneckerMap (fun x1 x2 => x1 * x2) (diagonal (sig (2 * i + 1) (hxChi (2 * i + 1)))) (gate (vtx (2 * i + 1) (hxDim i)) (gam (2 * i) (hxDim i))))ᵀ = kroneckerMap (fun x1 x2 => x1 * x2) (diagonal (sig (2 * i + 1) (hxChi (2 * i + 1)))) (gate (vtx (2 * i + 1) (hxDim i)) (gam (2 * i) (hxDim i)))
  iterate 2 simp [gate, transpose_sum, ← kroneckerMap_transpose, s l, s r]
  --> ⊢ frob (… * …) ≤ chanFrob1 i
  have := le_trans (a := 0) (by positivity) (Blk.frob_le r)
  --> this : 0 ≤ chanFrobGam (2 * i)
  grw [chanFrob1, frob_vtx l, frob_vtx r, ← Blk.frob_le l, ← Blk.frob_le r]
  --> ⊢ … ≤ √(((∑ s, ∑ a, ∑ b, vtx (2 * i + 1) (hxDim i) s a b ^ 2) * ∑ s, ∑ a, ∑ b, gam (2 * i) (hxDim i) s a b ^ 2) * ((∑ s, ∑ a, ∑ b, gam (2 * i + 1) (hxDim i) s a b ^ 2) * ∑ s, ∑ a, ∑ b, vtx (2 * i) (hxDim i) s a b ^ 2))
  exact frob_gates (signs _ _) (signs _ _) ..

end Chan

end

section -- Zip.Schur


/-! More majorants: columns of a gate, and Kronecker products. -/

namespace Zip
open Matrix Finset Cyl Hex Chan NL
open scoped Kronecker

variable {P U V W : Type*} [Fintype P] [Fintype U] [Fintype V] [Fintype W] {s : W → ℕ} {M M' : Matrix W W ℝ} {j k n : ℕ}
  {c c' : ℝ} {Q Q' : ℕ → ℕ → ℝ}

lemma Blk.of_psd {d : ℕ} {M : Matrix (Fin d × Fin d) _ ℝ} (h0 : 0 < d) (hk : k < 2) (hQ : ∀ a b : Fin d, Q a b = ∑ r with sec2 r = j, M r (⟨0, h0⟩, a) * M r (⟨0, h0⟩, b))
    (h : j < 4 → Numerics1.psd d fun a b => (if a = b then c ^ 2 else 0) - if Min.min a 1 = k ∧ Min.min b 1 = k then Q a b else 0) : Blk M sec2 j k |c| := by
  refine ⟨abs_nonneg _, fun u z => ?_⟩
  --> u z : Fin d × Fin d → ℝ  ⊢ cut sec2 u j ⬝ᵥ M *ᵥ cut sec2 z k ≤ |c| * slen sec2 u j * slen sec2 z k
  rw [cut_dot, mul_right_comm, mul_comm]
  --> ⊢ ∑ a with sec2 a = j, u a * (M *ᵥ cut sec2 z k) a ≤ slen sec2 u j * (|c| * slen sec2 z k)
  refine sum_mul_le_of_sq slen_nonneg (mul_nonneg (abs_nonneg _) slen_nonneg) slen_sq.ge ?_
  --> ⊢ ∑ x with sec2 x = j, (M *ᵥ cut sec2 z k) x ^ 2 ≤ (|c| * slen sec2 z k) ^ 2
  obtain hj | hj := le_or_gt 4 j
  --> hj : 4 ≤ j
  · rw [filter_false_of_mem fun r _ => ((sec2_lt r).trans_le hj).ne]; /-> ⊢ ∑ x ∈ ∅, (M *ᵥ cut sec2 z k) x ^ 2 ≤ (|c| * slen sec2 z k) ^ 2 -/ exact sq_nonneg _
  --> hj : j < 4
  obtain ⟨x, hx⟩ := Fin.val_injective.surjective_comp_right fun b => cut sec2 z k (⟨0, h0⟩, b)
  --> x : ℕ → ℝ;  hx : (fun g => g ∘ Fin.val) x = fun b => cut sec2 z k (⟨0, h0⟩, b)
  replace hx (b : Fin d) : x b = _ := congrFun hx b
  --> hx : ∀ (b : Fin d), x ↑b = cut sec2 z k (⟨0, h0⟩, b)
  have e (f : _ → ℝ) : ∑ r, f r * cut sec2 z k r = ∑ b, f (⟨0, h0⟩, b) * x b := by
    simp only [hx, Fintype.sum_prod_type]
    --> ⊢ ∑ x, ∑ y, f (x, y) * cut sec2 z k (x, y) = ∑ x, f (⟨0, h0⟩, x) * cut sec2 z k (⟨0, h0⟩, x)
    exact Fintype.sum_eq_single _ fun a _ => sum_eq_zero fun b _ => mul_eq_zero_of_right _ (if_neg (by grind [sec2, sec1]))
  have e' (a b : Fin d) (q) : x a * (if Min.min a.1 1 = k ∧ Min.min b.1 1 = k then q else 0) * x b = x a * q * x b := by
    simp +contextual [hx, cut, sec2, sec1]
  have := h hj x
  simp only [sum_range, mul_sub, sub_mul, e', sum_sub_distrib, sub_nonneg, hQ] at this
  --> this : ∑ x_1, ∑ x_2, (x ↑x_1 * ∑ r with sec2 r = j, M r (⟨0, h0⟩, x_1) * M r (⟨0, h0⟩, x_2)) * x ↑x_2 ≤ ∑ i, ∑ i_1, (x ↑i * if ↑i = ↑i_1 then c ^ 2 else 0) * x ↑i_1
  simp only [mul_pow, sq_abs, ← len_cut, len_sq, sq (cut ..), mulVec, dotProduct, e, sq (∑ _, _), sum_mul_sum]
  --> ⊢ ∑ x_1 with sec2 x_1 = j, ∑ i, ∑ j, M x_1 (⟨0, h0⟩, i) * x ↑i * (M x_1 (⟨0, h0⟩, j) * x ↑j) ≤ c ^ 2 * ∑ b, cut sec2 z k (⟨0, h0⟩, b) * x ↑b
  convert this using 1
  --> ⊢ … = ∑ x_1, ∑ x_2, (x ↑x_1 * ∑ r with sec2 r = j, M r (⟨0, h0⟩, x_1) * M r (⟨0, h0⟩, x_2)) * x ↑x_2
  · rw [sum_comm_cycle, sum_comm_cycle]
    --> ⊢ ∑ z, ∑ x_1, ∑ y with sec2 y = j, M y (⟨0, h0⟩, z) * x ↑z * (M y (⟨0, h0⟩, x_1) * x ↑x_1) = …
    simp only [mul_sum, sum_mul]
    --> ⊢ … = ∑ x_1, ∑ x_2, ∑ i with sec2 i = j, x ↑x_1 * (M i (⟨0, h0⟩, x_1) * M i (⟨0, h0⟩, x_2)) * x ↑x_2
    ac_rfl
  --> ⊢ c ^ 2 * ∑ b, cut sec2 z k (⟨0, h0⟩, b) * x ↑b = ∑ i, ∑ i_1, (x ↑i * if ↑i = ↑i_1 then c ^ 2 else 0) * x ↑i_1
  · simp [← hx, Fin.val_inj, mul_sum, mul_left_comm, mul_assoc]

lemma Blk.swap {X Y : Ten P V V} {s : V × V → ℕ} {j' k'} (h : Blk (gate Y X) s j' k' c) (hj : ∀ a, s a.swap = j' ↔ s a = j) (hk : ∀ a, s a.swap = k' ↔ s a = k) :
    Blk (gate X Y) s j k c := by
  refine ⟨h.1, fun u z => ?_⟩
  --> u z : V × V → ℝ  ⊢ cut s u j ⬝ᵥ gate X Y *ᵥ cut s z k ≤ c * slen s u j * slen s z k
  have e {j j'} (h : ∀ a, s a.swap = j' ↔ s a = j) (u) : cut s u j = cut s (u ∘ Prod.swap) j' ∘ Equiv.prodComm V V := by ext; /-> x✝ : V × V  ⊢ cut s u j x✝ = (cut s (u ∘ Prod.swap) j' ∘ ⇑(Equiv.prodComm V V)) x✝ -/ simp [cut, h]
  have : gate X Y = (gate Y X).submatrix (Equiv.prodComm V V) (Equiv.prodComm V V) := by ext; /-> i✝ j✝ : V × V  ⊢ gate X Y i✝ j✝ = (gate Y X).submatrix (⇑(Equiv.prodComm V V)) (⇑(Equiv.prodComm V V)) i✝ j✝ -/ simp [gate, Matrix.sum_apply, mul_comm]
  have l (x : V × V → ℝ) : len (x ∘ Equiv.prodComm V V) = len x := congrArg Real.sqrt (Equiv.sum_comp _ (x · ^ 2))
  rw [← len_cut, ← len_cut, e hj, e hk, l, l, len_cut, len_cut, this, submatrix_mulVec_equiv, comp_equiv_dotProduct_comp_equiv]
  --> ⊢ cut s (u ∘ Prod.swap) j' ⬝ᵥ gate Y X *ᵥ (cut s (z ∘ Prod.swap) k' ∘ ⇑(Equiv.prodComm V V)) ∘ ⇑(Equiv.prodComm V V).symm ≤ c * slen s (u ∘ Prod.swap) j' * slen s (z ∘ Prod.swap) k'
  exact h.le ..

lemma Blk.add_frob (h : Blk M s j k c) (h' : frob M' ≤ c') : Blk (M + M') s j k (c + c') := by
  have o := OpLe.of_frob h'
  --> o : OpLe M' c'
  refine ⟨add_nonneg h.1 o.1, fun u z => ?_⟩
  --> u z : W → ℝ  ⊢ cut s u j ⬝ᵥ (M + M') *ᵥ cut s z k ≤ (c + c') * slen s u j * slen s z k
  grw [add_mulVec, dotProduct_add, h.le, le_of_abs_le (abs_dot_le _ _), len_mul_le len_cut.le (o.apply len_cut.le)]
  --> ⊢ c * slen s u j * slen s z k + slen s u j * (c' * slen s z k) ≤ (c + c') * slen s u j * slen s z k
  linarith

lemma Blk.kron [DecidableEq V] [DecidableEq W] {A : Matrix V V ℝ} {s' : V → ℕ} (h' : ∀ j k, Blk A s' j k (Q' j k))
    (h : ∀ j k, Blk M s j k (Q j k)) (e : U ≃ V × W) {r : U → ℕ} (hn : ∀ a, r a < n) (f g : ℕ → ℕ)
    (hr : ∀ a b j, r (e.symm (a, b)) = j ↔ s' a = f j ∧ s b = g j) : ∀ j k, Blk ((A ⊗ₖ M).submatrix e e) r j k
      (∑ l ∈ range n, (if g j = g l then Q' (f j) (f l) else 0) * if f l = f k then Q (g l) (g k) else 0) := by
  rw [← mul_one A, ← one_mul M, mul_kronecker_mul, ← submatrix_mul_equiv (e₂ := e)]
  --> ⊢ ∀ (j k : ℕ), Blk ((kroneckerMap (fun x1 x2 => x1 * x2) A 1).submatrix ⇑e ⇑e * (kroneckerMap (fun x1 x2 => x1 * x2) 1 M).submatrix ⇑e ⇑e) r j k …
  refine blk_mul hn (blk_iff.2 ((blk_iff.1 h').kron (.trans (.prodComm ..) e.symm) s f g (by simp [hr, and_comm]) ?_))
    (blk_iff.2 ((blk_iff.1 h).kron e.symm s' g f hr ?_))
  --> ⊢ ∀ (t : Unit) (z : U → ℝ) (b : W) (a : V), (… *ᵥ z) (((Equiv.prodComm W V).trans e.symm) (b, a)) ^ 2 = (A *ᵥ fun a => z (((Equiv.prodComm W V).trans e.symm) (b, a))) a ^ 2
  all_goals simp [mulVec, dotProduct, ← e.symm.sum_comp, Fintype.sum_prod_type, one_apply]

lemma Blk.len_le (hs : ∀ a, s a < n) (h : ∀ j k, Blk M s j k (Q j k)) {k0 : ℕ}
    (H : SqLe (range n) (range n) (fun j k => if k0 ≤ k then Q j k else 0) c) {z : W → ℝ} (hz : ∀ a, s a < k0 → z a = 0) :
    len (M *ᵥ z) ≤ √c * len z := by
  rw [len, len, ← Real.sqrt_mul H.1]
  --> ⊢ √(∑ i, (M *ᵥ z) i ^ 2) ≤ √(c * ∑ i, z i ^ 2)
  refine Real.sqrt_le_sqrt ?_
  --> ⊢ ∑ i, (M *ᵥ z) i ^ 2 ≤ c * ∑ i, z i ^ 2
  simp only [← sum_sectors hs, ← slen_sq]
  --> ⊢ ∑ x ∈ range n, slen s (M *ᵥ z) x ^ 2 ≤ c * ∑ x ∈ range n, slen s z x ^ 2
  refine (sum_le_sum fun j _ => (Blk.full hs h).trans_eq ?_).trans (H.2 _)
  --> j : ℕ;  x✝ : j ∈ range n
  --> ⊢ (∑ l ∈ range n, Q j l * slen s z l) ^ 2 = (∑ b ∈ range n, (if k0 ≤ b then Q j b else 0) * slen s z b) ^ 2
  congr! 2 with k
  --> k : ℕ;  a✝ : k ∈ range n  ⊢ Q j k * slen s z k = (if k0 ≤ k then Q j k else 0) * slen s z k
  split
  --> h✝ : k0 ≤ k  ⊢ Q j k * slen s z k = Q j k * slen s z k
  · rfl
  --> h✝ : ¬k0 ≤ k  ⊢ Q j k * slen s z k = 0 * slen s z k
  · rw [slen, sum_eq_zero fun a ha => by simp [hz a (by grind)]]; /-> ⊢ Q j k * √0 = 0 * √0 -/ simp

omit [Fintype V] [Fintype W] in
lemma gate_sym {X : Ten P V V} {Y : Ten P W W} (hX : Hex.Sym X) (hY : Hex.Sym Y) : (gate X Y)ᵀ = gate X Y := by
  ext a b
  --> a b : V × W  ⊢ (gate X Y)ᵀ a b = gate X Y a b
  simp [gate, Matrix.sum_apply, hX _ a.1, hY _ a.2]

end Zip

end

section -- Flow.State



/-! A series `z` is kept as `g ⋆ φ + k`, where `g` doesn't end with the vacuum.  Round the ring `g ⋆ φ` is `y ⋆ φ + h`, where `y` doesn't begin with it either. -/

namespace Flow
open Matrix Finset Hex Cyl Zip Chan

section
variable {P α β γ : Type*} [Fintype P] {S : Finset α} {m n l : ℕ} {g h : α → List P → ℝ} {f : List P → ℝ} {a b : ℝ}

def V (S : Finset α) (m : ℕ) (g : α → List P → ℝ) (c : ℝ) : Prop := 0 ≤ c ∧ ∑ x ∈ S, nrm m (g x) ^ 2 ≤ c ^ 2

lemma V.mono (H : V S m g a) (e : a ≤ b) : V S m g b := ⟨H.1.trans e, H.2.trans (pow_le_pow_left₀ H.1 e 2)⟩

lemma V.scale (H : V S n g a) (b0 : 0 ≤ b) (e : ∀ x, nrm m (h x) ≤ b * nrm n (g x)) : V S m h (b * a) :=
  ⟨mul_nonneg b0 H.1, by grw [mul_pow, ← H.2, mul_sum]; /-> ⊢ ∑ x ∈ S, nrm m (h x) ^ 2 ≤ ∑ i ∈ S, b ^ 2 * nrm n (g i) ^ 2 -/ exact sum_le_sum fun x _ => mul_pow b .. ▸ pow_le_pow_left₀ nrm_nonneg (e x) 2⟩

lemma V.congr (H : V S m g a) (e : ∀ x w, w.length = m → |h x w| ≤ |g x w|) : V S m h a :=
  one_mul a ▸ H.scale zero_le_one fun x => (nrm_mono (e x)).trans (one_mul _).ge

lemma V.sum {T : Finset β} {g : β → α → List P → ℝ} {c : β → ℝ} (H : ∀ k ∈ T, V S m (g k) (c k)) : V S m (fun x w => ∑ k ∈ T, g k x w) (∑ k ∈ T, c k) := by
  simp only [V, nrm_sq, ← sum_product', ← sum_attach T] at H ⊢
  --> H : ∀ k ∈ T, 0 ≤ c k ∧ ∑ x ∈ S ×ˢ words m, g k x.1 x.2 ^ 2 ≤ c k ^ 2
  --> ⊢ 0 ≤ ∑ x ∈ T.attach, c ↑x ∧ ∑ x ∈ S ×ˢ words m, (∑ x_1 ∈ T.attach, g (↑x_1) x.1 x.2) ^ 2 ≤ (∑ x ∈ T.attach, c ↑x) ^ 2
  exact ⟨sum_nonneg fun k _ => (H k k.2).1, sum_sum_sq_le (fun k => (H _ k.2).1) fun k => (H _ k.2).2⟩

lemma V.add (H : V S m g a) (H' : V S m h b) : V S m (fun x => g x + h x) (a + b) := by
  simpa [Pi.add_def] using V.sum (T := univ) (g := ![g, h]) (c := ![a, b]) fun | 0, _ => H | 1, _ => H'

lemma V.sub (H : V S m g a) (H' : V S m h b) : V S m (fun x => g x - h x) (a + b) := H.add (H'.congr fun _ _ _ => (abs_neg _).le)

lemma V.smul (H : V S m g a) (b0 : 0 ≤ b) : V S m (fun x => b • g x) (b * a) := H.scale b0 fun _ => nrm_smul.trans_le (by rw [abs_of_nonneg b0])

lemma V.zero (e : ∀ x ∈ S, ∀ w, w.length = m → g x w = 0) : V S m g 0 := ⟨le_rfl, (sum_eq_zero fun x h => by rw [nrm_congr (e x h)]; simp [nrm]).trans_le (sq_nonneg _)⟩

lemma V.conv {a b : ℕ → ℝ} (hf : ∀ n, nrm n f ≤ a n) (H : ∀ n ≤ m, V S n g (b n)) : V S m (f ⋆ g ·) (∑ n ∈ range (m + 1), a n * b (m - n)) :=
  (V.sum fun n hn => (H _ (m.sub_le n)).scale (nrm_nonneg.trans (hf n)) fun _ => nrm_mul (hf n) le_rfl (by grind)).congr fun _ _ e => e ▸ le_rfl

lemma V.outer (hf : nrm m f ≤ a) (H : V S 0 g b) : V S m (fun x => g x [] • f) (a * b) :=
  H.scale (nrm_nonneg.trans hf) fun x => (nrm_congr fun w e => by simp [← e, mul_comm]).trans_le (nrm_mul hf le_rfl rfl)

lemma V.pre {G : α → P → List P → ℝ} {T : Finset P} (H : V (T ×ˢ S) m (fun x => G x.2 x.1) a) (e : ∀ x t w, w.length = m → (t ∈ T → g x (t :: w) = G x t w) ∧ (t ∉ T → g x (t :: w) = 0)) :
    V S (m + 1) g a := by
  refine ⟨H.1, le_of_eq_of_le ?_ H.2⟩
  --> ⊢ ∑ x ∈ S, nrm (m + 1) (g x) ^ 2 = ∑ x ∈ T ×ˢ S, nrm m ((fun x => G x.2 x.1) x) ^ 2
  simp only [nrm_sq, sum_words_succ, sum_product_right, sum_comm (s := T)]
  --> ⊢ ∑ x ∈ S, ∑ w ∈ words m, ∑ t, g x (t :: w) ^ 2 = ∑ x ∈ S, ∑ y ∈ words m, ∑ x_1 ∈ T, G x x_1 y ^ 2
  congr! 2 with x _ w hw
  --> x : α;  a✝ : x ∈ S;  w : List P;  hw : w ∈ words m
  --> ⊢ ∑ t, g x (t :: w) ^ 2 = ∑ x_1 ∈ T, G x x_1 w ^ 2
  classical exact (sum_subset_zero_on_sdiff (subset_univ _) (by simp_all) (by simp_all)).symm

lemma nrm_unit : nrm m (unit : List P → ℝ) ≤ if m = 0 then 1 else 0 := by cases m <;> simp [nrm, sum_words_succ]

def Good (p : P) (g : List P → ℝ) : Prop := ∀ w, w = [] ∨ w.head? = some p ∨ w.getLast? = some p → g w = 0

omit [Fintype P] in
lemma Good.conv {p : P} {g} (H : Good p f) (hg : ∀ w : List P, w.getLast? = some p → g w = 0) : Good p (f ⋆ g) := fun w h =>
  sum_eq_zero fun n _ => by
    --> ⊢ f (List.take n w) * g (List.drop n w) = 0
    rw [← w.take_append_drop n] at h
    --> h : List.take n w ++ List.drop n w = [] ∨ (List.take n w ++ List.drop n w).head? = some p ∨ (List.take n w ++ List.drop n w).getLast? = some p
    generalize w.take n = a, w.drop n = b at h ⊢
    --> a b : List P;  h : a ++ b = [] ∨ (a ++ b).head? = some p ∨ (a ++ b).getLast? = some p
    --> ⊢ f a * g b = 0
    have := H a; have := hg b
    --> this✝ : a = [] ∨ a.head? = some p ∨ a.getLast? = some p → f a = 0
    --> this : b.getLast? = some p → g b = 0
    cases a <;> cases b <;> grind

variable [Fintype α] [Fintype β] [Fintype γ] {s : α → ℕ} {s' : β → ℕ} {A B : Matrix α β ℝ} {Q Q' : ℕ → ℕ → ℝ}

structure Mat (A : Matrix α β ℝ) (s : α → ℕ) (m : ℕ) (s' : β → ℕ) (n : ℕ) (Q : ℕ → ℕ → ℝ) : Prop where
  nonneg : ∀ j k, 0 ≤ Q j k
  le : ∀ z, ∀ j < m, slen s (A *ᵥ z) j ≤ ∑ k ∈ range n, Q j k * slen s' z k

lemma Mat.of_sq (h0 : ∀ j k, 0 ≤ Q j k) (h : ∀ z j, j < m → slen s (A *ᵥ z) j ^ 2 ≤ (∑ k ∈ range n, Q j k * slen s' z k) ^ 2) : Mat A s m s' n Q :=
  ⟨h0, fun z j hj => le_of_sq_le_sq (h z j hj) (sum_nonneg fun _ _ => mul_nonneg (h0 ..) slen_nonneg)⟩

lemma Mat.add (h : Mat A s m s' n Q) (h' : Mat B s m s' n Q') : Mat (A + B) s m s' n (Q + Q') :=
  ⟨fun _ _ => add_nonneg (h.1 ..) (h'.1 ..), fun z j hj => (slen_lin (h.2 z j hj) (h'.2 z j hj) 1 le_rfl (by simp [add_mulVec])).trans (by simp [add_mul, sum_add_distrib])⟩

lemma Mat.mul {B : Matrix β γ ℝ} {r} (h : Mat A s m s' n Q) (h' : Mat B s' n r l Q') : Mat (A * B) s m r l fun j k => ∑ i ∈ range n, Q j i * Q' i k := by
  refine ⟨fun _ _ => sum_nonneg fun _ _ => mul_nonneg (h.1 ..) (h'.1 ..), fun z j hj => ?_⟩
  --> z : γ → ℝ;  j : ℕ;  hj : j < m
  --> ⊢ slen s ((A * B) *ᵥ z) j ≤ ∑ k ∈ range l, (∑ i ∈ range n, Q j i * Q' i k) * slen r z k
  grw [← mulVec_mulVec, h.2 _ j hj, sum_le_sum fun k hk => mul_le_mul_of_nonneg_left (h'.2 z k (mem_range.1 hk)) (h.1 j k)]
  --> ⊢ ∑ i ∈ range n, Q j i * ∑ k ∈ range l, Q' i k * slen r z k ≤ …
  simp only [mul_sum, sum_mul, mul_assoc, sum_comm.le]

lemma Mat.min (hs : ∀ b, s' b < n) (h : Mat A s m s' n Q) (h' : Mat A s m s' n Q') : Mat A s m s' n fun j k => min (Q j k) (Q' j k) := by
  have pos (j k) := le_min (h.1 j k) (h'.1 j k)
  --> pos : ∀ (j k : ℕ), 0 ≤ Min.min (Q j k) (Q' j k)
  refine .of_sq pos fun z j hj => ?_
  --> z : β → ℝ;  j : ℕ;  hj : j < m
  --> ⊢ slen s (A *ᵥ z) j ^ 2 ≤ (∑ k ∈ range n, Min.min (Q j k) (Q' j k) * slen s' z k) ^ 2
  have {Q} (h : Mat A s m s' n Q) (k) : ∑ a with s a = j, (A *ᵥ cut s' z k) a ^ 2 ≤ (Q j k * slen s' z k) ^ 2 := by
    refine slen_sq.ge.trans (pow_le_pow_left₀ slen_nonneg ((h.2 _ j hj).trans_eq ((sum_eq_single k ?_ fun hk => by
      --> hk : k ∉ range n  ⊢ Q j k * slen s' (cut s' z k) k = 0
      simp [slen, show ∀ b, s' b ≠ k by grind]).trans ?_)) 2) <;> simp +contextual [slen, cut, sum_filter]
  refine le_of_eq_of_le ?_ (sum_sum_sq_le (fun _ => mul_nonneg (pos ..) slen_nonneg) fun k => min_rec' (_ ≤ (· * _) · ^ 2) (this h k) (this h' k))
  --> ⊢ slen s (A *ᵥ z) j ^ 2 = ∑ x with s x = j, (∑ k ∈ range n, (A *ᵥ cut s' z k) x) ^ 2
  simp only [slen_sq, ← Finset.sum_apply, ← mulVec_sum, show ∑ k ∈ range n, cut s' z k = z by ext; /-> x✝ : β  ⊢ (∑ k ∈ range n, cut s' z k) x✝ = z x✝ -/ simp [cut, hs]]

lemma Mat.sum_le (hs : ∀ a, s a < m) (hs' : ∀ b, s' b < n) (h : Mat A s m s' n Q) (z) : ∑ a, (A *ᵥ z) a ^ 2 ≤ (∑ j ∈ range m, ∑ k ∈ range n, Q j k ^ 2) * ∑ b, z b ^ 2 := by
  simp only [← sum_sectors hs, ← sum_sectors hs', ← slen_sq]
  --> ⊢ ∑ x ∈ range m, slen s (A *ᵥ z) x ^ 2 ≤ … * ∑ x ∈ range n, slen s' z x ^ 2
  grw [sum_le_sum fun j hj => (pow_le_pow_left₀ slen_nonneg (h.2 z j (mem_range.1 hj)) 2).trans (sum_mul_sq_le_sq_mul_sq ..), ← sum_mul]

lemma V.map {g : β → List P → ℝ} {c : ℕ → ℝ} (h : Mat A s l s' n Q) (H : ∀ k < n, V {b | s' b = k} m g (c k)) {j} (hj : j < l) :
    V {a | s a = j} m (fun a => ∑ b, A a b • g b) (∑ k ∈ range n, Q j k * c k) := by
  have (k) (hk : k ∈ range n) : V {()} m (fun _ w => slen s' (g · w) k) (c k) := by simpa [V, nrm_sq, slen_sq, sum_comm (s := words m)] using H k (mem_range.1 hk)
  --> this : ∀ k ∈ range n, V {()} m (fun x w => slen s' (fun x => g x w) k) (c k)
  simpa [V, nrm_sq, slen_sq, sum_comm (s := words m), mulVec, dotProduct] using
    (V.sum fun k hk => (this k hk).smul (h.1 j k)).congr fun _ w _ => abs_le_abs_of_nonneg slen_nonneg (h.2 _ j hj)

end

variable {d n : ℕ} [NeZero d] {α β : Type*} [Fintype α] [Fintype β]

def vac : List (Fin d) → ℝ := pre 0 fun t => (if t = 0 then (1 : ℝ) else 0) • unit

structure Env (d : ℕ) [NeZero d] where
  (μ : ℝ) (f φ : List (Fin d) → ℝ) (F : ℕ → ℝ) (Ψ : (List (Fin d) → ℝ) →ₗ[ℝ] ℝ)
  pos : 0 < μ
  good : Good 0 f
  le : ∀ n, nrm n f ≤ F n
  inv : (unit - μ • vac - f) ⋆ φ = unit
  one : Ψ unit = 0
  comm : ∀ f g, Ψ (f ⋆ g) = Ψ (g ⋆ f)

def Env.rel (E : Env d) : Submodule ℝ (ℕ → List (Fin d) → ℝ) where
  carrier := {X | (∀ w, w.getLast? = some 0 → X 0 w = 0) ∧ Good 0 (X 2) ∧ E.Ψ (X 0 ⋆ E.φ) = E.Ψ (X 2 ⋆ E.φ) + E.Ψ (X 3)}
  zero_mem' := by simp [Good]
  add_mem' := by simp +contextual [Good, add_conv, add_add_add_comm]
  smul_mem' := by simp +contextual [Good, smul_conv, mul_add]

noncomputable def Env.next (E : Env d) (X : Fin d → ℕ → List (Fin d) → ℝ) (c : ℕ) : List (Fin d) → ℝ :=
  (if c = 3 then 0 else pre 0 (X · (c % 2)) - if c = 0 then X 0 0 [] • vac else if c = 2 then vac ⋆ X 0 0 else 0) +
    E.μ⁻¹ • if c < 2 then X 0 0 [] • (unit - if c = 0 then E.f else 2 • unit) else X 0 c - if c = 2 then E.f ⋆ X 0 0 else X 0 0

lemma Env.next_mem (E : Env d) {X} (h : ∀ t, X t ∈ E.rel) : E.next X ∈ E.rel := by
  refine ⟨fun w hw => ?_, fun w hw => ?_, ?_⟩
  --> w : List (Fin d);  hw : w.getLast? = some 0  ⊢ E.next X 0 w = 0
  · have := E.good w (by simp [hw])
    --> this : E.f w = 0
    rcases w with _ | ⟨t, _ | _⟩ <;> simp_all [next, vac, ite_apply, (h _).1]
  --> w : List (Fin d);  hw : w = [] ∨ w.head? = some 0 ∨ w.getLast? = some 0  ⊢ E.next X 2 w = 0
  · have := E.good.conv (h 0).1 w hw
    --> this : (E.f ⋆ X 0 0) w = 0
    have := (h 0).2.1 w hw
    --> this : X 0 2 w = 0
    rcases w with _ | ⟨t, w⟩
    --> hw : [] = [] ∨ [].head? = some 0 ∨ [].getLast? = some 0;  this✝ : (E.f ⋆ X 0 0) [] = 0
    --> this : X 0 2 [] = 0  ⊢ E.next X 2 [] = 0
    · simp_all [next, vac, -mul_eq_zero]
    --> t : Fin d;  hw : t :: w = [] ∨ (t :: w).head? = some 0 ∨ (t :: w).getLast? = some 0
    --> this✝ : (E.f ⋆ X 0 0) (t :: w) = 0;  this : X 0 2 (t :: w) = 0  ⊢ E.next X 2 (t :: w) = 0
    by_cases t = 0 <;> cases w <;> simp_all [next, vac, pre_conv₀, smul_conv, -ite_smul, (h _).1]
  --> ⊢ E.Ψ (E.next X 0 ⋆ E.φ) = E.Ψ (E.next X 2 ⋆ E.φ) + E.Ψ (E.next X 3)
  have a := congrArg E.Ψ E.inv
  --> a : E.Ψ ((unit - E.μ • vac - E.f) ⋆ E.φ) = E.Ψ unit
  have b := E.comm (unit - E.μ • vac - E.f) (X 0 0 ⋆ E.φ)
  --> b : E.Ψ ((unit - E.μ • vac - E.f) ⋆ (X 0 0 ⋆ E.φ)) = E.Ψ (X 0 0 ⋆ E.φ ⋆ (unit - E.μ • vac - E.f))
  rw [conv_assoc, inv_comm (by simp [vac, E.good []]) E.inv] at b
  --> b : E.Ψ ((unit - E.μ • vac - E.f) ⋆ (X 0 0 ⋆ E.φ)) = E.Ψ (X 0 0 ⋆ unit)
  simp [next, add_conv, sub_conv, smul_conv, conv_assoc, E.one] at a b ⊢
  --> a : E.Ψ E.φ - E.μ * E.Ψ (vac ⋆ E.φ) - E.Ψ (E.f ⋆ E.φ) = 0
  --> b : E.Ψ (X 0 0 ⋆ E.φ) - E.μ * E.Ψ (vac ⋆ (X 0 0 ⋆ E.φ)) - E.Ψ (E.f ⋆ (X 0 0 ⋆ E.φ)) = E.Ψ (X 0 0)
  --> ⊢ E.Ψ ((pre 0 fun x => X x 0) ⋆ E.φ) - X 0 0 [] * E.Ψ (vac ⋆ E.φ) + E.μ⁻¹ * (X 0 0 [] * (E.Ψ E.φ - E.Ψ (E.f ⋆ E.φ))) = E.Ψ ((pre 0 fun x => X x 0) ⋆ E.φ) - E.Ψ (vac ⋆ (X 0 0 ⋆ E.φ)) + E.μ⁻¹ * (E.Ψ (X 0 2 ⋆ E.φ) - E.Ψ (E.f ⋆ (X 0 0 ⋆ E.φ))) + E.μ⁻¹ * (E.Ψ (X 0 3) - E.Ψ (X 0 0))
  have := (h 0).2.2
  --> this : E.Ψ (X 0 0 ⋆ E.φ) = E.Ψ (X 0 2 ⋆ E.φ) + E.Ψ (X 0 3)
  have := E.pos.ne'
  --> this : E.μ ≠ 0
  grind

noncomputable def Env.step (E : Env d) (N : ℕ → ℕ → ℕ → ℝ) (c m a : ℕ) : ℝ :=
  (if m = 0 ∨ c = 3 then 0 else if c = 2 ∨ c = 0 ∧ m = 1 then N 0 (m - 1) (4 + a) else √(N c (m - 1) a ^ 2 + N c (m - 1) (4 + a) ^ 2)) +
    (if c < 2 then ((if m = 0 then 1 else 0) + if c = 0 then E.F m else 0) * N 0 0 a else N c m a + if c = 2 then ∑ l ∈ range (m + 1), E.F l * N 0 (m - l) a else N 0 m a) / E.μ

def St (E : Env d) (s : α → ℕ) (n : ℕ) (T : ℕ → ℕ → ℕ → ℝ) (j : ℕ) (z : List (Fin d) → α → ℝ) : Prop :=
  ∃ X : α → _, (∀ a, X a ∈ E.rel) ∧ (∀ w a, w.length < j → z w a = (X a 0 ⋆ E.φ + X a 1) w) ∧ ∀ c < 4, ∀ m < 64, ∀ k < n, V {a | s a = k} m (X · c) (T c m k)

variable {E : Env d} {s : α → ℕ} {T T' : ℕ → ℕ → ℕ → ℝ} {j : ℕ} {z z' : List (Fin d) → α → ℝ} {κ : ℝ}

lemma St.zero (e : ∀ w, w.length < j → z w = 0) : St E s n 0 j z := ⟨0, by simp, by simp +contextual [e], fun _ _ _ _ _ _ => .zero (by simp)⟩

lemma St.mono (h : St E s n T j z) (H : ∀ c < 4, ∀ m < 64, ∀ k < n, T c m k ≤ T' c m k) : St E s n T' j z :=
  h.imp fun _ h => ⟨h.1, h.2.1, fun c a m b k e => (h.2.2 c a m b k e).mono (H c a m b k e)⟩

lemma St.congr {i} (h : St E s n T j z) (l : i ≤ j) (e : ∀ w a, z' w a = z w a) : St E s n T i z' :=
  h.imp fun _ h => ⟨h.1, fun w a b => (e w a).trans (h.2.1 w a (b.trans_le l)), h.2.2⟩

lemma St.add : St E s n T j z → St E s n T' j z' → St E s n (T + T') j (z + z') := fun ⟨X, h⟩ ⟨Y, h'⟩ =>
  ⟨X + Y, fun a => add_mem (h.1 a) (h'.1 a), by simp +contextual [h.2.1, h'.2.1, add_conv, add_add_add_comm], fun c a m b k e => (h.2.2 c a m b k e).add (h'.2.2 c a m b k e)⟩

lemma St.map {A : Matrix β α ℝ} {s' l Q} (H : Mat A s' l s n Q) (h : St E s n T j z) : St E s' l (fun c m a => ∑ k ∈ range n, Q a k * T c m k) j (A *ᵥ z ·) := by
  obtain ⟨X, a, b, h⟩ := h
  --> X : α → ℕ → List (Fin d) → ℝ;  a : ∀ (a : α), X a ∈ E.rel
  --> b : ∀ (w : List (Fin d)) (a : α), w.length < j → z w a = (X a 0 ⋆ E.φ + X a 1) w
  --> h : ∀ c < 4, ∀ m < 64, ∀ k < n, V {a | s a = k} m (fun x => X x c) (T c m k)
  refine ⟨fun b => ∑ a, A b a • X a, fun _ => sum_mem fun _ _ => E.rel.smul_mem _ (a _), fun w _ e => ?_, fun c a m b k e => by simpa using V.map H (h c a m b) e⟩
  --> w : List (Fin d);  x✝ : β;  e : w.length < j
  --> ⊢ (fun x => A *ᵥ z x) w x✝ = ((fun b => ∑ a, A b a • X a) x✝ 0 ⋆ E.φ + (fun b => ∑ a, A b a • X a) x✝ 1) w
  simp [mulVec, dotProduct, b w _ e, conv, mul_add, sum_add_distrib, mul_sum, sum_mul, mul_assoc, sum_comm (γ := ℕ)]

lemma St.cons {z : List (Fin d) → Fin d × Fin d × Fin n → ℝ} (k0 : 0 ≤ κ) (h : St E sec3 8 (κ • T) j z) : St E sec2 4 (κ • E.step T) (j + 1) (pre 0 fun t w a => z w (t, a)) := by
  obtain ⟨X, a, b, h⟩ := h
  --> X : Fin d × Fin d × Fin n → ℕ → List (Fin d) → ℝ;  a : ∀ (a : Fin d × Fin d × Fin n), X a ∈ E.rel
  --> b : ∀ (w : List (Fin d)) (a : Fin d × Fin d × Fin n), w.length < j → z w a = (X a 0 ⋆ E.φ + X a 1) w
  --> h : ∀ c < 4, ∀ m < 64, ∀ k < 8, V {a | sec3 a = k} m (fun x => X x c) ((κ • T) c m k)
  refine ⟨fun a => E.next fun t => X (t, a), fun _ => E.next_mem fun _ => a _, fun w x e => ?_, fun c hc m hm k hk => ?_⟩
  --> w : List (Fin d);  x : Fin d × Fin n;  e : w.length < j + 1
  --> ⊢ pre 0 (fun t w a => z w (t, a)) w x = ((fun a => E.next fun t => X (t, a)) x 0 ⋆ E.φ + (fun a => E.next fun t => X (t, a)) x 1) w
  · have i := congrFun E.inv w
    --> i : ((unit - E.μ • vac - E.f) ⋆ E.φ) w = unit w
    have := E.pos.ne'
    --> this : E.μ ≠ 0
    rcases w with _ | ⟨t, w⟩
    on_goal 2 => have := b w (t, x) (by simpa using e)
    --> e : [].length < j + 1;  i : ((unit - E.μ • vac - E.f) ⋆ E.φ) [] = unit []
    --> ⊢ pre 0 (fun t w a => z w (t, a)) [] x = … []
    all_goals simp [Env.next, add_conv, sub_conv, smul_conv, pre_conv₀, -conv_nil] at i this ⊢; grind
  --> c : ℕ;  hc : c < 4;  m : ℕ;  hm : m < 64;  k : ℕ;  hk : k < 4
  --> ⊢ V {a | sec2 a = k} m (fun x => (fun a => E.next fun t => X (t, a)) x c) ((κ • E.step T) c m k)
  replace h (c) (hc : c < 4) (m) (hm : m < 64) : V ({0} ×ˢ ({a | sec2 a = k} : Finset _)) m (X · c) (κ * T c m k) ∧ V ({0}ᶜ ×ˢ ({a | sec2 a = k} : Finset _)) m (X · c) (κ * T c m (4 + k)) := by
    constructor <;> [convert! h c hc m hm k (by omega); convert! h c hc m hm (4 + k) (by omega)]
    --> ⊢ {0} ×ˢ {a | sec2 a = k} = {a | sec3 a = k}
    all_goals ext a; have := sec2_lt a.2; simp only [mem_product, mem_compl, mem_singleton, mem_filter_univ]; simp only [sec3, sec1, ← Fin.val_eq_zero_iff]; omega
  --> h : ∀ c < 4, ∀ m < 64, V ({0} ×ˢ {a | sec2 a = k}) m (fun x => X x c) (κ * T c m k) ∧ V ({0}ᶜ ×ˢ {a | sec2 a = k}) m (fun x => X x c) (κ * T c m (4 + k))
  have h0 (c) (hc : c < 4) (m) (hm : m < 64) : V {a | sec2 a = k} m (fun a => X (0, a) c) (κ * T c m k) := by simpa [V] using (h c hc m hm).1
  simp only [Pi.smul_apply, smul_eq_mul, Env.step]
  --> ⊢ V {a | sec2 a = k} m (fun x => E.next (fun t => X (t, x)) c) (κ * ((if m = 0 ∨ c = 3 then 0 else if c = 2 ∨ c = 0 ∧ m = 1 then T 0 (m - 1) (4 + k) else √(T c (m - 1) k ^ 2 + T c (m - 1) (4 + k) ^ 2)) + (if c < 2 then ((if m = 0 then 1 else 0) + if c = 0 then E.F m else 0) * T 0 0 k else T c m k + if c = 2 then ∑ l ∈ range (m + 1), E.F l * T 0 (m - l) k else T 0 m k) / E.μ))
  rw [mul_add, div_eq_inv_mul, mul_left_comm]
  --> ⊢ V {a | sec2 a = k} m … ((κ * if m = 0 ∨ c = 3 then 0 else …) + E.μ⁻¹ * (κ * if c < 2 then … else …))
  refine .add ?_ (.smul ?_ (inv_pos.2 E.pos).le)
  --> ⊢ V {a | sec2 a = k} m (fun x => if c = 3 then 0 else (pre 0 fun x_1 => (fun t => X (t, x)) x_1 (c % 2)) - if c = 0 then (fun t => X (t, x)) 0 0 [] • vac else if c = 2 then vac ⋆ (fun t => X (t, x)) 0 0 else 0) …
  · by_cases c3 : c = 3
    --> c3 : c = 3
    · simpa [c3] using V.zero (by simp)
    --> c3 : ¬c = 3
    rcases m with _ | m
    --> hm : 0 < 64
    --> ⊢ V {a | sec2 a = k} 0 … (κ * if 0 = 0 ∨ c = 3 then 0 else if c = 2 ∨ c = 0 ∧ 0 = 1 then T 0 (0 - 1) (4 + k) else √(T c (0 - 1) k ^ 2 + T c (0 - 1) (4 + k) ^ 2))
    · simpa [c3] using V.zero (by simp [vac, ite_apply])
    --> hm : m + 1 < 64
    --> ⊢ V {a | sec2 a = k} (m + 1) … (κ * if m + 1 = 0 ∨ c = 3 then 0 else if c = 2 ∨ c = 0 ∧ m + 1 = 1 then T 0 (m + 1 - 1) (4 + k) else √(T c (m + 1 - 1) k ^ 2 + T c (m + 1 - 1) (4 + k) ^ 2))
    simp only [c3, m.add_one_ne_zero, or_self, if_false, Nat.add_sub_cancel]
    --> ⊢ V {a | sec2 a = k} (m + 1) (fun x => (pre 0 fun x_1 => X (x_1, x) (c % 2)) - if c = 0 then X (0, x) 0 [] • vac else if c = 2 then vac ⋆ X (0, x) 0 else 0) (κ * if c = 2 ∨ c = 0 ∧ m + 1 = 1 then T 0 m (4 + k) else √(T c m k ^ 2 + T c m (4 + k) ^ 2))
    by_cases H : c = 2 ∨ c = 0 ∧ m + 1 = 1
    --> H : c = 2 ∨ c = 0 ∧ m + 1 = 1
    · rw [if_pos H]
      --> ⊢ V {a | sec2 a = k} (m + 1) … (κ * T 0 m (4 + k))
      refine V.pre (G := fun a t => X (t, a) 0) (h 0 four_pos m (by omega)).2 ?_
      --> ⊢ ∀ (x : Fin d × Fin n) (t : Fin d) (w : List (Fin d)), w.length = m → (t ∈ {0}ᶜ → (… - …) (t :: w) = X (t, x) 0 w) ∧ (t ∉ {0}ᶜ → ((pre 0 fun x_1 => X (x_1, x) (c % 2)) - if c = 0 then X (0, x) 0 [] • vac else if c = 2 then vac ⋆ X (0, x) 0 else 0) (t :: w) = 0)
      rcases H with rfl | ⟨rfl, ⟨⟩⟩ <;> simp +contextual [vac, pre_conv₀]
    --> H : ¬(c = 2 ∨ c = 0 ∧ m + 1 = 1)
    rw [if_neg H]
    --> ⊢ V {a | sec2 a = k} (m + 1) … (κ * √(T c m k ^ 2 + T c m (4 + k) ^ 2))
    refine V.pre (G := fun a t => X (t, a) c) (T := univ) ⟨by positivity, ?_⟩ fun _ _ w _ => by interval_cases c <;> cases w <;> simp [vac, ite_apply] <;> grind
    --> ⊢ ∑ x ∈ univ ×ˢ {a | sec2 a = k}, nrm m ((fun x => X (x.1, x.2) c) x) ^ 2 ≤ … ^ 2
    obtain ⟨a, b⟩ := h c hc m (by omega)
    --> a : V ({0} ×ˢ {a | sec2 a = k}) m (fun x => X x c) (κ * T c m k)
    --> b : V ({0}ᶜ ×ˢ {a | sec2 a = k}) m (fun x => X x c) (κ * T c m (4 + k))
    grw [mul_pow, Real.sq_sqrt (by positivity), mul_add, ← mul_pow, ← mul_pow, ← a.2, ← b.2, sum_product, sum_product, sum_product, sum_add_sum_compl]
  --> ⊢ V {a | sec2 a = k} m (fun x => if c < 2 then (fun t => X (t, x)) 0 0 [] • (unit - if c = 0 then E.f else 2 • unit) else (fun t => X (t, x)) 0 c - if c = 2 then E.f ⋆ (fun t => X (t, x)) 0 0 else (fun t => X (t, x)) 0 0) …
  have u := h0 0 four_pos
  --> u : ∀ m < 64, V {a | sec2 a = k} m (fun a => X (0, a) 0) (κ * T 0 m k)
  interval_cases c
  --> hc : 0 < 4
  --> ⊢ V {a | sec2 a = k} m (fun x => if 0 < 2 then (fun t => X (t, x)) 0 0 [] • (unit - if 0 = 0 then E.f else 2 • unit) else (fun t => X (t, x)) 0 0 - if 0 = 2 then E.f ⋆ (fun t => X (t, x)) 0 0 else (fun t => X (t, x)) 0 0) (κ * if 0 < 2 then ((if m = 0 then 1 else 0) + if 0 = 0 then E.F m else 0) * T 0 0 k else T 0 m k + if 0 = 2 then … else T 0 m k)
  · exact (V.outer (nrm_add nrm_unit ((nrm_mono fun _ _ => (abs_neg _).le).trans (E.le m)) fun _ _ => sub_eq_add_neg ..) (u 0 (by omega))).mono (mul_left_comm ..).le
  --> hc : 1 < 4
  --> ⊢ V {a | sec2 a = k} m (fun x => if 1 < 2 then (fun t => X (t, x)) 0 0 [] • (unit - if 1 = 0 then E.f else 2 • unit) else (fun t => X (t, x)) 0 1 - if 1 = 2 then E.f ⋆ (fun t => X (t, x)) 0 0 else (fun t => X (t, x)) 0 0) (κ * if 1 < 2 then ((if m = 0 then 1 else 0) + if 1 = 0 then E.F m else 0) * T 0 0 k else T 1 m k + if 1 = 2 then … else T 0 m k)
  · exact (V.outer ((nrm_mono (by simp [two_mul])).trans nrm_unit) (u 0 (by omega))).mono (by simp)
  --> hc : 2 < 4
  --> ⊢ V {a | sec2 a = k} m (fun x => if 2 < 2 then (fun t => X (t, x)) 0 0 [] • (unit - if 2 = 0 then E.f else 2 • unit) else (fun t => X (t, x)) 0 2 - if 2 = 2 then E.f ⋆ (fun t => X (t, x)) 0 0 else (fun t => X (t, x)) 0 0) (κ * if 2 < 2 then ((if m = 0 then 1 else 0) + if 2 = 0 then E.F m else 0) * T 0 0 k else T 2 m k + if 2 = 2 then … else T 0 m k)
  · exact ((h0 2 hc m hm).sub (.conv E.le fun l _ => u l (by omega))).mono (by simp [mul_add, mul_sum, mul_left_comm])
  --> hc : 3 < 4
  --> ⊢ V {a | sec2 a = k} m (fun x => if 3 < 2 then (fun t => X (t, x)) 0 0 [] • (unit - if 3 = 0 then E.f else 2 • unit) else (fun t => X (t, x)) 0 3 - if 3 = 2 then E.f ⋆ (fun t => X (t, x)) 0 0 else (fun t => X (t, x)) 0 0) (κ * if 3 < 2 then ((if m = 0 then 1 else 0) + if 3 = 0 then E.F m else 0) * T 0 0 k else T 3 m k + if 3 = 2 then … else T 0 m k)
  · exact ((h0 3 hc m hm).sub (u m hm)).mono (mul_add ..).ge

omit [NeZero d] in
lemma sum_sec3 (f : Fin d × Fin d × Fin n → ℝ) (j) : ∑ a with sec3 a = j, f a = ∑ t with sec1 t = j / 4, ∑ a with sec2 a = j % 4, f (t, a) :=
  sum_finset_product _ _ _ fun a => by simp only [mem_filter_univ]; simp only [sec3, sec2, sec1]; /-> ⊢ 4 * min (↑a.1) 1 + (2 * min (↑a.2.1) 1 + min (↑a.2.2) 1) = j ↔ min (↑a.1) 1 = j / 4 ∧ 2 * min (↑a.2.1) 1 + min (↑a.2.2) 1 = j % 4 -/ omega

omit [NeZero d] in
lemma sum_sec3' (f : Fin d × Fin d × Fin n → ℝ) (j) : ∑ a with sec3 a = j, f a = ∑ t with sec1 t = j / 2 % 2, ∑ a : _ × _ with sec2 a = j / 4 * 2 + j % 2, f (a.1, t, a.2) := by
  rw [← sum_product']
  --> ⊢ ∑ a with sec3 a = j, f a = ∑ x ∈ {t | sec1 t = j / 2 % 2} ×ˢ {a | sec2 a = j / 4 * 2 + j % 2}, f (x.2.1, x.1, x.2.2)
  exact sum_bijective (fun a => (a.2.1, a.1, a.2.2)) (Function.Involutive.bijective fun _ => rfl) (fun a => by simp only [mem_product, mem_filter_univ]; simp only [sec3, sec2, sec1]; omega) fun _ _ => rfl

lemma St.pi {z : Fin d → List (Fin d) → Fin d × Fin n → ℝ} {κ : Fin d → ℝ} (T0 : 0 ≤ T) (h : ∀ s, St E sec2 4 (κ s • T) j (z s)) :
    St E sec3 8 (fun c m k => slen sec1 κ (k / 2 % 2) * T c m (k / 4 * 2 + k % 2)) j fun w a => z a.2.1 w (a.1, a.2.2) := by
  choose X a b h using h
  --> X : Fin d → Fin d × Fin n → ℕ → List (Fin d) → ℝ
  --> a : ∀ (s : Fin d) (a : Fin d × Fin n), X s a ∈ E.rel
  --> b : ∀ (s : Fin d) (w : List (Fin d)) (a : Fin d × Fin n), w.length < j → z s w a = (X s a 0 ⋆ E.φ + X s a 1) w
  --> h : ∀ (s : Fin d), ∀ c < 4, ∀ m < 64, ∀ k < 4, V {a | sec2 a = k} m (fun x => X s x c) ((κ s • T) c m k)
  refine ⟨fun a => X a.2.1 (a.1, a.2.2), fun _ => a _ _, fun _ _ => b _ _ _, fun c a m b k _ => ⟨mul_nonneg slen_nonneg (T0 ..), ?_⟩⟩
  --> c : ℕ;  a : c < 4;  m : ℕ;  b : m < 64;  k : ℕ;  x✝ : k < 8
  --> ⊢ ∑ x with sec3 x = k, nrm m ((fun x => (fun a => X a.2.1 (a.1, a.2.2)) x c) x) ^ 2 ≤ … c m k ^ 2
  rw [sum_sec3', mul_pow, slen_sq, sum_mul]
  --> ⊢ ∑ t with sec1 t = k / 2 % 2, ∑ a with sec2 a = k / 4 * 2 + k % 2, nrm m (… (a.1, t, a.2)) ^ 2 ≤ ∑ i with sec1 i = k / 2 % 2, κ i ^ 2 * T c m (k / 4 * 2 + k % 2) ^ 2
  exact sum_le_sum fun s _ => (h s c a m b _ (by omega)).2.trans_eq (mul_pow ..)

end Flow

end

section -- Zip.Cross




/-! A piece begins and ends on an excited leg, and the rest of the ring is rarely excited, so the terms are nearly orthogonal. -/

namespace Zip
open Matrix Finset Numerics1 NL Hex Cyl

variable {P : Type*} [DecidableEq P] {p : P} {x : List P → ℕ → ℝ} {δ φ : List P → ℝ} {e d L m n q t s i : ℕ}

lemma exists_avoid {w : List P} (h : ∀ k, k = 0 ∨ k = m ∨ k = q % w.length ∨ k = (n + q) % w.length → w[k]? ≠ some p) :
    ∃ s < 2 ^ t, Avoid p (zipAvoid w.length m n q t s) w := by
  obtain ⟨s, hs, H⟩ := exists_bits (fun r => sec p (w.getD (if r % 2 = 0 then max m (n + q) + 1 + r / 2 else w.length - 1 - r / 2) p)) t
  --> s : ℕ;  hs : s < 2 ^ t
  --> H : ∀ r < t, sec p (w.getD (if r % 2 = 0 then max m (n + q) + 1 + r / 2 else w.length - 1 - r / 2) p) ≠ s / 2 ^ r % 2
  refine ⟨s, hs, fun k hk => ?_⟩
  --> k : ℕ;  hk : k < w.length  ⊢ sec p w[k] ≠ zipAvoid w.length m n q t s k
  dsimp only [zipAvoid]
  --> ⊢ sec p w[k] ≠ if k = 0 ∨ k = m ∨ k = q % w.length ∨ k = (n + q) % w.length then 0 else if max m (n + q) < k ∧ min (2 * (k - max m (n + q) - 1)) (2 * (w.length - 1 - k) + 1) < t then s / 2 ^ min (2 * (k - max m (n + q) - 1)) (2 * (w.length - 1 - k) + 1) % 2 else 2
  split_ifs with a b
  --> a : k = 0 ∨ k = m ∨ k = q % w.length ∨ k = (n + q) % w.length  ⊢ sec p w[k] ≠ 0
  · simpa [sec, hk] using h k a
  --> a : ¬(k = 0 ∨ k = m ∨ k = q % w.length ∨ k = (n + q) % w.length)
  --> b : max m (n + q) < k ∧ min (2 * (k - max m (n + q) - 1)) (2 * (w.length - 1 - k) + 1) < t
  --> ⊢ sec p w[k] ≠ s / 2 ^ min (2 * (k - max m (n + q) - 1)) (2 * (w.length - 1 - k) + 1) % 2
  · rw [← w.getD_eq_getElem p]
    --> ⊢ sec p (w.getD k p) ≠ s / 2 ^ min (2 * (k - max m (n + q) - 1)) (2 * (w.length - 1 - k) + 1) % 2
    convert H _ b.2 using 3
    --> ⊢ k = if … % 2 = 0 then max m (n + q) + 1 + min (2 * (k - max m (n + q) - 1)) (2 * (w.length - 1 - k) + 1) / 2 else w.length - 1 - min (2 * (k - max m (n + q) - 1)) (2 * (w.length - 1 - k) + 1) / 2
    split <;> omega
  --> a : ¬(k = 0 ∨ k = m ∨ k = q % w.length ∨ k = (n + q) % w.length)
  --> b : ¬(max m (n + q) < k ∧ min (2 * (k - max m (n + q) - 1)) (2 * (w.length - 1 - k) + 1) < t)
  --> ⊢ sec p w[k] ≠ 2
  · exact (sec_lt ..).ne

variable [Fintype P]

lemma Dom.jump (h : Dom p x (zipPart e)) (π : ℕ → ℕ) (a r) : (∀ b, 0 ≤ zipJump r e (π 0) a b) ∧
    ∀ n, moment p x π (n + 1 + r) a ≤ ∑ b ∈ range 9, zipJump r e (π 0) a b * moment p x (fun k => π (k + 1 + r)) n b := by
  have pos (c a b) : 0 ≤ zipStep e c a b := sum_nonneg fun _ _ => ite_nonneg (mul_nonneg (h.nonneg ..) (h.nonneg ..)) le_rfl
  induction r with
  --> ⊢ (∀ (b : ℕ), 0 ≤ zipJump 0 e (π 0) a b) ∧ ∀ (n : ℕ), moment p x π (n + 1 + 0) a ≤ ∑ b ∈ range 9, zipJump 0 e (π 0) a b * moment p x (fun k => π (k + 1 + 0)) n b
  | zero => unfold zipJump; /-> ⊢ (∀ (b : ℕ), 0 ≤ if 0 = 0 then zipStep e (π 0) a b else ∑ x ∈ range 3, ∑ y ∈ range 3, zipJump (0 - 1) e (π 0) a (3 * x + y) * zipStep e 2 (3 * x + y) b) ∧ ∀ (n : ℕ), moment p x π (n + 1 + 0) a ≤ ∑ x_1 ∈ range 9, (if 0 = 0 then zipStep e (π 0) a x_1 else ∑ x ∈ range 3, ∑ y ∈ range 3, zipJump (0 - 1) e (π 0) a (3 * x + y) * zipStep e 2 (3 * x + y) x_1) * moment p x (fun k => π (k + 1 + 0)) n x_1 -/ exact ⟨pos _ _, fun _ => h.step (.inl rfl) a⟩
  | succ r ih =>
    --> ih : (∀ (b : ℕ), 0 ≤ zipJump r e (π 0) a b) ∧ ∀ (n : ℕ), moment p x π (n + 1 + r) a ≤ ∑ b ∈ range 9, zipJump r e (π 0) a b * moment p x (fun k => π (k + 1 + r)) n b
    --> ⊢ (∀ (b : ℕ), 0 ≤ zipJump (r + 1) e (π 0) a b) ∧ ∀ (n : ℕ), moment p x π (n + 1 + (r + 1)) a ≤ ∑ b ∈ range 9, zipJump (r + 1) e (π 0) a b * moment p x (fun k => π (k + 1 + (r + 1))) n b
    have (b : ℕ) : zipJump (r + 1) e (π 0) a b = ∑ x ∈ range 9, zipJump r e (π 0) a x * zipStep e 2 x b := by
      rw [zipJump]; /-> ⊢ (if r + 1 = 0 then zipStep e (π 0) a b else ∑ x ∈ range 3, ∑ y ∈ range 3, zipJump (r + 1 - 1) e (π 0) a (3 * x + y) * zipStep e 2 (3 * x + y) b) = … -/ simp [sum_range_succ, add_assoc]
    simp only [this, sum_mul]
    --> ⊢ (∀ (b : ℕ), 0 ≤ ∑ x ∈ range 9, zipJump r e (π 0) a x * zipStep e 2 x b) ∧ ∀ (n : ℕ), moment p x π (n + 1 + (r + 1)) a ≤ ∑ x_1 ∈ range 9, ∑ i ∈ range 9, zipJump r e (π 0) a i * zipStep e 2 i x_1 * moment p x (fun k => π (k + 1 + (r + 1))) n x_1
    refine ⟨fun _ => sum_nonneg fun _ _ => mul_nonneg (ih.1 _) (pos ..), fun n => ?_⟩
    --> n : ℕ
    rw [sum_comm]
    --> ⊢ moment p x π (n + 1 + (r + 1)) a ≤ ∑ y ∈ range 9, ∑ x_1 ∈ range 9, zipJump r e (π 0) a y * zipStep e 2 y x_1 * …
    simp only [add_comm r, ← add_assoc, mul_assoc, ← mul_sum]
    --> ⊢ moment p x π (n + 1 + 1 + r) a ≤ ∑ x_1 ∈ range 9, zipJump r e (π 0) a x_1 * ∑ i ∈ range 9, zipStep e 2 x_1 i * moment p x (fun k => π (k + 1 + 1 + r)) n i
    exact (ih.2 _).trans (sum_le_sum fun b _ => mul_le_mul_of_nonneg_left (h.step (.inr rfl) b) (ih.1 b))

lemma Dom.rest (h : Dom p x (zipPart e)) {π : ℕ → ℕ} (hπ : ∀ k, zipAvoid L m n q t s ((k + i) % L) = π k) (k r u w) (g : ℕ → ℝ)
    (h0 : u = 0 → ∀ a, g a = if a = 0 then 1 else 0) (h1 : u = 1 → ∀ a, g a = zipJump w e 0 a 0)
    (hg : ∀ a, moment p x (fun j => π (j + k)) r a ≤ g a) :
    moment p x π (k + r) 0 ≤ zipRest k e L m n q t s i u w (g 0) (g 1) (g 2) (g 3) (g 4) (g 5) (g 6) (g 7) (g 8) := by
  induction k using Nat.strong_induction_on generalizing r u w g with | _ k ih
  --> ih : ∀ m_1 < k, ∀ (r u w : ℕ) (g : ℕ → ℝ), (u = 0 → ∀ (a : ℕ), g a = if a = 0 then 1 else 0) → (u = 1 → ∀ (a : ℕ), g a = zipJump w e 0 a 0) → (∀ (a : ℕ), moment p x (fun j => π (j + m_1)) r a ≤ g a) → moment p x π (m_1 + r) 0 ≤ zipRest m_1 e L m n q t s i u w (g 0) (g 1) (g 2) (g 3) (g 4) (g 5) (g 6) (g 7) (g 8)
  rw [zipRest.eq_def]
  extract_lets x' y c f
  --> x' y c : ℕ;  f : ℕ → ℝ
  --> ⊢ moment p x π (k + r) 0 ≤ if k = 0 then g 0 else if y = 0 then f 0 else zipRest (min x' (k - 1)) e L m n q t s i (u + c + 1) (k - 1 - y) (f 0) (f 1) (f 2) (f 3) (f 4) (f 5) (f 6) (f 7) (f 8)
  by_cases k0 : k = 0
  --> k0 : k = 0
  · subst k0; /-> ih : ∀ m_1 < 0, …;  hg : ∀ (a : ℕ), moment p x (fun j => π (j + 0)) r a ≤ g a  ⊢ moment p x π (0 + r) 0 ≤ if 0 = 0 then g 0 else if y = 0 then f 0 else zipRest (min x' (0 - 1)) e L m n q t s i (u + c + 1) (0 - 1 - y) (f 0) (f 1) (f 2) (f 3) (f 4) (f 5) (f 6) (f 7) (f 8) -/ simpa using hg 0
  --> k0 : ¬k = 0
  have (a : ℕ) : moment p x (fun j => π (j + y)) (r + 1 + (k - 1 - y)) a ≤ f a := by
    have H := h.jump (fun j => π (j + y)) a (k - 1 - y)
    --> H : (∀ (b : ℕ), 0 ≤ zipJump (k - 1 - y) e (π (0 + y)) a b) ∧ ∀ (n : ℕ), moment p x (fun j => π (j + y)) (n + 1 + (k - 1 - y)) a ≤ ∑ b ∈ range 9, zipJump (k - 1 - y) e (π (0 + y)) a b * moment p x (fun k_1 => π (k_1 + 1 + (k - 1 - y) + y)) n b
    simp only [show ∀ j, j + 1 + (k - 1 - y) + y = j + k by omega, zero_add] at H
    --> H : (∀ (b : ℕ), 0 ≤ zipJump (k - 1 - y) e (π y) a b) ∧ ∀ (n : ℕ), … ≤ ∑ x_1 ∈ range 9, zipJump (k - 1 - y) e (π y) a x_1 * moment p x (fun k_1 => π (k_1 + k)) n x_1
    grw [H.2, sum_le_sum fun b _ => mul_le_mul_of_nonneg_left (hg b) (H.1 b)]
    --> ⊢ ∑ i ∈ range 9, zipJump (k - 1 - y) e (π y) a i * g i ≤ f a
    simp only [sum_range_succ, sum_range_zero, zero_add, f, show c = _ from hπ y]
    split_ifs with a b
    --> H : (∀ (b : ℕ), 0 ≤ zipJump (k - 1 - y) e (π y) a✝ b) ∧ ∀ (n : ℕ), moment p x (fun j => π (j + y)) (n + 1 + (k - 1 - y)) a✝ ≤ ∑ x_1 ∈ range 9, zipJump (k - 1 - y) e (π y) a✝ x_1 * …
    --> a : u = 0
    --> ⊢ zipJump (k - 1 - y) e (π y) a✝ 0 * g 0 + zipJump (k - 1 - y) e (π y) a✝ 1 * g 1 + zipJump (k - 1 - y) e (π y) a✝ 2 * g 2 + zipJump (k - 1 - y) e (π y) a✝ 3 * g 3 + zipJump (k - 1 - y) e (π y) a✝ 4 * g 4 + zipJump (k - 1 - y) e (π y) a✝ 5 * g 5 + zipJump (k - 1 - y) e (π y) a✝ 6 * g 6 + zipJump (k - 1 - y) e (π y) a✝ 7 * g 7 + zipJump (k - 1 - y) e (π y) a✝ 8 * g 8 ≤ zipJump (k - 1 - y) e (π y) a✝ 0
    exacts [by simp [h0 a], by simp only [zipTwice, h1 b.1, b.2, if_true, le_rfl], le_rfl]
  rw [show k + r = y + (r + 1 + (k - 1 - y)) by omega, if_neg k0]
  --> ⊢ moment p x π (y + (r + 1 + (k - 1 - y))) 0 ≤ …
  split_ifs with y0
  --> y0 : y = 0  ⊢ moment p x π (y + (r + 1 + (k - 1 - y))) 0 ≤ f 0
  · simpa [y0] using this 0
  --> y0 : ¬y = 0
  --> ⊢ moment p x π (y + (r + 1 + (k - 1 - y))) 0 ≤ zipRest (min x' (k - 1)) e L m n q t s i (u + c + 1) (k - 1 - y) (f 0) (f 1) (f 2) (f 3) (f 4) (f 5) (f 6) (f 7) (f 8)
  · exact ih y (by omega) _ _ _ f (by omega) (fun _ _ => by simp only [f, show u = 0 by omega, show c = 0 by omega, if_true]) this

theorem Dom.first (h : Dom p x (zipPart e)) (hx : ∀ k, x [] k = if k = 0 then 1 else 0) (hφ : ∀ w, x w 0 = |φ w|)
    (h0 : ∀ w, w.head? = some p ∨ w.getLast? = some p → δ w = 0) {ε : ℕ → ℝ} {S} (hS : S ⊆ range L) (hδ : ∀ n ∈ S, nrm (n + 1) δ ≤ ε n) :
    nrm L (fun w => ∑ q ∈ range L, ∑ n ∈ S, term δ φ n (w.rotate q)) ≤ √(∑ m ∈ S, ∑ n ∈ S, ε m * zipCross e L m n * ε n) := by
  refine Eq.trans_ge (congrArg _ ?_) (nrm_orbit (f := fun w => ∑ n ∈ S, term δ φ n w)
    (Y := fun q => ∑ m ∈ S, ∑ n ∈ S, ε m * ε n * zipOverlap e L m n q) fun q => ?_)
  --> ⊢ ∑ m ∈ S, … = ↑L * ∑ q ∈ range L, ∑ m ∈ S, ∑ n ∈ S, ε m * ε n * zipOverlap e L m n (min q (L - q))
  · rw [sum_comm_cycle, sum_comm_cycle]
    --> ⊢ … = ↑L * ∑ z ∈ S, ∑ x ∈ S, ∑ y ∈ range L, ε z * ε x * zipOverlap e L z x (min y (L - y))
    simp only [zipCross, mul_sum, sum_mul]
    --> ⊢ ∑ x ∈ S, ∑ x_1 ∈ S, ∑ i ∈ range L, ε x * (↑L * zipOverlap e L x x_1 (min i (L - i))) * ε x_1 = ∑ x ∈ S, ∑ x_1 ∈ S, ∑ i ∈ range L, ↑L * (ε x * ε x_1 * zipOverlap e L x x_1 (min i (L - i)))
    ac_rfl
  --> q : ℕ
  --> ⊢ overlap L (fun w => ∑ n ∈ S, term δ φ n w) (fun w => ∑ n ∈ S, term δ φ n w) q ≤ ∑ m ∈ S, ∑ n ∈ S, ε m * ε n * zipOverlap e L m n q
  simp only [overlap, sum_mul_sum, sum_comm (s := words L)]
  --> ⊢ ∑ x ∈ S, ∑ y ∈ S, ∑ x_1 ∈ words L, term δ φ x x_1 * term δ φ y (x_1.rotate q) ≤ …
  refine sum_le_sum fun m sm => sum_le_sum fun n sn => ?_
  --> m : ℕ;  sm : m ∈ S;  n : ℕ;  sn : n ∈ S
  --> ⊢ ∑ x ∈ words L, term δ φ m x * term δ φ n (x.rotate q) ≤ ε m * ε n * zipOverlap e L m n q
  have hm := mem_range.1 (hS sm)
  --> hm : m < L
  have hn := mem_range.1 (hS sn)
  --> hn : n < L
  have H (s i k) := h.rest (π := fun k => zipAvoid L m n q (zipSplit L m n q) s ((k + i) % L)) (fun _ => rfl) k 0 0 0
    (fun a => if a = 0 then 1 else 0) (fun _ _ => rfl) (by omega) fun a => by
      --> s i k a : ℕ
      --> ⊢ moment p x (fun j => zipAvoid L m n q (zipSplit L m n q) s ((j + k + i) % L)) 0 a ≤ if a = 0 then 1 else 0
      rw [moment, words_zero, filter_true_of_mem (by simp [Avoid]), sum_singleton, hx, hx]
      --> ⊢ ((if a / 3 = 0 then 1 else 0) * if a % 3 = 0 then 1 else 0) ≤ if a = 0 then 1 else 0
      split_ifs <;> first | omega | simp
  --> H : ∀ (s i k : ℕ), moment p x (fun k => zipAvoid L m n q (zipSplit L m n q) s ((k + i) % L)) (k + 0) 0 ≤ zipRest k e L m n q (zipSplit L m n q) s i 0 0 (if 0 = 0 then 1 else 0) (if 1 = 0 then 1 else 0) (if 2 = 0 then 1 else 0) (if 3 = 0 then 1 else 0) (if 4 = 0 then 1 else 0) (if 5 = 0 then 1 else 0) (if 6 = 0 then 1 else 0) (if 7 = 0 then 1 else 0) (if 8 = 0 then 1 else 0)
  simp only [moment, hφ, ← sq, sq_abs] at H
  --> H : ∀ (s i k : ℕ), ∑ x ∈ words (k + 0) with Avoid p … x, φ x ^ 2 ≤ zipRest k e L m n q (zipSplit L m n q) s i 0 0 (if True then 1 else 0) (if 1 = 0 then 1 else 0) (if 2 = 0 then 1 else 0) (if 3 = 0 then 1 else 0) (if 4 = 0 then 1 else 0) (if 5 = 0 then 1 else 0) (if 6 = 0 then 1 else 0) (if 7 = 0 then 1 else 0) (if 8 = 0 then 1 else 0)
  refine (overlap_le (π := zipAvoid L m n q (zipSplit L m n q)) (S := 2 ^ zipSplit L m n q) ?_ (fun s => nrm_term hm (hδ m sm) (H ..))
    fun s => nrm_term hn (hδ n sn) (H ..)).trans_eq ((sum_congr rfl fun _ _ => mul_mul_mul_comm ..).trans (mul_sum ..).symm)
  --> ⊢ ∀ (w : List P), w.length = L → term δ φ m (w.rotate 0) ≠ 0 → term δ φ n (w.rotate q) ≠ 0 → ∃ s < 2 ^ zipSplit L m n q, Avoid p (zipAvoid L m n q (zipSplit L m n q) s) w
  rintro w rfl a b
  --> w : List P;  hS : S ⊆ range w.length;  hm : m < w.length;  hn : n < w.length
  --> a : term δ φ m (w.rotate 0) ≠ 0;  b : term δ φ n (w.rotate q) ≠ 0
  --> ⊢ ∃ s < 2 ^ zipSplit w.length m n q, Avoid p (zipAvoid w.length m n q (zipSplit w.length m n q) s) w
  replace a := term_ends h0 hm a
  --> a : w[(0 + 0) % w.length]? ≠ some p ∧ w[(m + 0) % w.length]? ≠ some p
  replace b := term_ends h0 hn b
  --> b : w[(0 + q) % w.length]? ≠ some p ∧ w[(n + q) % w.length]? ≠ some p
  simp only [add_zero, zero_add, Nat.mod_eq_of_lt hm] at a b
  --> a : w[0 % w.length]? ≠ some p ∧ w[m]? ≠ some p
  --> b : w[q % w.length]? ≠ some p ∧ w[(n + q) % w.length]? ≠ some p
  apply exists_avoid
  --> ⊢ ∀ (k : ℕ), k = 0 ∨ k = m ∨ k = q % w.length ∨ k = (n + q) % w.length → w[k]? ≠ some p
  rintro k (rfl | rfl | rfl | rfl)
  --> ⊢ w[0]? ≠ some p
  exacts [a.1, a.2, b.1, b.2]

lemma ite_le_ite {P : Prop} {_ : Decidable P} {x y : ℝ} (h : x ≤ y) : (if P then x else 0) ≤ if P then y else 0 := by split <;> simp [h]

lemma dot_head (A B : ℕ → ℝ) {n N : ℕ} (h : n ≤ N) : (∑ b ∈ range N, A b * B b) ^ 2 ≤
    (|∑ b ∈ range n, A b * B b| + (∑ b ∈ range (N - n), A (n + b) ^ 2 + ∑ b ∈ range (N - n), B (n + b) ^ 2)) ^ 2 := by
  obtain ⟨k, rfl⟩ := Nat.exists_eq_add_of_le h
  --> k : ℕ;  h : n ≤ n + k
  --> ⊢ (∑ b ∈ range (n + k), A b * B b) ^ 2 ≤ (|∑ b ∈ range n, A b * B b| + (∑ b ∈ range (n + k - n), A (n + b) ^ 2 + ∑ b ∈ range (n + k - n), B (n + b) ^ 2)) ^ 2
  grw [← sq_abs, sum_range_add, abs_add_le, abs_sum_le_sum_abs _ (range k), Nat.add_sub_cancel_left, ← sum_add_distrib]
  --> ⊢ (|∑ x ∈ range n, A x * B x| + ∑ i ∈ range k, |A (n + i) * B (n + i)|) ^ 2 ≤ (|∑ b ∈ range n, A b * B b| + ∑ x ∈ range k, (A (n + x) ^ 2 + B (n + x) ^ 2)) ^ 2
  gcongr with b
  --> b : ℕ;  a✝ : b ∈ range k  ⊢ |A (n + b) * B (n + b)| ≤ A (n + b) ^ 2 + B (n + b) ^ 2
  exact abs_le.2 ⟨by nlinarith [sq_nonneg (A (n + b) + B (n + b))], by nlinarith [sq_nonneg (A (n + b) - B (n + b))]⟩

lemma dom_bond [Zip.Crude.Holds] (h : Side e d) : let M t := zipLam e • (diagonal (sig e (hxChi e)) * gam e d t)
    Dom ⟨0, h.d_pos⟩ (fun w => part M ⟨0, h.d_pos⟩ ⟨0, h.chi_pos⟩ (path M w *ᵥ Pi.single ⟨0, h.chi_pos⟩ 1)) (zipPart e) := by
  refine Maj.dom (sec1_eq h.chi_pos ▸ tilt_one ▸ maj_bond h (by omega) 0 (sig e _) (by simp [sq, signs e _ _])) (fun i => Real.sqrt_le_sqrt ?_) _
  --> i : ℕ  ⊢ (long)
  refine le_of_eq_of_le ?_ (sum_le_sum fun t _ => ite_le_ite (sum_le_sum fun s _ => ite_le_ite (dot_head (fun b => zipLam e * (hxSig e 0 * gmGet e s 0 b))
    (fun b => if min b 1 = 1 then zipLam e * (hxSig e b * gmGet e t b 0) else 0) (min_le_left ..))))
  --> ⊢ ∑ t with sec ⟨0, ⋯⟩ t = i, part (fun t => …) ⟨0, ⋯⟩ ⟨0, ⋯⟩ (fun x => (zipLam e • (diagonal (sig e (hxChi e)) * gam e d t)) x ⟨0, ⋯⟩) 2 ^ 2 = ∑ i_1 ∈ range (hxDim (e / 2)), if min i_1 1 = i then ∑ i ∈ range (hxDim (e / 2)), if min i 1 = 1 then (∑ b ∈ range (hxChi e), zipLam e * (hxSig e 0 * gmGet e i 0 b) * if min b 1 = 1 then zipLam e * (hxSig e b * gmGet e i_1 b 0) else 0) ^ 2 else 0 else 0
  obtain rfl := h.d_eq
  --> h : Side e (hxDim (e / 2))
  --> ⊢ ∑ t with sec ⟨0, ⋯⟩ t = i, part (fun t => zipLam e • (diagonal (sig e (hxChi e)) * gam e (hxDim (e / 2)) t)) ⟨0, ⋯⟩ ⟨0, ⋯⟩ (fun x => (zipLam e • (diagonal (sig e (hxChi e)) * gam e (hxDim (e / 2)) t)) x ⟨0, ⋯⟩) 2 ^ 2 = …
  simp only [part, if_true, slen_sq, sec1_eq, sum_filter, sum_range, mulVec, dotProduct, cut, sec1, Matrix.smul_apply, diagonal_mul]
  simp [sig, sum_filter]

theorem first [Zip.Crude.Holds] (h : Side e d) {δ : List (Fin d) → ℝ} (h0 : ∀ w, w.head? = some ⟨0, h.d_pos⟩ ∨ w.getLast? = some ⟨0, h.d_pos⟩ → δ w = 0)
    {ε : ℕ → ℝ} {S} (hS : S ⊆ range L) (hδ : ∀ n ∈ S, nrm (n + 1) δ ≤ ε n) :
    nrm L (fun w => ∑ q ∈ range L, ∑ n ∈ S, term δ (path (zipper e d).M · ⟨0, h.chi_pos⟩ ⟨0, h.chi_pos⟩) n (w.rotate q)) ≤ √(∑ m ∈ S, ∑ n ∈ S, ε m * zipCross e L m n * ε n) :=
  (dom_bond h).first (fun _ => by rw [path_nil, one_mulVec, part_single]) (fun _ => by simp [part, slen_vac]; rfl) h0 hS hδ

end Zip

end

section -- Zip.Close


/-! Closing the ring. -/

namespace Zip
open Matrix Finset Hex Cyl
open scoped Kronecker

variable {P ι κ : Type*} [Fintype P] [Fintype ι] [DecidableEq ι] [Fintype κ] [DecidableEq κ] {L : ℕ}

section row
variable {Site Tri : Ten P P P} {Γ : Ten P ι ι} {σ : ι → ℝ}

lemma sum_kron_prod (X : Fin L → Ten P κ κ) (Y : Ten P ι ι) :
    ∑ s : Fin L → P, (List.ofFn fun i => X i (s i)).prod ⊗ₖ (List.ofFn fun i => Y (s i)).prod
      = (List.ofFn fun i => gate (X i) Y).prod := by
  induction L with
  --> X : Fin 0 → Ten P κ κ
  | zero => simp
  | succ L ih =>
    --> ih : ∀ (X : Fin L → Ten P κ κ), ∑ s, kroneckerMap (fun x1 x2 => x1 * x2) (List.ofFn fun i => X i (s i)).prod (List.ofFn fun i => Y (s i)).prod = (List.ofFn fun i => gate (X i) Y).prod
    --> X : Fin (L + 1) → Ten P κ κ
    rw [← (Fin.consEquiv _).sum_comp, Fintype.sum_prod_type, List.ofFn_succ, List.prod_cons, ← ih, gate, sum_mul_sum]
    --> ⊢ ∑ x, ∑ y, kroneckerMap (fun x1 x2 => x1 * x2) (List.ofFn fun i => X i ((Fin.consEquiv fun i => P) (x, y) i)).prod (List.ofFn fun i => Y ((Fin.consEquiv fun i => P) (x, y) i)).prod = ∑ i, ∑ j, kroneckerMap (fun x1 x2 => x1 * x2) (X 0 i) (Y i) * kroneckerMap (fun x1 x2 => x1 * x2) (List.ofFn fun i => X i.succ (j i)).prod (List.ofFn fun i => Y (j i)).prod
    simp [mul_kronecker_mul]

lemma trace_shift (X Y : Fin (L + 1) → Matrix ι ι ℝ) :
    trace (List.ofFn fun i => X i * Y i).prod = trace (List.ofFn fun i => Y i * X (i + 1)).prod := by
  have : (List.ofFn fun i => X i * Y i).prod
      = X 0 * ((List.ofFn fun i : Fin L => Y i.castSucc * X i.succ).prod * Y (.last L)) := by
    induction L with
    --> X Y : Fin (0 + 1) → Matrix ι ι ℝ  ⊢ (List.ofFn fun i => X i * Y i).prod = X 0 * (… * Y (Fin.last 0))
    | zero => simp
    --> ih : ∀ (X Y : Fin (L + 1) → Matrix ι ι ℝ), (List.ofFn fun i => X i * Y i).prod = X 0 * ((List.ofFn fun i => Y i.castSucc * X i.succ).prod * Y (Fin.last L))
    --> X Y : Fin (L + 1 + 1) → Matrix ι ι ℝ
    --> ⊢ (List.ofFn fun i => X i * Y i).prod = X 0 * (… * Y (Fin.last (L + 1)))
    | succ L ih => rw [List.ofFn_succ, List.prod_cons, ih]; /-> ⊢ X 0 * Y 0 * (X (Fin.succ 0) * ((List.ofFn fun i => Y i.castSucc.succ * X i.succ.succ).prod * Y (Fin.last L).succ)) = … -/ simp [mul_assoc]
  rw [this, trace_mul_comm, List.ofFn_succ']
  --> ⊢ ((List.ofFn fun i => Y i.castSucc * X i.succ).prod * Y (Fin.last L) * X 0).trace = ((List.ofFn fun i => Y i.castSucc * X (i.castSucc + 1)).concat (Y (Fin.last L) * X (Fin.last L + 1))).prod.trace
  simp [mul_assoc]

omit [Fintype P] in
lemma ring_shift (s : Fin (L + 1) → P) : ring _ Γ σ s = ring _ Γ σ fun i => s (i + 1) :=
  (trace_shift ..).trans ((trace_shift ..).trans rfl)

omit [Fintype P] in
lemma Zipper.trace_M (Z : Zipper P ι) (s : Fin L → P) : trace (path Z.M (.ofFn s)) = Z.lam ^ L * ring L Z.Γ Z.σ s := by
  unfold Zipper.M
  --> ⊢ (path (fun t => Z.lam • (diagonal Z.σ * Z.Γ t)) (List.ofFn s)).trace = Z.lam ^ L * ring L Z.Γ Z.σ s
  rw [path_smul, trace_smul, List.length_ofFn, path, List.map_ofFn]
  --> ⊢ Z.lam ^ L • (List.ofFn ((fun t => diagonal Z.σ * Z.Γ t) ∘ s)).prod.trace = Z.lam ^ L * ring L Z.Γ Z.σ s
  cases L
  --> s : Fin 0 → P
  --> ⊢ Z.lam ^ 0 • (List.ofFn ((fun t => diagonal Z.σ * Z.Γ t) ∘ s)).prod.trace = Z.lam ^ 0 * ring 0 Z.Γ Z.σ s
  · rfl
  --> s : Fin (n✝ + 1) → P  ⊢ Z.lam ^ (n✝ + 1) • … = Z.lam ^ (n✝ + 1) * ring (n✝ + 1) Z.Γ Z.σ s
  · rw [Function.comp_def, trace_shift]; /-> ⊢ Z.lam ^ (n✝ + 1) • (List.ofFn fun i => Z.Γ (s i) * diagonal Z.σ).prod.trace = … -/ rfl

variable [DecidableEq P]

lemma rowT_ring (t : Fin L → P) :
    (rowT L Site Tri *ᵥ ring L Γ σ) t = trace (path (fun t => gate Tri Γ * Site t ⊗ₖ diagonal σ) (.ofFn t)) := by
  simp only [mulVec, dotProduct, rowT, ring, of_apply, ← trace_kronecker, ← trace_sum]
  --> ⊢ (∑ i, kroneckerMap (fun x1 x2 => x1 * x2) (List.ofFn fun i_1 => Tri (i i_1) * Site (t i_1)).prod (List.ofFn fun i_1 => Γ (i i_1) * diagonal σ).prod).trace = …
  rw [sum_kron_prod (fun i s => Tri s * Site (t i)) (fun s => Γ s * diagonal σ), path, List.map_ofFn]
  --> ⊢ (List.ofFn fun i => gate (fun s => Tri s * Site (t i)) fun s => Γ s * diagonal σ).prod.trace = (List.ofFn (… ∘ t)).prod.trace
  simp only [gate, sum_mul, mul_kronecker_mul]
  --> ⊢ (List.ofFn fun i => ∑ x, kroneckerMap (fun x1 x2 => x1 * x2) (Tri x) (Γ x) * kroneckerMap (fun x1 x2 => x1 * x2) (Site (t i)) (diagonal σ)).prod.trace = (List.ofFn ((fun t => ∑ i, kroneckerMap (fun x1 x2 => x1 * x2) (Tri i) (Γ i) * …) ∘ t)).prod.trace
  rfl

lemma ring_rowT : ring L Γ σ ᵥ* rowT L Site Tri = rowT L Tri Site *ᵥ ring L Γ σ := by
  ext t
  --> t : Fin L → P  ⊢ (ring L Γ σ ᵥ* rowT L Site Tri) t = (rowT L Tri Site *ᵥ ring L Γ σ) t
  rcases L with _ | L
  --> t : Fin 0 → P  ⊢ (ring 0 Γ σ ᵥ* rowT 0 Site Tri) t = (rowT 0 Tri Site *ᵥ ring 0 Γ σ) t
  · simp [vecMul, mulVec, dotProduct, rowT, mul_comm]
  --> t : Fin (L + 1) → P
  --> ⊢ (ring (L + 1) Γ σ ᵥ* rowT (L + 1) Site Tri) t = (rowT (L + 1) Tri Site *ᵥ ring (L + 1) Γ σ) t
  refine .symm <| Fintype.sum_bijective _ (Equiv.addRight 1).bijective.comp_right _ _ fun s => ?_
  --> s : Fin (L + 1) → P
  --> ⊢ (fun j => rowT (L + 1) Tri Site t j) s * ring (L + 1) Γ σ s = ring (L + 1) Γ σ (s ∘ ⇑(Equiv.addRight 1)) * (fun i => rowT (L + 1) Site Tri i t) (s ∘ ⇑(Equiv.addRight 1))
  simp only [rowT, of_apply]
  --> ⊢ (List.ofFn fun i => Site (s i) * Tri (t i)).prod.trace * ring (L + 1) Γ σ s = … * (List.ofFn fun i => Tri (t i) * Site ((s ∘ ⇑(Equiv.addRight 1)) i)).prod.trace
  rw [mul_comm, ring_shift, trace_shift]
  --> ⊢ (ring (L + 1) Γ σ fun i => s (i + 1)) * (List.ofFn fun i => Tri (t i) * Site (s (i + 1))).prod.trace = …
  rfl

end row

variable [DecidableEq P] {p : P}

namespace Zipper

def good (Z : Zipper P ι) (p : P) (w : List P) : ℝ := if w.head? = some p ∨ w.getLast? = some p then 0 else Z.δ w

variable {Z : Zipper P ι} {o : ι} (h : Z.OK o)
include h

lemma OK.nrm_ends (n : ℕ) :
    nrm (n + 1) (fun w => if w.head? = some p ∨ w.getLast? = some p then Z.δ w else 0) ≤ √2 * nrm n fun w => Z.δ (w ++ [p]) := by
  let f (w : List P) := if w.getLast? = some p then Z.δ w ^ 2 else 0
  have b : ∑ w ∈ words (n + 1), (f w + f w.reverse) = 2 * ∑ w ∈ words n, Z.δ (w ++ [p]) ^ 2 := by
    rw [sum_add_distrib, sum_words_comp List.reverse_injective (by simp), sum_words_snoc, ← two_mul]
    --> ⊢ 2 * ∑ t, ∑ w ∈ words n, f (w ++ [t]) = 2 * ∑ w ∈ words n, Z.δ (w ++ [p]) ^ 2
    simp [f]
  rw [nrm, nrm, ← Real.sqrt_mul two_pos.le, ← b]
  --> ⊢ √(∑ w ∈ words (n + 1), (if … then Z.δ w else 0) ^ 2) ≤ √(∑ w ∈ words (n + 1), (f w + f w.reverse))
  gcongr with w
  --> w : List P;  a✝ : w ∈ words (n + 1)
  --> ⊢ (if w.head? = some p ∨ w.getLast? = some p then Z.δ w else 0) ^ 2 ≤ f w + f w.reverse
  simp only [f, h.reverse, List.getLast?_reverse, ite_or]
  --> ⊢ (if w.head? = some p then Z.δ w else if w.getLast? = some p then Z.δ w else 0) ^ 2 ≤ (if w.getLast? = some p then Z.δ w ^ 2 else 0) + if w.head? = some p then Z.δ w ^ 2 else 0
  split_ifs <;> simp [sq_nonneg]

omit h in
lemma nrm_vac : ∀ n, (nrm n fun w => Z.δ (w ++ [p])) = √(if n = 0 then (Z.last *ᵥ Z.y) p ^ 2 else mass Z.D Z.last (n - 1) (Z.D p *ᵥ Z.y))
  | 0 => by simp [nrm, δ, amp, mulVec]
  | n + 1 => (nrm_congr (by rintro (_ | _) <;> simp [δ, amp])).trans (nrm_amp ..)

theorem OK.close {G ρ ρ' E : ℝ} (hE : ∑ n ∈ range L, nrm (n + 1) Z.δ * G ≤ E)
    (h1 : nrm L (fun w => trace (path (fun t => Z.Θ' * Z.S t) w)) ≤ ρ)
    (h2 : nrm L (fun w => trace (path (fun t => Z.lam • (Z.σ' * Z.Γ t)) w)) ≤ ρ')
    (hφ : ∀ m ≤ L, nrm m (path Z.M · o o) ≤ G) :
    len (rowT L Z.Site Z.Tri *ᵥ ring L Z.Γ Z.σ - Z.lam ^ L • ring L Z.Γ Z.σ - fun s => ∑ q ∈ range L, ∑ n ∈ range L,
      Z.δ (((List.ofFn s).rotate q).take (n + 1)) * path Z.M (((List.ofFn s).rotate q).drop (n + 1)) o o)
      ≤ ∑ q ∈ range L, E * ((1 + E) ^ q - 1) + (ρ + ρ') := by
  have conv {f : List P → ℝ} {a : ℕ → ℝ} (hf : ∀ n, nrm (n + 1) f ≤ a n) (m) (hm : m ≤ L) :=
    nrm_sum (n := m) (s := range m) fun n hn => nrm_mul (hf n) (hφ (m - (n + 1)) (by omega)) (by rw [mem_range] at hn; /-> f : List P → ℝ;  a : ℕ → ℝ;  hf : ∀ (n : ℕ), nrm (n + 1) f ≤ a n;  m : ℕ;  hm : m ≤ L;  n : ℕ;  hn : n < m  ⊢ m = n + 1 + (m - (n + 1)) -/ omega)
  --> conv : ∀ {f : List P → ℝ} {a : ℕ → ℝ}, (∀ (n : ℕ), nrm (n + 1) f ≤ a n) → ∀ m ≤ L, (nrm m fun w => ∑ i ∈ range m, f (List.take (i + 1) w) * path Z.M (List.drop (i + 1) w) o o) ≤ ∑ i ∈ range m, a i * G
  have hE (m) (hm : m ≤ L) : nrm m (amp Z.last Z.N Z.y) ≤ E := by
    refine ((nrm_congr fun w hw => by rw [h.renew, hw]).trans_le (conv (fun _ => le_rfl) m hm)).trans (le_trans ?_ hE)
    --> ⊢ ∑ i ∈ range m, nrm (i + 1) Z.δ * G ≤ ∑ n ∈ range L, nrm (n + 1) Z.δ * G
    exact sum_le_sum_of_subset_of_nonneg (range_mono hm) fun n _ _ => mul_nonneg nrm_nonneg (nrm_nonneg.trans (hφ m hm))
  refine le_of_eq_of_le (b := nrm L fun w => trace (path (fun t => gate Z.Tri Z.Γ * Z.S t) w) - trace (path Z.M w) - ∑ q ∈ range L, ∑ n ∈ range L,
    Z.δ ((w.rotate q).take (n + 1)) * path Z.M ((w.rotate q).drop (n + 1)) o o) ?_ ?_
  --> ⊢ … = nrm L fun w => (path (fun t => gate Z.Tri Z.Γ * Z.S t) w).trace - (path Z.M w).trace - ∑ q ∈ range L, ∑ n ∈ range L, Z.δ (List.take (n + 1) (w.rotate q)) * path Z.M (List.drop (n + 1) (w.rotate q)) o o
  · simp only [nrm_eq_len, S, ← rowT_ring, trace_M]; /-> ⊢ … = len fun s => (rowT L Z.Site Z.Tri *ᵥ ring L Z.Γ Z.σ) s - Z.lam ^ L * ring L Z.Γ Z.σ s - ∑ q ∈ range L, ∑ n ∈ range L, Z.δ (List.take (n + 1) ((List.ofFn s).rotate q)) * path Z.M (List.drop (n + 1) ((List.ofFn s).rotate q)) o o -/ rfl
  --> ⊢ (nrm L fun w => (path (fun t => gate Z.Tri Z.Γ * Z.S t) w).trace - (path Z.M w).trace - ∑ q ∈ range L, ∑ n ∈ range L, Z.δ (List.take (n + 1) (w.rotate q)) * path Z.M (List.drop (n + 1) (w.rotate q)) o o) ≤ …
  refine nrm_add (nrm_second (fun _ => rfl) hE)
    (nrm_add h1 ((nrm_mono fun _ _ => (abs_neg _).le).trans h2) fun _ _ => rfl) fun w hw => ?_
  --> w : List P;  hw : w.length = L
  --> ⊢ … = (path (fun x => Z.N x + vecMulVec Z.y (Z.last x)) w).trace - (path Z.N w).trace - ∑ p ∈ range L, amp Z.last Z.N Z.y (w.rotate p) + ((path (fun t => Z.Θ' * Z.S t) w).trace + -(path (fun t => Z.lam • (Z.σ' * Z.Γ t)) w).trace)
  simp only [trace_eq, h.renew, List.length_rotate, hw, sum_sub_distrib]
  ring

omit [DecidableEq P] in
theorem OK.len_ring {R : ℕ → ℝ} {ρ : ℝ} (h2 : nrm L (fun w => trace (path (fun t => Z.lam • (Z.σ' * Z.Γ t)) w)) ≤ ρ)
    (hR : ∀ m, ∑ a ∈ words m, ∑ b ∈ words (L - m), (path Z.M b *ᵥ path (fun t => Z.lam • (Z.σ' * Z.Γ t)) a *ᵥ Z.v) o ^ 2
      ≤ R m) : |Z.lam ^ L| * len (ring L Z.Γ Z.σ) ≤ ∑ m ∈ range L, √(R m) + ρ := by
  set N := fun t => Z.lam • (Z.σ' * Z.Γ t)
  have a (m) (hm : m ∈ range L) : nrm L (fun w => (path Z.M (w.take (L - m)) *ᵥ path N (w.drop (L - m)) *ᵥ Z.v) o) ≤ √(R m) := by
    grw [← hR, sum_comm, ← sum_words_add, Nat.sub_add_cancel (mem_range_le hm), nrm]
  refine le_of_eq_of_le (b := nrm L fun w => trace (path Z.M w)) ?_
    (nrm_add (nrm_sum fun m hm => (nrm_rotate _ m).trans_le (a m hm)) h2 fun w hw => ?_)
  --> ⊢ |Z.lam ^ L| * len (ring L Z.Γ Z.σ) = nrm L fun w => (path Z.M w).trace
  · simp only [nrm_eq_len, trace_M, ← len_smul]; /-> ⊢ len (Z.lam ^ L • ring L Z.Γ Z.σ) = len fun s => Z.lam ^ L * ring L Z.Γ Z.σ s -/ rfl
  --> w : List P;  hw : w.length = L
  --> ⊢ (path Z.M w).trace = ∑ i ∈ range L, (path Z.M (List.take (L - i) (w.rotate i)) *ᵥ path N (List.drop (L - i) (w.rotate i)) *ᵥ Z.v) o + (path N w).trace
  rw [← sub_eq_iff_eq_add, ← neg_sub, trace_telescope (y := Z.v) (u := fun t => -Z.M t o), hw, ← sum_neg_distrib]
  --> ⊢ ∑ x ∈ range L, -amp (fun t => -Z.M t o) Z.M (path N (List.drop (L - x) (w.rotate x)) *ᵥ Z.v) (List.take (L - x) (w.rotate x)) = …
  · refine sum_congr rfl fun m hm => ?_
    --> m : ℕ;  hm : m ∈ range L
    --> ⊢ -amp (fun t => -Z.M t o) Z.M (path N (List.drop (L - m) (w.rotate m)) *ᵥ Z.v) (List.take (L - m) (w.rotate m)) = (path Z.M (List.take (L - m) (w.rotate m)) *ᵥ path N (List.drop (L - m) (w.rotate m)) *ᵥ Z.v) o
    obtain ⟨t, b, e⟩ := List.exists_cons_of_length_pos (l := (w.rotate m).take (L - m)) (by simp at hm ⊢; /-> hm : m < L  ⊢ m < L ∧ 0 < w.length -/ omega)
    --> t : P;  b : List P;  e : List.take (L - m) (w.rotate m) = t :: b
    rw [e, amp, neg_dotProduct, neg_neg, path_cons, ← mulVec_mulVec]; /-> ⊢ Z.M t o ⬝ᵥ path Z.M b *ᵥ … = (Z.M t *ᵥ path Z.M b *ᵥ path N (List.drop (L - m) (w.rotate m)) *ᵥ Z.v) o -/ rfl
  --> ⊢ ∀ (t : P), N t = Z.M t + vecMulVec Z.v (-Z.M t o)
  · intro t
    --> t : P
    rw [← h.row, M_eq, vecMulVec_neg, add_neg_cancel_right]

end Zipper
end Zip

end

section -- Zip.Resid




namespace Zip
open Matrix Finset Numerics1 NL Hex Cyl

variable {e d L : ℕ}

lemma le_zipTop (m : ℕ) (h : m ≤ L) : √(zipOpen e m 0 0) ≤ zipTop e L := by
  induction h <;> rw [zipTop] <;> simp [*]

lemma quad_vac {n : ℕ} (h : 0 < n) (Q) : quad 2 sec1 Q (Pi.single ⟨0, h⟩ 1) = Q 0 0 := by simp [quad, slen_single]

lemma quad_open {n : ℕ} (h : 0 < n) (z) : quad 2 sec1 (zipOpen e 0) z = z ⟨0, h⟩ ^ 2 := by
  simp [quad, zipOpen.eq_1 e 0, sum_range_succ, ← sq, slen_sq, ← sec1_eq h, sec, sum_filter]

variable [Zip.Ring.Holds] (h : Side e d)
include h

lemma chain_open (m) : (∀ j < 2, ∀ k < 2, 0 ≤ zipOpen e m j k) ∧ ∀ z, ∑ w ∈ words m with Exc ⟨0, h.d_pos⟩ 0 w,
    (path (zipper e d).M w *ᵥ z) ⟨0, h.chi_pos⟩ ^ 2 ≤ quad 2 sec1 (zipOpen e m) z := by
  simp only [← quad_open (e := e) h.chi_pos]
  --> ⊢ … ∧ ∀ (z : Fin (hxChi e) → ℝ), ∑ x ∈ words m with Exc ⟨0, ⋯⟩ 0 x, quad 2 sec1 (zipOpen e 0) (path (zipper e d).M x *ᵥ z) ≤ quad 2 sec1 (zipOpen e m) z
  exact (tilt_one ▸ maj_bond (v := 1) h (by omega) 0 (sig e _) (by simp [sq, signs e _ _])).chain sec1_lt (fun _ => 0) (zipOpen e)
    (fun _ _ _ _ => by rw [zipOpen, if_pos rfl]; positivity) (fun m _ a _ b => by rw [push_eq rfl a b, zipOpen.eq_1 e (m + 1)]; rfl) m

lemma chain_cut (n m) : ∑ a ∈ words m, ∑ b ∈ words n,
    (path (zipper e d).M b *ᵥ path (fun t => zipLam e • ((zipper e d).σ' * gam e d t)) a *ᵥ Pi.single ⟨0, h.chi_pos⟩ 1) ⟨0, h.chi_pos⟩ ^ 2 ≤ zipCut e n m 0 0 := by
  have a := chain_open h n
  --> a : (∀ j < 2, ∀ k < 2, 0 ≤ zipOpen e n j k) ∧ ∀ (z : Fin (hxChi e) → ℝ), ∑ w ∈ words n with Exc ⟨0, ⋯⟩ 0 w, (path (zipper e d).M w *ᵥ z) ⟨0, ⋯⟩ ^ 2 ≤ quad 2 sec1 (zipOpen e n) z
  rw [show zipOpen e n = zipCut e n 0 by ext; rw [zipCut]; rfl] at a
  --> a : (∀ j < 2, ∀ k < 2, 0 ≤ zipCut e n 0 j k) ∧ ∀ (z : Fin (hxChi e) → ℝ), … ≤ quad 2 sec1 (zipCut e n 0) z
  have b := ((maj_excited h Nat.one_lt_ofNat).chain sec1_lt (fun _ => 0) (zipCut e _) a.1 (fun m _ a _ b => by rw [push_eq rfl a b, zipCut.eq_1 e _ (m + 1)]; rfl) m).2
  --> b : ∀ (z : Fin (hxChi e) → ℝ), ∑ w ∈ words m with Exc ⟨0, ⋯⟩ (fun x => 0) w, quad 2 sec1 (zipCut e n 0) (path (fun t => zipLam e • ((zipper e d).σ' * tilt e d 1 t)) w *ᵥ z) ≤ quad 2 sec1 (zipCut e n m) z
  grw [← quad_vac h.chi_pos (zipCut e _ m), ← b, tilt_one,
    ← sum_le_sum fun _ _ => a.2 _, filter_true_of_mem (by simp [Exc]), filter_true_of_mem (by simp [Exc])]

lemma nrm_open {m} (hm : m ≤ L) : nrm m (path (zipper e d).M · ⟨0, h.chi_pos⟩ ⟨0, h.chi_pos⟩) ≤ zipTop e L :=
  (Real.sqrt_le_sqrt (by simpa [quad_vac, Exc] using (chain_open h m).2 (Pi.single ⟨0, h.chi_pos⟩ 1))).trans (le_zipTop m hm)

theorem residual {x : Fin d × Fin (hxChi e) → ℝ} (hx : Near x) {E : ℝ} (hE : ∑ n ∈ range L, nrm (n + 1) (zipAt x).δ * zipTop e L ≤ E) :
    len (rowT L (vtx e d) (vtx (zipOther e) d) *ᵥ ring L (gam e d) (sig e _) - zipLam e ^ L • ring L (gam e d) (sig e _) - fun s => ∑ q ∈ range L, ∑ n ∈ range L,
      term (zipAt x).δ (path (zipper e d).M · ⟨0, h.chi_pos⟩ ⟨0, h.chi_pos⟩) n ((List.ofFn s).rotate q)) ≤ zipSmall e L E :=
  (zipAt_ok h x).close hE (loop_left h hx L) (loop_right h L) fun _ => nrm_open h

theorem len_ring : len (ring L (gam e d) (sig e _)) ≤ zipLen e L := by
  have := pow_pos (lam_pos h) L
  --> this : 0 < zipLam e ^ L
  rw [Zip.Ring.Holds.zipLen_eq, le_div_iff₀' this, ← abs_of_pos this]
  --> ⊢ |zipLam e ^ L| * … ≤ ∑ m ∈ range L, √(zipCut e (L - m) m 0 0) + zipLoop e 2 L
  exact (zipper_ok h).len_ring (loop_right h L) fun _ => (zipper_ok h).v ▸ chain_cut h _ _

end Zip

end

section -- Tube.Defs



/-! Part III.  The Frobenius product of two double rows is `trace ((F1 c * F2 c) ^ L)`. -/

namespace Tube
open Matrix Hex Numerics1
open scoped Kronecker

noncomputable def leg (w g d n : ℕ) : Ten (Fin d) (Fin n) (Fin n) := fun s => of fun a b => tubeT w g s a b

abbrev Ix (c q : ℕ) := Fin (tubeN (tubeLeg c q))

abbrev St (c : ℕ) := (Ix c 0 × Ix c 1) × Ix c 2 × Ix c 3

noncomputable def G (c w q q' : ℕ) : Matrix (Ix c q × Ix c q') (Ix c q × Ix c q') ℝ :=
  gate (leg w (tubeLeg c q) (hxDim (c / 6)) _) (leg w (tubeLeg c q') _ _)

noncomputable def F1 (c : ℕ) : Matrix (St c) (St c) ℝ := G c 0 0 1 ⊗ₖ G c 0 2 3

noncomputable def F2 (c : ℕ) : Matrix (St c) (St c) ℝ :=
  (G c 1 0 2 ⊗ₖ G c 1 1 3).submatrix (Equiv.prodProdProdComm _ _ _ _) (Equiv.prodProdProdComm _ _ _ _)

end Tube

end

section -- Tube.Sparse


/-! Sparse vectors, vectors cut to a box, and their products. -/

namespace Tube
open Matrix Finset Cyl

variable {P ι κ : Type*} {n n' d h B B' : ℕ} {x : ℕ → ℝ} {p : ℕ → ι} {f g : ℕ → ℕ → ℝ}

lemma sum_runs {M : Type} [AddCommMonoid M] (l : ℕ → ℕ) (n : ℕ) (f : ℕ → M) :
    ∑ k ∈ range (∑ r ∈ range n, l r), f k = ∑ r ∈ range n, ∑ k ∈ range (l r), f (∑ i ∈ range r, l i + k) := by
  induction n with
  --> ⊢ ∑ k ∈ range (∑ r ∈ range 0, l r), f k = ∑ r ∈ range 0, ∑ k ∈ range (l r), f (∑ i ∈ range r, l i + k)
  | zero => rfl
  --> ih : ∑ k ∈ range (∑ r ∈ range n, l r), f k = ∑ r ∈ range n, ∑ k ∈ range (l r), f (∑ i ∈ range r, l i + k)
  --> ⊢ ∑ k ∈ range (∑ r ∈ range (n + 1), l r), f k = ∑ r ∈ range (n + 1), …
  | succ n ih => rw [sum_range_succ, sum_range_succ, sum_range_add, ih]

lemma sum_mul_range {M : Type} [AddCommMonoid M] (n B : ℕ) (f : ℕ → M) :
    ∑ k ∈ range (n * B), f k = ∑ a ∈ range n, ∑ b ∈ range B, f (a * B + b) := by
  simpa using sum_runs (fun _ => B) n f

lemma divmod (hb : h < B) (a : ℕ) : (a * B + h) / B = a ∧ (a * B + h) % B = h :=
  (Nat.div_mod_unique (by omega)).2 ⟨by ring, hb⟩

def boxed (n n' B B' : ℕ) (f : ℕ → ℕ → ℝ) (z : Fin n × Fin n') : ℝ := if z.1 < B ∧ z.2 < B' then f z.1 z.2 else 0

lemma boxed_sub : boxed n n' B B' f - boxed n n' B B' g = boxed n n' B B' fun a b => f a b - g a b := by
  ext; /-> x✝ : Fin n × Fin n'  ⊢ (boxed n n' B B' f - boxed n n' B B' g) x✝ = boxed n n' B B' (fun a b => f a b - g a b) x✝ -/ simp [boxed, ite_sub_ite]

lemma sum_lt (le : B ≤ n) (f : ℕ → ℝ) : ∑ a ∈ range B, f a = ∑ a : Fin n, if a < B then f a else 0 := by
  rw [← sum_range fun a => if a < B then f a else 0, ← sum_filter]
  --> ⊢ ∑ a ∈ range B, f a = ∑ a ∈ range n with a < B, f a
  congr 1; /-> ⊢ range B = {a ∈ range n | a < B} -/ grind

lemma boxed_dot (le : B ≤ n) (le' : B' ≤ n') :
    boxed n n' B B' f ⬝ᵥ boxed n n' B B' g = ∑ a ∈ range B, ∑ b ∈ range B', f a b * g a b := by
  simp +contextual [sum_lt le, sum_lt le', dotProduct, boxed, Fintype.sum_prod_type, ite_and]

lemma len_boxed (le : B ≤ n) (le' : B' ≤ n') : len (boxed n n' B B' f) = √(∑ a ∈ range B, ∑ b ∈ range B', f a b ^ 2) := by
  simp only [len, sq, ← boxed_dot le le', dotProduct]

lemma len_tail (le : B ≤ n) : len (boxed n d n d f - boxed n d B d g) =
    √(∑ a ∈ range B, ∑ s ∈ range d, (f a s - g a s) ^ 2 + ∑ a ∈ range n, if a < B then 0 else ∑ s ∈ range d, f a s ^ 2) := by
  rw [len, sum_lt le, sum_range, ← sum_add_distrib, Fintype.sum_prod_type]
  --> ⊢ √(∑ x, ∑ y, (boxed n d n d f - boxed n d B d g) (x, y) ^ 2) = √(∑ x, ((if ↑x < B then ∑ s ∈ range d, (f (↑x) s - g (↑x) s) ^ 2 else 0) + if ↑x < B then 0 else ∑ s ∈ range d, f (↑x) s ^ 2))
  congr! 2 with a
  --> a : Fin n;  a✝ : a ∈ univ
  --> ⊢ ∑ y, (boxed n d n d f - boxed n d B d g) (a, y) ^ 2 = (if ↑a < B then ∑ s ∈ range d, (f (↑a) s - g (↑a) s) ^ 2 else 0) + if ↑a < B then 0 else ∑ s ∈ range d, f (↑a) s ^ 2
  split_ifs with H <;> simp [boxed, H, sum_range]

lemma len_boxed_le (le : B ≤ n) (le' : B' ≤ n') {S : ℝ} (S0 : 0 < S) (H : ∀ a < B, ∀ b < B', |f a b| ≤ S⁻¹) :
    len (boxed n n' B B' f) ≤ √(B * B' : ℕ) / S := by
  grw [len_boxed le le', sum_le_sum fun a ha => sum_le_sum fun b hb =>
    sq_le_sq.2 ((H a (mem_range.1 ha) b (mem_range.1 hb)).trans (le_abs_self _))]
  --> ⊢ √(∑ i ∈ range B, ∑ i ∈ range B', S⁻¹ ^ 2) ≤ √↑(B * B') / S
  simp [S0.le, div_eq_mul_inv, mul_assoc]

variable [Fintype P] [Fintype ι] [Fintype κ]

def join (X : ι × P → ℝ) (Y : κ × P → ℝ) (z : ι × κ) : ℝ := ∑ s, X (z.1, s) * Y (z.2, s)

lemma join_boxed : join (boxed n d B d f) (boxed n' d B' d g) = boxed n n' B B' fun a b => ∑ s ∈ range d, f a s * g b s := by
  ext z; /-> z : Fin n × Fin n'  ⊢ join (boxed n d B d f) (boxed n' d B' d g) z = boxed n n' B B' (fun a b => ∑ s ∈ range d, f a s * g b s) z -/ by_cases H : z.1 < B <;> simp [join, boxed, H, sum_range]

lemma len_join (X : ι × P → ℝ) (Y : κ × P → ℝ) : len (join X Y) ≤ len X * len Y := by
  rw [len_le_iff (mul_nonneg (len_nonneg X) (len_nonneg Y))]
  --> ⊢ len (join X Y) ^ 2 ≤ (len X * len Y) ^ 2
  simp only [mul_pow, len_sq, Fintype.sum_prod_type]
  --> ⊢ ∑ x, ∑ y, join X Y (x, y) ^ 2 ≤ (∑ x, ∑ y, X (x, y) ^ 2) * ∑ x, ∑ y, Y (x, y) ^ 2
  rw [sum_mul_sum]
  --> ⊢ ∑ x, ∑ y, join X Y (x, y) ^ 2 ≤ ∑ i, ∑ j, (∑ y, X (i, y) ^ 2) * ∑ y, Y (j, y) ^ 2
  exact sum_le_sum fun _ _ => sum_le_sum fun _ _ => sum_mul_sq_le_sq_mul_sq ..

lemma len_join_sub (X X' : ι × P → ℝ) (Y Y' : κ × P → ℝ) (y) :
    len (join X Y - y) ≤ len (X - X') * (len (Y - Y') + len Y') + len X' * len (Y - Y') + len (join X' Y' - y) := by
  have := len_nonneg (X - X')
  --> this : 0 ≤ len (X - X')
  grw [← len_add_le, ← len_join, ← len_join, ← len_add_le, ← len_add_le]
  --> ⊢ len (join X Y - y) ≤ len (join (X - X') (Y - Y' + Y') + join X' (Y - Y') + (join X' Y' - y))
  exact le_of_eq (congrArg _ (by ext; /-> x✝ : ι × κ  ⊢ (join X Y - y) x✝ = (join (X - X') (Y - Y' + Y') + join X' (Y - Y') + (join X' Y' - y)) x✝ -/ simp [join, sub_mul, mul_sub]))

def tens (x : ι → ℝ) (y : κ → ℝ) (z : ι × κ) : ℝ := x z.1 * y z.2

lemma tens_dot (x x' : ι → ℝ) (y y' : κ → ℝ) : tens x y ⬝ᵥ tens x' y' = x ⬝ᵥ x' * y ⬝ᵥ y' := by
  simp only [dotProduct, Fintype.sum_prod_type, sum_mul_sum, tens, mul_mul_mul_comm (x _) (y _)]

lemma len_tens (x : ι → ℝ) (y : κ → ℝ) : len (tens x y) = len x * len y := by
  simp only [← sq_eq_sq₀ (len_nonneg _) (mul_nonneg (len_nonneg x) (len_nonneg y)), mul_pow, len_sq_dot, tens_dot]

lemma close_tens {x x' : ι → ℝ} {y y' : κ → ℝ} {a b : ℝ} (h : len x' + len (x - x') ≤ a) (h' : len y' + len (y - y') ≤ b) :
    len (tens x' y') + len (tens x y - tens x' y') ≤ a * b := by
  have e : tens x y - tens x' y' = tens (x - x') (y - y') + tens x' (y - y') + tens (x - x') y' := by ext; simp [tens]; /-> x✝ : ι × κ  ⊢ x x✝.1 * y x✝.2 - x' x✝.1 * y' x✝.2 = (x x✝.1 - x' x✝.1) * (y x✝.2 - y' x✝.2) + x' x✝.1 * (y x✝.2 - y' x✝.2) + (x x✝.1 - x' x✝.1) * y' x✝.2 -/ ring
  grw [e, len_add_le, len_add_le]
  --> ⊢ len (tens x' y') + (len (tens (x - x') (y - y')) + len (tens x' (y - y')) + len (tens (x - x') y')) ≤ a * b
  simp only [len_tens]
  --> ⊢ len x' * len y' + (len (x - x') * len (y - y') + len x' * len (y - y') + len (x - x') * len y') ≤ a * b
  linarith [mul_le_mul h h' (add_nonneg (len_nonneg _) (len_nonneg _)) ((add_nonneg (len_nonneg _) (len_nonneg _)).trans h)]

lemma len_rest {g y : ℕ → ι → ℝ} {N : ℕ → ℝ} (le : h ≤ n) (H : ∀ k < n, len (y k) + len (g k - y k) ≤ N k) :
    len (∑ k ∈ range n, x k • g k - ∑ k ∈ range h, x k • y k) ≤ ∑ k ∈ range n, |x k| * (N k - if k < h then len (y k) else 0) := by
  rw [show range h = {k ∈ range n | k < h} by grind, sum_filter, ← sum_sub_distrib]
  --> ⊢ len (∑ x_1 ∈ range n, (x x_1 • g x_1 - if x_1 < h then x x_1 • y x_1 else 0)) ≤ …
  refine (le_sum_of_subadditive len (by simp [len]) len_add_le _ _).trans (sum_le_sum fun k hk => ?_)
  --> k : ℕ;  hk : k ∈ range n
  --> ⊢ len (x k • g k - if k < h then x k • y k else 0) ≤ |x k| * (N k - if k < h then len (y k) else 0)
  grw [← H k (mem_range.1 hk)]
  --> ⊢ … ≤ |x k| * (len (y k) + len (g k - y k) - if k < h then len (y k) else 0)
  split_ifs
  --> h✝ : k < h  ⊢ len (x k • g k - x k • y k) ≤ |x k| * (len (y k) + len (g k - y k) - len (y k))
  · simp [← smul_sub, len_smul]
  --> h✝ : ¬k < h  ⊢ len (x k • g k - 0) ≤ |x k| * (len (y k) + len (g k - y k) - 0)
  · grw [← len_add_le]; /-> ⊢ len (x k • g k - 0) ≤ |x k| * (len (y k + (g k - y k)) - 0) -/ simp [len_smul]

lemma len_res (z y v : ι → ℝ) (a : ℝ) : len (z - a • v) ≤ √(y ⬝ᵥ y - 2 * a * v ⬝ᵥ y + a ^ 2 * v ⬝ᵥ v) + len (z - y) := by
  grw [← sub_add_sub_cancel' y, len_add_le]
  --> ⊢ len (y - a • v) + len (z - y) ≤ √(y ⬝ᵥ y - 2 * a * v ⬝ᵥ y + a ^ 2 * v ⬝ᵥ v) + len (z - y)
  refine add_le_add (Real.le_sqrt_of_sq_le ?_) le_rfl
  --> ⊢ len (y - a • v) ^ 2 ≤ y ⬝ᵥ y - 2 * a * v ⬝ᵥ y + a ^ 2 * v ⬝ᵥ v
  simp only [len_sq_dot, sub_dotProduct, dotProduct_sub, smul_dotProduct, dotProduct_smul, smul_eq_mul, dotProduct_comm y v]
  --> ⊢ y ⬝ᵥ y - a * v ⬝ᵥ y - a * (v ⬝ᵥ y - a * v ⬝ᵥ v) ≤ y ⬝ᵥ y - 2 * a * v ⬝ᵥ y + a ^ 2 * v ⬝ᵥ v
  linarith

variable [DecidableEq ι]

def sp (n : ℕ) (x : ℕ → ℝ) (p : ℕ → ι) (z : ι) : ℝ := ∑ k ∈ range n, if z = p k then x k else 0

lemma sp_dot (y : ι → ℝ) : sp n x p ⬝ᵥ y = ∑ k ∈ range n, x k * y (p k) := by
  simp [dotProduct, sp, sum_mul, sum_comm (t := range n)]

lemma mulVec_sp (F : Matrix ι ι ℝ) : F *ᵥ sp n x p = ∑ k ∈ range n, x k • (F · (p k)) := by
  ext; /-> x✝ : ι  ⊢ (F *ᵥ sp n x p) x✝ = (∑ k ∈ range n, x k • fun x => F x (p k)) x✝ -/ simp [mulVec, dotProduct_comm _ (sp n x p), sp_dot]

end Tube

end

section -- Tube.Kernel





/-! The integer arithmetic of Tube/Layer.nl. -/

namespace Tube
open Matrix Finset Cyl Numerics1 NL

variable {c w g d B b r k n : ℕ}

lemma val_eq (x : ℕ) : tubeVal x = (x % 4294967296 : ℕ) / 1073741824 - 2 := by rw [tubeVal, tubeUnit]; norm_num; /-> ⊢ ↑(x % 4294967296) * (1 / 1073741824) = ↑(x % 4294967296) / 1073741824 -/ ring

lemma sq_eq (x y : ℕ) : tubeSq x y = (tubeVal x - tubeVal y) ^ 2 * 1152921504606846976 := by
  rw [val_eq, val_eq]
  --> ⊢ ↑(tubeSq x y) = (↑(x % 4294967296) / 1073741824 - 2 - (↑(y % 4294967296) / 1073741824 - 2)) ^ 2 * 1152921504606846976
  unfold tubeSq
  --> ⊢ ↑(have x := x % 4294967296; have y := y % 4294967296; have z := (x + y + 8589934592 - 2 * min x y) % 4294967296; z * z) = …
  extract_lets a b z
  --> a b z : ℕ
  --> ⊢ ↑(z * z) = (↑(x % 4294967296) / 1073741824 - 2 - (↑(y % 4294967296) / 1073741824 - 2)) ^ 2 * 1152921504606846976
  obtain h | h : x % 4294967296 = y % 4294967296 + z ∨ y % 4294967296 = x % 4294967296 + z := by omega
  all_goals rw [h]; push_cast; ring

lemma sq_zero (x : ℕ) : tubeSq x 2147483648 = tubeVal x ^ 2 * 1152921504606846976 := by
  norm_num [sq_eq, val_eq 2147483648]

lemma dist_eq (f : ℕ → ℕ → ℕ) (p q n : ℕ) :
    let F k i := f (max (p + k * 4 + 3) 3 - i) (max (q + k * 4 + 3) 3 - i)
    ∑ k ∈ range (n / 4), (F k 0 + F k 1 + F k 2 + F k 3) + ∑ k ∈ range (n % 4), f (p + (n / 4 * 4 + k)) (q + (n / 4 * 4 + k)) =
      ∑ k ∈ range n, f (p + k) (q + k) := by
  conv => intro F; rhs; rw [← n.div_add_mod' 4, sum_range_add, sum_mul_range]
  --> ⊢ let F := …; … = ∑ a ∈ range (n / 4), ∑ b ∈ range 4, f (p + (a * 4 + b)) (q + (a * 4 + b)) + ∑ x ∈ range (n % 4), f (p + (n / 4 * 4 + x)) (q + (n / 4 * 4 + x))
  refine congrArg (· + _) (sum_congr rfl fun k _ => ?_)
  --> k : ℕ;  x✝ : k ∈ range (n / 4)
  --> ⊢ (fun k i => …) k 0 + (fun k i => f (max (p + k * 4 + 3) 3 - i) (max (q + k * 4 + 3) 3 - i)) k 1 + (fun k i => f (max (p + k * 4 + 3) 3 - i) (max (q + k * 4 + 3) 3 - i)) k 2 + (fun k i => f (max (p + k * 4 + 3) 3 - i) (max (q + k * 4 + 3) 3 - i)) k 3 = ∑ b ∈ range 4, f (p + (k * 4 + b)) (q + (k * 4 + b))
  simp [sum_range_succ, ← add_assoc]
  --> ⊢ f (p + k * 4 + 3) (q + k * 4 + 3) + f (p + k * 4 + 2) (q + k * 4 + 2) + f (p + k * 4 + 1) (q + k * 4 + 1) + f (p + k * 4) (q + k * 4) = f (p + k * 4) (q + k * 4) + f (p + k * 4 + 1) (q + k * 4 + 1) + f (p + k * 4 + 2) (q + k * 4 + 2) + f (p + k * 4 + 3) (q + k * 4 + 3)
  omega

lemma polar (x y : ℕ → ℕ) (n : ℕ) : ∑ s ∈ range n, tubeVal (x s) * tubeVal (y s) =
    ((∑ s ∈ range n, tubeSq (x s) 2147483648 : ℕ) / 1152921504606846976 + (∑ s ∈ range n, tubeSq (y s) 2147483648 : ℕ) / 1152921504606846976
      - (∑ s ∈ range n, tubeSq (x s) (y s) : ℕ) / 1152921504606846976) / 2 := by
  simp only [Nat.cast_sum, sum_div, ← sum_add_distrib, ← sum_sub_distrib, sq_zero]
  --> ⊢ … = ∑ i ∈ range n, (tubeVal (x i) ^ 2 * 1152921504606846976 / 1152921504606846976 + tubeVal (y i) ^ 2 * 1152921504606846976 / 1152921504606846976 - ↑(tubeSq (x i) (y i)) / 1152921504606846976) / 2
  exact sum_congr rfl fun _ _ => by rw [sq_eq]; /-> x✝ : x✝¹ ∈ range n  ⊢ tubeVal (x x✝¹) * tubeVal (y x✝¹) = (tubeVal (x x✝¹) ^ 2 * 1152921504606846976 / 1152921504606846976 + tubeVal (y x✝¹) ^ 2 * 1152921504606846976 / 1152921504606846976 - (tubeVal (x x✝¹) - tubeVal (y x✝¹)) ^ 2 * 1152921504606846976 / 1152921504606846976) / 2 -/ ring

lemma entry_near {x y : ℕ → ℕ} {a D : ℕ} (ha : a < 2305843009213693952) (hb : b < 2305843009213693952)
    (hD : D = ∑ s ∈ range n, tubeSq (x s) (y s)) (ea : a = ∑ s ∈ range n, tubeSq (x s) 2147483648)
    (eb : b = ∑ s ∈ range n, tubeSq (y s) 2147483648) :
    |∑ s ∈ range n, tubeVal (x s) * tubeVal (y s) - tubeVal ((a + b + 4611686018427387904 - D) / 2147483648)| ≤ 1073741824⁻¹ := by
  have : D ≤ 2 * (a + b) := by
    rw [hD, ea, eb, ← sum_add_distrib, mul_sum]
    --> ⊢ ∑ s ∈ range n, tubeSq (x s) (y s) ≤ ∑ i ∈ range n, 2 * (tubeSq (x i) 2147483648 + tubeSq (y i) 2147483648)
    refine sum_le_sum fun s _ => ?_
    --> s : ℕ;  x✝ : s ∈ range n
    --> ⊢ tubeSq (x s) (y s) ≤ 2 * (tubeSq (x s) 2147483648 + tubeSq (y s) 2147483648)
    rify
    --> ⊢ ↑(tubeSq (x s) (y s)) ≤ 2 * (↑(tubeSq (x s) 2147483648) + ↑(tubeSq (y s) 2147483648))
    rw [sq_zero, sq_zero, sq_eq]
    --> ⊢ (tubeVal (x s) - tubeVal (y s)) ^ 2 * 1152921504606846976 ≤ 2 * (tubeVal (x s) ^ 2 * 1152921504606846976 + tubeVal (y s) ^ 2 * 1152921504606846976)
    linarith [sq_nonneg (tubeVal (x s) + tubeVal (y s))]
  rw [polar, ← ea, ← eb, ← hD, val_eq, abs_le]
  --> ⊢ -1073741824⁻¹ ≤ (↑a / 1152921504606846976 + ↑b / 1152921504606846976 - ↑D / 1152921504606846976) / 2 - (↑((a + b + 4611686018427387904 - D) / 2147483648 % 4294967296) / 1073741824 - 2) ∧ (↑a / 1152921504606846976 + ↑b / 1152921504606846976 - ↑D / 1152921504606846976) / 2 - (↑((a + b + 4611686018427387904 - D) / 2147483648 % 4294967296) / 1073741824 - 2) ≤ 1073741824⁻¹
  generalize he : _ % 4294967296 = e
  --> e : ℕ;  he : (a + b + 4611686018427387904 - D) / 2147483648 % 4294967296 = e
  --> ⊢ -1073741824⁻¹ ≤ … - (↑e / 1073741824 - 2) ∧ … - (↑e / 1073741824 - 2) ≤ 1073741824⁻¹
  clear hD ea eb
  obtain ⟨h1, h2⟩ : e * 2147483648 + D ≤ a + b + 4611686018427387904 ∧ a + b + 4611686018427387904 ≤ (e + 1) * 2147483648 + D := by omega
  rify at h1 h2
  --> h1 : ↑e * 2147483648 + ↑D ≤ ↑a + ↑b + 4611686018427387904
  --> h2 : ↑a + ↑b + 4611686018427387904 ≤ (↑e + 1) * 2147483648 + ↑D
  constructor <;> linarith only [h1, h2]

lemma tail_le (hb : b < B) (hg : g % 2 = 1 ∨ tubeN g ≤ B) : ∑ a ∈ range (tubeN g), (if a < B then 0 else ∑ s ∈ range d, tubeT w g s a b ^ 2) ≤ tubeTail w g d B b := by
  unfold tubeTail
  --> ⊢ … ≤ if g % 2 ≠ 0 ∧ w = 0 then 0 else ↑(∑ nlI ∈ range (tubeN g), if nlI < B then 0 else blkSquare (gmAt (g / 2) nlI b) d) / 1152921504606846976
  split_ifs with h
  --> h : g % 2 ≠ 0 ∧ w = 0
  --> ⊢ (∑ a ∈ range (tubeN g), if a < B then 0 else ∑ s ∈ range d, tubeT w g s a b ^ 2) ≤ 0
  · exact (sum_eq_zero fun a _ => ite_eq_left_iff.2 fun _ => by simp only [tubeT, h, show a ≠ b by omega]; simp).le
  --> h : ¬(g % 2 ≠ 0 ∧ w = 0)
  --> ⊢ (∑ a ∈ range (tubeN g), if a < B then 0 else ∑ s ∈ range d, tubeT w g s a b ^ 2) ≤ ↑(∑ nlI ∈ range (tubeN g), if nlI < B then 0 else blkSquare (gmAt (g / 2) nlI b) d) / 1152921504606846976
  rw [Nat.cast_sum, sum_div]
  --> ⊢ … ≤ ∑ i ∈ range (tubeN g), ↑(if i < B then 0 else blkSquare (gmAt (g / 2) i b) d) / 1152921504606846976
  gcongr with a ha
  --> a : ℕ;  ha : a ∈ range (tubeN g)
  --> ⊢ (if a < B then 0 else ∑ s ∈ range d, tubeT w g s a b ^ 2) ≤ ↑(if a < B then 0 else blkSquare (gmAt (g / 2) a b) d) / 1152921504606846976
  split_ifs
  --> h✝ : a < B  ⊢ 0 ≤ ↑0 / 1152921504606846976
  · positivity
  --> h✝ : ¬a < B
  --> ⊢ ∑ s ∈ range d, tubeT w g s a b ^ 2 ≤ ↑(blkSquare (gmAt (g / 2) a b) d) / 1152921504606846976
  obtain ⟨h1, h2⟩ : g % 2 ≠ 0 ∧ w ≠ 0 := by grind
  rw [blkSquare, ite_eq_right_iff.2 fun h => by simp [h, Blk.up_zero], Nat.cast_sum, sum_div]
  --> ⊢ ∑ s ∈ range d, tubeT w g s a b ^ 2 ≤ ∑ i ∈ range d, ↑((fun x => x * x) (blkUp (gmRaw (gmAt (g / 2) a b) i))) / 1152921504606846976
  refine sum_le_sum fun s _ => ?_
  --> s : ℕ;  x✝ : s ∈ range d
  --> ⊢ tubeT w g s a b ^ 2 ≤ ↑((fun x => x * x) (blkUp (gmRaw (gmAt (g / 2) a b) s))) / 1152921504606846976
  grw [← sq_abs, tubeT, if_neg h1, if_neg h2, gmGet, Blk.le_up, gmInt, Nat.cast_mul]
  --> ⊢ (↑… / 2 ^ 30) ^ 2 ≤ ↑(blkUp (gmRaw (gmAt (g / 2) a b) s)) * ↑(blkUp (gmRaw (gmAt (g / 2) a b) s)) / 1152921504606846976
  linarith

lemma err_eq (h : Side (g / 2) d) (hb : b < B) : tubeErr w g B b k =
    if k = 0 then ∑ a ∈ range B, ∑ s ∈ range d, (tubeT w g s a b - tubeVal (tubeQ w g s a b)) ^ 2 else tubeTail w g d B b := by
  rw [tubeErr, if_pos hb, ite_eq_right_iff.2 fun e => by rw [tubeMemo, ← e, if_pos hb]]
  --> ⊢ tubeSlice w g B b k = …
  simp only [tubeSlice, h.d_eq, sum_mul_range]
  --> ⊢ (if k = 0 then ∑ a ∈ range B, ∑ b_1 ∈ range d, (tubeT w g ((a * d + b_1) % d) ((a * d + b_1) / d) b - tubeVal (tubeQ w g ((a * d + b_1) % d) ((a * d + b_1) / d) b)) ^ 2 else tubeTail w g d B b) = …
  refine if_congr .rfl (sum_congr rfl fun a _ => sum_congr rfl fun s hs => ?_) rfl
  --> a : ℕ;  x✝ : a ∈ range B;  s : ℕ;  hs : s ∈ range d
  --> ⊢ (tubeT w g ((a * d + s) % d) ((a * d + s) / d) b - tubeVal (tubeQ w g ((a * d + s) % d) ((a * d + s) / d) b)) ^ 2 = …
  simp only [divmod (mem_range.1 hs)]

lemma ptr_mono (h : r ≤ n) : tubePtr c w r ≤ tubePtr c w n := sum_le_sum_of_subset (range_mono h)

lemma ptr_lt (hr : r < n) (hk : k < tubeRun c w r) : tubePtr c w r + k < tubePtr c w n :=
  lt_of_lt_of_le (by simpa [tubePtr, sum_range_succ]) (ptr_mono hr)

lemma sum_len (n : ℕ) (f : ℕ → ℝ) :
    ∑ k ∈ range (tubeLen c w n), f k = ∑ r ∈ range (tubeRuns c w n), ∑ k ∈ range (tubeRun c w r), f (tubePtr c w r + k) := sum_runs ..

lemma side_leg (hc : c < 6 * hxSlabs) {q : ℕ} (hq : q < 4) : Side (tubeLeg c q / 2) (hxDim (c / 6)) :=
  ⟨by grind [tubeLeg], congrArg _ (by grind [tubeLeg])⟩

variable [Layer.Holds]

lemma image_eq (hc : c < 6 * hxSlabs) (hw : w < 2) (hn : tubeRuns c w n ≤ tubeRuns c w 0) (f g : ℕ → ℝ) :
    ∑ r ∈ range (tubeRuns c w n), f (tubeIdx c w w 0 (tubePtr c w r)) * ∑ k ∈ range (tubeRun c w r), g (tubePtr c w r + k) * tubeX c w (tubePtr c w r + k) =
      ∑ k ∈ range (tubeLen c w n), tubeX c w k * (f (tubeIdx c w w 0 k) * g k) := by
  simp only [sum_len, mul_sum]
  --> ⊢ ∑ x ∈ range (tubeRuns c w n), ∑ i ∈ range (tubeRun c w x), f (tubeIdx c w w 0 (tubePtr c w x)) * (g (tubePtr c w x + i) * tubeX c w (tubePtr c w x + i)) = ∑ r ∈ range (tubeRuns c w n), ∑ k ∈ range (tubeRun c w r), tubeX c w (tubePtr c w r + k) * (f (tubeIdx c w w 0 (tubePtr c w r + k)) * g (tubePtr c w r + k))
  refine sum_congr rfl fun r hr => sum_congr rfl fun k hk => ?_
  --> r : ℕ;  hr : r ∈ range (tubeRuns c w n);  k : ℕ;  hk : k ∈ range (tubeRun c w r)
  --> ⊢ f (tubeIdx c w w 0 (tubePtr c w r)) * (g (tubePtr c w r + k) * tubeX c w (tubePtr c w r + k)) = …
  rw [(Layer.Holds.runs c hc w hw).2 r ((mem_range.1 hr).trans_le hn) k (mem_range.1 hk)]
  --> ⊢ … = tubeX c w (tubePtr c w r + k) * (f (tubeIdx c w w 0 (tubePtr c w r)) * g (tubePtr c w r + k))
  ring

lemma get_eq (hc : c < 6 * hxSlabs) (hw : w < 2) (a0 a1 a2 a3 : ℕ) : tubeGet c w a0 a1 a2 a3 = ∑ k ∈ range (tubeLen c w 0),
    if a0 = tubeAt c w k 0 ∧ a1 = tubeAt c w k 1 ∧ a2 = tubeAt c w k 2 ∧ a3 = tubeAt c w k 3 then tubeX c w k else 0 := by
  rw [sum_len]
  --> ⊢ tubeGet c w a0 a1 a2 a3 = ∑ r ∈ range (tubeRuns c w 0), ∑ k ∈ range (tubeRun c w r), if a0 = tubeAt c w (tubePtr c w r + k) 0 ∧ a1 = tubeAt c w (tubePtr c w r + k) 1 ∧ a2 = tubeAt c w (tubePtr c w r + k) 2 ∧ a3 = tubeAt c w (tubePtr c w r + k) 3 then tubeX c w (tubePtr c w r + k) else 0
  refine sum_congr rfl fun r hr => ite_eq_left_iff.2 fun ne => (sum_eq_zero fun k hk => if_neg fun e => ne ?_).symm
  --> r : ℕ;  hr : r ∈ range (tubeRuns c w 0);  ne : ¬(a0 * 256 + if w = 0 then a1 else a2) = tubeKey c w r
  --> k : ℕ;  hk : k ∈ range (tubeRun c w r)
  --> e : a0 = tubeAt c w (tubePtr c w r + k) 0 ∧ a1 = tubeAt c w (tubePtr c w r + k) 1 ∧ a2 = tubeAt c w (tubePtr c w r + k) 2 ∧ a3 = tubeAt c w (tubePtr c w r + k) 3
  --> ⊢ (a0 * 256 + if w = 0 then a1 else a2) = tubeKey c w r
  rw [mem_range] at hr hk
  --> hr : r < tubeRuns c w 0;  hk : k < tubeRun c w r
  have (y) (hy : y < 2) : tubeAt c w (tubePtr c w r) (tubePos w 0 y) = tubeAt c w (tubePtr c w r + k) (tubePos w 0 y) := by
    have := (Layer.Holds.pairs c hc w hw 0 two_pos y hy).2 w hw
    --> this : ∀ k < tubeLen c w 0, tubePair c w (0 * tubeTwo c w) y (tubeIdx c w w 0 k) = tubeAt c w k (tubePos w 0 y)
    have lt := ptr_lt hr hk
    --> lt : tubePtr c w r + k < tubePtr c w (tubeRuns c w 0)
    rw [← this _ lt, (Layer.Holds.runs c hc w hw).2 r hr k hk, this _ (Nat.lt_of_add_right_lt lt)]
  have e0 := this 0 two_pos
  --> e0 : tubeAt c w (tubePtr c w r) (tubePos w 0 0) = tubeAt c w (tubePtr c w r + k) (tubePos w 0 0)
  rw [show tubePos w 0 0 = 0 from ite_self _] at e0
  --> e0 : tubeAt c w (tubePtr c w r) 0 = tubeAt c w (tubePtr c w r + k) 0
  rw [tubeKey, if_pos (Nat.zero_lt_of_lt hk), e0, this 1 one_lt_two, tubePos]
  --> ⊢ … = tubeAt c w (tubePtr c w r + k) 0 * 256 + tubeAt c w (tubePtr c w r + k) (if w = 0 then 2 * 0 + 1 else 0 + 2 * 1)
  split <;> simp only [e]

lemma leg_pos (hc : c < 6 * hxSlabs) (q : ℕ) (hq : q < 4 := by decide) : NeZero (tubeN (tubeLeg c q)) := by
  have h := side_leg hc hq
  --> h : Side (tubeLeg c q / 2) (hxDim (c / 6))
  rw [tubeN, h.d_eq]
  --> ⊢ NeZero (if tubeLeg c q % 2 = 0 then hxDim (c / 6) else hxChi (tubeLeg c q / 2))
  split
  --> h✝ : tubeLeg c q % 2 = 0  ⊢ NeZero (hxDim (c / 6))
  exacts [.of_pos h.d_pos, .of_pos h.chi_pos]

end Tube

end

section -- Core.Count



/-! The number of matchings is a partition function. -/

namespace MD

open Finset

section

open Classical

variable {V : Type*} [Fintype V] (G : SimpleGraph V)

noncomputable def matchings (S : Finset V) : Finset (SimpleGraph V) :=
  {H | ∀ x y, H.Adj x y → G.Adj x y ∧ x ∈ S ∧ ∀ z, H.Adj x z → y = z}

theorem card_matchings_adj {S : Finset V} {u v : V} (hv : v ∈ S) (hu : u ∈ S) (h : G.Adj v u) :
    #{H ∈ matchings G S | H.Adj v u} = #(matchings G ((S.erase v).erase u)) := by
  have h1 := h.ne
  --> h1 : v ≠ u
  have h2 := h.symm
  --> h2 : G.Adj u v
  refine card_nbij' (· \ SimpleGraph.edge v u) (· ⊔ SimpleGraph.edge v u) ?_ ?_ ?_ ?_ <;> intro H hH <;>
    have h3 : ∀ x y, H.Adj x y → H.Adj y x := fun _ _ h => h.symm
  --> H : SimpleGraph V;  hH : H ∈ ↑({H ∈ matchings G S | H.Adj v u})
  --> h3 : ∀ (x y : V), H.Adj x y → H.Adj y x
  --> ⊢ (fun x => x \ SimpleGraph.edge v u) H ∈ ↑(matchings G ((S.erase v).erase u))
  all_goals
    simp only [matchings, mem_coe, mem_filter, mem_univ, true_and, mem_erase, SimpleGraph.ext_iff, funext_iff,
      eq_iff_iff, SimpleGraph.sdiff_adj, SimpleGraph.sup_adj, SimpleGraph.edge_adj] at hH ⊢
    grind

theorem card_matchings (S : Finset V) :
    (#(matchings G S) : ℝ) = Z (fun _ => 1) (fun x y => if G.Adj x y then 1 else 0) S := by
  have h0 : matchings G ∅ = {⊥} := by
    ext H
    --> H : SimpleGraph V  ⊢ H ∈ matchings G ∅ ↔ H ∈ {⊥}
    simp [matchings, SimpleGraph.ext_iff, funext_iff]
  refine (Z_unique (z := fun _ => 1) (w := fun x y => if G.Adj x y then 1 else 0)
    (fun x y => if_congr (G.adj_comm x y) rfl rfl) (fun S => (#(matchings G S) : ℝ)) ?_).trans (by simp [h0])
  --> ⊢ ∀ T ⊆ S, T.Nonempty → ∃ v ∈ T, ↑(#(matchings G T)) = 1 * ↑(#(matchings G (T.erase v))) + ∑ u ∈ T.erase v, (if G.Adj v u then 1 else 0) * ↑(#(matchings G ((T.erase v).erase u)))
  rintro T - ⟨v, hv⟩
  --> T : Finset V;  v : V;  hv : v ∈ T
  refine ⟨v, hv, ?_⟩
  --> ⊢ ↑(#(matchings G T)) = 1 * ↑(#(matchings G (T.erase v))) + ∑ u ∈ T.erase v, (if G.Adj v u then 1 else 0) * ↑(#(matchings G ((T.erase v).erase u)))
  have h1 : ∀ H ∈ matchings G T,
      (1 : ℝ) = (if ∀ u, ¬H.Adj v u then 1 else 0) + ∑ u ∈ T.erase v, if H.Adj v u then 1 else 0 := by
    intro H hH
    --> H : SimpleGraph V;  hH : H ∈ matchings G T
    replace hH := (mem_filter.1 hH).2
    --> hH : ∀ (x y : V), H.Adj x y → G.Adj x y ∧ x ∈ T ∧ ∀ (z : V), H.Adj x z → y = z
    split_ifs with h
    --> h : ∀ (u : V), ¬H.Adj v u  ⊢ 1 = 1 + ∑ u ∈ T.erase v, if H.Adj v u then 1 else 0
    · simp [h]
    --> h : ¬∀ (u : V), ¬H.Adj v u  ⊢ 1 = 0 + ∑ u ∈ T.erase v, if H.Adj v u then 1 else 0
    · obtain ⟨u, hu⟩ := _root_.not_forall_not.1 h
      --> u : V;  hu : H.Adj v u
      rw [sum_eq_single_of_mem u (mem_erase.2 ⟨hu.ne', (hH u v hu.symm).2.1⟩)
        fun x _ hx => if_neg fun e => hx ((hH v x e).2.2 u hu), if_pos hu, zero_add]
  rw [cast_card, sum_congr rfl h1, sum_add_distrib, sum_comm, one_mul, sum_boole]
  --> ⊢ (↑(#({x ∈ matchings G T | ∀ (u : V), ¬x.Adj v u})) + ∑ y ∈ T.erase v, ∑ x ∈ matchings G T, if x.Adj v y then 1 else 0) = ↑(#(matchings G (T.erase v))) + …
  congr 1
  --> ⊢ ↑(#({x ∈ matchings G T | ∀ (u : V), ¬x.Adj v u})) = ↑(#(matchings G (T.erase v)))
  · congr 2
    --> ⊢ {x ∈ matchings G T | ∀ (u : V), ¬x.Adj v u} = matchings G (T.erase v)
    ext H
    --> H : SimpleGraph V  ⊢ H ∈ {x ∈ matchings G T | ∀ (u : V), ¬x.Adj v u} ↔ H ∈ matchings G (T.erase v)
    have h3 : ∀ x y, H.Adj x y → H.Adj y x := fun _ _ h => h.symm
    simp only [matchings, mem_filter, mem_univ, true_and, mem_erase]
    --> ⊢ ((∀ (x y : V), H.Adj x y → G.Adj x y ∧ x ∈ T ∧ ∀ (z : V), H.Adj x z → y = z) ∧ ∀ (u : V), ¬H.Adj v u) ↔ ∀ (x y : V), H.Adj x y → G.Adj x y ∧ (x ≠ v ∧ x ∈ T) ∧ ∀ (z : V), H.Adj x z → y = z
    grind
  --> ⊢ (∑ y ∈ T.erase v, …) = …
  · refine sum_congr rfl fun u hu => ?_
    --> u : V;  hu : u ∈ T.erase v  ⊢ (∑ x ∈ matchings G T, if x.Adj v u then 1 else 0) = …
    split_ifs with h
    --> h : G.Adj v u
    --> ⊢ (∑ x ∈ matchings G T, if x.Adj v u then 1 else 0) = 1 * ↑(#(matchings G ((T.erase v).erase u)))
    · rw [sum_boole, one_mul, card_matchings_adj G hv (mem_of_mem_erase hu) h]
    --> h : ¬G.Adj v u
    --> ⊢ (∑ x ∈ matchings G T, if x.Adj v u then 1 else 0) = 0 * ↑(#(matchings G ((T.erase v).erase u)))
    · rw [zero_mul]
      --> ⊢ (∑ x ∈ matchings G T, if x.Adj v u then 1 else 0) = 0
      exact sum_eq_zero fun H hH => if_neg fun e => h ((mem_filter.1 hH).2 v u e).1

theorem natCard_matchings :
    (Nat.card {H : SimpleGraph V // H ≤ G ∧ ∀ x y z, H.Adj x y → H.Adj x z → y = z} : ℝ) =
      Z (fun _ => 1) (fun x y => if G.Adj x y then 1 else 0) univ := by
  rw [← card_matchings, Nat.card_eq_fintype_card, Fintype.card_subtype, matchings]
  --> ⊢ ↑(#{x | x ≤ G ∧ ∀ (x_1 y z : V), x.Adj x_1 y → x.Adj x_1 z → y = z}) = ↑(#{H | ∀ (x y : V), H.Adj x y → G.Adj x y ∧ x ∈ univ ∧ ∀ (z : V), H.Adj x z → y = z})
  congr 2
  --> ⊢ {x | x ≤ G ∧ ∀ (x_1 y z : V), x.Adj x_1 y → x.Adj x_1 z → y = z} = {H | ∀ (x y : V), H.Adj x y → G.Adj x y ∧ x ∈ univ ∧ ∀ (z : V), H.Adj x z → y = z}
  exact filter_congr fun H _ => ⟨fun h x y e => ⟨h.1 e, mem_univ _, fun z => h.2 x y z e⟩,
    fun h => ⟨fun x y e => (h x y e).1, fun x y z e => (h x y e).2.2 z⟩⟩

end

def latW (x y : Problem.Site) : ℝ := if y - x ∈ Problem.steps ∨ x - y ∈ Problem.steps then 1 else 0

theorem latW_pos : Pos (fun _ => 1) latW :=
  ⟨fun _ _ => if_congr or_comm rfl rfl, fun _ => one_pos, fun _ _ => by unfold latW; /-> ⊢ 0 ≤ if x✝ - x✝¹ ∈ Problem.steps ∨ x✝¹ - x✝ ∈ Problem.steps then 1 else 0 -/ positivity⟩

theorem count_eq_Z (L : ℕ) : (Problem.count L : ℝ) = Z (fun _ => 1) latW (Problem.cube L) := by
  rw [Problem.count, natCard_matchings]
  --> ⊢ Z (fun x => 1) (fun x y => if (Problem.grid L).Adj x y then 1 else 0) univ = …
  refine Z_bij (fun x y => by rw [(Problem.grid L).adj_comm x y]) latW_pos.symm Subtype.val
    (fun v _ => v.2) (fun _ _ _ _ => Subtype.ext) (fun x hx => ⟨⟨x, hx⟩, mem_univ _, rfl⟩) (fun _ _ => rfl)
    fun u _ v _ h => ?_
  --> u : ↥(Problem.cube L);  x✝¹ : u ∈ univ;  v : ↥(Problem.cube L);  x✝ : v ∈ univ;  h : u ≠ v
  --> ⊢ latW ↑u ↑v = if (Problem.grid L).Adj u v then 1 else 0
  simp [latW, Problem.grid, h]

end MD

end

section -- Core.Value



/-! The link between slabs and `value`. -/

namespace MD

open Finset Filter Topology

theorem plain_good (m : ℕ) : (layered m (fun _ => 1) fun _ => 1).Good :=
  layered_good (by norm_num) (by norm_num) (by norm_num)

theorem plain_pos {C : Type*} [DecidableEq C] [AddCommGroup C] (m : ℕ) (g h : C) :
    Pos (fun _ => 1) ((layered m (fun _ => 1) fun _ => 1).W (triAdj g h)) :=
  ⟨Col.W_symm (plain_good m).c_symm (plain_good m).w_symm (triAdj_symm g h), fun _ => one_pos, fun p q => by
    --> ⊢ 0 ≤ (layered m (fun x => 1) fun x => 1).W (triAdj g h) p q
    have := triAdj_nonneg g h p.1 q.1
    --> this : 0 ≤ triAdj g h p.1 q.1
    simp only [Col.W, layered]
    --> ⊢ 0 ≤ (if p.1 = q.1 then if p.2 + 1 = q.2 ∨ q.2 + 1 = p.2 then 1 else 0 else 0) + triAdj g h p.1 q.1 * if p.2 = q.2 then 1 else 0
    positivity⟩

theorem count_eq_slab (L : ℕ) : (Problem.count L : ℝ) =
    (layered L (fun _ => 1) fun _ => 1).Z planeAdj (Ico (0 : ℤ) L ×ˢ Ico (0 : ℤ) L) := by
  rw [count_eq_Z]
  --> ⊢ Z (fun x => 1) latW (Problem.cube L) = (layered L (fun x => 1) fun x => 1).Z planeAdj (Ico 0 ↑L ×ˢ Ico 0 ↑L)
  refine (Z_bij (plain_pos L _ _).symm latW_pos.symm (fun p : (ℤ × ℤ) × ℕ => (p.1.1, p.1.2, p.2))
    ?_ ?_ ?_ (fun _ _ => rfl) ?_).symm
  --> ⊢ ∀ v ∈ (Ico 0 ↑L ×ˢ Ico 0 ↑L) ×ˢ range (layered L (fun x => 1) fun x => 1).m, (v.1.1, v.1.2, ↑v.2) ∈ Problem.cube L
  · simp +contextual [Problem.cube, layered]
  --> ⊢ ∀ u ∈ (Ico 0 ↑L ×ˢ Ico 0 ↑L) ×ˢ range (layered L (fun x => 1) fun x => 1).m, ∀ v ∈ (Ico 0 ↑L ×ˢ Ico 0 ↑L) ×ˢ range (layered L (fun x => 1) fun x => 1).m, (u.1.1, u.1.2, ↑u.2) = (v.1.1, v.1.2, ↑v.2) → u = v
  · rintro ⟨⟨_, _⟩, _⟩ - ⟨⟨_, _⟩, _⟩ - ⟨⟩
    --> fst✝ snd✝ : ℤ  ⊢ ((fst✝, snd✝), snd✝¹) = ((fst✝, snd✝), snd✝¹)
    rfl
  --> ⊢ ∀ x ∈ Problem.cube L, ∃ v ∈ (Ico 0 ↑L ×ˢ Ico 0 ↑L) ×ˢ range (layered L (fun x => 1) fun x => 1).m, (v.1.1, v.1.2, ↑v.2) = x
  · rintro ⟨x, y, k⟩ h
    --> x y k : ℤ;  h : (x, y, k) ∈ Problem.cube L
    --> ⊢ ∃ v ∈ (Ico 0 ↑L ×ˢ Ico 0 ↑L) ×ˢ range (layered L (fun x => 1) fun x => 1).m, (v.1.1, v.1.2, ↑v.2) = (x, y, k)
    simp only [Problem.cube, mem_product, mem_Ico] at h
    --> h : (0 ≤ x ∧ x < ↑L) ∧ (0 ≤ y ∧ y < ↑L) ∧ 0 ≤ k ∧ k < ↑L
    lift k to ℕ using h.2.2.1
    --> k : ℕ;  h : (0 ≤ x ∧ x < ↑L) ∧ (0 ≤ y ∧ y < ↑L) ∧ 0 ≤ ↑k ∧ ↑k < ↑L
    --> ⊢ ∃ v ∈ (Ico 0 ↑L ×ˢ Ico 0 ↑L) ×ˢ range (layered L (fun x => 1) fun x => 1).m, (v.1.1, v.1.2, ↑v.2) = (x, y, ↑k)
    exact ⟨((x, y), k), by simp [layered]; omega, rfl⟩
  --> ⊢ ∀ u ∈ (Ico 0 ↑L ×ˢ Ico 0 ↑L) ×ˢ range (layered L (fun x => 1) fun x => 1).m, ∀ v ∈ (Ico 0 ↑L ×ˢ Ico 0 ↑L) ×ˢ range (layered L (fun x => 1) fun x => 1).m, u ≠ v → latW (u.1.1, u.1.2, ↑u.2) (v.1.1, v.1.2, ↑v.2) = (layered L (fun x => 1) fun x => 1).W (triAdj (1, 0) (0, 1)) u v
  · rintro ⟨x, k⟩ - ⟨y, l⟩ - -
    --> x : ℤ × ℤ;  k : ℕ;  y : ℤ × ℤ;  l : ℕ
    --> ⊢ latW ((x, k).1.1, (x, k).1.2, ↑(x, k).2) ((y, l).1.1, (y, l).1.2, ↑(y, l).2) = … (triAdj (1, 0) (0, 1)) (x, k) (y, l)
    have e : triAdj (1, 0) (0, 1) x y = if y - x ∈ triDirs then 1 else 0 := by
      rw [← sum_ite_eq' triDirs (y - x) fun _ => 1]
      --> ⊢ triAdj (1, 0) (0, 1) x y = ∑ x_1 ∈ triDirs, if x_1 = y - x then 1 else 0
      exact sum_congr rfl fun d _ => by simp [eq_sub_iff_add_eq']
    have e2 : ∀ (d : ℤ × ℤ) (c : ℤ), (d.1, d.2, c) ∈ Problem.steps ∨ (-d.1, -d.2, -c) ∈ Problem.steps ↔
        d = 0 ∧ (c = 1 ∨ c = -1) ∨ d ∈ triDirs ∧ c = 0 := fun d c => by
      --> d : ℤ × ℤ;  c : ℤ
      --> ⊢ (d.1, d.2, c) ∈ Problem.steps ∨ (-d.1, -d.2, -c) ∈ Problem.steps ↔ d = 0 ∧ (c = 1 ∨ c = -1) ∨ d ∈ triDirs ∧ c = 0
      by_cases h : c = 0 <;>
        simp [Problem.steps, triDirs, h, Prod.ext_iff, neg_eq_iff_eq_neg, or_assoc, and_or_left, and_assoc]
    have e3 := e2 (y - x) (l - k)
    --> e3 : ((y - x).1, (y - x).2, ↑l - ↑k) ∈ Problem.steps ∨ (-(y - x).1, -(y - x).2, -(↑l - ↑k)) ∈ Problem.steps ↔ y - x = 0 ∧ (↑l - ↑k = 1 ∨ ↑l - ↑k = -1) ∨ y - x ∈ triDirs ∧ ↑l - ↑k = 0
    simp only [Prod.fst_sub, Prod.snd_sub, neg_sub, sub_eq_zero, eq_comm (a := y)] at e3
    --> e3 : (y.1 - x.1, y.2 - x.2, ↑l - ↑k) ∈ Problem.steps ∨ (x.1 - y.1, x.2 - y.2, ↑k - ↑l) ∈ Problem.steps ↔ x = y ∧ (↑l - ↑k = 1 ∨ ↑l - ↑k = -1) ∨ y - x ∈ triDirs ∧ ↑l = ↑k
    rw [show (l : ℤ) - k = 1 ∨ (l : ℤ) - k = -1 ↔ k + 1 = l ∨ l + 1 = k by omega] at e3
    --> e3 : … ↔ x = y ∧ (k + 1 = l ∨ l + 1 = k) ∨ y - x ∈ triDirs ∧ ↑l = ↑k
    simp only [latW, Col.W, e, layered, Prod.mk_sub_mk, e3]
    --> ⊢ (if x = y ∧ (k + 1 = l ∨ l + 1 = k) ∨ y - x ∈ triDirs ∧ ↑l = ↑k then 1 else 0) = (if x = y then if k + 1 = l ∨ l + 1 = k then 1 else 0 else 0) + (if y - x ∈ triDirs then 1 else 0) * if k = l then 1 else 0
    by_cases h : k = l
    --> h : k = l
    · simp [h]
    --> h : ¬k = l
    · simp [h, Ne.symm h, ite_and]

theorem slabF_add_le (m n : ℕ) : slabF m (fun _ => 1) (fun _ => 1) + slabF n (fun _ => 1) (fun _ => 1) ≤
    slabF (m + n) (fun _ => 1) fun _ => 1 := by
  refine le_of_tendsto_of_tendsto' ((plain_good m).tendsto_torus.add (plain_good n).tendsto_torus)
    (plain_good _).tendsto_torus fun L => ?_
  --> L : ℕ
  --> ⊢ Real.log ((layered m (fun x => 1) fun x => 1).Z (torusAdj (L + 1)) univ) / ↑(L + 1) ^ 2 + Real.log ((layered n (fun x => 1) fun x => 1).Z (torusAdj (L + 1)) univ) / ↑(L + 1) ^ 2 ≤ Real.log ((layered (m + n) (fun x => 1) fun x => 1).Z (torusAdj (L + 1)) univ) / ↑(L + 1) ^ 2
  have p := plain_pos (m + n) ((1, 0) : ZMod (L + 1) × ZMod (L + 1)) (0, 1)
  --> p : Pos (fun x => 1) ((layered (m + n) (fun x => 1) fun x => 1).W (triAdj (1, 0) (0, 1)))
  have q := fun m => (plain_good m).Z_pos (a := torusAdj (L + 1)) (triAdj_symm _ _) (triAdj_nonneg _ _) univ
  --> q : ∀ (m : ℕ), 0 < (layered m (fun x => 1) fun x => 1).Z (torusAdj (L + 1)) univ
  rw [← add_div, ← Real.log_mul (q m).ne' (q n).ne']
  --> ⊢ Real.log (… (torusAdj (L + 1)) univ * … (torusAdj (L + 1)) univ) / ↑(L + 1) ^ 2 ≤ …
  refine div_le_div_of_nonneg_right (Real.log_le_log (mul_pos (q m) (q n)) ?_) (sq_nonneg _)
  --> ⊢ … * … ≤ … (torusAdj (L + 1)) univ
  have := Z_mul_le_union p.nonneg (A := univ ×ˢ range m) (B := univ ×ˢ (range n).map (addLeftEmbedding m))
    (disjoint_product.2 (.inr (disjoint_range_addLeftEmbedding _ _)))
  --> this : Z (fun x => 1) ((layered (m + n) (fun x => 1) fun x => 1).W (triAdj (1, 0) (0, 1))) (univ ×ˢ range m) * Z (fun x => 1) ((layered (m + n) (fun x => 1) fun x => 1).W (triAdj (1, 0) (0, 1))) (univ ×ˢ Finset.map (addLeftEmbedding m) (range n)) ≤ Z (fun x => 1) ((layered (m + n) (fun x => 1) fun x => 1).W (triAdj (1, 0) (0, 1))) (univ ×ˢ range m ∪ univ ×ˢ Finset.map (addLeftEmbedding m) (range n))
  rw [← product_union, ← range_add] at this
  --> this : … ≤ Z (fun x => 1) … (univ ×ˢ range (m + n))
  refine le_of_eq_of_le (congrArg _ ?_) this
  --> ⊢ … = Z (fun x => 1) (….W (triAdj (1, 0) (0, 1))) (univ ×ˢ Finset.map (addLeftEmbedding m) (range n))
  refine Z_bij p.symm p.symm (fun v => (v.1, m + v.2)) (by simp [layered]) (by simp +contextual) (by simp [layered])
    (fun _ _ => rfl) fun _ _ _ _ _ => by simp [Col.W, layered, add_assoc, torusAdj]

theorem Col.Good.Z_le {C : Type*} [DecidableEq C] [AddCommGroup C] {M : Col} (hM : M.Good) (g h : C)
    (S : Finset C) : M.Z (triAdj g h) S ≤ (∏ k : Fin M.m, 10 * M.z k) ^ #S := by
  have p := hM.tri_pos g h
  --> p : Pos (fun p => M.z ↑p.2) fun p q => M.W (triAdj g h) (p.1, ↑p.2) (q.1, ↑q.2)
  rw [Col.Z_eq_fin (Col.W_symm hM.c_symm hM.w_symm (triAdj_symm g h)), ← prod_const, ← prod_product']
  --> ⊢ MD.Z (fun p => M.z ↑p.2) (fun p q => M.W (triAdj g h) (p.1, ↑p.2) (q.1, ↑q.2)) (S ×ˢ univ) ≤ ∏ x ∈ S ×ˢ univ, 10 * M.z ↑x.2
  generalize S ×ˢ (univ : Finset (Fin M.m)) = T
  --> T : Finset (C × Fin M.m)
  --> ⊢ MD.Z (fun p => M.z ↑p.2) (fun p q => M.W (triAdj g h) (p.1, ↑p.2) (q.1, ↑q.2)) T ≤ ∏ x ∈ T, 10 * M.z ↑x.2
  induction T using Finset.induction with
  --> ⊢ MD.Z (fun p => M.z ↑p.2) (fun p q => M.W (triAdj g h) (p.1, ↑p.2) (q.1, ↑q.2)) ∅ ≤ ∏ x ∈ ∅, 10 * M.z ↑x.2
  | empty => simp
  | insert v T hv ih =>
    --> v : C × Fin M.m;  hv : v ∉ T
    --> ih : MD.Z (fun p => M.z ↑p.2) (fun p q => M.W (triAdj g h) (p.1, ↑p.2) (q.1, ↑q.2)) T ≤ ∏ x ∈ T, 10 * M.z ↑x.2
    --> ⊢ MD.Z (fun p => M.z ↑p.2) … (insert v T) ≤ ∏ x ∈ insert v T, 10 * M.z ↑x.2
    obtain ⟨x, k⟩ := v
    --> x : C;  k : Fin M.m;  hv : (x, k) ∉ T
    --> ⊢ MD.Z (fun p => M.z ↑p.2) … (insert (x, k) T) ≤ ∏ x ∈ insert (x, k) T, 10 * M.z ↑x.2
    have h1 := hM.r_eq g h zero_le_one (mem_insert_self (x, k) T)
    --> h1 : M.r g h 1 (insert (x, k) T) (x, k) = (M.z ↑k + ∑ i ∈ insert 0 triDirs ×ˢ univ, 1 * M.dirW k i * M.r g h 1 ((insert (x, k) T).erase (x, k)) (x + triMap g h i.1, i.2))⁻¹
    have h2 := (hM.field_mem g h zero_le_one T x k).2
    --> h2 : ∑ i ∈ insert 0 triDirs ×ˢ univ, 1 * M.dirW k i * M.r g h 1 T (x + triMap g h i.1, i.2) ≤ 1 * (8.76 * M.z ↑k)
    have h3 := hM.z_pos k k.2
    --> h3 : 0 < M.z ↑k
    rw [erase_insert hv, Col.r, ratio0, if_pos (mem_insert_self _ _), ← Col.r, ratio, erase_insert hv] at h1
    --> h1 : MD.Z (fun p => M.z ↑p.2) (fun p q => 1 * M.W (triAdj g h) (p.1, ↑p.2) (q.1, ↑q.2)) T / MD.Z (fun p => M.z ↑p.2) (fun p q => 1 * M.W (triAdj g h) (p.1, ↑p.2) (q.1, ↑q.2)) (insert (x, k) T) = (M.z ↑k + ∑ i ∈ insert 0 triDirs ×ˢ univ, 1 * M.dirW k i * M.r g h 1 T (x + triMap g h i.1, i.2))⁻¹
    simp only [one_mul] at h1 h2
    --> h1 : MD.Z (fun p => M.z ↑p.2) (fun p q => …) T / MD.Z (fun p => M.z ↑p.2) (fun p q => …) (insert (x, k) T) = (M.z ↑k + ∑ x_1 ∈ insert 0 triDirs ×ˢ univ, M.dirW k x_1 * M.r g h 1 T (x + triMap g h x_1.1, x_1.2))⁻¹
    --> h2 : ∑ x_1 ∈ insert 0 triDirs ×ˢ univ, M.dirW k x_1 * M.r g h 1 T (x + triMap g h x_1.1, x_1.2) ≤ 8.76 * M.z ↑k
    rw [← inv_div, inv_inj, div_eq_iff (MD.Z_pos p _).ne'] at h1
    --> h1 : … = … * MD.Z (fun p => M.z ↑p.2) (fun p q => M.W (triAdj g h) (p.1, ↑p.2) (q.1, ↑q.2)) T
    rw [h1, prod_insert hv]
    --> ⊢ (M.z ↑k + ∑ x_1 ∈ insert 0 triDirs ×ˢ univ, M.dirW k x_1 * M.r g h 1 T (x + triMap g h x_1.1, x_1.2)) * MD.Z (fun p => M.z ↑p.2) … T ≤ 10 * M.z ↑(x, k).2 * ∏ x ∈ T, 10 * M.z ↑x.2
    exact mul_le_mul (by linarith) ih (MD.Z_pos p _).le (by linarith)

theorem slabF_le (m : ℕ) : slabF m (fun _ => 1) (fun _ => 1) ≤ m * Real.log 10 := by
  refine le_of_tendsto' (plain_good m).tendsto_torus fun L => ?_
  --> L : ℕ
  --> ⊢ Real.log ((layered m (fun x => 1) fun x => 1).Z (torusAdj (L + 1)) univ) / ↑(L + 1) ^ 2 ≤ ↑m * Real.log 10
  rw [div_le_iff₀ (by positivity)]
  --> ⊢ Real.log ((layered m (fun x => 1) fun x => 1).Z (torusAdj (L + 1)) univ) ≤ ↑m * Real.log 10 * ↑(L + 1) ^ 2
  refine (Real.log_le_log ((plain_good m).Z_pos (triAdj_symm _ _) (triAdj_nonneg _ _) _)
    ((plain_good m).Z_le _ _ _)).trans_eq ?_
  --> ⊢ Real.log ((∏ k, 10 * (layered m (fun x => 1) fun x => 1).z ↑k) ^ #univ) = ↑m * Real.log 10 * ↑(L + 1) ^ 2
  rw [Real.log_pow, card_torus, mul_comm]
  --> ⊢ Real.log (∏ k, 10 * (layered m (fun x => 1) fun x => 1).z ↑k) * ↑(L + 1) ^ 2 = ↑m * Real.log 10 * ↑(L + 1) ^ 2
  change Real.log (∏ k : Fin m, 10 * 1) * _ = _
  --> ⊢ Real.log (∏ k, 10 * 1) * ↑(L + 1) ^ 2 = ↑m * Real.log 10 * ↑(L + 1) ^ 2
  simp

theorem abs_count_sub_le {L : ℕ} (hL : 0 < L) (R : ℕ) :
    |Real.log (Problem.count L) / (L : ℝ) ^ 3 - slabF L (fun _ => 1) (fun _ => 1) / L| ≤
      28 * 0.46 ^ R + 224 * R / L := by
  have h := (plain_good L).box L R
  --> h : |Real.log ((layered L (fun x => 1) fun x => 1).Z planeAdj (Ico 0 ↑L ×ˢ Ico 0 ↑L)) - ↑L ^ 2 * (layered L (fun x => 1) fun x => 1).F| ≤ ↑(layered L (fun x => 1) fun x => 1).m * 28 * (↑L ^ 2 * 0.46 ^ R + 8 * ↑R * ↑L)
  rw [← count_eq_slab] at h
  --> h : |Real.log ↑(Problem.count L) - …| ≤ …
  have h2 : (0 : ℝ) < L ^ 3 := by positivity
  refine le_of_mul_le_mul_left ((le_of_eq_of_le ?_ h).trans_eq ?_) h2
  --> ⊢ ↑L ^ 3 * … = |Real.log ↑(Problem.count L) - ↑L ^ 2 * (layered L (fun x => 1) fun x => 1).F|
  · nth_rw 1 [← abs_of_pos h2]
    --> ⊢ |↑L ^ 3| * … = …
    rw [← abs_mul, slabF]
    --> ⊢ |↑L ^ 3 * (… - … / ↑L)| = |Real.log ↑(Problem.count L) - ↑L ^ 2 * (layered L (fun x => 1) fun x => 1).F|
    field_simp
  --> ⊢ ↑(layered L (fun x => 1) fun x => 1).m * 28 * (↑L ^ 2 * 0.46 ^ R + 8 * ↑R * ↑L) = ↑L ^ 3 * (28 * 0.46 ^ R + 224 * ↑R / ↑L)
  · simp only [layered]
    --> ⊢ ↑L * 28 * (↑L ^ 2 * 0.46 ^ R + 8 * ↑R * ↑L) = ↑L ^ 3 * (28 * 0.46 ^ R + 224 * ↑R / ↑L)
    field_simp
    --> ⊢ 28 * (↑L * 0.46 ^ R + 8 * ↑R) = ↑L * 28 * 0.46 ^ R + ↑R * 224
    ring

theorem tendsto_both : Tendsto (fun m : ℕ => slabF m (fun _ => 1) (fun _ => 1) / m) atTop (𝓝 value) ∧
    Tendsto (fun L : ℕ => Real.log (Problem.count L) / (L : ℝ) ^ 3) atTop (𝓝 value) := by
  have h0 : Subadditive fun m => -slabF m (fun _ => 1) fun _ => 1 := fun m n => by
    --> m n : ℕ
    --> ⊢ (fun m => -slabF m (fun x => 1) fun x => 1) (m + n) ≤ (fun m => -slabF m (fun x => 1) fun x => 1) m + (fun m => -slabF m (fun x => 1) fun x => 1) n
    beta_reduce; /-> ⊢ (-slabF (m + n) (fun x => 1) fun x => 1) ≤ (-slabF m (fun x => 1) fun x => 1) + -slabF n (fun x => 1) fun x => 1 -/ linarith [slabF_add_le m n]
  --> h0 : Subadditive fun m => -slabF m (fun x => 1) fun x => 1
  have h1 := (h0.tendsto_lim ⟨-Real.log 10, Set.forall_mem_range.2 fun m => by
    --> m : ℕ  ⊢ -Real.log 10 ≤ (-slabF m (fun x => 1) fun x => 1) / ↑m
    rw [neg_div, neg_le_neg_iff]
    --> ⊢ (slabF m (fun x => 1) fun x => 1) / ↑m ≤ Real.log 10
    exact div_le_of_le_mul₀ m.cast_nonneg (by positivity) ((slabF_le m).trans_eq (mul_comm _ _))⟩).neg
  --> h1 : Tendsto (fun x => -((-slabF x (fun x => 1) fun x => 1) / ↑x)) atTop (𝓝 (-h0.lim))
  simp only [neg_div, neg_neg] at h1
  --> h1 : Tendsto (fun x => (slabF x (fun x => 1) fun x => 1) / ↑x) atTop (𝓝 (-h0.lim))
  have h2 : Tendsto (fun L : ℕ => Real.log (Problem.count L) / (L : ℝ) ^ 3) atTop (𝓝 (-h0.lim)) := by
    refine h1.congr_dist (Metric.tendsto_nhds.2 fun e he => ?_)
    --> e : ℝ;  he : e > 0
    --> ⊢ ∀ᶠ (x : ℕ) in atTop, dist (dist ((slabF x (fun x => 1) fun x => 1) / ↑x) (Real.log ↑(Problem.count x) / ↑x ^ 3)) 0 < e
    obtain ⟨R, hR⟩ := exists_pow_lt_of_lt_one (x := e / 56) (y := 0.46) (by positivity) (by norm_num)
    --> R : ℕ;  hR : 0.46 ^ R < e / 56
    filter_upwards [eventually_gt_atTop 0,
      (tendsto_const_div_atTop_nhds_zero_nat (224 * R : ℝ)).eventually_lt_const (half_pos he)] with L hL h
    --> L : ℕ;  hL : 0 < L;  h : 224 * ↑R / ↑L < e / 2
    --> ⊢ dist (dist ((slabF L (fun x => 1) fun x => 1) / ↑L) (Real.log ↑(Problem.count L) / ↑L ^ 3)) 0 < e
    rw [Real.dist_0_eq_abs, abs_dist, dist_comm, Real.dist_eq]
    --> ⊢ |Real.log ↑(Problem.count L) / ↑L ^ 3 - (slabF L (fun x => 1) fun x => 1) / ↑L| < e
    linarith [abs_count_sub_le hL R]
  rw [value, h2.limsup_eq]
  --> ⊢ Tendsto … atTop (𝓝 (-h0.lim)) ∧ Tendsto … atTop (𝓝 (-h0.lim))
  exact ⟨h1, h2⟩

theorem tendsto_slabF : Tendsto (fun m : ℕ => slabF m (fun _ => 1) (fun _ => 1) / m) atTop (𝓝 value) :=
  tendsto_both.1

end MD

end

section -- Walk.Poss


/-! The values that the tree recursion allows, given the removed set as seen from the current vertex. -/

namespace Walk
open Finset MD

abbrev Pt := (ℤ × ℤ) × ℤ

def dirs : Finset Pt := insert (0, 1) (insert (0, -1) (triDirs ×ˢ {0}))

/-- Mode 0 follows the walk upwards, and mode 1 round the cylinder. -/
def ht (m : ℕ) (p : Pt) : ℤ := if m = 0 then p.2 else 2 * p.1.2 - p.1.1

def Small (n : ℕ) (p : Pt) : Prop :=
  p.1.1.natAbs ≤ n ∧ p.1.2.natAbs ≤ n ∧ (p.1.1 - p.1.2).natAbs ≤ n ∧ p.2.natAbs ≤ n

def gen (m g : ℕ) (p : Pt) : Pt :=
  if g % 2 = 0 then ((-p.1.1, p.1.2 - p.1.1), p.2) else if m = 0 then ((-p.1.2, -p.1.1), p.2) else (p.1, -p.2)

variable {m n W D A B A' B' : ℕ} {t x y : ℝ} {M H H' : ℤ} {Z E K K' : Set Pt} {d p : Pt} {f : Pt → ℝ} {g : Pt → Pt}

@[simp] lemma ht_zero : ht m 0 = 0 := by simp [ht]
@[simp] lemma ht_add (p q : Pt) : ht m (p + q) = ht m p + ht m q := by unfold ht; split <;> simp; /-> h✝ : ¬m = 0  ⊢ 2 * (p.1.2 + q.1.2) - (p.1.1 + q.1.1) = 2 * p.1.2 - p.1.1 + (2 * q.1.2 - q.1.1) -/ ring
@[simp] lemma ht_neg (p : Pt) : ht m (-p) = -ht m p := by unfold ht; split <;> simp; /-> h✝ : ¬m = 0  ⊢ -(2 * p.1.2) + p.1.1 = p.1.1 - 2 * p.1.2 -/ ring
@[simp] lemma ht_sub (p q : Pt) : ht m (p - q) = ht m p - ht m q := by simp [sub_eq_add_neg]

lemma small_dirs : ∀ d ∈ dirs, Small 1 d := by unfold Small; /-> ⊢ ∀ d ∈ dirs, d.1.1.natAbs ≤ 1 ∧ d.1.2.natAbs ≤ 1 ∧ (d.1.1 - d.1.2).natAbs ≤ 1 ∧ d.2.natAbs ≤ 1 -/ decide

lemma Small.ht (h : Small n p) (m : ℕ) : (ht m p).natAbs ≤ 2 * n := by unfold Small Walk.ht at *; /-> h : p.1.1.natAbs ≤ n ∧ p.1.2.natAbs ≤ n ∧ (p.1.1 - p.1.2).natAbs ≤ n ∧ p.2.natAbs ≤ n  ⊢ (if m = 0 then p.2 else 2 * p.1.2 - p.1.1).natAbs ≤ 2 * n -/ split <;> omega

structure Mirror (m : ℕ) (g : Pt → Pt) : Prop where
  inv : ∀ p, g (g p) = p
  sub : ∀ p q, g (p - q) = g p - g q
  mem : ∀ d ∈ dirs, g d ∈ dirs
  small : ∀ p, Small 16 p → Small 16 (g p)
  abs : ∀ p, (ht m (g p)).natAbs = (ht m p).natAbs

lemma Mirror.zero (h : Mirror m g) : g 0 = 0 := by simpa using h.sub 0 0

lemma Mirror.add (h : Mirror m g) (p q : Pt) : g (p + q) = g p + g q := by
  rw [← sub_eq_iff_eq_add, ← h.sub, add_sub_cancel_right]

lemma ht_gen (k : ℕ) (p : Pt) : ht m (gen m k p) = ht m p := by unfold ht gen; split_ifs <;> simp; /-> h✝¹ : ¬m = 0;  h✝ : k % 2 = 0  ⊢ 2 * (p.1.2 - p.1.1) + p.1.1 = 2 * p.1.2 - p.1.1 -/ ring

lemma mirror_gen (m k : ℕ) : Mirror m (gen m k) := by
  refine ⟨fun p => ?_, fun p q => ?_, ?_, fun p => ?_, by simp [ht_gen]⟩ <;> unfold gen <;> split_ifs
  any_goals decide
  --> p : Pt;  h✝ : k % 2 = 0
  --> ⊢ ((-((-p.1.1, p.1.2 - p.1.1), p.2).1.1, ((-p.1.1, p.1.2 - p.1.1), p.2).1.2 - ((-p.1.1, p.1.2 - p.1.1), p.2).1.1), ((-p.1.1, p.1.2 - p.1.1), p.2).2) = p
  all_goals simp only [Small, Prod.ext_iff, Prod.fst_sub, Prod.snd_sub, and_true, true_and]; omega

lemma mirror_neg (m : ℕ) : Mirror m (-·) :=
  ⟨neg_neg, neg_sub', by decide, fun p => by simp only [Small, Prod.fst_neg, Prod.snd_neg]; omega, by simp⟩

/-- One step of the recursion, for `t` times the cavity ratio. -/
structure Node (t x : ℝ) (f : Pt → ℝ) : Prop where
  eq : x = t / (1 + ∑ d ∈ dirs, f d)
  nonneg : ∀ d, 0 ≤ f d
  le : ∀ d, f d ≤ t

/-- `Z` has the periods. Nothing is known once a removed point is `M` or more away in height. -/
def Poss (m : ℕ) (t : ℝ) (M : ℤ) (Z : Set Pt) : ℕ → Set Pt → ℝ → Prop
  | 0, _, _ => True
  | n + 1, E, x => (∀ p ∈ E, (ht m p).natAbs < M) → (0 ∈ E → x = 0) ∧
    (0 ∉ E → ∃ f, Node t x f ∧ ∀ d ∈ dirs, Poss m t M Z n {p | d + p ∈ E ∪ Z} (f d))

lemma Poss.mirror (h : Poss m t M Z n E x) (G : Mirror m g) : Poss m t M (g ⁻¹' Z) n (g ⁻¹' E) x := by
  induction n generalizing E x with
  --> h : Poss m t M Z 0 E x  ⊢ Poss m t M (g ⁻¹' Z) 0 (g ⁻¹' E) x
  | zero => trivial
  | succ n ih =>
    --> ih : ∀ {x : ℝ} {E : Set Pt}, Poss m t M Z n E x → Poss m t M (g ⁻¹' Z) n (g ⁻¹' E) x
    --> h : Poss m t M Z (n + 1) E x  ⊢ Poss m t M (g ⁻¹' Z) (n + 1) (g ⁻¹' E) x
    intro hE
    --> hE : ∀ p ∈ g ⁻¹' E, ↑(ht m p).natAbs < M
    --> ⊢ (0 ∈ g ⁻¹' E → x = 0) ∧ (0 ∉ g ⁻¹' E → ∃ f, Node t x f ∧ ∀ d ∈ dirs, Poss m t M (g ⁻¹' Z) n {p | d + p ∈ g ⁻¹' E ∪ g ⁻¹' Z} (f d))
    rw [Set.mem_preimage, G.zero]
    --> ⊢ (0 ∈ E → x = 0) ∧ (0 ∉ E → …)
    refine (h fun p hp => G.abs p ▸ hE _ (by rwa [Set.mem_preimage, G.inv])).imp_right fun h h0 => ?_
    --> h : 0 ∉ E → ∃ f, Node t x f ∧ ∀ d ∈ dirs, Poss m t M Z n {p | d + p ∈ E ∪ Z} (f d);  h0 : 0 ∉ E
    --> ⊢ ∃ f, Node t x f ∧ ∀ d ∈ dirs, Poss m t M (g ⁻¹' Z) n {p | d + p ∈ g ⁻¹' E ∪ g ⁻¹' Z} (f d)
    obtain ⟨f, N, h⟩ := h h0
    --> f : Pt → ℝ;  N : Node t x f;  h : ∀ d ∈ dirs, Poss m t M Z n {p | d + p ∈ E ∪ Z} (f d)
    refine ⟨fun d => f (g d), ⟨?_, fun _ => N.nonneg _, fun _ => N.le _⟩, fun d hd => ?_⟩
    --> ⊢ x = t / (1 + ∑ d ∈ dirs, f (g d))
    · rw [N.eq, sum_nbij' (f := fun d => f (g d)) g g G.mem G.mem (fun _ _ => G.inv _) (fun _ _ => G.inv _) fun _ _ => rfl]
    --> d : Pt;  hd : d ∈ dirs
    --> ⊢ Poss m t M (g ⁻¹' Z) n {p | d + p ∈ g ⁻¹' E ∪ g ⁻¹' Z} ((fun d => f (g d)) d)
    · simpa [G.add] using ih (h _ (G.mem d hd))

/-- Two values for one removed set, which contains `K` and otherwise lies at heights up to `H` (16 means anywhere).
Its heights range over `[-b, a]`, and that range can grow by `D`. -/
inductive Pair (m W : ℕ) (t : ℝ) (n D : ℕ) (K : Set Pt) (H : ℤ) (A B : ℕ) (x y : ℝ) : Prop
  | mk (M : ℤ) (Z E : Set Pt) (a b : ℕ) (zero : 0 ∈ Z) (ker : ∀ p ∈ Z, ht m p = 0 ∧ (Small 16 p → p = 0))
    (strip : ∀ p ∈ E, -b ≤ ht m p ∧ ht m p ≤ a)
    (size : A ≤ a ∧ B ≤ b ∧ W ≤ a + b ∧ a + b < M ∧ (D = 0 ∨ a + b + D + 2 ≤ M))
    (sure : K ⊆ E) (rest : H < 16 → ∀ p ∈ E, H < ht m p → ∃ k ∈ K, p - k ∈ Z)
    (left : Poss m t M Z n E x) (right : Poss m t M Z n E y)

structure Follows (m : ℕ) (d : Pt) (K K' : Set Pt) (H H' : ℤ) (A A' B B' : ℕ) : Prop where
  sure : ∀ p ∈ K', d + p ∈ insert 0 K
  rest : ∀ p, d + p ∈ insert 0 K → 16 ≤ H' ∨ ht m p ≤ H' ∨ p ∈ K'
  size : (16 ≤ H' ∨ H < 16 ∧ H ≤ ht m d + H') ∧ A' ≤ (A - ht m d).toNat ∧ B' ≤ (B + ht m d).toNat

lemma Mirror.ker (G : Mirror m g) (h : ∀ p ∈ Z, ht m p = 0 ∧ (Small 16 p → p = 0)) (p) (hp : p ∈ g ⁻¹' Z) :
    ht m p = 0 ∧ (Small 16 p → p = 0) :=
  (h _ hp).imp (by have := G.abs p; omega) fun h s => by rw [← G.inv p, h (G.small p s), G.zero]

namespace Pair

lemma symm : Pair m W t n D K H A B x y → Pair m W t n D K H A B y x
  | ⟨M, Z, E, a, b, h0, h1, h2, h3, h4, h5, hx, hy⟩ => ⟨M, Z, E, a, b, h0, h1, h2, h3, h4, h5, hy, hx⟩

lemma turn (k : ℕ) : Pair m W t n D (gen m k '' K) H A B x y → Pair m W t n D K H A B x y := by
  rintro ⟨M, Z, E, a, b, h0, h1, h2, h3, h4, h5, hx, hy⟩
  --> M : ℤ;  Z E : Set Pt;  a b : ℕ;  h0 : 0 ∈ Z;  h1 : ∀ p ∈ Z, ht m p = 0 ∧ (Small 16 p → p = 0)
  --> h2 : ∀ p ∈ E, -↑b ≤ ht m p ∧ ht m p ≤ ↑a
  --> h3 : A ≤ a ∧ B ≤ b ∧ W ≤ a + b ∧ ↑a + ↑b < M ∧ (D = 0 ∨ ↑a + ↑b + ↑D + 2 ≤ M);  h4 : gen m k '' K ⊆ E
  --> h5 : H < 16 → ∀ p ∈ E, H < ht m p → ∃ k_1 ∈ gen m k '' K, p - k_1 ∈ Z;  hx : Poss m t M Z n E x
  --> hy : Poss m t M Z n E y
  have G := mirror_gen m k
  --> G : Mirror m (gen m k)
  refine ⟨M, _, _, a, b, by rwa [Set.mem_preimage, G.zero], G.ker h1, fun p hp => ht_gen k p ▸ h2 _ hp, h3,
    Set.image_subset_iff.1 h4, fun h p hp l => ?_, hx.mirror G, hy.mirror G⟩
  --> h : H < 16;  p : Pt;  hp : p ∈ fun p => E (gen m k p);  l : H < ht m p
  --> ⊢ ∃ k_1 ∈ K, p - k_1 ∈ gen m k ⁻¹' Z
  obtain ⟨_, ⟨q, hq, rfl⟩, e⟩ := h5 h _ hp (by rwa [ht_gen])
  --> q : Pt;  hq : q ∈ K;  e : gen m k p - gen m k q ∈ Z
  exact ⟨q, hq, by rwa [← G.sub] at e⟩

lemma deep : Pair m W t n D K H A B x y → ∃ k : ℕ, k < 3 ∧
    Pair m W t n D ∅ (if k = 2 then 16 else k) k (if k = 2 then 2 else W - k) x y := by
  rintro ⟨M, Z, E, a, b, h0, h1, h2, ⟨-, -, h3⟩, -, -, hx, hy⟩
  --> M : ℤ;  Z E : Set Pt;  a b : ℕ;  h0 : 0 ∈ Z;  h1 : ∀ p ∈ Z, ht m p = 0 ∧ (Small 16 p → p = 0)
  --> h2 : ∀ p ∈ E, -↑b ≤ ht m p ∧ ht m p ≤ ↑a;  hx : Poss m t M Z n E x;  hy : Poss m t M Z n E y
  --> h3 : W ≤ a + b ∧ ↑a + ↑b < M ∧ (D = 0 ∨ ↑a + ↑b + ↑D + 2 ≤ M)
  wlog hab : a ≤ b generalizing Z E a b
  --> this : ∀ (Z E : Set Pt) (a b : ℕ), 0 ∈ Z → (∀ p ∈ Z, ht m p = 0 ∧ (Small 16 p → p = 0)) → (∀ p ∈ E, -↑b ≤ ht m p ∧ ht m p ≤ ↑a) → Poss m t M Z n E x → Poss m t M Z n E y → W ≤ a + b ∧ ↑a + ↑b < M ∧ (D = 0 ∨ ↑a + ↑b + ↑D + 2 ≤ M) → a ≤ b → ∃ k < 3, Pair m W t n D ∅ (if k = 2 then 16 else ↑k) k (if k = 2 then 2 else W - k) x y
  --> hab : ¬a ≤ b
  · have G := mirror_neg m
    --> G : Mirror m fun x => -x
    exact this _ _ b a (by exact h0) (G.ker h1) (fun p hp => by have := h2 (-p) hp; rw [ht_neg] at this; /-> p : Pt;  hp : p ∈ (fun x => -x) ⁻¹' E;  this : -↑b ≤ -ht m p ∧ -ht m p ≤ ↑a  ⊢ -↑a ≤ ht m p ∧ ht m p ≤ ↑b -/ omega)
      (hx.mirror G) (hy.mirror G) (by rwa [add_comm b, add_comm (b : ℤ)]) (le_of_not_ge hab)
  --> hab : a ≤ b
  exact ⟨min a 2, by omega, M, Z, E, a, b, h0, h1, h2, by split <;> omega, by simp,
    fun _ p hp _ => by have := h2 p hp; omega, hx, hy⟩

lemma step (h : Pair m W t (n + 1) D K H A B x y) :
    (x = 0 ∧ y = 0) ∧ ¬(H < 0 ∧ ∀ k ∈ K, Small 16 k ∧ k ≠ 0) ∨ 0 ∉ K ∧ ∃ f g, Node t x f ∧ Node t y g ∧
      ∀ d ∈ dirs, D ≠ 0 → ∀ {K' H' A' B'}, Follows m d K K' H H' A A' B B' →
        Pair m W t n (D - ((ht m d - A).toNat + (-ht m d - B).toNat)) K' H' A' B' (f d) (g d) := by
  obtain ⟨M, Z, E, a, b, h0, h1, h2, h3, h4, h5, hx, hy⟩ := h
  --> M : ℤ;  Z E : Set Pt;  a b : ℕ;  h0 : 0 ∈ Z;  h1 : ∀ p ∈ Z, ht m p = 0 ∧ (Small 16 p → p = 0)
  --> h2 : ∀ p ∈ E, -↑b ≤ ht m p ∧ ht m p ≤ ↑a
  --> h3 : A ≤ a ∧ B ≤ b ∧ W ≤ a + b ∧ ↑a + ↑b < M ∧ (D = 0 ∨ ↑a + ↑b + ↑D + 2 ≤ M);  h4 : K ⊆ E
  --> h5 : H < 16 → ∀ p ∈ E, H < ht m p → ∃ k ∈ K, p - k ∈ Z;  hx : Poss m t M Z (n + 1) E x
  --> hy : Poss m t M Z (n + 1) E y
  have nar (p) (hp : p ∈ E) : (ht m p).natAbs < M := by have := h2 p hp; /-> this : -↑b ≤ ht m p ∧ ht m p ≤ ↑a -/ omega
  by_cases e : 0 ∈ E
  --> e : 0 ∈ E
  · refine .inl ⟨⟨(hx nar).1 e, (hy nar).1 e⟩, fun ⟨l, s⟩ => ?_⟩
    --> x✝ : H < 0 ∧ ∀ k ∈ K, Small 16 k ∧ k ≠ 0;  l : H < 0;  s : ∀ k ∈ K, Small 16 k ∧ k ≠ 0  ⊢ False
    obtain ⟨k, hk, z⟩ := h5 (by omega) 0 e (by simpa)
    --> k : Pt;  hk : k ∈ K;  z : 0 - k ∈ Z
    rw [zero_sub] at z
    --> z : -k ∈ Z
    exact (s k hk).2 (neg_eq_zero.1 ((h1 _ z).2 ((mirror_neg m).small k (s k hk).1)))
  --> e : 0 ∉ E
  obtain ⟨f, Nf, hf⟩ := (hx nar).2 e
  --> f : Pt → ℝ;  Nf : Node t x f;  hf : ∀ d ∈ dirs, Poss m t M Z n {p | d + p ∈ E ∪ Z} (f d)
  obtain ⟨g, Ng, hg⟩ := (hy nar).2 e
  --> g : Pt → ℝ;  Ng : Node t y g;  hg : ∀ d ∈ dirs, Poss m t M Z n {p | d + p ∈ E ∪ Z} (g d)
  refine .inr ⟨mt (@h4 0) e, f, g, Nf, Ng, fun d hd hD K' H' A' B' ⟨F1, F2, F3, F4⟩ => ?_⟩
  --> d : Pt;  hd : d ∈ dirs;  hD : D ≠ 0;  K' : Set Pt;  H' : ℤ;  A' B' : ℕ
  --> x✝ : Follows m d K K' H H' A A' B B';  F1 : ∀ p ∈ K', d + p ∈ insert 0 K
  --> F2 : ∀ (p : Pt), d + p ∈ insert 0 K → 16 ≤ H' ∨ ht m p ≤ H' ∨ p ∈ K'
  --> F3 : 16 ≤ H' ∨ H < 16 ∧ H ≤ ht m d + H';  F4 : A' ≤ (↑A - ht m d).toNat ∧ B' ≤ (↑B + ht m d).toNat
  have := (small_dirs d hd).ht m
  --> this : (ht m d).natAbs ≤ 2 * 1
  refine ⟨M, Z, _, (a - ht m d).toNat, (b + ht m d).toNat, h0, h1, fun p hp => ?_, by clear * - h3 F3 F4 hD this; /-> ⊢ A' ≤ (↑a - ht m d).toNat ∧ B' ≤ (↑b + ht m d).toNat ∧ W ≤ (↑a - ht m d).toNat + (↑b + ht m d).toNat ∧ ↑(↑a - ht m d).toNat + ↑(↑b + ht m d).toNat < M ∧ (D - … = 0 ∨ ↑(↑a - ht m d).toNat + ↑(↑b + ht m d).toNat + ↑(D - ((ht m d - ↑A).toNat + (-ht m d - ↑B).toNat)) + 2 ≤ M) -/ and_intros <;> omega,
    fun p hp => (F1 p hp).symm.imp (@h4 _) fun e : _ = _ => e ▸ h0, fun h p hp l => ?_, hf d hd, hg d hd⟩
  --> p : Pt;  hp : p ∈ fun p => d + p ∈ E ∨ d + p ∈ Z
  --> ⊢ -↑(↑b + ht m d).toNat ≤ ht m p ∧ ht m p ≤ ↑(↑a - ht m d).toNat
  · have := hp.imp (h2 _) fun h => (h1 _ h).1
    --> this : -↑b ≤ ht m (d + p) ∧ ht m (d + p) ≤ ↑a ∨ ht m (d + p) = 0
    rw [ht_add] at this
    --> this : -↑b ≤ ht m d + ht m p ∧ ht m d + ht m p ≤ ↑a ∨ ht m d + ht m p = 0
    omega
  --> h : H' < 16;  p : Pt;  hp : p ∈ fun p => d + p ∈ E ∨ d + p ∈ Z;  l : H' < ht m p
  --> ⊢ ∃ k ∈ K', p - k ∈ Z
  · obtain ⟨k, hk, z⟩ : ∃ k ∈ insert 0 K, d + p - k ∈ Z := by
      rw [Set.exists_mem_insert, sub_zero]
      --> ⊢ d + p ∈ Z ∨ ∃ x ∈ K, d + p - x ∈ Z
      exact hp.symm.imp_right fun hp => h5 (by omega) _ hp (by rw [ht_add]; /-> hp : d + p ∈ E  ⊢ H < ht m d + ht m p -/ omega)
    obtain ⟨k, rfl⟩ := add_left_surjective d k
    --> hk : (fun x => d + x) k ∈ insert 0 K;  z : d + p - (fun x => d + x) k ∈ Z
    rw [add_sub_add_left_eq_sub] at z
    --> z : p - k ∈ Z
    have := (h1 _ z).1
    --> this : ht m (p - k) = 0
    rw [ht_sub] at this
    --> this : ht m p - ht m k = 0
    exact ⟨k, ((F2 k hk).resolve_left (by omega)).resolve_left (by omega), z⟩

end Pair

variable {C : Type*} [DecidableEq C] [AddCommGroup C] (u v : C)

def lift (p : Pt) : C × ℤ := (triMap u v p.1, p.2)

def wt (t : ℝ) (p q : C × ℤ) : ℝ := t * ∑ d ∈ dirs, if p + lift u v d = q then 1 else 0

lemma wt_eq (p q : C × ℤ) : wt u v t p q = t * ((if p.1 = q.1 then if p.2 + 1 = q.2 ∨ q.2 + 1 = p.2 then 1 else 0 else 0) +
    triAdj u v p.1 q.1 * if p.2 = q.2 then 1 else 0) := by
  rw [wt, dirs, sum_insert (by decide), sum_insert (by decide), ← add_assoc]
  --> ⊢ t * (((if p + lift u v (0, 1) = q then 1 else 0) + if p + lift u v (0, -1) = q then 1 else 0) + ∑ x ∈ triDirs ×ˢ {0}, if p + lift u v x = q then 1 else 0) = …
  congr 2
  --> ⊢ … = if p.1 = q.1 then … else 0
  · simp only [lift, triMap_zero, Prod.ext_iff, Prod.fst_add, Prod.snd_add, add_zero]
    --> ⊢ ((if p.1 = q.1 ∧ p.2 + 1 = q.2 then 1 else 0) + if p.1 = q.1 ∧ p.2 + -1 = q.2 then 1 else 0) = …
    grind
  --> ⊢ (∑ x ∈ triDirs ×ˢ {0}, if p + lift u v x = q then 1 else 0) = triAdj u v p.1 q.1 * if p.2 = q.2 then 1 else 0
  · by_cases h : p.2 = q.2 <;> simp [lift, triAdj, triMap, Prod.ext_iff, h, -sum_boole]

lemma wt_pos (h : 0 ≤ t) : Pos (fun _ => 1) (wt u v t) :=
  ⟨fun p q => by simp only [wt_eq, triAdj_symm u v p.1, eq_comm (a := p.1), eq_comm (a := p.2), or_comm],
    fun _ => one_pos, fun _ _ => by unfold wt; /-> ⊢ 0 ≤ t * ∑ d ∈ dirs, if x✝¹ + lift u v d = x✝ then 1 else 0 -/ positivity⟩

noncomputable def cav (t : ℝ) (S : Finset (C × ℤ)) (p : C × ℤ) : ℝ := t * ratio0 (fun _ => 1) (wt u v t) S p

lemma cav_nonneg (h : 0 ≤ t) (S p) : 0 ≤ cav u v t S p := mul_nonneg h (ratio0_nonneg (wt_pos u v h) ..)

lemma cav_le (h : 0 ≤ t) (S p) : cav u v t S p ≤ t := mul_le_of_le_one_right h ((ratio0_le (wt_pos u v h) ..).trans_eq inv_one)

lemma cav_node (h : 0 ≤ t) {S p} (hp : p ∈ S) : Node t (cav u v t S p) fun d => cav u v t (S.erase p) (p + lift u v d) := by
  refine ⟨?_, fun _ => cav_nonneg u v h .., fun _ => cav_le u v h ..⟩
  --> ⊢ cav u v t S p = t / (1 + ∑ d ∈ dirs, cav u v t (S.erase p) (p + lift u v d))
  rw [cav, ratio0, if_pos hp, ratio_eq (wt_pos u v h) hp, field]
  --> ⊢ t * (1 + ∑ u_1 ∈ S.erase p, wt u v t p u_1 * ratio (fun x => 1) (wt u v t) (S.erase p) u_1)⁻¹ = …
  simp only [wt, mul_sum, sum_mul]
  --> ⊢ t * (1 + ∑ x ∈ S.erase p, ∑ i ∈ dirs, (t * if p + lift u v i = x then 1 else 0) * ratio (fun x => 1) (wt u v t) (S.erase p) x)⁻¹ = …
  rw [sum_comm]
  --> ⊢ t * (1 + ∑ y ∈ dirs, ∑ x ∈ S.erase p, (t * if p + lift u v y = x then 1 else 0) * …)⁻¹ = …
  simp only [mul_ite, ite_mul, mul_one, mul_zero, zero_mul, sum_ite_eq, cav, ratio0, div_eq_mul_inv]

theorem poss_cav (h : 0 ≤ t) (h0 : 0 ∈ Z) {S o} (hZ : ∀ p, Small n p → (ht m p).natAbs < M → (p ∈ Z ↔ lift u v p = 0))
    (hE : ∀ p, Small n p → (∀ q ∈ E, (ht m q - ht m p).natAbs < M) → (p ∈ E ↔ o + lift u v p ∉ S)) :
    Poss m t M Z n E (cav u v t S o) := by
  induction n generalizing E S o with
  --> hZ : ∀ (p : Pt), Small 0 p → ↑(ht m p).natAbs < M → (p ∈ Z ↔ lift u v p = 0)
  --> hE : ∀ (p : Pt), Small 0 p → (∀ q ∈ E, ↑(ht m q - ht m p).natAbs < M) → (p ∈ E ↔ o + lift u v p ∉ S)
  --> ⊢ Poss m t M Z 0 E (cav u v t S o)
  | zero => trivial
  | succ n ih =>
    --> ih : ∀ {E : Set Pt} {S : Finset (C × ℤ)} {o : C × ℤ}, (∀ (p : Pt), Small n p → ↑(ht m p).natAbs < M → (p ∈ Z ↔ lift u v p = 0)) → (∀ (p : Pt), Small n p → (∀ q ∈ E, ↑(ht m q - ht m p).natAbs < M) → (p ∈ E ↔ o + lift u v p ∉ S)) → Poss m t M Z n E (cav u v t S o)
    --> hZ : ∀ (p : Pt), Small (n + 1) p → ↑(ht m p).natAbs < M → (p ∈ Z ↔ lift u v p = 0)
    --> hE : ∀ (p : Pt), Small (n + 1) p → (∀ q ∈ E, ↑(ht m q - ht m p).natAbs < M) → (p ∈ E ↔ o + lift u v p ∉ S)
    --> ⊢ Poss m t M Z (n + 1) E (cav u v t S o)
    intro nar
    --> nar : ∀ p ∈ E, ↑(ht m p).natAbs < M
    --> ⊢ (0 ∈ E → cav u v t S o = 0) ∧ (0 ∉ E → ∃ f, Node t (cav u v t S o) f ∧ ∀ d ∈ dirs, Poss m t M Z n {p | d + p ∈ E ∪ Z} (f d))
    rw [hE 0 (by simp [Small]) (by simpa only [ht_zero, sub_zero]), show lift u v 0 = 0 by simp [lift], add_zero, not_not]
    --> ⊢ (o ∉ S → cav u v t S o = 0) ∧ (o ∈ S → …)
    refine ⟨fun e => by simp [cav, ratio0, e], fun e => ⟨_, cav_node u v h e, fun d hd =>
      ih (fun p s => hZ p (s.imp .step (.imp .step (.imp .step .step)))) fun p s z => ?_⟩⟩
    --> e : o ∈ S;  d : Pt;  hd : d ∈ dirs;  p : Pt;  s : Small n p
    --> z : ∀ q ∈ {p | d + p ∈ E ∪ Z}, ↑(ht m q - ht m p).natAbs < M
    --> ⊢ p ∈ {p | d + p ∈ E ∪ Z} ↔ o + lift u v d + lift u v p ∉ S.erase o
    have s : Small (n + 1) (d + p) := by
      have := small_dirs d hd
      --> this : Small 1 d
      have k {a b : ℤ} (ha : a.natAbs ≤ 1) (hb : b.natAbs ≤ n) : (a + b).natAbs ≤ n + 1 := by omega
      exact ⟨k this.1 s.1, k this.2.1 s.2.1, (congrArg _ (add_sub_add_comm ..)).trans_le (k this.2.2.1 s.2.2.1), k this.2.2.2 s.2.2.2⟩
    have z (q) (hq : q ∈ E ∪ Z) : (ht m q - ht m (d + p)).natAbs < M := by
      simpa only [ht_add, ht_sub, sub_sub] using z (q - d) (by simpa using hq)
    have e : lift u v d + lift u v p = lift u v (d + p) := by simp [lift, triMap_add]
    rw [Set.mem_ofPred, Set.mem_union, hE _ s fun q hq => z q (.inl hq),
      hZ _ s (by simpa only [ht_zero, zero_sub, Int.natAbs_neg] using z 0 (.inr h0)), add_assoc, e, mem_erase, Ne, add_eq_left]
    --> ⊢ o + lift u v (d + p) ∉ S ∨ lift u v (d + p) = 0 ↔ ¬(¬lift u v (d + p) = 0 ∧ o + lift u v (d + p) ∈ S)
    tauto

end Walk

end

section -- Walk.Aut



/-! The automaton simulates the tree recursion. -/

namespace Walk
open Finset Numerics1

noncomputable def dec (p : ℕ) : Pt := ((wkX p - 16, wkY p - 16), (p % 32 : ℕ) - 16)

def pts (m q g : ℕ) : Set Pt := {p | ∃ i < wkLen m q, dec (wkPt m q g i) = p}

def Sim (m : ℕ) (t : ℝ) (n D q : ℕ) (x y : ℝ) : Prop :=
  q < wkQ m ∧ Pair m (wkW m) t n D (pts m q 0) (wkH m q - 64) (wkA m q) (wkB m q) x y

variable {m n D q : ℕ} {t x y : ℝ}

lemma of_ite {P : Prop} {_ : Decidable P} (h : (if P then 1 else 0 : ℕ) = 1) : P := by simpa using h

lemma ht_dec (m p : ℕ) : ht m (dec p) = wkHt m p - 64 := by
  simp only [ht, dec, wkHt, wkX]; /-> ⊢ (if m = 0 then ↑(p % 32) - 16 else 2 * (↑(wkY p) - 16) - (↑(p / 1024 % 32) - 16)) = ↑(if m = 0 then p % 32 + 48 else 2 * wkY p + 48 - p / 1024 % 32) - 64 -/ split <;> omega

lemma dir_mem (j : ℕ) : dec (wkDir j) ∈ dirs := by
  iterate 7 refine iteInduction (motive := (dec · ∈ dirs)) (fun _ => by decide) fun _ => ?_
  --> x✝⁶ : ¬j = 0;  x✝⁵ : ¬j = 1;  x✝⁴ : ¬j = 2;  x✝³ : ¬j = 3;  x✝² : ¬j = 4;  x✝¹ : ¬j = 5;  x✝ : ¬j = 6
  --> ⊢ dec 16911 ∈ dirs
  decide

lemma sum_dirs (f : Pt → ℝ) : ∑ d ∈ dirs, f d = ∑ j ∈ range 8, f (dec (wkDir j)) := by
  rw [← sum_image (g := fun j => dec (wkDir j)) (by decide)]
  --> ⊢ ∑ d ∈ dirs, f d = ∑ x ∈ image (fun j => dec (wkDir j)) (range 8), f x
  exact sum_congr (by decide) fun _ _ => rfl

lemma adds_iff {d p r : ℕ} : 0 < wkAdds d p r ↔ dec d + dec p = dec r := by
  simp only [wkAdds, dec, Prod.mk_add_mk, Prod.mk.injEq]; /-> ⊢ (0 < if wkX d + wkX p = wkX r + 16 ∧ wkY d + wkY p = wkY r + 16 ∧ d % 32 + p % 32 = r % 32 + 16 then 1 else 0) ↔ (↑(wkX d) - 16 + (↑(wkX p) - 16) = ↑(wkX r) - 16 ∧ ↑(wkY d) - 16 + (↑(wkY p) - 16) = ↑(wkY r) - 16) ∧ ↑(d % 32) - 16 + (↑(p % 32) - 16) = ↑(r % 32) - 16 -/ split <;> omega

lemma turns {g p r : ℕ} (h : wkTurns m g p r = 1) : gen m g (dec p) = dec r := by
  have := of_ite h
  --> this : g % 2 = 0 ∧ wkX r + wkX p = 32 ∧ wkY r + wkX p = wkY p + 16 ∧ r % 32 = p % 32 ∨ g % 2 = 1 ∧ m = 0 ∧ wkX r + wkY p = 32 ∧ wkY r + wkX p = 32 ∧ r % 32 = p % 32 ∨ g % 2 = 1 ∧ m = 1 ∧ wkX r = wkX p ∧ wkY r = wkY p ∧ r % 32 + p % 32 = 32
  unfold gen dec
  split_ifs <;> simp only [Prod.mk.injEq] <;> omega

lemma mem_old {p : Pt} : p ∈ insert 0 (pts m q 0) ↔ ∃ i < wkLen m q + 1, p = dec (wkOld m q i) := by
  rw [Nat.exists_lt_succ_left]
  --> ⊢ p ∈ insert 0 (pts m q 0) ↔ p = dec (wkOld m q 0) ∨ ∃ m_1 < wkLen m q, p = dec (wkOld m q (m_1 + 1))
  simp [pts, wkOld, eq_comm, show dec 16912 = 0 by decide]

variable [Num.Holds] (hm : m < 2)
include hm

lemma Pair.start {K H A B} (h : Pair m (wkW m) t n D K H A B x y) : ∃ k < 3, Sim m t n D (k + 2) x y := by
  obtain ⟨k, hk, h⟩ := h.deep
  --> k : ℕ;  hk : k < 3
  --> h : Pair m (wkW m) t n D ∅ (if k = 2 then 16 else ↑k) k (if k = 2 then 2 else wkW m - k) x y
  obtain ⟨h0, -, -, f⟩ := Num.Holds.first m hm
  --> h0 : 5 ≤ wkQ m
  --> f : ∀ k < 3, wkLen m (k + 2) = 0 ∧ wkH m (k + 2) = (if k = 2 then 16 else k) + 64 ∧ wkA m (k + 2) = k ∧ wkB m (k + 2) = if k = 2 then 2 else wkW m - k
  obtain ⟨f1, f2, f3, f4⟩ := f k hk
  --> f1 : wkLen m (k + 2) = 0;  f2 : wkH m (k + 2) = (if k = 2 then 16 else k) + 64
  --> f3 : wkA m (k + 2) = k;  f4 : wkB m (k + 2) = if k = 2 then 2 else wkW m - k
  refine ⟨k, hk, by omega, ?_⟩
  --> ⊢ Pair m (wkW m) t n D (pts m (k + 2) 0) (↑(wkH m (k + 2)) - 64) (wkA m (k + 2)) (wkB m (k + 2)) x y
  simpa [pts, f1, f2, f3, f4] using h

lemma Sim.of_turn {g : ℕ} (hq : q < wkQ m) (hg : g < 12)
    (h : Pair m (wkW m) t n D (pts m q g) (wkH m q - 64) (wkA m q) (wkB m q) x y) : Sim m t n D q x y := by
  induction g with
  --> hg : 0 < 12;  h : Pair m (wkW m) t n D (pts m q 0) (↑(wkH m q) - 64) (wkA m q) (wkB m q) x y
  | zero => exact ⟨hq, h⟩
  | succ g ih =>
    --> ih : g < 12 → Pair m (wkW m) t n D (pts m q g) (↑(wkH m q) - 64) (wkA m q) (wkB m q) x y → Sim m t n D q x y
    --> hg : g + 1 < 12;  h : Pair m (wkW m) t n D (pts m q (g + 1)) (↑(wkH m q) - 64) (wkA m q) (wkB m q) x y
    refine ih (by omega) (.turn g ?_)
    --> ⊢ Pair m (wkW m) t n D (gen m g '' pts m q g) (↑(wkH m q) - 64) (wkA m q) (wkB m q) x y
    convert h
    --> ⊢ gen m g '' pts m q g = pts m q (g + 1)
    exact (Set.image_image _ _ (Set.Iio _)).trans (Set.image_congr fun i hi => turns ((Num.Holds.points m hm q hq i hi).2 g (by omega)))

lemma Sim.step (h : Sim m t (n + 1) D q x y) :
    (x = 0 ∧ y = 0) ∧ 64 ≤ wkH m q ∨ q ≠ 1 ∧ ∃ f g, Node t x f ∧ Node t y g ∧ (2 ≤ q → D ≠ 0 → ∀ j ∈ range 8,
      Sim m t n (D - wkCost m q j) (wkNext m q j) (f (dec (wkDir j))) (g (dec (wkDir j)))) := by
  refine h.2.step.imp (.imp_right fun e => not_lt.1 fun l => e ⟨by omega, ?_⟩)
    (.imp (mt fun e => e ▸ ?_) fun ⟨f, g, Nf, Ng, s⟩ => ⟨f, g, Nf, Ng, fun hq hD j hj => ?_⟩)
  --> e : ¬(↑(wkH m q) - 64 < 0 ∧ ∀ k ∈ pts m q 0, Small 16 k ∧ k ≠ 0);  l : wkH m q < 64
  --> ⊢ ∀ k ∈ pts m q 0, Small 16 k ∧ k ≠ 0
  · rintro _ ⟨i, hi, rfl⟩
    --> i : ℕ;  hi : i < wkLen m q  ⊢ Small 16 (dec (wkPt m q 0 i)) ∧ dec (wkPt m q 0 i) ≠ 0
    have := of_ite ((Num.Holds.points m hm q h.1 i hi).1.resolve_left l.not_ge)
    --> this : wkX (wkPt m q 0 i) ≤ wkY (wkPt m q 0 i) + 16 ∧ wkY (wkPt m q 0 i) ≤ wkX (wkPt m q 0 i) + 16 ∧ (wkX (wkPt m q 0 i) ≠ 16 ∨ wkY (wkPt m q 0 i) ≠ 16 ∨ wkPt m q 0 i % 32 ≠ 16)
    simp only [Small, dec, Ne, Prod.mk_eq_zero, wkX, wkY] at this ⊢
    --> this : wkPt m q 0 i / 1024 % 32 ≤ wkPt m q 0 i / 32 % 32 + 16 ∧ wkPt m q 0 i / 32 % 32 ≤ wkPt m q 0 i / 1024 % 32 + 16 ∧ (¬wkPt m q 0 i / 1024 % 32 = 16 ∨ ¬wkPt m q 0 i / 32 % 32 = 16 ∨ ¬wkPt m q 0 i % 32 = 16)
    --> ⊢ ((↑(wkPt m q 0 i / 1024 % 32) - 16).natAbs ≤ 16 ∧ (↑(wkPt m q 0 i / 32 % 32) - 16).natAbs ≤ 16 ∧ (↑(wkPt m q 0 i / 1024 % 32) - 16 - (↑(wkPt m q 0 i / 32 % 32) - 16)).natAbs ≤ 16 ∧ (↑(wkPt m q 0 i % 32) - 16).natAbs ≤ 16) ∧ ¬((↑(wkPt m q 0 i / 1024 % 32) - 16 = 0 ∧ ↑(wkPt m q 0 i / 32 % 32) - 16 = 0) ∧ ↑(wkPt m q 0 i % 32) - 16 = 0)
    omega
  --> e : q = 1  ⊢ 0 ∈ pts m 1 0
  · obtain ⟨-, h0, h1, -⟩ := Num.Holds.first m hm
    --> h0 : 0 < wkLen m 1;  h1 : wkPt m 1 0 0 = 16912
    exact ⟨0, h0, by rw [h1]; /-> ⊢ dec 16912 = 0 -/ decide⟩
  --> x✝ : ∃ f g, Node t x f ∧ Node t y g ∧ ∀ d ∈ dirs, D ≠ 0 → ∀ {K' : Set Pt} {H' : ℤ} {A' B' : ℕ}, Follows m d (pts m q 0) K' (↑(wkH m q) - 64) H' (wkA m q) A' (wkB m q) B' → Pair m (wkW m) t n (D - ((ht m d - ↑(wkA m q)).toNat + (-ht m d - ↑(wkB m q)).toNat)) K' H' A' B' (f d) (g d)
  --> f g : Pt → ℝ;  Nf : Node t x f;  Ng : Node t y g
  --> s : ∀ d ∈ dirs, D ≠ 0 → ∀ {K' : Set Pt} {H' : ℤ} {A' B' : ℕ}, Follows m d (pts m q 0) K' (↑(wkH m q) - 64) H' (wkA m q) A' (wkB m q) B' → Pair m (wkW m) t n (D - ((ht m d - ↑(wkA m q)).toNat + (-ht m d - ↑(wkB m q)).toNat)) K' H' A' B' (f d) (g d)
  --> hq : 2 ≤ q;  hD : D ≠ 0;  j : ℕ;  hj : j ∈ range 8
  --> ⊢ Sim m t n (D - wkCost m q j) (wkNext m q j) (f (dec (wkDir j))) (g (dec (wkDir j)))
  obtain ⟨c0, c1, -, c2, c3, c4⟩ := (Num.Holds.moves m hm q h.1 j (mem_range.1 hj)).resolve_left hq.not_gt
  --> c0 : wkNext m q j < wkQ m;  c1 : wkSym m q j < 12
  --> c2 : ∀ k < wkLen m (wkNext m q j), 0 < ∑ i ∈ range (wkLen m q + 1), wkSame m q j k i
  --> c3 : ∀ i < wkLen m q + 1, 80 ≤ wkH m (wkNext m q j) ∨ wkHt m (wkOld m q i) + 64 ≤ wkHt m (wkDir j) + wkH m (wkNext m q j) ∨ 0 < ∑ k ∈ range (wkLen m (wkNext m q j)), wkSame m q j k i
  --> c4 : (80 ≤ wkH m (wkNext m q j) ∨ wkH m q < 80 ∧ wkH m q + 64 ≤ wkHt m (wkDir j) + wkH m (wkNext m q j)) ∧ wkA m (wkNext m q j) ≤ wkA m q + 64 - wkHt m (wkDir j) ∧ wkB m (wkNext m q j) ≤ wkB m q + wkHt m (wkDir j) - 64
  simp only [sum_pos_iff, wkSame, adds_iff, mem_range] at c2 c3
  --> c2 : ∀ k < wkLen m (wkNext m q j), ∃ x < wkLen m q + 1, dec (wkDir j) + dec (wkPt m (wkNext m q j) (wkSym m q j) k) = dec (wkOld m q x)
  --> c3 : ∀ i < wkLen m q + 1, 80 ≤ wkH m (wkNext m q j) ∨ … ∨ ∃ x < wkLen m (wkNext m q j), dec (wkDir j) + dec (wkPt m (wkNext m q j) (wkSym m q j) x) = dec (wkOld m q i)
  refine .of_turn hm c0 c1 ?_
  --> ⊢ Pair m (wkW m) t n (D - wkCost m q j) (pts m (wkNext m q j) (wkSym m q j)) (↑(wkH m (wkNext m q j)) - 64) (wkA m (wkNext m q j)) (wkB m (wkNext m q j)) (f (dec (wkDir j))) (g (dec (wkDir j)))
  have hd := ht_dec m (wkDir j)
  --> hd : ht m (dec (wkDir j)) = ↑(wkHt m (wkDir j)) - 64
  convert s _ (dir_mem j) hD ⟨?_, fun p hp => ?_, ?_⟩ using 2
  --> ⊢ wkCost m q j = (ht m (dec (wkDir j)) - ↑(wkA m q)).toNat + (-ht m (dec (wkDir j)) - ↑(wkB m q)).toNat
  · unfold wkCost; /-> ⊢ wkHt m (wkDir j) - 64 - wkA m q + (64 - wkHt m (wkDir j) - wkB m q) = … -/ omega
  --> ⊢ ∀ p ∈ pts m (wkNext m q j) (wkSym m q j), dec (wkDir j) + p ∈ insert 0 (pts m q 0)
  · rintro _ ⟨k, hk, rfl⟩
    --> k : ℕ;  hk : k < wkLen m (wkNext m q j)
    --> ⊢ dec (wkDir j) + dec (wkPt m (wkNext m q j) (wkSym m q j) k) ∈ insert 0 (pts m q 0)
    exact mem_old.2 (c2 k hk)
  --> p : Pt;  hp : dec (wkDir j) + p ∈ insert 0 (pts m q 0)
  --> ⊢ 16 ≤ ↑(wkH m (wkNext m q j)) - 64 ∨ ht m p ≤ ↑(wkH m (wkNext m q j)) - 64 ∨ p ∈ pts m (wkNext m q j) (wkSym m q j)
  · obtain ⟨i, hi, e⟩ := mem_old.1 hp
    --> i : ℕ;  hi : i < wkLen m q + 1;  e : dec (wkDir j) + p = dec (wkOld m q i)
    have := congrArg (ht m) e
    --> this : ht m (dec (wkDir j) + p) = ht m (dec (wkOld m q i))
    rw [ht_add, hd, ht_dec] at this
    --> this : ↑(wkHt m (wkDir j)) - 64 + ht m p = ↑(wkHt m (wkOld m q i)) - 64
    exact (c3 i hi).imp3 (by omega) (by omega) fun ⟨k, hk, c⟩ => ⟨k, hk, add_left_cancel (c.trans e.symm)⟩
  --> ⊢ (16 ≤ ↑(wkH m (wkNext m q j)) - 64 ∨ ↑(wkH m q) - 64 < 16 ∧ ↑(wkH m q) - 64 ≤ ht m (dec (wkDir j)) + (↑(wkH m (wkNext m q j)) - 64)) ∧ wkA m (wkNext m q j) ≤ (↑(wkA m q) - ht m (dec (wkDir j))).toNat ∧ wkB m (wkNext m q j) ≤ (↑(wkB m q) + ht m (dec (wkDir j))).toNat
  · omega

end Walk

end

section -- Walk.Decay


/-! The certified intervals contain the cavity ratios, and the certified potential bounds their differences. -/

namespace Walk
open Finset Numerics1

variable {c n D q w : ℕ} {t τ x y η : ℝ} {f g : Pt → ℝ} {U : ℕ → ℕ}

lemma Node.sum_nonneg (h : Node t x f) : 0 ≤ ∑ d ∈ dirs, f d := sum_nonneg' h.nonneg

lemma Node.sum_le (h : Node t x f) : ∑ d ∈ dirs, f d ≤ 8 * t := by
  grw [sum_dirs, h.le]; /-> ⊢ ∑ j ∈ range 8, t ≤ 8 * t -/ simp

lemma Node.near (hf : Node t x f) (hg : Node t y g)
    (h : (∑ d ∈ dirs, f d - ∑ d ∈ dirs, g d) ^ 2 ≤ η * (1 + ∑ d ∈ dirs, f d) * (η * (1 + ∑ d ∈ dirs, g d))) :
    (x - y) ^ 2 ≤ η * x * (η * y) := by
  have := hf.sum_nonneg
  --> this : 0 ≤ ∑ d ∈ dirs, f d
  have := hg.sum_nonneg
  --> this : 0 ≤ ∑ d ∈ dirs, g d
  rw [hf.eq, hg.eq]
  --> ⊢ (t / (1 + ∑ d ∈ dirs, f d) - t / (1 + ∑ d ∈ dirs, g d)) ^ 2 ≤ η * (t / (1 + ∑ d ∈ dirs, f d)) * (η * (t / (1 + ∑ d ∈ dirs, g d)))
  generalize ∑ d ∈ dirs, f d = X, ∑ d ∈ dirs, g d = Y at *
  --> X Y : ℝ;  h : (X - Y) ^ 2 ≤ η * (1 + X) * (η * (1 + Y));  this✝ : 0 ≤ X;  this : 0 ≤ Y
  --> ⊢ (t / (1 + X) - t / (1 + Y)) ^ 2 ≤ η * (t / (1 + X)) * (η * (t / (1 + Y)))
  field_simp
  --> ⊢ t ^ 2 * (1 + Y - (1 + X)) ^ 2 ≤ t ^ 2 * (1 + X) * (1 + Y) * η ^ 2
  linarith [mul_le_mul_of_nonneg_left h (sq_nonneg t)]

lemma Node.base (hf : Node (τ ^ 2) x f) (hg : Node (τ ^ 2) y g) (h0 : 0 ≤ τ) (h : 3 ≤ η) :
    (x - y) ^ 2 ≤ τ * η * x * (τ * η * y) := by
  have a := hf.sum_nonneg
  --> a : 0 ≤ ∑ d ∈ dirs, f d
  have b := hg.sum_nonneg
  --> b : 0 ≤ ∑ d ∈ dirs, g d
  refine hf.near hg ?_
  --> ⊢ (∑ d ∈ dirs, f d - ∑ d ∈ dirs, g d) ^ 2 ≤ τ * η * (1 + ∑ d ∈ dirs, f d) * (τ * η * (1 + ∑ d ∈ dirs, g d))
  grw [← h, ← h]
  --> ⊢ (∑ d ∈ dirs, f d - ∑ d ∈ dirs, g d) ^ 2 ≤ τ * 3 * (1 + ∑ d ∈ dirs, f d) * (τ * 3 * (1 + ∑ d ∈ dirs, g d))
  nlinarith [mul_le_mul_of_nonneg_left hf.sum_le a, mul_le_mul_of_nonneg_left hg.sum_le b, mul_nonneg a b, sq_nonneg τ]

def Within (η : ℝ) (w : ℕ) (x : ℝ) : Prop := wkLo w ≤ 262144 * x * (1 + η) ∧ 262144 * x ≤ wkHi w * (1 + η)

lemma hi_le (w : ℕ) : (wkHi w : ℝ) ≤ 262144 := mod_cast min_le_right ..

lemma Node.within (N : Node t x f) (t1 : t ≤ 1) (h0 : 0 ≤ η) (h : ∀ j ∈ range 8, Within η (U j) (f (dec (wkDir j))))
    (lo : wkLo w * (262144 + ∑ j ∈ range 8, (wkHi (U j) : ℝ)) ≤ 262144 * t * 262144)
    (hi : 262144 * t * 262144 ≤ wkHi w * (262144 + ∑ j ∈ range 8, (wkLo (U j) : ℝ))) : Within (η * (8 / 9)) w x := by
  have a := sum_le_sum fun j hj => (h j hj).1
  --> a : ∑ i ∈ range 8, ↑(wkLo (U i)) ≤ ∑ i ∈ range 8, 262144 * f (dec (wkDir i)) * (1 + η)
  have b := sum_le_sum fun j hj => (h j hj).2
  --> b : ∑ i ∈ range 8, 262144 * f (dec (wkDir i)) ≤ ∑ i ∈ range 8, ↑(wkHi (U i)) * (1 + η)
  have c : ∑ j ∈ range 8, (wkHi (U j) : ℝ) ≤ 8 * 262144 := by grw [hi_le]; /-> ⊢ ∑ j ∈ range 8, 262144 ≤ 8 * 262144 -/ simp
  simp only [← sum_mul, ← mul_sum, ← sum_dirs] at a b
  --> a : ∑ i ∈ range 8, ↑(wkLo (U i)) ≤ (262144 * ∑ d ∈ dirs, f d) * (1 + η)
  --> b : 262144 * ∑ d ∈ dirs, f d ≤ (∑ i ∈ range 8, ↑(wkHi (U i))) * (1 + η)
  have p := add_pos_of_pos_of_nonneg one_pos N.sum_nonneg
  --> p : 0 < 1 + ∑ d ∈ dirs, f d
  rw [Within, N.eq, ← mul_div_assoc, div_mul_eq_mul_div, le_div_iff₀ p, div_le_iff₀ p]
  --> ⊢ ↑(wkLo w) * (1 + ∑ d ∈ dirs, f d) ≤ 262144 * t * (1 + η * (8 / 9)) ∧ 262144 * t ≤ ↑(wkHi w) * (1 + η * (8 / 9)) * (1 + ∑ d ∈ dirs, f d)
  constructor
  --> ⊢ ↑(wkLo w) * (1 + ∑ d ∈ dirs, f d) ≤ 262144 * t * (1 + η * (8 / 9))
  · have : 262144 * (1 + ∑ d ∈ dirs, f d) ≤ (262144 + ∑ j ∈ range 8, (wkHi (U j) : ℝ)) * (1 + η * (8 / 9)) := by
      linear_combination b + η / 9 * c
    linear_combination ((wkLo w : ℝ) * this + (1 + η * (8 / 9)) * lo) / 262144
  --> ⊢ 262144 * t ≤ ↑(wkHi w) * (1 + η * (8 / 9)) * (1 + ∑ d ∈ dirs, f d)
  · have : 262144 + ∑ j ∈ range 8, (wkLo (U j) : ℝ) ≤ 262144 * (1 + ∑ d ∈ dirs, f d) * (1 + η * (8 / 9)) := by
      linear_combination a + 262144 * η / 9 * (N.sum_le + 8 * t1)
    linear_combination ((wkHi w : ℝ) * this + hi) / 262144

lemma Within.term (h : Within η w x) (x0 : 0 ≤ x) (x1 : x ≤ 1) (hη : η ≤ 1 / 262144) (a b : ℕ) :
    262144 * (a * x) + (wkLo w - 1 : ℕ) * (b - a : ℕ) ≤ 262144 * (b * x) + (wkHi w + 1) * (a - b : ℕ) := by
  obtain ⟨lo, hi⟩ := h
  --> lo : ↑(wkLo w) ≤ 262144 * x * (1 + η);  hi : 262144 * x ≤ ↑(wkHi w) * (1 + η)
  grw [hη] at lo hi
  --> lo : ↑(wkLo w) ≤ 262144 * x * (1 + 1 / 262144);  hi : 262144 * x ≤ ↑(wkHi w) * (1 + 1 / 262144)
  have lo : (wkLo w - 1 : ℕ) ≤ 262144 * x := by
    generalize wkLo w = k at *
    --> k : ℕ;  lo : ↑k ≤ 262144 * x * (1 + 1 / 262144)  ⊢ ↑(k - 1) ≤ 262144 * x
    cases k <;> push_cast at lo ⊢ <;> linarith
  have hi : 262144 * x ≤ wkHi w + 1 := by linarith [hi_le w]
  rcases le_total a b with h | h <;> obtain ⟨k, rfl⟩ := Nat.exists_eq_add_of_le h <;>
    rw [Nat.sub_eq_zero_of_le h, Nat.add_sub_cancel_left] <;> push_cast
  --> k : ℕ;  h : a ≤ a + k
  --> ⊢ 262144 * (↑a * x) + ↑(wkLo w - 1) * ↑k ≤ 262144 * ((↑a + ↑k) * x) + (↑(wkHi w) + 1) * 0
  · linear_combination (k : ℝ) * lo
  --> k : ℕ;  h : b ≤ b + k
  --> ⊢ 262144 * ((↑b + ↑k) * x) + ↑(wkLo w - 1) * 0 ≤ 262144 * (↑b * x) + (↑(wkHi w) + 1) * ↑k
  · linear_combination (k : ℝ) * hi

def Ok (c q w : ℕ) (U : ℕ → ℕ) : Prop :=
  (wkLo w = 0 ∨ wkH (min c 1) q < 64) ∧ wkT c 1 ≤ 9 * wkHi w ∧
  wkLo w * (262144 + ∑ j ∈ range 8, wkHi (U j)) ≤ wkT c 0 * 262144 ∧
  wkT c 1 * 262144 ≤ wkHi w * (262144 + ∑ j ∈ range 8, wkLo (U j)) ∧
  ∑ j ∈ range 8, (wkHi (U j) + 1) * (wkUp c (wkCost (min c 1) q j) (U j) - wkEps w) ≤
    262144 * wkEps w + ∑ j ∈ range 8, (wkLo (U j) - 1) * (wkEps w - wkUp c (wkCost (min c 1) q j) (U j))

def Good (c : ℕ) (V : ℕ → ℕ → ℕ) (D : ℕ) : Prop :=
  (∀ k < 3, wkEps (V D (k + 2)) ≤ wkEps (V D 0)) ∧ ∀ q < wkQ (min c 1),
    (q < 2 ∨ D = 0) ∧ wkLo (V D q) = 0 ∧ (q = 1 ∨ wkT c 1 ≤ wkHi (V D q)) ∧ (q < 2 ∨ 786432 ≤ wkEps (V D q)) ∨
    2 ≤ q ∧ D ≠ 0 ∧ Ok c q (V D q) fun j => V (D - wkCost (min c 1) q j) (wkNext (min c 1) q j)

structure Case (c : ℕ) (τ : ℝ) : Prop where
  lt : c < wkCases + 1
  nonneg : 0 ≤ τ
  le_one : τ ^ 2 ≤ 1
  lo : wkT c 0 ≤ 262144 * τ ^ 2
  hi : 262144 * τ ^ 2 ≤ wkT c 1

lemma mode_lt : min c 1 < 2 := by omega

lemma rate_nonneg (c : ℕ) : 0 ≤ wkRate c := by unfold wkRate; /-> ⊢ 0 ≤ 4096 / ↑(wkTilt c) -/ positivity

lemma bound_nonneg (c D n : ℕ) : 0 ≤ wkBound c D n := by unfold wkBound wkRate; /-> ⊢ 0 ≤ ↑(wkConst c) / 262144 * (4096 / ↑(wkTilt c)) ^ D + 3 * (8 / 9) ^ n -/ positivity

variable [Num.Holds] {V : ℕ → ℕ → ℕ}

lemma exists_good (hc : c < wkCases + 1) : ∃ V, (∀ D, Good c V D) ∧ ∀ D ≥ wkLevels c, wkEps (V D 0) = wkConst c := by
  have h := (Num.Holds.const c hc).2
  --> h : wkConst c ≠ 0
  dsimp only [wkConst] at h ⊢
  generalize wkConst.T c = T at *
  --> T : ℕ → ℕ  ⊢ (long)
  replace h := (ite_ne_right_iff.1 h).1
  refine ⟨fun D q => T (wkAt c (min D (wkLevels c)) q), fun D => ?_, fun D hD => by rw [if_pos h]; /-> D : ℕ;  hD : D ≥ wkLevels c  ⊢ wkEps ((fun D q => T (wkAt c (min D (wkLevels c)) q)) D 0) = wkEps (T (wkAt c (min (wkLevels c) (wkLevels c)) 0)) -/ simp [hD]⟩
  --> D : ℕ  ⊢ Good c (fun D q => T (wkAt c (min D (wkLevels c)) q)) D
  replace h := h (min D (wkLevels c + 2)) (by omega)
  rw [show min (min D (wkLevels c + 2)) (wkLevels c) = min D (wkLevels c) by omega] at h
  refine ⟨h.1, fun q hq => (h.2 q hq).imp (.imp_left (by omega)) fun ⟨h1, h2, h3⟩ => ⟨h1, by omega, ?_⟩⟩
  --> q : ℕ;  hq : q < wkQ (min c 1);  h1 : 2 ≤ q;  h2 : min D (wkLevels c + 2) ≠ 0
  --> ⊢ Ok c q (… D q) fun j => (fun D q => T (wkAt c (min D (wkLevels c)) q)) (D - wkCost (min c 1) q j) (wkNext (min c 1) q j)
  have e (j) (hj : j ∈ range 8) : min (min D (wkLevels c + 2) - wkCost (min c 1) q j) (wkLevels c) =
      min (D - wkCost (min c 1) q j) (wkLevels c) := by
    have := ((Num.Holds.moves _ mode_lt q hq j (mem_range.1 hj)).resolve_left h1.not_gt).2.2.1
    --> this : wkCost (min c 1) q j ≤ 2
    clear h3
    omega
  simpa +contextual only [e, Ok] using of_ite h3

lemma up_le (hc : c < wkCases + 1) (k D w : ℕ) : wkEps w * wkRate c ^ (D - k) ≤ wkUp c k w * wkRate c ^ D := by
  have h : (4096 : ℝ) ≤ wkTilt c := mod_cast (Num.Holds.const c hc).1
  have r0 := rate_nonneg c
  --> r0 : 0 ≤ wkRate c
  have : wkEps w ≤ wkUp c k w * wkRate c ^ k := by
    rw [wkRate, div_pow, ← mul_div_assoc, le_div_iff₀ (by positivity), wkUp]
    --> ⊢ ↑(wkEps w) * ↑(wkTilt c) ^ k ≤ ↑(if k = 0 then wkEps w else wkEps w * wkTilt c ^ k / 4096 ^ k + 1) * 4096 ^ k
    norm_cast
    --> ⊢ wkEps w * wkTilt c ^ k ≤ (if k = 0 then wkEps w else wkEps w * wkTilt c ^ k / 4096 ^ k + 1) * 4096 ^ k
    split_ifs with e
    --> e : k = 0  ⊢ wkEps w * wkTilt c ^ k ≤ wkEps w * 4096 ^ k
    · simp [e]
    --> e : ¬k = 0  ⊢ wkEps w * wkTilt c ^ k ≤ (wkEps w * wkTilt c ^ k / 4096 ^ k + 1) * 4096 ^ k
    · exact ((Nat.lt_mul_div_succ _ (by positivity)).trans_eq (mul_comm ..)).le
  grw [this, mul_assoc, ← pow_add, pow_le_pow_of_le_one r0 (div_le_one_of_le₀ h (by positivity)) le_add_tsub]

variable (C : Case c τ) (G : ∀ D, Good c V D)
include C

include G in
lemma Sim.within (h : Sim (min c 1) (τ ^ 2) (n + 1) D q x y) : Within (8 * (8 / 9) ^ n) (V D q) x := by
  induction n using Nat.strong_induction_on generalizing D q x y with | _ n ih => ?_
  --> ih : ∀ m < n, ∀ {D q : ℕ} {x y : ℝ}, Sim (min c 1) (τ ^ 2) (m + 1) D q x y → Within (8 * (8 / 9) ^ m) (V D q) x
  have k := (G D).2 q h.1
  --> k : (q < 2 ∨ D = 0) ∧ wkLo (V D q) = 0 ∧ (q = 1 ∨ wkT c 1 ≤ wkHi (V D q)) ∧ (q < 2 ∨ 786432 ≤ wkEps (V D q)) ∨ 2 ≤ q ∧ D ≠ 0 ∧ Ok c q (V D q) fun j => V (D - wkCost (min c 1) q j) (wkNext (min c 1) q j)
  obtain ⟨⟨rfl, -⟩, e⟩ | ⟨h, f, g, N, -, s⟩ := h.step mode_lt
  --> e : 64 ≤ wkH (min c 1) q;  h : Sim (min c 1) (τ ^ 2) (n + 1) D q 0 y
  --> ⊢ Within (8 * (8 / 9) ^ n) (V D q) 0
  · rw [Within, k.elim (·.2.1) (·.2.2.1.resolve_right e.not_gt), Nat.cast_zero, mul_zero]
    --> ⊢ 0 ≤ 0 * (1 + 8 * (8 / 9) ^ n) ∧ 0 ≤ ↑(wkHi (V D q)) * (1 + 8 * (8 / 9) ^ n)
    constructor <;> positivity
  --> h : q ≠ 1;  f g : Pt → ℝ;  N : Node (τ ^ 2) x f
  --> s : 2 ≤ q → D ≠ 0 → ∀ j ∈ range 8, Sim (min c 1) (τ ^ 2) n (D - wkCost (min c 1) q j) (wkNext (min c 1) q j) (f (dec (wkDir j))) (g (dec (wkDir j)))
  have x0 := N.sum_nonneg
  --> x0 : 0 ≤ ∑ d ∈ dirs, f d
  have x1 : 262144 * x ≤ wkT c 1 := by grw [← C.hi, N.eq, ← x0]; /-> ⊢ 262144 * (τ ^ 2 / (1 + 0)) ≤ 262144 * τ ^ 2 -/ simp
  obtain ⟨-, k0, k1, -⟩ | ⟨hq, hD, -, k0, lo, hi, -⟩ := k
  --> k0 : wkLo (V D q) = 0;  k1 : q = 1 ∨ wkT c 1 ≤ wkHi (V D q)
  · rw [Within, k0, Nat.cast_zero]
    --> ⊢ 0 ≤ 262144 * x * (1 + 8 * (8 / 9) ^ n) ∧ 262144 * x ≤ ↑(wkHi (V D q)) * (1 + 8 * (8 / 9) ^ n)
    grw [k1.resolve_left h] at x1
    --> x1 : 262144 * x ≤ ↑(wkHi (V D q))
    exact ⟨by rw [N.eq]; positivity, x1.trans (le_mul_of_one_le_right (by positivity) (le_add_of_nonneg_right (by positivity)))⟩
  --> hq : 2 ≤ q;  hD : D ≠ 0;  k0 : wkT c 1 ≤ 9 * wkHi (V D q)
  --> lo : wkLo (V D q) * (262144 + ∑ j ∈ range 8, wkHi ((fun j => V (D - wkCost (min c 1) q j) (wkNext (min c 1) q j)) j)) ≤ wkT c 0 * 262144
  --> hi : wkT c 1 * 262144 ≤ wkHi (V D q) * (262144 + ∑ j ∈ range 8, wkLo ((fun j => V (D - wkCost (min c 1) q j) (wkNext (min c 1) q j)) j))
  rify at k0 lo hi
  --> k0 : ↑(wkT c 1) ≤ 9 * ↑(wkHi (V D q))
  --> lo : ↑(wkLo (V D q)) * (262144 + ∑ x ∈ range 8, ↑(wkHi (V (D - wkCost (min c 1) q x) (wkNext (min c 1) q x)))) ≤ ↑(wkT c 0) * 262144
  --> hi : ↑(wkT c 1) * 262144 ≤ ↑(wkHi (V D q)) * (262144 + ∑ x ∈ range 8, ↑(wkLo (V (D - wkCost (min c 1) q x) (wkNext (min c 1) q x))))
  grw [C.lo] at lo
  --> lo : … ≤ 262144 * τ ^ 2 * 262144
  replace hi := (mul_le_mul_of_nonneg_right C.hi (Nat.ofNat_nonneg _)).trans hi
  --> hi : 262144 * τ ^ 2 * 262144 ≤ …
  cases n with
  | zero =>
    --> ih : ∀ m < 0, ∀ {D q : ℕ} {x y : ℝ}, Sim (min c 1) (τ ^ 2) (m + 1) D q x y → Within (8 * (8 / 9) ^ m) (V D q) x
    --> h : Sim (min c 1) (τ ^ 2) (0 + 1) D q x y
    --> s : 2 ≤ q → D ≠ 0 → ∀ j ∈ range 8, Sim (min c 1) (τ ^ 2) 0 (D - wkCost (min c 1) q j) (wkNext (min c 1) q j) (f (dec (wkDir j))) (g (dec (wkDir j)))
    --> ⊢ Within (8 * (8 / 9) ^ 0) (V D q) x
    have : τ ^ 2 / (1 + 8 * 1) ≤ x := by rw [N.eq]; gcongr; /-> ⊢ ∑ d ∈ dirs, f d ≤ 8 * 1 -/ linarith [N.sum_le, C.le_one]
    replace lo := (mul_le_mul_of_nonneg_left (le_add_of_nonneg_right (sum_nonneg' fun j => Nat.cast_nonneg _)) (Nat.cast_nonneg _)).trans lo
    --> lo : ↑(wkLo (V D q)) * 262144 ≤ 262144 * τ ^ 2 * 262144
    constructor <;> linarith
  | succ n =>
    --> ih : ∀ m < n + 1, ∀ {D q : ℕ} {x y : ℝ}, Sim (min c 1) (τ ^ 2) (m + 1) D q x y → Within (8 * (8 / 9) ^ m) (V D q) x
    --> h : Sim (min c 1) (τ ^ 2) (n + 1 + 1) D q x y
    --> s : 2 ≤ q → D ≠ 0 → ∀ j ∈ range 8, Sim (min c 1) (τ ^ 2) (n + 1) (D - wkCost (min c 1) q j) (wkNext (min c 1) q j) (f (dec (wkDir j))) (g (dec (wkDir j)))
    --> ⊢ Within (8 * (8 / 9) ^ (n + 1)) (V D q) x
    rw [pow_succ _ n, ← mul_assoc]
    --> ⊢ Within (8 * (8 / 9) ^ n * (8 / 9)) (V D q) x
    exact N.within C.le_one (by positivity) (fun j hj => ih n (by omega) (s hq hD j hj)) lo hi

include G in
lemma Sim.weight (N : Node (τ ^ 2) x f)
    (k : Ok c q (V D q) fun j => V (D - wkCost (min c 1) q j) (wkNext (min c 1) q j))
    (s : ∀ j ∈ range 8, Sim (min c 1) (τ ^ 2) (n + 125) (D - wkCost (min c 1) q j) (wkNext (min c 1) q j)
      (f (dec (wkDir j))) (g (dec (wkDir j)))) :
    ∑ j ∈ range 8, τ * (wkEps (V (D - wkCost (min c 1) q j) (wkNext (min c 1) q j)) * wkRate c ^ (D - wkCost (min c 1) q j) / 262144 +
      3 * (8 / 9) ^ n) * f (dec (wkDir j)) ≤ τ * (wkEps (V D q) * wkRate c ^ D / 262144 + 3 * (8 / 9) ^ (n + 1)) * (1 + ∑ d ∈ dirs, f d) := by
  have a := sum_le_sum fun j hj => ((s j hj).within C G).term (N.nonneg _) ((N.le _).trans C.le_one)
    (by grw [pow_le_pow_of_le_one (by norm_num) (by norm_num) (Nat.le_add_left 124 n)]; /-> j : ℕ;  hj : j ∈ range 8  ⊢ 8 * (8 / 9) ^ 124 ≤ 1 / 262144 -/ norm_num)
    (wkUp c (wkCost (min c 1) q j) (V (D - wkCost (min c 1) q j) (wkNext (min c 1) q j))) (wkEps (V D q))
  have b := sum_le_sum (s := range 8) fun j _ => mul_le_mul_of_nonneg_right
    (up_le C.lt (wkCost (min c 1) q j) D (V (D - wkCost (min c 1) q j) (wkNext (min c 1) q j))) (N.nonneg (dec (wkDir j)))
  --> b : ∑ i ∈ range 8, ↑(wkEps (V (D - wkCost (min c 1) q i) (wkNext (min c 1) q i))) * wkRate c ^ (D - wkCost (min c 1) q i) * f (dec (wkDir i)) ≤ ∑ i ∈ range 8, ↑(wkUp c (wkCost (min c 1) q i) (V (D - wkCost (min c 1) q i) (wkNext (min c 1) q i))) * wkRate c ^ D * f (dec (wkDir i))
  have k := (Nat.cast_le (α := ℝ)).2 k.2.2.2.2
  --> k : ↑(∑ j ∈ range 8, (wkHi ((fun j => …) j) + 1) * (wkUp c (wkCost (min c 1) q j) ((fun j => V (D - wkCost (min c 1) q j) (wkNext (min c 1) q j)) j) - wkEps (V D q))) ≤ ↑(262144 * wkEps (V D q) + ∑ j ∈ range 8, (wkLo ((fun j => V (D - wkCost (min c 1) q j) (wkNext (min c 1) q j)) j) - 1) * (wkEps (V D q) - wkUp c (wkCost (min c 1) q j) ((fun j => V (D - wkCost (min c 1) q j) (wkNext (min c 1) q j)) j)))
  have := C.nonneg
  --> this : 0 ≤ τ
  have := rate_nonneg c
  --> this : 0 ≤ wkRate c
  simp only [Nat.cast_add, Nat.cast_mul, Nat.cast_sum, Nat.cast_ofNat, Nat.cast_one] at k
  --> k : ∑ x ∈ range 8, (↑(wkHi (V (D - wkCost (min c 1) q x) (wkNext (min c 1) q x))) + 1) * ↑(wkUp c (wkCost (min c 1) q x) (V (D - wkCost (min c 1) q x) (wkNext (min c 1) q x)) - wkEps (V D q)) ≤ 262144 * ↑(wkEps (V D q)) + ∑ x ∈ range 8, ↑(wkLo (V (D - wkCost (min c 1) q x) (wkNext (min c 1) q x)) - 1) * ↑(wkEps (V D q) - wkUp c (wkCost (min c 1) q x) (V (D - wkCost (min c 1) q x) (wkNext (min c 1) q x)))
  simp only [mul_right_comm _ (wkRate c ^ D), ← sum_mul] at b
  --> b : … ≤ (∑ i ∈ range 8, … * f (dec (wkDir i))) * wkRate c ^ D
  simp only [sum_add_distrib, ← mul_sum, ← sum_dirs] at a
  simp only [mul_assoc τ, add_mul, div_mul_eq_mul_div, sum_add_distrib, ← mul_sum, ← sum_div, ← sum_dirs]
  --> ⊢ τ * ((∑ i ∈ range 8, ↑(wkEps (V (D - wkCost (min c 1) q i) (wkNext (min c 1) q i))) * wkRate c ^ (D - wkCost (min c 1) q i) * f (dec (wkDir i))) / 262144 + 3 * (8 / 9) ^ n * ∑ d ∈ dirs, f d) ≤ τ * (↑(wkEps (V D q)) * wkRate c ^ D * (1 + ∑ d ∈ dirs, f d) / 262144 + 3 * (8 / 9) ^ (n + 1) * (1 + ∑ d ∈ dirs, f d))
  linear_combination τ * (wkRate c ^ D * (a + k) / 262144 ^ 2 + b / 262144 + (8 / 9) ^ n / 3 * (N.sum_le + 8 * C.le_one))

include G in
lemma Sim.near (h : Sim (min c 1) (τ ^ 2) (n + 125) D q x y) :
    (x - y) ^ 2 ≤ τ * (wkEps (V D q) * wkRate c ^ D / 262144 + 3 * (8 / 9) ^ n) * x *
      (τ * (wkEps (V D q) * wkRate c ^ D / 262144 + 3 * (8 / 9) ^ n) * y) := by
  have t0 := C.nonneg
  --> t0 : 0 ≤ τ
  have r0 := rate_nonneg c
  --> r0 : 0 ≤ wkRate c
  induction n using Nat.strong_induction_on generalizing D q x y with | _ n ih => ?_
  --> ih : ∀ m < n, ∀ {D q : ℕ} {x y : ℝ}, Sim (min c 1) (τ ^ 2) (m + 125) D q x y → (x - y) ^ 2 ≤ τ * (↑(wkEps (V D q)) * wkRate c ^ D / 262144 + 3 * (8 / 9) ^ m) * x * (τ * (↑(wkEps (V D q)) * wkRate c ^ D / 262144 + 3 * (8 / 9) ^ m) * y)
  obtain ⟨p, p0, h, le⟩ : ∃ p ≠ 0, Sim (min c 1) (τ ^ 2) (n + 125) D p x y ∧ wkEps (V D p) ≤ wkEps (V D q) := by
    obtain ⟨k, hk, s⟩ := h.2.start mode_lt
    --> k : ℕ;  hk : k < 3;  s : Sim (min c 1) (τ ^ 2) (n + 125) D (k + 2) x y
    obtain rfl | e := eq_or_ne q 0
    --> h : Sim (min c 1) (τ ^ 2) (n + 125) D 0 x y
    --> ⊢ ∃ p, p ≠ 0 ∧ Sim (min c 1) (τ ^ 2) (n + 125) D p x y ∧ wkEps (V D p) ≤ wkEps (V D 0)
    exacts [⟨_, by omega, s, (G D).1 k hk⟩, ⟨q, e, h, le_rfl⟩]
  obtain ⟨⟨rfl, rfl⟩, -⟩ | ⟨p1, f, g, Nf, Ng, s⟩ := h.step mode_lt
  --> h✝ : Sim (min c 1) (τ ^ 2) (n + 125) D q 0 0;  h : Sim (min c 1) (τ ^ 2) (n + 125) D p 0 0
  --> ⊢ (0 - 0) ^ 2 ≤ … * 0 * (… * 0)
  · simp
  --> p1 : p ≠ 1;  f g : Pt → ℝ;  Nf : Node (τ ^ 2) x f;  Ng : Node (τ ^ 2) y g
  --> s : 2 ≤ p → D ≠ 0 → ∀ j ∈ range 8, Sim (min c 1) (τ ^ 2) (n + 124) (D - wkCost (min c 1) p j) (wkNext (min c 1) p j) (f (dec (wkDir j))) (g (dec (wkDir j)))
  have X := Nf.sum_nonneg
  --> X : 0 ≤ ∑ d ∈ dirs, f d
  have Y := Ng.sum_nonneg
  --> Y : 0 ≤ ∑ d ∈ dirs, g d
  obtain ⟨k0, -, -, k1⟩ | ⟨hp, hD, k⟩ := (G D).2 p h.1
  --> k0 : p < 2 ∨ D = 0;  k1 : p < 2 ∨ 786432 ≤ wkEps (V D p)
  · obtain ⟨rfl, k⟩ : D = 0 ∧ 786432 ≤ wkEps (V D q) := by omega
    --> ⊢ (x - y) ^ 2 ≤ τ * (↑(wkEps (V 0 q)) * wkRate c ^ 0 / 262144 + 3 * (8 / 9) ^ n) * x * (τ * (↑(wkEps (V 0 q)) * wkRate c ^ 0 / 262144 + 3 * (8 / 9) ^ n) * y)
    exact Nf.base Ng t0 (le_add_of_le_of_nonneg (by grw [← k]; norm_num) (by positivity))
  --> hp : 2 ≤ p;  hD : D ≠ 0
  --> k : Ok c p (V D p) fun j => V (D - wkCost (min c 1) p j) (wkNext (min c 1) p j)
  obtain _ | n := n
  --> ih : ∀ m < 0, ∀ {D q : ℕ} {x y : ℝ}, Sim (min c 1) (τ ^ 2) (m + 125) D q x y → (x - y) ^ 2 ≤ τ * (↑(wkEps (V D q)) * wkRate c ^ D / 262144 + 3 * (8 / 9) ^ m) * x * (τ * (↑(wkEps (V D q)) * wkRate c ^ D / 262144 + 3 * (8 / 9) ^ m) * y)
  --> h✝ : Sim (min c 1) (τ ^ 2) (0 + 125) D q x y;  h : Sim (min c 1) (τ ^ 2) (0 + 125) D p x y
  --> s : 2 ≤ p → D ≠ 0 → ∀ j ∈ range 8, Sim (min c 1) (τ ^ 2) (0 + 124) (D - wkCost (min c 1) p j) (wkNext (min c 1) p j) (f (dec (wkDir j))) (g (dec (wkDir j)))
  --> ⊢ (x - y) ^ 2 ≤ τ * (… + 3 * (8 / 9) ^ 0) * x * (τ * (… + 3 * (8 / 9) ^ 0) * y)
  · exact Nf.base Ng t0 (le_add_of_nonneg_of_le (by positivity) (by simp))
  --> ih : ∀ m < n + 1, …;  h✝ : Sim (min c 1) (τ ^ 2) (n + 1 + 125) D q x y
  --> h : Sim (min c 1) (τ ^ 2) (n + 1 + 125) D p x y
  --> s : 2 ≤ p → D ≠ 0 → ∀ j ∈ range 8, Sim (min c 1) (τ ^ 2) (n + 1 + 124) (D - wkCost (min c 1) p j) (wkNext (min c 1) p j) (f (dec (wkDir j))) (g (dec (wkDir j)))
  --> ⊢ (x - y) ^ 2 ≤ τ * (… + 3 * (8 / 9) ^ (n + 1)) * x * (τ * (… + 3 * (8 / 9) ^ (n + 1)) * y)
  have f0 := fun j => Nf.nonneg (dec (wkDir j))
  --> f0 : ∀ (j : ℕ), 0 ≤ f (dec (wkDir j))
  have g0 := fun j => Ng.nonneg (dec (wkDir j))
  --> g0 : ∀ (j : ℕ), 0 ≤ g (dec (wkDir j))
  refine Nf.near Ng ?_
  --> ⊢ (∑ d ∈ dirs, f d - ∑ d ∈ dirs, g d) ^ 2 ≤ … * (1 + ∑ d ∈ dirs, f d) * (… * (1 + ∑ d ∈ dirs, g d))
  grewrite +useKAbstract [← le]
  --> ⊢ … ≤ τ * (↑(wkEps (V D p)) * wkRate c ^ D / 262144 + 3 * (8 / 9) ^ (n + 1)) * (1 + ∑ d ∈ dirs, f d) * (τ * (↑(wkEps (V D p)) * wkRate c ^ D / 262144 + 3 * (8 / 9) ^ (n + 1)) * (1 + ∑ d ∈ dirs, g d))
  refine le_trans ?_ (mul_le_mul (Sim.weight C G Nf k (s hp hD)) (Sim.weight C G Ng k fun j hj => (s hp hD j hj).imp_right .symm)
    (sum_nonneg' fun j => mul_nonneg (by positivity) (g0 j)) (by positivity))
  --> ⊢ … ≤ (∑ j ∈ range 8, τ * (↑(wkEps (V (D - wkCost (min c 1) p j) (wkNext (min c 1) p j))) * wkRate c ^ (D - wkCost (min c 1) p j) / 262144 + 3 * (8 / 9) ^ n) * f (dec (wkDir j))) * ∑ j ∈ range 8, τ * (↑(wkEps (V (D - wkCost (min c 1) p j) (wkNext (min c 1) p j))) * wkRate c ^ (D - wkCost (min c 1) p j) / 262144 + 3 * (8 / 9) ^ n) * g (dec (wkDir j))
  rw [← sum_sub_distrib, sum_dirs]
  --> ⊢ (∑ j ∈ range 8, (f (dec (wkDir j)) - g (dec (wkDir j)))) ^ 2 ≤ …
  exact sum_sq_le_sum_mul_sum_of_sq_le_mul _ (fun j _ => mul_nonneg (by positivity) (f0 j))
    (fun j _ => mul_nonneg (by positivity) (g0 j)) fun j hj => ih n (by omega) (s hp hD j hj)

theorem decay (hD : wkLevels c ≤ D) (h : Pair (min c 1) (wkW (min c 1)) (τ ^ 2) (n + 125) D ∅ 16 0 0 x y) (h0 : 0 ≤ x) (h1 : 0 ≤ y) :
    (x - y) ^ 2 ≤ τ * wkBound c D n * x * (τ * wkBound c D n * y) := by
  obtain ⟨V, G, e⟩ := exists_good C.lt
  --> V : ℕ → ℕ → ℕ;  G : ∀ (D : ℕ), Good c V D;  e : ∀ D ≥ wkLevels c, wkEps (V D 0) = wkConst c
  obtain ⟨k, hk, s⟩ := h.start mode_lt
  --> k : ℕ;  hk : k < 3;  s : Sim (min c 1) (τ ^ 2) (n + 125) D (k + 2) x y
  have t0 := C.nonneg
  --> t0 : 0 ≤ τ
  have r0 := rate_nonneg c
  --> r0 : 0 ≤ wkRate c
  grw [s.near C G, (G D).1 k hk, (G D).1 k hk, e D hD, mul_div_right_comm, wkBound]

end Walk

end

section -- Walk.Size



/-! The free energy of a slab over a long cylinder. -/

namespace Walk
open Finset Numerics1 MD Real

section
variable {C : Type*} [DecidableEq C] [AddCommGroup C] [Fintype C] (u v : C)

def emb : C × ℕ ↪ C × ℤ := .prodMap (.refl C) Nat.castEmbedding

omit [Fintype C] [DecidableEq C] [AddCommGroup C] in
lemma mem_emb {S : Finset (C × ℕ)} {x : C} {k : ℤ} : (x, k) ∈ S.map emb ↔ 0 ≤ k ∧ (x, k.toNat) ∈ S := by
  cases k <;> simp [emb]

def slab (m : ℕ) : Finset (C × ℤ) := (univ ×ˢ range m).map emb

noncomputable def free (m : ℕ) (τ : ℝ) : ℝ := log (Z (fun _ => 1) (wt u v (τ ^ 2)) (slab m)) / Fintype.card C

lemma free_zero (m : ℕ) : free u v m 0 = 0 := by
  rw [free, Z_eq_prod (wt_pos u v (sq_nonneg _)).symm] <;> simp [wt]

lemma free_one (m : ℕ) : free u v m 1 = log ((layered m (fun _ => 1) fun _ => 1).Z (triAdj u v) univ) / Fintype.card C := by
  rw [free, slab, Z_map (wt_pos u v (sq_nonneg _)).symm, Col.Z]
  --> ⊢ log (Z (fun v => 1) (fun u_1 v_1 => wt u v (1 ^ 2) (emb u_1) (emb v_1)) (univ ×ˢ range m)) / ↑(Fintype.card C) = log (Z (fun p => (layered m (fun x => 1) fun x => 1).z p.2) ((layered m (fun x => 1) fun x => 1).W (triAdj u v)) (univ ×ˢ range (layered m (fun x => 1) fun x => 1).m)) / ↑(Fintype.card C)
  congr 3
  --> ⊢ (fun u_1 v_1 => wt u v (1 ^ 2) (emb u_1) (emb v_1)) = (layered m (fun x => 1) fun x => 1).W (triAdj u v)
  ext ⟨x, i⟩ ⟨y, j⟩
  --> x : C;  i : ℕ;  y : C;  j : ℕ
  --> ⊢ wt u v (1 ^ 2) (emb (x, i)) (emb (y, j)) = (layered m (fun x => 1) fun x => 1).W (triAdj u v) (x, i) (y, j)
  refine (wt_eq u v (x, i) (y, j)).trans ?_
  --> ⊢ 1 ^ 2 * ((if (x, ↑i).1 = (y, ↑j).1 then if (x, ↑i).2 + 1 = (y, ↑j).2 ∨ (y, ↑j).2 + 1 = (x, ↑i).2 then 1 else 0 else 0) + triAdj u v (x, ↑i).1 (y, ↑j).1 * if (x, ↑i).2 = (y, ↑j).2 then 1 else 0) = …
  simp only [Col.W, layered, one_pow, one_mul, ← Nat.cast_succ, Nat.cast_inj]

omit [Fintype C] in
lemma wt_scale (t : ℝ) : wt u v (t ^ 2) = fun p q => t ^ 2 * wt u v 1 p q := by unfold wt; /-> ⊢ (fun p q => t ^ 2 * ∑ d ∈ dirs, if p + lift u v d = q then 1 else 0) = fun p q => t ^ 2 * (1 * ∑ d ∈ dirs, if p + lift u v d = q then 1 else 0) -/ simp only [one_mul]

lemma free_cont (m : ℕ) : Continuous (free u v m) :=
  ((continuous_Z (fun t => (wt_pos u v (sq_nonneg t)).symm) (fun _ => continuous_const) (by unfold wt; fun_prop) _).log
    fun t => (Z_pos (wt_pos u v (sq_nonneg t)) _).ne').div_const _

lemma free_deriv (m : ℕ) {τ : ℝ} (h : τ ≠ 0) :
    HasDerivAt (free u v m) ((∑ x, ∑ k ∈ range m, (τ ^ 2 - cav u v (τ ^ 2) (slab m) (x, k)) / τ ^ 3) / Fintype.card C) τ := by
  have := hasDerivAt_log_Z (wt_pos u v zero_le_one) h (slab m)
  --> this : HasDerivAt (fun t => log (Z (fun x => 1) (fun u_1 v_1 => t ^ 2 * wt u v 1 u_1 v_1) (slab m))) ((∑ x ∈ slab m, (1 - 1 * ratio0 (fun x => 1) (fun u_1 v_1 => τ ^ 2 * wt u v 1 u_1 v_1) (slab m) x)) / τ) τ
  simp only [← wt_scale] at this
  --> this : HasDerivAt (fun t => log (Z (fun x => 1) (wt u v (t ^ 2)) (slab m))) ((∑ x ∈ slab m, (1 - 1 * ratio0 (fun x => 1) (wt u v (τ ^ 2)) (slab m) x)) / τ) τ
  refine (this.congr_deriv ?_).div_const _
  --> ⊢ (∑ x ∈ slab m, (1 - 1 * ratio0 (fun x => 1) (wt u v (τ ^ 2)) (slab m) x)) / τ = ∑ x, …
  rw [← sum_product', sum_div]
  --> ⊢ ∑ i ∈ slab m, (1 - 1 * ratio0 (fun x => 1) (wt u v (τ ^ 2)) (slab m) i) / τ = ∑ x ∈ univ ×ˢ range m, (τ ^ 2 - cav u v (τ ^ 2) (slab m) (x.1, ↑x.2)) / τ ^ 3
  refine (sum_congr rfl fun p hp => ?_).trans (sum_map _ emb fun p => (τ ^ 2 - cav u v (τ ^ 2) (slab m) p) / τ ^ 3)
  --> p : C × ℤ;  hp : p ∈ slab m
  --> ⊢ (1 - 1 * ratio0 (fun x => 1) (wt u v (τ ^ 2)) (slab m) p) / τ = (τ ^ 2 - cav u v (τ ^ 2) (slab m) p) / τ ^ 3
  rw [cav, ratio0, if_pos hp]
  --> ⊢ (1 - 1 * ratio (fun x => 1) (wt u v (τ ^ 2)) (slab m) p) / τ = (τ ^ 2 - τ ^ 2 * ratio (fun x => 1) (wt u v (τ ^ 2)) (slab m) p) / τ ^ 3
  field_simp

end

lemma poss_torus {L N l n m k : ℕ} [NeZero L] [NeZero N] {t : ℝ} (t0 : 0 ≤ t) (hL : l ≤ L) (hN : n < N) (h0 : n ≤ k) (h1 : k + n < m)
    (x : ZMod N × ZMod L) : Poss 1 t (2 * l) {0} n ∅ (cav (1, 0) (0, 1) t (slab m) (x, k)) := by
  refine poss_cav _ _ t0 (Set.mem_singleton _) (fun ((a, b), c) s z => ⟨fun e : _ = _ => by rw [e]; simp [lift], fun e => ?_⟩) fun p s _ => ?_
  --> x✝ : Pt;  a b c : ℤ;  s : Small n ((a, b), c);  z : ↑(ht 1 ((a, b), c)).natAbs < 2 * ↑l
  --> e : lift (1, 0) (0, 1) ((a, b), c) = 0  ⊢ ((a, b), c) ∈ {0}
  · obtain ⟨⟨ha, hb⟩, hc⟩ : ((N : ℤ) ∣ a ∧ (L : ℤ) ∣ b) ∧ c = 0 := by
      simpa [lift, triMap, ZMod.intCast_zmod_eq_zero_iff_dvd] using e
    have ha := Int.eq_zero_of_abs_lt_dvd ha
    --> ha : |a| < ↑N → a = 0
    have hb := Int.eq_zero_of_abs_lt_dvd hb
    --> hb : |b| < ↑L → b = 0
    simp only [Small, ht, one_ne_zero, if_false, abs_lt, Set.mem_singleton_iff, Prod.mk_eq_zero] at s z ha hb ⊢
    --> s : a.natAbs ≤ n ∧ b.natAbs ≤ n ∧ (a - b).natAbs ≤ n ∧ c.natAbs ≤ n;  z : ↑(2 * b - a).natAbs < 2 * ↑l
    --> ha : -↑N < a ∧ a < ↑N → a = 0;  hb : -↑L < b ∧ b < ↑L → b = 0  ⊢ (a = 0 ∧ b = 0) ∧ c = 0
    omega
  --> p : Pt;  s : Small n p;  x✝ : ∀ q ∈ ∅, ↑(ht 1 q - ht 1 p).natAbs < 2 * ↑l
  --> ⊢ p ∈ ∅ ↔ (x, ↑k) + lift (1, 0) (0, 1) p ∉ slab m
  · have := s.2.2.2
    --> this : p.2.natAbs ≤ n
    simp only [slab, lift, Prod.mk_add_mk, mem_emb, mem_product, mem_univ, mem_range, Set.notMem_empty, false_iff, true_and]
    --> ⊢ ¬¬(0 ≤ ↑k + p.2 ∧ (↑k + p.2).toNat < m)
    omega

lemma abs_mean_sub {α β : Type*} [Fintype α] [Fintype β] [Nonempty α] [Nonempty β] {f : α → ℝ} {g : β → ℝ} {e : ℝ}
    (h : ∀ a b, |f a - g b| ≤ e) : |(∑ a, f a) / Fintype.card α - (∑ b, g b) / Fintype.card β| ≤ e := by
  have := sum_le_sum (s := univ) fun (p : α × β) _ => h p.1 p.2
  --> this : ∑ i, |f i.1 - g i.2| ≤ ∑ i, e
  grw [← abs_sum_le_sum_abs] at this
  --> this : |∑ i, (f i.1 - g i.2)| ≤ ∑ i, e
  rw [div_sub_div _ _ (by positivity) (by positivity), abs_div, div_le_iff₀' (by positivity), mul_comm]
  --> ⊢ |↑(Fintype.card β) * ∑ a, f a - ↑(Fintype.card α) * ∑ b, g b| ≤ |↑(Fintype.card α) * ↑(Fintype.card β)| * e
  simpa [Fintype.sum_prod_type, mul_sum] using this

variable [Num.Holds] {L N L' N' c : ℕ} [NeZero L] [NeZero N] [NeZero L'] [NeZero N'] {τ : ℝ}
  (hL : 16 < L) (hN : 125 < N) (hL' : L ≤ L') (hN' : N ≤ N')
include hL hN hL' hN'

lemma cav_sub_le (C : Case (c + 1) τ) (m k : ℕ) (x : ZMod N × ZMod L) (y : ZMod N' × ZMod L') :
    |cav (1, 0) (0, 1) (τ ^ 2) (slab m) (x, k) - cav (1, 0) (0, 1) (τ ^ 2) (slab m) (y, k)| ≤
      (wkBound (c + 1) (2 * L - 2 - wkW 1) (N - 126) + if k ∈ range N ∪ Ico (m - N) m then 3 else 0) * τ ^ 3 ∨ m ≤ k := by
  have t := sq_nonneg τ
  --> t : 0 ≤ τ ^ 2
  have t0 := C.nonneg
  --> t0 : 0 ≤ τ
  have b0 := bound_nonneg (c + 1) (2 * L - 2 - wkW 1) (N - 126)
  --> b0 : 0 ≤ wkBound (c + 1) (2 * L - 2 - wkW 1) (N - 126)
  have x0 := cav_nonneg (1, 0) (0, 1) t (slab m) (x, k)
  --> x0 : 0 ≤ cav (1, 0) (0, 1) (τ ^ 2) (slab m) (x, ↑k)
  have y0 := cav_nonneg (1, 0) (0, 1) t (slab m) (y, k)
  --> y0 : 0 ≤ cav (1, 0) (0, 1) (τ ^ 2) (slab m) (y, ↑k)
  have key {a e e' : ℝ} (e0 : 0 ≤ e) (le : e ≤ e') (h : a ^ 2 ≤ τ * e * cav (1, 0) (0, 1) (τ ^ 2) (slab m) (x, k) *
      (τ * e * cav (1, 0) (0, 1) (τ ^ 2) (slab m) (y, k))) : |a| ≤ e' * τ ^ 3 := by
    grw [← le]
    --> ⊢ |a| ≤ e * τ ^ 3
    grw [cav_le _ _ t, cav_le _ _ t] at h
    --> h : a ^ 2 ≤ τ * e * τ ^ 2 * (τ * e * τ ^ 2)
    exact abs_le_of_sq_le_sq (h.trans_eq (by ring)) (by positivity)
  refine (lt_or_ge k m).imp_left fun hk => ?_
  --> hk : k < m
  --> ⊢ |cav (1, 0) (0, 1) (τ ^ 2) (slab m) (x, ↑k) - cav (1, 0) (0, 1) (τ ^ 2) (slab m) (y, ↑k)| ≤ (wkBound (c + 1) (2 * L - 2 - wkW 1) (N - 126) + if k ∈ range N ∪ Ico (m - N) m then 3 else 0) * τ ^ 3
  split_ifs with e
  --> e : k ∈ range N ∪ Ico (m - N) m  ⊢ … ≤ (… + 3) * τ ^ 3
  · exact key zero_le_three (le_add_of_nonneg_left b0) ((cav_node _ _ t (mem_emb.2 (by simpa))).base
      (cav_node _ _ t (mem_emb.2 (by simpa))) t0 le_rfl)
  --> e : k ∉ range N ∪ Ico (m - N) m  ⊢ … ≤ (… + 0) * τ ^ 3
  simp only [mem_union, mem_range, mem_Ico] at e
  --> e : ¬(k < N ∨ m - N ≤ k ∧ k < m)
  have g := (Num.Holds.grid.2.2.2 c (by have := C.lt; omega)).2.2.2
  --> g : wkLevels (c + 1) + wkW 1 ≤ 32
  refine key b0 (add_zero _).ge (decay C (by omega) ?_ x0 y0)
  --> ⊢ Pair (min (c + 1) 1) (wkW (min (c + 1) 1)) (τ ^ 2) (N - 126 + 125) (2 * L - 2 - wkW 1) ∅ 16 0 0 (cav (1, 0) (0, 1) (τ ^ 2) (slab m) (x, ↑k)) (cav (1, 0) (0, 1) (τ ^ 2) (slab m) (y, ↑k))
  rw [min_eq_right (by omega)]
  --> ⊢ Pair 1 (wkW 1) (τ ^ 2) (N - 126 + 125) (2 * L - 2 - wkW 1) ∅ 16 0 0 … …
  exact ⟨2 * L, {0}, ∅, 0, wkW 1, rfl, by simp [-Prod.forall], by simp, by omega, by simp, by simp,
    poss_torus t le_rfl (by omega) (by omega) (by omega) x, poss_torus t hL' (by omega) (by omega) (by omega) y⟩

lemma free_step (hc : c < wkCases) (m : ℕ) :
    let F (τ) := free ((1, 0) : ZMod N × ZMod L) (0, 1) m τ - free ((1, 0) : ZMod N' × ZMod L') (0, 1) m τ
    |F √(wkT c 0 / 262144) - F √(wkT (c + 1) 0 / 262144)| ≤
      (√(wkT c 0 / 262144) - √(wkT (c + 1) 0 / 262144)) * (m * wkBound (c + 1) (2 * L - 2 - wkW 1) (N - 126) + 6 * N) := by
  obtain ⟨g0, g1, g2, -⟩ := Num.Holds.grid.2.2.2 c hc
  --> g0 : wkT (c + 1) 0 < wkT c 0;  g1 : wkT c 0 = wkT (c + 1) 1;  g2 : wkT c 0 ≤ 262144
  have lt : √(wkT (c + 1) 0 / 262144) < √(wkT c 0 / 262144) := by gcongr
  intro F
  --> F : ℝ → ℝ
  --> ⊢ |F √(↑(wkT c 0) / 262144) - F √(↑(wkT (c + 1) 0) / 262144)| ≤ (√(↑(wkT c 0) / 262144) - √(↑(wkT (c + 1) 0) / 262144)) * (↑m * wkBound (c + 1) (2 * L - 2 - wkW 1) (N - 126) + 6 * ↑N)
  obtain ⟨τ, ⟨a, b⟩, e⟩ := exists_hasDerivAt_eq_slope F _ lt ((free_cont ..).sub (free_cont ..)).continuousOn fun τ h =>
    (free_deriv _ _ m ((sqrt_nonneg _).trans_lt h.1).ne').sub (free_deriv _ _ m ((sqrt_nonneg _).trans_lt h.1).ne')
  --> τ : ℝ
  --> e : (∑ x, ∑ k ∈ range m, (τ ^ 2 - cav (1, 0) (0, 1) (τ ^ 2) (slab m) (x, ↑k)) / τ ^ 3) / ↑(Fintype.card (ZMod N × ZMod L)) - (∑ x, ∑ k ∈ range m, (τ ^ 2 - cav (1, 0) (0, 1) (τ ^ 2) (slab m) (x, ↑k)) / τ ^ 3) / ↑(Fintype.card (ZMod N' × ZMod L')) = (F √(↑(wkT c 0) / 262144) - F √(↑(wkT (c + 1) 0) / 262144)) / (√(↑(wkT c 0) / 262144) - √(↑(wkT (c + 1) 0) / 262144))
  --> a : √(↑(wkT (c + 1) 0) / 262144) < τ;  b : τ < √(↑(wkT c 0) / 262144)
  have t0 := (sqrt_nonneg _).trans_lt a
  --> t0 : 0 < τ
  have C : Case (c + 1) τ := by
    rw [sqrt_lt' t0] at a
    --> a : ↑(wkT (c + 1) 0) / 262144 < τ ^ 2
    rw [lt_sqrt t0.le] at b
    --> b : τ ^ 2 < ↑(wkT c 0) / 262144
    rify at g1 g2
    --> g1 : ↑(wkT c 0) = ↑(wkT (c + 1) 1);  g2 : ↑(wkT c 0) ≤ 262144
    exact ⟨by omega, t0.le, by linarith only [b, g2], by linarith only [a], by linarith only [b, g1]⟩
  rw [← sub_pos] at lt
  --> lt : 0 < √(↑(wkT c 0) / 262144) - √(↑(wkT (c + 1) 0) / 262144)
  rw [← div_le_iff₀' lt, ← abs_of_pos lt, ← abs_div, ← e]
  --> ⊢ |(∑ x, ∑ k ∈ range m, (τ ^ 2 - cav (1, 0) (0, 1) (τ ^ 2) (slab m) (x, ↑k)) / τ ^ 3) / ↑(Fintype.card (ZMod N × ZMod L)) - (∑ x, ∑ k ∈ range m, (τ ^ 2 - cav (1, 0) (0, 1) (τ ^ 2) (slab m) (x, ↑k)) / τ ^ 3) / ↑(Fintype.card (ZMod N' × ZMod L'))| ≤ … + 6 * ↑N
  refine abs_mean_sub fun x y => ?_
  --> x : ZMod N × ZMod L;  y : ZMod N' × ZMod L'
  --> ⊢ |… - ∑ k ∈ range m, (τ ^ 2 - cav (1, 0) (0, 1) (τ ^ 2) (slab m) (y, ↑k)) / τ ^ 3| ≤ …
  grw [← sum_sub_distrib, abs_sum_le_sum_abs]
  --> ⊢ ∑ i ∈ range m, |(τ ^ 2 - cav (1, 0) (0, 1) (τ ^ 2) (slab m) (x, ↑i)) / τ ^ 3 - (τ ^ 2 - cav (1, 0) (0, 1) (τ ^ 2) (slab m) (y, ↑i)) / τ ^ 3| ≤ …
  simp only [← sub_div, sub_sub_sub_cancel_left, abs_div, abs_pow, abs_of_pos t0, abs_sub_comm (cav _ _ _ _ (y, _))]
  --> ⊢ ∑ x_1 ∈ range m, |cav (1, 0) (0, 1) (τ ^ 2) (slab m) (x, ↑x_1) - cav (1, 0) (0, 1) (τ ^ 2) (slab m) (y, ↑x_1)| / τ ^ 3 ≤ …
  refine (sum_le_sum fun k hk => (div_le_iff₀ (pow_pos t0 3)).2 <|
    (cav_sub_le hL hN hL' hN' C m k x y).resolve_right (mem_range.1 hk).not_ge).trans ?_
  --> ⊢ ∑ i ∈ range m, (… + if i ∈ range N ∪ Ico (m - N) m then 3 else 0) ≤ ↑m * wkBound (c + 1) (2 * L - 2 - wkW 1) (N - 126) + 6 * ↑N
  simp only [sum_add_distrib, sum_ite_mem, sum_const, nsmul_eq_mul]
  --> ⊢ ↑(#(range m)) * … + ↑(#(range m ∩ (range N ∪ Ico (m - N) m))) * 3 ≤ …
  grw [inter_subset_right, card_union_le, Nat.card_Ico, (by omega : m - (m - N) ≤ N), card_range, card_range]
  --> ⊢ … + ↑(N + N) * 3 ≤ ↑m * wkBound (c + 1) (2 * L - 2 - wkW 1) (N - 126) + 6 * ↑N
  exact le_of_eq (by push_cast; /-> ⊢ … + (↑N + ↑N) * 3 = … -/ ring)

lemma free_sub_le (m : ℕ) :
    |free ((1, 0) : ZMod N × ZMod L) (0, 1) m 1 - free ((1, 0) : ZMod N' × ZMod L') (0, 1) m 1| ≤ m * wkFinite L N + 6 * N := by
  obtain ⟨g0, -, g1, -⟩ := Num.Holds.grid
  --> g0 : wkT 0 0 = 262144;  g1 : wkT wkCases 0 = 0
  have := (abs_sum_le_sum_abs ..).trans (sum_le_sum fun c hc => free_step hL hN hL' hN' (mem_range.1 hc) m)
  --> this : |∑ i ∈ range wkCases, ((fun τ => free (1, 0) (0, 1) m τ - free (1, 0) (0, 1) m τ) √(↑(wkT i 0) / 262144) - (fun τ => free (1, 0) (0, 1) m τ - free (1, 0) (0, 1) m τ) √(↑(wkT (i + 1) 0) / 262144))| ≤ ∑ i ∈ range wkCases, (√(↑(wkT i 0) / 262144) - √(↑(wkT (i + 1) 0) / 262144)) * (↑m * wkBound (i + 1) (2 * L - 2 - wkW 1) (N - 126) + 6 * ↑N)
  simp only [mul_add, sum_add_distrib, mul_left_comm _ (m : ℝ), ← mul_sum, ← sum_mul] at this
  --> this : |∑ x ∈ range wkCases, (free (1, 0) (0, 1) m √(↑(wkT x 0) / 262144) - free (1, 0) (0, 1) m √(↑(wkT x 0) / 262144) - (free (1, 0) (0, 1) m √(↑(wkT (x + 1) 0) / 262144) - free (1, 0) (0, 1) m √(↑(wkT (x + 1) 0) / 262144)))| ≤ ↑m * ∑ i ∈ range wkCases, … * … + (∑ i ∈ range wkCases, (√(↑(wkT i 0) / 262144) - √(↑(wkT (i + 1) 0) / 262144))) * (6 * ↑N)
  rw [sum_range_sub' fun c => √(wkT c 0 / 262144), sum_range_sub' fun c => free _ _ m √(wkT c 0 / 262144) - free _ _ m √(wkT c 0 / 262144),
    ← wkFinite, g0, g1] at this
  --> this : |free (1, 0) (0, 1) m √(↑262144 / 262144) - free (1, 0) (0, 1) m √(↑262144 / 262144) - (free (1, 0) (0, 1) m √(↑0 / 262144) - free (1, 0) (0, 1) m √(↑0 / 262144))| ≤ ↑m * wkFinite L N + (√(↑262144 / 262144) - √(↑0 / 262144)) * (6 * ↑N)
  simpa [free_zero] using this

omit hL' hN' in
theorem approx (m : ℕ) : |log ((layered m (fun _ => 1) fun _ => 1).Z (triAdj ((1, 0) : ZMod N × ZMod L) (0, 1)) univ) / (N * L) -
    slabF m (fun _ => 1) fun _ => 1| ≤ m * wkFinite L N + 6 * N := by
  refine le_of_tendsto ((layered_good (by norm_num) (by norm_num) (by norm_num)).tendsto_torus.const_sub _).abs
    ((Filter.eventually_ge_atTop (L + N)).mono fun k hk => ?_)
  --> k : ℕ;  hk : L + N ≤ k
  --> ⊢ |… - log ((layered m (fun x => 1) fun x => 1).Z (torusAdj (k + 1)) univ) / ↑(k + 1) ^ 2| ≤ ↑m * wkFinite L N + 6 * ↑N
  simpa only [free_one, Fintype.card_prod, ZMod.card, Nat.cast_mul, sq, torusAdj] using
    free_sub_le (L' := k + 1) (N' := k + 1) hL hN (by omega) (by omega) m

end Walk

end

section -- Disc.Holo


/-! Holomorphic functions on the unit disc, as limits of rational functions.  Mathlib's Cauchy theory is slow to replay. -/

namespace Disc
open Metric Set Polynomial Filter Topology

-- Without these shortcuts, instance search goes through étale algebras and the like, which the kernels must then replay.
instance {M : Type*} [AddCommMonoid M] [Module ℂ M] : Module.IsTorsionFree ℂ M := DivisionSemiring.to_moduleIsTorsionFree
instance : IsDomain ℂ := Field.isDomain
instance : Module.Finite ℂ ℂ := .self ℂ
instance : IsReduced ℝ := isReduced_of_noZeroDivisors
instance : WfDvdMonoid ℂ := ⟨⟨fun a => ⟨a, fun b h => ⟨b, fun _ k => (k.not_isUnit h.1.isUnit).elim⟩⟩⟩⟩
instance : WfDvdMonoid ℂ[X] := wfDvdMonoid

abbrev disc : Set ℂ := ball 0 1

lemma zero_mem : 0 ∈ disc := mem_ball_self one_pos

variable {f g : ℂ → ℂ} {F : ℕ → ℂ → ℂ} {r M : ℝ} {a b z : ℂ} {p q : ℂ[X]}

lemma dalembert (e : p.eval a / q.eval a = b) (b0 : b ≠ 0) (h : ∀ᶠ z in 𝓝 a, ‖p.eval z / q.eval z‖ ≤ ‖b‖) : p = C b * q := by
  have q0 := (div_ne_zero_iff.1 (e ▸ b0)).2
  --> q0 : eval a q ≠ 0
  by_contra ne
  --> ne : ¬p = C b * q  ⊢ False
  obtain ⟨g, E, g0⟩ := exists_eq_pow_rootMultiplicity_mul_and_not_dvd _ (sub_ne_zero.2 ne) a
  --> g : ℂ[X];  E : p - C b * q = (X - C a) ^ rootMultiplicity a (p - C b * q) * g;  g0 : ¬X - C a ∣ g
  generalize rootMultiplicity a _ = k at E
  --> k : ℕ;  E : p - C b * q = (X - C a) ^ k * g
  replace E (z) := congrArg (eval z) E
  --> E : ∀ (z : ℂ), eval z (p - C b * q) = eval z ((X - C a) ^ k * g)
  simp only [eval_sub, eval_mul, eval_pow, eval_X, eval_C, dvd_iff_isRoot, IsRoot] at E g0
  --> E : ∀ (z : ℂ), eval z p - b * eval z q = (z - a) ^ k * eval z g;  g0 : ¬eval a g = 0
  have k0 : k ≠ 0 := fun k0 => g0 (by simpa [k0, ← e, q0] using (E a).symm)
  obtain ⟨u, hu⟩ : ∃ u, u ^ k = b * q.eval a / g.eval a := ⟨_, Complex.cpow_nat_inv_pow _ k0⟩
  have T : Tendsto (fun t : ℝ => a + t * u) (𝓝 0) (𝓝 a) := Continuous.tendsto' (by fun_prop) _ _ (by simp)
  have Q := ((q.continuous.tendsto a).comp T).const_mul b
  --> Q : Tendsto (fun x => b * ((fun x => eval x q) ∘ fun t => a + ↑t * u) x) (𝓝 0) (𝓝 (b * eval a q))
  have R := (((g.continuous.tendsto a).comp T).const_mul (u ^ k)).div Q (mul_ne_zero b0 q0)
  --> R : Tendsto ((fun x => u ^ k * ((fun x => eval x g) ∘ fun t => a + ↑t * u) x) / fun x => b * ((fun x => eval x q) ∘ fun t => a + ↑t * u) x) (𝓝 0) (𝓝 (u ^ k * eval a g / (b * eval a q)))
  rw [(eq_div_iff g0).1 hu, div_self (mul_ne_zero b0 q0)] at R
  --> R : Tendsto … (𝓝 0) (𝓝 1)
  obtain ⟨t, t0, h, Q, R⟩ := ((T.eventually h).and ((Q.eventually_ne (mul_ne_zero b0 q0)).and
    (((Complex.continuous_re.tendsto 1).comp R).eventually_const_lt one_pos))).exists_gt
  --> t : ℝ;  t0 : 0 < t;  h : ‖eval (a + ↑t * u) p / eval (a + ↑t * u) q‖ ≤ ‖b‖
  --> Q : b * ((fun x => eval x q) ∘ fun t => a + ↑t * u) t ≠ 0;  R : 0 < (Complex.re ∘ …) t
  obtain ⟨v, hv⟩ : ∃ v, u ^ k * g.eval (a + t * u) / (b * q.eval (a + t * u)) = v := ⟨_, rfl⟩
  simp only [Function.comp, Pi.div_apply, hv] at Q R
  --> Q : b * eval (a + ↑t * u) q ≠ 0;  R : 0 < v.re
  specialize E (a + t * u)
  --> E : eval (a + ↑t * u) p - b * eval (a + ↑t * u) q = (a + ↑t * u - a) ^ k * eval (a + ↑t * u) g
  rw [add_sub_cancel_left, mul_pow, mul_assoc, (div_eq_iff Q).1 hv, ← Complex.ofReal_pow] at E
  --> E : eval (a + ↑t * u) p - b * eval (a + ↑t * u) q = ↑(t ^ k) * (v * (b * eval (a + ↑t * u) q))
  rw [div_eq_of_eq_mul (c := b * (1 + (t ^ k : ℝ) * v)) (right_ne_zero_of_mul Q) (by linear_combination E), norm_mul,
    mul_le_iff_le_one_right (norm_pos_iff.2 b0)] at h
  --> h : ‖1 + ↑(t ^ k) * v‖ ≤ 1
  replace h := (Complex.re_le_norm _).trans h
  --> h : (1 + ↑(t ^ k) * v).re ≤ 1
  rw [Complex.add_re, Complex.re_ofReal_mul] at h
  --> h : Complex.re 1 + t ^ k * v.re ≤ 1
  exact h.not_gt (lt_add_of_pos_right _ (mul_pos (pow_pos t0 k) R))

theorem isUnit_of_ne (h : ∀ z, q.eval z ≠ 0) : IsUnit q :=
  have ⟨a, m⟩ := q.exists_forall_norm_le
  .of_mul_eq_one_right _ (dalembert (a := a) rfl (by simp [h]) (.of_forall fun z => by
    --> ⊢ ‖eval z 1 / eval z q‖ ≤ ‖eval a 1 / eval a q‖
    simpa only [eval_one, one_div, norm_inv] using inv_anti₀ (norm_pos_iff.2 (h a)) (m z))).symm

def Frac (r : ℝ) (f : ℂ → ℂ) : Prop := ∃ p q : ℂ[X], ∀ z ∈ closedBall 0 r, q.eval z ≠ 0 ∧ f z = p.eval z / q.eval z

lemma Frac.poly (p : ℂ[X]) (h : ∀ z, p.eval z = f z) : Frac r f := ⟨p, 1, by simp [h]⟩

lemma Frac.sub : Frac r f → Frac r g → Frac r (f - g) := by
  rintro ⟨p, q, h⟩ ⟨s, t, k⟩
  --> p q : ℂ[X];  h : ∀ z ∈ closedBall 0 r, eval z q ≠ 0 ∧ f z = eval z p / eval z q;  s t : ℂ[X]
  --> k : ∀ z ∈ closedBall 0 r, eval z t ≠ 0 ∧ g z = eval z s / eval z t
  refine ⟨p * t - q * s, q * t, fun z m => ?_⟩
  --> z : ℂ;  m : z ∈ closedBall 0 r
  --> ⊢ eval z (q * t) ≠ 0 ∧ (f - g) z = eval z (p * t - q * s) / eval z (q * t)
  rw [Pi.sub_apply, (h z m).2, (k z m).2, eval_sub, eval_mul, eval_mul, eval_mul]
  --> ⊢ eval z q * eval z t ≠ 0 ∧ eval z p / eval z q - eval z s / eval z t = (eval z p * eval z t - eval z q * eval z s) / (eval z q * eval z t)
  exact ⟨mul_ne_zero (h z m).1 (k z m).1, div_sub_div _ _ (h z m).1 (k z m).1⟩

lemma Frac.mul : Frac r f → Frac r g → Frac r (f * g) := by
  rintro ⟨p, q, h⟩ ⟨s, t, k⟩
  --> p q : ℂ[X];  h : ∀ z ∈ closedBall 0 r, eval z q ≠ 0 ∧ f z = eval z p / eval z q;  s t : ℂ[X]
  --> k : ∀ z ∈ closedBall 0 r, eval z t ≠ 0 ∧ g z = eval z s / eval z t
  exact ⟨p * s, q * t, fun z m => by simp [h z m, k z m, div_mul_div_comm]⟩

lemma Frac.inv (h : Frac r f) (k : ∀ z ∈ closedBall 0 r, f z ≠ 0) : Frac r f⁻¹ := by
  obtain ⟨p, q, h⟩ := h
  --> p q : ℂ[X];  h : ∀ z ∈ closedBall 0 r, eval z q ≠ 0 ∧ f z = eval z p / eval z q
  exact ⟨q, p, fun z m => by simpa [h z m] using k z m⟩

lemma Frac.cont : Frac r f → ContinuousOn f (closedBall 0 r)
  | ⟨p, q, h⟩ => (p.continuousOn.div q.continuousOn fun z m => (h z m).1).congr fun z m => (h z m).2

theorem Frac.le (h : Frac r f) (k : ∀ z, ‖z‖ = r → ‖f z‖ ≤ M) (hz : z ∈ closedBall 0 r) : ‖f z‖ ≤ M := by
  obtain ⟨a, ha, m⟩ := (isCompact_closedBall ..).exists_isMaxOn ⟨z, hz⟩ h.cont.norm
  --> a : ℂ;  ha : a ∈ closedBall 0 r;  m : IsMaxOn (fun x => ‖f x‖) (closedBall 0 r) a
  refine le_trans (m hz) ((mem_closedBall_zero_iff.1 ha).eq_or_lt.elim (k a) fun l => ?_)
  --> l : ‖a‖ < r  ⊢ (fun x => ‖f x‖) a ≤ M
  have e := Complex.norm_of_nonneg (dist_nonneg.trans hz)
  --> e : ‖↑r‖ = r
  refine le_trans ?_ (k r e)
  --> ⊢ (fun x => ‖f x‖) a ≤ ‖f ↑r‖
  by_cases a0 : f a = 0
  --> a0 : f a = 0
  · simp [a0]
  --> a0 : ¬f a = 0
  obtain ⟨p, q, h⟩ := h
  --> p q : ℂ[X];  h : ∀ z ∈ closedBall 0 r, eval z q ≠ 0 ∧ f z = eval z p / eval z q
  have := dalembert (h a ha).2.symm a0 (eventually_of_mem (closedBall_mem_nhds_of_mem (mem_ball_zero_iff.2 l)) fun z hz => (h z hz).2 ▸ m hz)
  --> this : p = C (f a) * q
  specialize h r (mem_closedBall_zero_iff.2 e.le)
  --> h : eval (↑r) q ≠ 0 ∧ f ↑r = eval (↑r) p / eval (↑r) q
  rw [h.2, this, eval_C_mul, mul_div_cancel_right₀ _ h.1]

lemma Frac.quot (r0 : 0 ≤ r) (h : Frac r f) : ∃ g, Frac r g ∧ ∀ z ∈ closedBall 0 r, f z - f 0 = g z * z := by
  obtain ⟨p, q, h⟩ := h
  --> p q : ℂ[X];  h : ∀ z ∈ closedBall 0 r, eval z q ≠ 0 ∧ f z = eval z p / eval z q
  obtain ⟨s, e⟩ : X - C 0 ∣ p - q * C (f 0) := dvd_iff_isRoot.2 (by simp [h 0 (mem_closedBall_self r0), mul_div_cancel₀])
  refine ⟨_, ⟨s, q, fun z m => ⟨(h z m).1, rfl⟩⟩, fun z m => ?_⟩
  --> z : ℂ;  m : z ∈ closedBall 0 r  ⊢ f z - f 0 = eval z s / eval z q * z
  rw [(h z m).2, div_sub' (h z m).1, div_mul_eq_mul_div, mul_comm _ z]
  --> ⊢ (eval z p - eval z q * f 0) / eval z q = z * eval z s / eval z q
  simpa using congrArg (eval z · / q.eval z) e

def Ana (r : ℝ) (f : ℂ → ℂ) : Prop := ∀ ε > 0, ∃ g, Frac r g ∧ ∀ z ∈ closedBall 0 r, dist (f z) (g z) < ε

abbrev Unif (r : ℝ) (F : ℕ → ℂ → ℂ) (f : ℂ → ℂ) : Prop := TendstoLocallyUniformlyOn F f atTop (closedBall 0 r)

lemma unif_iff : Unif r F f ↔ ∀ ε > 0, ∀ᶠ n in atTop, ∀ z ∈ closedBall 0 r, dist (f z) (F n z) < ε :=
  (tendstoLocallyUniformlyOn_iff_tendstoUniformlyOn_of_compact (isCompact_closedBall ..)).trans tendstoUniformlyOn_iff

lemma Frac.ana (h : Frac r f) : Ana r f := fun _ e => ⟨f, h, fun _ _ => (dist_self _).trans_lt e⟩

lemma Ana.lim (h : ∀ᶠ n in atTop, Ana r (F n)) (u : Unif r F f) : Ana r f := fun ε e => by
  --> ⊢ ∃ g, Frac r g ∧ ∀ z ∈ closedBall 0 r, dist (f z) (g z) < ε
  obtain ⟨n, h, u⟩ := (h.and (unif_iff.1 u _ (half_pos e))).exists
  --> n : ℕ;  h : Ana r (F n);  u : ∀ z ∈ closedBall 0 r, dist (f z) (F n z) < ε / 2
  obtain ⟨g, h, v⟩ := h _ (half_pos e)
  --> g : ℂ → ℂ;  h : Frac r g;  v : ∀ z ∈ closedBall 0 r, dist (F n z) (g z) < ε / 2
  exact ⟨g, h, fun z m => (dist_triangle ..).trans_lt ((add_lt_add (u z m) (v z m)).trans_eq (add_halves ε))⟩

lemma Ana.seq (h : Ana r f) : ∃ F, (∀ n, Frac r (F n)) ∧ Unif r F f := by
  choose F h u using fun n : ℕ => h _ (Nat.one_div_pos_of_nat (n := n))
  --> F : ℕ → ℂ → ℂ;  h : ∀ (n : ℕ), Frac r (F n)
  --> u : ∀ (n : ℕ), ∀ z ∈ closedBall 0 r, dist (f z) (F n z) < 1 / (↑n + 1)
  exact ⟨F, h, unif_iff.2 fun ε e => (tendsto_one_div_add_atTop_nhds_zero_nat.eventually_lt_const e).mono fun n l z m => (u n z m).trans l⟩

lemma Ana.cont (h : Ana r f) : ContinuousOn f (closedBall 0 r) :=
  have ⟨_, h, u⟩ := h.seq
  u.continuousOn (.of_forall fun n => (h n).cont)

lemma Ana.inv (h : Ana r f) (k : ∀ z ∈ closedBall 0 r, f z ≠ 0) : Ana r f⁻¹ := by
  obtain ⟨F, c, u⟩ := h.seq
  --> F : ℕ → ℂ → ℂ;  c : ∀ (n : ℕ), Frac r (F n);  u : Unif r F f
  obtain ⟨ε, e, l⟩ := (isCompact_closedBall ..).exists_forall_le' h.cont.norm fun z m => norm_pos_iff.2 (k z m)
  --> ε : ℝ;  e : 0 < ε;  l : ∀ b ∈ closedBall 0 r, ε ≤ ‖f b‖
  exact .lim ((unif_iff.1 u ε e).mono fun n d => ((c n).inv fun z m e => (l z m).not_gt (by simpa [e] using d z m)).ana) (u.inv₀ h.cont k)

theorem Ana.le (h : Ana r f) (k : ∀ z, ‖z‖ = r → ‖f z‖ ≤ M) (hz : z ∈ closedBall 0 r) : ‖f z‖ ≤ M := le_of_forall_pos_le_add fun ε e => by
  --> ⊢ ‖f z‖ ≤ M + ε
  obtain ⟨g, h, u⟩ := h _ (half_pos e)
  --> g : ℂ → ℂ;  h : Frac r g;  u : ∀ z ∈ closedBall 0 r, dist (f z) (g z) < ε / 2
  have := h.le (fun z e => (norm_le_of_mem_closedBall (mem_closedBall'.2 (u z (mem_closedBall_zero_iff.2 e.le)).le)).trans (add_le_add_left (k z e) _)) hz
  --> this : ‖g z‖ ≤ M + ε / 2
  linear_combination this + norm_le_of_mem_closedBall (u z hz).le

def Der (f : ℂ → ℂ) (a : ℂ) : Prop := Tendsto (fun z => (f z - f 0) / z) (𝓝[≠] 0) (𝓝 a)

noncomputable def quot (f : ℂ → ℂ) : ℂ → ℂ := Function.update (fun z => (f z - f 0) / z) 0 (limUnder (𝓝[≠] 0) fun z => (f z - f 0) / z)

lemma Der.quot (h : Der f a) : quot f 0 = a := (Function.update_self ..).trans h.limUnder_eq

lemma quot_of_ne (h : z ≠ 0) : quot f z = (f z - f 0) / z := Function.update_of_ne h ..

lemma slope_mul : (f z - f 0) / z * z = f z - f 0 := div_mul_cancel_of_imp fun e => by rw [e, sub_self]

lemma quot_mul (f : ℂ → ℂ) (z : ℂ) : quot f z * z = f z - f 0 := by by_cases e : z = 0 <;> simp [e, quot_of_ne]

theorem Ana.quot (r0 : 0 < r) (h : Ana r f) : Ana r (quot f) := by
  obtain ⟨F, h, u⟩ := h.seq
  --> F : ℕ → ℂ → ℂ;  h : ∀ (n : ℕ), Frac r (F n);  u : Unif r F f
  choose G k E using fun n => (h n).quot r0.le
  --> G : ℕ → ℂ → ℂ;  k : ∀ (n : ℕ), Frac r (G n)
  --> E : ∀ (n : ℕ), ∀ z ∈ closedBall 0 r, F n z - F n 0 = G n z * z
  have c : UniformCauchySeqOn G atTop (closedBall 0 r) := Metric.uniformCauchySeqOn_iff.2 fun ε e => by
    --> ε : ℝ;  e : ε > 0  ⊢ ∃ N, ∀ m ≥ N, ∀ n ≥ N, ∀ x ∈ closedBall 0 r, dist (G m x) (G n x) < ε
    refine (Metric.uniformCauchySeqOn_iff.1 (tendstoUniformlyOn_iff.2 (unif_iff.1 u)).uniformCauchySeqOn _
      (half_pos (mul_pos (half_pos e) r0))).imp fun N d m hm n hn z hz => ?_
    --> N : ℕ;  d : ∀ m ≥ N, ∀ n ≥ N, ∀ x ∈ closedBall 0 r, dist (F m x) (F n x) < ε / 2 * r / 2;  m : ℕ
    --> hm : m ≥ N;  n : ℕ;  hn : n ≥ N;  z : ℂ;  hz : z ∈ closedBall 0 r  ⊢ dist (G m z) (G n z) < ε
    refine (dist_eq_norm ..).trans_lt ((((k m).sub (k n)).le (fun z e => le_of_mul_le_mul_right ?_ r0) hz).trans_lt (half_lt_self e))
    --> hz : z✝ ∈ closedBall 0 r;  e : ‖z‖ = r  ⊢ ‖(G m - G n) z‖ * r ≤ ε / 2 * r
    have hz := mem_closedBall_zero_iff.2 e.le
    --> hz : z ∈ closedBall 0 r
    have := dist_sub_sub_le_of_le (d m hm n hn z hz).le (d m hm n hn 0 (mem_closedBall_self r0.le)).le
    --> this : dist (F m z - F m 0) (F n z - F n 0) ≤ ε / 2 * r / 2 + ε / 2 * r / 2
    rwa [E m z hz, E n z hz, dist_eq_norm, ← sub_mul, norm_mul, e, add_halves] at this
  choose! g t using fun z m => cauchySeq_tendsto_of_complete (c.cauchySeq (x := z) m)
  --> g : ℂ → ℂ;  t : ∀ z ∈ closedBall 0 r, Tendsto (fun i => G i z) atTop (𝓝 (g z))
  have v := (c.tendstoUniformlyOn_of_tendsto t).tendstoLocallyUniformlyOn
  --> v : TendstoLocallyUniformlyOn G g atTop (closedBall 0 r)
  have k : ∀ᶠ n in atTop, Ana r (G n) := .of_forall fun n => (k n).ana
  have e (z) (m : z ∈ closedBall 0 r) (z0 : z ≠ 0) : g z = (f z - f 0) / z := eq_div_of_mul_eq z0 <|
    tendsto_nhds_unique ((t z m).mul_const z) (((u.tendsto_at m).sub (u.tendsto_at (mem_closedBall_self r0.le))).congr (E · z m))
  refine .lim k (v.congr_right fun z m => ?_)
  --> z : ℂ;  m : z ∈ closedBall 0 r  ⊢ g z = Disc.quot f z
  obtain z0 | rfl := ne_or_eq z 0
  --> z0 : z ≠ 0
  · rw [quot_of_ne z0, e z m z0]
  --> m : 0 ∈ closedBall 0 r  ⊢ g 0 = Disc.quot f 0
  have n := closedBall_mem_nhds (0 : ℂ) r0
  --> n : closedBall 0 r ∈ 𝓝 0
  exact (Der.quot (Tendsto.congr' (eventually_nhdsWithin_iff.2 (eventually_of_mem n e)) ((Ana.lim k v).cont.continuousAt n).continuousWithinAt)).symm

structure Holo (f : ℂ → ℂ) : Prop where
  ana : ∀ r, 0 < r → r < 1 → Ana r f

variable {ι : Type*} {s : Finset ι} {G : ι → ℂ → ℂ}

namespace Holo

lemma const (a : ℂ) : Holo fun _ => a := ⟨fun _ _ _ => (Frac.poly _ fun _ => eval_C).ana⟩

lemma id : Holo fun z => z := ⟨fun _ _ _ => (Frac.poly _ fun _ => eval_X).ana⟩

lemma sub (h : Holo f) (k : Holo g) : Holo fun z => f z - g z := ⟨fun r a b =>
  have ⟨_, h, u⟩ := (h.1 r a b).seq
  have ⟨_, k, v⟩ := (k.1 r a b).seq
  .lim (.of_forall fun n => ((h n).sub (k n)).ana) (u.sub v)⟩

lemma mul (h : Holo f) (k : Holo g) : Holo fun z => f z * g z := ⟨fun r a b =>
  have ⟨_, c, u⟩ := (h.1 r a b).seq
  have ⟨_, d, v⟩ := (k.1 r a b).seq
  .lim (.of_forall fun n => ((c n).mul (d n)).ana) (u.mul₀ v (h.1 r a b).cont (k.1 r a b).cont)⟩

lemma add (h : Holo f) (k : Holo g) : Holo fun z => f z + g z := by simpa only [zero_sub, sub_neg_eq_add] using h.sub ((const 0).sub k)

lemma div (h : Holo f) (k : Holo g) (n : ∀ z ∈ disc, g z ≠ 0) : Holo fun z => f z / g z :=
  h.mul ⟨fun r a b => (k.1 r a b).inv fun z m => n z (closedBall_subset_ball b m)⟩

lemma sum (h : ∀ i, Holo (G i)) : Holo fun z => ∑ i ∈ s, G i z :=
  s.sum_fn G ▸ s.sum_induction G Holo (fun _ _ => add) (const 0) fun i _ => h i

lemma prod (h : ∀ i, Holo (G i)) : Holo fun z => ∏ i ∈ s, G i z :=
  s.prod_fn G ▸ s.prod_induction G Holo (fun _ _ => mul) (const 1) fun i _ => h i

lemma pow (h : Holo f) (n : ℕ) : Holo fun z => f z ^ n := by simpa using prod (s := .range n) fun _ => h

lemma quot (h : Holo f) : Holo (quot f) := ⟨fun r a b => (h.1 r a b).quot a⟩

lemma der (h : Holo f) : Der f (Disc.quot f 0) := by
  have : Der f _ := continuousAt_update_same.1 ((h.quot.1 _ one_half_pos one_half_lt_one).cont.continuousAt (closedBall_mem_nhds _ one_half_pos))
  --> this : Der f ((𝓝[≠] 0).limUnder fun z => (f z - f 0) / z)
  rwa [this.quot]

theorem schwarz {n : ℕ} (h : Holo g) (e : ∀ z ∈ disc, f z = g z * z ^ n) (k : ∀ z ∈ disc, ‖f z‖ ≤ M) (hz : z ∈ disc) : ‖f z‖ ≤ M * ‖z‖ ^ n := by
  rw [e z hz, norm_mul, norm_pow]
  --> ⊢ ‖g z‖ * ‖z‖ ^ n ≤ M * ‖z‖ ^ n
  refine mul_le_mul_of_nonneg_right (le_of_tendsto (x := 𝓝[<] 1) (f := fun r => ‖g z‖ * r ^ n)
    (tendsto_nhdsWithin_of_tendsto_nhds (((continuous_pow n).const_mul _).tendsto' _ _ (by simp))) ?_) (by positivity)
  --> ⊢ ∀ᶠ (c : ℝ) in 𝓝[<] 1, ‖g z‖ * c ^ n ≤ M
  filter_upwards [Ioo_mem_nhdsLT (mem_ball.1 hz)] with r l
  --> r : ℝ;  l : r ∈ Ioo (dist z 0) 1  ⊢ ‖g z‖ * r ^ n ≤ M
  have r0 := dist_nonneg.trans_lt l.1
  --> r0 : 0 < r
  refine (le_div_iff₀ (pow_pos r0 n)).1 ((h.1 r r0 l.2).le (fun y hy => ?_) l.1.le)
  --> y : ℂ;  hy : ‖y‖ = r  ⊢ ‖g y‖ ≤ M / r ^ n
  have m := mem_ball_zero_iff.2 (hy.trans_lt l.2)
  --> m : y ∈ ball 0 1
  rw [le_div_iff₀ (pow_pos r0 n), ← hy, ← norm_pow, ← norm_mul, ← e y m]
  --> ⊢ ‖f y‖ ≤ M
  exact k y m

end Holo

namespace Der

lemma of_eq (h : Der f a) (e : a = b) : Der f b := e ▸ h

lemma congr (h : Der f a) (e : ∀ z ∈ disc, f z = g z) : Der g a :=
  h.congr' (eventually_of_mem (nhdsWithin_le_nhds (ball_mem_nhds _ one_pos)) fun z m => by simp only [e z m, e 0 zero_mem])

lemma const (a : ℂ) : Der (fun _ => a) 0 := tendsto_const_nhds.congr fun _ => by rw [sub_self, zero_div]

lemma id : Der (fun z => z) 1 := tendsto_nhdsWithin_congr (fun z m => by rw [sub_zero, div_self m]) tendsto_const_nhds

lemma cont (h : Der f a) : Tendsto f (𝓝[≠] 0) (𝓝 (f 0)) := by
  simpa only [slope_mul, mul_zero, tendsto_sub_nhds_zero_iff] using h.mul (g := fun z => z) nhdsWithin_le_nhds

lemma add (h : Der f a) (k : Der g b) : Der (fun z => f z + g z) (a + b) := (Tendsto.add h k).congr fun _ => by rw [add_sub_add_comm, add_div]

lemma sub (h : Der f a) (k : Der g b) : Der (fun z => f z - g z) (a - b) := (Tendsto.sub h k).congr fun _ => by rw [sub_sub_sub_comm, ← sub_div]

lemma mul (h : Der f a) (k : Der g b) : Der (fun z => f z * g z) (a * g 0 + f 0 * b) :=
  ((Tendsto.mul h k.cont).add (k.const_mul _)).congr fun _ => by ring

lemma div (h : Der f a) (k : Der g b) (n : g 0 ≠ 0) : Der (fun z => f z / g z) ((a - f 0 / g 0 * b) / g 0) :=
  ((Tendsto.sub h ((h.cont.div k.cont n).mul k)).div_const _).congr' ((k.cont.eventually_ne n).mono fun z m => by
    --> ⊢ ((f z - f 0) / z - (f / g) z * ((g z - g 0) / z)) / g 0 = (fun z => ((fun z => f z / g z) z - (fun z => f z / g z) 0) / z) z
    dsimp only [Pi.div_apply]; /-> ⊢ ((f z - f 0) / z - f z / g z * ((g z - g 0) / z)) / g 0 = (f z / g z - f 0 / g 0) / z -/ linear_combination (f z / g z * mul_inv_cancel₀ n - f z / g 0 * mul_inv_cancel₀ m) / z)

lemma smul (b : ℂ) (h : Der f a) : Der (fun z => b * f z) (b * a) := ((const b).mul h).of_eq (by rw [zero_mul, zero_add])

lemma sum {a : ι → ℂ} (h : ∀ i ∈ s, Der (G i) (a i)) : Der (fun z => ∑ i ∈ s, G i z) (∑ i ∈ s, a i) :=
  (tendsto_finsetSum s h).congr fun _ => by rw [← s.sum_div, s.sum_sub_distrib]

lemma pow (h : Der f a) (e : f 0 = 0) (n : ℕ) : Der (fun z => f z ^ n) (if n = 1 then a else 0) := by
  induction n with
  --> ⊢ Der (fun z => f z ^ 0) (if 0 = 1 then a else 0)
  | zero => exact const 1
  --> ih : Der (fun z => f z ^ n) (if n = 1 then a else 0)
  --> ⊢ Der (fun z => f z ^ (n + 1)) (if n + 1 = 1 then a else 0)
  | succ n ih => exact (ih.mul h).of_eq (by simp [e, zero_pow_eq])

end Der
end Disc

end

section -- Disc.Step


/-! Schur's algorithm for the spectrum of a holomorphic matrix that has rank one at the origin. -/

namespace Disc
open Matrix Metric Set Polynomial

/-- Zeros enter a disc only through its boundary. -/
lemma homotopy {P : ℝ × ℂ → ℂ} {r : ℝ} (hc : ContinuousOn P (Icc 0 1 ×ˢ closedBall 0 r))
    (hd : ∀ u, Ana r fun z => P (u, z)) (h0 : ∀ z ∈ closedBall 0 r, P (0, z) ≠ 0)
    (h1 : ∀ p ∈ Icc 0 1 ×ˢ sphere 0 r, P p ≠ 0) : ∀ p ∈ Icc 0 1 ×ˢ closedBall 0 r, P p ≠ 0 := by
  intro p hp e
  --> p : ℝ × ℂ;  hp : p ∈ Icc 0 1 ×ˢ closedBall 0 r;  e : P p = 0  ⊢ False
  obtain ⟨C, hC⟩ := (isCompact_Icc.prod (isCompact_sphere (0 : ℂ) r)).exists_bound_of_continuousOn
    ((hc.mono (prod_mono_right sphere_subset_closedBall)).inv₀ h1)
  --> C : ℝ;  hC : ∀ x ∈ Icc 0 1 ×ˢ sphere 0 r, ‖P⁻¹ x‖ ≤ C
  have c := (isCompact_Icc (a := (0 : ℝ)) (b := 1)).prod (isCompact_closedBall (0 : ℂ) r)
  --> c : IsCompact (Icc 0 1 ×ˢ closedBall 0 r)
  obtain ⟨⟨u, z⟩, ⟨⟨hu, hz⟩, e : _ = _⟩, m⟩ := (c.of_isClosed_subset (hc.preimage_isClosed_of_isClosed c.isClosed
    (isClosed_singleton (x := 0))) inter_subset_left).exists_isMinOn ⟨p, hp, e⟩ continuousOn_fst
  --> u : ℝ;  z : ℂ;  m : IsMinOn Prod.fst (Icc 0 1 ×ˢ closedBall 0 r ∩ P ⁻¹' {0}) (u, z);  e : P (u, z) = 0
  --> hu : (u, z).1 ∈ Icc 0 1;  hz : (u, z).2 ∈ closedBall 0 r
  have sub : Ico 0 u ⊆ Icc 0 1 := fun t ht => ⟨ht.1, ht.2.le.trans hu.2⟩
  have : 1 ≤ C * ‖P (u, z)‖ := by
    refine ContinuousWithinAt.closure_le (s := Ico 0 u) (g := fun t => C * ‖P (t, z)‖) ?_ continuousWithinAt_const
      (((hc.comp (s := Icc 0 1) (f := (·, z)) (by fun_prop) fun t ht => ⟨ht, hz⟩).norm.const_mul C u hu).mono sub) fun t ht => ?_
    --> ⊢ u ∈ closure (Ico 0 u)
    · rw [closure_Ico fun h : 0 = u => h0 z hz (h ▸ e)]; /-> ⊢ u ∈ Icc 0 u -/ exact ⟨hu.1, le_rfl⟩
    --> t : ℝ;  ht : t ∈ Ico 0 u  ⊢ 1 ≤ C * ‖P (t, z)‖
    have ne (y) (hy : y ∈ closedBall 0 r) : P (t, y) ≠ 0 := fun e => ht.2.not_ge (@m (t, y) ⟨⟨sub ht, hy⟩, e⟩)
    rw [← inv_le_iff_one_le_mul₀ (norm_pos_iff.2 (ne z hz)), ← norm_inv]
    --> ⊢ ‖(P (t, z))⁻¹‖ ≤ C
    exact ((hd t).inv ne).le (fun y hy => hC (t, y) ⟨sub ht, mem_sphere_zero_iff_norm.2 hy⟩) hz
  norm_num [e] at this

lemma sub_mul_ne_iff {n d : ℂ} : (∀ w : ℂ, ‖w‖ < 1 → d - w * n ≠ 0) ↔ d ≠ 0 ∧ ‖n‖ ≤ ‖d‖ := by
  refine ⟨fun h => ⟨by simpa using h 0, not_lt.1 fun l => ?_⟩, fun ⟨h, l⟩ w hw e => ?_⟩
  --> h : ∀ (w : ℂ), ‖w‖ < 1 → d - w * n ≠ 0;  l : ‖d‖ < ‖n‖  ⊢ False
  · have p := (norm_nonneg d).trans_lt l
    --> p : 0 < ‖n‖
    exact h (d / n) (by rwa [norm_div, div_lt_one p]) (by rw [div_mul_cancel₀ _ (norm_pos_iff.1 p), sub_self])
  --> x✝ : d ≠ 0 ∧ ‖n‖ ≤ ‖d‖;  w : ℂ;  hw : ‖w‖ < 1;  e : d - w * n = 0;  h : d ≠ 0;  l : ‖n‖ ≤ ‖d‖
  --> ⊢ False
  · have := congrArg norm (sub_eq_zero.1 e)
    --> this : ‖d‖ = ‖w * n‖
    rw [norm_mul] at this
    --> this : ‖d‖ = ‖w‖ * ‖n‖
    exact this.not_gt ((mul_le_mul_of_nonneg_left l (norm_nonneg w)).trans_lt (mul_lt_of_lt_one_left (norm_pos_iff.2 h) hw))

lemma blaschke {n d : ℂ} {γ : ℝ} (h : ‖n‖ ≤ ‖d‖) (hγ : |γ| < 1) : ‖n - γ * d‖ ≤ ‖d - γ * n‖ := by
  rw [← sq_le_sq₀ (norm_nonneg _) (norm_nonneg _), Complex.sq_norm, Complex.sq_norm] at h ⊢
  --> h : Complex.normSq n ≤ Complex.normSq d  ⊢ Complex.normSq (n - ↑γ * d) ≤ Complex.normSq (d - ↑γ * n)
  simp only [Complex.normSq_apply, Complex.sub_re, Complex.sub_im, Complex.re_ofReal_mul, Complex.im_ofReal_mul] at h ⊢
  --> h : n.re * n.re + n.im * n.im ≤ d.re * d.re + d.im * d.im
  --> ⊢ (n.re - γ * d.re) * (n.re - γ * d.re) + (n.im - γ * d.im) * (n.im - γ * d.im) ≤ (d.re - γ * n.re) * (d.re - γ * n.re) + (d.im - γ * n.im) * (d.im - γ * n.im)
  linarith [mul_nonneg (sub_nonneg.2 h) (sub_nonneg.2 ((sq_le_one_iff_abs_le_one γ).2 hγ.le))]

variable {ι : Type*} {K N D : ℂ → Matrix ι ι ℂ} {n d : ℂ → ℂ[X]} {z ξ : ℂ}

def Hol (K : ℂ → Matrix ι ι ℂ) : Prop := ∀ i j, Holo (K · i j)

lemma Hol.sub (hN : Hol N) (hD : Hol D) (w : ℂ) : Hol fun z => N z - w • D z := fun i j => (hN i j).sub (.mul (.const w) (hD i j))

noncomputable def quo (K : ℂ → Matrix ι ι ℂ) (z : ℂ) : Matrix ι ι ℂ := of fun i j => quot (K · i j) z

variable [Fintype ι]

lemma Hol.mul (hN : Hol N) (hD : Hol D) : Hol fun z => N z * D z := fun i j => .sum fun k => (hN i k).mul (hD k j)

variable [DecidableEq ι]

lemma Hol.det (h : Hol K) : Holo fun z => (K z).det := by
  simp only [det_apply']
  --> ⊢ Holo fun z => ∑ σ, ↑↑(Equiv.Perm.sign σ) * ∏ i, K z (σ i) i
  exact .sum fun σ => .mul (.const _) (.prod fun i => h _ _)

def Eigen (A : Matrix ι ι ℂ) (ξ : ℂ) : Prop := (aeval A (X - C ξ)).det = 0

lemma Eigen.of_mulVec {A : Matrix ι ι ℂ} {v : ι → ℂ} (v0 : v ≠ 0) (h : A *ᵥ v = ξ • v) : Eigen A ξ := not_not.1 fun e =>
  v0 (eq_zero_of_mulVec_eq_zero e (by
    --> ⊢ (aeval A) (X - C ξ) *ᵥ v = 0
    rw [_root_.map_sub, aeval_X, aeval_C, sub_mulVec, h, Algebra.algebraMap_eq_smul_one, smul_mulVec, one_mulVec, sub_self]))

lemma det_ne {A : Matrix ι ι ℂ} (h : ∀ v, A *ᵥ v = 0 → v = 0) : A.det ≠ 0 :=
  (mulVec_surjective_iff_exists_right_inverse.1 (A.mulVecLin.surjective_of_injective ((injective_iff_map_eq_zero _).2 h))).elim
    fun _ => det_ne_zero_of_right_inverse

lemma det_aeval (A : Matrix ι ι ℂ) {p : ℂ[X]} (p0 : p ≠ 0) : (aeval A p).det ≠ 0 ↔ ∀ ξ, Eigen A ξ → p.eval ξ ≠ 0 := by
  let f : ℂ[X] →* ℂ := detMonoidHom.comp (aeval A).toMonoidHom
  refine ⟨fun h ξ e z => ne_zero_of_dvd_ne_zero h (f.map_dvd (dvd_iff_isRoot.2 z)) e, fun h => ?_⟩
  --> h : ∀ (ξ : ℂ), Eigen A ξ → eval ξ p ≠ 0  ⊢ ((aeval A) p).det ≠ 0
  induction p using WfDvdMonoid.induction_on_irreducible with
  --> p0 : 0 ≠ 0;  h : ∀ (ξ : ℂ), Eigen A ξ → eval ξ 0 ≠ 0  ⊢ ((aeval A) 0).det ≠ 0
  | zero => exact (p0 rfl).elim
  --> u : IsUnit p
  | unit p u => exact (u.map f).ne_zero
  | mul q p q0 i ih =>
    --> q : ℂ[X];  q0 : q ≠ 0;  i : Irreducible p
    --> ih : q ≠ 0 → (∀ (ξ : ℂ), Eigen A ξ → eval ξ q ≠ 0) → ((aeval A) q).det ≠ 0;  p0 : p * q ≠ 0
    --> h : ∀ (ξ : ℂ), Eigen A ξ → eval ξ (p * q) ≠ 0  ⊢ ((aeval A) (p * q)).det ≠ 0
    simp only [eval_mul, mul_ne_zero_iff] at h
    --> h : ∀ (ξ : ℂ), Eigen A ξ → eval ξ p ≠ 0 ∧ eval ξ q ≠ 0
    refine (f.map_mul p q).trans_ne (mul_ne_zero (fun e => i.1 (isUnit_of_ne fun ξ z => (h ξ ?_).1 z)) (ih q0 fun ξ e => (h ξ e).2))
    --> e : f p = 0;  ξ : ℂ;  z : eval ξ p = 0  ⊢ Eigen A ξ
    obtain ⟨u, rfl⟩ := dvd_iff_isRoot.2 z
    --> u : ℂ[X];  i : Irreducible ((X - C ξ) * u);  p0 : (X - C ξ) * u * q ≠ 0
    --> h : ∀ (ξ_1 : ℂ), Eigen A ξ_1 → eval ξ_1 ((X - C ξ) * u) ≠ 0 ∧ eval ξ_1 q ≠ 0
    --> e : f ((X - C ξ) * u) = 0;  z : eval ξ ((X - C ξ) * u) = 0
    exact (((i.2 rfl).resolve_left (not_isUnit_X_sub_C ξ)).map f).mul_left_eq_zero.1 ((f.map_mul ..).symm.trans e)

/-- `N / D` is the function `n / d` of `K`, and its spectrum lies in the closed disc. -/
structure Good (K N D : ℂ → Matrix ι ι ℂ) (n d : ℂ → ℂ[X]) : Prop where
  num : Hol N
  den : Hol D
  eq : ∀ z ≠ 0, N z = aeval (K z) (n z) ∧ D z = aeval (K z) (d z)
  zero : ∀ z, (n z).eval 0 = 0 ∧ (d z).eval 0 = 1
  det : ∀ z ∈ disc, ∀ w : ℂ, ‖w‖ < 1 → (D z - w • N z).det ≠ 0

lemma det_sub (A : Matrix ι ι ℂ) {n d : ℂ[X]} (h : n.eval 0 = 0 ∧ d.eval 0 = 1) (w : ℂ) :
    (aeval A d - w • aeval A n).det ≠ 0 ↔ ∀ ξ, Eigen A ξ → d.eval ξ - w * n.eval ξ ≠ 0 := by
  rw [← _root_.map_smul, ← _root_.map_sub, det_aeval A fun e => by simpa [h] using congrArg (eval 0) e]
  --> ⊢ (∀ (ξ : ℂ), Eigen A ξ → eval ξ (d - w • n) ≠ 0) ↔ ∀ (ξ : ℂ), Eigen A ξ → eval ξ d - w * eval ξ n ≠ 0
  simp only [eval_sub, eval_smul, smul_eq_mul]

lemma Good.bound (h : Good K N D n d) (hz : z ∈ disc) (z0 : z ≠ 0) (hξ : Eigen (K z) ξ) :
    (d z).eval ξ ≠ 0 ∧ ‖(n z).eval ξ‖ ≤ ‖(d z).eval ξ‖ :=
  sub_mul_ne_iff.1 fun w hw => (det_sub _ (h.zero z) w).1 ((h.eq z z0).1 ▸ (h.eq z z0).2 ▸ h.det z hz w hw) ξ hξ

theorem Good.step (hK : Good K K (fun _ => 1) (fun _ => X) fun _ => 1) (h : Good K N D n d) {γ : ℝ} (hγ : |γ| < 1)
    (h0 : K 0 * (N 0 - (γ : ℂ) • D 0) = 0) :
    Good K (quo fun z => K z * (N z - (γ : ℂ) • D z)) (fun z => D z - (γ : ℂ) • N z)
      (fun z => z⁻¹ • (X * (n z - (γ : ℂ) • d z))) fun z => d z - (γ : ℂ) • n z := by
  set Q := quo fun z => K z * (N z - (γ : ℂ) • D z)
  --> ⊢ Good K Q (fun z => D z - ↑γ • N z) (fun z => z⁻¹ • (X * (n z - ↑γ • d z))) fun z => d z - ↑γ • n z
  have hQ : Hol Q := fun i j => (hK.num.mul (h.num.sub h.den γ) i j).quot
  have hD := h.den.sub h.num γ
  --> hD : Hol fun z => D z - ↑γ • N z
  have eq (z : ℂ) (z0 : z ≠ 0) : Q z = aeval (K z) (z⁻¹ • (X * (n z - (γ : ℂ) • d z))) ∧
      D z - (γ : ℂ) • N z = aeval (K z) (d z - (γ : ℂ) • n z) := by
    simp only [_root_.map_smul, _root_.map_mul, _root_.map_sub, aeval_X, ← (h.eq z z0).1, ← (h.eq z z0).2, and_true]
    --> ⊢ Q z = z⁻¹ • (K z * (N z - ↑γ • D z))
    ext i j
    --> i j : ι  ⊢ Q z i j = (z⁻¹ • (K z * (N z - ↑γ • D z))) i j
    simp only [Q, quo, of_apply, quot_of_ne z0, h0, Matrix.zero_apply, sub_zero, Matrix.smul_apply, smul_eq_mul, inv_mul_eq_div]
  have zero (z : ℂ) : (z⁻¹ • (X * (n z - (γ : ℂ) • d z))).eval 0 = 0 ∧ (d z - (γ : ℂ) • n z).eval 0 = 1 := by
    simp only [eval_smul, eval_mul, eval_sub, eval_X, zero_mul, smul_zero, h.zero, sub_zero, and_self]
  refine ⟨hQ, hD, eq, zero, fun z hz w hw => ?_⟩
  --> z : ℂ;  hz : z ∈ disc;  w : ℂ;  hw : ‖w‖ < 1  ⊢ (D z - ↑γ • N z - w • Q z).det ≠ 0
  obtain ⟨r, hr, r1⟩ := exists_between (max_lt (mem_ball_zero_iff.1 hz) hw)
  --> r : ℝ;  hr : max ‖z‖ ‖w‖ < r;  r1 : r < 1
  rw [max_lt_iff] at hr
  --> hr : ‖z‖ < r ∧ ‖w‖ < r
  have r0 := (norm_nonneg z).trans_lt hr.1
  --> r0 : 0 < r
  have sub : closedBall 0 r ⊆ disc := closedBall_subset_ball r1
  have c {F : ℂ → Matrix ι ι ℂ} (h : Hol F) : ContinuousOn (fun p : ℝ × ℂ => F p.2) (Icc 0 1 ×ˢ closedBall 0 r) :=
    continuousOn_pi.2 fun i => continuousOn_pi.2 fun j => ((h i j).1 r r0 r1).cont.comp continuousOn_snd fun p hp => hp.2
  rw [← one_mul w]
  --> ⊢ (D z - ↑γ • N z - (1 * w) • Q z).det ≠ 0
  refine homotopy (P := fun p => (D p.2 - (γ : ℂ) • N p.2 - (p.1 * w) • Q p.2).det)
    (continuous_id.matrix_det.comp_continuousOn ((c hD).sub (.smul (f := fun p : ℝ × ℂ => p.1 * w) (by fun_prop) (c hQ))))
    (fun u => (hD.sub hQ (u * w)).det.1 r r0 r1) (fun z hz => by simpa using h.det z (sub hz) γ (by simpa)) ?_ (1, z)
    ⟨by simp, mem_closedBall_zero_iff.2 hr.1.le⟩
  --> ⊢ ∀ p ∈ Icc 0 1 ×ˢ sphere 0 r, (D p.2 - ↑γ • N p.2 - (↑p.1 * w) • Q p.2).det ≠ 0
  rintro ⟨u, y⟩ ⟨hu, hy⟩
  --> u : ℝ;  y : ℂ;  hu : (u, y).1 ∈ Icc 0 1;  hy : (u, y).2 ∈ sphere 0 r
  --> ⊢ (D (u, y).2 - ↑γ • N (u, y).2 - (↑(u, y).1 * w) • Q (u, y).2).det ≠ 0
  have y1 : y ∈ disc := sub (sphere_subset_closedBall hy)
  have y0 : y ≠ 0 := ne_of_mem_sphere hy r0.ne'
  simp only [eq y y0, det_sub _ (zero y), eval_sub, eval_smul, eval_mul, eval_X, smul_eq_mul, ← mul_assoc]
  --> ⊢ ∀ (ξ : ℂ), Eigen (K y) ξ → eval ξ (d y) - ↑γ * eval ξ (n y) - ↑u * w * y⁻¹ * ξ * (eval ξ (n y) - ↑γ * eval ξ (d y)) ≠ 0
  intro ξ hξ
  --> ξ : ℂ;  hξ : Eigen (K y) ξ
  have b := h.bound y1 y0 hξ
  --> b : eval ξ (d y) ≠ 0 ∧ ‖eval ξ (n y)‖ ≤ ‖eval ξ (d y)‖
  refine sub_mul_ne_iff.2 ⟨sub_mul_ne_iff.2 b γ (by simpa), blaschke b.2 hγ⟩ _ ?_
  --> ⊢ ‖↑u * w * y⁻¹ * ξ‖ < 1
  have : ‖ξ‖ ≤ 1 := by simpa using hK.bound y1 y0 hξ
  grw [norm_mul, this, norm_mul, norm_mul, Complex.norm_of_nonneg hu.1, hu.2, norm_inv, mem_sphere_zero_iff_norm.1 hy]
  --> ⊢ 1 * ‖w‖ * r⁻¹ * 1 < 1
  simpa [mul_inv_lt_iff₀ r0] using hr.2

theorem schur (hK : Hol K) (h : ∀ z ∈ disc, z ≠ 0 → ∀ w : ℂ, ‖w‖ < 1 → ∀ v, w • K z *ᵥ v = v → v = 0) {e l : ι → ℂ} {a γ : ℝ}
    (ha : |a| < 1) (hγ : |γ| < 1) (h0 : K 0 = vecMulVec e l) (h1 : l ⬝ᵥ e = a)
    (h2 : Der (fun z => l ⬝ᵥ K z *ᵥ e) (γ * (1 - a ^ 2))) (hz : z ∈ disc) (z0 : z ≠ 0) (hξ : Eigen (K z) ξ) :
    ‖ξ‖ ≤ 1 ∧ ‖z⁻¹ * (ξ * (ξ - a))‖ ≤ ‖1 - a * ξ‖ ∧
      ‖z⁻¹ * (ξ * (z⁻¹ * (ξ * (ξ - a)) - γ * (1 - a * ξ)))‖ ≤ ‖1 - a * ξ - γ * (z⁻¹ * (ξ * (ξ - a)))‖ := by
  have rank (A : Matrix ι ι ℂ) : K 0 * (A * K 0) = (l ⬝ᵥ A *ᵥ e) • K 0 := by
    rw [h0, mul_vecMulVec A, vecMulVec_mul_vecMulVec, vecMulVec_smul]
  have sq : K 0 * K 0 = (a : ℂ) • K 0 := by simpa only [one_mul, one_mulVec, h1] using rank 1
  have G : Good K K (fun _ => 1) (fun _ => X) fun _ => 1 := by
    refine ⟨hK, fun _ _ => .const _, by simp, by simp, fun z hz w hw => det_ne fun v E => not_not.1 fun v0 => ?_⟩
    --> hz✝ : z✝ ∈ disc;  z0 : z✝ ≠ 0;  hξ : Eigen (K z✝) ξ;  w : ℂ;  hw : ‖w‖ < 1;  v : ι → ℂ
    --> E : (1 - w • K z) *ᵥ v = 0;  v0 : ¬v = 0  ⊢ False
    rw [sub_mulVec, one_mulVec, smul_mulVec, sub_eq_zero] at E
    --> E : v = w • K z *ᵥ v
    obtain rfl : z = 0 := not_not.1 fun z0 => v0 (h z hz z0 w hw v E.symm)
    have : (1 - w * a) • v = 0 := by
      rw [sub_smul, one_smul, sub_eq_zero]
      --> ⊢ v = (w * ↑a) • v
      conv_lhs => rw [E, E, mulVec_smul, mulVec_mulVec, sq, smul_mulVec, smul_comm w (a : ℂ), ← E, smul_smul]
    exact smul_ne_zero (sub_mul_ne_iff.2 ⟨one_ne_zero, by simpa using ha.le⟩ w hw) v0 this
  --> G : Good K K (fun x => 1) (fun x => X) fun x => 1
  have G1 := G.step G ha (by simp only [mul_sub, sq, Matrix.mul_smul, mul_one, sub_self])
  --> G1 : Good K (quo fun z => K z * (K z - ↑a • 1)) (fun z => 1 - ↑a • K z) (fun z => z⁻¹ • (X * (X - ↑a • 1))) fun z => 1 - ↑a • X
  have G2 := G.step G1 hγ (by
    --> ⊢ K 0 * (quo (fun z => K z * (K z - ↑a • 1)) 0 - ↑γ • (1 - ↑a • K 0)) = 0
    have t : l ⬝ᵥ quo K 0 *ᵥ e = _ := tendsto_nhds_unique
      (Der.sum fun i _ => .smul _ (.sum fun j _ => ((hK i j).der.mul (.const _)).of_eq (by rw [mul_zero, add_zero]; rfl))) h2
    --> t : l ⬝ᵥ quo K 0 *ᵥ e = ↑γ * (1 - ↑a ^ 2)
    rw [show quo (fun z => K z * (K z - (a : ℂ) • 1)) 0 = quo K 0 * (K 0 - (a : ℂ) • 1) + K 0 * (quo K 0 - 0) from Matrix.ext fun i j => by
      --> i j : ι
      --> ⊢ quo (fun z => K z * (K z - ↑a • 1)) 0 i j = (quo K 0 * (K 0 - ↑a • 1) + K 0 * (quo K 0 - 0)) i j
      exact ((Der.sum fun k _ => (hK i k).der.mul ((hK k j).der.sub (.const _))).of_eq Finset.sum_add_distrib).quot, sub_zero]
    --> ⊢ K 0 * (quo K 0 * (K 0 - ↑a • 1) + K 0 * quo K 0 - ↑γ • (1 - ↑a • K 0)) = 0
    simp only [mul_sub, mul_add, Matrix.mul_smul, mul_one, rank, t, ← mul_assoc (K 0) (K 0), sq, Matrix.smul_mul]
    --> ⊢ (↑γ - ↑γ * ↑a ^ 2) • K 0 - ↑a • (K 0 * quo K 0) + ↑a • (K 0 * quo K 0) - ↑γ • (K 0 - ↑a • ↑a • K 0) = 0
    module)
  --> G2 : Good K (quo fun z => K z * (quo (fun z => K z * (K z - ↑a • 1)) z - ↑γ • (1 - ↑a • K z))) (fun z => 1 - ↑a • K z - ↑γ • quo (fun z => K z * (K z - ↑a • 1)) z) (fun z => z⁻¹ • (X * (z⁻¹ • (X * (X - ↑a • 1)) - ↑γ • (1 - ↑a • X)))) fun z => 1 - ↑a • X - ↑γ • z⁻¹ • (X * (X - ↑a • 1))
  simpa only [eval_sub, eval_smul, eval_mul, eval_X, eval_one, smul_eq_mul, mul_one, norm_one] using
    And.intro (G.bound hz z0 hξ).2 (And.intro (G1.bound hz z0 hξ).2 (G2.bound hz z0 hξ).2)

end Disc

end

section -- Disc.Limit


/-! A holomorphic transfer matrix without zeros, of rank one at the origin, has a dominant eigenvalue and the gap `‖z‖`. -/

namespace Disc
open Matrix Metric Filter Topology Asymptotics Finset

variable {ι : Type*} [Fintype ι] {T : ℂ → Matrix ι ι ℂ} {G : ℕ → ℂ → Matrix ι ι ℂ} {o : ι} {C : ℝ} {z : ℂ}

structure Chain (T : ℂ → Matrix ι ι ℂ) (G : ℕ → ℂ → Matrix ι ι ℂ) (o : ι) (C : ℝ) : Prop where
  holT : Hol T
  holG : Hol (G 0)
  succ : ∀ n z, G (n + 1) z = T z * G n z
  zero : ∀ i j, j ≠ o → T 0 i j = 0
  ne : ∀ n, ∀ z ∈ disc, G n z o o ≠ 0
  le : ∀ n i j, ∀ z ∈ disc, ‖G n z i j / G n z o o‖ ≤ C
  grow : ∀ n, ∀ z ∈ disc, ‖G n z o o / G (n + 1) z o o‖ ≤ C

noncomputable def vac (G : ℕ → ℂ → Matrix ι ι ℂ) (o : ι) (z : ℂ) (i : ι) : ℂ := limUnder atTop fun n => G n z i o / G n z o o

noncomputable def top (T : ℂ → Matrix ι ι ℂ) (G : ℕ → ℂ → Matrix ι ι ℂ) (o : ι) (z : ℂ) : ℂ := (T z *ᵥ vac G o z) o

namespace Chain
variable (h : Chain T G o C)
include h

lemma hol (n : ℕ) : Hol (G n) := by
  induction n with
  --> ⊢ Hol (G 0)
  | zero => exact h.holG
  --> ih : Hol (G n)  ⊢ Hol (G (n + 1))
  | succ n ih => exact funext (h.succ n) ▸ h.holT.mul ih

lemma minor (n k : ℕ) (i j a b : ι) : ∃ g, Holo g ∧ ∀ z, G n z i a * G (k + n) z j b - G n z j a * G (k + n) z i b = g z * z ^ n := by
  induction n generalizing i j with
  --> ⊢ ∃ g, Holo g ∧ ∀ (z : ℂ), G 0 z i a * G (k + 0) z j b - G 0 z j a * G (k + 0) z i b = g z * z ^ 0
  | zero => exact ⟨_, ((h.holG i a).mul (h.hol k j b)).sub ((h.holG j a).mul (h.hol k i b)), fun _ => (mul_one _).symm⟩
  | succ n ih =>
    --> ih : ∀ (i j : ι), ∃ g, Holo g ∧ ∀ (z : ℂ), G n z i a * G (k + n) z j b - G n z j a * G (k + n) z i b = g z * z ^ n
    --> ⊢ ∃ g, Holo g ∧ ∀ (z : ℂ), G (n + 1) z i a * G (k + (n + 1)) z j b - G (n + 1) z j a * G (k + (n + 1)) z i b = g z * z ^ (n + 1)
    have (x y : ι) : ∃ g, Holo g ∧ ∀ z, g z * z ^ (n + 1) = (G n z x a * G (k + n) z y b - G n z y a * G (k + n) z x b) * (T z i x * T z j y) := by
      have sm (i j z) (e : j ≠ o) : T z i j = quot (T · i j) z * z := by rw [quot_mul, h.zero i j e, sub_zero]
      obtain ⟨g, hg, E⟩ := ih x y
      --> g : ℂ → ℂ;  hg : Holo g
      --> E : ∀ (z : ℂ), G n z x a * G (k + n) z y b - G n z y a * G (k + n) z x b = g z * z ^ n
      obtain rfl | e := eq_or_ne x y
      --> E : ∀ (z : ℂ), G n z x a * G (k + n) z x b - G n z x a * G (k + n) z x b = g z * z ^ n
      --> ⊢ ∃ g, Holo g ∧ ∀ (z : ℂ), g z * z ^ (n + 1) = (G n z x a * G (k + n) z x b - G n z x a * G (k + n) z x b) * (T z i x * T z j x)
      · exact ⟨_, .const 0, fun _ => by rw [sub_self, zero_mul, zero_mul]⟩
      --> e : x ≠ y
      obtain e | e := e.ne_or_ne o
      --> e : x ≠ o
      · exact ⟨_, hg.mul ((h.holT i x).quot.mul (h.holT j y)), fun z => by rw [E, sm i x z e]; /-> z : ℂ  ⊢ g z * (quot (fun x_1 => T x_1 i x) z * T z j y) * z ^ (n + 1) = g z * z ^ n * (quot (fun x_1 => T x_1 i x) z * z * T z j y) -/ ring⟩
      --> e : y ≠ o
      · exact ⟨_, hg.mul ((h.holT j y).quot.mul (h.holT i x)), fun z => by rw [E, sm j y z e]; /-> z : ℂ  ⊢ g z * (quot (fun x => T x j y) z * T z i x) * z ^ (n + 1) = g z * z ^ n * (T z i x * (quot (fun x => T x j y) z * z)) -/ ring⟩
    choose g hg E using this
    --> g : ι → ι → ℂ → ℂ;  hg : ∀ (x y : ι), Holo (g x y)
    --> E : ∀ (x y : ι) (z : ℂ), g x y z * z ^ (n + 1) = (G n z x a * G (k + n) z y b - G n z y a * G (k + n) z x b) * (T z i x * T z j y)
    refine ⟨fun z => ∑ x, ∑ y, g x y z, .sum fun x => .sum (hg x), fun z => ?_⟩
    --> z : ℂ  ⊢ … = (fun z => ∑ x, ∑ y, g x y z) z * z ^ (n + 1)
    simp only [← add_assoc, h.succ, Matrix.mul_apply, sum_mul_sum]
    --> ⊢ ∑ i_1, ∑ j_1, T z i i_1 * G n z i_1 a * (T z j j_1 * G (k + n) z j_1 b) - ∑ i_1, ∑ j_1, T z j i_1 * G n z i_1 a * (T z i j_1 * G (k + n) z j_1 b) = (∑ x, ∑ y, g x y z) * z ^ (n + 1)
    simp only [sum_mul, E, sub_mul, sum_sub_distrib]
    --> ⊢ … = ∑ x, ∑ x_1, G n z x a * G (k + n) z x_1 b * (T z i x * T z j x_1) - ∑ x, ∑ x_1, G n z x_1 a * G (k + n) z x b * (T z i x * T z j x_1)
    refine congrArg₂ _ ?_ (sum_comm.trans ?_) <;> exact sum_congr rfl fun _ _ => sum_congr rfl fun _ _ => by ring

lemma holDiv (n : ℕ) (i j : ι) : Holo fun z => G n z i j / G n z o o := (h.hol n i j).div (h.hol n o o) (h.ne n)

lemma cross (hz : z ∈ disc) {n k : ℕ} (l : n ≤ k) (i j : ι) :
    ‖G n z i j / G n z o o - G n z o j / G n z o o * (G k z i o / G k z o o)‖ ≤ (C + C * C) * ‖z‖ ^ n := by
  obtain ⟨g, hg, E⟩ := h.minor n (k - n) i o j o
  --> g : ℂ → ℂ;  hg : Holo g
  --> E : ∀ (z : ℂ), G n z i j * G (k - n + n) z o o - G n z o j * G (k - n + n) z i o = g z * z ^ n
  refine (hg.div ((h.hol n o o).mul (h.hol k o o)) fun z hz => mul_ne_zero (h.ne n z hz) (h.ne k z hz)).schwarz (fun z hz => ?_)
    (fun z hz => norm_sub_le_of_le (h.le n i j z hz) (norm_mul_le_of_le (h.le n o j z hz) (h.le k i o z hz))) hz
  --> hz✝ : z✝ ∈ disc  ⊢ … = g z / (G n z o o * G k z o o) * z ^ n
  rw [div_mul_eq_mul_div (g z), ← E, Nat.sub_add_cancel l, sub_div, mul_div_mul_right _ _ (h.ne k z hz), div_mul_div_comm]

omit h in
lemma geom {r : ℝ} (h0 : 0 ≤ r) (h1 : r < 1) : Tendsto (fun n => C * r ^ n) atTop (𝓝 0) := by
  simpa using (tendsto_pow_atTop_nhds_zero_of_lt_one h0 h1).const_mul C

lemma tendsto_vac (hz : z ∈ disc) (i : ι) : Tendsto (fun n => G n z i o / G n z o o) atTop (𝓝 (vac G o z i)) :=
  (cauchySeq_of_le_tendsto_0' _ (fun n k l => by simpa [h.ne n z hz, dist_eq_norm] using h.cross hz l i o)
    (geom (C := C + C * C) (norm_nonneg z) (mem_ball_zero_iff.1 hz))).tendsto_limUnder

lemma near (hz : z ∈ disc) (n : ℕ) (i j : ι) : ‖G n z i j / G n z o o - G n z o j / G n z o o * vac G o z i‖ ≤ |C + C * C| * ‖z‖ ^ n :=
  le_of_tendsto (((h.tendsto_vac hz i).const_mul _).const_sub _).norm
    ((eventually_ge_atTop n).mono fun _ l => (h.cross hz l i j).trans (mul_le_mul_of_nonneg_right (le_abs_self _) (by positivity)))

lemma holVac (i : ι) : Holo (vac G o · i) := by
  refine ⟨fun r r0 r1 => .lim (.of_forall fun n => (h.holDiv n i o).1 r r0 r1) (unif_iff.2 fun ε ε0 => ?_)⟩
  --> r : ℝ;  r0 : 0 < r;  r1 : r < 1;  ε : ℝ;  ε0 : ε > 0
  --> ⊢ ∀ᶠ (n : ℕ) in atTop, ∀ z ∈ closedBall 0 r, dist (vac G o z i) (G n z i o / G n z o o) < ε
  refine ((geom (C := |C + C * C|) r0.le r1).eventually_lt_const ε0).mono fun n l y hy => l.trans_le' ?_
  --> n : ℕ;  l : |C + C * C| * r ^ n < ε;  y : ℂ;  hy : y ∈ closedBall 0 r
  --> ⊢ dist (vac G o y i) (G n y i o / G n y o o) ≤ |C + C * C| * r ^ n
  have m := closedBall_subset_ball r1 hy
  --> m : y ∈ ball 0 1
  simpa only [div_self (h.ne n y m), one_mul, dist_eq_norm'] using
    (h.near m n i o).trans (mul_le_mul_of_nonneg_left (pow_le_pow_left₀ (norm_nonneg y) (mem_closedBall_zero_iff.1 hy) n) (abs_nonneg _))

variable (hz : z ∈ disc)
include hz

lemma vac_one : vac G o z o = 1 := tendsto_nhds_unique (h.tendsto_vac hz o) (by simp [h.ne _ z hz])

lemma tendsto_mulVec (i : ι) : Tendsto (fun n => G (n + 1) z i o / G n z o o) atTop (𝓝 ((T z *ᵥ vac G o z) i)) := by
  simp only [h.succ, Matrix.mul_apply, sum_div, mul_div_assoc]
  --> ⊢ Tendsto (fun n => ∑ x, T z i x * (G n z x o / G n z o o)) atTop (𝓝 ((T z *ᵥ vac G o z) i))
  exact tendsto_finsetSum _ fun k _ => (h.tendsto_vac hz k).const_mul _

lemma eigen : T z *ᵥ vac G o z = top T G o z • vac G o z := funext fun i =>
  tendsto_nhds_unique (h.tendsto_mulVec hz i) (((h.tendsto_mulVec hz o).mul
    ((tendsto_add_atTop_iff_nat 1).2 (h.tendsto_vac hz i))).congr fun _ => div_mul_div_cancel₀' (h.ne _ z hz) ..)

lemma top_ne : top T G o z ≠ 0 := fun e => by
  --> ⊢ False
  have : 1 ≤ C * ‖top T G o z‖ := ge_of_tendsto' ((h.tendsto_mulVec hz o).norm.const_mul C) fun n => by
    --> n : ℕ  ⊢ 1 ≤ C * ‖G (n + 1) z o o / G n z o o‖
    grw [← h.grow n z hz, ← norm_mul, div_mul_div_cancel₀ (h.ne _ z hz), div_self (h.ne _ z hz), norm_one]
  norm_num [e] at this

/-- The powers of `T`, projected along the dominant eigenvector, grow no faster than those of `z * top`. -/
theorem gap (z0 : z ≠ 0) {w : ℂ} (w0 : w ≠ 0) (hw : ‖w‖ < 1) (i j : ι) :
    Tendsto (fun n => (w / (z * top T G o z)) ^ n * (G n z i j - vac G o z i * G n z o j)) atTop (𝓝 0) := by
  have t := h.top_ne hz
  --> t : top T G o z ≠ 0
  have s := summable_of_ratio_test_tendsto_lt_one (f := fun n => (w / top T G o z) ^ n * G n z o o) hw
    (.of_forall fun n => by simp [w0, t, h.ne n z hz]) (by
      --> ⊢ Tendsto (fun n => ‖(w / top T G o z) ^ (n + 1) * G (n + 1) z o o‖ / ‖(w / top T G o z) ^ n * G n z o o‖) atTop (𝓝 ‖w‖)
      convert ((h.tendsto_mulVec hz o).const_mul (w / top T G o z)).norm using 2
      --> x✝ : ℕ
      --> ⊢ ‖(w / top T G o z) ^ (x✝ + 1) * G (x✝ + 1) z o o‖ / ‖(w / top T G o z) ^ x✝ * G x✝ z o o‖ = ‖w / top T G o z * (G (x✝ + 1) z o o / G x✝ z o o)‖
      · rw [← norm_div, pow_succ]; /-> ⊢ ‖(w / top T G o z) ^ x✝ * (w / top T G o z) * G (x✝ + 1) z o o / ((w / top T G o z) ^ x✝ * G x✝ z o o)‖ = … -/ field_simp
      --> ⊢ ‖w‖ = ‖w / top T G o z * (T z *ᵥ vac G o z) o‖
      · rw [← top, div_mul_cancel₀ _ t])
  --> s : Summable fun n => (w / top T G o z) ^ n * G n z o o
  refine IsBigO.trans_tendsto (.of_bound |C + C * C| (.of_forall fun n => ?_)) s.tendsto_atTop_zero
  --> n : ℕ  ⊢ ‖…‖ ≤ |C + C * C| * ‖(w / top T G o z) ^ n * G n z o o‖
  have := h.ne n z hz
  --> this : G n z o o ≠ 0
  grw [← (div_le_iff₀ (by positivity)).2 (h.near hz n i j), ← norm_pow, ← norm_div, ← norm_mul]
  --> ⊢ … ≤ ‖(G n z i j / G n z o o - G n z o j / G n z o o * vac G o z i) / z ^ n * ((w / top T G o z) ^ n * G n z o o)‖
  simp only [div_pow, mul_pow]
  --> ⊢ ‖w ^ n / (z ^ n * top T G o z ^ n) * …‖ ≤ ‖… * (w ^ n / top T G o z ^ n * G n z o o)‖
  exact (congrArg norm (by field_simp)).le

end Chain
end Disc

end

section -- Disc.Stack


/-! The Heilmann–Lieb theorem for a stack with monomer weight `ε + 2a` and vertical weight `c² - a²`, where `0 ≤ re a`. -/

namespace Disc
open Finset MD Gap

variable {V : Type*} [DecidableEq V] {A : V → V → ℝ} {c ε : ℝ} {a : ℂ}

lemma re_div {F : ℂ} (h0 : 0 ≤ a.re) (h : a.re ≤ F.re) : -a.re ≤ ((c ^ 2 - a ^ 2) / F).re := by
  obtain rfl | e := eq_or_ne F 0
  --> h : a.re ≤ Complex.re 0  ⊢ -a.re ≤ ((↑c ^ 2 - a ^ 2) / 0).re
  · simpa
  --> e : F ≠ 0
  rw [Complex.div_re, ← add_div, le_div_iff₀ (Complex.normSq_pos.2 e)]
  --> ⊢ -a.re * Complex.normSq F ≤ (↑c ^ 2 - a ^ 2).re * F.re + (↑c ^ 2 - a ^ 2).im * F.im
  have := h0.trans h
  --> this : 0 ≤ F.re
  have := sub_nonneg.2 h
  --> this : 0 ≤ F.re - a.re
  have : 0 ≤ c ^ 2 * F.re + (a.re * F.re + a.im ^ 2) * (F.re - a.re) + a.re * (F.im - a.im) ^ 2 := by positivity
  simp [sq, Complex.normSq_apply]
  --> ⊢ -(a.re * (F.re * F.re + F.im * F.im)) ≤ (c * c - (a.re * a.re - a.im * a.im)) * F.re + (-(a.im * a.re) + -(a.re * a.im)) * F.im
  linarith

abbrev Vert (p q : V × ℕ) : Prop := (p.1, p.2 + 1) = q ∨ (q.1, q.2 + 1) = p

lemma sum_vert (S : Finset (V × ℕ)) (p : V × ℕ) : ∑ q ∈ S, (if Vert p q then 1 else 0 : ℝ) ≤ 2 := by
  rw [sum_boole]
  --> ⊢ ↑(#({x ∈ S | Vert p x})) ≤ 2
  exact_mod_cast (card_le_card fun q => by grind).trans (card_le_two (a := (p.1, p.2 + 1)) (b := (p.1, p.2 - 1)))

variable (A c ε a) in
noncomputable def stack : Finset (V × ℕ) → ℂ := Z (stackZ fun _ _ => ε + 2 * a) (stackW (fun _ u v => A u v) fun _ _ => c ^ 2 - a ^ 2)

variable (hA : Symm A) (A0 : ∀ u v, 0 ≤ A u v) (ε0 : 0 < ε) (a0 : 0 ≤ a.re)
include hA A0 ε0 a0

theorem heilmann (S : Finset (V × ℕ)) : stack A c ε a S ≠ 0 ∧ ∀ p ∈ S,
    ε + (2 - ∑ q ∈ S.erase p, if Vert p q then 1 else 0) * a.re ≤ (stack A c ε a S / stack A c ε a (S.erase p)).re := by
  induction S using Finset.strongInduction with | H S ih => ?_
  --> ih : ∀ t ⊂ S, stack A c ε a t ≠ 0 ∧ ∀ p ∈ t, ε + (2 - ∑ q ∈ t.erase p, if Vert p q then 1 else 0) * a.re ≤ (stack A c ε a t / stack A c ε a (t.erase p)).re
  refine (and_iff_right_of_imp fun h e => ?_).2 fun p hp => ?_
  --> h : ∀ p ∈ S, ε + (2 - ∑ q ∈ S.erase p, if Vert p q then 1 else 0) * a.re ≤ (stack A c ε a S / stack A c ε a (S.erase p)).re
  --> e : stack A c ε a S = 0  ⊢ False
  · obtain rfl | ⟨p, hp⟩ := S.eq_empty_or_nonempty
    --> ih : ∀ t ⊂ ∅, stack A c ε a t ≠ 0 ∧ ∀ p ∈ t, ε + (2 - ∑ q ∈ t.erase p, if Vert p q then 1 else 0) * a.re ≤ (stack A c ε a t / stack A c ε a (t.erase p)).re
    --> h : ∀ p ∈ ∅, ε + (2 - ∑ q ∈ ∅.erase p, if Vert p q then 1 else 0) * a.re ≤ (stack A c ε a ∅ / stack A c ε a (∅.erase p)).re
    --> e : stack A c ε a ∅ = 0
    · simp [stack] at e
    --> p : V × ℕ;  hp : p ∈ S
    have := h p hp
    --> this : ε + (2 - ∑ q ∈ S.erase p, if Vert p q then 1 else 0) * a.re ≤ (stack A c ε a S / stack A c ε a (S.erase p)).re
    grw [sum_vert] at this
    --> this : ε + (2 - 2) * a.re ≤ (stack A c ε a S / stack A c ε a (S.erase p)).re
    simp [e, ε0.not_ge] at this
  --> p : V × ℕ;  hp : p ∈ S
  obtain ⟨ne, ih⟩ := ih _ (erase_ssubset hp)
  --> ne : stack A c ε a (S.erase p) ≠ 0
  --> ih : ∀ p_1 ∈ S.erase p, ε + (2 - ∑ q ∈ (S.erase p).erase p_1, if Vert p_1 q then 1 else 0) * a.re ≤ (stack A c ε a (S.erase p) / stack A c ε a ((S.erase p).erase p_1)).re
  rw [stack, Z_rec (stackW_symm (fun _ u v => by rw [hA]) _) hp, ← stack, add_div, mul_div_cancel_right₀ _ ne, sum_div,
    Complex.add_re, Complex.re_sum, sub_mul, ← add_sub_assoc, sub_eq_add_neg, ← mul_neg, sum_mul]
  --> ⊢ ε + 2 * a.re + ∑ i ∈ S.erase p, (if Vert p i then 1 else 0) * -a.re ≤ (stackZ (fun x x_1 => ↑ε + 2 * a) p).re + ∑ i ∈ S.erase p, (stackW (fun x u v => ↑(A u v)) (fun x x_1 => ↑c ^ 2 - a ^ 2) p i * stack A c ε a ((S.erase p).erase i) / stack A c ε a (S.erase p)).re
  refine add_le_add (by simp [stackZ]) (sum_le_sum fun q hq => ?_)
  --> q : V × ℕ;  hq : q ∈ S.erase p
  --> ⊢ (if Vert p q then 1 else 0) * -a.re ≤ (stackW (fun x u v => ↑(A u v)) (fun x x_1 => ↑c ^ 2 - a ^ 2) p q * stack A c ε a ((S.erase p).erase q) / stack A c ε a (S.erase p)).re
  have b := ih q hq
  --> b : ε + (2 - ∑ q_1 ∈ (S.erase p).erase q, if Vert q q_1 then 1 else 0) * a.re ≤ (stack A c ε a (S.erase p) / stack A c ε a ((S.erase p).erase q)).re
  grw [← sum_vert (insert p ((S.erase p).erase q)) q, sum_insert (by simp), add_sub_cancel_right, ← le_add_of_nonneg_left ε0.le] at b
  --> b : (if Vert q p then 1 else 0) * a.re ≤ (stack A c ε a (S.erase p) / stack A c ε a ((S.erase p).erase q)).re
  rw [← div_div_eq_mul_div]
  --> ⊢ (if Vert p q then 1 else 0) * -a.re ≤ (… / (stack A c ε a (S.erase p) / stack A c ε a ((S.erase p).erase q))).re
  generalize stack A c ε a _ / _ = F at b ⊢
  --> F : ℂ;  b : (if Vert q p then 1 else 0) * a.re ≤ F.re
  --> ⊢ (if Vert p q then 1 else 0) * -a.re ≤ (… / F).re
  split_ifs with e
  --> e : Vert p q  ⊢ 1 * -a.re ≤ (stackW (fun x u v => ↑(A u v)) (fun x x_1 => ↑c ^ 2 - a ^ 2) p q / F).re
  · rw [one_mul, show stackW _ _ p q = c ^ 2 - a ^ 2 by unfold stackW; clear * - e; /-> ⊢ (if p.2 = q.2 then (fun x u v => ↑(A u v)) p.2 p.1 q.1 else 0) + ((if (p.1, p.2 + 1) = q then (fun x x_1 => ↑c ^ 2 - a ^ 2) p.2 p.1 else 0) + if (q.1, q.2 + 1) = p then (fun x x_1 => ↑c ^ 2 - a ^ 2) q.2 q.1 else 0) = ↑c ^ 2 - a ^ 2 -/ grind]
    --> ⊢ -a.re ≤ ((↑c ^ 2 - a ^ 2) / F).re
    exact re_div a0 (by simpa [e.symm] using b)
  --> e : ¬Vert p q
  --> ⊢ 0 * -a.re ≤ (stackW (fun x u v => ↑(A u v)) (fun x x_1 => ↑c ^ 2 - a ^ 2) p q / F).re
  · have : 0 ≤ F.re := by simpa only [if_neg (mt Or.symm e), zero_mul] using b
    have := A0 p.1 q.1
    --> this : 0 ≤ A p.1 q.1
    have := F.normSq_nonneg
    --> this : 0 ≤ Complex.normSq F
    simp only [stackW, not_or.1 e, if_false]
    --> ⊢ 0 * -a.re ≤ (((if p.2 = q.2 then ↑(A p.1 q.1) else 0) + (0 + 0)) / F).re
    split <;> simp [Complex.div_re]
    --> h✝ : p.2 = q.2  ⊢ 0 ≤ A p.1 q.1 * F.re / Complex.normSq F
    positivity

lemma stack_sdiff (ε1 : ε ≤ 1) (S X : Finset (V × ℕ)) : ε ^ #X * ‖stack A c ε a (S \ X)‖ ≤ ‖stack A c ε a S‖ := by
  induction X using Finset.induction with
  --> ⊢ ε ^ #∅ * ‖stack A c ε a (S \ ∅)‖ ≤ ‖stack A c ε a S‖
  | empty => simp
  | insert p X hp ih =>
    --> p : V × ℕ;  hp : p ∉ X;  ih : ε ^ #X * ‖stack A c ε a (S \ X)‖ ≤ ‖stack A c ε a S‖
    --> ⊢ ε ^ #(insert p X) * ‖stack A c ε a (S \ insert p X)‖ ≤ ‖stack A c ε a S‖
    grw [← ih, card_insert_of_notMem hp, sdiff_insert, pow_succ, mul_assoc]
    --> ⊢ ε ^ #X * (ε * ‖stack A c ε a ((S \ X).erase p)‖) ≤ ε ^ #X * ‖stack A c ε a (S \ X)‖
    gcongr
    --> ⊢ ε * ‖stack A c ε a ((S \ X).erase p)‖ ≤ ‖stack A c ε a (S \ X)‖
    by_cases e : p ∈ S \ X
    --> e : p ∈ S \ X
    · have := (heilmann (c := c) hA A0 ε0 a0 _).2 p e
      --> this : ε + (2 - ∑ q ∈ (S \ X).erase p, if Vert p q then 1 else 0) * a.re ≤ (stack A c ε a (S \ X) / stack A c ε a ((S \ X).erase p)).re
      grw [sum_vert, Complex.re_le_norm (_ / _)] at this
      --> this : ε + (2 - 2) * a.re ≤ ‖stack A c ε a (S \ X) / stack A c ε a ((S \ X).erase p)‖
      exact mul_le_of_le_div₀ (norm_nonneg _) (norm_nonneg _) (by simpa using this)
    --> e : p ∉ S \ X
    · rw [erase_eq_of_notMem e]; /-> ⊢ ε * ‖stack A c ε a (S \ X)‖ ≤ ‖stack A c ε a (S \ X)‖ -/ exact mul_le_of_le_one_left (norm_nonneg _) ε1

variable [Fintype V]

lemma stack_le (ε1 : ε ≤ 1) {S T : Finset (V × ℕ)} (n : ℕ) (h : T ⊆ S) (e : ∀ p ∈ S, p ∉ T → p.2 = 0 ∨ p.2 = n) :
    ‖stack A c ε a T / stack A c ε a S‖ ≤ (ε ^ (Fintype.card V * 2))⁻¹ := by
  have := stack_sdiff (c := c) hA A0 ε0 a0 ε1 S (S \ T)
  --> this : ε ^ #(S \ T) * ‖stack A c ε a (S \ (S \ T))‖ ≤ ‖stack A c ε a S‖
  have le : #(S \ T) ≤ Fintype.card V * 2 := by
    grw [← card_le_two (a := 0) (b := n), ← card_univ, ← card_product]
    --> ⊢ #(S \ T) ≤ #(univ ×ˢ {0, n})
    exact card_le_card fun p => by simpa using e p
  grw [Finset.sdiff_sdiff_eq_self h, ← pow_le_pow_of_le_one ε0.le ε1 le] at this
  --> this : ε ^ (Fintype.card V * 2) * ‖stack A c ε a T‖ ≤ ‖stack A c ε a S‖
  rw [norm_div]
  --> ⊢ ‖stack A c ε a T‖ / ‖stack A c ε a S‖ ≤ (ε ^ (Fintype.card V * 2))⁻¹
  exact div_le_of_le_mul₀ (norm_nonneg _) (by positivity) ((le_inv_mul_iff₀ (by positivity)).2 this)

theorem stack_bounds (ε1 : ε ≤ 1) (n : ℕ) :
    let G := stackM (fun _ _ => ε + 2 * a) (fun _ u v => A u v) fun _ _ => c ^ 2 - a ^ 2
    G n ∅ ∅ ≠ 0 ∧ (∀ X Y, ‖G n X Y / G n ∅ ∅‖ ≤ (ε ^ (Fintype.card V * 2))⁻¹) ∧ ‖G n ∅ ∅ / G (n + 1) ∅ ∅‖ ≤ (ε ^ (Fintype.card V * 2))⁻¹ := by
  simp only [stackM_apply _ fun _ u v => congrArg Complex.ofReal (hA u v), disjoint_empty_left, implies_true, if_true]
  refine ⟨(heilmann hA A0 ε0 a0 _).1, fun X Y => ?_, stack_le hA A0 ε0 a0 ε1 (n + 1) (fun p => ?_) fun p => ?_⟩
  --> X Y : Finset V
  --> ⊢ ‖(if n = 0 → Disjoint X Y then Z (stackZ fun x x_1 => ↑ε + 2 * a) (stackW (fun x u v => ↑(A u v)) fun x x_1 => ↑c ^ 2 - a ^ 2) (stackSet n X Y) else 0) / Z (stackZ fun x x_1 => ↑ε + 2 * a) (stackW (fun x u v => ↑(A u v)) fun x x_1 => ↑c ^ 2 - a ^ 2) (stackSet n ∅ ∅)‖ ≤ (ε ^ (Fintype.card V * 2))⁻¹
  split_ifs
  --> h✝ : n = 0 → Disjoint X Y  ⊢ ‖… / …‖ ≤ (ε ^ (Fintype.card V * 2))⁻¹
  refine stack_le hA A0 ε0 a0 ε1 n (fun p => ?_) fun p => ?_
  --> p : V × ℕ  ⊢ p ∈ stackSet n X Y → p ∈ stackSet n ∅ ∅
  all_goals simp [mem_stackSet]; first | positivity | clear * -; grind

end Disc

end

section -- Disc.Tree


/-! The cavity ratio of one layer with monomer weight 2.2362, and two derivatives, by interval arithmetic on the tree of walks. -/

namespace Disc
open Finset MD

section
variable {V R : Type*} [DecidableEq V] [CommRing R] {σ α : V → R} {F H : Finset V → R} {v : V} {m : R}

/-- The derivative with respect to the monomer weight of `v`. -/
def cut (v : V) (F : Finset V → R) (S : Finset V) : R := if v ∈ S then F (S.erase v) else 0

def der (σ : V → R) (F : Finset V → R) (S : Finset V) : R := ∑ u ∈ S, σ u * F (S.erase u)

lemma der_rec (h : ∀ S, v ∉ S → F (insert v S) = H S + m * F S + der α F S) (σ : V → R) (S) (hv : v ∉ S) :
    der σ F (insert v S) = σ v * F S + der σ H S + m * der σ F S + der α (der σ F) S := by
  simp only [der, sum_insert hv, erase_insert hv, mul_sum, add_assoc]
  --> ⊢ σ v * F S + ∑ u ∈ S, σ u * F ((insert v S).erase u) = σ v * F S + (∑ u ∈ S, σ u * H (S.erase u) + (∑ i ∈ S, m * (σ i * F (S.erase i)) + ∑ u ∈ S, ∑ i ∈ S.erase u, α u * (σ i * F ((S.erase u).erase i))))
  rw [sum_erase_comm, ← sum_add_distrib, ← sum_add_distrib]
  --> ⊢ … = σ v * F S + ∑ x ∈ S, (σ x * H (S.erase x) + (m * (σ x * F (S.erase x)) + ∑ a ∈ S.erase x, α a * (σ x * F ((S.erase a).erase x))))
  refine congrArg _ (sum_congr rfl fun u hu => ?_)
  --> u : V;  hu : u ∈ S
  --> ⊢ σ u * F ((insert v S).erase u) = σ u * H (S.erase u) + (m * (σ u * F (S.erase u)) + ∑ a ∈ S.erase u, α a * (σ u * F ((S.erase a).erase u)))
  rw [erase_insert_of_ne (ne_of_mem_of_not_mem hu hv).symm, h _ (by simp [hv])]
  --> ⊢ σ u * (H (S.erase u) + m * F (S.erase u) + der α F (S.erase u)) = …
  simp only [der, mul_add, mul_sum, mul_left_comm (σ u), add_assoc, erase_right_comm (a := u)]

end

def Up (x : ℝ) (a : ℕ) : Prop := 1000000 * x ≤ a

def up (a b : ℕ) : ℕ := ((a.mul b).div 1000000).succ

section
variable {x y : ℝ} {a b : ℕ}

lemma round_down (hb : 0 < (b : ℝ)) (h : a ≤ x * b) : (a / b : ℕ) ≤ x := Nat.cast_div_le.trans ((div_le_iff₀ hb).2 h)

lemma round_up (hb : 0 < (b : ℝ)) (h : 1000000 * x * b ≤ a) : Up x (a / b + 1) :=
  le_of_mul_le_mul_right (h.trans (mod_cast (Nat.lt_mul_div_succ a (mod_cast hb)).le.trans_eq (mul_comm ..))) hb

lemma Up.add (h : Up x a) (k : Up y b) : Up (x + y) (a + b) := by rw [Up, Nat.cast_add, mul_add]; /-> ⊢ 1000000 * x + 1000000 * y ≤ ↑a + ↑b -/ exact add_le_add h k

lemma Up.mono (h : Up x a) (k : y ≤ x) : Up y a := (mul_le_mul_of_nonneg_left k (Nat.ofNat_nonneg _)).trans h

lemma up_one (h : x ≤ 1) : Up x 1000000 := .mono (mul_one _).le h

lemma Up.mul (h : Up x a) (k : Up y b) (h0 : 0 ≤ x := by positivity) : Up (x * y) (up a b) :=
  round_up (a := a * b) (b := 1000000) (by simp) (by push_cast; /-> ⊢ 1000000 * (x * y) * 1000000 ≤ ↑a * ↑b -/ linarith [mul_le_mul_of_nonneg h k (by positivity) b.cast_nonneg])

end

structure Box where
  (lo hi dl dn dh ep en b a : ℕ)
  deriving DecidableEq

def Box.zero : Box := ⟨0, 0, 0, 0, 0, 0, 0, 0, 0⟩

def Box.add (s t : Box) : Box :=
  ⟨s.lo.add t.lo, s.hi.add t.hi, s.dl.add t.dl, s.dn.add t.dn, s.dh.add t.dh, s.ep.add t.ep, s.en.add t.en, s.b.add t.b, s.a.add t.a⟩

/-- `x` is `(y, ∂y, ∂_σ y, ∂_σ ∂y)`, and `P` says that `σ = 1`. -/
structure In (P : Prop) (x : ℝ × ℝ × ℝ × ℝ) (s : Box) : Prop where
  lo : s.lo ≤ 1000000 * x.1
  hi : Up x.1 s.hi
  dl : 1000000 * x.2.1 + s.dl ≤ s.dn
  dh : Up (-x.2.1) s.dh
  e : P → x.2.2.1 = x.2.1 ∧ Up x.2.2.2 s.ep ∧ Up (-x.2.2.2) s.en
  b : ¬P → Up |x.2.2.1| s.b
  a : ¬P → Up |x.2.2.2| s.a

noncomputable def node (σ : ℝ) (s : ℝ × ℝ × ℝ × ℝ) : ℝ × ℝ × ℝ × ℝ :=
  let y := (2.2362 + s.1)⁻¹
  let u := -(y * (1 + s.2.1))
  let v := -(y * (σ + s.2.2.1))
  (y, y * u, y * v, y * ((u + u) * v + -(y * s.2.2.2)))

def Box.node (w : ℕ) (s : Box) : Box :=
  let l := 1000000000000 / (s.hi + 2236200)
  let h := 1000000000000 / (s.lo + 2236200) + 1
  let q := 1000000 + s.dn - s.dl + (s.dh - 1000000)
  let u := up h (q + q)
  let d := up (up h h) q
  let b := up (up h h) (w + s.b)
  ⟨l, h, l * l * (1000000 - s.dh) / 1000000000000, up (up h h) (s.dh - 1000000), d, up u d + up (up h h) s.en, up (up h h) s.ep,
    b, up u b + up (up h h) s.a⟩

section
variable {P : Prop} {x y : ℝ × ℝ × ℝ × ℝ} {s t : Box}

lemma In.zero : In P 0 .zero := by constructor <;> simp [Up, Box.zero]

lemma In.add (h : In P x s) (k : In P y t) : In P (x + y) (s.add t) where
  lo := by simpa [Box.add, mul_add] using add_le_add h.lo k.lo
  hi := h.hi.add k.hi
  dl := by simp [Box.add]; /-> ⊢ 1000000 * (x.2.1 + y.2.1) + (↑s.dl + ↑t.dl) ≤ ↑s.dn + ↑t.dn -/ linarith [h.dl, k.dl]
  dh := (h.dh.add k.dh).mono (neg_add ..).le
  e p := ⟨congrArg₂ (· + ·) (h.e p).1 (k.e p).1, (h.e p).2.1.add (k.e p).2.1, ((h.e p).2.2.add (k.e p).2.2).mono (neg_add ..).le⟩
  b p := ((h.b p).add (k.b p)).mono (abs_add_le ..)
  a p := ((h.a p).add (k.a p)).mono (abs_add_le ..)

lemma In.node (h : In P x s) (h0 : 0 ≤ x.1) {σ : ℝ} {w : ℕ} (hσ : ¬P → Up |σ| w) (hP : P → σ = 1) : In P (node σ x) (s.node w) := by
  unfold Disc.node Box.node
  extract_lets y u v L H Q U D B
  --> y u v : ℝ;  L H Q U D B : ℕ
  --> ⊢ In P (y, y * u, y * v, y * ((u + u) * v + -(y * x.2.2.2))) { lo := L, hi := H, dl := L * L * (1000000 - s.dh) / 1000000000000, dn := up (up H H) (s.dh - 1000000), dh := D, ep := up U D + up (up H H) s.en, en := up (up H H) s.ep, b := B, a := up U B + up (up H H) s.a }
  have y0 : 0 ≤ y := by positivity
  have lo : L ≤ 1000000 * y := round_down (by positivity) (by
    --> ⊢ ↑1000000000000 ≤ 1000000 * y * ↑(s.hi + 2236200)
    have : _ ≤ _ := h.hi
    --> this : 1000000 * x.1 ≤ ↑s.hi
    rw [mul_right_comm, le_mul_inv_iff₀ (by positivity)]; push_cast; /-> ⊢ 1000000000000 * (2.2362 + x.1) ≤ 1000000 * (↑s.hi + 2236200) -/ linarith)
  have hi : Up y H := round_up (by positivity) (by rw [mul_right_comm, mul_inv_le_iff₀ (by positivity)]; push_cast; /-> ⊢ 1000000 * (↑s.lo + 2236200) ≤ 1000000000000 * (2.2362 + x.1) -/ linarith [h.lo])
  have sub (a b : ℕ) : (a - b : ℕ) + (b : ℝ) = a + (b - a : ℕ) ∧ (0 : ℝ) ≤ (a - b : ℕ) ∧ (0 : ℝ) ≤ (b - a : ℕ) := by norm_cast; /-> ⊢ a - b + b = a + (b - a) ∧ 0 ≤ a - b ∧ 0 ≤ b - a -/ omega
  have s1 := sub (1000000 + s.dn) s.dl
  --> s1 : ↑(1000000 + s.dn - s.dl) + ↑s.dl = ↑(1000000 + s.dn) + ↑(s.dl - (1000000 + s.dn)) ∧ 0 ≤ ↑(1000000 + s.dn - s.dl) ∧ 0 ≤ ↑(s.dl - (1000000 + s.dn))
  have s2 := sub s.dh 1000000
  --> s2 : ↑(s.dh - 1000000) + ↑1000000 = ↑s.dh + ↑(1000000 - s.dh) ∧ 0 ≤ ↑(s.dh - 1000000) ∧ 0 ≤ ↑(1000000 - s.dh)
  have dh : _ ≤ _ := h.dh
  --> dh : 1000000 * -x.2.1 ≤ ↑s.dh
  push_cast at s1 s2
  --> s2 : ↑(s.dh - 1000000) + 1000000 = ↑s.dh + ↑(1000000 - s.dh) ∧ 0 ≤ ↑(s.dh - 1000000) ∧ 0 ≤ ↑(1000000 - s.dh)
  --> s1 : ↑(1000000 + s.dn - s.dl) + ↑s.dl = 1000000 + ↑s.dn + ↑(s.dl - (1000000 + s.dn)) ∧ …
  have q : Up |1 + x.2.1| Q := by rw [Up, Nat.cast_add]; /-> ⊢ 1000000 * |1 + x.2.1| ≤ ↑(1000000 + s.dn - s.dl) + ↑(s.dh - 1000000) -/ cases abs_choice (1 + x.2.1) <;> linarith [h.dl]
  clear_value L H Q
  have yy := hi.mul hi
  --> yy : Up (y * y) (up H H)
  have uu := hi.mul (q.add q)
  --> uu : Up (y * (|1 + x.2.1| + |1 + x.2.1|)) (up H (Q + Q))
  have d := yy.mul q
  --> d : Up (y * y * |1 + x.2.1|) (up (up H H) Q)
  have b (p) := yy.mul (((hσ p).add (h.b p)).mono (abs_add_le ..))
  --> b : ¬P → Up (y * y * |σ + x.2.2.1|) (up (up H H) (w + s.b))
  refine ⟨lo, hi, ?_, d.mono ?_, fun p => ?_, fun p => (b p).mono ?_, fun p => ((uu.mul (b p)).add (yy.mul (h.a p))).mono ?_⟩ <;> dsimp only [u, v]
  --> ⊢ 1000000 * (y * -(y * (1 + x.2.1))) + ↑(L * L * (1000000 - s.dh) / 1000000000000) ≤ ↑(up (up H H) (s.dh - 1000000))
  · have : _ ≤ _ := yy.mul (y := (s.dh - 1000000 : ℕ) / 1000000) (mul_div_cancel₀ _ (by simp)).le
    --> this : 1000000 * (y * y * (↑(s.dh - 1000000) / 1000000)) ≤ ↑(up (up H H) (s.dh - 1000000))
    have k := Nat.cast_div_le (α := ℝ) (m := L * L * (1000000 - s.dh)) (n := 1000000000000)
    --> k : ↑(L * L * (1000000 - s.dh) / 1000000000000) ≤ ↑(L * L * (1000000 - s.dh)) / ↑1000000000000
    simp only [Nat.cast_mul, Nat.cast_ofNat] at k
    --> k : ↑(L * L * (1000000 - s.dh) / 1000000000000) ≤ ↑L * ↑L * ↑(1000000 - s.dh) / 1000000000000
    linear_combination this + k + ((1000000 - s.dh : ℕ) : ℝ) * mul_self_le_mul_self L.cast_nonneg lo / 1000000000000 + y ^ 2 * (dh - s2.1)
  --> ⊢ -(y * -(y * (1 + x.2.1))) ≤ y * y * |1 + x.2.1|
  · linear_combination y ^ 2 * le_abs_self (1 + x.2.1)
  --> p : P
  --> ⊢ y * -(y * (σ + x.2.2.1)) = y * -(y * (1 + x.2.1)) ∧ Up (y * ((-(y * (1 + x.2.1)) + -(y * (1 + x.2.1))) * -(y * (σ + x.2.2.1)) + -(y * x.2.2.2))) (up U D + up (up H H) s.en) ∧ Up (-(y * ((-(y * (1 + x.2.1)) + -(y * (1 + x.2.1))) * -(y * (σ + x.2.2.1)) + -(y * x.2.2.2)))) (up (up H H) s.ep)
  · obtain ⟨e, ep, en⟩ := h.e p
    --> e : x.2.2.1 = x.2.1;  ep : Up x.2.2.2 s.ep;  en : Up (-x.2.2.2) s.en
    rw [e, hP p]
    --> ⊢ y * -(y * (1 + x.2.1)) = y * -(y * (1 + x.2.1)) ∧ Up (y * (… * -(y * (1 + x.2.1)) + -(y * x.2.2.2))) (up U D + up (up H H) s.en) ∧ Up (-(y * (… * -(y * (1 + x.2.1)) + -(y * x.2.2.2)))) (up (up H H) s.ep)
    refine ⟨rfl, ((uu.mul d).add (yy.mul en)).mono ?_, (yy.mul ep).mono ?_⟩
    --> ⊢ y * … ≤ y * (|1 + x.2.1| + |1 + x.2.1|) * (y * y * |1 + x.2.1|) + y * y * -x.2.2.2
    · linear_combination -2 * y ^ 3 * sq_abs (1 + x.2.1)
    --> ⊢ -(y * ((-(y * (1 + x.2.1)) + -(y * (1 + x.2.1))) * -(y * (1 + x.2.1)) + -(y * x.2.2.2))) ≤ y * y * x.2.2.2
    · linear_combination 2 * y ^ 3 * sq_nonneg (1 + x.2.1)
  --> p : ¬P  ⊢ |y * -(y * (σ + x.2.2.1))| ≤ y * y * |σ + x.2.2.1|
  · simp only [abs_mul, abs_neg, abs_of_nonneg y0, mul_assoc, le_rfl]
  --> p : ¬P
  --> ⊢ |y * ((-(y * (1 + x.2.1)) + -(y * (1 + x.2.1))) * -(y * (σ + x.2.2.1)) + -(y * x.2.2.2))| ≤ y * (|1 + x.2.1| + |1 + x.2.1|) * (y * y * |σ + x.2.2.1|) + y * y * |x.2.2.2|
  · refine (abs_mul ..).trans_le ((mul_le_mul_of_nonneg_left (abs_add_le ..) (abs_nonneg _)).trans_eq ?_)
    --> ⊢ |y| * (|…| + |(-(y * x.2.2.2))|) = …
    simp only [← two_mul, abs_two, abs_mul, abs_neg, abs_of_nonneg y0]
    --> ⊢ y * (2 * (y * |1 + x.2.1|) * (y * |σ + x.2.2.1|) + y * |x.2.2.2|) = y * (2 * |1 + x.2.1|) * (y * y * |σ + x.2.2.1|) + y * y * |x.2.2.2|
    ring

end

def steps : List ℕ := [34, 65, 66, 32, 1, 0]

noncomputable def children (f : ℕ → ℕ → Box) (p E : ℕ) : Box :=
  steps.rec .zero fun d _ s => .add ((E.testBit ((p.add d).sub 33)).rec (f ((p.add d).sub 33) E) .zero) s

noncomputable def tree (k : ℕ) : ℕ → ℕ → Box :=
  k.rec (fun _ _ => ⟨200000, 450000, 0, 22500, 202500, 414000, 414000, 202500, 414000⟩) fun _ f p E =>
    .node 1000000 (children f p (E.lor (Nat.shiftLeft 1 p)))

noncomputable section
variable {V : Type*} [DecidableEq V] [AddCommGroup V] (g h : V) (σ : V → ℝ) (S : Finset V) (v : V)

def flat : Finset V → ℝ := Z (fun _ => 2.2362) (triAdj g h)

lemma flat_pos : 0 < flat g h S := Z_pos ⟨triAdj_symm g h, by norm_num, triAdj_nonneg g h⟩ S

def jet0 : ℝ := cut v (flat g h) S / flat g h S

def jet1 : ℝ := (cut v (der σ (flat g h)) S - jet0 g h S v * der σ (flat g h) S) / flat g h S

def jet2 : ℝ := (cut v (der σ (der 1 (flat g h))) S - jet1 g h σ S v * der 1 (flat g h) S - jet1 g h 1 S v * der σ (flat g h) S -
  jet0 g h S v * der σ (der 1 (flat g h)) S) / flat g h S

def jet : ℝ × ℝ × ℝ × ℝ := (jet0 g h S v, jet1 g h 1 S v, jet1 g h σ S v, jet2 g h σ S v)

variable {g h σ S v}

lemma jet_zero (hv : v ∉ S) : jet g h σ S v = 0 := by simp [jet, jet0, jet1, jet2, cut, hv]

lemma jet_nonneg : 0 ≤ (jet g h σ S v).1 := div_nonneg (ite_nonneg (flat_pos ..).le le_rfl) (flat_pos ..).le

lemma sum_jet_nonneg : 0 ≤ (∑ d ∈ triDirs, jet g h σ S (v + triMap g h d)).1 := Prod.fst_sum.ge.trans' (sum_nonneg' fun _ => jet_nonneg)

lemma jet_rec (hv : v ∈ S) : jet g h σ S v = node (σ v) (∑ d ∈ triDirs, jet g h σ (S.erase v) (v + triMap g h d)) := by
  obtain ⟨S, rfl, e⟩ : ∃ T, insert v T = S ∧ v ∉ T := ⟨_, insert_erase hv, notMem_erase v S⟩
  --> ⊢ jet g h σ (insert v S) v = node (σ v) (∑ d ∈ triDirs, jet g h σ ((insert v S).erase v) (v + triMap g h d))
  replace hv := e
  --> hv : v ∉ S
  have r0 (S) (hv : v ∉ S) : flat g h (insert v S) = 0 + 2.2362 * flat g h S + der (triAdj g h v) (flat g h) S := by
    rw [zero_add]; /-> ⊢ flat g h (insert v S) = 2.2362 * flat g h S + der (triAdj g h v) (flat g h) S -/ exact Z_insert (triAdj_symm g h) hv
  have r1 := der_rec r0
  --> r1 : ∀ (σ : V → ℝ) (S : Finset V), v ∉ S → der σ (flat g h) (insert v S) = σ v * flat g h S + der σ (fun S => 0) S + 2.2362 * der σ (flat g h) S + der (triAdj g h v) (der σ (flat g h)) S
  have z (σ : V → ℝ) (S) : der σ (fun _ => 0) S = 0 := by simp [der]
  --> z : ∀ (σ : V → ℝ) (S : Finset V), der σ (fun x => 0) S = 0
  simp only [z, add_zero] at r1
  --> r1 : ∀ (σ : V → ℝ) (S : Finset V), v ∉ S → der σ (flat g h) (insert v S) = σ v * flat g h S + 2.2362 * der σ (flat g h) S + …
  have s (F) : ∑ d ∈ triDirs, cut (v + triMap g h d) F S = der (triAdj g h v) F S := by
    simp only [der, triAdj, sum_mul, boole_mul, sum_comm (s := S), sum_ite_eq]; /-> ⊢ … = ∑ x ∈ triDirs, if v + (x.1 • g + x.2 • h) ∈ S then F (S.erase (v + (x.1 • g + x.2 • h))) else 0 -/ rfl
  have a := flat_pos g h S
  --> a : 0 < flat g h S
  have b := flat_pos g h (insert v S)
  --> b : 0 < flat g h (insert v S)
  have e : der (triAdj g h v) (flat g h) S = flat g h (insert v S) - 2.2362 * flat g h S := by rw [r0 S hv]; /-> ⊢ der (triAdj g h v) (flat g h) S = 0 + 2.2362 * flat g h S + der (triAdj g h v) (flat g h) S - 2.2362 * flat g h S -/ ring
  have y : 2.2362 + (flat g h (insert v S) - 2.2362 * flat g h S) / flat g h S = flat g h (insert v S) / flat g h S := by field_simp; /-> ⊢ 2.2362 * flat g h S + (flat g h (insert v S) - 2.2362 * flat g h S) = flat g h (insert v S) -/ ring
  simp only [erase_insert hv, node, Prod.fst_sum, Prod.snd_sum, jet, jet0, jet1, jet2, ← sum_div, sum_sub_distrib, ← sum_mul, s, e, y]
  simp only [cut, mem_insert_self, if_true, erase_insert hv, r1 _ S hv, der_rec (r1 1) σ S hv, Pi.one_apply, one_mul, Prod.mk.injEq]
  refine ⟨by simp, ?_, ?_, ?_⟩ <;> field_simp <;> ring

lemma jet_le (hσ : ∀ v, |σ v| ≤ 1) (S : Finset V) (v : V) : let x := jet g h σ S v
    (v ∈ S → 0.2 ≤ x.1) ∧ x.1 ≤ 0.45 ∧ |x.2.1| ≤ x.1 * 0.45 ∧ |x.2.2.1| ≤ x.1 * 0.45 ∧ |x.2.2.2| ≤ x.1 * 0.92 ∧ x.2.1 ≤ x.1 * 0.05 := by
  induction S using Finset.strongInduction generalizing v with | H S ih => ?_
  --> ih : ∀ t ⊂ S, ∀ (v : V), let x := jet g h σ t v; (v ∈ t → 0.2 ≤ x.1) ∧ x.1 ≤ 0.45 ∧ |x.2.1| ≤ x.1 * 0.45 ∧ |x.2.2.1| ≤ x.1 * 0.45 ∧ |x.2.2.2| ≤ x.1 * 0.92 ∧ x.2.1 ≤ x.1 * 5e-2
  by_cases hv : v ∈ S
  swap; /-> hv : v ∉ S -/ norm_num [jet_zero hv, hv]
  --> hv : v ∈ S
  replace ih (d) (_ : d ∈ triDirs) := ih _ (erase_ssubset hv) (v + triMap g h d)
  --> ih : ∀ d ∈ triDirs, let x := jet g h σ (S.erase v) (v + triMap g h d); (v + triMap g h d ∈ S.erase v → 0.2 ≤ x.1) ∧ …
  have h0 := sum_le_card_nsmul _ _ _ fun d hd => (ih d hd).2.1
  --> h0 : ∑ d ∈ triDirs, (jet g h σ (S.erase v) (v + triMap g h d)).1 ≤ #triDirs • 0.45
  have h1 := (abs_sum_le_sum_abs ..).trans (sum_le_sum fun d hd => (ih d hd).2.2.1)
  --> h1 : |∑ i ∈ triDirs, (jet g h σ (S.erase v) (v + triMap g h i)).2.1| ≤ ∑ i ∈ triDirs, (jet g h σ (S.erase v) (v + triMap g h i)).1 * 0.45
  have h2 := (abs_sum_le_sum_abs ..).trans (sum_le_sum fun d hd => (ih d hd).2.2.2.1)
  --> h2 : |∑ i ∈ triDirs, (jet g h σ (S.erase v) (v + triMap g h i)).2.2.1| ≤ ∑ i ∈ triDirs, (jet g h σ (S.erase v) (v + triMap g h i)).1 * 0.45
  have h3 := (abs_sum_le_sum_abs ..).trans (sum_le_sum fun d hd => (ih d hd).2.2.2.2.1)
  --> h3 : |∑ i ∈ triDirs, (jet g h σ (S.erase v) (v + triMap g h i)).2.2.2| ≤ ∑ i ∈ triDirs, (jet g h σ (S.erase v) (v + triMap g h i)).1 * 0.92
  have p := @sum_jet_nonneg _ _ _ g h σ (S.erase v) v
  --> p : 0 ≤ (∑ d ∈ triDirs, jet g h σ (S.erase v) (v + triMap g h d)).1
  simp only [← sum_mul, ← Prod.fst_sum, ← Prod.snd_sum, show #triDirs = 6 from rfl, nsmul_eq_mul, Nat.cast_ofNat] at h0 h1 h2 h3
  --> h0 : (∑ c ∈ triDirs, jet g h σ (S.erase v) (v + triMap g h c)).1 ≤ 6 * 0.45
  --> h1 : |(∑ c ∈ triDirs, jet g h σ (S.erase v) (v + triMap g h c)).2.1| ≤ (∑ c ∈ triDirs, jet g h σ (S.erase v) (v + triMap g h c)).1 * 0.45
  --> h2 : |(∑ c ∈ triDirs, jet g h σ (S.erase v) (v + triMap g h c)).2.2.1| ≤ (∑ c ∈ triDirs, jet g h σ (S.erase v) (v + triMap g h c)).1 * 0.45
  --> h3 : |(∑ c ∈ triDirs, jet g h σ (S.erase v) (v + triMap g h c)).2.2.2| ≤ (∑ c ∈ triDirs, jet g h σ (S.erase v) (v + triMap g h c)).1 * 0.92
  simp only [jet_rec hv, node]
  generalize ∑ d ∈ triDirs, jet g h σ (S.erase v) (v + triMap g h d) = s at *
  --> s : ℝ × ℝ × ℝ × ℝ;  p : 0 ≤ s.1;  h0 : s.1 ≤ 6 * 0.45;  h1 : |s.2.1| ≤ s.1 * 0.45
  --> h2 : |s.2.2.1| ≤ s.1 * 0.45;  h3 : |s.2.2.2| ≤ s.1 * 0.92  ⊢ (long)
  have e : (2.2362 + s.1)⁻¹ * (2.2362 + s.1) = 1 := inv_mul_cancel₀ (by positivity)
  have lo : 0.2 ≤ (2.2362 + s.1)⁻¹ := by grw [h0]; /-> ⊢ 0.2 ≤ (2.2362 + 6 * 0.45)⁻¹ -/ norm_num
  have hi : (2.2362 + s.1)⁻¹ ≤ 0.45 := by grw [← p]; /-> ⊢ (2.2362 + 0)⁻¹ ≤ 0.45 -/ norm_num
  generalize (2.2362 + s.1)⁻¹ = y at *
  --> y : ℝ;  e : y * (2.2362 + s.1) = 1;  lo : 0.2 ≤ y;  hi : y ≤ 0.45
  --> ⊢ (v ∈ S → 0.2 ≤ y) ∧ y ≤ 0.45 ∧ |y * -(y * (1 + s.2.1))| ≤ y * 0.45 ∧ |y * -(y * (σ v + s.2.2.1))| ≤ y * 0.45 ∧ |y * ((-(y * (1 + s.2.1)) + -(y * (1 + s.2.1))) * -(y * (σ v + s.2.2.1)) + -(y * s.2.2.2))| ≤ y * 0.92 ∧ y * -(y * (1 + s.2.1)) ≤ y * 5e-2
  have y0 : 0 ≤ y := by linarith only [lo]
  have m {a b : ℝ} (h : |a| ≤ b) : |y * a| ≤ y * b := by rw [abs_mul, abs_of_nonneg y0]; /-> ⊢ y * |a| ≤ y * b -/ exact mul_le_mul_of_nonneg_left h y0
  have k {a b : ℝ} (ha : |a| ≤ 1) (hb : |b| ≤ s.1 * 0.45) : |-(y * (a + b))| ≤ 0.45 := by
    rw [abs_neg]; /-> ⊢ |y * (a + b)| ≤ 0.45 -/ linarith only [e, y0, m ((abs_add_le a b).trans (add_le_add ha hb))]
  refine ⟨fun _ => lo, hi, m (k abs_one.le h1), m (k (hσ v) h2), m ?_,
    mul_le_mul_of_nonneg_left (by linarith only [e, lo, abs_le.1 (m h1)]) y0⟩
  --> ⊢ |(-(y * (1 + s.2.1)) + -(y * (1 + s.2.1))) * -(y * (σ v + s.2.2.1)) + -(y * s.2.2.2)| ≤ 0.92
  refine (abs_sub ..).trans ?_
  --> ⊢ |(-(y * (1 + s.2.1)) + -(y * (1 + s.2.1))) * -(y * (σ v + s.2.2.1))| + |y * s.2.2.2| ≤ 0.92
  rw [← two_mul, abs_mul, abs_mul, abs_two]
  --> ⊢ 2 * |(-(y * (1 + s.2.1)))| * |(-(y * (σ v + s.2.2.1)))| + |y * s.2.2.2| ≤ 0.92
  linarith only [e, lo, m h3, mul_le_mul (k abs_one.le h1) (k (hσ v) h2) (abs_nonneg _) (by norm_num1)]

def point (p : ℕ) : ℤ × ℤ := (p % 32 - 16, p / 32 - 16)

/-- The rotation that takes `(1, 0)` to `e`.  It lets the six branches at the root share one computation. -/
def turn (e : ℤ × ℤ) : ℤ × ℤ → ℤ × ℤ := triMap e (-e.2, e.1 - e.2)

abbrev Room (k : ℕ) (p : ℤ × ℤ) : Prop := k - 8 ≤ p.1 ∧ p.1 ≤ 8 - k ∧ k - 8 ≤ p.2 ∧ p.2 ≤ 8 - k

variable {e x y : ℤ × ℤ} {k p q E : ℕ}

lemma Room.zero (h : Room k x) : Room 0 x := by and_intros <;> omega

lemma Room.add (h : Room (k + 1) x) (l : Room 7 y) : Room k (x + y) := by rw [Room, Prod.fst_add, Prod.snd_add]; /-> ⊢ ↑k - 8 ≤ x.1 + y.1 ∧ x.1 + y.1 ≤ 8 - ↑k ∧ ↑k - 8 ≤ x.2 + y.2 ∧ x.2 + y.2 ≤ 8 - ↑k -/ and_intros <;> omega

lemma turn_inj (he : e ∈ triDirs) (h : turn e (point p) = turn e (point q)) : p = q := by
  have n := (by decide : ∀ e ∈ triDirs, e.1 * (e.1 - e.2) + e.2 * e.2 = 1) e he
  --> n : e.1 * (e.1 - e.2) + e.2 * e.2 = 1
  have k (p : ℕ) : let y := turn e (point p); p = 528 + (e.1 - 33 * e.2) * y.1 + (e.2 + 32 * e.1) * y.2 := by
    dsimp [turn, triMap, point]
    --> ⊢ ↑p = 528 + (e.1 - 33 * e.2) * ((↑p % 32 - 16) * e.1 + (↑p / 32 - 16) * -e.2) + (e.2 + 32 * e.1) * ((↑p % 32 - 16) * e.2 + (↑p / 32 - 16) * (e.1 - e.2))
    linear_combination -Int.emod_add_mul_ediv p 32 + (528 - p % 32 - 32 * (p / 32) : ℤ) * n
  exact Nat.cast_injective ((k p).trans (h ▸ k q).symm)

def Mask (g h : V) (e : ℤ × ℤ) (S : Finset V) (E : ℕ) : Prop :=
  ∀ q, Room 0 (turn e (point q)) → (triMap g h (turn e (point q)) ∈ S ↔ E.testBit q = false)

variable (inj : Set.InjOn (triMap g h) {p | Room 0 p})
include inj

lemma Mask.erase (hS : Mask g h e S E) (he : e ∈ triDirs) (hp : Room 0 (turn e (point p))) :
    Mask g h e (S.erase (triMap g h (turn e (point p)))) (E.lor (Nat.shiftLeft 1 p)) := fun q hq => by
  --> ⊢ triMap g h (turn e (point q)) ∈ S.erase (triMap g h (turn e (point p))) ↔ (E.lor (Nat.shiftLeft 1 p)).testBit q = false
  rw [mem_erase, ne_comm, Ne, inj.eq_iff hp hq, hS q hq, Iff.intro (turn_inj he) (· ▸ rfl), and_comm]
  --> ⊢ E.testBit q = false ∧ ¬p = q ↔ (E.lor (Nat.shiftLeft 1 p)).testBit q = false
  simp [Nat.one_shiftLeft, Nat.testBit_two_pow]

theorem jet_tree (hσ : ∀ v, |σ v| ≤ 1) (he : e ∈ triDirs) (hp : Room k (point p)) (hq : Room k (turn e (point p)))
    (m : E.testBit p = false) (hS : Mask g h e S E) : In (σ = 1) (jet g h σ S (triMap g h (turn e (point p)))) (tree k p E) := by
  induction k generalizing p E S with replace m := (hS p hq.zero).2 m
  | zero =>
    --> hp : Room 0 (point p);  hq : Room 0 (turn e (point p));  m : triMap g h (turn e (point p)) ∈ S
    --> ⊢ In (σ = 1) (jet g h σ S (triMap g h (turn e (point p)))) (tree 0 p E)
    generalize triMap g h _ = v at m
    --> v : V;  m : v ∈ S  ⊢ In (σ = 1) (jet g h σ S v) (tree 0 p E)
    have := jet_le (g := g) (h := h) hσ S v
    --> this : have x := jet g h σ S v; (v ∈ S → 0.2 ≤ x.1) ∧ x.1 ≤ 0.45 ∧ |x.2.1| ≤ x.1 * 0.45 ∧ |x.2.2.1| ≤ x.1 * 0.45 ∧ |x.2.2.2| ≤ x.1 * 0.92 ∧ x.2.1 ≤ x.1 * 5e-2
    have p (e : σ = 1) : (jet g h σ S v).2.2.1 = (jet g h σ S v).2.1 := by rw [e]; /-> ⊢ (jet g h 1 S v).2.2.1 = (jet g h 1 S v).2.1 -/ rfl
    --> ⊢ In (σ = 1) (jet g h σ S v) (tree 0 p✝ E)
    generalize jet g h σ S v = x at this p
    --> x : ℝ × ℝ × ℝ × ℝ;  this : have x := x; …;  p : σ = 1 → x.2.2.1 = x.2.1  ⊢ In (σ = 1) x (tree 0 p✝ E)
    obtain ⟨lo, hi, d, b, a, dl⟩ := this
    --> lo : v ∈ S → 0.2 ≤ x.1;  hi : x.1 ≤ 0.45;  d : |x.2.1| ≤ x.1 * 0.45;  b : |x.2.2.1| ≤ x.1 * 0.45
    --> a : |x.2.2.2| ≤ x.1 * 0.92;  dl : x.2.1 ≤ x.1 * 5e-2
    obtain ⟨k1, k2, k3⟩ : Up x.1 450000 ∧ Up (x.1 * 0.45) 202500 ∧ Up (x.1 * 0.92) 414000 := by
      simp only [Up, Nat.cast_ofNat]; /-> ⊢ 1000000 * x.1 ≤ 450000 ∧ 1000000 * (x.1 * 0.45) ≤ 202500 ∧ 1000000 * (x.1 * 0.92) ≤ 414000 -/ and_intros <;> linarith only [hi]
    refine ⟨?_, k1, ?_, k2.mono (abs_le'.1 d).2, fun e => ⟨p e, (abs_le'.1 a).imp k3.mono k3.mono⟩, fun _ => k2.mono b, fun _ => k3.mono a⟩ <;>
      simp only [tree, Nat.rec_zero, Nat.cast_ofNat, Nat.cast_zero] <;> linarith only [lo m, hi, dl]
  | succ k ih =>
    --> ih : ∀ {S : Finset V} {p E : ℕ}, Room k (point p) → Room k (turn e (point p)) → E.testBit p = false → Mask g h e S E → In (σ = 1) (jet g h σ S (triMap g h (turn e (point p)))) (tree k p E)
    --> hp : Room (k + 1) (point p);  hq : Room (k + 1) (turn e (point p))
    --> m : triMap g h (turn e (point p)) ∈ S
    --> ⊢ In (σ = 1) (jet g h σ S (triMap g h (turn e (point p)))) (tree (k + 1) p E)
    rw [jet_rec m]
    --> ⊢ In (σ = 1) (node (σ (triMap g h (turn e (point p)))) (∑ d ∈ triDirs, jet g h σ (S.erase (triMap g h (turn e (point p)))) (triMap g h (turn e (point p)) + triMap g h d))) (tree (k + 1) p E)
    refine .node (s := children (tree k) _ _) ?_ sum_jet_nonneg (fun _ => up_one (hσ _)) (congrFun · _)
    --> ⊢ In (σ = 1) … (children (tree k) p (E.lor (Nat.shiftLeft 1 p)))
    rw [children, sum_eq_multiset_sum, (by decide +kernel : ∀ e ∈ triDirs, triDirs.val = steps.map fun d => turn e (point (d + 495))) e he]
    --> ⊢ In (σ = 1) (Multiset.map (fun d => …) ↑(List.map (fun d => turn e (point (d + 495))) steps)).sum (List.rec Box.zero (fun d x s => (Bool.rec (tree k ((p.add d).sub 33) (E.lor (Nat.shiftLeft 1 p))) Box.zero ((E.lor (Nat.shiftLeft 1 p)).testBit ((p.add d).sub 33))).add s) steps)
    have := (by decide +kernel : ∀ e ∈ triDirs, ∀ d ∈ steps, Room 7 (point (d + 495)) ∧ Room 7 (turn e (point (d + 495)))) e he
    --> this : ∀ d ∈ steps, Room 7 (point (d + 495)) ∧ Room 7 (turn e (point (d + 495)))
    replace hS := hS.erase inj he hq.zero
    --> hS : Mask g h e (S.erase (triMap g h (turn e (point p)))) (E.lor (Nat.shiftLeft 1 p))
    generalize steps = l at this
    --> l : List ℕ;  this : ∀ d ∈ l, Room 7 (point (d + 495)) ∧ Room 7 (turn e (point (d + 495)))
    --> ⊢ In (σ = 1) (Multiset.map … ↑(List.map (fun d => turn e (point (d + 495))) l)).sum (List.rec Box.zero … l)
    induction l with
    --> this : ∀ d ∈ [], Room 7 (point (d + 495)) ∧ Room 7 (turn e (point (d + 495)))
    --> ⊢ In (σ = 1) (Multiset.map … ↑(List.map (fun d => turn e (point (d + 495))) [])).sum (List.rec Box.zero … [])
    | nil => exact .zero
    | cons d l r =>
      --> d : ℕ;  this : ∀ d_1 ∈ d :: l, Room 7 (point (d_1 + 495)) ∧ Room 7 (turn e (point (d_1 + 495)))
      --> ⊢ In (σ = 1) (Multiset.map … ↑(List.map (fun d => turn e (point (d + 495))) (d :: l))).sum (List.rec Box.zero … (d :: l))
      obtain ⟨⟨hd, ht⟩, this⟩ := List.forall_mem_cons.1 this
      --> this : ∀ x ∈ l, Room 7 (point (x + 495)) ∧ Room 7 (turn e (point (x + 495)))
      --> hd : Room 7 (point (d + 495));  ht : Room 7 (turn e (point (d + 495)))
      refine .add ?_ (r this)
      --> ⊢ In (σ = 1) (… ((fun d => turn e (point (d + 495))) d)) …
      have a : point p + point (d + 495) = point (p + d - 33) := by
        clear * - hp hd
        dsimp only [Room, point] at hp hd
        --> hp : ↑(k + 1) - 8 ≤ ↑p % 32 - 16 ∧ ↑p % 32 - 16 ≤ 8 - ↑(k + 1) ∧ ↑(k + 1) - 8 ≤ ↑p / 32 - 16 ∧ ↑p / 32 - 16 ≤ 8 - ↑(k + 1)
        --> hd : ↑7 - 8 ≤ ↑(d + 495) % 32 - 16 ∧ ↑(d + 495) % 32 - 16 ≤ 8 - ↑7 ∧ ↑7 - 8 ≤ ↑(d + 495) / 32 - 16 ∧ ↑(d + 495) / 32 - 16 ≤ 8 - ↑7
        ext <;> dsimp only [point, Prod.mk_add_mk] <;> omega
      have b : turn e _ + turn e _ = turn e _ := (triMap_add ..).symm.trans (congrArg _ a)
      --> b : turn e (point p) + turn e (point (d + 495)) = turn e (point (p + d - 33))
      have c := b ▸ hq.add ht
      --> c : Room k (turn e (point (p + d - 33)))
      simp only [← triMap_add, b]
      --> ⊢ In (σ = 1) (jet g h σ … (triMap g h (turn e (point (p + d - 33))))) …
      cases t : Nat.testBit _ _
      --> t : (E.lor (Nat.shiftLeft 1 p)).testBit ((p.add d).sub 33) = false
      --> ⊢ In (σ = 1) … (Bool.rec … Box.zero false)
      · exact ih (a ▸ hp.add hd) c t hS
      --> t : (E.lor (Nat.shiftLeft 1 p)).testBit ((p.add d).sub 33) = true
      --> ⊢ In (σ = 1) … (Bool.rec … Box.zero true)
      · rw [jet_zero ((hS _ c.zero).not.2 (Bool.not_eq_false _ ▸ t))]; /-> ⊢ In (σ = 1) 0 (Bool.rec (tree k ((p.add d).sub 33) (E.lor (Nat.shiftLeft 1 p))) Box.zero true) -/ exact .zero

theorem jet_root [Fintype V] (hσ : ∀ v, |σ v| ≤ 1) (h0 : σ ≠ 1 → σ 0 = 0) {B : Box} (hB : tree 5 529 (Nat.lor 0 (Nat.shiftLeft 1 528)) = B) :
    In (σ = 1) (jet g h σ univ 0) (.node 0 (B.add^[#triDirs] .zero)) := by
  rw [jet_rec (mem_univ 0)]
  --> ⊢ In (σ = 1) (node (σ 0) (∑ d ∈ triDirs, jet g h σ (univ.erase 0) (0 + triMap g h d))) …
  refine .node ?_ sum_jet_nonneg (fun e => by simp [Up, h0 e]) (congrFun · _)
  --> ⊢ In (σ = 1) (∑ d ∈ triDirs, jet g h σ (univ.erase 0) (0 + triMap g h d)) (B.add^[#triDirs] Box.zero)
  refine triDirs.induction_on' .zero fun e s he _ n ih => ?_
  --> e : ℤ × ℤ;  s : Finset (ℤ × ℤ);  he : e ∈ triDirs;  x✝ : s ⊆ triDirs;  n : e ∉ s
  --> ih : In (σ = 1) (∑ d ∈ s, jet g h σ (univ.erase 0) (0 + triMap g h d)) (B.add^[#s] Box.zero)
  --> ⊢ In (σ = 1) (∑ d ∈ insert e s, jet g h σ (univ.erase 0) (0 + triMap g h d)) (B.add^[#(insert e s)] Box.zero)
  rw [sum_insert n, card_insert_of_notMem n, Function.iterate_succ_apply', zero_add]
  --> ⊢ In (σ = 1) (jet g h σ (univ.erase 0) (triMap g h e) + ∑ x ∈ s, jet g h σ (univ.erase 0) (0 + triMap g h x)) (B.add (B.add^[#s] Box.zero))
  obtain ⟨e0, e1, r0, r1⟩ := (by decide +kernel : ∀ e ∈ triDirs, turn e (point 528) = 0 ∧ turn e (point 529) = e ∧
    Room 0 (turn e (point 528)) ∧ Room 5 (turn e (point 529))) e he
  --> e0 : turn e (point 528) = 0;  e1 : turn e (point 529) = e;  r0 : Room 0 (turn e (point 528))
  --> r1 : Room 5 (turn e (point 529))
  have := jet_tree inj hσ he (by decide) r1 (by decide +kernel) (.erase (S := univ) (E := 0) inj (fun _ _ => by simp) he r0)
  --> this : In (σ = 1) (jet g h σ (univ.erase (triMap g h (turn e (point 528)))) (triMap g h (turn e (point 529)))) (tree 5 529 (Nat.lor 0 (Nat.shiftLeft 1 528)))
  rw [e0, e1, triMap_zero, hB] at this
  --> this : In (σ = 1) (jet g h σ (univ.erase 0) (triMap g h e)) B
  exact this.add ih

end
end Disc

end

section -- Disc.Sym



/-! The transfer matrix of a layer, averaged over translations. -/

namespace Disc
open Finset Matrix MD Gap Pointwise

variable {V R : Type*} [DecidableEq V] [AddCommGroup V] [Fintype V] [Field R] [CharZero R] {f : Finset V → R}

def Invar (f : Finset V → R) : Prop := ∀ (t : V) X, f (t +ᵥ X) = f X

def avg (f : Finset V → R) (X : Finset V) : R := (∑ t : V, f (t +ᵥ X)) / Fintype.card V

lemma invar_avg (f : Finset V → R) : Invar (avg f) := fun t X => by
  --> ⊢ avg f (t +ᵥ X) = avg f X
  simp only [avg, vadd_vadd]; /-> ⊢ (∑ x, f ((x + t) +ᵥ X)) / ↑(Fintype.card V) = (∑ t, f (t +ᵥ X)) / ↑(Fintype.card V) -/ exact congrArg (· / _) (Equiv.sum_comp (.addRight t) fun t => f (t +ᵥ X))

lemma vadd_eq_map (t : V) (X : Finset V) : t +ᵥ X = X.map (addLeftEmbedding t) := (map_eq_image (addLeftEmbedding t) X).symm

lemma vadd_compl (t : V) (X : Finset V) : (t +ᵥ X)ᶜ = t +ᵥ Xᶜ := by ext; /-> ⊢ a✝ ∈ (t +ᵥ X)ᶜ ↔ a✝ ∈ t +ᵥ Xᶜ -/ simp [← neg_vadd_mem_iff]

namespace Invar
variable (h : Invar f)
include h

lemma dot (e : Finset V → R) : f ⬝ᵥ avg e = f ⬝ᵥ e := by
  have (t : V) : ∑ X, f X * e (t +ᵥ X) = ∑ X, f X * e X := Fintype.sum_equiv (AddAction.toPerm t) _ _ fun X => by simp [h t]
  simp only [dotProduct, avg, ← mul_div_assoc, ← sum_div, mul_sum]
  --> ⊢ (∑ i, ∑ i_1, f i * e (i_1 +ᵥ i)) / ↑(Fintype.card V) = ∑ i, f i * e i
  rw [sum_comm]; /-> ⊢ (∑ y, ∑ x, f x * e (y +ᵥ x)) / ↑(Fintype.card V) = ∑ i, f i * e i -/ simp [this]

lemma compl : Invar fun X => f Xᶜ := fun t X => by simp only [vadd_compl, h t]

lemma der : Invar (der 1 f) := fun t X => by
  --> ⊢ Disc.der 1 f (t +ᵥ X) = Disc.der 1 f X
  simp only [Disc.der, vadd_eq_map, sum_map, ← map_erase, Pi.one_apply]; /-> ⊢ ∑ x ∈ X, 1 * f (Finset.map (addLeftEmbedding t) (X.erase x)) = ∑ x ∈ X, 1 * f (X.erase x) -/ simp only [← vadd_eq_map, h t]

lemma single (v : V) : f {v} = f {0} := by simpa using h v {0}

lemma sum_one : ∑ X, (if #X = 1 then f X else 0) = Fintype.card V * f {0} := by
  simp only [← sum_filter, univ_filter_card_eq, powersetCard_one, sum_map, Function.Embedding.coeFn_mk, h.single]; /-> ⊢ ∑ x, f {0} = ↑(Fintype.card V) * f {0} -/ simp

lemma sum_two : ∑ X, (if #X = 2 then f X else 0) = Fintype.card V * (∑ r ∈ {0}ᶜ, f {r, 0}) / 2 := by
  have e (u : V) : ∑ A ∈ (univ.erase u).powerset, (if #(insert u A) = 2 then f (insert u A) else 0) = ∑ r ∈ {0}ᶜ, f {r, 0} := by
    rw [← sum_filter, filter_congr (q := (#· = 1)) (by grind), ← powersetCard_eq_filter, powersetCard_one, sum_map]
    --> ⊢ ∑ x ∈ univ.erase u, f (insert u ({ toFun := singleton, inj' := ⋯ } x)) = ∑ r ∈ {0}ᶜ, f {r, 0}
    exact sum_equiv (.subRight u) (by simp [sub_eq_zero]) fun r _ => by simpa [vadd_finset_insert, pair_comm] using h u {r - u, 0}
  have := sum_powerset_sum_mem univ fun _ X => if #X = 2 then f X else 0
  --> this : (∑ A ∈ univ.powerset, ∑ u ∈ A, if #A = 2 then f A else 0) = ∑ u, ∑ A ∈ (univ.erase u).powerset, if #(insert u A) = 2 then f (insert u A) else 0
  simp only [e, sum_const, nsmul_eq_mul, card_univ, powerset_univ] at this
  --> this : (∑ x, ↑(#x) * if #x = 2 then f x else 0) = ↑(Fintype.card V) * ∑ r ∈ {0}ᶜ, f {r, 0}
  rw [← this, sum_div]
  --> ⊢ (∑ X, if #X = 2 then f X else 0) = ∑ i, (↑(#i) * if #i = 2 then f i else 0) / 2
  exact sum_congr rfl fun X _ => by split_ifs with e <;> simp [e]

lemma erase (v : V) : f (univ.erase v) = f {0}ᶜ := by rw [← compl_singleton]; /-> ⊢ f {v}ᶜ = f {0}ᶜ -/ exact h.compl.single v

lemma der_univ : Disc.der 1 f univ = Fintype.card V * f {0}ᶜ := by simp only [Disc.der, h.erase]; /-> ⊢ ∑ x, 1 x * f {0}ᶜ = ↑(Fintype.card V) * f {0}ᶜ -/ simp

end Invar

def sym (M : Matrix (Finset V) (Finset V) R) : Matrix (Finset V) (Finset V) R := of fun X Y => avg (M · Y) X

def hankel (f : Finset V → R) : Matrix (Finset V) (Finset V) R := of fun X Y => if Disjoint X Y then f (X ∪ Y)ᶜ else 0

lemma sym_empty (M : Matrix (Finset V) (Finset V) R) (Y) : sym M ∅ Y = M ∅ Y := by simp [sym, avg]

lemma hankel_empty (Y) : sym (hankel f) ∅ Y = f Yᶜ := by simp [sym_empty, hankel]

lemma hankel_single (v : V) (Y) : sym (hankel f) {v} Y = der 1 f Yᶜ / Fintype.card V := by
  rw [sym, of_apply, (invar_avg _).single, der, ← univ_inter Yᶜ, ← sum_ite_mem]
  --> ⊢ avg (fun x => hankel f x Y) {0} = (∑ i, if i ∈ Yᶜ then 1 i * f ((univ ∩ Yᶜ).erase i) else 0) / ↑(Fintype.card V)
  simp [avg, hankel, -compl_union]

lemma Invar.symm (h : Invar f) (X Y) : sym (hankel f) X Y = sym (hankel f) Y X := by
  refine congrArg (fun x : R => x / _) (Fintype.sum_equiv (.neg V) _ _ fun t => if_congr ?_ ((h.compl (-t) _).symm.trans ?_) rfl)
  --> t : V  ⊢ Disjoint (t +ᵥ X) Y ↔ Disjoint ((Equiv.neg V) t +ᵥ Y) X
  · rw [← disjoint_map (addLeftEmbedding (-t)), ← vadd_eq_map, ← vadd_eq_map, disjoint_comm]; /-> ⊢ Disjoint (-t +ᵥ Y) (-t +ᵥ t +ᵥ X) ↔ Disjoint ((Equiv.neg V) t +ᵥ Y) X -/ simp
  --> t : V  ⊢ (fun X => f Xᶜ) (-t +ᵥ (t +ᵥ X) ∪ Y) = f (((Equiv.neg V) t +ᵥ Y) ∪ X)ᶜ
  · simp [vadd_finset_union, union_comm]

lemma Invar.row (h : Invar f) (X) : Invar (sym (hankel f) X) := fun t Y => by simp only [h.symm X]; /-> ⊢ sym (hankel f) (t +ᵥ Y) X = sym (hankel f) Y X -/ exact invar_avg (hankel f · X) t Y

lemma sym_mulVec (M : Matrix (Finset V) (Finset V) R) (e : Finset V → R) : sym M *ᵥ e = avg (M *ᵥ e) := funext fun X => by
  --> ⊢ (sym M *ᵥ e) X = avg (M *ᵥ e) X
  simp only [mulVec, dotProduct, sym, of_apply, avg, div_mul_eq_mul_div, ← sum_div, sum_mul]; /-> ⊢ (∑ i, ∑ i_1, M (i_1 +ᵥ X) i * e i) / ↑(Fintype.card V) = (∑ t, ∑ x, M (t +ᵥ X) x * e x) / ↑(Fintype.card V) -/ rw [sum_comm]

lemma Invar.step (h : Invar f) (s : R) (G : Matrix (Finset V) (Finset V) R) :
    sym (hankel f * prodDiag (fun _ => s) * G) = sym (hankel f) * prodDiag (fun _ => s) * sym G := by
  ext X Y
  --> X Y : Finset V
  --> ⊢ sym ((hankel f * prodDiag fun x => s) * G) X Y = ((sym (hankel f) * prodDiag fun x => s) * sym G) X Y
  refine .trans ?_ (Invar.dot (f := (sym (hankel f) * prodDiag fun _ : V => s) X) (fun t Y => by simp [prodDiag, h.row X t]) (G · Y)).symm
  --> ⊢ sym ((hankel f * prodDiag fun x => s) * G) X Y = (sym (hankel f) * prodDiag fun x => s) X ⬝ᵥ fun x => G x Y
  refine (congrFun (sym_mulVec _ (G · Y)) X).symm.trans (congrFun (?_ : _ = _ *ᵥ _) X)
  --> ⊢ (sym (hankel f * prodDiag fun x => s) *ᵥ fun x => G x Y) = … *ᵥ fun x => G x Y
  simp only [sym_mulVec, ← mulVec_mulVec]

lemma invar_Z (g h : V) (m : R) (c : ℝ → R) : Invar (Z (fun _ => m) fun u v => c (triAdj g h u v)) := fun t X => by
  --> ⊢ Z (fun x => m) (fun u v => c (triAdj g h u v)) (t +ᵥ X) = Z (fun x => m) (fun u v => c (triAdj g h u v)) X
  rw [vadd_eq_map, Z_map fun u v => by rw [triAdj_symm]]
  --> ⊢ Z (fun v => m) (fun u v => c (triAdj g h ((addLeftEmbedding t) u) ((addLeftEmbedding t) v))) X = …
  simp only [triAdj, addLeftEmbedding_apply, add_assoc t, add_right_inj]

end Disc

end

section -- Disc.Pert




/-! A disc of stacks that contains ours at `z = 0.6181²` and decoupled layers at `z = 0`, and perturbation theory at `0`. -/

namespace Disc
open Finset Matrix MD Gap Pointwise Filter Topology

noncomputable section

def radius : ℝ := (0.6181 + 1 / 0.6181) / 2

def mono (z : ℂ) : ℂ := (2.2362 - 2 * radius : ℝ) + 2 * (radius * ((1 - z) / (1 + z)))

def rate (z : ℂ) : ℂ := 4 * radius ^ 2 / (1 + z) ^ 2

lemma one_add_ne {z : ℂ} (hz : z ∈ disc) : 1 + z ≠ 0 := fun e => by simp [eq_neg_of_add_eq_zero_right e] at hz

lemma deriv_mono : Der mono (-4 * radius) :=
  ((Der.const _).add (.smul _ (.smul _ (.div (.sub (.const 1) .id) (.add (.const 1) .id) (one_add_ne zero_mem))))).of_eq (by ring)

lemma deriv_rate : Der rate (-2 * rate 0) :=
  have h := (Der.const 1).add .id
  (((Der.const (4 * radius ^ 2)).div (h.mul h) (by simp)).congr fun z _ => by rw [← sq, rate]).of_eq (by rw [rate]; /-> ⊢ (0 - 4 * ↑radius ^ 2 / ((1 + 0) * (1 + 0)) * ((0 + 1) * (1 + 0) + (1 + 0) * (0 + 1))) / ((1 + 0) * (1 + 0)) = -2 * (4 * ↑radius ^ 2 / (1 + 0) ^ 2) -/ ring)

lemma deriv_weight (k : ℕ) {f : ℂ → ℂ} {d : ℂ} (h : Der f d) :
    Der (fun z => f z * (z * rate z) ^ k) ((if k = 0 then d else 0) + if k = 1 then f 0 * rate 0 else 0) :=
  (h.mul ((Der.id.mul deriv_rate).pow (zero_mul _) k)).of_eq (by simp [zero_pow_eq])

lemma hol_rate : Holo rate := .div (.const _) (.pow (.add (.const 1) .id) 2) fun _ h => pow_ne_zero _ (one_add_ne h)

lemma hol_mono : Holo mono := .add (.const _) (.mul (.const _) (.mul (.const _) (.div (.sub (.const 1) .id) (.add (.const 1) .id) @one_add_ne)))

variable {V : Type*} [DecidableEq V] [AddCommGroup V] [Fintype V] (g h : V) {z : ℂ} (X Y : Finset V)

def part (z : ℂ) : Finset V → ℂ := Z (fun _ => mono z) fun u v => triAdj g h u v

lemma invar_part (z : ℂ) : Invar (part g h z) := invar_Z g h _ _

lemma part_zero : part g h 0 X = flat g h X :=
  .trans (by simp [part, mono]) (map_Z Complex.ofRealHom (triAdj_symm g h) X).symm

lemma part_ne : part g h 0 X ≠ 0 := by simp [part_zero, (flat_pos g h X).ne']

lemma part_insert {v : V} {S : Finset V} (hv : v ∉ S) :
    part g h z (insert v S) = mono z * part g h z S + der (fun u => (triAdj g h v u : ℂ)) (part g h z) S :=
  Z_insert (fun u v => congrArg _ (triAdj_symm g h u v)) hv

lemma hol_part : Holo (part g h · X) := by
  induction X using MD.induction with
  --> ⊢ Holo fun x => part g h x ∅
  | empty => simpa only [part, Z_empty] using .const 1
  | step v S hv h1 h2 =>
    --> v : V;  S : Finset V;  hv : v ∉ S;  h1 : Holo fun x => part g h x S
    --> h2 : ∀ u ∈ S, Holo fun x => part g h x (S.erase u)  ⊢ Holo fun x => part g h x (insert v S)
    simp only [part_insert g h hv, der, ← sum_coe_sort S]
    --> ⊢ Holo fun x => mono x * part g h x S + ∑ i, ↑(triAdj g h v ↑i) * part g h x (S.erase ↑i)
    exact (hol_mono.mul h1).add (.sum fun u => .mul (.const _) (h2 u u.2))

lemma deriv_part : Der (part g h · X) (der 1 (part g h 0) X * (-4 * radius)) := by
  induction X using MD.induction with
  --> ⊢ Der (fun x => part g h x ∅) (der 1 (part g h 0) ∅ * (-4 * ↑radius))
  | empty => simpa [der, part] using Der.const 1
  | step v S hv h1 h2 =>
    --> v : V;  S : Finset V;  hv : v ∉ S
    --> h1 : Der (fun x => part g h x S) (der 1 (part g h 0) S * (-4 * ↑radius))
    --> h2 : ∀ u ∈ S, Der (fun x => part g h x (S.erase u)) (der 1 (part g h 0) (S.erase u) * (-4 * ↑radius))
    --> ⊢ Der (fun x => part g h x (insert v S)) (der 1 (part g h 0) (insert v S) * (-4 * ↑radius))
    rw [der_rec (H := 0) (fun S hv => by rw [part_insert g h hv, Pi.zero_apply, zero_add]) 1 S hv]
    --> ⊢ Der (fun x => part g h x (insert v S)) ((1 v * part g h 0 S + der 1 0 S + mono 0 * der 1 (part g h 0) S + der (fun u => ↑(triAdj g h v u)) (der 1 (part g h 0)) S) * (-4 * ↑radius))
    simp only [part_insert g h hv]
    --> ⊢ Der (fun x => mono x * part g h x S + der (fun u => ↑(triAdj g h v u)) (part g h x) S) …
    refine ((deriv_mono.mul h1).add (.sum fun u hu => (h2 u hu).smul _)).of_eq ?_
    --> ⊢ -4 * ↑radius * part g h 0 S + mono 0 * (der 1 (part g h 0) S * (-4 * ↑radius)) + ∑ i ∈ S, ↑(triAdj g h v i) * (der 1 (part g h 0) (S.erase i) * (-4 * ↑radius)) = … * (-4 * ↑radius)
    simp only [der.eq_1 _ (der _ _), der.eq_1 1 0, ← mul_assoc, ← sum_mul, Pi.zero_apply, Pi.one_apply]
    --> ⊢ -4 * ↑radius * part g h 0 S + mono 0 * der 1 (part g h 0) S * -4 * ↑radius + (∑ i ∈ S, ↑(triAdj g h v i) * der 1 (part g h 0) (S.erase i)) * -4 * ↑radius = (1 * part g h 0 S + (∑ i ∈ S, 1) * 0 + mono 0 * der 1 (part g h 0) S + ∑ u ∈ S, ↑(triAdj g h v u) * der 1 (part g h 0) (S.erase u)) * -4 * ↑radius
    ring

lemma deriv_der : Der (fun z => der 1 (part g h z) X) (der 1 (der 1 (part g h 0)) X * (-4 * radius)) :=
  (Der.sum fun u _ => (deriv_part g h _).smul _).of_eq (by simp only [der.eq_1 1 (der _ _), sum_mul, mul_assoc])

lemma hol_layer : Hol fun z => sym (hankel (part g h z)) := fun X Y => .mul (.sum fun t => by
  --> ⊢ Holo fun x => (fun x_1 => hankel (part g h x) x_1 Y) (t +ᵥ X)
  simp only [hankel, of_apply]
  --> ⊢ Holo fun x => if Disjoint (t +ᵥ X) Y then part g h x ((t +ᵥ X) ∪ Y)ᶜ else 0
  split
  --> h✝ : Disjoint (t +ᵥ X) Y  ⊢ Holo fun x => part g h x ((t +ᵥ X) ∪ Y)ᶜ
  exacts [hol_part g h _, .const 0]) (.const _)

def trans (z : ℂ) := sym (hankel (part g h z)) * prodDiag fun _ : V => z * rate z

lemma trans_apply : trans g h z X Y = sym (hankel (part g h z)) X Y * (z * rate z) ^ #Y := by simp [trans, prodDiag]

def slabs (n : ℕ) (z : ℂ) := sym (stackM (fun _ _ => mono z) (fun _ u v => triAdj g h u v) (fun _ _ => z * rate z) n)

theorem chain : Chain (trans g h) (slabs g h) ∅ ((2.2362 - 2 * radius) ^ (Fintype.card V * 2))⁻¹ := by
  have b (n z) (hz : z ∈ disc) := by
    have := stack_bounds (c := radius) (ε := 2.2362 - 2 * radius) (a := radius * ((1 - z) / (1 + z))) (triAdj_symm g h) (triAdj_nonneg g h)
      (by norm_num [radius]) (by
        --> n : ℕ  ⊢ 0 ≤ (↑radius * ((1 - z) / (1 + z))).re
        rw [Complex.re_ofReal_mul, Complex.div_re, ← add_div]
        --> ⊢ 0 ≤ radius * (((1 - z).re * (1 + z).re + (1 - z).im * (1 + z).im) / Complex.normSq (1 + z))
        refine mul_nonneg (by norm_num [radius]) (div_nonneg ?_ (Complex.normSq_nonneg _))
        --> ⊢ 0 ≤ (1 - z).re * (1 + z).re + (1 - z).im * (1 + z).im
        have := pow_le_one₀ (n := 2) (norm_nonneg z) (mem_ball_zero_iff.1 hz).le
        --> this : ‖z‖ ^ 2 ≤ 1
        rw [Complex.sq_norm, Complex.normSq_apply] at this
        --> this : z.re * z.re + z.im * z.im ≤ 1
        simp; linarith) (by norm_num [radius]) n
    --> n : ℕ
    --> this : have G := stackM (fun x x_1 => ↑(2.2362 - 2 * radius) + 2 * (↑radius * ((1 - z) / (1 + z)))) (fun x u v => ↑(triAdj g h u v)) fun x x_1 => ↑radius ^ 2 - (↑radius * ((1 - z) / (1 + z))) ^ 2; G n ∅ ∅ ≠ 0 ∧ (∀ (X Y : Finset V), ‖G n X Y / G n ∅ ∅‖ ≤ ((2.2362 - 2 * radius) ^ (Fintype.card V * 2))⁻¹) ∧ ‖G n ∅ ∅ / G (n + 1) ∅ ∅‖ ≤ ((2.2362 - 2 * radius) ^ (Fintype.card V * 2))⁻¹
    rw [show radius ^ 2 - (radius * ((1 - z) / (1 + z))) ^ 2 = z * rate z by have := one_add_ne hz; rw [rate]; field_simp; ring] at this
    --> this : have G := stackM … (fun x u v => ↑(triAdj g h u v)) fun x x_1 => z * rate z; …
    exact this
  refine ⟨fun X Y => ?_, hol_layer g h, fun n z => (invar_part g h z).step .., fun X Y e => by simp [trans_apply, e],
    fun n z hz => ?_, fun n X Y z hz => ?_, fun n z hz => ?_⟩ <;> simp only [trans_apply, slabs, sym_empty]
  --> X Y : Finset V  ⊢ Holo fun x => sym (hankel (part g h x)) X Y * (x * rate x) ^ #Y
  · exact (hol_layer g h X Y).mul ((Holo.id.mul hol_rate).pow _)
  --> n : ℕ;  z : ℂ;  hz : z ∈ disc
  --> ⊢ stackM (fun x x_1 => mono z) (fun x u v => ↑(triAdj g h u v)) (fun x x_1 => z * rate z) n ∅ ∅ ≠ 0
  · exact (b n z hz).1
  --> n : ℕ;  X Y : Finset V;  z : ℂ;  hz : z ∈ disc
  --> ⊢ ‖sym (stackM (fun x x_1 => mono z) (fun x u v => ↑(triAdj g h u v)) (fun x x_1 => z * rate z) n) X Y / stackM (fun x x_1 => mono z) (fun x u v => ↑(triAdj g h u v)) (fun x x_1 => z * rate z) n ∅ ∅‖ ≤ …
  · rw [sym, of_apply, avg, div_right_comm, sum_div, norm_div, div_le_iff₀' (by simp [Fintype.card_pos])]
    --> ⊢ ‖∑ i, stackM (fun x x_1 => mono z) (fun x u v => ↑(triAdj g h u v)) (fun x x_1 => z * rate z) n (i +ᵥ X) Y / …‖ ≤ ‖↑(Fintype.card V)‖ * …
    exact (norm_sum_le_of_le _ fun _ _ => (b n z hz).2.1 ..).trans (by simp)
  --> n : ℕ;  z : ℂ;  hz : z ∈ disc
  --> ⊢ ‖stackM (fun x x_1 => mono z) (fun x u v => ↑(triAdj g h u v)) (fun x x_1 => z * rate z) n ∅ ∅ / stackM (fun x x_1 => mono z) (fun x u v => ↑(triAdj g h u v)) (fun x x_1 => z * rate z) (n + 1) ∅ ∅‖ ≤ …
  · exact (b n z hz).2.2

def out (z : ℂ) : ℂ := (trans g h z *ᵥ vac (slabs g h) ∅ z) X

lemma vac_eq (hz : z ∈ disc) : vac (slabs g h) ∅ z X = out g h X z / out g h ∅ z :=
  eq_div_of_mul_eq ((chain g h).top_ne hz) ((mul_comm ..).trans (congrFun ((chain g h).eigen hz) X).symm)

lemma invar_out (z : ℂ) : Invar (out g h · z) := by simp only [out, trans, ← mulVec_mulVec, sym_mulVec]; /-> ⊢ Invar fun x => avg (hankel (part g h z) *ᵥ (prodDiag fun x => z * rate z) *ᵥ vac (slabs g h) ∅ z) x -/ exact invar_avg _

lemma out_eq : out g h X = fun z => ∑ Y, sym (hankel (part g h z)) Y X * vac (slabs g h) ∅ z Y * (z * rate z) ^ #Y :=
  funext fun z => sum_congr rfl fun Y _ => by simp only [trans_apply, (invar_part g h z).symm X]; /-> ⊢ sym (hankel (part g h z)) Y X * (z * rate z) ^ #Y * vac (slabs g h) ∅ z Y = sym (hankel (part g h z)) Y X * vac (slabs g h) ∅ z Y * (z * rate z) ^ #Y -/ ring

lemma out_zero : out g h X 0 = part g h 0 Xᶜ := by simp [out_eq, zero_pow_eq, hankel_empty, (chain g h).vac_one]

lemma deriv_out : Der (out g h X) (der 1 (part g h 0) Xᶜ * (rate 0 * (part g h 0 {0}ᶜ / part g h 0 univ) - 4 * radius)) := by
  rw [out_eq]
  --> ⊢ Der (fun z => ∑ Y, sym (hankel (part g h z)) Y X * vac (slabs g h) ∅ z Y * (z * rate z) ^ #Y) …
  refine (Der.sum fun Y _ => deriv_weight _ ((hol_layer g h Y X).mul ((chain g h).holVac Y)).der).of_eq ?_
  --> ⊢ ∑ i, ((if #i = 0 then quot (fun z => (fun z => sym (hankel (part g h z))) z i X * vac (slabs g h) ∅ z i) 0 else 0) + if #i = 1 then (fun z => sym (hankel (part g h z))) 0 i X * vac (slabs g h) ∅ 0 i * rate 0 else 0) = der 1 (part g h 0) Xᶜ * …
  simp only [sum_add_distrib, card_eq_zero, sum_ite_eq', mem_univ, if_true, hankel_empty, vac_eq g h _ zero_mem]
  --> ⊢ (quot (fun z => part g h z Xᶜ * vac (slabs g h) ∅ z ∅) 0 + ∑ x, if #x = 1 then sym (hankel (part g h 0)) x X * (out g h x 0 / out g h ∅ 0) * rate 0 else 0) = …
  rw [Invar.sum_one fun t Y => by simp only [(invar_part g h 0).symm _ X, (invar_part g h 0).row X t, invar_out g h 0 t Y],
    ((deriv_part g h Xᶜ).congr fun z hz => by simp only [(chain g h).vac_one hz, mul_one]).quot,
    hankel_single, out_zero, out_zero, compl_empty]
  --> ⊢ der 1 (part g h 0) Xᶜ * (-4 * ↑radius) + ↑(Fintype.card V) * (der 1 (part g h 0) Xᶜ / ↑(Fintype.card V) * (part g h 0 {0}ᶜ / part g h 0 univ) * rate 0) = …
  field_simp
  --> ⊢ der 1 (part g h 0) Xᶜ * (-(4 * ↑radius) + part g h 0 {0}ᶜ * rate 0 / part g h 0 univ) = der 1 (part g h 0) Xᶜ * (part g h 0 {0}ᶜ * rate 0 / part g h 0 univ - 4 * ↑radius)
  ring

/-- The transfer matrix modulo its dominant eigenvector, divided by `z` and by the dominant eigenvalue. -/
def reduced (z : ℂ) : Matrix (Finset V) (Finset V) ℂ := of fun X Y =>
  (sym (hankel (part g h z)) X Y - out g h X z / out g h ∅ z * sym (hankel (part g h z)) ∅ Y) / out g h ∅ z * rate z * (z * rate z) ^ (#X - 1)

lemma hol_reduced : Hol (reduced g h) := fun X Y =>
  have o (X) : Holo (out g h X) := .sum fun Y => ((chain g h).holT X Y).mul ((chain g h).holVac Y)
  ((((hol_layer g h X Y).sub (((o X).div (o ∅) fun _ => (chain g h).top_ne).mul (hol_layer g h ∅ Y))).div (o ∅)
    fun _ => (chain g h).top_ne).mul hol_rate).mul ((Holo.id.mul hol_rate).pow _)

def ones : Finset V → ℂ := fun X => if #X = 1 then 1 else 0

def slope {R : Type*} [Field R] (F : Finset V → R) (X : Finset V) : R := (der 1 F Xᶜ - F Xᶜ / F univ * der 1 F univ) / F univ

lemma invar_slope : Invar (slope (part g h 0)) := fun t X => by simp only [slope, vadd_compl, invar_part g h 0 t, (invar_part g h 0).der t]

def dual : Finset V → ℂ := fun X => slope (part g h 0) X * rate 0 / Fintype.card V

lemma reduced_zero : reduced g h 0 = vecMulVec ones (dual g h) := by
  ext X Y
  --> X Y : Finset V  ⊢ reduced g h 0 X Y = vecMulVec ones (dual g h) X Y
  simp only [reduced, vecMulVec, of_apply, ones, out_zero, compl_empty, dual, slope, (invar_part g h 0).der_univ]
  --> ⊢ (sym (hankel (part g h 0)) X Y - part g h 0 Xᶜ / part g h 0 univ * sym (hankel (part g h 0)) ∅ Y) / part g h 0 univ * rate 0 * (0 * rate 0) ^ (#X - 1) = (if #X = 1 then 1 else 0) * ((der 1 (part g h 0) Yᶜ - part g h 0 Yᶜ / part g h 0 univ * (↑(Fintype.card V) * part g h 0 {0}ᶜ)) / part g h 0 univ * rate 0 / ↑(Fintype.card V))
  obtain e | e | e := lt_trichotomy #X 1
  --> e : #X < 1
  · simp [card_eq_zero.1 (Nat.lt_one_iff.1 e), part_ne]
  --> e : #X = 1
  · obtain ⟨v, rfl⟩ := card_eq_one.1 e
    --> v : V;  e : #{v} = 1
    --> ⊢ (sym (hankel (part g h 0)) {v} Y - part g h 0 {v}ᶜ / part g h 0 univ * sym (hankel (part g h 0)) ∅ Y) / part g h 0 univ * rate 0 * (0 * rate 0) ^ (#{v} - 1) = (if #{v} = 1 then 1 else 0) * …
    rw [hankel_single, hankel_empty, (invar_part g h 0).compl.single v, e]
    --> ⊢ (der 1 (part g h 0) Yᶜ / ↑(Fintype.card V) - part g h 0 {0}ᶜ / part g h 0 univ * part g h 0 Yᶜ) / part g h 0 univ * rate 0 * (0 * rate 0) ^ (1 - 1) = (if 1 = 1 then 1 else 0) * …
    simp; /-> ⊢ … = … / ↑(Fintype.card V) -/ field_simp
  --> e : 1 < #X
  · simp [e.ne', Nat.sub_ne_zero_of_lt e]

lemma Invar.dot_ones {f : Finset V → ℂ} (h : Invar f) : f ⬝ᵥ ones = Fintype.card V * f {0} := by
  simp only [dotProduct, ones, mul_boole, h.sum_one]

lemma dual_ones : dual g h ⬝ᵥ ones = slope (part g h 0) {0} * rate 0 := by
  rw [Invar.dot_ones fun t X => by simp only [dual, invar_slope g h t], dual]; /-> ⊢ ↑(Fintype.card V) * (slope (part g h 0) {0} * rate 0 / ↑(Fintype.card V)) = slope (part g h 0) {0} * rate 0 -/ field_simp

lemma reduced_ones : (reduced g h z *ᵥ ones) X =
    (der 1 (part g h z) Xᶜ - out g h X z / out g h ∅ z * der 1 (part g h z) univ) / out g h ∅ z * rate z * (z * rate z) ^ (#X - 1) := by
  have i := invar_part g h z
  --> i : Invar (part g h z)
  refine (Invar.dot_ones fun t Y => by simp only [reduced, of_apply, i.row _ t]).trans ?_
  --> ⊢ ↑(Fintype.card V) * reduced g h z X {0} = …
  simp only [reduced, of_apply, i.symm _ {0}, hankel_single, compl_empty]
  --> ⊢ ↑(Fintype.card V) * ((der 1 (part g h z) Xᶜ / ↑(Fintype.card V) - out g h X z / out g h ∅ z * (der 1 (part g h z) univ / ↑(Fintype.card V))) / out g h ∅ z * rate z * (z * rate z) ^ (#X - 1)) = …
  rw [mul_comm, ← eq_div_iff (Nat.cast_ne_zero.2 Fintype.card_ne_zero)]
  --> ⊢ … * (z * rate z) ^ (#X - 1) = … / ↑(Fintype.card V)
  ring1

lemma deriv_reduced : let F := part g h 0; let y := F {0}ᶜ / F univ; let y' := slope F {0}
    Der (fun z => dual g h ⬝ᵥ reduced g h z *ᵥ ones) (rate 0 ^ 2 * y' * (-2 * y' - 2 * rate 0 * Fintype.card V * y ^ 2 * y' -
      4 * radius * ((der 1 (der 1 F) {0}ᶜ - y' * der 1 F univ - y' * der 1 F univ - y * der 1 (der 1 F) univ) / F univ)) +
      rate 0 ^ 3 / 2 * ∑ r ∈ {0}ᶜ, slope F {r, 0} ^ 2) := by
  have ne : out g h ∅ 0 ≠ 0 := out_zero g h ∅ ▸ part_ne g h _
  have i := invar_part g h 0
  --> i : Invar (part g h 0)
  simp only [dotProduct, reduced_ones]
  refine (Der.sum fun X _ => .smul _ (deriv_weight _ ((((deriv_der g h _).sub (((deriv_out g h X).div
    (deriv_out g h ∅) ne).mul (deriv_der g h _))).div (deriv_out g h ∅) ne).mul deriv_rate))).of_eq ?_
  have e (X) (a b : ℂ) : dual g h X * ((if #X - 1 = 0 then a else 0) + if #X - 1 = 1 then b else 0) =
      (if #X = 1 then dual g h X * a else 0) + if #X = 2 then dual g h X * b else 0 := by
    rcases e : #X with _ | _ | k
    --> e : #X = 0
    --> ⊢ dual g h X * ((if 0 - 1 = 0 then a else 0) + if 0 - 1 = 1 then b else 0) = (if 0 = 1 then dual g h X * a else 0) + if 0 = 2 then dual g h X * b else 0
    · simp [card_eq_zero.1 e, dual, slope, part_ne]
    --> e : #X = 0 + 1
    --> ⊢ dual g h X * ((if 0 + 1 - 1 = 0 then a else 0) + if 0 + 1 - 1 = 1 then b else 0) = (if 0 + 1 = 1 then dual g h X * a else 0) + if 0 + 1 = 2 then dual g h X * b else 0
    all_goals simp
  have e2 (X) : dual g h X * (slope (part g h 0) X * rate 0 * rate 0) = rate 0 ^ 3 / Fintype.card V * slope (part g h 0) X ^ 2 := by rw [dual]; /-> ⊢ slope (part g h 0) X * rate 0 / ↑(Fintype.card V) * … = … -/ ring
  simp only [e, sum_add_distrib, out_zero, compl_empty, ← slope.eq_1, e2]
  rw [Invar.sum_one fun t X => by simp only [dual, invar_slope g h t, vadd_compl, i t, i.der t, i.der.der t],
    Invar.sum_two fun t X => by simp only [invar_slope g h t], ← mul_sum]
  have := part_ne g h univ
  --> this : part g h 0 univ ≠ 0  ⊢ (long)
  refine congrArg₂ _ ?_ (by field_simp)
  simp only [dual, slope, i.der_univ, i.der.der_univ]
  field_simp
  ring

def proj (z : ℂ) : Matrix (Finset V) (Finset V) ℂ := 1 - vecMulVec (vac (slabs g h) ∅ z) (Pi.single ∅ 1)

lemma proj_mulVec (e : Finset V → ℂ) : proj g h z *ᵥ e = e - e ∅ • vac (slabs g h) ∅ z := by simp [proj, sub_mulVec, vecMulVec_mulVec]

lemma proj_trans (hz : z ∈ disc) (e : Finset V → ℂ) : proj g h z *ᵥ trans g h z *ᵥ proj g h z *ᵥ e = proj g h z *ᵥ trans g h z *ᵥ e := by
  simp only [proj_mulVec g h e, mulVec_sub, mulVec_smul, (chain g h).eigen hz, proj_mulVec g h (vac _ _ _), (chain g h).vac_one hz]; /-> ⊢ proj g h z *ᵥ trans g h z *ᵥ e - e ∅ • top (trans g h) (slabs g h) ∅ z • (vac (slabs g h) ∅ z - 1 • vac (slabs g h) ∅ z) = proj g h z *ᵥ trans g h z *ᵥ e -/ simp

lemma reduced_mulVec (hz : z ∈ disc) (e : Finset V → ℂ) :
    (z * out g h ∅ z) • reduced g h z *ᵥ e = prodDiag (fun _ => z * rate z) *ᵥ proj g h z *ᵥ sym (hankel (part g h z)) *ᵥ e := by
  rw [← smul_mulVec, mulVec_mulVec e, mulVec_mulVec]
  --> ⊢ ((z * out g h ∅ z) • reduced g h z) *ᵥ e = ((prodDiag fun x => z * rate z) * (proj g h z * sym (hankel (part g h z)))) *ᵥ e
  refine congrArg (· *ᵥ e) (Matrix.ext fun X Y => ?_)
  --> X Y : Finset V  ⊢ ((z * out g h ∅ z) • reduced g h z) X Y = … X Y
  have ne : out g h ∅ z ≠ 0 := (chain g h).top_ne hz
  rw [prodDiag, diagonal_mul]
  --> ⊢ ((z * out g h ∅ z) • reduced g h z) X Y = (∏ v ∈ X, z * rate z) * (proj g h z * sym (hankel (part g h z))) X Y
  refine .trans ?_ (congrArg _ (congrFun (proj_mulVec g h _) X)).symm
  --> ⊢ … = (∏ v ∈ X, z * rate z) * ((fun j => sym (hankel (part g h z)) j Y) - sym (hankel (part g h z)) ∅ Y • vac (slabs g h) ∅ z) X
  rcases e : #X with _ | k
  --> e : #X = 0
  · simp [reduced, vac_eq g h _ hz, card_eq_zero.1 e, ne]
  --> k : ℕ;  e : #X = k + 1
  · simp [reduced, vac_eq g h _ hz, e, pow_succ]; /-> ⊢ z * out g h ∅ z * ((sym (hankel (part g h z)) X Y - out g h X z / out g h ∅ z * sym (hankel (part g h z)) ∅ Y) / out g h ∅ z * rate z * (z * rate z) ^ k) = (z * rate z) ^ k * (z * rate z) * (sym (hankel (part g h z)) X Y - sym (hankel (part g h z)) ∅ Y * (out g h X z / out g h ∅ z)) -/ field_simp

theorem reduced_gap (z) (hz : z ∈ disc) (z0 : z ≠ 0) (w : ℂ) (hw : ‖w‖ < 1) (v) (e : w • reduced g h z *ᵥ v = v) : v = 0 := by
  obtain rfl | w0 := eq_or_ne w 0
  --> hw : ‖0‖ < 1;  e : 0 • reduced g h z *ᵥ v = v
  · simpa using e.symm
  --> w0 : w ≠ 0
  rw [← div_mul_cancel₀ w (show z * out g h ∅ z ≠ 0 from mul_ne_zero z0 ((chain g h).top_ne hz)), ← smul_smul, reduced_mulVec g h hz] at e
  --> e : (w / (z * out g h ∅ z)) • (prodDiag fun x => z * rate z) *ᵥ proj g h z *ᵥ sym (hankel (part g h z)) *ᵥ v = v
  have k (n : ℕ) : (w / (z * out g h ∅ z)) ^ n • proj g h z *ᵥ slabs g h n z *ᵥ v = proj g h z *ᵥ sym (hankel (part g h z)) *ᵥ v := by
    induction n with
    --> ⊢ (w / (z * out g h ∅ z)) ^ 0 • proj g h z *ᵥ slabs g h 0 z *ᵥ v = proj g h z *ᵥ sym (hankel (part g h z)) *ᵥ v
    | zero => rw [pow_zero, one_smul]; /-> ⊢ proj g h z *ᵥ slabs g h 0 z *ᵥ v = proj g h z *ᵥ sym (hankel (part g h z)) *ᵥ v -/ rfl
    | succ n ih =>
      --> ih : (w / (z * out g h ∅ z)) ^ n • proj g h z *ᵥ slabs g h n z *ᵥ v = proj g h z *ᵥ sym (hankel (part g h z)) *ᵥ v
      --> ⊢ (w / (z * out g h ∅ z)) ^ (n + 1) • proj g h z *ᵥ slabs g h (n + 1) z *ᵥ v = …
      conv_rhs => rw [← e, ← ih]
      --> ⊢ … = proj g h z *ᵥ sym (hankel (part g h z)) *ᵥ (w / (z * out g h ∅ z)) • (prodDiag fun x => z * rate z) *ᵥ (w / (z * out g h ∅ z)) ^ n • proj g h z *ᵥ slabs g h n z *ᵥ v
      rw [(chain g h).succ, ← mulVec_mulVec, ← proj_trans g h hz]
      --> ⊢ (w / (z * out g h ∅ z)) ^ (n + 1) • proj g h z *ᵥ trans g h z *ᵥ proj g h z *ᵥ slabs g h n z *ᵥ v = …
      simp only [trans, ← mulVec_mulVec, mulVec_smul, smul_smul, pow_succ']
  rw [← e, show proj g h z *ᵥ _ = 0 from funext fun X => tendsto_const_nhds_iff (l := atTop (α := ℕ)).1 ?_, mulVec_zero, smul_zero]
  --> X : Finset V  ⊢ Tendsto (fun x => (proj g h z *ᵥ sym (hankel (part g h z)) *ᵥ v) X) atTop (𝓝 (0 X))
  convert tendsto_finsetSum univ fun Y _ => ((chain g h).gap hz z0 w0 hw X Y).mul_const (v Y) using 2 with n
  --> n : ℕ
  --> ⊢ … = ∑ c, (w / (z * top (trans g h) (slabs g h) ∅ z)) ^ n * (slabs g h n z X c - vac (slabs g h) ∅ z X * slabs g h n z ∅ c) * v c
  · rw [← k n, proj_mulVec]
    --> ⊢ ((w / (z * out g h ∅ z)) ^ n • (slabs g h n z *ᵥ v - (slabs g h n z *ᵥ v) ∅ • vac (slabs g h) ∅ z)) X = …
    simp only [mul_assoc, ← mul_sum, sub_mul, sum_sub_distrib]
    --> ⊢ … = … * (∑ x, slabs g h n z X x * v x - vac (slabs g h) ∅ z X * ∑ i, slabs g h n z ∅ i * v i)
    rw [mul_comm (vac ..)]; /-> ⊢ … = … * (∑ x, slabs g h n z X x * v x - (∑ i, slabs g h n z ∅ i * v i) * vac (slabs g h) ∅ z X) -/ rfl
  --> ⊢ 0 X = ∑ c, 0 * v c
  · simp

end
end Disc

end

section -- Disc.Eval


namespace Disc
open MD

theorem root {V : Type*} [DecidableEq V] [AddCommGroup V] [Fintype V] (g h : V)
    (inj : ∀ p : ℤ × ℤ, p.1.natAbs ≤ 16 → p.2.natAbs ≤ 16 → triMap g h p = 0 → p = 0) {σ : V → ℝ} (hσ : ∀ v, |σ v| ≤ 1) (h0 : σ ≠ 1 → σ 0 = 0) :
    In (σ = 1) (jet g h σ .univ 0) ⟨257433, 258018, 44339, 1, 46254, 23546, 12965, 50606, 56365⟩ := by
  refine Eq.subst (by decide +kernel) (jet_root (B := ⟨273252, 274716, 50873, 1, 55157, 32456, 17428, 126691, 95685⟩) (fun p hp q hq e => ?_) hσ h0 (by decide +kernel))
  --> p : ℤ × ℤ;  hp : p ∈ {p | Room 0 p};  q : ℤ × ℤ;  hq : q ∈ {p | Room 0 p}
  --> e : triMap g h p = triMap g h q  ⊢ p = q
  have k {a b : ℤ} (_ : -8 ≤ a) (_ : a ≤ 8) (_ : -8 ≤ b) (_ : b ≤ 8) : (a - b).natAbs ≤ 16 := by omega
  exact sub_eq_zero.1 (inj (p - q) (k hp.1 hp.2.1 hq.1 hq.2.1) (k hp.2.2.1 hp.2.2.2 hq.2.2.1 hq.2.2.2)
    ((add_eq_right (b := triMap g h q)).1 (by rwa [← triMap_add, sub_add_cancel])))

end Disc

end

section -- Disc.Main



/-! Among the translation invariant states, the second largest eigenvalue is at most 0.1895 times the largest. -/

namespace Disc
open Finset Matrix MD Gap Filter Topology

variable {V : Type*} [DecidableEq V] [AddCommGroup V] [Fintype V] (g h : V)

lemma invar_flat : Invar (flat g h) := invar_Z g h _ id

lemma jet0_eq : jet0 g h univ 0 = flat g h {0}ᶜ / flat g h univ := by simp [jet0, cut, compl_singleton]

lemma jet1_eq : jet1 g h 1 univ 0 = slope (flat g h) {0} := by simp [jet1, jet0_eq, cut, slope, compl_singleton]

lemma jet2_eq (σ : V → ℝ) : let q := 2 * jet0 g h univ 0 * jet1 g h 1 univ 0
    jet2 g h σ univ 0 = ∑ r ∈ {0}ᶜ, σ r * (slope (flat g h) {r, 0} - q) - σ 0 * q := by
  have i := invar_flat g h
  --> i : Invar (flat g h)
  have a (F) : cut 0 (der σ F) univ = ∑ r ∈ {0}ᶜ, σ r * F {r, 0}ᶜ := by simp only [cut, der, compl_insert, compl_singleton, mem_univ, if_true]
  have b {F} (i : Invar F) : der σ F univ = (σ 0 + ∑ r ∈ {0}ᶜ, σ r) * F {0}ᶜ := by simp only [der, i.erase, ← sum_mul, Fintype.sum_eq_add_sum_compl 0 σ]
  rw [jet2, jet1.eq_1 g h σ, a, a, b i, b i.der, jet0_eq, jet1_eq]
  simp only [slope, mul_sub (σ _), ← mul_div_assoc (σ _), ← mul_assoc (σ _), sum_sub_distrib, ← sum_mul, ← sum_div]
  ring

omit [AddCommGroup V] [Fintype V] in
lemma der_ofReal (F : Finset V → ℝ) : der 1 (fun X => (F X : ℂ)) = fun X => ↑(der 1 F X) := by ext; /-> x✝ : Finset V  ⊢ der 1 (fun X => ↑(F X)) x✝ = ↑(der 1 F x✝) -/ simp [der]

lemma blaschke_mono {x a x' a' b : ℝ} (x1 : x ≤ 1) (hx : x' ≤ x) (ha : a ≤ a')
    (e : 0 ≤ 1 + b * a' ∧ 0 ≤ b ∧ b ≤ 1 ∧ b * (1 - a' * x') ≤ x' - a' := by and_intros <;> norm_num1) : b * (1 - a * x) ≤ x - a := by
  obtain ⟨a0, b0, b1, e⟩ := e
  --> a0 : 0 ≤ 1 + b * a';  b0 : 0 ≤ b;  b1 : b ≤ 1;  e : b * (1 - a' * x') ≤ x' - a'
  have : 0 ≤ 1 - b * x := by linear_combination b * x1 + b1
  linear_combination (1 + b * a') * hx + (1 - b * x) * ha + e

lemma solve {ξ a γ z : ℝ} (hz : z = 0.6181 ^ 2) (ha : a ≤ -0.2216 ∧ -a ≤ 0.2313) (hγ : γ ≤ 0.1952) (h0 : |ξ| ≤ 1) (h1 : |z⁻¹ * (ξ * (ξ - a))| ≤ |1 - a * ξ|)
    (h2 : |z⁻¹ * (ξ * (z⁻¹ * (ξ * (ξ - a)) - γ * (1 - a * ξ)))| ≤ |1 - a * ξ - γ * (z⁻¹ * (ξ * (ξ - a)))|) : -ξ ≤ 0.6172 ∧ ξ ≤ 0.496 := by
  have x1 := abs_le.1 h0
  --> x1 : -1 ≤ ξ ∧ ξ ≤ 1
  have p : 0 < 1 - a * ξ := by nlinarith only [ha, x1]
  obtain ⟨k, e⟩ : ∃ k, z⁻¹ * (ξ * (ξ - a)) = k * (1 - a * ξ) := ⟨_, (div_mul_cancel₀ _ p.ne').symm⟩
  rw [e] at h1 h2
  --> h2 : |z⁻¹ * (ξ * (k * (1 - a * ξ) - γ * (1 - a * ξ)))| ≤ |1 - a * ξ - γ * (k * (1 - a * ξ))|
  --> h1 : |k * (1 - a * ξ)| ≤ |1 - a * ξ|
  have k1 : k ≤ 1 := (mul_le_iff_le_one_left p).1 ((le_of_abs_le h1).trans_eq (abs_of_pos p))
  have q : 0 ≤ k → 0 < (1 - γ * k) * (1 - a * ξ) := fun k0 => mul_pos (by linarith only [k1, mul_le_mul_of_nonneg_right hγ k0]) p
  rw [← mul_assoc γ, ← one_sub_mul] at h2
  --> h2 : |z⁻¹ * (ξ * (k * (1 - a * ξ) - γ * (1 - a * ξ)))| ≤ |(1 - γ * k) * (1 - a * ξ)|
  subst hz
  --> h2 : |(0.6181 ^ 2)⁻¹ * (ξ * (k * (1 - a * ξ) - γ * (1 - a * ξ)))| ≤ |(1 - γ * k) * (1 - a * ξ)|
  --> e : (0.6181 ^ 2)⁻¹ * (ξ * (ξ - a)) = k * (1 - a * ξ)
  constructor <;> refine le_of_not_ge fun l => ?_
  --> l : 0.6172 ≤ -ξ  ⊢ False
  all_goals have x0 := le_trans (a := 0) (by norm_num1) l
  --> x0 : 0 ≤ -ξ
  on_goal 1 =>
    have k0 := mul_le_mul l (blaschke_mono (b := 0.4501) (neg_le.1 x1.1) l ha.2) (by linarith only [p]) x0
    --> k0 : 0.6172 * (0.4501 * (1 - -a * -ξ)) ≤ -ξ * (-ξ - -a)
    have k0 : 0.7271 ≤ k := le_of_mul_le_mul_right (by linarith only [k0, e, p]) p
    have k2 := blaschke_mono (b := 0.6198) k1 k0 hγ
  on_goal 2 =>
    --> l : 0.496 ≤ ξ;  x0 : 0 ≤ ξ
    have k0 := mul_le_mul l (blaschke_mono (b := 0.6465) x1.2 l ha.1) (by positivity) x0
    --> k0 : 0.496 * (0.6465 * (1 - a * ξ)) ≤ ξ * (ξ - a)
    have k0 : 0.8393 ≤ k := le_of_mul_le_mul_right (by linarith only [k0, e, p]) p
    have k2 := blaschke_mono (b := 0.77026) k1 k0 hγ
  --> k2 : 0.6198 * (1 - γ * k) ≤ k - γ
  all_goals
    replace q := q (le_trans (by norm_num1) k0)
    rw [abs_of_pos q, abs_le] at h2
    linarith only [h2, q, mul_le_mul l (mul_le_mul_of_nonneg_right k2 p.le) (by linarith only [q]) x0]

variable (inj : ∀ p : ℤ × ℤ, p.1.natAbs ≤ 16 → p.2.natAbs ≤ 16 → triMap g h p = 0 → p = 0)
include inj

omit inj in
lemma ranges {y d E Q : ℝ} (Q0 : 0 ≤ Q) (Q1 : Q ≤ 0.056365 ^ 2) (y0 : 0.257433 ≤ y) (y1 : y ≤ 0.258018) (d0 : 0.044338 ≤ d) (d1 : d ≤ 0.046254)
    (e : |E| ≤ 0.023546) :
    let r := 4 * radius ^ 2
    let τ := r ^ 3 / 2 * Q - 2 * r ^ 2 * (d ^ 2 * (1 - r * y ^ 2)) + 2 * r ^ 2 * (d * E * (2 * radius - r * y))
    ∃ γ, |-(r * d)| < 1 ∧ |γ| < 1 ∧ (-(r * d) ≤ -0.2216 ∧ - -(r * d) ≤ 0.2313) ∧ γ ≤ 0.1952 ∧ γ * (1 - (r * d) ^ 2) = τ := by
  have yp : 0 ≤ y := le_trans (by norm_num1) y0
  have dp : 0 ≤ d := le_trans (by norm_num1) d0
  have d2 := pow_le_pow_left₀ dp d1 2
  --> d2 : d ^ 2 ≤ 46254e-6 ^ 2
  unfold radius
  --> ⊢ let r := 4 * ((0.6181 + 1 / 0.6181) / 2) ^ 2; let τ := … + 2 * r ^ 2 * (d * E * (2 * ((0.6181 + 1 / 0.6181) / 2) - r * y)); …
  intro r τ
  --> r τ : ℝ
  --> ⊢ ∃ γ, |(-(r * d))| < 1 ∧ |γ| < 1 ∧ (-(r * d) ≤ -0.2216 ∧ - -(r * d) ≤ 0.2313) ∧ γ ≤ 0.1952 ∧ γ * (1 - (r * d) ^ 2) = τ
  have a : |2 * radius - r * y| ≤ 0.949 := by unfold radius; /-> ⊢ |2 * ((0.6181 + 1 / 0.6181) / 2) - r * y| ≤ 0.949 -/ exact abs_le.2 ⟨by linear_combination r * y1, by linear_combination r * y0⟩
  have b := mul_le_mul (mul_le_mul ((abs_of_nonneg dp).trans_le d1) e (abs_nonneg _) (by norm_num1)) a (abs_nonneg _) (by norm_num1)
  --> b : |d| * |E| * |2 * radius - r * y| ≤ 46254e-6 * 23546e-6 * 0.949
  rw [← abs_mul, ← abs_mul, abs_le, radius] at b
  --> b : -(46254e-6 * 23546e-6 * 0.949) ≤ d * E * (2 * ((0.6181 + 1 / 0.6181) / 2) - r * y) ∧ d * E * (2 * ((0.6181 + 1 / 0.6181) / 2) - r * y) ≤ 46254e-6 * 23546e-6 * 0.949
  have c := mul_le_mul (pow_le_pow_left₀ (by norm_num1) d0 2)
    (show 0.6671 ≤ 1 - r * y ^ 2 by linear_combination r * pow_le_pow_left₀ yp y1 2) (by norm_num1) (sq_nonneg _)
  --> c : 44338e-6 ^ 2 * 0.6671 ≤ d ^ 2 * (1 - r * y ^ 2)
  have p : 0 < 1 - (r * d) ^ 2 := by linear_combination r ^ 2 * d2
  have t : τ / _ ≤ 0.1952 := (div_le_iff₀ p).2 (by linear_combination r ^ 3 / 2 * Q1 + 2 * r ^ 2 * (c + b.2) + 0.1952 * r ^ 2 * d2)
  --> t : τ / (1 - (r * d) ^ 2) ≤ 0.1952
  have a : -(r * d) ≤ -0.2216 := by linear_combination r * d0
  refine ⟨_, abs_lt.2 ⟨by linear_combination r * d1, a.trans_lt (by norm_num1)⟩,
    abs_lt.2 ⟨(lt_div_iff₀ p).2 ?_, t.trans_lt (by norm_num1)⟩, ⟨a, by linear_combination r * d1⟩, t, div_mul_cancel₀ _ p.ne'⟩
  --> ⊢ -1 * (1 - (r * d) ^ 2) < τ
  linear_combination r ^ 3 * (Q0 / 2 + 2 * sq_nonneg (d * y)) + r ^ 2 * (3 * d2 + 2 * b.1)

lemma parameters : ∃ a γ : ℝ, |a| < 1 ∧ |γ| < 1 ∧ (a ≤ -0.2216 ∧ -a ≤ 0.2313) ∧ γ ≤ 0.1952 ∧ dual g h ⬝ᵥ ones = a ∧
    Der (fun z => dual g h ⬝ᵥ reduced g h z *ᵥ ones) (γ * (1 - a ^ 2)) := by
  have J := jet2_eq g h
  --> J : ∀ (σ : V → ℝ), have q := 2 * jet0 g h univ 0 * jet1 g h 1 univ 0; jet2 g h σ univ 0 = ∑ r ∈ {0}ᶜ, σ r * (slope (flat g h) {r, 0} - q) - σ 0 * q
  have ⟨y0, y1, d0, d1, e, _, _⟩ := root g h inj (σ := 1) (fun _ => abs_one.le) (absurd rfl)
  --> y0 : ↑{ lo := 257433, hi := 258018, dl := 44339, dn := 1, dh := 46254, ep := 23546, en := 12965, b := 50606, a := 56365 }.lo ≤ 1000000 * (jet g h 1 univ 0).1
  --> y1 : Up (jet g h 1 univ 0).1 { lo := 257433, hi := 258018, dl := 44339, dn := 1, dh := 46254, ep := 23546, en := 12965, b := 50606, a := 56365 }.hi
  --> d0 : 1000000 * (jet g h 1 univ 0).2.1 + ↑{ lo := 257433, hi := 258018, dl := 44339, dn := 1, dh := 46254, ep := 23546, en := 12965, b := 50606, a := 56365 }.dl ≤ ↑{ lo := 257433, hi := 258018, dl := 44339, dn := 1, dh := 46254, ep := 23546, en := 12965, b := 50606, a := 56365 }.dn
  --> d1 : Up (-(jet g h 1 univ 0).2.1) { lo := 257433, hi := 258018, dl := 44339, dn := 1, dh := 46254, ep := 23546, en := 12965, b := 50606, a := 56365 }.dh
  --> e : 1 = 1 → (jet g h 1 univ 0).2.2.1 = (jet g h 1 univ 0).2.1 ∧ Up (jet g h 1 univ 0).2.2.2 { lo := 257433, hi := 258018, dl := 44339, dn := 1, dh := 46254, ep := 23546, en := 12965, b := 50606, a := 56365 }.ep ∧ Up (-(jet g h 1 univ 0).2.2.2) { lo := 257433, hi := 258018, dl := 44339, dn := 1, dh := 46254, ep := 23546, en := 12965, b := 50606, a := 56365 }.en
  --> b✝ : ¬1 = 1 → Up |(jet g h 1 univ 0).2.2.1| { lo := 257433, hi := 258018, dl := 44339, dn := 1, dh := 46254, ep := 23546, en := 12965, b := 50606, a := 56365 }.b
  --> a✝ : ¬1 = 1 → Up |(jet g h 1 univ 0).2.2.2| { lo := 257433, hi := 258018, dl := 44339, dn := 1, dh := 46254, ep := 23546, en := 12965, b := 50606, a := 56365 }.a
  obtain ⟨-, e1, e0⟩ := e rfl
  --> e1 : Up (jet g h 1 univ 0).2.2.2 { lo := 257433, hi := 258018, dl := 44339, dn := 1, dh := 46254, ep := 23546, en := 12965, b := 50606, a := 56365 }.ep
  --> e0 : Up (-(jet g h 1 univ 0).2.2.2) { lo := 257433, hi := 258018, dl := 44339, dn := 1, dh := 46254, ep := 23546, en := 12965, b := 50606, a := 56365 }.en
  simp only [Up, jet, Nat.cast_ofNat, Nat.cast_one] at y0 y1 d0 d1 e0 e1 J
  --> J : ∀ (σ : V → ℝ), jet2 g h σ univ 0 = ∑ r ∈ {0}ᶜ, σ r * (slope (flat g h) {r, 0} - …) - σ 0 * (2 * jet0 g h univ 0 * jet1 g h 1 univ 0)
  --> y0 : 257433 ≤ 1000000 * jet0 g h univ 0;  y1 : 1000000 * jet0 g h univ 0 ≤ 258018
  --> d1 : 1000000 * -jet1 g h 1 univ 0 ≤ 46254;  e1 : 1000000 * jet2 g h 1 univ 0 ≤ 23546
  --> e0 : 1000000 * -jet2 g h 1 univ 0 ≤ 12965;  d0 : 1000000 * jet1 g h 1 univ 0 + 44339 ≤ 1
  set y := jet0 g h univ 0 with hy
  obtain ⟨d, hd⟩ := neg_surjective (jet1 g h 1 univ 0)
  --> d : ℝ;  hd : -d = jet1 g h 1 univ 0
  rw [← hd] at J d0 d1
  --> d1 : 1000000 * - -d ≤ 46254;  d0 : 1000000 * -d + 44339 ≤ 1
  --> J : ∀ (σ : V → ℝ), jet2 g h σ univ 0 = ∑ r ∈ {0}ᶜ, σ r * (slope (flat g h) {r, 0} - 2 * y * -d) - σ 0 * (2 * y * -d)
  let q (r) := slope (flat g h) {r, 0} - 2 * y * -d
  have Q1 : ∑ r ∈ {0}ᶜ, |q r| ^ 2 ≤ 0.056365 ^ 2 := by
    refine (sum_sq_le_sq_sum_of_nonneg fun _ _ => abs_nonneg _).trans (pow_le_pow_left₀ (sum_nonneg' fun _ => abs_nonneg _) ?_ 2)
    --> ⊢ ∑ i ∈ {0}ᶜ, |q i| ≤ 56365e-6
    have := ((root g h inj (σ := fun r => if r = 0 then 0 else if 0 ≤ q r then 1 else -1) (fun _ => by split_ifs <;> simp)
      (fun _ => if_pos rfl)).a fun e => zero_ne_one ((if_pos rfl).symm.trans (congrFun e 0))).mono (le_abs_self _)
    --> this : Up (jet g h (fun r => if r = 0 then 0 else if 0 ≤ q r then 1 else -1) univ 0).2.2.2 { lo := 257433, hi := 258018, dl := 44339, dn := 1, dh := 46254, ep := 23546, en := 12965, b := 50606, a := 56365 }.a
    rw [jet, J, sum_congr rfl (g := (|q ·|)) fun r hr => by change _ * q r = _; clear_value q; rw [if_neg (by simpa using hr)]; clear * -; grind] at this
    --> this : Up (jet0 g h univ 0, jet1 g h 1 univ 0, jet1 g h … univ 0, ∑ x ∈ {0}ᶜ, |q x| - (if 0 = 0 then 0 else if 0 ≤ q 0 then 1 else -1) * (2 * y * -d)).2.2.2 …
    simp [Up] at this
    --> this : 1000000 * ∑ x ∈ {0}ᶜ, |q x| ≤ 56365
    linarith only [this]
  have Q0 : 0 ≤ ∑ r ∈ {0}ᶜ, |q r| ^ 2 := by positivity
  set E := jet2 g h 1 univ 0 with hE
  have S : ∑ r ∈ {0}ᶜ, slope (flat g h) {r, 0} ^ 2 = ∑ r ∈ {0}ᶜ, |q r| ^ 2 - 4 * y * d * E + 4 * (Fintype.card V + 1) * y ^ 2 * d ^ 2 := by
    simp only [hE, J, sq_abs, q, sub_sq, Pi.one_apply, sum_add_distrib, sum_sub_distrib, ← sum_mul, ← mul_sum, sum_const, nsmul_eq_mul,
      ← card_compl_add_card {(0 : V)}, card_singleton, Nat.cast_succ]
    --> ⊢ … = ∑ x ∈ {0}ᶜ, slope (flat g h) {x, 0} ^ 2 - (2 * ∑ i ∈ {0}ᶜ, slope (flat g h) {i, 0}) * (2 * y * -d) + ↑(#{0}ᶜ) * (2 * y * -d) ^ 2 - 4 * y * d * (1 * (∑ i ∈ {0}ᶜ, slope (flat g h) {i, 0} - ↑(#{0}ᶜ) * 2 * y * -d) - 1 * (2 * y * -d)) + 4 * (↑(#{0}ᶜ) + 1 + 1) * y ^ 2 * d ^ 2
    ring
  generalize ∑ r ∈ {0}ᶜ, |q r| ^ 2 = Q at S Q0 Q1
  --> Q : ℝ
  --> S : ∑ r ∈ {0}ᶜ, slope (flat g h) {r, 0} ^ 2 = Q - 4 * y * d * E + 4 * (↑(Fintype.card V) + 1) * y ^ 2 * d ^ 2
  --> Q0 : 0 ≤ Q;  Q1 : Q ≤ 56365e-6 ^ 2
  obtain ⟨γ, a0, t0, a1, t1, t⟩ := @ranges y d E Q Q0 Q1 (by linarith only [y0]) (by linarith only [y1]) (by linarith only [d0]) (by linarith only [d1])
    (abs_le.2 ⟨by linarith only [e0], by linarith only [e1]⟩)
  --> γ : ℝ;  a0 : |(-(4 * radius ^ 2 * d))| < 1;  t0 : |γ| < 1
  --> a1 : -(4 * radius ^ 2 * d) ≤ -0.2216 ∧ - -(4 * radius ^ 2 * d) ≤ 0.2313;  t1 : γ ≤ 0.1952
  --> t : γ * (1 - (4 * radius ^ 2 * d) ^ 2) = (4 * radius ^ 2) ^ 3 / 2 * Q - 2 * (4 * radius ^ 2) ^ 2 * (d ^ 2 * (1 - 4 * radius ^ 2 * y ^ 2)) + 2 * (4 * radius ^ 2) ^ 2 * (d * E * (2 * radius - 4 * radius ^ 2 * y))
  have cast : part g h 0 = fun X => ↑(flat g h X) := funext (part_zero g h)
  have sl (X) : slope (part g h 0) X = slope (flat g h) X := by simp [slope, cast, der_ofReal]
  refine ⟨_, _, a0, t0, a1, t1, by simp [dual_ones, sl, ← jet1_eq, ← hd, rate, mul_comm], (deriv_reduced g h).of_eq ?_⟩
  simp only [sl]
  simp only [cast, der_ofReal, show rate 0 = (4 * radius ^ 2 : ℝ) by simp [rate]]
  norm_cast
  rw [jet2, cut, if_pos (mem_univ _), ← compl_singleton] at hE
  --> hE : E = (der 1 (der 1 (flat g h)) {0}ᶜ - jet1 g h 1 univ 0 * der 1 (flat g h) univ - jet1 g h 1 univ 0 * der 1 (flat g h) univ - jet0 g h univ 0 * der 1 (der 1 (flat g h)) univ) / flat g h univ
  --> ⊢ (long)
  rw [neg_sq, t, S, ← jet0_eq, ← jet1_eq, ← hE, ← hd, ← hy]
  --> ⊢ (4 * radius ^ 2) ^ 2 * -d * (↑(Int.negSucc 1) * -d - 2 * (4 * radius ^ 2) * ↑(Fintype.card V) * y ^ 2 * -d - 4 * radius * E) + (4 * radius ^ 2) ^ 3 / 2 * (Q - 4 * y * d * E + 4 * (↑(Fintype.card V) + 1) * y ^ 2 * d ^ 2) = (4 * radius ^ 2) ^ 3 / 2 * Q - 2 * (4 * radius ^ 2) ^ 2 * (d ^ 2 * (1 - 4 * radius ^ 2 * y ^ 2)) + 2 * (4 * radius ^ 2) ^ 2 * (d * E * (2 * radius - 4 * radius ^ 2 * y))
  push_cast
  --> ⊢ (4 * radius ^ 2) ^ 2 * -d * (-2 * -d - … - 4 * radius * E) + … = …
  ring

theorem gap : ∃ Λ : ℝ, 0 < Λ ∧ Tendsto (fun n => (layerM (fun _ => 1) (triAdj g h) ^ (n + 1)) ∅ ∅ / (layerM (fun _ => 1) (triAdj g h) ^ n) ∅ ∅) atTop (𝓝 Λ) ∧
    ∀ (μ : ℝ) (e ψ), layerM (fun _ => 1) (triAdj g h) *ᵥ e = μ • e → Invar ψ → ψ ⬝ᵥ e ≠ 0 → μ = Λ ∨ -0.2358 * Λ ≤ μ ∧ μ ≤ 0.1895 * Λ := by
  obtain ⟨z, ez⟩ : ∃ z : ℝ, z = 0.6181 ^ 2 := ⟨_, rfl⟩
  have hz : (z : ℂ) ∈ disc := by norm_num [ez]
  have z0 : (z : ℂ) ≠ 0 := by norm_num [ez]
  have m1 : mono z = 1 := by norm_num [ez, mono, radius]
  have s1 : (fun _ : V => z * rate z) = 1 := by ext; /-> ⊢ ↑z * rate ↑z = 1 x✝ -/ norm_num [ez, rate, radius]
  --> s1 : (fun x => ↑z * rate ↑z) = 1
  set T := layerM (fun _ => 1) (triAdj g h)
  --> ⊢ ∃ Λ, 0 < Λ ∧ Tendsto (fun n => (T ^ (n + 1)) ∅ ∅ / (T ^ n) ∅ ∅) atTop (𝓝 Λ) ∧ ∀ (μ : ℝ) (e ψ : Finset V → ℝ), T *ᵥ e = μ • e → …
  have eT : hankel (part g h z) = T.map Complex.ofRealHom := by
    ext X Y; simp only [T, hankel, layerM, map_apply, of_apply, part, m1, apply_ite Complex.ofRealHom, map_Z _ (triAdj_symm g h)]; /-> X Y : Finset V  ⊢ (if Disjoint X Y then Z (fun x => 1) (fun u v => ↑(triAdj g h u v)) (X ∪ Y)ᶜ else 0) = if Disjoint X Y then Z (fun v => Complex.ofRealHom 1) (fun u v => Complex.ofRealHom (triAdj g h u v)) (X ∪ Y)ᶜ else Complex.ofRealHom 0 -/ rfl
  have eG (n) : slabs g h n z = sym ((T ^ (n + 1)).map Complex.ofRealHom) := congrArg sym <| by
    --> n : ℕ
    --> ⊢ stackM (fun x x_1 => mono ↑z) (fun x u v => ↑(triAdj g h u v)) (fun x x_1 => ↑z * rate ↑z) n = (T ^ (n + 1)).map ⇑Complex.ofRealHom
    rw [Matrix.map_pow, ← eT]
    --> ⊢ … = hankel (part g h ↑z) ^ (n + 1)
    induction n with
    --> ⊢ stackM (fun x x_1 => mono ↑z) (fun x u v => ↑(triAdj g h u v)) (fun x x_1 => ↑z * rate ↑z) 0 = hankel (part g h ↑z) ^ (0 + 1)
    | zero => exact (pow_one _).symm
    --> ih : stackM (fun x x_1 => mono ↑z) (fun x u v => ↑(triAdj g h u v)) (fun x x_1 => ↑z * rate ↑z) n = hankel (part g h ↑z) ^ (n + 1)
    --> ⊢ stackM (fun x x_1 => mono ↑z) (fun x u v => ↑(triAdj g h u v)) (fun x x_1 => ↑z * rate ↑z) (n + 1) = hankel (part g h ↑z) ^ (n + 1 + 1)
    | succ n ih => rw [stackM, ih, s1, prodDiag_one, mul_one, pow_succ' _ (n + 1)]; /-> ⊢ (layerM (fun x => mono ↑z) fun u v => ↑(triAdj g h u v)) * hankel (part g h ↑z) ^ (n + 1) = hankel (part g h ↑z) * hankel (part g h ↑z) ^ (n + 1) -/ rfl
  have lim : Tendsto _ _ (𝓝 (out g h ∅ z)) := (chain g h).tendsto_mulVec hz ∅
  --> lim : Tendsto (fun n => slabs g h (n + 1) ↑z ∅ ∅ / slabs g h n ↑z ∅ ∅) atTop (𝓝 (out g h ∅ ↑z))
  simp only [eG, sym_empty, map_apply, Complex.ofRealHom_eq_coe, ← Complex.ofReal_div] at lim
  --> lim : Tendsto (fun n => ↑((T ^ (n + 1 + 1)) ∅ ∅ / (T ^ (n + 1)) ∅ ∅)) atTop (𝓝 (out g h ∅ ↑z))
  have nn (n) : 0 ≤ (T ^ n) ∅ ∅ := pow_apply_nonneg (fun _ _ => ite_nonneg (Z_nonneg ⟨triAdj_symm g h, by simp, triAdj_nonneg g h⟩ _) le_rfl) ..
  obtain ⟨Λ, Λ0, eΛ⟩ := (Complex.isometry_ofReal.isClosedEmbedding.isClosedMap _ (isClosed_Ici (a := 0))).mem_of_tendsto lim
    (.of_forall fun n => ⟨_, div_nonneg (nn _) (nn _), rfl⟩)
  --> Λ : ℝ;  Λ0 : Λ ∈ Set.Ici 0;  eΛ : ↑Λ = out g h ∅ ↑z
  have ne : (Λ : ℂ) ≠ 0 := eΛ ▸ (chain g h).top_ne hz
  have Λ0 : 0 < Λ := lt_of_le_of_ne' Λ0 (mod_cast ne)
  refine ⟨Λ, Λ0, (tendsto_add_atTop_iff_nat 1).1 (tendsto_ofReal_iff.1 (eΛ ▸ lim)), fun μ e ψ he hψ ne' => ?_⟩
  --> μ : ℝ;  e ψ : Finset V → ℝ;  he : T *ᵥ e = μ • e;  hψ : Invar ψ;  ne' : ψ ⬝ᵥ e ≠ 0
  obtain ⟨φ, φ0, hφ⟩ : ∃ φ ≠ 0, trans g h z *ᵥ φ = (μ : ℂ) • φ := by
    refine ⟨avg (e ·), mt (fun E => ?_) ne', ?_⟩
    --> E : (avg fun x => ↑(e x)) = 0  ⊢ ψ ⬝ᵥ e = 0
    · rw [← hψ.dot, show avg e = 0 from funext fun X => Complex.ofReal_injective (by simpa [avg] using congrFun E X), dotProduct_zero]
    --> ⊢ (trans g h ↑z *ᵥ avg fun x => ↑(e x)) = ↑μ • avg fun x => ↑(e x)
    rw [trans, s1, prodDiag_one, mul_one]
    --> ⊢ (sym (hankel (part g h ↑z)) *ᵥ avg fun x => ↑(e x)) = ↑μ • avg fun x => ↑(e x)
    refine .trans (funext fun X => ((invar_part g h z).row X).dot _) ((sym_mulVec ..).trans (funext fun X => ?_))
    --> X : Finset V  ⊢ avg (hankel (part g h ↑z) *ᵥ fun x => ↑(e x)) X = (↑μ • avg fun x => ↑(e x)) X
    have this (X) : (hankel (part g h z) *ᵥ (e ·)) X = (T *ᵥ e) X := eT ▸ (Complex.ofRealHom.map_mulVec T e X).symm
    simp [avg, this, he, ← mul_sum, mul_div_assoc]
  refine (eq_or_ne (proj g h z *ᵥ φ) 0).imp (fun E => ?_) fun E => ?_
  --> E : proj g h ↑z *ᵥ φ = 0  ⊢ μ = Λ
  · rw [proj_mulVec, sub_eq_zero] at E
    --> E : φ = φ ∅ • vac (slabs g h) ∅ ↑z
    refine Complex.ofReal_injective (smul_left_injective ℂ φ0 (hφ.symm.trans ?_))
    --> ⊢ trans g h ↑z *ᵥ φ = (fun x => x • φ) ↑Λ
    rw [E, mulVec_smul, (chain g h).eigen hz, smul_comm, eΛ]; /-> ⊢ top (trans g h) (slabs g h) ∅ ↑z • φ ∅ • vac (slabs g h) ∅ ↑z = (fun x => x • φ ∅ • vac (slabs g h) ∅ ↑z) (out g h ∅ ↑z) -/ rfl
  --> E : proj g h ↑z *ᵥ φ ≠ 0  ⊢ -0.2358 * Λ ≤ μ ∧ μ ≤ 0.1895 * Λ
  have k := reduced_mulVec g h hz (proj g h z *ᵥ φ)
  --> k : (↑z * out g h ∅ ↑z) • reduced g h ↑z *ᵥ proj g h ↑z *ᵥ φ = (prodDiag fun x => ↑z * rate ↑z) *ᵥ proj g h ↑z *ᵥ sym (hankel (part g h ↑z)) *ᵥ proj g h ↑z *ᵥ φ
  have := proj_trans g h hz φ
  --> this : proj g h ↑z *ᵥ trans g h ↑z *ᵥ proj g h ↑z *ᵥ φ = proj g h ↑z *ᵥ trans g h ↑z *ᵥ φ
  rw [hφ, trans, s1, prodDiag_one, mul_one, mulVec_smul] at this
  --> this : proj g h ↑z *ᵥ sym (hankel (part g h ↑z)) *ᵥ proj g h ↑z *ᵥ φ = ↑μ • proj g h ↑z *ᵥ φ
  rw [this, s1, prodDiag_one, one_mulVec, ← eΛ, ← eq_inv_smul_iff₀ (mul_ne_zero z0 ne), smul_smul] at k
  --> k : reduced g h ↑z *ᵥ proj g h ↑z *ᵥ φ = ((↑z * ↑Λ)⁻¹ * ↑μ) • proj g h ↑z *ᵥ φ
  obtain ⟨a, γ, a0, γ0, a1, γ1, ha, hγ⟩ := parameters g h inj
  --> a γ : ℝ;  a0 : |a| < 1;  γ0 : |γ| < 1;  a1 : a ≤ -0.2216 ∧ -a ≤ 0.2313;  γ1 : γ ≤ 0.1952
  --> ha : dual g h ⬝ᵥ ones = ↑a;  hγ : Der (fun z => dual g h ⬝ᵥ reduced g h z *ᵥ ones) (↑γ * (1 - ↑a ^ 2))
  have := schur (ξ := ((z * Λ)⁻¹ * μ : ℝ)) (hol_reduced g h) (reduced_gap g h) a0 γ0 (reduced_zero g h) ha hγ hz z0
    (.of_mulVec E (by simp [k]))
  --> this : ‖↑((z * Λ)⁻¹ * μ)‖ ≤ 1 ∧ ‖(↑z)⁻¹ * (↑((z * Λ)⁻¹ * μ) * (↑((z * Λ)⁻¹ * μ) - ↑a))‖ ≤ ‖1 - ↑a * ↑((z * Λ)⁻¹ * μ)‖ ∧ ‖(↑z)⁻¹ * (↑((z * Λ)⁻¹ * μ) * ((↑z)⁻¹ * (↑((z * Λ)⁻¹ * μ) * (↑((z * Λ)⁻¹ * μ) - ↑a)) - ↑γ * (1 - ↑a * ↑((z * Λ)⁻¹ * μ))))‖ ≤ ‖1 - ↑a * ↑((z * Λ)⁻¹ * μ) - ↑γ * ((↑z)⁻¹ * (↑((z * Λ)⁻¹ * μ) * (↑((z * Λ)⁻¹ * μ) - ↑a)))‖
  have := solve (ξ := (z * Λ)⁻¹ * μ) ez a1 γ1 (mod_cast this.1) (mod_cast this.2.1) (mod_cast this.2.2)
  --> this : -((z * Λ)⁻¹ * μ) ≤ 0.6172 ∧ (z * Λ)⁻¹ * μ ≤ 0.496
  rw [ez, ← mul_neg, inv_mul_le_iff₀ (by positivity), inv_mul_le_iff₀ (by positivity)] at this
  --> this : -μ ≤ 0.6181 ^ 2 * Λ * 0.6172 ∧ μ ≤ 0.6181 ^ 2 * Λ * 0.496
  constructor <;> linarith only [this, Λ0]

end Disc

end

section -- Peps.Torus






/-! The spectrum of the transfer matrix of an `L × N` torus. -/

namespace Peps
open Matrix Finset Gap MD Filter Topology Numerics1

lemma exists_spectral {ι : Type*} [Fintype ι] [DecidableEq ι] {T : Matrix ι ι ℝ} (hT : Tᵀ = T) : ∃ (μ : ι → ℝ) (e : ι → ι → ℝ),
    (∀ i, T *ᵥ e i = μ i • e i) ∧ ∀ (n : ℕ) (x y), x ⬝ᵥ (T ^ n) *ᵥ y = ∑ i, μ i ^ n * ((e i ⬝ᵥ x) * (e i ⬝ᵥ y)) := by
  have hH : T.IsHermitian := hT
  refine ⟨hH.eigenvalues, fun i => (hH.eigenvectorBasis i).ofLp, hH.mulVec_eigenvectorBasis, fun n x => ?_⟩
  --> n : ℕ;  x : ι → ℝ
  --> ⊢ ∀ (y : ι → ℝ), x ⬝ᵥ T ^ n *ᵥ y = ∑ i, hH.eigenvalues i ^ n * ((fun i => (hH.eigenvectorBasis i).ofLp) i ⬝ᵥ x * (fun i => (hH.eigenvectorBasis i).ofLp) i ⬝ᵥ y)
  induction n with
  | zero =>
    --> ⊢ ∀ (y : ι → ℝ), x ⬝ᵥ T ^ 0 *ᵥ y = ∑ i, hH.eigenvalues i ^ 0 * …
    intro y
    --> y : ι → ℝ
    have := hH.eigenvectorBasis.sum_inner_mul_inner (WithLp.toLp 2 x) (WithLp.toLp 2 y)
    --> this : ∑ i, inner ℝ (WithLp.toLp 2 x) (hH.eigenvectorBasis i) * inner ℝ (hH.eigenvectorBasis i) (WithLp.toLp 2 y) = inner ℝ (WithLp.toLp 2 x) (WithLp.toLp 2 y)
    simp only [EuclideanSpace.inner_eq_star_dotProduct, star_trivial, dotProduct_comm y] at this
    --> this : ∑ x_1, (hH.eigenvectorBasis x_1).ofLp ⬝ᵥ x * (hH.eigenvectorBasis x_1).ofLp ⬝ᵥ y = x ⬝ᵥ y
    simp [this]
  | succ n ih =>
    --> ih : ∀ (y : ι → ℝ), x ⬝ᵥ T ^ n *ᵥ y = ∑ i, hH.eigenvalues i ^ n * ((fun i => (hH.eigenvectorBasis i).ofLp) i ⬝ᵥ x * (fun i => (hH.eigenvectorBasis i).ofLp) i ⬝ᵥ y)
    --> ⊢ ∀ (y : ι → ℝ), x ⬝ᵥ T ^ (n + 1) *ᵥ y = ∑ i, hH.eigenvalues i ^ (n + 1) * …
    intro y
    --> y : ι → ℝ
    rw [pow_succ, ← mulVec_mulVec, ih]
    --> ⊢ ∑ i, hH.eigenvalues i ^ n * (… * … ⬝ᵥ T *ᵥ y) = ∑ i, hH.eigenvalues i ^ (n + 1) * ((fun i => (hH.eigenvectorBasis i).ofLp) i ⬝ᵥ x * (fun i => (hH.eigenvectorBasis i).ofLp) i ⬝ᵥ y)
    refine sum_congr rfl fun i _ => ?_
    --> i : ι;  x✝ : i ∈ univ
    --> ⊢ hH.eigenvalues i ^ n * ((fun i => (hH.eigenvectorBasis i).ofLp) i ⬝ᵥ x * (fun i => (hH.eigenvectorBasis i).ofLp) i ⬝ᵥ T *ᵥ y) = hH.eigenvalues i ^ (n + 1) * ((fun i => (hH.eigenvectorBasis i).ofLp) i ⬝ᵥ x * (fun i => (hH.eigenvectorBasis i).ofLp) i ⬝ᵥ y)
    rw [dotProduct_mulVec, ← mulVec_transpose, hT, hH.mulVec_eigenvectorBasis, smul_dotProduct, smul_eq_mul]
    --> ⊢ hH.eigenvalues i ^ n * (… * (hH.eigenvalues i * (hH.eigenvectorBasis i).ofLp ⬝ᵥ y)) = …
    ring

/-- The finite-size error. -/
noncomputable def finite (L N : ℕ) : ℝ := if 125 < N then min (28 * 0.46 ^ L) (wkFinite L N) else 28 * 0.46 ^ L

lemma plain_Z_eq {V : Type*} [Fintype V] [DecidableEq V] {A : V → V → ℝ} (hA : Symm A) (m : ℕ) :
    (layerM (fun _ => 1) A ^ m) ∅ ∅ = (layered m (fun _ => 1) fun _ => 1).Z A univ := by
  cases m with
  --> ⊢ (layerM (fun x => 1) A ^ 0) ∅ ∅ = (layered 0 (fun x => 1) fun x => 1).Z A univ
  | zero => simp [Col.Z, layered]
  | succ m =>
    --> ⊢ (layerM (fun x => 1) A ^ (m + 1)) ∅ ∅ = (layered (m + 1) (fun x => 1) fun x => 1).Z A univ
    have : layerM (fun _ => 1) A ^ (m + 1) = stackM (fun _ _ => 1) (fun _ => A) 1 m := by
      induction m with
      --> ⊢ layerM (fun x => 1) A ^ (0 + 1) = stackM (fun x x_1 => 1) (fun x => A) 1 0
      | zero => simp [stackM]
      --> n : ℕ;  ih : layerM (fun x => 1) A ^ (n + 1) = stackM (fun x x_1 => 1) (fun x => A) 1 n
      --> ⊢ layerM (fun x => 1) A ^ (n + 1 + 1) = stackM (fun x x_1 => 1) (fun x => A) 1 (n + 1)
      | succ n ih => rw [pow_succ', ih]; /-> ⊢ layerM (fun x => 1) A * stackM (fun x x_1 => 1) (fun x => A) 1 n = … -/ simp [stackM]
    --> this : layerM (fun x => 1) A ^ (m + 1) = stackM (fun x x_1 => 1) (fun x => A) 1 m
    rw [this, stackM_apply _ fun _ => hA, if_pos (by simp), Col.Z]
    --> ⊢ Z (stackZ fun x x_1 => 1) (stackW (fun x => A) 1) (stackSet m ∅ ∅) = Z (fun p => ….z p.2) ((layered (m + 1) (fun x => 1) fun x => 1).W A) (univ ×ˢ range (layered (m + 1) (fun x => 1) fun x => 1).m)
    congr 1
    --> ⊢ stackW (fun x => A) 1 = (layered (m + 1) (fun x => 1) fun x => 1).W A
    · ext ⟨u, i⟩ ⟨v, j⟩
      --> u : V;  i : ℕ;  v : V;  j : ℕ
      --> ⊢ stackW (fun x => A) 1 (u, i) (v, j) = (layered (m + 1) (fun x => 1) fun x => 1).W A (u, i) (v, j)
      simp only [Col.W, layered, stackW, Prod.mk.injEq, Pi.one_apply]
      --> ⊢ (if i = j then A u v else 0) + ((if u = v ∧ i + 1 = j then 1 else 0) + if v = u ∧ j + 1 = i then 1 else 0) = (if u = v then if i + 1 = j ∨ j + 1 = i then 1 else 0 else 0) + A u v * if i = j then 1 else 0
      clear * -
      grind
    --> ⊢ stackSet m ∅ ∅ = univ ×ˢ range (layered (m + 1) (fun x => 1) fun x => 1).m
    · simp [stackSet, layered]

variable {L N : ℕ}

lemma triMap_adj (hN : L ≤ N) {p : ℤ × ℤ} (h : InHex (fun _ => 2 * L) p ∨ p.1.natAbs < L ∧ p.2.natAbs < L)
    (e : triMap ((1, 0) : ZMod N × ZMod L) (0, 1) p = 0) : p = 0 := by
  obtain ⟨x, y⟩ := p
  --> x y : ℤ;  h : InHex (fun x => 2 * ↑L) (x, y) ∨ (x, y).1.natAbs < L ∧ (x, y).2.natAbs < L
  --> e : triMap (1, 0) (0, 1) (x, y) = 0  ⊢ (x, y) = 0
  obtain ⟨hx, hy⟩ : (N : ℤ) ∣ x ∧ (L : ℤ) ∣ y := by simpa [triMap, ZMod.intCast_zmod_eq_zero_iff_dvd] using e
  have h1 := Int.eq_zero_of_abs_lt_dvd hx
  --> h1 : |x| < ↑N → x = 0
  have h2 := Int.eq_zero_of_abs_lt_dvd hy
  --> h2 : |y| < ↑L → y = 0
  simp only [inHex_iff, abs_lt] at h h1 h2
  --> h : 2 * x - y < 2 * ↑L ∧ 2 * y - x < 2 * ↑L ∧ x + y < 2 * ↑L ∧ y - 2 * x < 2 * ↑L ∧ x - 2 * y < 2 * ↑L ∧ -x - y < 2 * ↑L ∨ x.natAbs < L ∧ y.natAbs < L
  --> h1 : -↑N < x ∧ x < ↑N → x = 0;  h2 : -↑L < y ∧ y < ↑L → y = 0
  rw [Prod.mk_eq_zero]
  --> ⊢ x = 0 ∧ y = 0
  omega

variable [NeZero L] [NeZero N]

lemma adj_approx (hN : L ≤ N) (m : ℕ) : |Real.log ((layered m (fun _ => 1) fun _ => 1).Z (adj L N) univ) -
    L * N * slabF m (fun _ => 1) fun _ => 1| ≤ m * (L * N * (28 * 0.46 ^ L)) := by
  have := (plain_good m).approx ((1, 0) : ZMod N × ZMod L) (0, 1) univ (fun _ _ => 2 * L)
    fun x _ p hp => ⟨triMap_adj hN (.inl hp), mem_univ _⟩
  --> this : |Real.log ((layered m (fun x => 1) fun x => 1).Z (triAdj (1, 0) (0, 1)) univ) - ↑(#univ) * (layered m (fun x => 1) fun x => 1).F| ≤ ↑(layered m (fun x => 1) fun x => 1).m * ∑ x, hexPot fun x => 2 * ↑L
  grw [sum_const, nsmul_eq_mul, hexPot_const_le, card_univ, Fintype.card_prod, ZMod.card, ZMod.card, mul_comm N,
    Nat.cast_mul] at this
  --> this : |… - ↑L * ↑N * …| ≤ … * (↑L * ↑N * (28 * 0.46 ^ L))
  exact this

variable [Walk.Num.Holds]

lemma adj_approx' (hL : 16 < L) (hN : L ≤ N) (m : ℕ) : |Real.log ((layered m (fun _ => 1) fun _ => 1).Z (adj L N) univ) -
    L * N * slabF m (fun _ => 1) fun _ => 1| ≤ m * (L * N * finite L N) + L * N * (6 * N) := by
  have old := le_add_of_le_of_nonneg (adj_approx hN m) (by positivity : (0 : ℝ) ≤ L * N * (6 * N))
  --> old : |Real.log ((layered m (fun x => 1) fun x => 1).Z (adj L N) univ) - ↑L * ↑N * slabF m (fun x => 1) fun x => 1| ≤ ↑m * (↑L * ↑N * (28 * 0.46 ^ L)) + ↑L * ↑N * (6 * ↑N)
  rw [finite, min_def]
  --> ⊢ … ≤ ↑m * (↑L * ↑N * if 125 < N then if 28 * 0.46 ^ L ≤ wkFinite L N then 28 * 0.46 ^ L else wkFinite L N else 28 * 0.46 ^ L) + ↑L * ↑N * (6 * ↑N)
  split_ifs with h
  --> h : 125 < N;  h✝ : 28 * 0.46 ^ L ≤ wkFinite L N
  --> ⊢ … ≤ ↑m * (↑L * ↑N * (28 * 0.46 ^ L)) + ↑L * ↑N * (6 * ↑N)
  any_goals exact old
  --> h : 125 < N;  h✝ : ¬28 * 0.46 ^ L ≤ wkFinite L N
  --> ⊢ … ≤ ↑m * (↑L * ↑N * wkFinite L N) + ↑L * ↑N * (6 * ↑N)
  have := Walk.approx hL h m
  --> this : |Real.log ((layered m (fun x => 1) fun x => 1).Z (triAdj (1, 0) (0, 1)) univ) / (↑N * ↑L) - slabF m (fun x => 1) fun x => 1| ≤ ↑m * wkFinite L N + 6 * ↑N
  have p : (0 : ℝ) < L * N := by positivity
  rw [mul_comm (N : ℝ), div_sub' p.ne', abs_div, abs_of_pos p, div_le_iff₀ p] at this
  --> this : |… - ↑L * ↑N * slabF m (fun x => 1) fun x => 1| ≤ (↑m * wkFinite L N + 6 * ↑N) * (↑L * ↑N)
  exact this.trans_eq (by ring)

/-- The growth rate gives `value`. -/
lemma adj_value (hL : 16 < L) (hN : L ≤ N) {Λ : ℝ} (h0 : 0 < Λ)
    (h : Tendsto (fun n => (Tz L N ^ (n + 1)) ∅ ∅ / (Tz L N ^ n) ∅ ∅) atTop (𝓝 Λ)) : |Real.log Λ - L * N * value| ≤ L * N * finite L N := by
  have s : Symm (adj L N) := triAdj_symm _ _
  have pos (n : ℕ) : (Tz L N ^ n) ∅ ∅ ≠ 0 := plain_Z_eq s n ▸ ((plain_good n).Z_pos s (triAdj_nonneg _ _) univ).ne'
  have lim := (((h.log h0.ne').cesaro.sub (tendsto_slabF.const_mul (L * N : ℝ))).abs.sub
    (tendsto_const_div_atTop_nhds_zero_nat (L * N * (6 * N) : ℝ)))
  --> lim : Tendsto (fun x => |(↑x)⁻¹ * ∑ i ∈ range x, Real.log ((Tz L N ^ (i + 1)) ∅ ∅ / (Tz L N ^ i) ∅ ∅) - ↑L * ↑N * ((slabF x (fun x => 1) fun x => 1) / ↑x)| - ↑L * ↑N * (6 * ↑N) / ↑x) atTop (𝓝 (|Real.log Λ - ↑L * ↑N * value| - 0))
  simp only [Real.log_div (pos _) (pos _), sum_range_sub fun n => Real.log ((Tz L N ^ n) ∅ ∅), pow_zero, one_apply_eq, Real.log_one, sub_zero] at lim
  --> lim : Tendsto (fun x => |(↑x)⁻¹ * Real.log ((Tz L N ^ x) ∅ ∅) - …| - ↑L * ↑N * (6 * ↑N) / ↑x) atTop (𝓝 |Real.log Λ - ↑L * ↑N * value|)
  refine le_of_tendsto lim ((eventually_gt_atTop 0).mono fun n hn => ?_)
  --> n : ℕ;  hn : 0 < n
  --> ⊢ |(↑n)⁻¹ * Real.log ((Tz L N ^ n) ∅ ∅) - ↑L * ↑N * ((slabF n (fun x => 1) fun x => 1) / ↑n)| - ↑L * ↑N * (6 * ↑N) / ↑n ≤ ↑L * ↑N * finite L N
  have h3 := abs_le.1 (adj_approx' hL hN n)
  --> h3 : (-(↑n * (↑L * ↑N * finite L N) + ↑L * ↑N * (6 * ↑N)) ≤ Real.log ((layered n (fun x => 1) fun x => 1).Z (adj L N) univ) - ↑L * ↑N * slabF n (fun x => 1) fun x => 1) ∧ (Real.log ((layered n (fun x => 1) fun x => 1).Z (adj L N) univ) - ↑L * ↑N * slabF n (fun x => 1) fun x => 1) ≤ ↑n * (↑L * ↑N * finite L N) + ↑L * ↑N * (6 * ↑N)
  rw [sub_le_iff_le_add, abs_le, plain_Z_eq s]
  --> ⊢ -(↑L * ↑N * finite L N + ↑L * ↑N * (6 * ↑N) / ↑n) ≤ (↑n)⁻¹ * Real.log ((layered n (fun x => 1) fun x => 1).Z (adj L N) univ) - … ∧ (↑n)⁻¹ * Real.log ((layered n (fun x => 1) fun x => 1).Z (adj L N) univ) - ↑L * ↑N * ((slabF n (fun x => 1) fun x => 1) / ↑n) ≤ ↑L * ↑N * finite L N + ↑L * ↑N * (6 * ↑N) / ↑n
  constructor <;> field_simp <;> linarith

/-- Rayleigh's and Temple's inequalities. -/
lemma adj_spec (hL : 16 < L) (hN : L ≤ N) {ψ} (hψ : Disc.Invar ψ) : ∃ g, |g - L * N * value| ≤ L * N * finite L N ∧
    ψ ⬝ᵥ (Tz L N ^ 1) *ᵥ ψ ≤ Real.exp g * (ψ ⬝ᵥ (Tz L N ^ 0) *ᵥ ψ) ∧
    (1 + 0.1895) * Real.exp g * (ψ ⬝ᵥ (Tz L N ^ 1) *ᵥ ψ) ≤ ψ ⬝ᵥ (Tz L N ^ 2) *ᵥ ψ + 0.1895 * Real.exp g ^ 2 * (ψ ⬝ᵥ (Tz L N ^ 0) *ᵥ ψ) := by
  obtain ⟨Λ, h0, lim, h⟩ := Disc.gap _ _ fun p _ _ => triMap_adj hN (.inr (by omega))
  --> Λ : ℝ;  h0 : 0 < Λ
  --> lim : Tendsto (fun n => (layerM (fun x => 1) (triAdj (1, 0) (0, 1)) ^ (n + 1)) ∅ ∅ / (layerM (fun x => 1) (triAdj (1, 0) (0, 1)) ^ n) ∅ ∅) atTop (𝓝 Λ)
  --> h : ∀ (μ : ℝ) (e ψ : Finset (ZMod N × ZMod L) → ℝ), layerM (fun x => 1) (triAdj (1, 0) (0, 1)) *ᵥ e = μ • e → Disc.Invar ψ → ψ ⬝ᵥ e ≠ 0 → μ = Λ ∨ -0.2358 * Λ ≤ μ ∧ μ ≤ 0.1895 * Λ
  obtain ⟨μ, e, he, m⟩ := exists_spectral (T := Tz L N) (layerM_transpose _ _)
  --> μ : Finset (ZMod N × ZMod L) → ℝ;  e : Finset (ZMod N × ZMod L) → Finset (ZMod N × ZMod L) → ℝ
  --> he : ∀ (i : Finset (ZMod N × ZMod L)), Tz L N *ᵥ e i = μ i • e i
  --> m : ∀ (n : ℕ) (x y : Finset (ZMod N × ZMod L) → ℝ), x ⬝ᵥ Tz L N ^ n *ᵥ y = ∑ i, μ i ^ n * (e i ⬝ᵥ x * e i ⬝ᵥ y)
  refine ⟨_, adj_value hL hN h0 lim, ?_, ?_⟩
  --> ⊢ ψ ⬝ᵥ Tz L N ^ 1 *ᵥ ψ ≤ Real.exp (Real.log Λ) * ψ ⬝ᵥ Tz L N ^ 0 *ᵥ ψ
  all_goals
    simp only [Real.exp_log h0, m, mul_sum, ← sum_add_distrib, dotProduct_comm _ ψ, ← sq]
    refine sum_le_sum fun i _ => ?_
    by_cases z : ψ ⬝ᵥ e i = 0
    · simp [z]
    obtain E | l := h _ _ ψ (he i) hψ z
    · rw [E]; linarith
    simp only [← mul_assoc, ← add_mul]
    exact mul_le_mul_of_nonneg_right (by nlinarith only [l, h0]) (sq_nonneg _)

omit [Walk.Num.Holds] in
open Pointwise in
lemma invar_amp {P : Type*} [Fintype P] (S) (T : Hex.Ten P P P) : Disc.Invar (amp S T L N) := fun t X => by
  --> ⊢ amp S T L N (t +ᵥ X) = amp S T L N X
  refine Fintype.sum_equiv (.arrowCongr (Equiv.addLeft t).symm (.refl _)) _ _ fun x => congrArg₂ _ ?_ ?_ <;> rw [← Equiv.prod_comp (.addLeft t)]
  --> x : ZMod N × ZMod L → P × P × P
  --> ⊢ ∏ i, at3 ((fun v => S (bits (t +ᵥ X) v)) ((Equiv.addLeft t) i)) ((twist (1, 0) (0, 1)) x ((Equiv.addLeft t) i)) = ∏ v, at3 ((fun v => S (bits X v)) v) ((twist (1, 0) (0, 1)) (((Equiv.symm (Equiv.addLeft t)).arrowCongr (Equiv.refl (P × P × P))) x) v)
  all_goals simp [bits, add_sub_assoc, add_assoc, ← neg_vadd_mem_iff]

end Peps

end

section -- Tube.Perron



/-! The excited block of a gate, by Schur's test for completely positive maps. -/

namespace Zip
open Matrix Finset Cyl Hex

lemma Blk.of_eigen {W : Type*} [Fintype W] [DecidableEq W] {M : Matrix W W ℝ} {s : W → ℕ} {j : ℕ} {c : ℝ} (hM : Mᵀ = M) (c0 : 0 ≤ c)
    (h : ∀ (μ : ℝ) z, z ≠ 0 → cut s z j = z → cut s (M *ᵥ z) j = μ • z → |μ| ≤ c) : Blk M s j j c := by
  obtain ⟨P, sym, e⟩ : ∃ P : Matrix W W ℝ, Pᵀ = P ∧ ∀ z, P *ᵥ z = cut s z j :=
    ⟨diagonal (cut s 1 j), diagonal_transpose _, fun z => by ext; /-> z : W → ℝ;  x✝ : W  ⊢ (diagonal (cut s 1 j) *ᵥ z) x✝ = cut s z j x✝ -/ simp [mulVec_diagonal, cut]⟩
  obtain ⟨μ, v, hv, m⟩ := Peps.exists_spectral (T := P * M * P) (by simp only [transpose_mul, sym, hM, mul_assoc])
  --> μ : W → ℝ;  v : W → W → ℝ;  hv : ∀ (i : W), (P * M * P) *ᵥ v i = μ i • v i
  --> m : ∀ (n : ℕ) (x y : W → ℝ), x ⬝ᵥ (P * M * P) ^ n *ᵥ y = ∑ i, μ i ^ n * (v i ⬝ᵥ x * v i ⬝ᵥ y)
  have two (z) : cut s (cut s z j) j = cut s z j := by ext; /-> x✝ : W  ⊢ cut s (cut s z j) j x✝ = cut s z j x✝ -/ simp +contextual [cut]
  have le (i x) : |μ i * v i ⬝ᵥ x| ≤ |c * v i ⬝ᵥ x| := by
    by_cases z : μ i = 0 ∨ v i = 0
    --> z : μ i = 0 ∨ v i = 0
    · rcases z with z | z <;> simp [z, -abs_mul]
    --> z : ¬(μ i = 0 ∨ v i = 0)
    have a := hv i
    --> a : (P * M * P) *ᵥ v i = μ i • v i
    simp only [← mulVec_mulVec, e, not_or] at a z
    --> a : cut s (M *ᵥ cut s (v i) j) j = μ i • v i;  z : ¬μ i = 0 ∧ ¬v i = 0
    have b : cut s (v i) j = v i := smul_right_injective _ z.1 (by dsimp only; /-> ⊢ μ i • cut s (v i) j = μ i • v i -/ rw [← e, ← mulVec_smul, e, ← a, two])
    grw [abs_mul, abs_mul, h (μ i) _ z.2 b (by rw [← a, b]), abs_of_nonneg c0]
  have n (x) : ∑ i, (v i ⬝ᵥ cut s x j) ^ 2 = slen s x j ^ 2 := by rw [← len_cut, len_sq_dot]; /-> ⊢ ∑ i, (v i ⬝ᵥ cut s x j) ^ 2 = cut s x j ⬝ᵥ cut s x j -/ simpa [sq] using (m 0 _ _).symm
  refine ⟨c0, fun u z => ?_⟩
  --> u z : W → ℝ  ⊢ cut s u j ⬝ᵥ M *ᵥ cut s z j ≤ c * slen s u j * slen s z j
  have := m 1 (cut s u j) (cut s z j)
  --> this : cut s u j ⬝ᵥ (P * M * P) ^ 1 *ᵥ cut s z j = ∑ i, μ i ^ 1 * (v i ⬝ᵥ cut s u j * v i ⬝ᵥ cut s z j)
  simp only [pow_one, ← mulVec_mulVec, ← mul_assoc] at this
  --> this : cut s u j ⬝ᵥ P *ᵥ M *ᵥ P *ᵥ cut s z j = ∑ x, μ x * v x ⬝ᵥ cut s u j * v x ⬝ᵥ cut s z j
  rw [dotProduct_mulVec, ← mulVec_transpose, sym, e, e, two, two] at this
  --> this : cut s u j ⬝ᵥ M *ᵥ cut s z j = ∑ x, μ x * v x ⬝ᵥ cut s u j * v x ⬝ᵥ cut s z j
  refine this.trans_le (sum_mul_le_of_sq (mul_nonneg c0 slen_nonneg) slen_nonneg ((sum_le_sum fun i _ => sq_le_sq.2 (le i _)).trans_eq ?_) (n z).le)
  --> ⊢ ∑ i, (c * v i ⬝ᵥ cut s u j) ^ 2 = (c * slen s u j) ^ 2
  simp only [mul_pow, ← mul_sum, n]

variable {d : ℕ} {X Y : Ten (Fin d) (Fin d) (Fin d)} {c c' : ℝ}

def Perron (X : Ten (Fin d) (Fin d) (Fin d)) (c : ℝ) :=
  ∃ w : Fin d → ℝ, (∀ a, 0 < w a) ∧ ∀ x, (∀ a : Fin d, a.1 = 0 → x a = 0) → ∑ a, w a * ∑ s, (X s *ᵥ x) a ^ 2 ≤ c * ∑ a, w a * x a ^ 2

lemma Perron.mono (h : Perron X c) (le : c ≤ c') : Perron X c' :=
  h.imp fun w h => ⟨h.1, fun x hx => (h.2 x hx).trans (mul_le_mul_of_nonneg_right le (sum_nonneg' fun a => mul_nonneg (h.1 a).le (sq_nonneg _)))⟩

lemma gate_dot (hX : Hex.Sym X) (u z) : u ⬝ᵥ gate X Y *ᵥ z = ∑ a, ∑ b, ∑ s, (X s *ᵥ (u ⟨·, b⟩)) a * (Y s *ᵥ (z ⟨a, ·⟩)) b := by
  simp only [mulVec, dotProduct, sum_mul_sum]
  --> ⊢ ∑ x, u x * ∑ x_1, gate X Y x x_1 * z x_1 = ∑ x, ∑ x_1, ∑ x_2, ∑ i, ∑ j, X x_2 x i * u (i, x_1) * (Y x_2 x_1 j * z (x, j))
  simp only [gate, Matrix.sum_apply, kroneckerMap_apply, mul_sum, sum_mul, ← Fintype.sum_prod_type']
  --> ⊢ ∑ x, u x.1 * (X x.2.2 x.1.1 x.2.1.1 * Y x.2.2 x.1.2 x.2.1.2 * z x.2.1) = ∑ x, X x.2.2.1 x.1 x.2.2.2.1 * u (x.2.2.2.1, x.2.1) * (Y x.2.2.1 x.2.1 x.2.2.2.2 * z (x.1, x.2.2.2.2))
  exact Fintype.sum_equiv ⟨fun (p, q, s) => (q.1, p.2, s, p.1, q.2), fun (a, b, s, p, q) => ((p, b), (a, q), s), fun _ => rfl, fun _ => rfl⟩ _ _
    fun p => by dsimp; rw [hX]; /-> p : (Fin d × Fin d) × (Fin d × Fin d) × Fin d  ⊢ u p.1 * (X p.2.2 p.2.1.1 p.1.1 * Y p.2.2 p.1.2 p.2.1.2 * z p.2.1) = X p.2.2 p.2.1.1 p.1.1 * u (p.1.1, p.1.2) * (Y p.2.2 p.1.2 p.2.1.2 * z (p.2.1.1, p.2.1.2)) -/ ring

lemma Perron.blk (hX : Hex.Sym X) (hY : Hex.Sym Y) (c0 : 0 ≤ c) : Perron X c → Perron Y c → Blk (gate X Y) sec2 3 3 c := by
  refine fun ⟨w, w0, hw⟩ ⟨v, v0, hv⟩ => .of_eigen (gate_sym hX hY) c0 fun μ z ne hz e => ?_
  --> x✝¹ : Perron X c;  x✝ : Perron Y c;  w : Fin d → ℝ;  w0 : ∀ (a : Fin d), 0 < w a
  --> hw : ∀ (x : Fin d → ℝ), (∀ (a : Fin d), ↑a = 0 → x a = 0) → ∑ a, w a * ∑ s, (X s *ᵥ x) a ^ 2 ≤ c * ∑ a, w a * x a ^ 2
  --> v : Fin d → ℝ;  v0 : ∀ (a : Fin d), 0 < v a
  --> hv : ∀ (x : Fin d → ℝ), (∀ (a : Fin d), ↑a = 0 → x a = 0) → ∑ a, v a * ∑ s, (Y s *ᵥ x) a ^ 2 ≤ c * ∑ a, v a * x a ^ 2
  --> μ : ℝ;  z : Fin d × Fin d → ℝ;  ne : z ≠ 0;  hz : cut sec2 z 3 = z
  --> e : cut sec2 (gate X Y *ᵥ z) 3 = μ • z  ⊢ |μ| ≤ c
  let u (p : _ × _) := v p.2 / w p.1 * z p
  have z0 (a b : Fin d) (h : a.1 = 0 ∨ b.1 = 0) : z (a, b) = 0 := hz ▸ if_neg (by simp only [sec2, sec1]; /-> a b : Fin d;  h : ↑a = 0 ∨ ↑b = 0  ⊢ ¬2 * min (↑a) 1 + min (↑b) 1 = 3 -/ omega)
  have pos : 0 < u ⬝ᵥ z := by
    obtain ⟨p, hp⟩ := Function.ne_iff.1 ne
    --> p : Fin d × Fin d;  hp : z p ≠ 0 p
    simp only [dotProduct, u, mul_assoc]
    --> ⊢ 0 < ∑ x, v x.2 / w x.1 * (z x * z x)
    exact sum_pos' (fun _ _ => mul_nonneg (div_pos (v0 _) (w0 _)).le (mul_self_nonneg _)) ⟨p, mem_univ _, mul_pos (div_pos (v0 _) (w0 _)) (mul_self_pos.2 hp)⟩
  have : μ * u ⬝ᵥ z = u ⬝ᵥ gate X Y *ᵥ z := by
    rw [← smul_eq_mul, ← dotProduct_smul, ← e]
    --> ⊢ u ⬝ᵥ cut sec2 (gate X Y *ᵥ z) 3 = u ⬝ᵥ gate X Y *ᵥ z
    refine sum_congr rfl fun p _ => ?_
    --> p : Fin d × Fin d;  x✝ : p ∈ univ  ⊢ u p * cut sec2 (gate X Y *ᵥ z) 3 p = u p * (gate X Y *ᵥ z) p
    have := congrFun hz p
    --> this : cut sec2 z 3 p = z p
    unfold cut at this ⊢
    --> this : (if sec2 p = 3 then z p else 0) = z p
    --> ⊢ (u p * if sec2 p = 3 then (gate X Y *ᵥ z) p else 0) = u p * (gate X Y *ᵥ z) p
    split_ifs at this ⊢
    --> h✝ : sec2 p = 3;  this : z p = z p  ⊢ u p * (gate X Y *ᵥ z) p = u p * (gate X Y *ᵥ z) p
    exacts [rfl, by simp [u, ← this]]
  have am (a b) (f g : ℝ) : |f * g| ≤ (2 * v b)⁻¹ * (w a * f ^ 2) + (2 * w a)⁻¹ * (v b * g ^ 2) := by
    have := w0 a; have := v0 b
    --> this✝ : 0 < w a;  this : 0 < v b
    rw [abs_mul, ← sq_abs f, ← sq_abs g]
    --> ⊢ |f| * |g| ≤ (2 * v b)⁻¹ * (w a * |f| ^ 2) + (2 * w a)⁻¹ * (v b * |g| ^ 2)
    field_simp
    --> ⊢ |f| * |g| * 2 * v b * w a ≤ |f| ^ 2 * w a ^ 2 + |g| ^ 2 * v b ^ 2
    linarith [sq_nonneg (w a * |f| - v b * |g|)]
  refine le_of_mul_le_mul_right ?_ pos
  --> ⊢ |μ| * u ⬝ᵥ z ≤ c * u ⬝ᵥ z
  rw [← abs_of_pos pos, ← abs_mul, this, gate_dot hX, abs_of_pos pos]
  --> ⊢ |∑ a, ∑ b, ∑ s, (X s *ᵥ fun x => u (x, b)) a * (Y s *ᵥ fun x => z (a, x)) b| ≤ c * u ⬝ᵥ z
  have sum {f g : Fin d → ℝ} (h : ∀ a, |f a| ≤ g a) : |∑ a, f a| ≤ ∑ a, g a := (abs_sum_le_sum_abs ..).trans (sum_le_sum fun a _ => h a)
  refine (sum fun a => sum fun b => sum fun _ => am a b ..).trans ?_
  --> ⊢ ∑ a, ∑ a_1, ∑ a_2, ((2 * v a_1)⁻¹ * (w a * (X a_2 *ᵥ fun x => u (x, a_1)) a ^ 2) + (2 * w a)⁻¹ * (v a_1 * (Y a_2 *ᵥ fun x => z (a, x)) a_1 ^ 2)) ≤ c * u ⬝ᵥ z
  simp only [sum_add_distrib, ← mul_sum]
  --> ⊢ ∑ x, ∑ x_1, (2 * v x_1)⁻¹ * (w x * ∑ i, (X i *ᵥ fun x => u (x, x_1)) x ^ 2) + ∑ x, (2 * w x)⁻¹ * ∑ i, v i * ∑ i_1, (Y i_1 *ᵥ fun x_1 => z (x, x_1)) i ^ 2 ≤ c * u ⬝ᵥ z
  rw [sum_comm]
  --> ⊢ ∑ y, ∑ x, (2 * v y)⁻¹ * (w x * ∑ i, (X i *ᵥ fun x => u (x, y)) x ^ 2) + … ≤ c * u ⬝ᵥ z
  simp only [← mul_sum]
  --> ⊢ ∑ x, (2 * v x)⁻¹ * ∑ i, w i * ∑ i_1, (X i_1 *ᵥ fun x_1 => u (x_1, x)) i ^ 2 + … ≤ c * u ⬝ᵥ z
  grw [sum_le_sum fun b _ => mul_le_mul_of_nonneg_left (hw (u ⟨·, b⟩) fun a h => mul_eq_zero_of_right _ (z0 a b (.inl h))) (inv_pos.2 (mul_pos two_pos (v0 b))).le,
    sum_le_sum fun a _ => mul_le_mul_of_nonneg_left (hv (z ⟨a, ·⟩) fun b h => z0 a b (.inr h)) (inv_pos.2 (mul_pos two_pos (w0 a))).le]
  --> ⊢ ∑ i, (2 * v i)⁻¹ * (c * ∑ a, w a * u (a, i) ^ 2) + ∑ i, (2 * w i)⁻¹ * (c * ∑ a, v a * z (i, a) ^ 2) ≤ c * u ⬝ᵥ z
  simp only [mul_sum, dotProduct, Fintype.sum_prod_type]
  --> ⊢ ∑ x, ∑ i, (2 * v x)⁻¹ * (c * (w i * u (i, x) ^ 2)) + ∑ x, ∑ i, (2 * w x)⁻¹ * (c * (v i * z (x, i) ^ 2)) ≤ ∑ x, ∑ i, c * (u (x, i) * z (x, i))
  rw [sum_comm]
  --> ⊢ ∑ y, ∑ x, (2 * v x)⁻¹ * (c * (w y * u (y, x) ^ 2)) + … ≤ ∑ x, ∑ i, c * (u (x, i) * z (x, i))
  simp only [← sum_add_distrib, u]
  --> ⊢ ∑ x, ∑ x_1, ((2 * v x_1)⁻¹ * (c * (w x * (v x_1 / w x * z (x, x_1)) ^ 2)) + (2 * w x)⁻¹ * (c * (v x_1 * z (x, x_1) ^ 2))) ≤ ∑ x, ∑ x_1, c * (v x_1 / w x * z (x, x_1) * z (x, x_1))
  refine sum_le_sum fun a _ => sum_le_sum fun b _ => le_of_eq ?_
  --> a : Fin d;  x✝¹ : a ∈ univ;  b : Fin d;  x✝ : b ∈ univ
  --> ⊢ (2 * v b)⁻¹ * (c * (w a * (v b / w a * z (a, b)) ^ 2)) + (2 * w a)⁻¹ * (c * (v b * z (a, b) ^ 2)) = c * (v b / w a * z (a, b) * z (a, b))
  have := w0 a; have := v0 b
  --> this✝ : 0 < w a;  this : 0 < v b
  field

lemma Perron.of_psd {M : ℕ → ℕ → ℕ → ℕ → ℝ} {w : ℕ → ℝ} {ε : ℝ} (w0 : ∀ a, 0 < w a) (hM : frob (gate X X - of fun a b : Fin d × Fin d => M a.1 a.2 b.1 b.2) ≤ ε)
    (h : Numerics1.psd d fun b b' => (if b = b' then if b = 0 then 1000 else c * w b - √(∑ a ∈ range d, w a ^ 2) * ε else 0) - ∑ a ∈ range d, w a * M a a b b') : Perron X c := by
  refine ⟨(w ·), (w0 ·), fun y hy => ?_⟩
  --> y : Fin d → ℝ;  hy : ∀ (a : Fin d), ↑a = 0 → y a = 0
  --> ⊢ ∑ a, (fun x => w ↑x) a * ∑ s, (X s *ᵥ y) a ^ 2 ≤ c * ∑ a, (fun x => w ↑x) a * y a ^ 2
  obtain ⟨x, rfl⟩ := Fin.val_injective.surjective_comp_right y
  --> x : ℕ → ℝ;  hy : ∀ (a : Fin d), ↑a = 0 → (fun g => g ∘ Fin.val) x a = 0
  --> ⊢ ∑ a, (fun x => w ↑x) a * ∑ s, (X s *ᵥ (fun g => g ∘ Fin.val) x) a ^ 2 ≤ c * ∑ a, (fun x => w ↑x) a * (fun g => g ∘ Fin.val) x a ^ 2
  have k := (le_of_abs_le (abs_dot_le (fun p : Fin d × Fin d => if p.1 = p.2 then w p.1 else 0) _)).trans
    (len_mul_le (a := √(∑ a : Fin d, w a ^ 2)) (by simp [len, Fintype.sum_prod_type]) ((OpLe.of_frob hM).apply (frob_outer (le_refl (len (x ∘ Fin.val))) (le_refl (len (x ∘ Fin.val))))))
  --> k : ((fun p => if p.1 = p.2 then w ↑p.1 else 0) ⬝ᵥ (gate X X - of fun a b => M ↑a.1 ↑a.2 ↑b.1 ↑b.2) *ᵥ fun p => vecMulVec (x ∘ Fin.val) (x ∘ Fin.val) p.1 p.2) ≤ √(∑ a, w ↑a ^ 2) * (ε * (len (x ∘ Fin.val) * len (x ∘ Fin.val)))
  have e (b : Fin d) (t : ℝ) : (if b.1 = 0 then x b * 1000 * x b else x b * t * x b) = t * x b ^ 2 := by grind
  specialize h x
  simp only [sum_range] at h
  --> h : 0 ≤ ∑ i, ∑ i_1, x ↑i * ((if ↑i = ↑i_1 then if ↑i = 0 then 1000 else c * w ↑i - √(∑ i, w ↑i ^ 2) * ε else 0) - ∑ i_2, w ↑i_2 * M ↑i_2 ↑i_2 ↑i ↑i_1) * x ↑i_1
  generalize √(∑ a : Fin d, w a ^ 2) = n at *
  --> n : ℝ
  --> k : ((fun p => if p.1 = p.2 then w ↑p.1 else 0) ⬝ᵥ (gate X X - of fun a b => M ↑a.1 ↑a.2 ↑b.1 ↑b.2) *ᵥ fun p => vecMulVec (x ∘ Fin.val) (x ∘ Fin.val) p.1 p.2) ≤ n * (ε * (len (x ∘ Fin.val) * len (x ∘ Fin.val)))
  --> h : 0 ≤ ∑ i, ∑ i_1, x ↑i * ((if ↑i = ↑i_1 then if ↑i = 0 then 1000 else c * w ↑i - n * ε else 0) - ∑ i_2, w ↑i_2 * M ↑i_2 ↑i_2 ↑i ↑i_1) * x ↑i_1
  simp only [mul_sub _ (ite ..), sub_mul, sum_sub_distrib, mul_ite, ite_mul, e, Fin.val_inj, mul_zero, zero_mul, sum_ite_eq, mem_univ, if_true, mul_assoc c, ← mul_sum] at h
  --> h : 0 ≤ c * ∑ i, w ↑i * x ↑i ^ 2 - n * ε * ∑ i, x ↑i ^ 2 - ∑ x_1, ∑ x_2, (x ↑x_1 * ∑ i, w ↑i * M ↑i ↑i ↑x_1 ↑x_2) * x ↑x_2
  rw [← sq, len_sq, sub_mulVec, dotProduct_sub] at k
  --> k : ((… ⬝ᵥ gate X X *ᵥ …) - (fun p => if p.1 = p.2 then w ↑p.1 else 0) ⬝ᵥ (of fun a b => M ↑a.1 ↑a.2 ↑b.1 ↑b.2) *ᵥ fun p => vecMulVec (x ∘ Fin.val) (x ∘ Fin.val) p.1 p.2) ≤ n * (ε * ∑ i, (x ∘ Fin.val) i ^ 2)
  simp only [dotProduct, Fintype.sum_prod_type, ite_mul, zero_mul, sum_ite_eq, mem_univ, if_true, mulVec, of_apply, vecMulVec_apply, Function.comp] at k ⊢
  --> k : ∑ x_1, w ↑x_1 * ∑ x_2, ∑ x_3, gate X X (x_1, x_1) (x_2, x_3) * (x ↑x_2 * x ↑x_3) - ∑ x_1, w ↑x_1 * ∑ x_2, ∑ x_3, M ↑x_1 ↑x_1 ↑x_2 ↑x_3 * (x ↑x_2 * x ↑x_3) ≤ n * (ε * ∑ x_1, x ↑x_1 ^ 2)
  --> ⊢ ∑ x_1, w ↑x_1 * ∑ x_2, (∑ x_3, X x_2 x_1 x_3 * x ↑x_3) ^ 2 ≤ c * ∑ x_1, w ↑x_1 * x ↑x_1 ^ 2
  have e1 : ∑ b : Fin d, ∑ b' : Fin d, x b * (∑ a : Fin d, w a * M a a b b') * x b' = ∑ a : Fin d, w a * ∑ b : Fin d, ∑ b' : Fin d, M a a b b' * (x b * x b') := by
    simp only [mul_sum, sum_mul]; rw [sum_comm_cycle]; /-> ⊢ ∑ z, ∑ x_1, ∑ y, x ↑x_1 * (w ↑z * M ↑z ↑z ↑x_1 ↑y) * x ↑y = ∑ x_1, ∑ x_2, ∑ i, w ↑x_1 * (M ↑x_1 ↑x_1 ↑x_2 ↑i * (x ↑x_2 * x ↑i)) -/ ac_rfl
  have e2 (a) : ∑ s, (∑ b, X s a b * x b) ^ 2 = ∑ b, ∑ b', gate X X (a, a) (b, b') * (x b * x b') := by
    simp only [sq, sum_mul_sum]; simp only [gate, Matrix.sum_apply, kroneckerMap_apply, sum_mul, mul_mul_mul_comm _ (x _)]; /-> ⊢ ∑ x_1, ∑ x_2, ∑ x_3, X x_1 a x_2 * X x_1 a x_3 * (x ↑x_2 * x ↑x_3) = ∑ x_1, ∑ x_2, ∑ i, X i a x_1 * X i a x_2 * (x ↑x_1 * x ↑x_2) -/ exact sum_comm_cycle.symm
  simp only [e2]
  --> ⊢ ∑ x_1, w ↑x_1 * ∑ b, ∑ b', gate X X (x_1, x_1) (b, b') * (x ↑b * x ↑b') ≤ c * ∑ x_1, w ↑x_1 * x ↑x_1 ^ 2
  linarith only [h, k, e1]

end Zip

end

section -- Tube.Crude




/-! The crude bounds for the four-leg channels. -/

namespace Zip.Wide
open Matrix Finset Cyl Hex Numerics1 Chan NL Tube
open scoped Kronecker

variable {e e2 d w g g2 n i c : ℕ}

def sec4 {k l m n : ℕ} (a : (Fin k × Fin l) × Fin m × Fin n) : ℕ := 4 * sec2 a.1 + sec2 a.2

lemma sec4_lt (a : St c) : sec4 a < 16 := by simp only [sec4, sec2, sec1]; /-> ⊢ 4 * (2 * min (↑a.1.1) 1 + min (↑a.1.2) 1) + (2 * min (↑a.2.1) 1 + min (↑a.2.2) 1) < 16 -/ omega

lemma len_le {M : Matrix (St c) (St c) ℝ} (w k0 : ℕ)
    (h : ∀ j k, Blk M sec4 j k (if w < 2 then wideLayer c w j k else ∑ l ∈ range 16, wideLayer c 0 j l * wideLayer c 1 l k))
    {z : St c → ℝ} (hz : ∀ a, sec4 a < k0 → z a = 0) : len (M *ᵥ z) ≤ wideNorm c w k0 * len z := by
  unfold wideNorm
  --> ⊢ len (M *ᵥ z) ≤ √√√√√√√(∑ j ∈ range 16, ∑ k ∈ range 16, wideNorm.G c w k0 6 j k ^ 2) * len z
  exact Blk.len_le sec4_lt h (sqLe_squares (wideNorm.G.eq_def c w k0)) hz

noncomputable def rounded (e d : ℕ) : Ten (Fin d) (Fin d) (Fin d) := fun s => of fun a b => tubeVal (wideQ (wideAt e a b + s))

variable [Tube.Wide.Holds]

noncomputable def approx (e e2 d : ℕ) : Matrix (Fin d × Fin d) (Fin d × Fin d) ℝ := of fun a b => wideEntry e e2 a.1 a.2 b.1 b.2 / 16777216 - 2

lemma approx_le (h : Side e d) (he : e / 2 = e2 / 2) : frob (gate (vtx e d) (vtx e2 d) - approx e e2 d) ≤ wideErr e e2 := by
  rw [wideErr, h.d_eq, ← sub_add_sub_cancel' (gate (rounded e d) (rounded e2 d))]
  --> ⊢ frob (gate (rounded e d) (rounded e2 d) - approx e e2 d + (gate (vtx e d) (vtx e2 d) - gate (rounded e d) (rounded e2 d))) ≤ ↑d ^ 2 / 8388608 + (wideLen e 1 * (wideLen e2 1 + wideLen e2 0) + wideLen e 0 * wideLen e2 1)
  refine (frob_add_le ..).trans (add_le_add (Real.sqrt_le_iff.2 ⟨by positivity, (sum_le_card_nsmul _ _ (8388608⁻¹ ^ 2) fun x _ => ?_).trans_eq ?_⟩) ?_)
  --> x : (Fin d × Fin d) × Fin d × Fin d;  x✝ : x ∈ univ
  --> ⊢ (fun p => (gate (rounded e d) (rounded e2 d) - approx e e2 d) p.1 p.2) x ^ 2 ≤ 8388608⁻¹ ^ 2
  · obtain rfl := h.d_eq
    --> h : Side e (hxDim (e / 2))
    --> x : (Fin (hxDim (e / 2)) × Fin (hxDim (e / 2))) × Fin (hxDim (e / 2)) × Fin (hxDim (e / 2))
    --> ⊢ (fun p => (gate (rounded e (hxDim (e / 2))) (rounded e2 (hxDim (e / 2))) - approx e e2 (hxDim (e / 2))) p.1 p.2) x ^ 2 ≤ 8388608⁻¹ ^ 2
    have := entry_near (Tube.Wide.Holds.small e h.lt _ x.1.1.2 _ x.2.1.2) (Tube.Wide.Holds.small e2 (by have := h.lt; omega) x.1.2 (he ▸ x.1.2.2) x.2.2 (he ▸ x.2.2.2))
      (x := fun s => wideQ (_ + s)) (y := fun s => wideQ (_ + s)) (D := wideDist (wideAt e x.1.1 x.2.1) (wideAt e2 x.1.2 x.2.2) _) rfl rfl (sum_congr (by rw [he]) fun _ _ => rfl)
    --> this : |∑ s ∈ range (hxDim (e / 2)), tubeVal (wideQ (wideAt e ↑x.1.1 ↑x.2.1 + s)) * tubeVal (wideQ (wideAt e2 ↑x.1.2 ↑x.2.2 + s)) - tubeVal ((wideSq e ↑x.1.1 ↑x.2.1 + wideSq e2 ↑x.1.2 ↑x.2.2 + 4611686018427387904 - wideDist (wideAt e ↑x.1.1 ↑x.2.1) (wideAt e2 ↑x.1.2 ↑x.2.2) (hxDim (e / 2))) / 2147483648)| ≤ 1073741824⁻¹
    simp only [Matrix.sub_apply, gate, Matrix.sum_apply, kroneckerMap_apply, rounded, approx, of_apply, wideEntry]
    --> ⊢ (∑ c, tubeVal (wideQ (wideAt e ↑x.1.1 ↑x.2.1 + ↑c)) * tubeVal (wideQ (wideAt e2 ↑x.1.2 ↑x.2.2 + ↑c)) - (↑((wideSq e ↑x.1.1 ↑x.2.1 + wideSq e2 ↑x.1.2 ↑x.2.2 + 4611686018427387904 - wideDist (wideAt e ↑x.1.1 ↑x.2.1) (wideAt e2 ↑x.1.2 ↑x.2.2) (hxDim (e / 2))) / 2147483648 % 4294967296 / 64) / 16777216 - 2)) ^ 2 ≤ 8388608⁻¹ ^ 2
    rw [sum_range, val_eq (_ / _), abs_le] at this
    generalize _ % 4294967296 = n at this ⊢
    --> n : ℕ
    --> this : -1073741824⁻¹ ≤ ∑ i, tubeVal (wideQ (wideAt e ↑x.1.1 ↑x.2.1 + ↑i)) * tubeVal (wideQ (wideAt e2 ↑x.1.2 ↑x.2.2 + ↑i)) - (↑n / 1073741824 - 2) ∧ ∑ i, tubeVal (wideQ (wideAt e ↑x.1.1 ↑x.2.1 + ↑i)) * tubeVal (wideQ (wideAt e2 ↑x.1.2 ↑x.2.2 + ↑i)) - (↑n / 1073741824 - 2) ≤ 1073741824⁻¹
    --> ⊢ (… - (↑(n / 64) / 16777216 - 2)) ^ 2 ≤ 8388608⁻¹ ^ 2
    obtain ⟨a, b⟩ : n / 64 * 64 ≤ n ∧ n ≤ n / 64 * 64 + 64 := by omega
    generalize n / 64 = m at a b ⊢
    --> m : ℕ;  a : m * 64 ≤ n;  b : n ≤ m * 64 + 64  ⊢ (… - (↑m / 16777216 - 2)) ^ 2 ≤ 8388608⁻¹ ^ 2
    rify at a b
    --> a : ↑m * 64 ≤ ↑n;  b : ↑n ≤ ↑m * 64 + 64
    apply sq_le_sq' <;> linarith only [this.1, this.2, a, b]
  --> ⊢ #univ • 8388608⁻¹ ^ 2 = (↑d ^ 2 / 8388608) ^ 2
  · simp; /-> ⊢ ↑d * ↑d * (↑d * ↑d) * (8388608 ^ 2)⁻¹ = (↑d ^ 2 / 8388608) ^ 2 -/ ring
  --> ⊢ frob … ≤ … + wideLen e 0 * wideLen e2 1
  let f (X : Ten (Fin d) (Fin d) (Fin d)) (z : (_ × _) × _) := X z.2 z.1.1 z.1.2
  convert! len_join_sub (f (vtx e d)) (f (rounded e d)) (f (vtx e2 d)) (f (rounded e2 d)) (join (f (rounded e d)) (f (rounded e2 d))) using 1
  --> ⊢ … = len (join (f (vtx e d)) (f (vtx e2 d)) - join (f (rounded e d)) (f (rounded e2 d)))
  · rw [frob, len, len, ← (Equiv.prodProdProdComm ..).sum_comp]
    --> ⊢ √(∑ i, … ((Equiv.prodProdProdComm (Fin d) (Fin d) (Fin d) (Fin d)) i).1 ((Equiv.prodProdProdComm (Fin d) (Fin d) (Fin d) (Fin d)) i).2 ^ 2) = √(∑ i, … i ^ 2)
    simp [gate, join, f, Matrix.sum_apply]
  --> ⊢ … = len (f (vtx e d) - f (rounded e d)) * (len (f (vtx e2 d) - f (rounded e2 d)) + len (f (rounded e2 d))) + len (f (rounded e d)) * len (f (vtx e2 d) - f (rounded e2 d)) + len (join (f (rounded e d)) (f (rounded e2 d)) - join (f (rounded e d)) (f (rounded e2 d)))
  · simp only [wideLen, ← he, h.d_eq]
    simp [len, sum_range, Fintype.sum_prod_type, f, rounded]

lemma cols (h : Side e d) (he : e / 2 = e2 / 2) (j) {k} (hk : k < 2) : Blk (gate (vtx e d) (vtx e2 d)) sec2 j k (wideCols e e2 j k) := by
  rw [← add_sub_cancel (approx e e2 d) (gate _ _)]
  --> ⊢ Blk (approx e e2 d + (gate (vtx e d) (vtx e2 d) - approx e e2 d)) sec2 j k (wideCols e e2 j k)
  refine (Blk.of_psd h.d_pos hk (fun b c => ?_) fun hj => h.d_eq ▸ Tube.Wide.Holds.gram e h.lt _ (e2.mod_lt two_pos) j hj k hk).add_frob (approx_le h he)
  --> b c : Fin d
  --> ⊢ ↑(wideGram e (e2 % 2) j (min ↑b ↑c) (max ↑b ↑c)) / 281474976710656 - 4 * ↑d ^ 2 = ∑ r with sec2 r = j, approx e e2 d r (⟨0, ⋯⟩, b) * approx e e2 d r (⟨0, ⋯⟩, c)
  · wlog le : b.1 ≤ c generalizing b c
    --> this : ∀ (b c : Fin d), ↑b ≤ ↑c → ↑(wideGram e (e2 % 2) j (min ↑b ↑c) (max ↑b ↑c)) / 281474976710656 - 4 * ↑d ^ 2 = ∑ r with sec2 r = j, approx e e2 d r (⟨0, ⋯⟩, b) * approx e e2 d r (⟨0, ⋯⟩, c)
    --> le : ¬↑b ≤ ↑c
    · simpa only [min_comm, max_comm, mul_comm] using this c b (le_of_not_ge le)
    --> le : ↑b ≤ ↑c
    have mul (x y : ℕ) (hx : x ≤ 67108864) (hy : y ≤ 67108864) : wideMul x y = ((x / 16777216 - 2) * (y / 16777216 - 2) + 4 : ℝ) * 281474976710656 := by
      rw [wideMul, Nat.cast_sub (by linarith [mul_add_mul_le_mul_add_mul hx hy, (x * y).zero_le])]
      --> ⊢ ↑(2251799813685248 + x * y) - ↑(33554432 * (x + y)) = …
      push_cast; /-> ⊢ 2251799813685248 + ↑x * ↑y - 33554432 * (↑x + ↑y) = … -/ ring
    rw [min_eq_left le, max_eq_right le, wideGram, h.d_eq, if_pos ⟨le, c.2⟩, sub_eq_iff_eq_add, show 4 * (d : ℝ) ^ 2 = ∑ _ : Fin d × Fin d, 4 by simp [sq, mul_comm]]
    --> ⊢ ↑(∑ nlI ∈ range d, ∑ a2 ∈ range d, if 2 * min nlI 1 + min a2 1 = j then wideMul (wideC e (e2 % 2) (↑b) nlI a2) (wideC e (e2 % 2) (↑c) nlI a2) else 1125899906842624) / 281474976710656 = … + ∑ x, 4
    rw [sum_filter, ← sum_add_distrib]
    --> ⊢ … = ∑ x, ((if sec2 x = j then approx e e2 d x (⟨0, ⋯⟩, b) * approx e e2 d x (⟨0, ⋯⟩, c) else 0) + 4)
    simp only [sum_range, Fintype.sum_prod_type, Nat.cast_sum, sum_div, wideC, h.d_eq, max_lt_iff, Fin.is_lt, and_self, if_true, sec2, sec1]
    --> ⊢ ∑ x, ∑ i, ↑(if 2 * min (↑x) 1 + min (↑i) 1 = j then wideMul (wideEntry e (e / 2 * 2 + e2 % 2) (↑x) (↑i) 0 ↑b) (wideEntry e (e / 2 * 2 + e2 % 2) (↑x) (↑i) 0 ↑c) else 1125899906842624) / 281474976710656 = ∑ x, ∑ x_1, ((if 2 * min (↑x) 1 + min (↑x_1) 1 = j then approx e e2 d (x, x_1) (⟨0, ⋯⟩, b) * approx e e2 d (x, x_1) (⟨0, ⋯⟩, c) else 0) + 4)
    rw [he, Nat.div_add_mod']
    --> ⊢ ∑ x, ∑ i, ↑(if 2 * min (↑x) 1 + min (↑i) 1 = j then wideMul (wideEntry e e2 (↑x) (↑i) 0 ↑b) (wideEntry e e2 (↑x) (↑i) 0 ↑c) else 1125899906842624) / 281474976710656 = …
    congr! 2 with a _ a2
    --> a : Fin d;  a✝¹ : a ∈ univ;  a2 : Fin d;  a✝ : a2 ∈ univ
    --> ⊢ ↑(if 2 * min (↑a) 1 + min (↑a2) 1 = j then wideMul (wideEntry e e2 (↑a) (↑a2) 0 ↑b) (wideEntry e e2 (↑a) (↑a2) 0 ↑c) else 1125899906842624) / 281474976710656 = (if 2 * min (↑a) 1 + min (↑a2) 1 = j then approx e e2 d (a, a2) (⟨0, ⋯⟩, b) * approx e e2 d (a, a2) (⟨0, ⋯⟩, c) else 0) + 4
    by_cases H : 2 * min a.1 1 + min a2.1 1 = j <;> simp only [H, if_true, if_false]
    --> H : 2 * min (↑a) 1 + min (↑a2) 1 = j
    --> ⊢ ↑(wideMul (wideEntry e e2 (↑a) (↑a2) 0 ↑b) (wideEntry e e2 (↑a) (↑a2) 0 ↑c)) / 281474976710656 = … + 4
    · rw [mul _ _ (by rw [wideEntry]; omega) (by rw [wideEntry]; omega)]; /-> ⊢ ((↑(wideEntry e e2 (↑a) (↑a2) 0 ↑b) / 16777216 - 2) * (↑(wideEntry e e2 (↑a) (↑a2) 0 ↑c) / 16777216 - 2) + 4) * 281474976710656 / 281474976710656 = … -/ simp [approx]
    --> H : ¬2 * min (↑a) 1 + min (↑a2) 1 = j  ⊢ ↑1125899906842624 / 281474976710656 = 0 + 4
    · norm_num

lemma perron (h : Side e d) : Perron (vtx e d) |wideTop (e / 2)| :=
  .of_psd (w := wideW e) (M := fun a a' b c => wideEntry e e a a' b c / 16777216 - 2) (fun _ => by unfold wideW; positivity) (approx_le h rfl) (h.d_eq ▸ Tube.Wide.Holds.top e h.lt)

lemma blocks (h : Side e d) (h2 : Side e2 d) (he : e / 2 = e2 / 2) (j k) :
    Blk (gate (vtx e d) (vtx e2 d)) sec2 j k (wideCol e e2 (max j k) (min j k)) := by
  wlog le : k ≤ j generalizing j k
  --> this : ∀ (j k : ℕ), k ≤ j → Blk (gate (vtx e d) (vtx e2 d)) sec2 j k (wideCol e e2 (max j k) (min j k))
  --> le : ¬k ≤ j
  · rw [max_comm, min_comm]; /-> ⊢ Blk (gate (vtx e d) (vtx e2 d)) sec2 j k (wideCol e e2 (max k j) (min k j)) -/ exact (this k j (by omega)).symm (gate_sym h.vertex.sym h2.vertex.sym)
  --> le : k ≤ j
  rw [wideCol, max_eq_left le, min_eq_right le]
  --> ⊢ Blk (gate (vtx e d) (vtx e2 d)) sec2 j k (if k < 2 then wideCols e e2 j k else if k < 3 then wideCols e2 e (if j = 2 then 1 else j) 1 else |wideTop (e / 2)|)
  split
  --> h✝ : k < 2  ⊢ Blk (gate (vtx e d) (vtx e2 d)) sec2 j k (wideCols e e2 j k)
  · exact cols h he j ‹_›
  --> h✝ : ¬k < 2  ⊢ Blk (gate (vtx e d) (vtx e2 d)) sec2 j k (if k < 3 then … else |wideTop (e / 2)|)
  split
  --> h✝ : k < 3  ⊢ Blk (gate (vtx e d) (vtx e2 d)) sec2 j k (wideCols e2 e (if j = 2 then 1 else j) 1)
  · refine (cols h2 he.symm _ one_lt_two).swap ?_ ?_ <;> grind [sec2, sec1]
  --> h✝ : ¬k < 3  ⊢ Blk (gate (vtx e d) (vtx e2 d)) sec2 j k |wideTop (e / 2)|
  obtain ⟨rfl, rfl⟩ | hj : j = 3 ∧ k = 3 ∨ 4 ≤ j := by omega
  --> ⊢ Blk (gate (vtx e d) (vtx e2 d)) sec2 3 3 |wideTop (e / 2)|
  · exact Perron.blk h.vertex.sym h2.vertex.sym (abs_nonneg _) (perron h) (he ▸ perron h2)
  refine ⟨abs_nonneg _, fun u z => ?_⟩
  --> u z : Fin d × Fin d → ℝ
  --> ⊢ cut sec2 u j ⬝ᵥ gate (vtx e d) (vtx e2 d) *ᵥ cut sec2 z k ≤ |wideTop (e / 2)| * slen sec2 u j * slen sec2 z k
  simp [cut_dot, slen, fun r : Fin d × Fin d => ((sec2_lt r).trans_le hj).ne]

lemma vertices (h : Side e d) (h2 : Side e2 d) (he : e / 2 = e2 / 2) (j k) (_ : min j k < 3) :
    Blk (gate (vtx e d) (vtx e2 d)) sec2 j k (wideCol e e2 (max j k) (min j k)) := blocks h h2 he j k

omit [Tube.Wide.Holds] in
lemma leg_even (h : Side (g / 2) d) (hg : g % 2 = 0) : tubeN g = d ∧ leg w g d d = vtx (wideSide w g) d :=
  ⟨by simp [tubeN, hg, h.d_eq], by ext; /-> x✝ i✝ j✝ : Fin d  ⊢ leg w g d d x✝ i✝ j✝ = vtx (wideSide w g) d x✝ i✝ j✝ -/ simp [leg, tubeT, hg, wideSide]⟩

omit [Tube.Wide.Holds] in
lemma leg_odd (hg : g % 2 ≠ 0) (hw : w ≠ 0) : leg w g d _ = gam (g / 2) d := by
  ext; /-> x✝ : Fin d;  i✝ j✝ : Fin (hxChi (g / 2))  ⊢ leg w g d (hxChi (g / 2)) x✝ i✝ j✝ = gam (g / 2) d x✝ i✝ j✝ -/ simp [-Nat.mod_two_not_eq_zero, leg, tubeT, hg, hw]

omit [Tube.Wide.Holds] in
lemma side (h : Side (g / 2) d) : Side (wideSide w g) d := by unfold wideSide; split; /-> h✝ : w = 0  ⊢ Side (zipOther (g / 2)) d -/ exacts [h.other, h]

lemma maj_leg (h : Side (g / 2) d) : Hex.Sym (leg w g d (tubeN g)) ∧ Maj (leg w g d (tubeN g)) ⟨0, h.d_pos⟩ sec1 (wideLeg w g) := by
  unfold wideLeg
  --> ⊢ Hex.Sym (leg w g d (tubeN g)) ∧ Maj (leg w g d (tubeN g)) ⟨0, ⋯⟩ sec1 fun i j k => if g % 2 = 0 then blkV (wideSide w g) i j k else if w = 0 then ↑(if i = 0 ∧ j = k then 1 else 0) else blkGam (g / 2) i j k
  split_ifs with hg hw
  --> hg : g % 2 = 0
  --> ⊢ Hex.Sym (leg w g d (tubeN g)) ∧ Maj (leg w g d (tubeN g)) ⟨0, ⋯⟩ sec1 fun i j k => blkV (wideSide w g) i j k
  · rw [(leg_even (w := w) h hg).1, (leg_even h hg).2]
    --> ⊢ Hex.Sym (vtx (wideSide w g) d) ∧ Maj (vtx (wideSide w g) d) ⟨0, ⋯⟩ sec1 fun i j k => blkV (wideSide w g) i j k
    exact ⟨(side h).vertex.sym, maj_vtx (side h)⟩
  swap
  --> hg : ¬g % 2 = 0;  hw : ¬w = 0
  --> ⊢ Hex.Sym (leg w g d (tubeN g)) ∧ Maj (leg w g d (tubeN g)) ⟨0, ⋯⟩ sec1 fun i j k => blkGam (g / 2) i j k
  · rw [tubeN, if_neg hg, leg_odd hg hw]
    --> ⊢ Hex.Sym (gam (g / 2) d) ∧ Maj (gam (g / 2) d) ⟨0, ⋯⟩ sec1 fun i j k => blkGam (g / 2) i j k
    exact ⟨h.sym, maj_gam h⟩
  --> hg : ¬g % 2 = 0;  hw : w = 0
  --> ⊢ Hex.Sym (leg w g d (tubeN g)) ∧ Maj (leg w g d (tubeN g)) ⟨0, ⋯⟩ sec1 fun i j k => ↑(if i = 0 ∧ j = k then 1 else 0)
  have e (s a b) : leg w g d (tubeN g) s a b = if s = ⟨0, h.d_pos⟩ then if a = b then hxSig (g / 2) a else 0 else 0 := by
    simp only [leg, tubeT, hg, hw, of_apply, if_true, if_false, Fin.ext_iff, ite_and]
  refine ⟨fun _ a _ => by simp +contextual [e, @eq_comm _ a], fun _ _ _ => Nat.cast_nonneg _, fun i j k z => ?_⟩
  --> i j k : ℕ;  z : Fin (tubeN g) → ℝ
  --> ⊢ ∑ t with sec ⟨0, ⋯⟩ t = i, slen sec1 (leg w g d (tubeN g) t *ᵥ cut sec1 z k) j ^ 2 ≤ (↑(if i = 0 ∧ j = k then 1 else 0) * slen sec1 z k) ^ 2
  have e' (t z) : slen sec1 (leg w g d (tubeN g) t *ᵥ z) j = if t = ⟨0, h.d_pos⟩ then slen sec1 z j else 0 := by
    split_ifs with ht <;> simp [slen, mulVec, dotProduct, e, ht, mul_pow, sq (hxSig ..), hxSig_mul_self]
  have c : slen sec1 (cut sec1 z k) j = if j = k then slen sec1 z k else 0 := by
    split_ifs with ht <;> simp +contextual [slen, cut, sum_filter, ht]
  simp [e', c, ite_and, show sec (⟨0, h.d_pos⟩ : Fin d) ⟨0, h.d_pos⟩ = 0 from if_pos rfl, @eq_comm _ i]

variable (hc : c < 6 * hxSlabs)
include hc

omit [Tube.Wide.Holds] hc in
lemma leg_slab {q} (_ : q < 4) : tubeLeg c q / 2 / 2 = c / 6 := by unfold tubeLeg; /-> ⊢ ((2 * if q % 2 = 0 then 2 * (c / 6) else c / 3) + (c % 3 + q / 2) / 2) / 2 / 2 = c / 6 -/ split <;> omega

omit [Tube.Wide.Holds] in
lemma leg_side {q} (hq : q < 4) : Side (tubeLeg c q / 2) (hxDim (c / 6)) :=
  have := leg_slab (c := c) hq
  ⟨by omega, congrArg _ (by omega)⟩

lemma G_sym {q q'} (h : q < 4) (h' : q' < 4) : (G c w q q')ᵀ = G c w q q' :=
  gate_sym (maj_leg (leg_side hc h)).1 (maj_leg (leg_side hc h')).1

lemma blk_G {q q'} (h : q < 4) (h' : q' < 4) (j k) : Blk (G c w q q') sec2 j k (wideGate w (tubeLeg c q) (tubeLeg c q') j k) := by
  have a := leg_side hc h
  --> a : Side (tubeLeg c q / 2) (hxDim (c / 6))
  have b := leg_side hc h'
  --> b : Side (tubeLeg c q' / 2) (hxDim (c / 6))
  simp only [wideGate]
  --> ⊢ Blk (G c w q q') sec2 j k (if tubeLeg c q % 2 = 0 ∧ tubeLeg c q' % 2 = 0 then wideCol (wideSide w (tubeLeg c q)) (wideSide w (tubeLeg c q')) (max j k) (min j k) else min (widePair w (tubeLeg c q) (tubeLeg c q') j k) (widePair w (tubeLeg c q) (tubeLeg c q') k j))
  split_ifs with H
  --> H : tubeLeg c q % 2 = 0 ∧ tubeLeg c q' % 2 = 0
  --> ⊢ Blk (G c w q q') sec2 j k (wideCol (wideSide w (tubeLeg c q)) (wideSide w (tubeLeg c q')) (max j k) (min j k))
  · unfold G Ix
    --> ⊢ Blk (gate (leg w (tubeLeg c q) (hxDim (c / 6)) (tubeN (tubeLeg c q))) (leg w (tubeLeg c q') (hxDim (c / 6)) (tubeN (tubeLeg c q')))) sec2 j k …
    rw [(leg_even (w := w) a H.1).1, (leg_even (w := w) b H.2).1, (leg_even a H.1).2, (leg_even b H.2).2]
    --> ⊢ Blk (gate (vtx (wideSide w (tubeLeg c q)) (hxDim (c / 6))) (vtx (wideSide w (tubeLeg c q')) (hxDim (c / 6)))) sec2 j k …
    have e (g) : wideSide w g / 2 = g / 2 / 2 := by grind only [wideSide, zipOther]
    exact blocks (side (w := w) a) (side (w := w) b) (by rw [e, e, leg_slab h, leg_slab h']) j k
  --> H : ¬(tubeLeg c q % 2 = 0 ∧ tubeLeg c q' % 2 = 0)  ⊢ Blk (G c w q q') sec2 j k (min … …)
  have := (maj_leg (w := w) a).2.gate (maj_leg (w := w) b).2 fun t => IsSymm.ext fun x y => (maj_leg a).1 t y x
  --> this : ∀ (j k : ℕ), Blk (gate (leg w (tubeLeg c q) (hxDim (c / 6)) (tubeN (tubeLeg c q))) (leg w (tubeLeg c q') (hxDim (c / 6)) (tubeN (tubeLeg c q')))) sec2 j k (∑ i ∈ range 2, ∑ l ∈ range 4, (if l % 2 = j % 2 then wideLeg w (tubeLeg c q) i (l / 2) (j / 2) else 0) * if l / 2 = k / 2 then wideLeg w (tubeLeg c q') i (l % 2) (k % 2) else 0)
  exact (this j k).min ((this k j).symm (G_sym hc h h'))

omit [Tube.Wide.Holds] in
lemma frob_G {q q'} (h : q < 4) (h' : q' < 4) : ∑ x : _ × _, G c 1 q q' x.1 x.2 ^ 2 ≤ wideFrob (tubeLeg c q) * wideFrob (tubeLeg c q') := by
  have a := leg_side hc h
  --> a : Side (tubeLeg c q / 2) (hxDim (c / 6))
  have b := leg_side hc h'
  --> b : Side (tubeLeg c q' / 2) (hxDim (c / 6))
  have {g d} (a : Side (g / 2) d) : ∑ s, ∑ a, ∑ b, leg 1 g d (tubeN g) s a b ^ 2 ≤ wideFrob g := by
    unfold wideFrob
    --> ⊢ ∑ s, ∑ a, ∑ b, leg 1 g d (tubeN g) s a b ^ 2 ≤ if g % 2 = 0 then chanFrobV (g / 2) else chanFrobGam (g / 2)
    split_ifs with H
    --> H : g % 2 = 0  ⊢ ∑ s, ∑ a, ∑ b, leg 1 g d (tubeN g) s a b ^ 2 ≤ chanFrobV (g / 2)
    · rw [(leg_even (w := 1) a H).1, (leg_even a H).2, frob_vtx a]; /-> ⊢ ∑ s, ∑ a, ∑ b, vtx (wideSide 1 g) d s a b ^ 2 ≤ ∑ s, ∑ a, ∑ b, vtx (g / 2) d s a b ^ 2 -/ rfl
    --> H : ¬g % 2 = 0  ⊢ ∑ s, ∑ a, ∑ b, leg 1 g d (tubeN g) s a b ^ 2 ≤ chanFrobGam (g / 2)
    · rw [tubeN, if_neg H, leg_odd H one_ne_zero]; /-> ⊢ ∑ s, ∑ a, ∑ b, gam (g / 2) d s a b ^ 2 ≤ chanFrobGam (g / 2) -/ exact Blk.frob_le a
  exact (frob_gate ..).trans (mul_le_mul (this a) (this b) (by positivity) (le_trans (by positivity) (this a)))

end Zip.Wide

namespace Tube
open Matrix Finset Numerics1 Cyl Zip Zip.Wide

theorem crude [Tube.Wide.Holds] {c : ℕ} (hc : c < 6 * hxSlabs) (o : St c)
    (ho : o.1.1.val = 0 ∧ o.1.2.val = 0 ∧ o.2.1.val = 0 ∧ o.2.2.val = 0) :
    Chan.Crude (F1 c) (F2 c) o (tubeOff c) (tubeOp c) (tubeFrob c) := by
  obtain ⟨h0, h1, h2, h3⟩ : 0 < 4 ∧ 1 < 4 ∧ 2 < 4 ∧ 3 < 4 := by decide
  have b1 : ∀ j k, Blk (F1 c) sec4 j k (wideLayer c 0 j k) :=
    Blk.kron (blk_G hc h0 h1) (blk_G hc h2 h3) (.refl _) sec4_lt (wideSec 0 0) (wideSec 0 1) fun a b j => by
      --> a : Ix c 0 × Ix c 1;  b : Ix c 2 × Ix c 3;  j : ℕ
      --> ⊢ sec4 ((Equiv.refl ((Ix c 0 × Ix c 1) × Ix c 2 × Ix c 3)).symm (a, b)) = j ↔ sec2 a = wideSec 0 0 j ∧ sec2 b = wideSec 0 1 j
      have := sec2_lt a
      --> this : sec2 a < 4
      have := sec2_lt b
      --> this : sec2 b < 4
      simp [sec4, wideSec]; /-> ⊢ 4 * sec2 a + sec2 b = j ↔ (sec2 a = if 16 ≤ j then 4 else j / 4) ∧ sec2 b = if 16 ≤ j then 4 else j % 4 -/ split <;> omega
  have b2 : ∀ j k, Blk (F2 c) sec4 j k (wideLayer c 1 j k) :=
    Blk.kron (blk_G hc h0 h2) (blk_G hc h1 h3) _ sec4_lt (wideSec 1 0) (wideSec 1 1) fun a b j => by
      --> a : Ix c 0 × Ix c 2;  b : Ix c 1 × Ix c 3;  j : ℕ
      --> ⊢ sec4 ((Equiv.prodProdProdComm (Ix c 0) (Ix c 1) (Ix c 2) (Ix c 3)).symm (a, b)) = j ↔ sec2 a = wideSec 1 0 j ∧ sec2 b = wideSec 1 1 j
      have := sec1_lt a.1; have := sec1_lt a.2; have := sec1_lt b.1; have := sec1_lt b.2
      --> this✝² : sec1 a.1 < 2;  this✝¹ : sec1 a.2 < 2;  this✝ : sec1 b.1 < 2;  this : sec1 b.2 < 2
      simp [sec4, sec2, wideSec]; split
      --> h✝ : 16 ≤ j
      --> ⊢ 4 * (2 * sec1 a.1 + sec1 b.1) + (2 * sec1 a.2 + sec1 b.2) = j ↔ 2 * sec1 a.1 + sec1 a.2 = 4 ∧ 2 * sec1 b.1 + sec1 b.2 = 4
      · omega
      --> h✝ : ¬16 ≤ j
      --> ⊢ 4 * (2 * sec1 a.1 + sec1 b.1) + (2 * sec1 a.2 + sec1 b.2) = j ↔ 2 * sec1 a.1 + sec1 a.2 = 2 * (j / 8) + j / 2 % 2 ∧ 2 * sec1 b.1 + sec1 b.2 = 2 * (j / 4 % 2) + j % 2
      · interval_cases j <;> omega
  have o1 : OpLe (F1 c) (wideNorm c 0 0) := ⟨Real.sqrt_nonneg _, fun z => Wide.len_le 0 0 b1 (by simp)⟩
  rw [Tube.Wide.Holds.tubeOff_eq, Tube.Wide.Holds.tubeOp_eq, Tube.Wide.Holds.tubeFrob_eq]
  --> ⊢ Chan.Crude (F1 c) (F2 c) o (wideNorm c 2 1) (max (wideNorm c 0 0) (wideNorm c 1 0)) (wideNorm c 0 0 * √(wideFrob (tubeLeg c 0) * wideFrob (tubeLeg c 2) * (wideFrob (tubeLeg c 1) * wideFrob (tubeLeg c 3))))
  refine ⟨?_, ?_, ⟨le_max_of_le_left o1.1, fun z => (o1.le z).trans (mul_le_mul_of_nonneg_right (le_max_left ..) (len_nonneg z))⟩,
    ⟨le_max_of_le_left o1.1, fun z => (Wide.len_le 1 0 b2 (by simp)).trans (mul_le_mul_of_nonneg_right (le_max_right ..) (len_nonneg z))⟩,
    Real.sqrt_nonneg _, fun z hz => Wide.len_le 2 1 (Chan.blk_mul sec4_lt b1 b2) fun a ha => ?_, o1.frob_mul (Real.sqrt_le_sqrt ?_)⟩
  --> ⊢ (F1 c)ᵀ = F1 c
  iterate 2 simp [F1, F2, ← kroneckerMap_transpose, Wide.G_sym hc]
  --> z : St c → ℝ;  hz : z o = 0
  --> a : (Fin (tubeN (tubeLeg c 0)) × Fin (tubeN (tubeLeg c 1))) × Fin (tubeN (tubeLeg c 2)) × Fin (tubeN (tubeLeg c 3))
  --> ha : sec4 a < 1  ⊢ z a = 0
  · simp only [sec4, sec2, sec1] at ha
    --> ha : 4 * (2 * min (↑a.1.1) 1 + min (↑a.1.2) 1) + (2 * min (↑a.2.1) 1 + min (↑a.2.2) 1) < 1
    rwa [show a = o by ext <;> omega]
  --> ⊢ ∑ i, (fun p => F2 c p.1 p.2) i ^ 2 ≤ … * …
  have := frob_G hc h0 h2
  --> this : ∑ x, G c 1 0 2 x.1 x.2 ^ 2 ≤ wideFrob (tubeLeg c 0) * wideFrob (tubeLeg c 2)
  refine le_of_eq_of_le ?_ (mul_le_mul this (frob_G hc h1 h3) (by positivity) (le_trans (by positivity) this))
  --> ⊢ ∑ i, (fun p => F2 c p.1 p.2) i ^ 2 = (∑ x, G c 1 0 2 x.1 x.2 ^ 2) * ∑ x, G c 1 1 3 x.1 x.2 ^ 2
  rw [sum_mul_sum, ← Fintype.sum_prod_type']
  --> ⊢ ∑ i, (fun p => F2 c p.1 p.2) i ^ 2 = ∑ x, G c 1 0 2 x.1.1 x.1.2 ^ 2 * G c 1 1 3 x.2.1 x.2.2 ^ 2
  exact Fintype.sum_equiv (.trans (.prodCongr (.prodProdProdComm ..) (.prodProdProdComm ..)) (.prodProdProdComm ..)) _ _
    fun _ => mul_pow ..

end Tube

end

section -- Flow.Inst





namespace Flow
open Matrix Finset Hex Cyl Zip Chan Numerics1 NL
open scoped Kronecker

variable {d n i : ℕ} [NeZero d]

def stack {W : Type*} (A : Ten (Fin d) W W) : Matrix (Fin d × W) W ℝ := of fun a => A a.1 a.2

section
variable {A : Ten (Fin d) (Fin d × Fin n) (Fin d × Fin n)} {N : ℕ → ℕ → ℕ → ℝ}

lemma sec_zero : sec (0 : Fin d) = sec1 := sec1_eq _

lemma Mat.left (h : Maj A 0 sec2 N) : Mat (stack A) sec3 8 sec2 4 fun j => N (j / 4) (j % 4) :=
  .of_sq (fun _ => h.1 _ _) fun _ _ _ => le_of_eq_of_le (by simp only [slen_sq, sum_sec3, sec_zero]; rfl) (h.full sec2_lt)

lemma Mat.mid (h : Maj A 0 sec2 N) : Mat (of fun a => A a.2.1 (a.1, a.2.2)) sec3 8 sec2 4 fun j => N (j / 2 % 2) (j / 4 * 2 + j % 2) :=
  .of_sq (fun _ => h.1 _ _) fun _ _ _ => le_of_eq_of_le (by simp only [slen_sq, sum_sec3', sec_zero]; rfl) (h.full sec2_lt)

variable {W : Type*} [Fintype W] {s : W → ℕ}

lemma Mat.congr {V : Type*} [Fintype V] {A B : Matrix V W ℝ} {r m Q R} (h : Mat A r m s n Q) (a : ∀ a b, B a b = A a b) (b : ∀ j k, R j k = Q j k) : Mat B r m s n R := by
  rwa [Matrix.ext a, funext₂ b]

lemma Mat.of_blk {M : Matrix W W ℝ} {Q} (hs : ∀ a, s a < n) (h : ∀ j k, Blk M s j k (Q j k)) : Mat M s n s n Q :=
  .of_sq (fun _ _ => (h ..).1) fun _ _ _ => Blk.full hs h

lemma blk_outer {x y : W → ℝ} {a b : ℕ → ℝ} (hx : ∀ j, slen s x j ≤ a j) (hy : ∀ j, slen s y j ≤ b j) (j k) : Blk (vecMulVec x y) s j k (a j * b k) := by
  simpa using (Blk.sub_outer (M := 0) ⟨le_rfl, by simp⟩ (-x) y).mono
    (le_of_eq_of_le (by simp [slen]) (mul_le_mul (hx j) (hy k) slen_nonneg (slen_nonneg.trans (hx j))))

end

noncomputable def rung (i : ℕ) (t s : Fin d) := vtx (zipOther (2 * i)) d s * vtx (2 * i) d t

noncomputable def cross (i d : ℕ) : Matrix (Fin d × Fin d × Fin (hxChi (2 * i))) (Fin d × Fin d × Fin (hxChi (2 * i))) ℝ := of fun a b => if a.2.2 = b.2.2 then rung i a.1 b.2.1 a.2.1 b.1 else 0

lemma cross_apply (t z a) : (cross i d *ᵥ z) (t, a) = ∑ s, ((rung i t s ⊗ₖ 1) *ᵥ fun b => z (b.1, s, b.2)) a := by
  simp [cross, mulVec, dotProduct, Fintype.sum_prod_type, one_apply]
  --> ⊢ ∑ x, ∑ x_1, rung i t x_1 a.1 x * z (x, x_1, a.2) = ∑ s, ∑ x, rung i t s a.1 x * z (x, s, a.2)
  exact sum_comm

variable [Flow.Step.Holds] [NeZero (hxChi (2 * i))] (h : Side (2 * i) d) {x : Fin d × Fin (hxChi (2 * i)) → ℝ} (hx : Near x)

variable (i) in
noncomputable def phi (w : List (Fin d)) := path (zipper (2 * i) d).M w 0 0

variable (i d) in
noncomputable def piece := amp (fun t => (zipper (2 * i) d).M t 0) (fun t => zipLam (2 * i) • ((zipper (2 * i) d).σ' * gam (2 * i) d t)) (Pi.single 0 1)

include h

lemma slab : i < hxSlabs := by have := h.lt; /-> this : 2 * i < 2 * hxSlabs -/ omega

lemma mat_cross : Mat (cross i d) sec3 8 sec3 8 (flGate i) := by
  refine .of_blk sec3_lt <| blk_iff.2 <| (blk_iff.1 (Wide.blocks h h.other (by grind [zipOther]))).kron
    ⟨fun a => (a.2.1, a.2.2, a.1), fun a => (a.2.2, a.1, a.2.1), fun _ => rfl, fun _ => rfl⟩ sec1 (· / 2) (· % 2) (fun _ _ j => ?_) fun _ _ _ _ => ?_
  --> x✝¹ : Fin (hxChi (2 * i));  x✝ : Fin d × Fin d;  j : ℕ
  --> ⊢ sec3 ({ toFun := fun a => (a.2.1, a.2.2, a.1), invFun := fun a => (a.2.2, a.1, a.2.1), left_inv := ⋯, right_inv := ⋯ } (x✝¹, x✝)) = j ↔ sec1 x✝¹ = j % 2 ∧ sec2 x✝ = j / 2
  · simp only [sec3, sec2, sec1, Equiv.coe_fn_mk]; /-> ⊢ 4 * min (↑x✝.1) 1 + (2 * min (↑x✝.2) 1 + min (↑x✝¹) 1) = j ↔ min (↑x✝¹) 1 = j % 2 ∧ 2 * min (↑x✝.1) 1 + min (↑x✝.2) 1 = j / 2 -/ omega
  --> x✝³ : Unit;  x✝² : Fin d × Fin d × Fin (hxChi (2 * i)) → ℝ;  x✝¹ : Fin (hxChi (2 * i))
  --> x✝ : Fin d × Fin d
  --> ⊢ (cross i d *ᵥ x✝²) ({ toFun := fun a => (a.2.1, a.2.2, a.1), invFun := fun a => (a.2.2, a.1, a.2.1), left_inv := ⋯, right_inv := ⋯ } (x✝¹, x✝)) ^ 2 = (gate (vtx (2 * i) d) (vtx (zipOther (2 * i)) d) *ᵥ fun a => x✝² ({ toFun := fun a => (a.2.1, a.2.2, a.1), invFun := fun a => (a.2.2, a.1, a.2.1), left_inv := ⋯, right_inv := ⋯ } (x✝¹, a))) x✝ ^ 2
  simp [cross, mulVec, dotProduct, Fintype.sum_prod_type, rung, gate, Matrix.sum_apply, mul_apply, -vtx_apply]
  --> ⊢ (∑ x, ∑ x_1, (∑ x_2, vtx (zipOther (2 * i)) d x_1 x✝.2 x_2 * vtx (2 * i) d x✝.1 x_2 x) * x✝² (x, x_1, x✝¹)) ^ 2 = (∑ x, ∑ x_1, (∑ x_2, vtx (2 * i) d x_2 x✝.1 x * vtx (zipOther (2 * i)) d x_2 x✝.2 x_1) * x✝² (x, x_1, x✝¹)) ^ 2
  refine congrArg (· ^ 2) (sum_congr rfl fun _ _ => sum_congr rfl fun _ _ => congrArg (· * _) (sum_congr rfl fun _ _ => .trans ?_ (mul_comm ..)))
  --> x✝⁵ : Fin d;  x✝⁴ : x✝⁵ ∈ univ;  x✝³ : Fin d;  x✝² : x✝³ ∈ univ;  x✝¹ : Fin d;  x✝ : x✝¹ ∈ univ
  --> ⊢ vtx (zipOther (2 * i)) d x✝³ x✝⁶.2 x✝¹ * vtx (2 * i) d x✝⁶.1 x✝¹ x✝⁵ = vtx (zipOther (2 * i)) d x✝¹ x✝⁶.2 x✝³ * vtx (2 * i) d x✝¹ x✝⁶.1 x✝⁵
  congr! 1
  --> ⊢ vtx (zipOther (2 * i)) d x✝³ x✝⁶.2 x✝¹ = vtx (zipOther (2 * i)) d x✝¹ x✝⁶.2 x✝³
  · have v := h.other.vertex; /-> v : Vertex (vtx (zipOther (2 * i)) d) -/ rw [v.sym, v.swap, v.sym]
  --> ⊢ vtx (2 * i) d x✝⁶.1 x✝¹ x✝⁵ = vtx (2 * i) d x✝¹ x✝⁶.1 x✝⁵
  · exact h.vertex.swap ..

lemma split_M (t) : (zipper (2 * i) d).M t = zipLam (2 * i) • ((zipper (2 * i) d).σ' * gam (2 * i) d t) + vecMulVec (Pi.single 0 1) ((zipper (2 * i) d).M t 0) := by
  conv_lhs => rw [Zipper.M_eq, (zipper_ok h).row, (zipper_ok h).v]
  --> ⊢ (zipper (2 * i) d).lam • ((zipper (2 * i) d).σ' * (zipper (2 * i) d).Γ t) + vecMulVec (Pi.single ⟨0, ⋯⟩ 1) ((zipper (2 * i) d).M t ⟨0, ⋯⟩) = …
  rfl

omit h in
lemma phi_eq : whole (fun t => (zipper (2 * i) d).M t 0) (zipper (2 * i) d).M (Pi.single 0 1) = phi i := by
  ext (_ | _) <;> simp [whole, phi, mul_apply, dotProduct]

lemma excited (w) : (piece d i - zipLam (2 * i) • vac : List (Fin d) → ℝ) w = if w = [0] then 0 else piece d i w := by
  have : sig .. = _ := (zipper_ok h).vac
  --> this : sig (2 * i) (hxChi (2 * i)) ⟨0, ⋯⟩ = 1
  rcases w with _ | ⟨t, _ | _⟩ <;> simp [vac, ite_apply]
  --> t : Fin d
  --> ⊢ (piece d i [t] - if t = 0 then zipLam (2 * i) else 0) = if t = 0 then 0 else piece d i [t]
  split <;> simp_all [piece, amp, dotProduct, one_apply, Zipper.M, zipper, Step.Holds.vac i (slab h) 0 h.chi_pos]

lemma good_piece : Good 0 (piece d i - zipLam (2 * i) • vac) := by
  have a (b : Fin _) := Step.Holds.vac i (slab h) b b.2
  --> a : ∀ (b : Fin (hxChi (2 * i))), gmGet (2 * i) 0 0 ↑b = ↑(if ↑b = 0 then 1 else 0)
  rintro w H
  --> w : List (Fin d);  H : w = [] ∨ w.head? = some 0 ∨ w.getLast? = some 0
  --> ⊢ (piece d i - zipLam (2 * i) • vac) w = 0
  refine (excited h w).trans (ite_eq_left_iff.2 fun ne => ?_)
  --> ne : ¬w = [0]  ⊢ piece d i w = 0
  rcases w with _ | ⟨t, _ | ⟨s, w⟩⟩
  --> H : [] = [] ∨ [].head? = some 0 ∨ [].getLast? = some 0;  ne : ¬[] = [0]  ⊢ piece d i [] = 0
  · rfl
  --> t : Fin d;  H : [t] = [] ∨ [t].head? = some 0 ∨ [t].getLast? = some 0;  ne : ¬[t] = [0]
  --> ⊢ piece d i [t] = 0
  · simp_all
  --> t s : Fin d;  H : t :: s :: w = [] ∨ (t :: s :: w).head? = some 0 ∨ (t :: s :: w).getLast? = some 0
  --> ne : ¬t :: s :: w = [0]  ⊢ piece d i (t :: s :: w) = 0
  obtain ⟨⟨⟩⟩ | ⟨⟨⟩⟩ | H := H
  --> ne : ¬0 :: s :: w = [0]  ⊢ piece d i (0 :: s :: w) = 0
  · simp +contextual [piece, amp, Zipper.M, excited_eq h, dotProduct, mul_assoc]
    --> ⊢ (∑ x, if 1 ≤ sec1 x then (zipper (2 * i) d).lam * ((zipper (2 * i) d).σ 0 * ((zipper (2 * i) d).Γ 0 0 x * (zipLam (2 * i) * (hxSig (2 * i) ↑x * (gam (2 * i) d s * path (fun t => zipLam (2 * i) • ((diagonal fun a => if 1 ≤ sec1 a then hxSig (2 * i) ↑a else 0) * gam (2 * i) d t)) w) x 0)))) else 0) = 0
    simp +contextual [zipper, a, sec1, Nat.one_le_iff_ne_zero]
  --> H : (t :: s :: w).getLast? = some 0
  obtain ⟨v, e⟩ := List.getLast?_eq_some_iff.1 (List.getLast?_cons_cons ▸ H)
  --> v : List (Fin d);  e : s :: w = v ++ [0]
  have : gam (2 * i) d 0 *ᵥ Pi.single 0 1 = Pi.single 0 1 := by ext b; /-> b : Fin (hxChi (2 * i))  ⊢ (gam (2 * i) d 0 *ᵥ Pi.single 0 1) b = Pi.single 0 1 b -/ simp [gmGet_comm _ _ b, a, Pi.single_apply]
  simp only [piece, amp, e, path_append, path_cons, path_nil, mul_one, ← mulVec_mulVec, smul_mulVec, this, excited_eq h, diagonal_mulVec_single]
  --> ⊢ (zipper (2 * i) d).M t 0 ⬝ᵥ path (fun t => zipLam (2 * i) • ((diagonal fun a => if 1 ≤ sec1 a then hxSig (2 * i) ↑a else 0) * gam (2 * i) d t)) v *ᵥ zipLam (2 * i) • Pi.single 0 (if 1 ≤ sec1 0 then hxSig (2 * i) ↑0 else 0) = 0
  simp [sec1]

lemma nrm_piece : ∀ n, nrm n (piece d i - zipLam (2 * i) • vac) ≤ flF i n
  | 0 => by simp only [nrm, excited h]; /-> ⊢ √(∑ x ∈ words 0, (if x = [0] then 0 else piece d i x) ^ 2) ≤ flF i 0 -/ simp [piece, amp, flF]
  | 1 => by
    --> ⊢ nrm 1 (piece d i - zipLam (2 * i) • vac) ≤ flF i 1
    have m := tilt_one ▸ maj_bond (v := 1) h (by omega) 0 (sig _ _) (by simp [sq]; /-> ⊢ ∀ (a : Fin (hxChi (2 * i))), sig ?m.107 (hxChi (2 * i)) a * sig ?m.107 (hxChi (2 * i)) a = 1 -/ exact signs (2 * i) _)
    --> m : Maj (fun t => zipLam (2 * i) • (diagonal (sig (2 * i) (hxChi (2 * i))) * gam (2 * i) d t)) ⟨0, ⋯⟩ sec1 (zipMaj (2 * i) 1 2 0)
    have := m.le 1 0 0 (Pi.single ⟨0, h.chi_pos⟩ 1)
    --> this : ∑ t with sec ⟨0, ⋯⟩ t = 1, slen sec1 ((zipLam (2 * i) • (diagonal (sig (2 * i) (hxChi (2 * i))) * gam (2 * i) d t)) *ᵥ cut sec1 (Pi.single ⟨0, ⋯⟩ 1) 0) 0 ^ 2 ≤ (zipMaj (2 * i) 1 2 0 1 0 0 * slen sec1 (Pi.single ⟨0, ⋯⟩ 1) 0) ^ 2
    rw [show cut sec1 (Pi.single _ 1) 0 = Pi.single 0 1 by ext; simp +contextual [cut, sec1, Pi.single_apply], ← sec_zero] at this
    --> this : ∑ t with sec ⟨0, ⋯⟩ t = 1, slen (sec 0) (… *ᵥ Pi.single 0 1) 0 ^ 2 ≤ (zipMaj (2 * i) 1 2 0 1 0 0 * slen (sec 0) (Pi.single ⟨0, ⋯⟩ 1) 0) ^ 2
    simp only [nrm, excited h, sum_filter] at this ⊢
    --> this : (∑ a, if sec ⟨0, ⋯⟩ a = 1 then slen (sec 0) ((zipLam (2 * i) • (… * gam (2 * i) d a)) *ᵥ Pi.single 0 1) 0 ^ 2 else 0) ≤ …
    --> ⊢ √(∑ x ∈ words 1, (if x = [0] then 0 else piece d i x) ^ 2) ≤ flF i 1
    exact Real.sqrt_le_iff.2 ⟨m.1 .., by simpa [slen_vac, sum_words_succ, piece, amp, dotProduct, one_apply, mul_pow, sum_filter, show ∀ t : Fin d, sec 0 t = 1 ↔ t ≠ 0 by simp [sec], Zipper.M, zipper, flF] using this⟩
  | n + 2 => by
    --> ⊢ nrm (n + 2) (piece d i - zipLam (2 * i) • vac) ≤ flF i (n + 2)
    refine (nrm_congr (n := n + 2) (g := piece d i) fun w e => (excited h w).trans (if_neg (by grind))).trans_le (Real.sqrt_le_sqrt (le_of_eq_of_le ?_ (chain_cut h 1 (n + 1))))
    --> ⊢ ∑ w ∈ words (n + 2), piece d i w ^ 2 = ∑ a ∈ words (n + 1), ∑ b ∈ words 1, (path (zipper (2 * i) d).M b *ᵥ path (fun t => zipLam (2 * i) • ((zipper (2 * i) d).σ' * gam (2 * i) d t)) a *ᵥ Pi.single ⟨0, ⋯⟩ 1) ⟨0, ⋯⟩ ^ 2
    simp only [sum_words_succ (n := n + 1), sum_words_succ (n := 0), words_zero, sum_singleton, path_cons, path_nil, mul_one]; /-> ⊢ ∑ w ∈ words (n + 1), ∑ t, piece d i (t :: w) ^ 2 = ∑ x ∈ words (n + 1), ∑ x_1, ((zipper (2 * i) d).M x_1 *ᵥ path … x *ᵥ Pi.single ⟨0, ⋯⟩ 1) ⟨0, ⋯⟩ ^ 2 -/ rfl

noncomputable def env {L : ℕ} (Φ : (Fin L → Fin d) → ℝ) : Env d :=
  ⟨_, _, phi i, _, cyc Φ, lam_pos h, good_piece h, nrm_piece h, by rw [sub_sub_sub_cancel_right, ← phi_eq]; exact whole_inv (split_M h), cyc_unit, cyc_comm⟩

omit h in
lemma split_C (t) : gate (zipAt x).Tri (zipAt x).Γ * (zipAt x).S t = (zipAt x).Θ' * (zipAt x).S t + vecMulVec x (x ᵥ* (zipAt x).S t) := by
  simp [Zipper.Θ', sub_mul, vecMulVec_mul]

variable (x) in
noncomputable def row (t : Fin d) := gate (zipAt x).Tri (zipAt x).Γ * (zipAt x).S t

variable (x) in
def Small := ∀ m < 64, nrm m ((zipAt x).δ ⋆ phi i) ≤ flSmall i

lemma nrm_change (H : Small x) (m) (hm : m < 64) : nrm m (whole (x ᵥ* (zipAt x).S ·) (row x) x - phi i) ≤ 128 * flSmall i * zipTop (2 * i) 63 := by
  have a := inv_comm (by simp [amp]) (whole_inv (C := row x) split_C)
  --> a : whole (fun t => x ᵥ* (zipAt x).S t) (row x) x ⋆ (unit - amp (fun t => x ᵥ* (zipAt x).S t) (fun t => (zipAt x).Θ' * (zipAt x).S t) x) = unit
  generalize whole _ _ x = g at a ⊢
  --> g : List (Fin d) → ℝ
  --> a : g ⋆ (unit - amp (fun t => x ᵥ* (zipAt x).S t) (fun t => (zipAt x).Θ' * (zipAt x).S t) x) = unit
  --> ⊢ nrm m (g - phi i) ≤ 128 * flSmall i * zipTop (2 * i) 63
  have : (zipAt x).δ = unit - piece d i - (unit - amp (x ᵥ* (zipAt x).S ·) ((zipAt x).Θ' * (zipAt x).S ·) x) := by
    rw [sub_sub_sub_cancel_left]
    --> ⊢ (zipAt x).δ = amp (fun x_1 => x ᵥ* (zipAt x).S x_1) (fun x_1 => (zipAt x).Θ' * (zipAt x).S x_1) x - piece d i
    ext (_ | ⟨t, w⟩)
    --> ⊢ (zipAt x).δ [] = (… - piece d i) []
    · exact (sub_self _).symm
    --> t : Fin d;  w : List (Fin d)  ⊢ (zipAt x).δ (t :: w) = (… - piece d i) (t :: w)
    simp only [Zipper.δ, piece, amp, Pi.sub_apply, show path (zipAt x).D w = _ from path_diag .., fromBlocks_mulVec]
    refine (sumElim_dotProduct_sumElim ..).trans ?_
    rw [neg_smul, (zipAt_ok h x).row, neg_dotProduct, zero_mulVec, zero_mulVec, add_zero, zero_add, Zipper.y, (zipAt_ok h x).v]; rfl
  have e : g - phi i = g ⋆ ((zipAt x).δ ⋆ phi i) := by
    rw [this, sub_conv, conv_sub, ← phi_eq, piece, whole_inv (split_M h), ← conv_assoc, a, conv_unit, unit_conv]
  have G (m) (hm : m ≤ 63) : nrm m (phi (d := d) i) ≤ zipTop (2 * i) 63 := nrm_open h hm
  have G0 := nrm_nonneg.trans (G _ le_rfl)
  --> G0 : 0 ≤ zipTop (2 * i) 63
  have := nrm_nonneg.trans (H m hm)
  --> this : 0 ≤ flSmall i
  induction m using Nat.strong_induction_on with | _ m ih
  --> ih : ∀ m_1 < m, m_1 < 64 → nrm m_1 (g - phi i) ≤ 128 * flSmall i * zipTop (2 * i) 63
  grw [e, nrm_conv (fun _ _ => le_rfl) fun _ _ => le_rfl, sum_le_card_nsmul _ _ ((1 * zipTop (2 * i) 63 + zipTop (2 * i) 63) * flSmall i), card_range, Nat.add_one_le_of_lt hm]
  --> ⊢ 64 • ((1 * zipTop (2 * i) 63 + zipTop (2 * i) 63) * flSmall i) ≤ 128 * flSmall i * zipTop (2 * i) 63
  · ring_nf; /-> ⊢ zipTop (i * 2) 63 * flSmall i * 128 ≤ zipTop (i * 2) 63 * flSmall i * 128 -/ rfl
  --> ⊢ ∀ x_1 ∈ range (m + 1), nrm x_1 g * nrm (m - x_1) ((zipAt x).δ ⋆ phi i) ≤ (1 * zipTop (2 * i) 63 + zipTop (2 * i) 63) * flSmall i
  intro n hn
  --> n : ℕ;  hn : n ∈ range (m + 1)
  --> ⊢ nrm n g * nrm (m - n) ((zipAt x).δ ⋆ phi i) ≤ (1 * zipTop (2 * i) 63 + zipTop (2 * i) 63) * flSmall i
  obtain rfl | l := (mem_range_succ_iff.1 hn).eq_or_lt
  --> ih : ∀ m < n, m < 64 → nrm m (g - phi i) ≤ 128 * flSmall i * zipTop (2 * i) 63;  hm : n < 64
  --> hn : n ∈ range (n + 1)
  --> ⊢ nrm n g * nrm (n - n) ((zipAt x).δ ⋆ phi i) ≤ (1 * zipTop (2 * i) 63 + zipTop (2 * i) 63) * flSmall i
  · simp [nrm, Zipper.δ, amp]; /-> ⊢ 0 ≤ (zipTop (2 * i) 63 + zipTop (2 * i) 63) * flSmall i -/ positivity
  --> l : n < m
  exact mul_le_mul (nrm_add ((ih n l (by omega)).trans (by grw [Step.Holds.small i (slab h)])) (G n (by omega)) (by simp)) (H _ (by omega)) nrm_nonneg (by positivity)

lemma orth {L Φ} (o : Φ ⬝ᵥ ring L (gam (2 * i) d) (sig (2 * i) _) = 0) : cyc Φ (phi i) =
    cyc Φ ((fun w => (1 - w.length) * (env h Φ).f w) ⋆ phi i) - cyc Φ (trace ∘ path fun t => zipLam (2 * i) • ((zipper (2 * i) d).σ' * gam (2 * i) d t)) := by
  set X := fun w : List (Fin d) => (1 - w.length) * (env h Φ).f w with hX
  --> ⊢ (cyc Φ) (phi i) = (cyc Φ) (X ⋆ phi i) - …
  have a := cyc_renew (Φ := Φ) (split_M h) unit
  --> a : (cyc Φ) (trace ∘ (unit ⋆ path (zipper (2 * i) d).M)) = (cyc Φ) (trace ∘ ((path fun t => zipLam (2 * i) • ((zipper (2 * i) d).σ' * gam (2 * i) d t)) ⋆ unit)) + (cyc Φ) (pre 0 fun t w => (zipper (2 * i) d).M t 0 ⬝ᵥ ((path fun t => zipLam (2 * i) • ((zipper (2 * i) d).σ' * gam (2 * i) d t)) ⋆ (unit ⋆ path (zipper (2 * i) d).M)) w *ᵥ Pi.single 0 1)
  have b : cyc Φ (trace ∘ path (zipper (2 * i) d).M) = 0 := by
    simp only [cyc_apply, Function.comp_apply, List.rotate_eq_drop_append_take_mod, path_append, trace_mul_comm (path _ (.drop ..))]
    --> ⊢ (Φ ⬝ᵥ fun s => ∑ x ∈ range L, (path (zipper (2 * i) d).M (List.take (x % (List.ofFn s).length) (List.ofFn s)) * path (zipper (2 * i) d).M (List.drop (x % (List.ofFn s).length) (List.ofFn s))).trace) = 0
    simp only [← path_append, List.take_append_drop, Zipper.trace_M, ← sum_mul]
    --> ⊢ (Φ ⬝ᵥ fun s => (∑ i_1 ∈ range L, (zipper (2 * i) d).lam ^ L) * ring L (zipper (2 * i) d).Γ (zipper (2 * i) d).σ s) = 0
    simp only [sum_const, nsmul_eq_mul, dotProduct, mul_left_comm (Φ _), ← mul_sum]
    --> ⊢ ↑(#(range L)) * (zipper (2 * i) d).lam ^ L * ∑ i_1, Φ i_1 * ring L (zipper (2 * i) d).Γ (zipper (2 * i) d).σ i_1 = 0
    exact mul_eq_zero_of_right _ o
  have (f : List (Fin d) → ℝ) (e : f = (piece d i - X) ⋆ phi i) : cyc Φ f = cyc Φ (phi i) - cyc Φ (X ⋆ phi i) := by
    have := congrArg (cyc Φ) (whole_inv (split_M h))
    --> this : (cyc Φ) ((unit - amp (fun t => (zipper (2 * i) d).M t 0) (fun t => zipLam (2 * i) • ((zipper (2 * i) d).σ' * gam (2 * i) d t)) (Pi.single 0 1)) ⋆ whole (fun t => (zipper (2 * i) d).M t 0) (zipper (2 * i) d).M (Pi.single 0 1)) = (cyc Φ) unit
    simp only [phi_eq, sub_conv, map_sub, cyc_unit, unit_conv, e, piece] at this ⊢; /-> this : (cyc Φ) (phi i) - (cyc Φ) (… ⋆ phi i) = 0  ⊢ (cyc Φ) (amp (fun t => (zipper (2 * i) d).M t 0) (fun t => zipLam (2 * i) • ((zipper (2 * i) d).σ' * gam (2 * i) d t)) (Pi.single 0 1) ⋆ phi i) - (cyc Φ) (X ⋆ phi i) = … -/ linarith
  rw [unit_conv, conv_unit, b, this (pre 0 _)] at a
  --> a : 0 = (cyc Φ) (trace ∘ path …) + ((cyc Φ) (phi i) - (cyc Φ) (X ⋆ phi i))
  · linarith
  --> a : 0 = (cyc Φ) (trace ∘ path …) + (cyc Φ) (pre 0 fun t w => (zipper (2 * i) d).M t 0 ⬝ᵥ (… ⋆ path (zipper (2 * i) d).M) w *ᵥ Pi.single 0 1)
  --> ⊢ (pre 0 fun t w => (zipper (2 * i) d).M t 0 ⬝ᵥ ((path …) ⋆ path (zipper (2 * i) d).M) w *ᵥ Pi.single 0 1) = (piece d i - X) ⋆ phi i
  rw [show piece d i - X = fun w => w.length * piece d i w by ext (_ | ⟨_, _ | _⟩) <;> simp [hX, env, vac, ite_apply]; /-> head✝¹ head✝ : Fin d;  tail✝ : List (Fin d)  ⊢ piece d i (head✝¹ :: head✝ :: tail✝) - (-1 + -↑tail✝.length) * piece d i (head✝¹ :: head✝ :: tail✝) = (↑tail✝.length + 1 + 1) * piece d i (head✝¹ :: head✝ :: tail✝) -/ ring]
  --> ⊢ … = (fun w => ↑w.length * piece d i w) ⋆ phi i
  ext (_ | _) <;> simp [-mulVec_single, ← renew_twice (split_M h), conv_cons, phi_eq, piece, amp]

include hx

lemma init {L Φ} (H : Small x) (o : Φ ⬝ᵥ ring L (gam (2 * i) d) (sig (2 * i) _) = 0) (j) :
    St (env h Φ) sec2 4 (flSource i 0 4) j (whole (x ᵥ* (zipAt x).S ·) (row x) x · • x) := by
  let E := env h Φ
  let X (c : ℕ) := if c = 0 then unit else if c = 1 then whole (x ᵥ* (zipAt x).S ·) (row x) x - phi i else if c = 2 then fun w => (1 - w.length) * E.f w else
    -trace ∘ path fun t => zipLam (2 * i) • ((zipper (2 * i) d).σ' * gam (2 * i) d t)
  refine ⟨(x · • X), fun _ => E.rel.smul_mem _ ⟨by rintro (_ | _) <;> simp [X], fun w e => mul_eq_zero_of_right _ (E.good w e), ?_⟩,
    fun _ _ _ => by simp [X, smul_conv, env]; ring, fun c hc m hm k _ => ?_⟩
  --> x✝ : Fin d × Fin (hxChi (2 * i))  ⊢ E.Ψ (X 0 ⋆ E.φ) = E.Ψ (X 2 ⋆ E.φ) + E.Ψ (X 3)
  · have := orth h o
    --> this : (cyc Φ) (phi i) = (cyc Φ) ((fun w => (1 - ↑w.length) * (env h Φ).f w) ⋆ phi i) - (cyc Φ) (trace ∘ path fun t => zipLam (2 * i) • ((zipper (2 * i) d).σ' * gam (2 * i) d t))
    simp [X, E, env] at this ⊢; /-> this : (cyc Φ) (phi i) = (cyc Φ) ((fun w => (1 - ↑w.length) * (piece d i w - zipLam (2 * i) * vac w)) ⋆ phi i) - …  ⊢ (cyc Φ) (phi i) = (cyc Φ) ((fun w => (1 - ↑w.length) * (piece d i w - zipLam (2 * i) * vac w)) ⋆ phi i) + -(cyc Φ) (trace ∘ path fun t => zipLam (2 * i) • ((zipper (2 * i) d).σ' * gam (2 * i) d t)) -/ linarith
  --> c : ℕ;  hc : c < 4;  m : ℕ;  hm : m < 64;  k : ℕ;  x✝ : k < 4
  --> ⊢ V {a | sec2 a = k} m (fun x_1 => (fun x_2 => x x_2 • X) x_1 c) (flSource i 0 4 c m k)
  have : nrm m (X c) ≤ flInit i c m := by
    interval_cases c
    --> hc : 0 < 4  ⊢ nrm m (X 0) ≤ flInit i 0 m
    exacts [nrm_unit, nrm_change h H m hm, ((nrm_congr fun _ e => by subst e; rfl).trans nrm_smul).trans_le (mul_le_mul_of_nonneg_left (E.le m) (abs_nonneg (1 - m : ℝ))),
      (nrm_mono fun _ _ => (abs_neg _).le).trans (loop_right h m)]
  have v := Real.sqrt_le_iff.1 (slen_x (v := 1) h hx (by omega) k)
  --> v : 0 ≤ zipXi (2 * i) 1 k ∧ ∑ a with sec2 a = k, wtd 1 x a ^ 2 ≤ zipXi (2 * i) 1 k ^ 2
  exact V.outer (g := fun a _ => x a) this (by simpa [V, nrm_sq, wtd] using v)

lemma len_x (k) : slen sec2 x k ≤ zipXi (2 * i) 1 k := by simpa [slen, wtd] using slen_x (v := 1) h hx (by omega) k

lemma mat_last {y} {a : ℕ → ℝ} (hy : ∀ j, slen sec2 y j ≤ a j) : Mat (stack (vecMulVec y x * (zipAt x).S ·)) sec3 8 sec2 4 fun j k => a (j % 4) * flLast i (j / 4) k := by
  simp only [flLast, mul_sum, ← mul_assoc]
  --> ⊢ Mat … sec3 8 sec2 4 fun j k => ∑ x ∈ range 4, a (j % 4) * zipXi (2 * i) 1 x * zipS (2 * i) (j / 4) x k
  exact .left (((maj_vtx h).left (signs _ _)).mul sec2_lt (blk_outer hy (len_x h hx)))

lemma mat_D : Mat (stack ((zipAt x).Θ' * (zipAt x).S ·)) sec3 8 sec2 4 (flD i) := by
  unfold flD
  --> ⊢ Mat … sec3 8 sec2 4 fun j k => min (zipMaj (2 * i) 1 4 1 (j / 4) (j % 4) k) ((∑ nlI ∈ range 8, flGate i j nlI * if nlI / 4 = k / 2 then blkGam (2 * i) (nlI / 2 % 2) (nlI % 2) (k % 2) else 0) + zipXi (2 * i) 1 (j % 4) * flLast i (j / 4) k)
  refine .min sec2_lt (.left ((show theta 1 x = (zipAt x).Θ' by ext; simp [theta_apply]) ▸ maj_left h hx (by omega))) ?_
  --> ⊢ Mat … sec3 8 sec2 4 fun j k => … + …
  have m : Maj (gam (2 * i) d · * diagonal (sig (2 * i) _)) 0 sec1 (blkGam (2 * i)) := ⟨(maj_gam h).1, fun s j k z => by
    --> s j k : ℕ;  z : Fin (hxChi (2 * i)) → ℝ
    --> ⊢ ∑ t with sec 0 t = s, slen sec1 ((gam (2 * i) d t * diagonal (sig (2 * i) (hxChi (2 * i)))) *ᵥ cut sec1 z k) j ^ 2 ≤ (blkGam (2 * i) s j k * slen sec1 z k) ^ 2
    have := (maj_gam h).le s j k (sig (2 * i) _ * z)
    --> this : ∑ t with sec ⟨0, ⋯⟩ t = s, slen sec1 (gam (2 * i) d t *ᵥ cut sec1 (sig (2 * i) (hxChi (2 * i)) * z) k) j ^ 2 ≤ (blkGam (2 * i) s j k * slen sec1 (sig (2 * i) (hxChi (2 * i)) * z) k) ^ 2
    simpa [slen, mulVec, dotProduct, cut, mul_assoc, mul_pow (sig ..), sq (sig ..), signs _ _ _] using! this⟩
  --> m : Maj (fun x => gam (2 * i) d x * diagonal (sig (2 * i) (hxChi (2 * i)))) 0 sec1 (blkGam (2 * i))
  have := m.kron (B := fun t => (1 : Matrix (Fin d) (Fin d) ℝ) ⊗ₖ (gam (2 * i) d t * diagonal (sig (2 * i) _))) (r := sec2) (.refl _) sec1 (· % 2) (· / 2)
    (fun b a j => by simp only [sec2, sec1, Equiv.refl_apply]; omega) (by simp [mulVec, dotProduct, Fintype.sum_prod_type, one_apply])
  --> this : Maj (fun t => kroneckerMap (fun x1 x2 => x1 * x2) 1 (gam (2 * i) d t * diagonal (sig (2 * i) (hxChi (2 * i))))) 0 sec2 fun i_1 j k => if j / 2 = k / 2 then blkGam (2 * i) i_1 (j % 2) (k % 2) else 0
  refine (((mat_cross h).mul (Mat.mid this)).add (mat_last h hx (y := -x) fun k => le_of_eq_of_le (by simp [slen]) (len_x h hx k))).congr (fun a b => ?_) fun _ _ => ?_
  --> a : Fin d × Fin d × Fin (hxChi (2 * i));  b : Fin d × Fin (hxChi (2 * i))
  --> ⊢ stack (fun x_1 => (zipAt x).Θ' * (zipAt x).S x_1) a b = ((cross i d * of fun a => kroneckerMap (fun x1 x2 => x1 * x2) 1 (gam (2 * i) d a.2.1 * diagonal (sig (2 * i) (hxChi (2 * i)))) (a.1, a.2.2)) + stack fun x_1 => vecMulVec (-x) x * (zipAt x).S x_1) a b
  · simp only [stack, Zipper.Θ', sub_eq_add_neg, add_mul, neg_vecMulVec]
    --> ⊢ of (fun a => (gate (zipper (2 * i) d).Tri (zipper (2 * i) d).Γ * (zipAt x).S a.1 + -vecMulVec x x * (zipAt x).S a.1) a.2) a b = (… + of fun a => (-vecMulVec x x * (zipAt x).S a.1) a.2) a b
    rw [Matrix.add_apply, show ∀ M : Matrix _ _ ℝ, (cross i d * M) a b = _ from fun M => cross_apply a.1 (M · b) a.2]
    --> ⊢ … = ∑ s, (kroneckerMap (fun x1 x2 => x1 * x2) (rung i a.1 s) 1 *ᵥ fun b_1 => of (fun a => …) (b_1.1, s, b_1.2) b) a.2 + of (fun a => …) a b
    simp [gate, Zipper.S, sum_mul, ← mul_kronecker_mul, Matrix.sum_apply, mulVec, dotProduct, Fintype.sum_prod_type, one_apply, rung, zipper]
  --> ⊢ (∑ nlI ∈ range 8, flGate i x✝¹ nlI * if nlI / 4 = x✝ / 2 then blkGam (2 * i) (nlI / 2 % 2) (nlI % 2) (x✝ % 2) else 0) + zipXi (2 * i) 1 (x✝¹ % 4) * flLast i (x✝¹ / 4) x✝ = ((fun j k => ∑ i_1 ∈ range 8, flGate i j i_1 * if (i_1 / 4 * 2 + i_1 % 2) / 2 = k / 2 then blkGam (2 * i) (i_1 / 2 % 2) ((i_1 / 4 * 2 + i_1 % 2) % 2) (k % 2) else 0) + fun j k => …) x✝¹ x✝
  · simp [show ∀ l : ℕ, (l / 4 * 2 + l % 2) / 2 = l / 4 by omega]

omit h hx in
lemma sec2_zero (a : Fin d × Fin (hxChi (2 * i))) : sec2 a = 0 ↔ a = 0 := by simp [sec2, sec1, Prod.ext_iff]

lemma mat_cut : Mat (1 - vecMulVec x (Pi.single 0 1)) sec2 4 (@sec2 d (hxChi (2 * i))) 4 (flCut i) := by
  have e (z : Fin d × Fin (hxChi (2 * i)) → ℝ) : slen sec2 z 0 = |z 0| := by simp [slen, sec2_zero, sum_filter, Real.sqrt_sq_eq_abs]
  refine ⟨fun _ _ => by unfold flCut zipXi; positivity, fun z j hj => ?_⟩
  --> z : Fin d × Fin (hxChi (2 * i)) → ℝ;  j : ℕ;  hj : j < 4
  --> ⊢ slen sec2 ((1 - vecMulVec x (Pi.single 0 1)) *ᵥ z) j ≤ ∑ k ∈ range 4, flCut i j k * slen sec2 z k
  rw [sub_mulVec, outer_mulVec, one_mulVec, single_one_dotProduct]
  --> ⊢ slen sec2 (z - z 0 • x) j ≤ ∑ k ∈ range 4, flCut i j k * slen sec2 z k
  rcases j with _ | j
  --> hj : 0 < 4  ⊢ slen sec2 (z - z 0 • x) 0 ≤ ∑ k ∈ range 4, flCut i 0 k * slen sec2 z k
  · have : |zipX (2 * i) 0 0 - x 0| ≤ 1e-3 := by simpa [e, wtd, zipper, abs_sub_comm] using hx.le (v := 1) (by omega) 0
    simp [e, flCut, sum_range_succ, ← mul_one_sub]
    --> ⊢ |z 0| * |1 - x 0| ≤ (|1 - zipX (2 * i) 0 0| + 1e-3) * |z 0|
    grw [mul_comm, ← this, ← abs_sub_le]
  --> hj : j + 1 < 4  ⊢ slen sec2 (z - z 0 • x) (j + 1) ≤ ∑ k ∈ range 4, flCut i (j + 1) k * slen sec2 z k
  refine (slen_lin (y := z) le_rfl (len_x h hx _) _ (abs_neg (z 0)).le (by simp [sub_eq_add_neg])).trans ?_
  --> ⊢ slen sec2 z (j + 1) + |z 0| * zipXi (2 * i) 1 (j + 1) ≤ ∑ k ∈ range 4, flCut i (j + 1) k * slen sec2 z k
  rw [sum_range_succ']
  --> ⊢ … ≤ ∑ k ∈ range 3, flCut i (j + 1) (k + 1) * slen sec2 z (k + 1) + flCut i (j + 1) 0 * slen sec2 z 0
  simp [flCut, e, show j < 3 by omega, mul_comm]

end Flow

end

section -- Flow.Row


/-! One row maps a term with a piece to a sum of such terms, up to `flErr`. -/

namespace Flow
open Matrix Finset Hex Cyl Zip Chan Numerics1 NL
open scoped Kronecker

variable {d n i j L p : ℕ} [NeZero d] [Flow.Step.Holds] [NeZero (hxChi (2 * i))] {x : Fin d × Fin (hxChi (2 * i)) → ℝ} {δ : List (Fin d) → ℝ} {κ : ℝ} {E : Env d}

def deg (n : ℕ) (δ : List (Fin d) → ℝ) (w : List (Fin d)) := if w.length = n then δ w else 0

variable (x) in
abbrev cutOff : Matrix (Fin d × Fin (hxChi (2 * i))) (Fin d × Fin (hxChi (2 * i))) ℝ := 1 - vecMulVec x (Pi.single 0 1)

variable (i) in
noncomputable def across (δ : List (Fin d) → ℝ) (w : List (Fin d)) :=
  act (fun t s => (zipLam (2 * i))⁻¹ • rung i t s) δ w ⊗ₖ diagonal (Pi.single (0 : Fin (hxChi (2 * i))) (1 : ℝ))

lemma across_cons (t w) : across i δ (t :: w) = (zipLam (2 * i))⁻¹ • ∑ s, rung i t s ⊗ₖ 1 * across i (δ <| s :: ·) w := by
  ext; /-> i✝ j✝ : Fin d × Fin (hxChi (2 * i))  ⊢ across i δ (t :: w) i✝ j✝ = ((zipLam (2 * i))⁻¹ • …) i✝ j✝ -/ simp [across, act_cons, ← mul_kronecker_mul, Matrix.sum_apply, sum_mul, mul_sum, mul_assoc]

lemma deg_cons (s) : (deg (n + 1) δ <| s :: ·) = deg n (δ <| s :: ·) := by ext; /-> x✝ : List (Fin d)  ⊢ deg (n + 1) δ (s :: x✝) = deg n (fun x => δ (s :: x)) x✝ -/ simp [deg]

lemma across_deg {w : List _} (e : w.length ≠ n) : across i (deg n δ) w = 0 := by
  rw [across, act, sum_eq_zero (by simp +contextual [deg, e]), zero_kronecker]

lemma nrm_cons : ∑ s, nrm n (δ <| s :: ·) ^ 2 = nrm (n + 1) δ ^ 2 := by simp only [nrm_sq, sum_words_succ, sum_comm (γ := Fin d)]

variable (x) in
noncomputable def state (δ : List (Fin d) → ℝ) (w : List (Fin d)) := (across i δ ⋆ path (row x)) w *ᵥ x

variable (h : Side (2 * i) d) {Φ : (Fin L → Fin d) → ℝ}
include h

lemma mat_scaled : Mat ((zipLam (2 * i))⁻¹ • cross i d) sec3 8 sec3 8 fun j k => (zipLam (2 * i))⁻¹ * flGate i j k := by
  have := (inv_pos.2 (lam_pos h)).le
  --> this : 0 ≤ (zipLam (2 * i))⁻¹
  refine ⟨fun _ _ => mul_nonneg this ((mat_cross h).1 ..), fun z j hj => ?_⟩
  --> z : Fin d × Fin d × Fin (hxChi (2 * i)) → ℝ;  j : ℕ;  hj : j < 8
  --> ⊢ slen sec3 (((zipLam (2 * i))⁻¹ • cross i d) *ᵥ z) j ≤ ∑ k ∈ range 8, (zipLam (2 * i))⁻¹ * flGate i j k * slen sec3 z k
  exact (slen_lin (y := 0) le_rfl ((mat_cross h).2 z j hj) _ (abs_of_nonneg this).le (by simp [smul_mulVec])).trans (by simp [slen, mul_sum, mul_assoc])

lemma grow (z) : ∑ w ∈ words n, ∑ a, (across i (deg n δ) w *ᵥ z) a ^ 2 ≤ flGrow i ^ n * (nrm n δ ^ 2 * ∑ a, z a ^ 2) := by
  induction n generalizing δ with
  | zero =>
    --> ⊢ ∑ w ∈ words 0, ∑ a, (across i (deg 0 δ) w *ᵥ z) a ^ 2 ≤ flGrow i ^ 0 * (nrm 0 δ ^ 2 * ∑ a, z a ^ 2)
    simp [nrm_sq, across, deg, mul_sum, smul_one_eq_diagonal, diagonal_kronecker_diagonal, mulVec_diagonal, Pi.single_apply, mul_pow]
    --> ⊢ (∑ x, if x.2 = 0 then δ [] ^ 2 * z x ^ 2 else 0) ≤ ∑ i, δ [] ^ 2 * z i ^ 2
    gcongr; /-> x : Fin d × Fin (hxChi (2 * i));  a✝ : x ∈ univ  ⊢ (if x.2 = 0 then δ [] ^ 2 * z x ^ 2 else 0) ≤ δ [] ^ 2 * z x ^ 2 -/ split <;> bound
  | succ n ih =>
    --> ih : ∀ {δ : List (Fin d) → ℝ}, ∑ w ∈ words n, ∑ a, (across i (deg n δ) w *ᵥ z) a ^ 2 ≤ flGrow i ^ n * (nrm n δ ^ 2 * ∑ a, z a ^ 2)
    --> ⊢ ∑ w ∈ words (n + 1), ∑ a, (across i (deg (n + 1) δ) w *ᵥ z) a ^ 2 ≤ flGrow i ^ (n + 1) * (nrm (n + 1) δ ^ 2 * ∑ a, z a ^ 2)
    have G : flGrow i = ∑ j ∈ range 8, ∑ k ∈ range 8, ((zipLam (2 * i))⁻¹ * flGate i j k) ^ 2 := by simp [flGrow, inv_mul_eq_div, div_pow, sum_div]
    rw [pow_succ' (flGrow i), mul_assoc, ← nrm_cons, sum_mul, mul_sum]
    --> ⊢ … ≤ flGrow i * ∑ i_1, flGrow i ^ n * ((nrm n fun x => δ (i_1 :: x)) ^ 2 * ∑ a, z a ^ 2)
    nth_rw 1 [G]
    --> ⊢ … ≤ (∑ j ∈ range 8, ∑ k ∈ range 8, ((zipLam (2 * i))⁻¹ * flGate i j k) ^ 2) * …
    grw [← sum_le_sum fun _ _ => ih, sum_words_succ, sum_comm (γ := Fin d), mul_sum]
    --> ⊢ ∑ w ∈ words n, ∑ t, ∑ a, (across i (deg (n + 1) δ) (t :: w) *ᵥ z) a ^ 2 ≤ ∑ i_1 ∈ words n, … * ∑ x, ∑ a, (across i (deg n fun x_1 => δ (x :: x_1)) i_1 *ᵥ z) a ^ 2
    refine sum_le_sum fun w _ => ?_
    --> w : List (Fin d);  x✝ : w ∈ words n
    --> ⊢ … ≤ … * ∑ x, ∑ a, (across i (deg n fun x_1 => δ (x :: x_1)) w *ᵥ z) a ^ 2
    convert! (mat_scaled h).sum_le sec3_lt sec3_lt fun b => (across i (deg n (δ <| b.2.1 :: ·)) w *ᵥ z) (b.1, b.2.2)
    --> ⊢ … = ∑ a, (((zipLam (2 * i))⁻¹ • cross i d) *ᵥ fun b => (across i (deg n fun x => δ (b.2.1 :: x)) w *ᵥ z) (b.1, b.2.2)) a ^ 2
    · simp [Fintype.sum_prod_type, across_cons, smul_mulVec, cross_apply, sum_mulVec, deg_cons]
    --> ⊢ … = ∑ b, (across i (deg n fun x => δ (b.2.1 :: x)) w *ᵥ z) (b.1, b.2.2) ^ 2
    · simp only [Fintype.sum_prod_type]; /-> ⊢ ∑ x, ∑ x_1, ∑ y, (across i (deg n fun x_2 => δ (x :: x_2)) w *ᵥ z) (x_1, y) ^ 2 = ∑ x, ∑ x_1, ∑ x_2, (across i (deg n fun x => δ (x_1 :: x)) w *ᵥ z) (x, x_2) ^ 2 -/ exact sum_comm

lemma row_eq : cyc ((zipLam (2 * i))⁻¹ ^ L • Φ ᵥ* rowT L (vtx (2 * i) d) (vtx (zipOther (2 * i)) d)) (δ ⋆ phi i) = cyc Φ (trace ∘ (across i δ ⋆ path (row x))) := by
  have s0 : sig (2 * i) (hxChi (2 * i)) 0 = 1 := (zipper_ok h).vac
  have (w : List _) (a b c) : act (fun t s => (zipLam (2 * i))⁻¹ • rung i t s) (fun w => sig (2 * i) _ c * path (zipper (2 * i) d).M w c 0) w a b = path (row x) w (a, c) (b, 0) := by
    induction w generalizing a c with
    --> ⊢ act … … [] a b = path (row x) [] (a, c) (b, 0)
    | nil => by_cases c = 0 <;> simp [one_apply, *]
    | cons t w ih =>
      --> t : Fin d
      --> ih : ∀ (a : Fin d) (c : Fin (hxChi (2 * i))), act (fun t s => (zipLam (2 * i))⁻¹ • rung i t s) (fun w => sig (2 * i) (hxChi (2 * i)) c * path (zipper (2 * i) d).M w c 0) w a b = path (row x) w (a, c) (b, 0)
      --> ⊢ act … … (t :: w) a b = path (row x) (t :: w) (a, c) (b, 0)
      rw [act_cons, path_cons, show row x t = ∑ s, rung i t s ⊗ₖ (gam _ d s * diagonal (sig (2 * i) _)) by simp only [rung, mul_kronecker_mul, ← sum_mul]; rfl, sum_mul]
      --> ⊢ (∑ s, (zipLam (2 * i))⁻¹ • rung i t s * act … (fun x => sig (2 * i) (hxChi (2 * i)) c * path (zipper (2 * i) d).M (s :: x) c 0) w) a b = (∑ i_1, kroneckerMap (fun x1 x2 => x1 * x2) (rung i t i_1) (gam (2 * i) d i_1 * diagonal (sig (2 * i) (hxChi (2 * i)))) * path (row x) w) (a, c) (b, 0)
      simp only [Matrix.sum_apply]
      --> ⊢ ∑ c_1, ((zipLam (2 * i))⁻¹ • rung i t c_1 * act … (fun x => sig (2 * i) (hxChi (2 * i)) c * path (zipper (2 * i) d).M (c_1 :: x) c 0) w) a b = ∑ c_1, (kroneckerMap (fun x1 x2 => x1 * x2) (rung i t c_1) (gam (2 * i) d c_1 * …) * path (row x) w) (a, c) (b, 0)
      refine sum_congr rfl fun _ _ => ?_
      --> x✝ : x✝¹ ∈ univ
      --> ⊢ ((zipLam (2 * i))⁻¹ • rung i t x✝¹ * act … (fun x => sig (2 * i) (hxChi (2 * i)) c * path (zipper (2 * i) d).M (x✝¹ :: x) c 0) w) a b = (kroneckerMap (fun x1 x2 => x1 * x2) (rung i t x✝¹) (gam (2 * i) d x✝¹ * …) * path (row x) w) (a, c) (b, 0)
      rw [mul_apply, mul_apply]
      --> ⊢ ∑ j, ((zipLam (2 * i))⁻¹ • rung i t x✝¹) a j * act … … w j b = ∑ j, kroneckerMap (fun x1 x2 => x1 * x2) (rung i t x✝¹) … (a, c) j * path (row x) w j (b, 0)
      simp only [Fintype.sum_prod_type, ← ih]
      --> ⊢ … = ∑ x, ∑ x_1, kroneckerMap (fun x1 x2 => x1 * x2) (rung i t x✝¹) … (a, c) (x, x_1) * act (fun t s => (zipLam (2 * i))⁻¹ • rung i t s) (fun w => sig (2 * i) (hxChi (2 * i)) x_1 * path (zipper (2 * i) d).M w x_1 0) w x b
      simp only [act, Matrix.sum_apply, mul_sum, sum_mul, mul_apply (N := path _ _), Matrix.smul_apply, smul_eq_mul, sum_comm (s := words _), path_cons, kroneckerMap_apply, mul_diagonal]
      refine sum_congr rfl fun _ _ => sum_congr rfl fun e _ => sum_congr rfl fun _ _ => ?_
      --> x✝⁵ : x✝⁶ ∈ univ;  x✝³ : x✝⁴ ∈ univ;  e : Fin (hxChi (2 * i));  x✝² : e ∈ univ
      --> x✝ : x✝¹ ∈ words w.length
      --> ⊢ (zipLam (2 * i))⁻¹ * rung i t x✝⁶ a x✝⁴ * (sig (2 * i) (hxChi (2 * i)) c * ((zipper (2 * i) d).M x✝⁶ c e * path (zipper (2 * i) d).M x✝¹ e 0) * (List.zipWith … w x✝¹).prod x✝⁴ b) = rung i t x✝⁶ a x✝⁴ * (gam (2 * i) d x✝⁶ c e * sig (2 * i) (hxChi (2 * i)) e) * (sig (2 * i) (hxChi (2 * i)) e * path (zipper (2 * i) d).M x✝¹ e 0 * (List.zipWith … w x✝¹).prod x✝⁴ b)
      simp only [Zipper.M, Matrix.smul_apply, diagonal_mul, smul_eq_mul]
      --> ⊢ … * (sig (2 * i) (hxChi (2 * i)) c * ((zipper (2 * i) d).lam * ((zipper (2 * i) d).σ c * (zipper (2 * i) d).Γ x✝⁶ c e) * path (zipper (2 * i) d).M x✝¹ e 0) * …) = …
      have := signs (2 * i) _ e
      --> this : sig (2 * i) (hxChi (2 * i)) e * sig (2 * i) (hxChi (2 * i)) e = 1
      have := signs (2 * i) _ c
      --> this : sig (2 * i) (hxChi (2 * i)) c * sig (2 * i) (hxChi (2 * i)) c = 1
      have := (lam_pos h).ne'
      --> this : zipLam (2 * i) ≠ 0
      dsimp only [zipper]; grind only
  --> this : ∀ (w : List (Fin d)) (a b : Fin d) (c : Fin (hxChi (2 * i))), act (fun t s => (zipLam (2 * i))⁻¹ • rung i t s) (fun w => sig (2 * i) (hxChi (2 * i)) c * path (zipper (2 * i) d).M w c 0) w a b = path (row x) w (a, c) (b, 0)
  rw [cyc_row]
  --> ⊢ (cyc Φ) (trace ∘ act (fun t s => (zipLam (2 * i))⁻¹ • (vtx (zipOther (2 * i)) d s * vtx (2 * i) d t)) (δ ⋆ phi i)) = …
  congr 1; ext w
  --> w : List (Fin d)
  --> ⊢ (trace ∘ act (fun t s => (zipLam (2 * i))⁻¹ • (vtx (zipOther (2 * i)) d s * vtx (2 * i) d t)) (δ ⋆ phi i)) w = (trace ∘ (across i δ ⋆ path (row x))) w
  simp only [Function.comp_apply, act_conv, conv, trace_sum]
  --> ⊢ ∑ i_1 ∈ range (w.length + 1), (act … δ (List.take i_1 w) * act (fun t s => (zipLam (2 * i))⁻¹ • (vtx (zipOther (2 * i)) d s * vtx (2 * i) d t)) (phi i) (List.drop i_1 w)).trace = ∑ i_1 ∈ range (w.length + 1), (across i δ (List.take i_1 w) * path (row x) (List.drop i_1 w)).trace
  simp [trace, mul_apply, across, Fintype.sum_prod_type, diagonal_apply, Pi.single_apply, ← this, s0]; /-> ⊢ ∑ i_1 ∈ range (w.length + 1), ∑ i_2, ∑ j, act … δ (List.take i_1 w) i_2 j * act … (phi i) (List.drop i_1 w) j i_2 = ∑ i_1 ∈ range (w.length + 1), ∑ x, ∑ x_1, act (fun t s => (zipLam (2 * i))⁻¹ • rung i t s) δ (List.take i_1 w) x x_1 * act (fun t s => (zipLam (2 * i))⁻¹ • rung i t s) (fun w => path (zipper (2 * i) d).M w 0 0) (List.drop i_1 w) x_1 x -/ rfl

lemma tab_le (hp : p < 5 ∧ p ≠ 3) (hn : n < if p = 4 then 1 else flSteps i) {z : _ → Fin d × Fin (hxChi (2 * i)) → ℝ} (k0 : 0 ≤ κ)
    (H : St (env h Φ) sec2 4 (κ • flSource i n p + κ • (env h Φ).step (flMid i n p)) j z) : St (env h Φ) sec2 4 (κ • flTab i (n + (1 - p)) p) j z :=
  H.mono fun c a m b k e => (mul_add ..).ge.trans (mul_le_mul_of_nonneg_left ((Step.Holds.step i (slab h) p hp.1 n hn).resolve_left hp.2 c a m b k e) k0)

lemma leg (hp : p < 2) (hn : n < flSteps i) (H : ∀ s, St (env h Φ) sec2 4 (nrm n (δ <| s :: ·) • flTab i n 0) j (state x (deg n (δ <| s :: ·))))
    (v : ¬(p = 0 ∧ n ≠ 0) → nrm n (δ <| 0 :: ·) = 0) : St (env h Φ) sec2 4 (nrm (n + 1) δ • flTab i (n + (1 - p)) p) j (state x (deg (n + 1) δ)) := by
  refine tab_le h (by omega) (by rwa [if_neg (by omega)]) nrm_nonneg ?_
  --> ⊢ St (env h Φ) sec2 4 (nrm (n + 1) δ • flSource i n p + nrm (n + 1) δ • (env h Φ).step (flMid i n p)) j (state x (deg (n + 1) δ))
  rw [show flSource i n p = 0 by interval_cases p <;> rfl, smul_zero, zero_add]
  --> ⊢ St (env h Φ) sec2 4 (nrm (n + 1) δ • (env h Φ).step (flMid i n p)) j (state x (deg (n + 1) δ))
  refine ((((St.pi (fun _ _ _ => abs_nonneg _) H).map (mat_scaled h)).mono fun c _ m _ k _ => ?_).cons nrm_nonneg).congr j.le_succ ?_
  --> c : ℕ;  x✝² : c < 4;  m : ℕ;  x✝¹ : m < 64;  k : ℕ;  x✝ : k < 8
  --> ⊢ ∑ k_1 ∈ range 8, (zipLam (2 * i))⁻¹ * flGate i k k_1 * (slen sec1 (fun s => nrm n fun x => δ (s :: x)) (k_1 / 2 % 2) * |flRaw i n 0 c m (k_1 / 4 * 2 + k_1 % 2)|) ≤ (nrm (n + 1) δ • flMid i n p) c m k
  · simp only [Pi.smul_apply, flMid, hp, if_neg (show p ≠ 4 by omega), hn, if_true, smul_eq_mul, mul_assoc, ← mul_sum]
    --> ⊢ (zipLam (2 * i))⁻¹ * ∑ i_1 ∈ range 8, flGate i k i_1 * (slen sec1 … (i_1 / 2 % 2) * |flRaw i n 0 c m (i_1 / 4 * 2 + i_1 % 2)|) ≤ nrm (n + 1) δ * (√(∑ nlI ∈ range 2, if nlI = 1 ∨ p = 0 ∧ n ≠ 0 then (∑ nlI_1 ∈ range 4, flGate i k (flIn nlI nlI_1) * flTab i n 0 c m nlI_1) ^ 2 else 0) / zipLam (2 * i))
    rw [inv_mul_eq_div, ← mul_div_assoc, ← Real.sqrt_sq (@nrm_nonneg _ _ δ _), ← nrm_cons, ← sum_sectors sec1_lt, ← Real.sqrt_mul (by positivity)]
    --> ⊢ (∑ i_1 ∈ range 8, …) / zipLam (2 * i) ≤ √((∑ k ∈ range 2, ∑ a with sec1 a = k, (nrm n fun x => δ (a :: x)) ^ 2) * ∑ nlI ∈ range 2, …) / zipLam (2 * i)
    refine div_le_div_of_nonneg_right (le_of_eq_of_le ?_ (Real.le_sqrt_of_sq_le (sum_sq_le_sum_mul_sum_of_sq_le_mul _ (fun _ _ => by positivity) (fun _ _ => by positivity)
      (r := fun s => slen sec1 (fun s => nrm n (δ <| s :: ·)) s * ∑ l ∈ range 4, flGate i k (flIn s l) * flTab i n 0 c m l) fun s _ => ?_))) (lam_pos h).le
    --> ⊢ ∑ i_1 ∈ range 8, … = ∑ i_1 ∈ range 2, slen sec1 (fun s => nrm n fun x => δ (s :: x)) i_1 * ∑ l ∈ range 4, flGate i k (flIn i_1 l) * flTab i n 0 c m l
    · simp [sum_range_succ, flIn, flTab]; ring
    --> s : ℕ;  x✝ : s ∈ range 2
    --> ⊢ (slen sec1 … s * ∑ l ∈ range 4, flGate i k (flIn s l) * flTab i n 0 c m l) ^ 2 ≤ (∑ a with sec1 a = s, (nrm n fun x => δ (a :: x)) ^ 2) * if s = 1 ∨ p = 0 ∧ n ≠ 0 then (∑ nlI ∈ range 4, flGate i k (flIn s nlI) * flTab i n 0 c m nlI) ^ 2 else 0
    rw [mul_pow, slen_sq]
    --> ⊢ … * (∑ l ∈ range 4, flGate i k (flIn s l) * flTab i n 0 c m l) ^ 2 ≤ (∑ a with sec1 a = s, (nrm n fun x => δ (a :: x)) ^ 2) * …
    split
    --> h✝ : s = 1 ∨ p = 0 ∧ n ≠ 0  ⊢ … ≤ … * (∑ l ∈ range 4, flGate i k (flIn s l) * flTab i n 0 c m l) ^ 2
    · rfl
    --> h✝ : ¬(s = 1 ∨ p = 0 ∧ n ≠ 0)
    --> ⊢ (∑ a with sec1 a = s, (nrm n fun x => δ (a :: x)) ^ 2) * (∑ l ∈ range 4, flGate i k (flIn s l) * flTab i n 0 c m l) ^ 2 ≤ (∑ a with sec1 a = s, (nrm n fun x => δ (a :: x)) ^ 2) * 0
    simp [show s = 0 by grind, sec1, sum_filter, v (by tauto)]
  --> ⊢ ∀ (w : List (Fin d)) (a : Fin d × Fin (hxChi (2 * i))), state x (deg (n + 1) δ) w a = pre 0 (fun t w a => (((zipLam (2 * i))⁻¹ • cross i d) *ᵥ fun a => state x (deg n fun x => δ (a.2.1 :: x)) w (a.1, a.2.2)) (t, a)) w a
  rintro (_ | _) _ <;> simp [state, conv_cons, across_deg (w := []) n.succ_ne_zero.symm, across_cons, deg_cons, smul_mulVec, cross_apply]
  --> head✝ : Fin d;  tail✝ : List (Fin d);  a✝ : Fin d × Fin (hxChi (2 * i))
  --> ⊢ (((fun x => (zipLam (2 * i))⁻¹ • ∑ x_1, kroneckerMap (fun x1 x2 => x1 * x2) (rung i head✝ x_1) 1 * across i (deg n fun x => δ (x_1 :: x)) x) ⋆ path (row x)) tail✝ *ᵥ x) a✝ = (zipLam (2 * i))⁻¹ * ∑ x_1, ((kroneckerMap (fun x1 x2 => x1 * x2) (rung i head✝ x_1) 1 * (across i (deg n fun x => δ (x_1 :: x)) ⋆ path (row x)) tail✝) *ᵥ x) a✝
  simp [conv, sum_mulVec, smul_mulVec, mul_sum, sum_mul, mul_assoc, sum_comm (γ := ℕ)]

variable (hx : Near x)
include hx

lemma star (hp : p = 2 ∨ p = 4) (hn : n < if p = 4 then 1 else flSteps i) {y z} (k0 : 0 ≤ κ) (H : ∀ j, St (env h Φ) sec2 4 (κ • flSource i n p) j y)
    (e : ∀ w, z w = y w + pre 0 (fun t w => ((zipAt x).Θ' * (zipAt x).S t) *ᵥ z w) w) : St (env h Φ) sec2 4 (κ • flTab i (n + (1 - p)) p) j z := by
  induction j with
  --> ⊢ St (env h Φ) sec2 4 (κ • flTab i (n + (1 - p)) p) 0 z
  | zero => exact (St.zero (by simp)).mono fun _ _ _ _ _ _ => mul_nonneg k0 (abs_nonneg _)
  | succ j ih =>
    --> ih : St (env h Φ) sec2 4 (κ • flTab i (n + (1 - p)) p) j z
    --> ⊢ St (env h Φ) sec2 4 (κ • flTab i (n + (1 - p)) p) (j + 1) z
    refine (tab_le h (by omega) hn k0 ((H _).add (((ih.map (mat_D h hx)).mono ?_).cons k0))).congr le_rfl fun w _ => by rw [e]; /-> w : List (Fin d);  x✝ : Fin d × Fin (hxChi (2 * i))  ⊢ (y w + pre 0 (fun t w => ((zipAt x).Θ' * (zipAt x).S t) *ᵥ z w) w) x✝ = (y + pre 0 fun t w a => ((stack fun x_1 => (zipAt x).Θ' * (zipAt x).S x_1) *ᵥ z w) (t, a)) w x✝ -/ cases w <;> rfl
    --> ⊢ ∀ c < 4, ∀ m < 64, ∀ k < 8, ∑ k_1 ∈ range 4, flD i k k_1 * (κ • flTab i (n + (1 - p)) p) c m k_1 ≤ (κ • flMid i n p) c m k
    simp only [Pi.smul_apply, flMid, hn]
    --> ⊢ ∀ c < 4, ∀ m < 64, ∀ k < 8, ∑ x ∈ range 4, flD i k x * κ • flTab i (n + (1 - p)) p c m x ≤ κ • if True then if p < 2 then √(∑ nlI ∈ range 2, if nlI = 1 ∨ p = 0 ∧ n ≠ 0 then (∑ nlI_1 ∈ range 4, flGate i k (flIn nlI nlI_1) * flTab i n 0 c m nlI_1) ^ 2 else 0) / zipLam (2 * i) else ∑ nlI ∈ range 4, (if p = 3 then (if k % 4 = 0 then 1 else 0) * flLast i (k / 4) nlI else flD i k nlI) * flTab i n (p / 2 * 2) c m nlI else 0
    rcases hp with rfl | rfl <;> simp [mul_sum, mul_left_comm]

variable (H : Small x) (o : Φ ⬝ᵥ ring L (gam (2 * i) d) (sig (2 * i) _) = 0)
include H o

lemma middle (hn : n ≤ flSteps i) (g : ∀ w, n ≠ 0 → w.getLast? = some 0 → δ w = 0) : St (env h Φ) sec2 4 (nrm n δ • flTab i n 0) j (state x (deg n δ)) := by
  induction n generalizing δ with
  --> ih : ∀ {δ : List (Fin d) → ℝ}, n ≤ flSteps i → (∀ (w : List (Fin d)), n ≠ 0 → w.getLast? = some 0 → δ w = 0) → St (env h Φ) sec2 4 (nrm n δ • flTab i n 0) j (state x (deg n δ))
  --> hn : n + 1 ≤ flSteps i;  g : ∀ (w : List (Fin d)), n + 1 ≠ 0 → w.getLast? = some 0 → δ w = 0
  --> ⊢ St (env h Φ) sec2 4 (nrm (n + 1) δ • flTab i (n + 1) 0) j (state x (deg (n + 1) δ))
  | succ n ih => exact leg h two_pos hn (fun _ => ih (by omega) (by grind)) (by simp +contextual [nrm, g [0] n.succ_ne_zero rfl])
  | zero =>
    --> hn : 0 ≤ flSteps i;  g : ∀ (w : List (Fin d)), 0 ≠ 0 → w.getLast? = some 0 → δ w = 0
    --> ⊢ St (env h Φ) sec2 4 (nrm 0 δ • flTab i 0 0) j (state x (deg 0 δ))
    have a := star (n := 0) (j := j) (z := (path (row x) · *ᵥ x)) h hx (.inr rfl) one_pos zero_le_one (by rw [one_smul]; /-> ⊢ ∀ (j : ℕ), St (env h ?m.161) sec2 4 (flSource i 0 4) j ?m.172 -/ exact init h hx H o)
      fun | [] => by simp [whole] | _ :: _ => (path_step split_C ..).trans (add_comm ..)
    --> a : St (env h Φ) sec2 4 (1 • flTab i (0 + (1 - 4)) 4) j fun x_1 => path (row x) x_1 *ᵥ x
    have : Mat (diagonal fun a : Fin d × Fin (hxChi (2 * i)) => if sec2 a % 2 = 0 then δ [] else 0) sec2 4 sec2 4 fun j k => if j = k then if j % 2 = 0 then nrm 0 δ else 0 else 0 :=
      .of_sq (fun _ _ => by unfold nrm; positivity) fun _ j _ => by by_cases e : j % 2 = 0 <;> simp +contextual [mul_pow, slen_sq, nrm_sq, mulVec_diagonal, sum_filter, mul_sum, *]
    refine ((a.map this).mono fun c a m b k e => ?_).congr le_rfl fun w a => ?_
    --> c : ℕ;  a : c < 4;  m : ℕ;  b : m < 64;  k : ℕ;  e : k < 4
    --> ⊢ ∑ k_1 ∈ range 4, (if k = k_1 then if k % 2 = 0 then nrm 0 δ else 0 else 0) * (1 • flTab i (0 + (1 - 4)) 4) c m k_1 ≤ (nrm 0 δ • flTab i 0 0) c m k
    · simpa [e] using mul_le_mul_of_nonneg_left (Step.Holds.start i (slab h) c a m b k e) (@nrm_nonneg _ _ δ 0)
    --> w : List (Fin d);  a : Fin d × Fin (hxChi (2 * i))
    --> ⊢ state x (deg 0 δ) w a = ((diagonal fun a => if sec2 a % 2 = 0 then δ [] else 0) *ᵥ path (row x) w *ᵥ x) a
    simp [state, conv, show sec2 a % 2 = 0 ↔ a.2 = 0 by grind [sec2, sec1], mulVec_diagonal, -mulVec_mulVec]
    --> ⊢ ((∑ n ∈ range (w.length + 1), across i (deg 0 δ) (List.take n w) * path (row x) (List.drop n w)) *ᵥ x) a = if a.2 = 0 then δ [] * (path (row x) w *ᵥ x) a else 0
    rw [sum_range_succ', sum_eq_zero fun _ _ => by rw [across_deg (by grind), zero_mul]]
    --> ⊢ ((0 + across i (deg 0 δ) (List.take 0 w) * path (row x) (List.drop 0 w)) *ᵥ x) a = …
    simp [across, deg, smul_one_eq_diagonal, diagonal_kronecker_diagonal, mulVec_diagonal, ← mulVec_mulVec, Pi.single_apply]

omit H o in
lemma loop (hn : n ≤ L) : nrm L (trace ∘ (path ((zipAt x).Θ' * (zipAt x).S ·) ⋆ (cutOff x • across i (deg n δ)))) ≤ nrm n δ * flLoop i L n := by
  have : zipForm (2 * i) 1 4 0 = fun j k => if j = k then 1 else 0 := by ext; rw [zipForm]; /-> ⊢ (if 4 % 2 = 1 then 0 else if 0 < 0 then ∑ j ∈ range 4, ∑ j2 ∈ range 4, zipForm (2 * i) 1 4 (0 - 1) j j2 * zipPair (2 * i) 1 4 1 j j2 x✝¹ x✝ else if 1 = 0 then ∑ j ∈ range 4, ∑ j2 ∈ range 4, zipEnd (2 * i) 4 j * zipEnd (2 * i) 4 j2 * zipPair (2 * i) 1 4 0 j j2 x✝¹ x✝ else if x✝¹ = x✝ then 1 else 0) = if x✝¹ = x✝ then 1 else 0 -/ simp
  have T := mass_tail (O := Fin d × Fin (hxChi (2 * i))) (R := 1) sec2_lt rfl (maj_left (v := 1) h hx (by omega)) (fun _ _ _ _ => by rw [this]; positivity) (by simp [this, quad_one sec2_lt]) (L - n)
  --> T : ∀ (z : Fin d × Fin (hxChi (2 * i)) → ℝ), mass (fun t => theta 1 x * (zipAt x).S t) 1 (L - n) z ≤ zipTail (2 * i) 1 4 (L - n) * ∑ w, z w ^ 2
  have T0 : 0 ≤ zipTail (2 * i) 1 4 (L - n) := Real.sqrt_nonneg _
  simp only [mass_eq_sum, one_mulVec, show theta 1 x = (zipAt x).Θ' by ext; simp [theta_apply]] at T
  --> T : ∀ (z : Fin d × Fin (hxChi (2 * i)) → ℝ), ∑ x_1 ∈ words (L - n), ∑ x_2, (path (fun t => (zipAt x).Θ' * (zipAt x).S t) x_1 *ᵥ z) x_2 ^ 2 ≤ …
  have C := (show Mat (cutOff x) _ _ _ _ _ from mat_cut h hx).sum_le sec2_lt sec2_lt
  --> C : ∀ (z : Fin d × Fin (hxChi (2 * i)) → ℝ), ∑ a, (cutOff x *ᵥ z) a ^ 2 ≤ (∑ j ∈ range 4, ∑ k ∈ range 4, flCut i j k ^ 2) * ∑ b, z b ^ 2
  generalize cutOff x = P, path ((zipAt x).Θ' * (zipAt x).S ·) = D at *
  --> P : Matrix (Fin d × Fin (hxChi (2 * i))) (Fin d × Fin (hxChi (2 * i))) ℝ
  --> D : List (Fin d) → Matrix (Fin d × Fin (hxChi (2 * i))) (Fin d × Fin (hxChi (2 * i))) ℝ
  --> T : ∀ (z : Fin d × Fin (hxChi (2 * i)) → ℝ), ∑ x ∈ words (L - n), ∑ x_1, (D x *ᵥ z) x_1 ^ 2 ≤ …
  --> C : ∀ (z : Fin d × Fin (hxChi (2 * i)) → ℝ), ∑ a, (P *ᵥ z) a ^ 2 ≤ …
  --> ⊢ nrm L (trace ∘ (D ⋆ P • across i (deg n δ))) ≤ nrm n δ * flLoop i L n
  rw [flLoop, mul_left_comm, ← Real.sqrt_sq (@nrm_nonneg _ _ δ _), ← Real.sqrt_mul (sq_nonneg _), Nat.cast_mul, show (hxDim i * hxChi (2 * i) : ℝ) = ∑ _ : Fin d × Fin (hxChi (2 * i)), 1 by simp [← h.d_eq], sum_mul, one_mul]
  --> ⊢ … ≤ ∑ i_1, √(nrm n δ ^ 2 * (zipTail (2 * i) 1 4 (L - n) * ((∑ nlI ∈ range 4, ∑ nlI_1 ∈ range 4, flCut i nlI nlI_1 ^ 2) * flGrow i ^ n)))
  refine nrm_sum fun a _ => (nrm_congr (g := fun w => (D (w.take (L - n)) *ᵥ P *ᵥ across i (deg n δ) (w.drop (L - n)) *ᵥ Pi.single a 1) a) fun w _ => ?_).trans_le (Real.sqrt_le_sqrt ?_)
  --> a : Fin d × Fin (hxChi (2 * i));  x✝¹ : a ∈ univ;  w : List (Fin d);  x✝ : w.length = L
  --> ⊢ ((D ⋆ P • across i (deg n δ)) w).diag a = (D (List.take (L - n) w) *ᵥ P *ᵥ across i (deg n δ) (List.drop (L - n) w) *ᵥ Pi.single a 1) a
  · rw [conv, sum_eq_single_of_mem (L - n) (by grind) fun _ _ _ => by rw [Pi.smul_apply, across_deg (by grind)]; /-> x✝¹ : x✝² ∈ range (w.length + 1);  x✝ : x✝² ≠ L - n  ⊢ D (List.take x✝² w) * P • 0 = 0 -/ simp]
    --> ⊢ (D (List.take (L - n) w) * (P • across i (deg n δ)) (List.drop (L - n) w)).diag a = …
    simp only [mulVec_mulVec]; /-> ⊢ … = ((D (List.take (L - n) w) * (P * …)) *ᵥ Pi.single a 1) a -/ simp
  --> a : Fin d × Fin (hxChi (2 * i));  x✝ : a ∈ univ
  --> ⊢ ∑ w ∈ words L, (fun w => (D (List.take (L - n) w) *ᵥ P *ᵥ across i (deg n δ) (List.drop (L - n) w) *ᵥ Pi.single a 1) a) w ^ 2 ≤ nrm n δ ^ 2 * …
  nth_rw 1 [← Nat.sub_add_cancel hn]
  --> ⊢ ∑ w ∈ words (L - n + n), … ≤ …
  grw [sum_words_add fun u v => (D u *ᵥ P *ᵥ across i _ v *ᵥ _) a ^ 2, sum_comm,
    sum_le_sum fun _ _ => (sum_le_sum fun _ _ => single_le_sum (fun _ _ => sq_nonneg _) (mem_univ a)).trans (T _), ← mul_sum, sum_le_sum fun _ _ => C _, ← mul_sum, grow h]
  --> ⊢ zipTail (2 * i) 1 4 (L - n) * ((∑ j ∈ range 4, ∑ k ∈ range 4, flCut i j k ^ 2) * (flGrow i ^ n * (nrm n δ ^ 2 * ∑ a_1, Pi.single a 1 a_1 ^ 2))) ≤ …
  simp [Pi.single_apply]; /-> ⊢ zipTail (2 * i) 1 4 (L - n) * (… * (flGrow i ^ n * nrm n δ ^ 2)) ≤ nrm n δ ^ 2 * (zipTail (2 * i) 1 4 (L - n) * ((∑ j ∈ range 4, ∑ k ∈ range 4, flCut i j k ^ 2) * flGrow i ^ n)) -/ linarith

theorem one_row (hn : n < flSteps i) (hL : n < L ∧ L < 64) (g : Good 0 δ) {B} (hB : len Φ ≤ B) : ∃ y, Good 0 y ∧ (∀ m < 64, nrm m y ≤ nrm (n + 1) δ * flOut i n 2 m) ∧
    cyc ((zipLam (2 * i))⁻¹ ^ L • Φ ᵥ* rowT L (vtx (2 * i) d) (vtx (zipOther (2 * i)) d)) (deg (n + 1) δ ⋆ phi i) ≤ cyc Φ (y ⋆ phi i) + B * (nrm (n + 1) δ * flErr i L n) := by
  have a (j) := leg (j := j) (δ := δ) h one_lt_two hn (fun _ => middle h hx H o hn.le fun _ _ _ => g _ (by grind)) (by simp [nrm, g (0 :: _)])
  --> a : ∀ (j : ℕ), St (env h Φ) sec2 4 (nrm (n + 1) δ • flTab i (n + (1 - 1)) 1) j (state x (deg (n + 1) δ))
  rw [row_eq (x := x) h]
  --> ⊢ ∃ y, Good 0 y ∧ … ∧ (cyc Φ) (trace ∘ (across i (deg (n + 1) δ) ⋆ path (row x))) ≤ …
  have l := cyc_crude hB (loop (δ := δ) (n := n + 1) h hx hL.1)
  --> l : (cyc Φ) (trace ∘ ((path fun x_1 => (zipAt x).Θ' * (zipAt x).S x_1) ⋆ cutOff x • across i (deg (n + 1) δ))) ≤ B * (↑L * (nrm (n + 1) δ * flLoop i L (n + 1)))
  unfold state at a
  --> a : ∀ (j : ℕ), St (env h Φ) sec2 4 … j fun w => (across i (deg (n + 1) δ) ⋆ path (row x)) w *ᵥ x
  generalize across i _ = X at a l ⊢
  --> X : List (Fin d) → Matrix (Fin d × Fin (hxChi (2 * i))) (Fin d × Fin (hxChi (2 * i))) ℝ
  --> a : ∀ (j : ℕ), St (env h Φ) sec2 4 (nrm (n + 1) δ • flTab i (n + (1 - 1)) 1) j fun w => (X ⋆ path (row x)) w *ᵥ x
  --> l : (cyc Φ) (trace ∘ (… ⋆ cutOff x • X)) ≤ …
  --> ⊢ ∃ y, Good 0 y ∧ … ∧ (cyc Φ) (trace ∘ (X ⋆ path (row x))) ≤ …
  let P := cutOff x
  have b := star (j := L) (z := ((path ((zipAt x).Θ' * (zipAt x).S ·) ⋆ (P • X ⋆ path (row x))) · *ᵥ x)) h hx (.inl rfl) hn (@nrm_nonneg _ _ δ (n + 1))
    (fun j => ((a j).map (mat_cut h hx)).mono (by simp [flSource, mul_sum, mul_left_comm])) (by
      --> ⊢ ∀ (w : List (Fin d)), ((path fun x_1 => (zipAt x).Θ' * (zipAt x).S x_1) ⋆ (P • X ⋆ path (row x))) w *ᵥ x = (1 - vecMulVec x (Pi.single 0 1)) *ᵥ (X ⋆ path (row x)) w *ᵥ x + pre 0 (fun t w => ((zipAt x).Θ' * (zipAt x).S t) *ᵥ ((path fun x_1 => (zipAt x).Θ' * (zipAt x).S x_1) ⋆ (P • X ⋆ path (row x))) w *ᵥ x) w
      rw [smul_conv]; generalize X ⋆ _ = Y
      --> Y : List (Fin d) → Matrix (Fin d × Fin (hxChi (2 * i))) (Fin d × Fin (hxChi (2 * i))) ℝ
      --> ⊢ ∀ (w : List (Fin d)), (… ⋆ P • Y) w *ᵥ x = (1 - vecMulVec x (Pi.single 0 1)) *ᵥ Y w *ᵥ x + pre 0 (fun t w => ((zipAt x).Θ' * (zipAt x).S t) *ᵥ (… ⋆ P • Y) w *ᵥ x) w
      rintro (_ | _) <;> simp [conv_cons, P, add_mulVec]; /-> head✝ : Fin d;  tail✝ : List (Fin d)  ⊢ ((fun x_1 => (zipAt x).Θ' * (zipAt x).S head✝ * path (fun x_2 => (zipAt x).Θ' * (zipAt x).S x_2) x_1) ⋆ cutOff x • Y) tail✝ *ᵥ x + (cutOff x * Y (head✝ :: tail✝)) *ᵥ x = ((1 - vecMulVec x (Pi.single 0 1)) * Y (head✝ :: tail✝)) *ᵥ x + ((zipAt x).Θ' * (zipAt x).S head✝ * (… ⋆ cutOff x • Y) tail✝) *ᵥ x -/ simp [conv, mul_sum, mul_assoc, add_comm])
  --> b : St (env h Φ) sec2 4 (nrm (n + 1) δ • flTab i (n + (1 - 2)) 2) L fun x_1 => ((path fun x_2 => (zipAt x).Θ' * (zipAt x).S x_2) ⋆ (P • X ⋆ path (row x))) x_1 *ᵥ x
  obtain ⟨Y, r, e, v⟩ := (a _).add (((b.map (mat_last h hx (y := Pi.single 0 1) (a := (if · = 0 then 1 else 0))
    fun k => by cases k <;> simp [slen, Pi.single_apply, (sec2_zero 0).2])).mono (T' := nrm (n + 1) δ • flMid i n 3) (by simp [flMid, hn, mul_sum, mul_left_comm])).cons nrm_nonneg)
  --> Y : Fin d × Fin (hxChi (2 * i)) → ℕ → List (Fin d) → ℝ
  --> r : ∀ (a : Fin d × Fin (hxChi (2 * i))), Y a ∈ (env h Φ).rel
  --> e : ∀ (w : List (Fin d)) (a : Fin d × Fin (hxChi (2 * i))), w.length < L + 1 → ((fun w => (X ⋆ path (row x)) w *ᵥ x) + pre 0 fun t w a => ((stack fun x_1 => vecMulVec (Pi.single 0 1) x * (zipAt x).S x_1) *ᵥ ((path fun x_1 => (zipAt x).Θ' * (zipAt x).S x_1) ⋆ (P • X ⋆ path (row x))) w *ᵥ x) (t, a)) w a = (Y a 0 ⋆ (env h Φ).φ + Y a 1) w
  --> v : ∀ c < 4, ∀ m < 64, ∀ k < 4, V {a | sec2 a = k} m (fun x => Y x c) ((nrm (n + 1) δ • flTab i (n + (1 - 1)) 1 + nrm (n + 1) δ • (env h Φ).step (flMid i n 3)) c m k)
  replace v (c hc m hm) : nrm m (Y 0 c) ≤ nrm (n + 1) δ * flOut i n c m :=
    have := v c hc m hm 0 four_pos
    (le_of_sq_le_sq (le_trans (by simp [sec2_zero, sum_filter]) this.2) this.1).trans (mul_add ..).ge
  refine ⟨_, (r 0).2.1, v 2 (by omega), ?_⟩
  --> ⊢ (cyc Φ) (trace ∘ (X ⋆ path (row x))) ≤ (cyc Φ) (Y 0 2 ⋆ phi i) + B * (nrm (n + 1) δ * flErr i L n)
  have k := cyc_crude hB (v 1 (by omega) L hL.2)
  --> k : (cyc Φ) (Y 0 1) ≤ B * (↑L * (nrm (n + 1) δ * flOut i n 1 L))
  have u := cyc_crude hB (v 3 (by omega) L hL.2)
  --> u : (cyc Φ) (Y 0 3) ≤ B * (↑L * (nrm (n + 1) δ * flOut i n 3 L))
  have c := cyc_renew (Φ := Φ) (C := row x) split_C (P • X)
  --> c : (cyc Φ) (trace ∘ (P • X ⋆ path (row x))) = (cyc Φ) (trace ∘ ((path fun t => (zipAt x).Θ' * (zipAt x).S t) ⋆ P • X)) + (cyc Φ) (pre 0 fun t w => x ᵥ* (zipAt x).S t ⬝ᵥ ((path fun t => (zipAt x).Θ' * (zipAt x).S t) ⋆ (P • X ⋆ path (row x))) w *ᵥ x)
  rw [← sub_eq_zero, sub_add_eq_sub_sub_swap, ← map_sub, cyc_congr (g := trace ∘ (X ⋆ path (row x)) - (Y 0 0 ⋆ (env h Φ).φ + Y 0 1))] at c
  --> c : (cyc Φ) (trace ∘ (X ⋆ path (row x)) - (Y 0 0 ⋆ (env h Φ).φ + Y 0 1)) - … = 0
  · have := (r 0).2.2
    --> this : (env h Φ).Ψ (Y 0 0 ⋆ (env h Φ).φ) = (env h Φ).Ψ (Y 0 2 ⋆ (env h Φ).φ) + (env h Φ).Ψ (Y 0 3)
    simp only [map_sub, LinearMap.map_add, env, flErr, P] at this c ⊢
    --> this : (cyc Φ) (Y 0 0 ⋆ phi i) = (cyc Φ) (Y 0 2 ⋆ phi i) + (cyc Φ) (Y 0 3)
    --> c : (cyc Φ) (trace ∘ (X ⋆ path (row x))) - ((cyc Φ) (Y 0 0 ⋆ phi i) + (cyc Φ) (Y 0 1)) - (cyc Φ) (trace ∘ (… ⋆ cutOff x • X)) = 0
    --> ⊢ … ≤ (cyc Φ) (Y 0 2 ⋆ phi i) + B * (nrm (n + 1) δ * (↑L * (flOut i n 1 L + flOut i n 3 L + flLoop i L (n + 1))))
    linarith
  --> c : (cyc Φ) (trace ∘ (P • X ⋆ path (row x)) - pre 0 …) - (cyc Φ) (trace ∘ ((path fun t => (zipAt x).Θ' * (zipAt x).S t) ⋆ P • X)) = 0
  --> ⊢ ∀ (w : List (Fin d)), w.length = L → (trace ∘ (P • X ⋆ path (row x)) - pre 0 fun t w => x ᵥ* (zipAt x).S t ⬝ᵥ ((path fun t => (zipAt x).Θ' * (zipAt x).S t) ⋆ (P • X ⋆ path (row x))) w *ᵥ x) w = (trace ∘ (X ⋆ path (row x)) - (Y 0 0 ⋆ (env h Φ).φ + Y 0 1)) w
  intro w hw
  --> w : List (Fin d);  hw : w.length = L
  rw [Pi.sub_apply, Pi.sub_apply, ← e w 0 (by omega), smul_conv]
  --> ⊢ (trace ∘ (P • (X ⋆ path (row x)))) w - pre 0 (fun t w => x ᵥ* (zipAt x).S t ⬝ᵥ (… ⋆ P • (X ⋆ path (row x))) w *ᵥ x) w = (trace ∘ (X ⋆ path (row x))) w - ((fun w => (X ⋆ path (row x)) w *ᵥ x) + pre 0 fun t w a => ((stack fun x_1 => vecMulVec (Pi.single 0 1) x * (zipAt x).S x_1) *ᵥ ((path fun x_1 => (zipAt x).Θ' * (zipAt x).S x_1) ⋆ P • (X ⋆ path (row x))) w *ᵥ x) (t, a)) w 0
  cases w <;> simp [P, sub_mul, vecMulVec_mul, sub_sub, mulVec, stack, vecMulVec_apply, dotProduct_comm x] <;> rfl

end Flow

end

section -- Flow.Main




namespace Flow
open Matrix Finset Hex Cyl Zip Numerics1 NL

variable {d e k n L : ℕ} [NeZero d] [Flow.Form.Holds] {δ φ : List (Fin d) → ℝ} {v Φ Φ' Θ : (Fin (hxL k) → Fin d) → ℝ} {β a b : ℝ} {r s ε : ℕ → ℝ}

lemma cyc_deg (hn : n < hxL k) : cyc Φ (deg (n + 1) δ ⋆ φ) = cyc Φ (term δ φ n) :=
  cyc_congr fun w e => (sum_eq_single_of_mem (n + 1) (by grind) (by grind [deg])).trans (by grind [deg, term])

lemma cyc_terms (h : δ [] = 0) : cyc Φ (δ ⋆ φ) = ∑ n ∈ range (hxL k), cyc Φ (term δ φ n) :=
  (cyc_congr fun w e => by simp [conv_term h, e]).trans (map_sum ..)

variable [NeZero (hxChi e)]

omit [NeZero (hxChi e)] in
lemma cross_nonneg {m} : 0 ≤ zipCross e L m n :=
  mul_nonneg (Nat.cast_nonneg _) (sum_nonneg fun _ _ => sum_nonneg fun _ _ => mul_nonneg (Real.sqrt_nonneg _) (Real.sqrt_nonneg _))

attribute [local irreducible] flOut flErr zipCross
set_option maxHeartbeats 200000

variable (e) in
noncomputable abbrev rest (w : List (Fin d)) := path (zipper e d).M w 0 0

variable (e v β) in
def Le (a : ℝ) (r : ℕ → ℝ) := ∃ δ, Good 0 δ ∧ (∀ m < flN e k, nrm (m + 1) δ ≤ r m) ∧ a ≤ ∑ m ∈ range (flN e k), cyc v (term δ (rest e) m) + |β| * r (flN e k)

lemma Le.mono (h : Le e v β a r) (l : b ≤ a) (H : ∀ m < flN e k + 1, r m ≤ s m) : Le e v β b s :=
  h.imp fun _ h => ⟨h.1, fun m a => (h.2.1 m a).trans (H m (by omega)), by grw [l, h.2.2, H _ (by omega)]⟩

lemma Le.add : Le e v β a r → Le e v β b s → Le e v β (a + b) fun m => r m + s m := fun ⟨x, h⟩ ⟨y, H⟩ =>
  ⟨x + y, fun w e => by simp [h.1 w e, H.1 w e], fun m e => nrm_add (h.2.1 m e) (H.2.1 m e) fun _ _ => rfl, by
    --> ⊢ a + b ≤ ∑ m ∈ range (flN e k), (cyc v) (term (x + y) (rest e) m) + |β| * (fun m => r m + s m) (flN e k)
    simp only [show ∀ m, term (x + y) (rest e) m = term x _ m + term y _ m from fun _ => funext fun _ => add_mul .., LinearMap.map_add, sum_add_distrib]; /-> ⊢ a + b ≤ ∑ x_1 ∈ range (flN e k), (cyc v) (term x (rest e) x_1) + ∑ x ∈ range (flN e k), (cyc v) (term y (rest e) x) + |β| * (r (flN e k) + s (flN e k)) -/ linarith [h.2.2, H.2.2]⟩

lemma Le.cost (a) : Le e v β (flK e k * |β| * a) fun m => (if m = flN e k then flK e k else 0) * a :=
  ⟨0, fun _ _ => rfl, fun _ h => by simp [nrm, h.ne], by simp [cyc, term]; /-> ⊢ flK e k * |β| * a ≤ |β| * (flK e k * a) -/ linarith⟩

lemma Le.sum {a : ℕ → ℝ} {r : ℕ → ℕ → ℝ} (h : ∀ n < L, Le e v β (a n) (r n)) : Le e v β (∑ n ∈ range L, a n) (∑ n ∈ range L, r n ·) := by
  induction L with
  --> h : ∀ n < 0, Le e v β (a n) (r n)  ⊢ Le e v β (∑ n ∈ range 0, a n) fun x => ∑ n ∈ range 0, r n x
  | zero => simpa using Le.cost 0
  --> ih : (∀ n < L, Le e v β (a n) (r n)) → Le e v β (∑ n ∈ range L, a n) fun x => ∑ n ∈ range L, r n x
  --> h : ∀ n < L + 1, Le e v β (a n) (r n)
  --> ⊢ Le e v β (∑ n ∈ range (L + 1), a n) fun x => ∑ n ∈ range (L + 1), r n x
  | succ L ih => simpa only [sum_range_succ] using (ih (by grind)).add (h L (by omega))

variable (e v β Φ) in
def Fed := len Φ ≤ flK e k * |β| ∧ ∀ δ, Good 0 δ → ∀ n < hxL k, Le e v β (cyc Φ (term δ (rest e) n)) (nrm (n + 1) δ * flR e k · n)

variable (h : Side e d) (hk : k < hxLast + 1)
include h

lemma cyc_term (hn : n < hxL k) (g : Good 0 δ) (hB : len Φ ≤ b) : cyc Φ (term δ (rest e) n) ≤ b * (nrm (n + 1) δ * √(flCross n n e k)) := by
  have := first (L := hxL k) (S := {n}) h (g · ∘ .inr) (by simpa) fun _ _ => le_rfl
  --> this : (nrm (hxL k) fun w => ∑ q ∈ range (hxL k), ∑ n ∈ {n}, term δ (fun x => path (zipper e d).M x ⟨0, ⋯⟩ ⟨0, ⋯⟩) n (w.rotate q)) ≤ √(∑ m ∈ {n}, ∑ n ∈ {n}, nrm (m + 1) δ * zipCross e (hxL k) m n * nrm (n + 1) δ)
  simp only [sum_singleton] at this
  --> this : (nrm (hxL k) fun w => ∑ x ∈ range (hxL k), term δ … n (w.rotate x)) ≤ √(nrm (n + 1) δ * zipCross e (hxL k) n n * nrm (n + 1) δ)
  rw [mul_right_comm, Real.sqrt_mul (mul_self_nonneg _), Real.sqrt_mul_self nrm_nonneg] at this
  --> this : … ≤ nrm (n + 1) δ * √(zipCross e (hxL k) n n)
  exact cyc_le hB (by rwa [flCross, if_pos (.inr ⟨rfl, hn⟩)])

include hk

lemma fed_zero : Fed e v 0 β :=
  have := (Form.Holds.sizes e h.lt k hk).2.2.2.1
  ⟨by simp [len]; positivity, fun _ _ _ _ => (Le.cost 0).mono (by simp [cyc]) fun _ _ => (mul_zero _).trans_le (mul_nonneg nrm_nonneg (abs_nonneg _))⟩

lemma Fed.step (F : Fed e v Φ β) (l : len Φ' ≤ flK e k * |β|) (err : len (Φ' - v - Θ) ≤ 1e-4 * (flK e k * |β|))
    (H : ∀ δ, Good 0 δ → ∀ n < flN e k, ∃ y, Good 0 y ∧ (∀ j < hxL k, nrm (j + 1) y ≤ nrm (n + 1) δ * flM e j n) ∧
      cyc Θ (deg (n + 1) δ ⋆ rest e) ≤ cyc Φ (y ⋆ rest e) + flK e k * |β| * (nrm (n + 1) δ * flLost e k n)) : Fed e v Φ' β := by
  refine ⟨l, fun δ g n hn => .mono ?_ le_rfl fun m hm => mul_le_mul_of_nonneg_left (Form.Holds.fixed e h.lt k hk n hn m hm) nrm_nonneg⟩
  --> δ : List (Fin d) → ℝ;  g : Good 0 δ;  n : ℕ;  hn : n < hxL k
  --> ⊢ Le e v β ((cyc Φ') (term δ (rest e) n)) fun m => nrm (n + 1) δ * if n < flN e k then (if m = n then 1 else 0) + (if m = flN e k then flK e k else 0) * (flLost e k n + 1e-4 * √(flCross n n e k)) + ∑ j ∈ range (hxL k), flM e j n * flR e k m j else (if m = flN e k then flK e k else 0) * √(flCross n n e k)
  split_ifs with N
  swap
  --> N : ¬n < flN e k
  --> ⊢ Le e v β ((cyc Φ') (term δ (rest e) n)) fun m => nrm (n + 1) δ * (… * √(flCross n n e k))
  · exact (Le.cost _).mono (cyc_term h hn g l) fun _ _ => (mul_left_comm ..).le
  --> N : n < flN e k  ⊢ Le e v β ((cyc Φ') (term δ (rest e) n)) fun m => nrm (n + 1) δ * (… + …)
  obtain ⟨y, gy, hy, H⟩ := H δ g n N
  --> y : List (Fin d) → ℝ;  gy : Good 0 y;  hy : ∀ j < hxL k, nrm (j + 1) y ≤ nrm (n + 1) δ * flM e j n
  --> H : (cyc Θ) (deg (n + 1) δ ⋆ rest e) ≤ (cyc Φ) (y ⋆ rest e) + flK e k * |β| * (nrm (n + 1) δ * flLost e k n)
  have self : Le e v β (cyc v (term δ (rest e) n)) fun m => nrm (n + 1) δ * if m = n then 1 else 0 := by
    refine ⟨deg (n + 1) δ, fun w e => by simp [deg, g w e], fun m _ => ?_, ?_⟩
    --> m : ℕ;  x✝ : m < flN e k
    --> ⊢ nrm (m + 1) (deg (n + 1) δ) ≤ (fun m => nrm (n + 1) δ * if m = n then 1 else 0) m
    · refine (nrm_congr fun _ a => ?_).trans_le ((nrm_smul (f := δ) (a := if m = n then 1 else 0)).trans_le ?_) <;> by_cases m = n <;> simp [deg, *]
    --> ⊢ (cyc v) (term δ (rest e) n) ≤ ∑ m ∈ range (flN e k), (cyc v) (term (deg (n + 1) δ) (rest e) m) + |β| * (fun m => …) (flN e k)
    have := (Form.Holds.sizes e h.lt k hk).2.1
    --> this : flN e k ≤ hxL k
    rw [sum_eq_single_of_mem n (mem_range.2 N) fun _ _ _ => (cyc_congr (f := term (deg _ _) _ _) (g := 0) fun _ _ => mul_eq_zero_of_left (if_neg (by grind)) _).trans (cyc v).map_zero]
    --> ⊢ (cyc v) (term δ (rest e) n) ≤ (cyc v) (term (deg (n + 1) δ) (rest e) n) + …
    simp [N.ne', cyc, term, deg, hn]
  refine ((self.add (.cost (nrm (n + 1) δ * (flLost e k n + 1e-4 * √(flCross n n e k))))).add (.sum (F.2 y gy))).mono ?_ fun _ _ => ?_
  --> ⊢ (cyc Φ') (term δ (rest e) n) ≤ (cyc v) (term δ (rest e) n) + flK e k * |β| * (nrm (n + 1) δ * …) + ∑ n ∈ range (hxL k), (cyc Φ) (term y (rest e) n)
  · have := cyc_term h hn g err
    --> this : (cyc (Φ' - v - Θ)) (term δ (rest e) n) ≤ 1e-4 * (flK e k * |β|) * (nrm (n + 1) δ * √(flCross n n e k))
    rw [cyc_deg hn, cyc_terms (gy _ (.inl rfl))] at H
    --> H : (cyc Θ) (term δ (rest e) n) ≤ ∑ n ∈ range (hxL k), (cyc Φ) (term y (rest e) n) + …
    simp only [cyc_apply, sub_dotProduct] at this H ⊢
    --> this : (((Φ' ⬝ᵥ fun s => ∑ q ∈ range (hxL k), term δ (rest e) n ((List.ofFn s).rotate q)) - v ⬝ᵥ fun s => ∑ q ∈ range (hxL k), term δ (rest e) n ((List.ofFn s).rotate q)) - Θ ⬝ᵥ fun s => ∑ q ∈ range (hxL k), term δ (rest e) n ((List.ofFn s).rotate q)) ≤ …
    --> H : (Θ ⬝ᵥ fun s => ∑ q ∈ range (hxL k), term δ (rest e) n ((List.ofFn s).rotate q)) ≤ (∑ x ∈ range (hxL k), Φ ⬝ᵥ fun s => ∑ q ∈ range (hxL k), term y (rest e) x ((List.ofFn s).rotate q)) + …
    --> ⊢ (Φ' ⬝ᵥ fun s => ∑ q ∈ range (hxL k), term δ (rest e) n ((List.ofFn s).rotate q)) ≤ (v ⬝ᵥ fun s => ∑ q ∈ range (hxL k), term δ (rest e) n ((List.ofFn s).rotate q)) + … + ∑ x ∈ range (hxL k), Φ ⬝ᵥ fun s => ∑ q ∈ range (hxL k), term y (rest e) x ((List.ofFn s).rotate q)
    linarith
  --> x✝ : x✝¹ < flN e k + 1
  --> ⊢ (nrm (n + 1) δ * if x✝¹ = n then 1 else 0) + (if x✝¹ = flN e k then flK e k else 0) * (nrm (n + 1) δ * …) + ∑ n ∈ range (hxL k), nrm (n + 1) y * flR e k x✝¹ n ≤ nrm (n + 1) δ * ((if x✝¹ = n then 1 else 0) + (if x✝¹ = flN e k then flK e k else 0) * (flLost e k n + 1e-4 * √(flCross n n e k)) + ∑ j ∈ range (hxL k), flM e j n * flR e k x✝¹ j)
  refine (add_le_add le_rfl (sum_le_sum fun j hj => mul_le_mul_of_nonneg_right (hy j (mem_range.1 hj)) (abs_nonneg _))).trans ?_
  --> ⊢ … + ∑ i ∈ range (hxL k), nrm (n + 1) δ * flM e i n * |flSolve e k x✝¹ i| ≤ …
  simp only [mul_assoc, ← mul_sum, flR]; /-> ⊢ … + nrm (n + 1) δ * ∑ i ∈ range (hxL k), flM e i n * |flSolve e k x✝¹ i| ≤ nrm (n + 1) δ * (… + ∑ j ∈ range (hxL k), flM e j n * |flSolve e k x✝¹ j|) -/ linarith

lemma fed_self (l : len v ≤ |β|) : Fed e v v β := by
  have := (Form.Holds.sizes e h.lt k hk).2.2.2.1
  --> this : 1 ≤ flK e k
  refine (fed_zero h hk).step (Θ := 0) h hk (by grw [l, ← this, one_mul]) ?_ fun _ _ _ _ => ⟨0, fun _ _ => rfl, fun _ _ => ?_, ?_⟩ <;>
    simp [len, nrm, cyc, flM, flLost] <;> positivity

lemma Fed.le (F : Fed e v Φ β) (l : len v ≤ |β|) (g : Good 0 δ) (hε : ∀ n, nrm (n + 1) δ ≤ ε n) :
    cyc Φ (δ ⋆ rest e) ≤ |β| * √(∑ m ∈ range (hxL k), ∑ n ∈ range (hxL k), ε m * zipF e k m n * ε n) := by
  obtain ⟨-, N, -, -, t⟩ := Form.Holds.sizes e h.lt k hk
  --> N : flN e k ≤ hxL k;  t : 0 < flT e k
  let r (m) := ∑ n ∈ range (hxL k), ε n * flR e k m n
  obtain ⟨y, gy, hy, H⟩ := (Le.sum (F.2 δ g)).mono (s := r) (cyc_terms (g _ (.inl rfl))).le fun _ _ => sum_le_sum fun n _ => mul_le_mul_of_nonneg_right (hε n) (abs_nonneg _)
  --> y : List (Fin d) → ℝ;  gy : Good 0 y;  hy : ∀ m < flN e k, nrm (m + 1) y ≤ r m
  --> H : (cyc Φ) (δ ⋆ rest e) ≤ ∑ m ∈ range (flN e k), (cyc v) (term y (rest e) m) + |β| * r (flN e k)
  grw [H, ← map_sum, sum_fn, cyc_le (g := fun w => ∑ n ∈ _, term y (rest e) n w) l (first h (gy · ∘ .inr) (range_mono N) fun n a => hy n (mem_range.1 a)), ← mul_add]
  --> ⊢ |β| * (√(∑ m ∈ range (flN e k), ∑ n ∈ range (flN e k), r m * zipCross e (hxL k) m n * r n) + r (flN e k)) ≤ …
  have pos : 0 ≤ ∑ m ∈ range (flN e k), ∑ n ∈ range (flN e k), r m * zipCross e (hxL k) m n * r n := sum_nonneg fun m a => sum_nonneg fun n b =>
    mul_nonneg (mul_nonneg (nrm_nonneg.trans (hy m (mem_range.1 a))) cross_nonneg) (nrm_nonneg.trans (hy n (mem_range.1 b)))
  have cs {f g a b x y : ℝ} := sum_add_sq_le (R := {()}) (f := fun _ => f) (g := fun _ => g) (c := a) (c' := b) (x := x) (y := y)
  --> cs : ∀ {f g a b x y : ℝ}, 0 ≤ a → 0 ≤ b → 0 ≤ x → 0 ≤ y → ∑ r ∈ {()}, f ^ 2 ≤ a * x → ∑ r ∈ {()}, g ^ 2 ≤ b * y → ∑ r ∈ {()}, (f + g) ^ 2 ≤ (a + b) * (x + y)
  simp only [sum_singleton] at cs
  --> cs : ∀ {f g a b x y : ℝ}, 0 ≤ a → 0 ≤ b → 0 ≤ x → 0 ≤ y → f ^ 2 ≤ a * x → g ^ 2 ≤ b * y → (f + g) ^ 2 ≤ (a + b) * (x + y)
  refine mul_le_mul_of_nonneg_left (Real.le_sqrt_of_sq_le ((cs (y := r (flN e k) * r (flN e k) / flT e k) zero_le_one t.le pos (div_nonneg (mul_self_nonneg _) t.le)
    (by rw [Real.sq_sqrt pos, one_mul]) (le_of_eq (by field))).trans_eq ?_)) (abs_nonneg _)
  --> ⊢ (1 + flT e k) * (∑ m ∈ range (flN e k), … + r (flN e k) * r (flN e k) / flT e k) = ∑ m ∈ range (hxL k), …
  rw [sum_congr rfl fun m a => sum_congr rfl fun n b => by rw [← show flCross m n e k = _ from if_pos (.inl ⟨mem_range.1 a, mem_range.1 b⟩)]]
  --> ⊢ (1 + flT e k) * (∑ m ∈ range (flN e k), ∑ n ∈ range (flN e k), r m * flCross m n e k * r n + r (flN e k) * r (flN e k) / flT e k) = …
  have (a : ℕ) : ∑ b ∈ range (flN e k), flCross a b e k * r b = ∑ n ∈ range (hxL k), ε n * flHalf e k a n := by simp only [r, flHalf, mul_sum, mul_left_comm (ε _)]; /-> ⊢ ∑ x ∈ range (flN e k), ∑ i ∈ range (hxL k), flCross a x e k * (ε i * flR e k x i) = ∑ n ∈ range (hxL k), ∑ x ∈ range (flN e k), flCross a x e k * (ε n * flR e k x n) -/ exact sum_comm
  simp only [mul_assoc, ← mul_sum, this]
  --> ⊢ (1 + flT e k) * (∑ x ∈ range (flN e k), r x * ∑ n ∈ range (hxL k), ε n * flHalf e k x n + r (flN e k) * r (flN e k) / flT e k) = ∑ x ∈ range (hxL k), ε x * ∑ i ∈ range (hxL k), zipF e k x i * ε i
  simp only [r, sum_mul_sum, sum_comm (s := range (flN e k)) (t := range (hxL k)), sum_div, ← sum_add_distrib]
  --> ⊢ (1 + flT e k) * ∑ x ∈ range (hxL k), ∑ x_1 ∈ range (hxL k), (∑ x_2 ∈ range (flN e k), ε x * flR e k x_2 x * (ε x_1 * flHalf e k x_2 x_1) + ε x * flR e k (flN e k) x * (ε x_1 * flR e k (flN e k) x_1) / flT e k) = …
  simp only [mul_sum, mul_mul_mul_comm (ε _)]
  --> ⊢ ∑ x ∈ range (hxL k), ∑ i ∈ range (hxL k), (1 + flT e k) * (∑ x_1 ∈ range (flN e k), ε x * ε i * (flR e k x_1 x * flHalf e k x_1 i) + ε x * ε i * (flR e k (flN e k) x * flR e k (flN e k) i) / flT e k) = ∑ x ∈ range (hxL k), ∑ i ∈ range (hxL k), ε x * (zipF e k x i * ε i)
  exact sum_congr rfl fun _ _ => sum_congr rfl fun _ _ => by rw [← mul_sum, zipF]; /-> x✝² : x✝³ ∈ range (hxL k);  x✝ : x✝¹ ∈ range (hxL k)  ⊢ (1 + flT e k) * (ε x✝³ * ε x✝¹ * ∑ i ∈ range (flN e k), flR e k i x✝³ * flHalf e k i x✝¹ + ε x✝³ * ε x✝¹ * (flR e k (flN e k) x✝³ * flR e k (flN e k) x✝¹) / flT e k) = ε x✝³ * ((1 + flT e k) * (∑ a ∈ range (flN e k), flR e k a x✝³ * flHalf e k a x✝¹ + flR e k (flN e k) x✝³ * flR e k (flN e k) x✝¹ / flT e k) * ε x✝¹) -/ ring

theorem fed_rows {x : Fin d × Fin (hxChi e) → ℝ} (hx : Near x) (i) (he : e = 2 * i) (H : ∀ m < 64, nrm m ((zipAt x).δ ⋆ rest e) ≤ flSmall i) {Φ}
    (F : Orbit (rowT (hxL k) (vtx e d) (vtx (zipOther e) d)) (ring _ (gam e d) (sig e _)) (zipLam e ^ hxL k)⁻¹ (flK e k * |β|) v Φ) (j) : Fed e v (Φ j) β := by
  subst he
  --> h : Side (2 * i) d;  x : Fin d × Fin (hxChi (2 * i)) → ℝ
  --> H : ∀ m < 64, nrm m ((zipAt x).δ ⋆ rest (2 * i)) ≤ flSmall i
  --> F : Orbit (rowT (hxL k) (vtx (2 * i) d) (vtx (zipOther (2 * i)) d)) (ring (hxL k) (gam (2 * i) d) (sig (2 * i) (hxChi (2 * i)))) (zipLam (2 * i) ^ hxL k)⁻¹ (flK (2 * i) k * |β|) v Φ
  --> ⊢ Fed (2 * i) v (Φ j) β
  induction j with
  --> ⊢ Fed (2 * i) v (Φ 0) β
  | zero => exact F.zero ▸ fed_zero h hk
  | succ j ih =>
    --> ih : Fed (2 * i) v (Φ j) β  ⊢ Fed (2 * i) v (Φ (j + 1)) β
    obtain ⟨_, _, N, _⟩ := Form.Holds.sizes _ h.lt k hk
    --> left✝¹ : hxL k < 64;  left✝ : flN (2 * i) k ≤ hxL k
    --> N : 2 * i % 2 = 1 ∨ flN (2 * i) k ≤ flSteps (2 * i / 2)
    --> right✝ : 1 ≤ flK (2 * i) k ∧ 0 < flT (2 * i) k
    have := (len_nonneg _).trans ih.1
    --> this : 0 ≤ flK (2 * i) k * |β|
    simp at N
    --> N : flN (2 * i) k ≤ flSteps i
    refine ih.step h hk (F.le _) (F.step j) fun δ g n _ => (one_row (n := n) h hx H (F.perp j) (by omega) (by omega) g ih.1).imp fun y a =>
      ⟨a.1, fun _ _ => (a.2.1 _ (by omega)).trans ?_, inv_pow (zipLam _) _ ▸ a.2.2.trans (add_le_add le_rfl ?_)⟩ <;> simp [flM, flLost, nrm] <;> bound

end Flow

end

section -- Flow.Vac



/-! Modulo `r`, a vacuum leg at an end of a piece is `(unit - f) / μ`.  So every piece becomes a sum of good ones. -/

namespace Flow
open Matrix Finset Hex Cyl Zip Numerics1 NL

variable {d e i k n L : ℕ} [NeZero d] {δ f : List (Fin d) → ℝ} {S : (List (Fin d) → ℝ) →ₗ[ℝ] ℝ} {a b : Prop} {β : ℝ} {U W : ℕ → ℝ}

lemma hypot_le (a b x y : ℝ) : a * x + b * y ≤ √(a ^ 2 + b ^ 2) * √(x ^ 2 + y ^ 2) := by
  simpa using Real.sum_mul_le_sqrt_mul_sqrt univ ![a, b] ![x, y]

def Solid (a b : Prop) (δ : List (Fin d) → ℝ) := ∀ w, a ∧ w.headD 0 = 0 ∨ b ∧ w.getLastD 0 = 0 → δ w = 0

def Costs (S : (List (Fin d) → ℝ) →ₗ[ℝ] ℝ) (β : ℝ) (a b : Prop) (n : ℕ) (c : ℝ) := ∀ δ, Solid a b δ → S (deg n δ) ≤ |β| * (c * nrm n δ)

lemma Solid.good (h : Solid True True δ) : Good 0 δ := fun w e => h w (by rcases e with rfl | e | e <;> simp [*])

lemma solid_of (h : Good 0 δ) : Solid a b δ := fun w e => h w (by simp [Option.getD_eq_iff] at e; /-> e : a ∧ (w.head? = some 0 ∨ w = []) ∨ b ∧ (w.getLast? = some 0 ∨ w = [])  ⊢ w = [] ∨ w.head? = some 0 ∨ w.getLast? = some 0 -/ tauto)

def mirror : (List (Fin d) → ℝ) →ₗ[ℝ] List (Fin d) → ℝ := .funLeft ℝ ℝ List.reverse

lemma mirror_conv : mirror (f ⋆ δ) = mirror δ ⋆ mirror f := by
  ext w
  --> w : List (Fin d)  ⊢ mirror (f ⋆ δ) w = (mirror δ ⋆ mirror f) w
  simp only [mirror, LinearMap.funLeft_apply, conv, List.length_reverse]
  --> ⊢ ∑ x ∈ range (w.length + 1), f (List.take x w.reverse) * δ (List.drop x w.reverse) = ∑ n ∈ range (w.length + 1), δ (List.take n w).reverse * f (List.drop n w).reverse
  rw [← sum_flip]
  --> ⊢ ∑ r ∈ range (w.length + 1), f (List.take (w.length - r) w.reverse) * δ (List.drop (w.length - r) w.reverse) = …
  exact sum_congr rfl fun _ _ => by rw [List.reverse_take, List.reverse_drop, mul_comm]

lemma Costs.mirror {T c} (h : Costs S β a b n c) (e : ∀ δ, T δ = S (mirror δ)) : Costs T β b a n c := fun δ s => by
  --> ⊢ T (deg n δ) ≤ |β| * (c * nrm n δ)
  convert h (δ ·.reverse) fun w e => s _ (by simpa [or_comm] using e) using 1
  --> ⊢ T (deg n δ) = S (deg n fun x => δ x.reverse)
  · rw [e]; congr 1; ext; /-> x✝ : List (Fin d)  ⊢ Flow.mirror (deg n δ) x✝ = deg n (fun x => δ x.reverse) x✝ -/ simp [Flow.mirror, deg]
  --> ⊢ |β| * (c * nrm n δ) = |β| * (c * nrm n fun x => δ x.reverse)
  · rw [nrm, ← sum_words_comp List.reverse_injective (by simp)]; /-> ⊢ |β| * (c * √(∑ w ∈ words n, δ w.reverse ^ 2)) = |β| * (c * nrm n fun x => δ x.reverse) -/ rfl

lemma costs_sum (z : ∀ δ, (∀ w : List _, w.length ≤ L → δ w = 0) → S δ = 0) (H : ∀ n ≤ L, Costs S β a b n (U n)) (U0 : 0 ≤ U) (s : Solid a b δ)
    {c} (l : ∀ m, nrm m δ ≤ W m * c) : S δ ≤ |β| * ((∑ m ∈ range (L + 1), U m * W m) * c) := by
  have := z (δ - ∑ m ∈ range (L + 1), deg m δ) (by simp +contextual [deg])
  --> this : S (δ - ∑ m ∈ range (L + 1), deg m δ) = 0
  rw [map_sub, sub_eq_zero, map_sum] at this
  --> this : S δ = ∑ x ∈ range (L + 1), S (deg x δ)
  rw [this, sum_mul, mul_sum]
  --> ⊢ ∑ x ∈ range (L + 1), S (deg x δ) ≤ ∑ i ∈ range (L + 1), |β| * (U i * W i * c)
  exact sum_le_sum fun m hm => by grw [H m (mem_range_succ_iff.1 hm) δ s, l, mul_assoc]; /-> m : ℕ;  hm : m ∈ range (L + 1)  ⊢ 0 ≤ U m -/ exact U0 m

lemma nrm_conv_deg {m} (hF : ∀ n, nrm n f ≤ U n) : nrm m (-(f ⋆ deg n δ)) ≤ U (m - n) * nrm n δ := by
  obtain l | l := lt_or_ge m n
  --> l : m < n
  · rw [nrm_congr (n := m) (f := -(f ⋆ deg n δ)) (g := 0) fun w e => neg_eq_zero.2 (sum_eq_zero fun _ _ => mul_eq_zero_of_right _ (if_neg (by grind)))]
    --> ⊢ nrm m 0 ≤ U (m - n) * nrm n δ
    exact le_of_eq_of_le (by simp [nrm]) (mul_nonneg (nrm_nonneg.trans (hF _)) nrm_nonneg)
  --> l : n ≤ m
  refine (nrm_mono fun w e => ?_).trans (nrm_mul (hF _) le_rfl (Nat.sub_add_cancel l).symm)
  --> w : List (Fin d);  e : w.length = m
  --> ⊢ |(-(f ⋆ deg n δ)) w| ≤ |f (List.take (m - n) w) * δ (List.drop (m - n) w)|
  rw [Pi.neg_apply, abs_neg, conv, sum_eq_single_of_mem (m - n) (by grind) fun _ _ _ => mul_eq_zero_of_right _ (if_neg (by grind)), deg, if_pos (by grind)]

lemma Solid.conv (g : Solid True True f) (s : Solid False b δ) : Solid True b (-(f ⋆ deg n δ)) := fun w e => by
  --> ⊢ (-(f ⋆ deg n δ)) w = 0
  refine neg_eq_zero.2 <| sum_eq_zero fun j _ => mul_eq_zero.2 <| e.imp (fun ⟨_, e⟩ => g _ (.inl ?_)) fun ⟨b, e⟩ => ite_eq_right_iff.2 fun _ => s _ (.inr ⟨b, ?_⟩)
  --> j : ℕ;  x✝¹ : j ∈ range (w.length + 1);  x✝ : True ∧ w.headD 0 = 0;  left✝ : True;  e : w.headD 0 = 0
  --> ⊢ True ∧ (List.take j w).headD 0 = 0
  · cases j <;> cases w <;> trivial
  --> s : Solid False b✝ δ;  e✝ : True ∧ w.headD 0 = 0 ∨ b✝ ∧ w.getLastD 0 = 0;  j : ℕ
  --> x✝² : j ∈ range (w.length + 1);  x✝¹ : b✝ ∧ w.getLastD 0 = 0;  b : b✝;  e : w.getLastD 0 = 0
  --> x✝ : (List.drop j w).length = n  ⊢ (List.drop j w).getLastD 0 = 0
  rw [List.getLastD_eq_getLast?, List.getLast?_drop]
  --> ⊢ (if w.length ≤ j then none else w.getLast?).getD 0 = 0
  split
  --> h✝ : w.length ≤ j  ⊢ none.getD 0 = 0
  exacts [rfl, by simpa using e]

lemma strip {μ : ℝ} {F : ℕ → ℝ} (pos : 0 < μ) (g : Solid True True f) (hF : ∀ n, nrm n f ≤ F n) (z : ∀ δ, (∀ w : List _, w.length ≤ L → δ w = 0) → S δ = 0)
    (inv : ∀ n < L, ∀ δ, S ((unit - μ • vac - f) ⋆ deg n δ) = 0) (H : ∀ n ≤ L, Costs S β True b n (U n)) (U0 : 0 ≤ U) (h0 : Costs S β False b 0 (W 0))
    (hW : ∀ n, W (n + 1) = √(U (n + 1) ^ 2 + ((W n + ∑ m ∈ range (L + 1), U m * F (m - n)) / μ) ^ 2)) (n) (hn : n ≤ L) : Costs S β False b n (W n) := by
  induction n with
  --> hn : 0 ≤ L  ⊢ Costs S β False b 0 (W 0)
  | zero => exact h0
  | succ n ih =>
    --> ih : n ≤ L → Costs S β False b n (W n);  hn : n + 1 ≤ L  ⊢ Costs S β False b (n + 1) (W (n + 1))
    intro δ s
    --> δ : List (Fin d) → ℝ;  s : Solid False b δ  ⊢ S (deg (n + 1) δ) ≤ |β| * (W (n + 1) * nrm (n + 1) δ)
    let x w := if w.headD 0 = 0 then 0 else δ w
    let y w := δ (0 :: w)
    have sy : Solid False b y := fun w e => s _ (by rw [List.getLastD_cons]; /-> w : List (Fin d);  e : False ∧ w.headD 0 = 0 ∨ b ∧ w.getLastD 0 = 0  ⊢ False ∧ (0 :: w).headD 0 = 0 ∨ b ∧ w.getLastD 0 = 0 -/ tauto)
    have e : deg (n + 1) δ = deg (n + 1) x + vac ⋆ deg n y := by
      rw [vac, pre_conv₀]
      --> ⊢ deg (n + 1) δ = deg (n + 1) x + pre 0 fun x => (if x = 0 then 1 else 0) • unit ⋆ deg n y
      ext (_ | ⟨t, w⟩)
      --> ⊢ deg (n + 1) δ [] = (deg (n + 1) x + pre 0 fun x => (if x = 0 then 1 else 0) • unit ⋆ deg n y) []
      · simp [deg]
      --> t : Fin d;  w : List (Fin d)
      --> ⊢ deg (n + 1) δ (t :: w) = (deg (n + 1) x + pre 0 fun x => (if x = 0 then 1 else 0) • unit ⋆ deg n y) (t :: w)
      by_cases e : t = 0 <;> simp [deg, x, y, e]
    have q : nrm (n + 1) δ = √(nrm (n + 1) x ^ 2 + nrm n y ^ 2) := by
      rw [nrm_sq, nrm_sq, nrm, sum_words_succ, sum_words_succ]
      --> ⊢ √(∑ w ∈ words n, ∑ t, δ (t :: w) ^ 2) = √(∑ w ∈ words n, ∑ t, x (t :: w) ^ 2 + ∑ w ∈ words n, y w ^ 2)
      rw [← sum_add_distrib]
      --> ⊢ √(∑ w ∈ words n, ∑ t, δ (t :: w) ^ 2) = √(∑ x_1 ∈ words n, (∑ t, x (t :: x_1) ^ 2 + y x_1 ^ 2))
      congr! 2
      --> x✝ : List (Fin d);  a✝ : x✝ ∈ words n  ⊢ ∑ t, δ (t :: x✝) ^ 2 = ∑ t, x (t :: x✝) ^ 2 + y x✝ ^ 2
      simp [x, y, ← sum_erase_add _ _ (mem_univ (0 : Fin d)), -sum_erase_eq_sub]
      --> ⊢ ∑ t ∈ univ.erase 0, δ (t :: x✝) ^ 2 = ∑ x ∈ univ.erase 0, (if x = 0 then 0 else δ (x :: x✝)) ^ 2
      exact sum_congr rfl (by simp +contextual)
    have t := costs_sum (δ := -(f ⋆ deg n y)) (W := (F <| · - n)) (c := nrm n y) z H U0 (g.conv sy) fun m => nrm_conv_deg hF
    --> t : S (-(f ⋆ deg n y)) ≤ |β| * ((∑ m ∈ range (L + 1), U m * F (m - n)) * nrm n y)
    have u : S (vac ⋆ deg n y) ≤ |β| * ((W n + ∑ m ∈ range (L + 1), U m * F (m - n)) / μ * nrm n y) := by
      have := inv n hn y
      --> this : S ((unit - μ • vac - f) ⋆ deg n y) = 0
      simp only [sub_conv, smul_conv, unit_conv, map_sub, map_smul, smul_eq_mul] at this
      --> this : S (deg n y) - μ * S (vac ⋆ deg n y) - S (f ⋆ deg n y) = 0
      rw [div_mul_eq_mul_div, ← mul_div_assoc, le_div_iff₀ pos]
      --> ⊢ S (vac ⋆ deg n y) * μ ≤ |β| * ((W n + ∑ m ∈ range (L + 1), U m * F (m - n)) * nrm n y)
      linarith [ih (by omega) y sy, S.map_neg (f ⋆ deg n y)]
    rw [e, S.map_add, hW, q]
    --> ⊢ S (deg (n + 1) x) + S (vac ⋆ deg n y) ≤ |β| * (√(U (n + 1) ^ 2 + ((W n + ∑ m ∈ range (L + 1), U m * F (m - n)) / μ) ^ 2) * √(nrm (n + 1) x ^ 2 + nrm n y ^ 2))
    exact (add_le_add (H _ hn x fun w e => ite_eq_left_iff.2 fun ne => s _ (e.imp_left (ne ·.2 |>.elim))) u).trans ((mul_add ..).ge.trans (mul_le_mul_of_nonneg_left (hypot_le ..) (abs_nonneg _)))

noncomputable def Env.close (E : Env d) : (List (Fin d) → ℝ) →ₗ[ℝ] ℝ := E.Ψ ∘ₗ ⟨⟨(· ⋆ E.φ), fun _ _ => add_conv⟩, fun a _ => smul_conv a⟩

lemma Env.close_left (E : Env d) : E.close ((unit - E.μ • vac - E.f) ⋆ δ) = E.Ψ δ :=
  (E.comm ..).trans (by rw [← conv_assoc, inv_comm (by simp [vac, E.good _ (.inl rfl)]) E.inv, unit_conv])

lemma Env.close_right (E : Env d) : E.close (mirror ((unit - E.μ • vac - mirror E.f) ⋆ δ)) = E.Ψ (mirror δ) := by
  have (w : List (Fin d)) : (unit w : ℝ) = (if w = [] then 1 else 0) ∧ vac w = if w = [0] then 1 else 0 := by rcases w with _ | ⟨_, _ | _⟩ <;> simp [vac, ite_apply]
  rw [mirror_conv, show mirror (_ - _) = unit - E.μ • vac - E.f by ext; /-> x✝ : List (Fin d)  ⊢ mirror (unit - E.μ • vac - mirror E.f) x✝ = (unit - E.μ • vac - E.f) x✝ -/ simp [mirror, ↓this]]
  --> ⊢ E.close (mirror δ ⋆ (unit - E.μ • vac - E.f)) = E.Ψ (mirror δ)
  exact congrArg E.Ψ (conv_assoc.trans (by rw [E.inv, conv_unit]))

attribute [local irreducible] zipF zipLoop zipDecay flF
variable [Flow.Ends.Holds] {v Φ : (Fin (hxL k) → Fin d) → ℝ}

lemma Fed.ends [NeZero (hxChi (2 * i))] (h : Side (2 * i) d) (hk : k < hxLast + 1) (F : Fed (2 * i) v Φ β) (l : len v ≤ |β|)
    (o : Φ ⬝ᵥ ring _ (gam (2 * i) d) (sig (2 * i) _) = 0) (hn : n ≤ hxL k) : Costs (env h Φ).close β False False n (flEnds 2 n i k) := by
  let E := env h Φ
  have z (δ : List _ → ℝ) (H : ∀ w : List _, w.length ≤ hxL k → δ w = 0) : E.close δ = 0 :=
    (cyc_congr (f := δ ⋆ _) (g := 0) fun w e => sum_eq_zero fun _ _ => by rw [H _ (by grind), zero_mul]).trans (cyc Φ).map_zero
  have pos {j} (n) : 0 ≤ flEnds j n i k := by rw [flEnds]; /-> ⊢ 0 ≤ √(if j = 0 then zipF (2 * i) k (n - 1) (n - 1) else if j = 1 ∧ n = 0 then 0 else (if n = 0 then 0 else flEnds (j - 1) n i k ^ 2) + (((if n = 0 then flK (2 * i) k * (↑(hxL k) * zipLoop (2 * i) 2 (hxL k)) else flEnds j (n - 1) i k) + ∑ m ∈ range (hxL k + 1), flEnds (j - 1) m i k * if n = 0 then flInit i 2 m else flF i (m - (n - 1))) / if n = 0 then 1 else zipLam (2 * i)) ^ 2) -/ exact Real.sqrt_nonneg _
  have c0 (n) (hn : n ≤ hxL k) : Costs E.close β True True n (flEnds 0 n i k) ∧ ∀ c, Costs E.close β False True 0 c := by
    have zero {a} (c) : Costs E.close β a True 0 c := fun δ s => by
      --> a : Prop;  c : ℝ;  δ : List (Fin d) → ℝ;  s : Solid a True δ
      --> ⊢ E.close (deg 0 δ) ≤ |β| * (c * nrm 0 δ)
      have := s [] (by simp)
      --> this : δ [] = 0
      rw [z] <;> simp +contextual [deg, nrm, this]
    obtain _ | n := n
    --> hn : 0 ≤ hxL k
    --> ⊢ Costs E.close β True True 0 (flEnds 0 0 i k) ∧ ∀ (c : ℝ), Costs E.close β False True 0 c
    · exact ⟨zero _, zero⟩
    --> hn : n + 1 ≤ hxL k
    --> ⊢ Costs E.close β True True (n + 1) (flEnds 0 (n + 1) i k) ∧ ∀ (c : ℝ), Costs E.close β False True 0 c
    refine ⟨fun δ s => (F.le (δ := deg _ δ) (ε := fun m => if m = n then nrm (n + 1) δ else 0) h hk l (fun w e => by simp [deg, s.good w e]) fun m => ?_).trans_eq ?_, zero⟩
    --> δ : List (Fin d) → ℝ;  s : Solid True True δ;  m : ℕ
    --> ⊢ nrm (m + 1) (deg (n + 1) δ) ≤ if m = n then nrm (n + 1) δ else 0
    · refine (nrm_congr fun _ a => ?_).trans_le ((nrm_smul (f := δ) (a := if m = n then 1 else 0)).trans_le ?_) <;> by_cases m = n <;> simp [deg, *]
    --> δ : List (Fin d) → ℝ;  s : Solid True True δ
    --> ⊢ |β| * √(∑ m ∈ range (hxL k), ∑ n_1 ∈ range (hxL k), (if m = n then nrm (n + 1) δ else 0) * zipF (2 * i) k m n_1 * if n_1 = n then nrm (n + 1) δ else 0) = |β| * (flEnds 0 (n + 1) i k * nrm (n + 1) δ)
    rw [flEnds]
    simp only [mul_ite, ite_mul, mul_zero, zero_mul, sum_ite_eq', mem_range.2 hn, if_true]
    --> ⊢ |β| * √(nrm (n + 1) δ * zipF (2 * i) k n n * nrm (n + 1) δ) = |β| * (√(zipF (2 * i) k (n + 1 - 1) (n + 1 - 1)) * nrm (n + 1) δ)
    rw [mul_rotate, mul_assoc, Real.sqrt_mul' _ (mul_self_nonneg _), Real.sqrt_mul_self nrm_nonneg]; /-> ⊢ |β| * (√(zipF (2 * i) k n n) * nrm (n + 1) δ) = … -/ rfl
  have c1 := strip (W := (flEnds 1 · i k)) E.pos (solid_of E.good) E.le z (fun n hn δ => E.close_left.trans <| (cyc_congr (g := 0) fun _ _ => if_neg (by omega)).trans (cyc Φ).map_zero)
    (c0 · · |>.1) pos ((c0 _ hn).2 _) fun _ => by rw [flEnds]; simp [E, env]
  --> c1 : ∀ n ≤ hxL k, Costs E.close β False True n (flEnds 1 n i k)
  refine (strip (S := E.close ∘ₗ mirror) (f := mirror E.f) (F := flF i) (W := (flEnds 2 · i k)) E.pos (fun w e => solid_of (a := True) (b := True) E.good _ (by simpa [or_comm] using e))
    (fun n => le_of_eq_of_le (congrArg Real.sqrt (sum_words_comp List.reverse_injective (by simp) (E.f · ^ 2))) (E.le n)) (fun δ H => z _ fun _ _ => H _ (by simpa))
    (fun n hn δ => E.close_right.trans <| (cyc_congr (g := 0) fun _ _ => if_neg (by grind)).trans (cyc Φ).map_zero) (fun n hn => (c1 n hn).mirror fun _ => rfl) pos
    (fun δ _ => ?_) (fun _ => by rw [flEnds]; simp [E, env]) n hn).mirror fun δ => congrArg E.close (funext fun w => congrArg δ w.reverse_reverse.symm)
  --> δ : List (Fin d) → ℝ;  x✝ : Solid False False δ
  --> ⊢ (E.close ∘ₗ mirror) (deg 0 δ) ≤ |β| * (flEnds 2 0 i k * nrm 0 δ)
  have N : nrm 0 δ = |δ []| := by simp [nrm, Real.sqrt_sq_eq_abs]
  have A := costs_sum (δ := δ [] • fun w => (1 - w.length) * E.f w) (W := flInit i 2) (c := |δ []|) z c1 pos (fun w e => by simp [solid_of E.good w e]) fun m =>
    (nrm_smul.trans (mul_comm ..)).trans_le <| mul_le_mul_of_nonneg_right (((nrm_congr fun _ e => by subst e; rfl).trans nrm_smul).trans_le
      (mul_le_mul_of_nonneg_left (E.le m) (abs_nonneg (1 - m : ℝ)))) (abs_nonneg _)
  --> A : E.close (δ [] • fun w => (1 - ↑w.length) * E.f w) ≤ |β| * ((∑ m ∈ range (hxL k + 1), flEnds 1 m i k * flInit i 2 m) * |δ []|)
  have B := cyc_crude F.1 (nrm_smul.trans_le (mul_le_mul_of_nonneg_left (loop_right h _) (abs_nonneg (-δ []))))
  --> B : ((cyc Φ) fun w => -δ [] * (path (fun t => zipLam (2 * i) • ((zipper (2 * i) d).σ' * gam (2 * i) d t)) w).trace) ≤ flK (2 * i) k * |β| * (↑(hxL k) * (|(-δ [])| * zipLoop (2 * i) 2 (hxL k)))
  change cyc Φ (-δ [] • trace ∘ path fun t => zipLam (2 * i) • ((zipper (2 * i) d).σ' * gam _ d t)) ≤ _ at B
  --> B : (cyc Φ) (-δ [] • trace ∘ path fun t => …) ≤ …
  rw [map_smul, smul_eq_mul] at A B
  --> A : (δ [] * E.close fun w => (1 - ↑w.length) * E.f w) ≤ …;  B : -δ [] * (cyc Φ) (trace ∘ …) ≤ …
  rw [LinearMap.comp_apply, show mirror (deg 0 δ) = δ [] • unit by ext (_ | _) <;> simp [mirror, deg], map_smul, flEnds, N]
  --> ⊢ δ [] • E.close unit ≤ |β| * (√(if 2 = 0 then zipF (2 * i) k (0 - 1) (0 - 1) else if 2 = 1 ∧ 0 = 0 then 0 else (if 0 = 0 then 0 else flEnds (2 - 1) 0 i k ^ 2) + (((if 0 = 0 then flK (2 * i) k * (↑(hxL k) * zipLoop (2 * i) 2 (hxL k)) else flEnds 2 (0 - 1) i k) + ∑ m ∈ range (hxL k + 1), flEnds (2 - 1) m i k * if 0 = 0 then flInit i 2 m else flF i (m - (0 - 1))) / if 0 = 0 then 1 else zipLam (2 * i)) ^ 2) * |δ []|)
  simp only [reduceIte, Nat.reduceEqDiff, Nat.reduceSub, false_and, zero_add, div_one, Real.sqrt_sq_eq_abs, abs_neg] at B ⊢
  --> B : … ≤ flK (2 * i) k * |β| * (↑(hxL k) * (|δ []| * zipLoop (2 * i) 2 (hxL k)))
  --> ⊢ δ [] • E.close unit ≤ |β| * (|… + ∑ x ∈ range (hxL k + 1), flEnds 1 x i k * flInit i 2 x| * |δ []|)
  grw [← le_abs_self (_ + _)]
  --> ⊢ δ [] • E.close unit ≤ |β| * ((… + …) * |δ []|)
  simp only [smul_eq_mul, E, show ∀ δ, (env h Φ).close δ = cyc Φ (δ ⋆ phi i) from fun _ => rfl] at A ⊢
  --> A : δ [] * (cyc Φ) ((fun w => (1 - ↑w.length) * (env h Φ).f w) ⋆ phi i) ≤ …
  --> ⊢ δ [] * (cyc Φ) (unit ⋆ phi i) ≤ …
  rw [unit_conv, orth h o]
  --> ⊢ δ [] * ((cyc Φ) ((fun w => (1 - ↑w.length) * (env h Φ).f w) ⋆ phi i) - (cyc Φ) (trace ∘ path fun t => zipLam (2 * i) • ((zipper (2 * i) d).σ' * gam (2 * i) d t))) ≤ …
  linarith only [A, B]

theorem Fed.bad [NeZero (hxChi e)] (h : Side e d) (hk : k < hxLast + 1) (F : Fed e v Φ β) (l : len v ≤ |β|) {x : Fin d × Fin (hxChi e) → ℝ} (hx : Near x)
    (o : Φ = v ∨ ∃ i, e = 2 * i ∧ Φ ⬝ᵥ ring _ (gam e d) (sig e _) = 0) : cyc Φ (((zipAt x).δ - (zipAt x).good 0) ⋆ rest e) ≤
      |β| * (flBad e k * √(weighted ((zipAt x).D 0 *ᵥ (zipAt x).y) + ((zipAt x).last *ᵥ (zipAt x).y) 0 ^ 2)) := by
  have pos (n) : 0 ≤ flCost e k n := le_max_of_le_left (by positivity)
  have one (δ n) (hn : n < hxL k) : cyc Φ (term δ (rest e) n) ≤ |β| * (flCost e k (n + 1) * nrm (n + 1) δ) := by
    have := @nrm_nonneg _ _ δ (n + 1)
    --> this : 0 ≤ nrm (n + 1) δ
    obtain rfl | ⟨i, rfl, o⟩ := o
    --> F : Fed e Φ Φ β;  l : len Φ ≤ |β|
    · grw [flCost, ← le_max_left, mul_assoc, mul_comm √_]
      --> ⊢ (cyc Φ) (term δ (rest e) n) ≤ |β| * (↑(hxL k) * (nrm (n + 1) δ * √(zipOpen e (hxL k - (n + 1)) 0 0)))
      exact cyc_crude l (nrm_mul (n := hxL k - (n + 1)) le_rfl (Real.sqrt_le_sqrt (by
        --> ⊢ ∑ w ∈ words (hxL k - (n + 1)), rest e w ^ 2 ≤ zipOpen e (hxL k - (n + 1)) 0 0
        simpa [↓quad_vac h.chi_pos, Exc] using (chain_open h _).2 (Pi.single ⟨0, h.chi_pos⟩ 1))) (by omega))
    --> i : ℕ;  h : Side (2 * i) d;  F : Fed (2 * i) v Φ β;  x : Fin d × Fin (hxChi (2 * i)) → ℝ
    --> pos : ∀ (n : ℕ), 0 ≤ flCost (2 * i) k n
    --> o : Φ ⬝ᵥ ring (hxL k) (gam (2 * i) d) (sig (2 * i) (hxChi (2 * i))) = 0
    --> ⊢ (cyc Φ) (term δ (rest (2 * i)) n) ≤ |β| * (flCost (2 * i) k (n + 1) * nrm (n + 1) δ)
    grw [flCost, ← le_max_right, if_pos (by omega), Nat.mul_div_right _ two_pos, ← cyc_deg hn]
    --> ⊢ (cyc Φ) (deg (n + 1) δ ⋆ rest (2 * i)) ≤ |β| * (flEnds 2 (n + 1) i k * nrm (n + 1) δ)
    exact F.ends h hk l o hn δ (by simp [Solid])
  have w0 : 0 ≤ weighted ((zipAt x).D 0 *ᵥ (zipAt x).y) := by unfold weighted; /-> ⊢ 0 ≤ ∑ w, (((zipAt x).D 0 *ᵥ (zipAt x).y) (Sum.inl w) / ↑(zipMul e ↑w.2)) ^ 2 + ∑ b, (((zipAt x).D 0 *ᵥ (zipAt x).y) (Sum.inr b) / ↑(zipMul e ↑b)) ^ 2 -/ positivity
  rw [show (zipAt x).δ - (zipAt x).good 0 = fun w => if w.head? = some 0 ∨ w.getLast? = some 0 then (zipAt x).δ w else 0 by ext; simp [Zipper.good, sub_ite], cyc_terms rfl]
  --> ⊢ ∑ n ∈ range (hxL k), (cyc Φ) (term (fun w => if w.head? = some 0 ∨ w.getLast? = some 0 then (zipAt x).δ w else 0) (rest e) n) ≤ …
  refine (sum_le_sum fun n hn => (one _ n (mem_range.1 hn)).trans (by grw [(zipAt_ok h x).nrm_ends]; exact pos _)).trans
    ((sum_le_sum_of_subset_of_nonneg (f := fun n => |β| * (flCost e k (n + 1) * (√2 * nrm n fun w => (zipAt x).δ (w ++ [0])))) (range_mono (le_tsub_add (a := 1)))
      fun n _ _ => by have := pos (n + 1); unfold nrm; positivity).trans ?_)
  --> ⊢ ∑ i ∈ range (hxL k - 1 + 1), |β| * (flCost e k (i + 1) * (√2 * nrm i fun w => (zipAt x).δ (w ++ [0]))) ≤ …
  rw [← Real.sq_sqrt w0, ← sq_abs ((_ *ᵥ _) 0)]
  --> ⊢ … ≤ |β| * (flBad e k * √(√(weighted ((zipAt x).D 0 *ᵥ (zipAt x).y)) ^ 2 + |((zipAt x).last *ᵥ (zipAt x).y) 0| ^ 2))
  simp only [mul_left_comm (flCost ..), ← mul_sum, Zipper.nrm_vac]
  --> ⊢ |β| * (√2 * ∑ i ∈ range (hxL k - 1 + 1), flCost e k (i + 1) * √(if i = 0 then ((zipAt x).last *ᵥ (zipAt x).y) 0 ^ 2 else mass (zipAt x).D (zipAt x).last (i - 1) ((zipAt x).D 0 *ᵥ (zipAt x).y))) ≤ …
  grw [flBad, mul_assoc, ← hypot_le, sum_range_succ', if_pos rfl, Real.sqrt_sq_eq_abs, sum_mul]
  --> ⊢ |β| * (√2 * (∑ k_1 ∈ range (hxL k - 1), flCost e k (k_1 + 1 + 1) * √(if k_1 + 1 = 0 then … else mass (zipAt x).D (zipAt x).last (k_1 + 1 - 1) ((zipAt x).D 0 *ᵥ (zipAt x).y)) + flCost e k (0 + 1) * |((zipAt x).last *ᵥ (zipAt x).y) 0|)) ≤ |β| * (√2 * (∑ i ∈ range (hxL k - 1), flCost e k (i + 1 + 1) * √(zipDecay e i) * … + flCost e k 1 * |((zipAt x).last *ᵥ (zipAt x).y) 0|))
  gcongr _ * (_ * (∑ n ∈ _, ?_ + _)) with n
  --> n : ℕ;  a✝ : n ∈ range (hxL k - 1)
  --> ⊢ flCost e k (n + 1 + 1) * √(if n + 1 = 0 then … else mass (zipAt x).D (zipAt x).last (n + 1 - 1) ((zipAt x).D 0 *ᵥ (zipAt x).y)) ≤ flCost e k (n + 1 + 1) * √(zipDecay e n) * …
  grw [if_neg n.succ_ne_zero, decay h hx, Real.sqrt_mul' _ w0, mul_assoc]
  --> ⊢ flCost e k (n + 1 + 1) * (√(zipDecay e (n + 1 - 1)) * …) ≤ flCost e k (n + 1 + 1) * (√(zipDecay e n) * √(weighted ((zipAt x).D 0 *ᵥ (zipAt x).y)))
  exacts [le_rfl, pos _]

end Flow

end

section -- Stat.Defs



/-! The vocabulary of the statistical argument.  `Stat.Chain` makes `Sound` statistics, and `Stat.Share` uses them. -/

namespace Stat
open Matrix Finset Numerics1 Chance MeasureTheory
noncomputable section

/-- A standard Gaussian, rounded.  It depends on `dr`, `i`, `m % 256` and `(256 * c + t) % 65536`. -/
def G (dr : Draw) (i m c t : ℕ) : ℝ := skProbe dr i m c t / 2 ^ 44 - 16

/-- `f` sees the draw only through the probes of the steps before `i`. -/
def Past {α : Sort*} (i : ℕ) (f : Draw → α) : Prop := ∀ dr dr', (∀ j < i, skProbe dr j = skProbe dr' j) → f dr = f dr'

lemma Past.mono {α : Sort*} {i j : ℕ} {f : Draw → α} (h : Past i f) (hij : i ≤ j) : Past j f :=
  fun d d' hd => h d d' fun l hl => hd l (hl.trans_le hij)

/-- What column `m` of stage `i + 1` should be, if `Z` is stage `i`. -/
def next {W : Type*} [Fintype W] {d : ℕ} (D : Hex.Ten (Fin d) W W) (dr : Draw) (e i : ℕ) (Z : ℕ → W → ℝ) (m : ℕ) : W → ℝ :=
  ∑ c ∈ range (stR e i), ∑ t : Fin d, (if i < stExact then if t = m then 1 else 0 else G dr i m c t) • D t *ᵥ Z c

/-- `X 0 k` is what was seen of piece `k`, and `X 1 i` the error in step `i`, both squared. -/
def total (e : ℕ) (X : ℕ → ℕ → ℝ) : ℝ := ∑ k ∈ range stLen, stWT e k * X 0 k + ∑ i ∈ range (stK e), stWE e i * X 1 i

def piece (e k : ℕ) (X : ℕ → ℕ → ℝ) : ℝ := ∑ i ∈ range (stAt e k), stB e k i * X 1 i + stA e k (stAt e k) * X 0 k

/-- The outer expectation of the positive part of `f` is at most `b`. -/
def Mean (f : Draw → ℝ) (b : ℝ) : Prop := 0 ≤ b ∧ ∃ g, Measurable g ∧ (∀ d, .ofReal (f d) ≤ g d) ∧ ∫⁻ d, g d ∂law ≤ .ofReal b

/-- `V` is unlikely to be much below `x`.  The small terms pay for `n` steps of discrete probes. -/
def Above (q x : ℝ) (n : ℕ) (V : Draw → ℝ) : Prop := 0 < x → Mean (fun d => stPow (-q) (V d / x + (n + 1) / 2 ^ 48)) (1 + n / 2 ^ 20)

/-- The statistics `X`, which use the probes before step `n`, are unlikely to hide the masses `x`. -/
structure Sound (e n : ℕ) (x : ℕ → ℝ) (X : Draw → ℕ → ℕ → ℝ) : Prop where
  past : Past n X
  nonneg : ∀ d c j, 0 ≤ X d c j
  above : ∀ k < stLen, Above (stQ (stLevel e k)) (x k) n fun d => piece e k (X d)

variable {ι κ α : Type*} [Fintype ι] [Fintype κ] {Q : (ι → ℝ) → ℝ}

/-- Sums of squares of linear forms. -/
inductive Form : ((ι → ℝ) → ℝ) → Prop
  | sq (v : ι → ℝ) : Form fun g => (∑ i, g i * v i) ^ 2
  | add {Q Q'} : Form Q → Form Q' → Form fun g => Q g + Q' g

def tr [DecidableEq ι] (Q : (ι → ℝ) → ℝ) : ℝ := ∑ i, Q (Pi.single i 1)

lemma tr_sq [DecidableEq ι] (v : ι → ℝ) : tr (fun g => (∑ i, g i * v i) ^ 2) = ∑ i, v i ^ 2 := by simp [tr, Pi.single_apply]

lemma tr_piece [DecidableEq ι] {e k : ℕ} (Q : ℕ → ℕ → (ι → ℝ) → ℝ) : tr (fun g => piece e k (Q · · g)) = piece e k fun c j => tr (Q c j) := by
  simp only [tr, piece, sum_add_distrib, mul_sum]
  --> ⊢ ∑ x, ∑ x_1 ∈ range (stAt e k), stB e k x_1 * Q 1 x_1 (Pi.single x 1) + ∑ x, stA e k (stAt e k) * Q 0 k (Pi.single x 1) = ∑ i ∈ range (stAt e k), ∑ i_1, stB e k i * Q 1 i (Pi.single i_1 1) + ∑ i, stA e k (stAt e k) * Q 0 k (Pi.single i 1)
  rw [sum_comm]

lemma Form.zero : Form fun _ : ι → ℝ => 0 := by simpa using Form.sq (0 : ι → ℝ)

lemma Form.sum {s : Finset α} {Q : α → (ι → ℝ) → ℝ} (h : ∀ a ∈ s, Form (Q a)) : Form fun g => ∑ a ∈ s, Q a g := by
  rw [← sum_fn]
  --> ⊢ Form (∑ c ∈ s, Q c)
  exact sum_induction _ _ (fun _ _ => .add) .zero h

lemma Form.smul (h : Form Q) {c : ℝ} (hc : 0 ≤ c) : Form fun g => c * Q g := by
  induction h with
  --> v : ι → ℝ  ⊢ Form fun g => c * (fun g => (∑ i, g i * v i) ^ 2) g
  | sq v => simpa only [mul_left_comm _ √c, ← mul_sum, mul_pow, Real.sq_sqrt hc] using Form.sq fun i => √c * v i
  --> a✝¹ : Form Q✝;  a✝ : Form Q'✝;  a : Form fun g => c * Q✝ g;  b : Form fun g => c * Q'✝ g
  --> ⊢ Form fun g => c * (fun g => Q✝ g + Q'✝ g) g
  | add _ _ a b => simpa only [mul_add] using a.add b

lemma Form.comp (h : Form Q) (u : κ → ι → ℝ) : Form fun g : κ → ℝ => Q (∑ k, g k • u k) := by
  induction h with
  --> v : ι → ℝ  ⊢ Form fun g => (fun g => (∑ i, g i * v i) ^ 2) (∑ k, g k • u k)
  | sq v => simpa only [← dotProduct.eq_1 _ v, sum_dotProduct, smul_dotProduct, smul_eq_mul] using Form.sq (u · ⬝ᵥ v)
  --> a✝¹ : Form Q✝;  a✝ : Form Q'✝;  a : Form fun g => Q✝ (∑ k, g k • u k)
  --> b : Form fun g => Q'✝ (∑ k, g k • u k)  ⊢ Form fun g => (fun g => Q✝ g + Q'✝ g) (∑ k, g k • u k)
  | add _ _ a b => exact a.add b

lemma Form.nonneg (h : Form Q) (g) : 0 ≤ Q g := by
  induction h <;> positivity

lemma Form.tr_nonneg [DecidableEq ι] (h : Form Q) : 0 ≤ tr Q := sum_nonneg fun _ _ => h.nonneg _

lemma Form.split (h : Form Q) {a b : ℝ} (ha : 0 < a) (hb : 0 < b) (u v) : Q u / (a + b) ≤ Q v / a + Q (v - u) / b := by
  induction h with
  | sq w =>
    --> w : ι → ℝ
    --> ⊢ (fun g => (∑ i, g i * w i) ^ 2) u / (a + b) ≤ (fun g => (∑ i, g i * w i) ^ 2) v / a + (fun g => (∑ i, g i * w i) ^ 2) (v - u) / b
    simp only [Pi.sub_apply, sub_mul, sum_sub_distrib]
    --> ⊢ (∑ i, u i * w i) ^ 2 / (a + b) ≤ (∑ i, v i * w i) ^ 2 / a + (∑ x, v x * w x - ∑ x, u x * w x) ^ 2 / b
    generalize ∑ i, u i * w i = x, ∑ i, v i * w i = y
    --> x y : ℝ  ⊢ x ^ 2 / (a + b) ≤ y ^ 2 / a + (y - x) ^ 2 / b
    field_simp
    --> ⊢ x ^ 2 * a * b ≤ (a + b) * (b * y ^ 2 + a * (y - x) ^ 2)
    linarith [sq_nonneg (a * (y - x) + b * y)]
  --> ha : 0 < a✝²;  hb : 0 < b✝;  a✝¹ : Form Q✝;  a✝ : Form Q'✝
  --> a : Q✝ u / (a✝² + b✝) ≤ Q✝ v / a✝² + Q✝ (v - u) / b✝
  --> b : Q'✝ u / (a✝² + b✝) ≤ Q'✝ v / a✝² + Q'✝ (v - u) / b✝
  --> ⊢ (fun g => Q✝ g + Q'✝ g) u / (a✝² + b✝) ≤ (fun g => Q✝ g + Q'✝ g) v / a✝² + (fun g => Q✝ g + Q'✝ g) (v - u) / b✝
  | add _ _ a b => linear_combination a + b

end
end Stat

end

section -- Sketch.Gauss



/-! The probes are nearly Gaussian.  No calculus is used, to keep the exported proof small. -/

namespace Sketch
open Real MeasureTheory Chance Numerics1
open ENNReal (ofReal)
open scoped ENNReal

def put (d : Draw) (i : ℕ) (e : Draw) : Draw := fun k => if k.1.head? = some i then e (k.1.tail, k.2) else d k

lemma law_put (i : ℕ) : MeasurePreserving (fun p : Draw × Draw => put p.1 i (part p.2 i)) (law.prod law) law := by
  have he (d e : Draw) : put d i (part e i) = fun k => if k.1.head? = some i then e k else d k := by
    funext ⟨l, n⟩
    --> l : List ℕ;  n : ℕ
    --> ⊢ put d i (part e i) (l, n) = if (l, n).1.head? = some i then e (l, n) else d (l, n)
    cases l <;> simp +contextual [put, part]
  simp only [he]
  --> ⊢ MeasurePreserving (fun p k => if k.1.head? = some i then p.2 k else p.1 k) (law.prod law) law
  have hm : Measurable fun (p : Draw × Draw) k => if k.1.head? = some i then p.2 k else p.1 k :=
    measurable_pi_lambda _ fun k => by split <;> fun_prop
  refine ⟨hm, Measure.eq_infinitePi _ fun s t ht => ?_⟩
  --> s : Finset (List ℕ × ℕ);  t : List ℕ × ℕ → Set ↑unitInterval
  --> ht : ∀ (i : List ℕ × ℕ), MeasurableSet (t i)
  --> ⊢ (Measure.map … (law.prod law)) ((↑s).pi t) = ∏ i ∈ s, volume (t i)
  rw [Measure.map_apply hm (.pi s.countable_toSet fun k _ => ht k),
    ← s.prod_filter_not_mul_prod_filter (·.1.head? = some i), ← Measure.infinitePi_pi _ fun k _ => ht k,
    ← Measure.infinitePi_pi _ fun k _ => ht k, ← Measure.prod_prod]
  refine congrArg _ (Set.ext fun p => ?_)
  --> p : Draw × Draw  ⊢ p ∈ … ⁻¹' (↑s).pi t ↔ p ∈ … ×ˢ …
  simp only [Set.mem_preimage, Set.mem_pi, Set.mem_prod, Finset.mem_coe, Finset.mem_filter, ← forall_and]
  --> ⊢ (∀ i_1 ∈ s, (if i_1.1.head? = some i then p.2 i_1 else p.1 i_1) ∈ t i_1) ↔ ∀ (x : List ℕ × ℕ), (x ∈ s ∧ ¬x.1.head? = some i → p.1 x ∈ t x) ∧ (x ∈ s ∧ x.1.head? = some i → p.2 x ∈ t x)
  exact forall_congr' fun k => by split <;> simp [*]

/-- Integrate over part `i` first. -/
theorem fresh (i : ℕ) {F : Draw → ℝ≥0∞} (H : Draw → Draw → ℝ≥0∞) (hF : Measurable F)
    (h : ∀ d d', (∀ j ≠ i, part d' j = part d j) → F d' ≤ H d (part d' i)) :
    ∫⁻ d, F d ∂law ≤ ∫⁻ d, ∫⁻ e, H d e ∂law ∂law := by
  rw [← (law_put i).lintegral_comp hF, lintegral_prod _ (by exact (hF.comp (law_put i).1).aemeasurable)]
  --> ⊢ ∫⁻ (x : Draw), ∫⁻ (y : Draw), F (put (x, y).1 i (part (x, y).2 i)) ∂law ∂law ≤ …
  refine lintegral_mono fun d => ((law_part i).lintegral_comp (f := fun e => F (put d i e))
    (hF.comp (measurable_pi_lambda _ fun k => by unfold put; split <;> fun_prop))).trans_le
      (lintegral_mono fun e => (h d _ fun j hj => ?_).trans_eq (congrArg _ ?_)) <;>
  · funext k
    simp [put, part, *]

lemma lintegral_parts {f : Draw → ℝ≥0∞} (hf : Measurable f) (R : ℕ) :
    ∫⁻ d, ∏ c : Fin R, f (part d c) ∂law ≤ (∫⁻ d, f d ∂law) ^ R := by
  induction R with
  --> ⊢ ∫⁻ (d : Draw), ∏ c, f (part d ↑c) ∂law ≤ (∫⁻ (d : Draw), f d ∂law) ^ 0
  | zero => simp
  | succ R ih =>
    --> ih : ∫⁻ (d : Draw), ∏ c, f (part d ↑c) ∂law ≤ (∫⁻ (d : Draw), f d ∂law) ^ R
    --> ⊢ ∫⁻ (d : Draw), ∏ c, f (part d ↑c) ∂law ≤ (∫⁻ (d : Draw), f d ∂law) ^ (R + 1)
    grw [fresh R (fun d e => (∏ c : Fin R, f (part d c)) * f e) (by fun_prop)]
    --> ⊢ ∫⁻ (d : Draw), ∫⁻ (e : Draw), (∏ c, f (part d ↑c)) * f e ∂law ∂law ≤ (∫⁻ (d : Draw), f d ∂law) ^ (R + 1)
    · simp only [lintegral_const_mul _ hf]
      --> ⊢ ∫⁻ (d : Draw), (∏ c, f (part d ↑c)) * ∫⁻ (a : Draw), f a ∂law ∂law ≤ (∫⁻ (a : Draw), f a ∂law) ^ (R + 1)
      grw [lintegral_mul_const _ (by fun_prop), ih, pow_succ]
    --> ⊢ ∀ (d d' : Draw), (∀ (j : ℕ), j ≠ R → part d' j = part d j) → ∏ c, f (part d' ↑c) ≤ (∏ c, f (part d ↑c)) * f (part d' R)
    · exact fun d d' h => by simp [Fin.prod_univ_castSucc, fun c : Fin R => h c c.2.ne]

lemma lintegral_uniform {f : ℝ → ℝ≥0∞} (hf : Measurable f) :
    ∫⁻ d, f (uniform d 0) ∂law = ∫⁻ u in Set.Ioo 0 1, f u := by
  rw [(law_uniform 0).lintegral_comp hf, restrict_Ioo_eq_restrict_Icc]

noncomputable def bell (x : ℝ) : ℝ≥0∞ := ofReal (exp (-(x ^ 2 / 2)))

noncomputable def unpack (n : ℕ) : ℝ := n / 2 ^ 44 - 16

variable {x y s : ℝ}

@[fun_prop] lemma measurable_bell : Measurable bell := by unfold bell; /-> ⊢ Measurable fun x => ofReal (rexp (-(x ^ 2 / 2))) -/ fun_prop

@[fun_prop] lemma measurable_unpack : Measurable unpack := measurable_from_nat

@[fun_prop] lemma measurable_pick : Measurable skPick := by unfold skPick; /-> ⊢ Measurable fun dr => 140737488355328 + randint dr 0 281474976710656 -/ fun_prop

lemma bell_le (h : y ^ 2 ≤ x ^ 2) : bell x ≤ bell y := ENNReal.ofReal_le_ofReal (exp_le_exp.2 (by linarith))

lemma bell_le_one (x : ℝ) : bell x ≤ 1 := ENNReal.ofReal_le_one.2 (exp_le_one_iff.2 (by linarith [sq_nonneg x]))

lemma bell_finite : ∫⁻ x, bell x ≠ ∞ := by
  have h (x) : bell x ≤ ∑' k : ℕ, (Set.Icc (-(2 * 2 ^ k) : ℝ) (2 * 2 ^ k)).indicator (fun _ => ofReal (2 / (2 ^ k) ^ 2)) x := by
    obtain ⟨k, h1, h2⟩ := exists_nat_pow_near (le_max_left 1 |x|) one_lt_two
    --> k : ℕ;  h1 : 2 ^ k ≤ max 1 |x|;  h2 : max 1 |x| < 2 ^ (k + 1)
    refine le_trans ?_ (ENNReal.le_tsum k)
    --> ⊢ bell x ≤ (Set.Icc (-(2 * 2 ^ k)) (2 * 2 ^ k)).indicator (fun x => ofReal (2 / (2 ^ k) ^ 2)) x
    rw [pow_succ', max_lt_iff] at h2
    --> h2 : 1 < 2 * 2 ^ k ∧ |x| < 2 * 2 ^ k
    rw [Set.indicator_of_mem (Set.mem_Icc.2 (abs_le.1 h2.2.le))]
    --> ⊢ bell x ≤ ofReal (2 / (2 ^ k) ^ 2)
    grw [bell, exp_neg, ← add_one_le_exp, h1, ← inv_div 2]
    --> ⊢ ofReal ((2 / x ^ 2)⁻¹ + 1)⁻¹ ≤ ofReal (2 / max 1 |x| ^ 2)
    refine ENNReal.ofReal_le_ofReal ((inv_anti₀ (by positivity) ?_).trans_eq (inv_div _ 2))
    --> ⊢ max 1 |x| ^ 2 / 2 ≤ (2 / x ^ 2)⁻¹ + 1
    rw [inv_div]
    --> ⊢ max 1 |x| ^ 2 / 2 ≤ x ^ 2 / 2 + 1
    rcases max_choice 1 |x| with e | e <;> rw [e] <;> linarith [sq_abs x, sq_nonneg x]
  --> h : ∀ (x : ℝ), bell x ≤ ∑' (k : ℕ), (Set.Icc (-(2 * 2 ^ k)) (2 * 2 ^ k)).indicator (fun x => ofReal (2 / (2 ^ k) ^ 2)) x
  refine ne_top_of_le_ne_top (summable_geometric_two' 16).tsum_ofReal_ne_top ((lintegral_mono h).trans_eq ?_)
  --> ⊢ ∫⁻ (a : ℝ), ∑' (k : ℕ), (Set.Icc (-(2 * 2 ^ k)) (2 * 2 ^ k)).indicator (fun x => ofReal (2 / (2 ^ k) ^ 2)) a = ∑' (i : ℕ), ofReal (16 / 2 / 2 ^ i)
  rw [lintegral_tsum fun _ => aemeasurable_const.indicator measurableSet_Icc]
  --> ⊢ ∑' (i : ℕ), ∫⁻ (a : ℝ), (Set.Icc (-(2 * 2 ^ i)) (2 * 2 ^ i)).indicator (fun _a => ofReal (2 / (2 ^ i) ^ 2)) a = ∑' (i : ℕ), ofReal (16 / 2 / 2 ^ i)
  refine tsum_congr fun k => ?_
  --> k : ℕ
  --> ⊢ ∫⁻ (a : ℝ), (Set.Icc (-(2 * 2 ^ k)) (2 * 2 ^ k)).indicator (fun _a => ofReal (2 / (2 ^ k) ^ 2)) a = ofReal (16 / 2 / 2 ^ k)
  rw [lintegral_indicator_const measurableSet_Icc, volume_Icc, ← ENNReal.ofReal_mul (by positivity)]
  --> ⊢ ofReal (2 / (2 ^ k) ^ 2 * (2 * 2 ^ k - -(2 * 2 ^ k))) = ofReal (16 / 2 / 2 ^ k)
  congr 1
  --> ⊢ 2 / (2 ^ k) ^ 2 * (2 * 2 ^ k - -(2 * 2 ^ k)) = 16 / 2 / 2 ^ k
  field_simp
  --> ⊢ 2 ^ 3 * (1 - -1) = 16
  ring

/-- This is `√(2π)`. -/
noncomputable def area : ℝ := (∫⁻ x, bell x).toReal

lemma one_le_area : 1 ≤ area := by
  refine (ENNReal.ofReal_le_iff_le_toReal bell_finite).1 (le_trans (le_of_eq_of_le ?_
    (setLIntegral_mono' (f := fun _ => ofReal 2⁻¹) measurableSet_Icc fun x hx => ENNReal.ofReal_le_ofReal ?_))
    (setLIntegral_le_lintegral (Set.Icc (-1) 1) _))
  --> ⊢ ofReal 1 = ∫⁻ (x : ℝ) in Set.Icc (-1) 1, ofReal 2⁻¹
  · rw [setLIntegral_const, volume_Icc, ← ENNReal.ofReal_mul] <;> norm_num
  --> x : ℝ;  hx : x ∈ Set.Icc (-1) 1  ⊢ 2⁻¹ ≤ rexp (-(x ^ 2 / 2))
  · nlinarith [add_one_le_exp (-(x ^ 2 / 2)), hx.1, hx.2]

lemma lintegral_bell (hs : 0 < s) (m : ℝ) : ∫⁻ x, bell (s * (x - m)) = ofReal (area / s) := by
  rw [lintegral_sub_right_eq_self fun x => bell (s * x), ← lintegral_map measurable_bell (measurable_const_mul s),
    map_volume_mul_left hs.ne', lintegral_smul_measure, abs_of_pos (by positivity), div_eq_inv_mul,
    ENNReal.ofReal_mul (by positivity), area, ENNReal.ofReal_toReal bell_finite, smul_eq_mul]

/-- `g` rounds a probe down to a grid of width `δ`. -/
structure Grid (g : ℕ → ℝ) (δ : ℝ) : Prop where
  le_one : δ ≤ 1
  near (n) : g n ≤ unpack n ∧ unpack n + 1 / 2 ^ 44 ≤ g n + δ

noncomputable def coarse (n : ℕ) : ℝ := (n / 2097152 : ℕ) / 8388608 - 16

lemma fine_grid : Grid unpack (1 / 2 ^ 44) := ⟨by norm_num, fun _ => ⟨le_rfl, le_rfl⟩⟩

lemma coarse_grid : Grid coarse (1 / 8388608) := ⟨by norm_num, fun n => by
  --> ⊢ coarse n ≤ unpack n ∧ unpack n + 1 / 2 ^ 44 ≤ coarse n + 1 / 8388608
  have h : n / 2097152 * 2097152 ≤ n ∧ n + 1 ≤ (n / 2097152 + 1) * 2097152 := by omega
  unfold coarse unpack
  --> ⊢ ↑(n / 2097152) / 8388608 - 16 ≤ ↑n / 2 ^ 44 - 16 ∧ ↑n / 2 ^ 44 - 16 + 1 / 2 ^ 44 ≤ ↑(n / 2097152) / 8388608 - 16 + 1 / 8388608
  generalize n / 2097152 = k at *
  --> k : ℕ;  h : k * 2097152 ≤ n ∧ n + 1 ≤ (k + 1) * 2097152
  --> ⊢ ↑k / 8388608 - 16 ≤ ↑n / 2 ^ 44 - 16 ∧ ↑n / 2 ^ 44 - 16 + 1 / 2 ^ 44 ≤ ↑k / 8388608 - 16 + 1 / 8388608
  rify at h
  --> h : ↑k * 2097152 ≤ ↑n ∧ ↑n + 1 ≤ (↑k + 1) * 2097152
  constructor <;> linarith⟩

variable {g : ℕ → ℝ} {δ : ℝ}

lemma Grid.ge (h : Grid g δ) : 1 / 2 ^ 44 ≤ δ := by linarith [h.near 0]

lemma lintegral_pick (h : Grid g δ) : ∃ r : ℝ → ℝ, (∀ u ∈ Set.Ioo 0 1, r u ≤ 16 * u - 8 ∧ 16 * u - 8 ≤ r u + δ) ∧
    ∀ f : ℝ → ℝ≥0∞, ∫⁻ d, f (g (skPick d)) ∂law = ∫⁻ u in Set.Ioo 0 1, f (r u) := by
  refine ⟨fun u => g (140737488355328 + ⌊(281474976710656 : ℕ) * u⌋₊ % 281474976710656), fun u ⟨h0, h1⟩ => ?_,
    fun f => lintegral_uniform ((measurable_from_nat (f := … (left out)
  --> u : ℝ;  x✝ : u ∈ Set.Ioo 0 1;  h0 : 0 < u;  h1 : u < 1
  have k := h.near (140737488355328 + ⌊281474976710656 * u⌋₊)
  --> k : g (140737488355328 + ⌊281474976710656 * u⌋₊) ≤ unpack (140737488355328 + ⌊281474976710656 * u⌋₊) ∧ unpack (140737488355328 + ⌊281474976710656 * u⌋₊) + 1 / 2 ^ 44 ≤ g (140737488355328 + ⌊281474976710656 * u⌋₊) + δ
  rw [unpack, Nat.cast_add] at k
  --> k : … ≤ (↑140737488355328 + ↑⌊281474976710656 * u⌋₊) / 2 ^ 44 - 16 ∧ (↑140737488355328 + ↑⌊281474976710656 * u⌋₊) / 2 ^ 44 - 16 + 1 / 2 ^ 44 ≤ …
  have hu : 0 ≤ (281474976710656 : ℕ) * u := by positivity
  have := Nat.floor_le hu
  --> this : ↑⌊↑281474976710656 * u⌋₊ ≤ ↑281474976710656 * u
  have := Nat.lt_floor_add_one (281474976710656 * u)
  --> this : 281474976710656 * u < ↑⌊281474976710656 * u⌋₊ + 1
  beta_reduce
  --> ⊢ … ≤ 16 * u - 8 ∧ 16 * u - 8 ≤ … + δ
  rw [Nat.mod_eq_of_lt ((Nat.floor_lt hu).2 (by push_cast; /-> ⊢ 281474976710656 * u < 281474976710656 -/ linarith))]
  --> ⊢ g (140737488355328 + ⌊↑281474976710656 * u⌋₊) ≤ 16 * u - 8 ∧ 16 * u - 8 ≤ g (140737488355328 + ⌊↑281474976710656 * u⌋₊) + δ
  push_cast at *
  --> k : … ≤ (140737488355328 + ↑⌊281474976710656 * u⌋₊) / 2 ^ 44 - 16 ∧ (140737488355328 + ↑⌊281474976710656 * u⌋₊) / 2 ^ 44 - 16 + 1 / 2 ^ 44 ≤ …
  --> hu : 0 ≤ 281474976710656 * u;  this✝ : ↑⌊281474976710656 * u⌋₊ ≤ 281474976710656 * u
  --> ⊢ g (140737488355328 + ⌊281474976710656 * u⌋₊) ≤ 16 * u - 8 ∧ 16 * u - 8 ≤ g (140737488355328 + ⌊281474976710656 * u⌋₊) + δ
  constructor <;> linarith [k.1, k.2]

lemma pick_le (h : Grid g δ) (hs : 0 < s) (m : ℝ) :
    ∫⁻ d, bell (s * (g (skPick d) - m)) ∂law ≤ ofReal (area / (16 * s) + δ / 16) := by
  have : 0 < δ := by linarith [h.ge]
  obtain ⟨r, hr, e⟩ := lintegral_pick h
  --> r : ℝ → ℝ;  hr : ∀ u ∈ Set.Ioo 0 1, r u ≤ 16 * u - 8 ∧ 16 * u - 8 ≤ r u + δ
  --> e : ∀ (f : ℝ → ℝ≥0∞), ∫⁻ (d : Draw), f (g (skPick d)) ∂law = ∫⁻ (u : ℝ) in Set.Ioo 0 1, f (r u)
  obtain ⟨m, rfl⟩ : ∃ n, m = 16 * n - 8 := ⟨(m + 8) / 16, by ring⟩
  --> ⊢ ∫⁻ (d : Draw), bell (s * (g (skPick d) - (16 * m - 8))) ∂law ≤ ofReal (area / (16 * s) + δ / 16)
  let F (u) := bell (16 * s * (u - m))
  refine (e fun x => bell (s * (x - _))).trans_le ((setLIntegral_mono' measurableSet_Ioo fun u hu => ?_).trans
    ((setLIntegral_le_lintegral _ fun u => (Set.Iic m).indicator F u + (Set.Iic m)ᶜ.indicator F (u - δ / 16)
      + (Set.Icc m (m + δ / 16)).indicator 1 u).trans_eq ?_))
  --> u : ℝ;  hu : u ∈ Set.Ioo 0 1
  --> ⊢ bell (s * (r u - (16 * m - 8))) ≤ (Set.Iic m).indicator F u + (Set.Iic m)ᶜ.indicator F (u - δ / 16) + (Set.Icc m (m + δ / 16)).indicator 1 u
  · obtain ⟨h1, h2⟩ := hr u hu
    --> h1 : r u ≤ 16 * u - 8;  h2 : 16 * u - 8 ≤ r u + δ
    have k {w} (h : (16 * (w - m)) ^ 2 ≤ (r u - (16 * m - 8)) ^ 2) : bell (s * (r u - (16 * m - 8))) ≤ F w :=
      bell_le (by linear_combination s ^ 2 * h)
    by_cases a : u ≤ m
    --> a : u ≤ m
    · exact le_add_right (le_add_right ((k (by nlinarith)).trans_eq (if_pos a).symm))
    --> a : ¬u ≤ m
    by_cases b : u - δ / 16 ≤ m
    --> b : u - δ / 16 ≤ m
    · exact le_add_left ((bell_le_one _).trans_eq (if_pos ⟨by linarith, by linarith⟩).symm)
    --> b : ¬u - δ / 16 ≤ m
    · exact le_add_right (le_add_left ((k (by nlinarith)).trans_eq (if_pos b).symm))
  --> ⊢ ∫⁻ (x : ℝ), (Set.Iic m).indicator F x + (Set.Iic m)ᶜ.indicator F (x - δ / 16) + (Set.Icc m (m + δ / 16)).indicator 1 x = ofReal (area / (16 * s) + δ / 16)
  have := one_le_area
  --> this : 1 ≤ area
  rw [lintegral_add_right _ (measurable_one.indicator measurableSet_Icc),
    lintegral_add_left (.indicator (by fun_prop) measurableSet_Iic), lintegral_sub_right_eq_self,
    lintegral_indicator measurableSet_Iic, lintegral_indicator measurableSet_Iic.compl,
    lintegral_add_compl _ measurableSet_Iic, lintegral_bell (by positivity), lintegral_indicator_one measurableSet_Icc,
    volume_Icc, add_sub_cancel_left, ENNReal.ofReal_add] <;> positivity

noncomputable def chance : ℝ≥0∞ := ∫⁻ d, bell (unpack (skPick d)) ∂law

lemma chance_le : chance ≤ 1 := (lintegral_mono fun _ => bell_le_one _).trans (by simp)

lemma le_chance : ofReal (area / 16 * (1 - 1 / 2 ^ 36)) ≤ chance := by
  obtain ⟨r, hr, e⟩ := lintegral_pick fine_grid
  --> r : ℝ → ℝ;  hr : ∀ u ∈ Set.Ioo 0 1, r u ≤ 16 * u - 8 ∧ 16 * u - 8 ≤ r u + 1 / 2 ^ 44
  --> e : ∀ (f : ℝ → ℝ≥0∞), ∫⁻ (d : Draw), f (unpack (skPick d)) ∂law = ∫⁻ (u : ℝ) in Set.Ioo 0 1, f (r u)
  have h (u) : bell (16 * (u - 2⁻¹)) ≤ (Set.Ioo 0 1).indicator (fun u => bell (r u) + ofReal (9 / 2 ^ 44)) u
      + ofReal (1 / 2 ^ 40) * bell (4 * (u - 2⁻¹)) := by
    by_cases hu : u ∈ Set.Ioo 0 1
    --> hu : u ∈ Set.Ioo 0 1
    · refine le_add_right (le_trans (le_trans (ENNReal.ofReal_le_ofReal ?_) ENNReal.ofReal_add_le) (if_pos hu).ge)
      --> ⊢ rexp (-((16 * (u - 2⁻¹)) ^ 2 / 2)) ≤ rexp (-(r u ^ 2 / 2)) + 9 / 2 ^ 44
      obtain ⟨h1, h2⟩ := hr u hu
      --> h1 : r u ≤ 16 * u - 8;  h2 : 16 * u - 8 ≤ r u + 1 / 2 ^ 44
      have h3 := ENNReal.ofReal_le_one.1 (bell_le_one (16 * (u - 2⁻¹)))
      --> h3 : rexp (-((16 * (u - 2⁻¹)) ^ 2 / 2)) ≤ 1
      grw [← show -(9 / 2 ^ 44) + -((16 * (u - 2⁻¹)) ^ 2 / 2) ≤ -(r u ^ 2 / 2) by nlinarith [hu.1], exp_add,
        ← add_one_le_exp (-(9 / _))]
      --> ⊢ rexp (-((16 * (u - 2⁻¹)) ^ 2 / 2)) ≤ (-(9 / 2 ^ 44) + 1) * rexp (-((16 * (u - 2⁻¹)) ^ 2 / 2)) + 9 / 2 ^ 44
      linarith
    --> hu : u ∉ Set.Ioo 0 1
    refine le_add_left ((ENNReal.ofReal_le_ofReal ?_).trans_eq (ENNReal.ofReal_mul (by positivity)))
    --> ⊢ rexp (-((16 * (u - 2⁻¹)) ^ 2 / 2)) ≤ 1 / 2 ^ 40 * rexp (-((4 * (u - 2⁻¹)) ^ 2 / 2))
    have h30 : 2 ^ 40 ≤ exp ((240 : ℕ) * 8⁻¹) := by grw [exp_nat_mul, ← add_one_le_exp]; /-> ⊢ 2 ^ 40 ≤ (8⁻¹ + 1) ^ 240 -/ norm_num
    grw [h30, one_div, ← exp_neg, ← exp_add, exp_le_exp, Nat.cast_ofNat]
    --> ⊢ -((16 * (u - 2⁻¹)) ^ 2 / 2) ≤ -(240 * 8⁻¹) + -((4 * (u - 2⁻¹)) ^ 2 / 2)
    rcases not_and_or.1 hu with hu | hu <;> nlinarith
  replace h := lintegral_mono (μ := volume) h
  --> h : ∫⁻ (a : ℝ), bell (16 * (a - 2⁻¹)) ≤ ∫⁻ (a : ℝ), (Set.Ioo 0 1).indicator … a + ofReal (1 / 2 ^ 40) * bell (4 * (a - 2⁻¹))
  rw [lintegral_add_right _ (by fun_prop), lintegral_const_mul _ (by fun_prop), lintegral_bell (by positivity),
    lintegral_bell four_pos, lintegral_indicator measurableSet_Ioo, lintegral_add_right _ measurable_const, ← e,
    setLIntegral_const, volume_Ioo, sub_zero, add_assoc, ← tsub_le_iff_right] at h
  --> h : ofReal (area / 16) - (ofReal (9 / 2 ^ 44) * ofReal 1 + ofReal (1 / 2 ^ 40) * ofReal (area / 4)) ≤ ∫⁻ (d : Draw), bell (unpack (skPick d)) ∂law
  have := one_le_area
  --> this : 1 ≤ area
  simp (disch := positivity) only [← ENNReal.ofReal_mul, ← ENNReal.ofReal_add, ← ENNReal.ofReal_sub] at h
  --> h : ofReal (area / 16 - (9 / 2 ^ 44 * 1 + 1 / 2 ^ 40 * (area / 4))) ≤ ∫⁻ (d : Draw), bell (unpack (skPick d)) ∂law
  exact (ENNReal.ofReal_le_ofReal (by linarith)).trans h

lemma keep_iff (d : Draw) (n : ℕ) : skKeep d (skDist n) = 1 ↔ uniform d 0 < exp (-(unpack n ^ 2 / 2)) := by
  have e : skBell (skDist n) = 4294967296 * exp (-(unpack n ^ 2 / 2)) := by
    rw [skBell, unpack, skDist]
    --> ⊢ 4294967296 * rexp (-((↑(n - 281474976710656 + (281474976710656 - n)) / 17592186044416) ^ 2 / 2)) = 4294967296 * rexp (-((↑n / 2 ^ 44 - 16) ^ 2 / 2))
    congr 4
    --> ⊢ (↑(n - 281474976710656 + (281474976710656 - n)) / 17592186044416) ^ 2 = (↑n / 2 ^ 44 - 16) ^ 2
    rcases le_total n 281474976710656 with h | h <;> rw [Nat.sub_eq_zero_of_le h, Nat.cast_add, Nat.cast_sub h] <;> ring
  generalize skDist n = m at *
  --> m : ℕ;  e : skBell m = 4294967296 * rexp (-(unpack n ^ 2 / 2))
  --> ⊢ skKeep d m = 1 ↔ uniform d 0 < rexp (-(unpack n ^ 2 / 2))
  have mono {a b} (h : a ≤ b) : skBell b ≤ skBell a := by unfold skBell; /-> ⊢ 4294967296 * rexp (-((↑b / 17592186044416) ^ 2 / 2)) ≤ 4294967296 * rexp (-((↑a / 17592186044416) ^ 2 / 2)) -/ gcongr
  have h1 := @mono (m / 68719476736 * 68719476736) m (by omega)
  --> h1 : skBell m ≤ skBell (m / 68719476736 * 68719476736)
  have h2 := @mono m ((m / 68719476736 + 1) * 68719476736) (by omega)
  --> h2 : skBell ((m / 68719476736 + 1) * 68719476736) ≤ skBell m
  have h3 := Nat.floor_le (mul_nonneg (Nat.cast_nonneg 4294967296) (uniform_mem d 0).1)
  --> h3 : ↑⌊↑4294967296 * uniform d 0⌋₊ ≤ ↑4294967296 * uniform d 0
  have h4 := Nat.lt_floor_add_one ((4294967296 : ℕ) * uniform d 0)
  --> h4 : ↑4294967296 * uniform d 0 < ↑⌊↑4294967296 * uniform d 0⌋₊ + 1
  simp only [skKeep, skTab, randint, one_ne_zero.ite_eq_left_iff, if_true, one_ne_zero, if_false]
  generalize ⌊(_ : ℝ)⌋₊ = r at h3 h4 ⊢
  --> r : ℕ;  h3 : ↑r ≤ ↑4294967296 * uniform d 0;  h4 : ↑4294967296 * uniform d 0 < ↑r + 1  ⊢ (long)
  push_cast at h3 h4
  --> h3 : ↑r ≤ 4294967296 * uniform d 0;  h4 : 4294967296 * uniform d 0 < ↑r + 1  ⊢ (long)
  have le : r ≤ 4294967296 := by rify; /-> ⊢ ↑r ≤ 4294967296 -/ linarith [(uniform_mem d 0).2]
  refine ⟨?_, fun h => ⟨?_, .inr (by linarith)⟩⟩
  · rintro ⟨-, ⟨pos, h⟩ | h⟩
    swap; /-> h : 4294967296 * uniform d 0 < skBell m  ⊢ uniform d 0 < rexp (-(unpack n ^ 2 / 2)) -/ linarith
    --> pos : 0 < r % 4294967296
    --> h : r % 4294967296 < if ↑(skFloor (skBell ((m / 68719476736 + 1) * 68719476736) + 0.5) 0 33 - 1) < skBell ((m / 68719476736 + 1) * 68719476736) then skFloor (skBell ((m / 68719476736 + 1) * 68719476736) + 0.5) 0 33 - 1 else 0
    --> ⊢ uniform d 0 < rexp (-(unpack n ^ 2 / 2))
    split at h
    --> h✝ : ↑(skFloor (skBell ((m / 68719476736 + 1) * 68719476736) + 0.5) 0 33 - 1) < skBell ((m / 68719476736 + 1) * 68719476736)
    --> h : r % 4294967296 < skFloor (skBell ((m / 68719476736 + 1) * 68719476736) + 0.5) 0 33 - 1
    exacts [by rw [Nat.mod_eq_of_lt (by omega), ← Nat.add_one_le_iff, ← Nat.cast_le (α := ℝ), Nat.cast_succ] at h; linarith, nomatch h]
  --> h : uniform d 0 < rexp (-(unpack n ^ 2 / 2))
  --> ⊢ r % 4294967296 < if skBell (m / 68719476736 * 68719476736) < ↑(skFloor (skBell (m / 68719476736 * 68719476736) + 0.5) 0 33 + 1) then skFloor (skBell (m / 68719476736 * 68719476736) + 0.5) 0 33 + 1 else 4294967296
  · split
    --> h✝ : skBell (m / 68719476736 * 68719476736) < ↑(skFloor (skBell (m / 68719476736 * 68719476736) + 0.5) 0 33 + 1)
    --> ⊢ r % 4294967296 < skFloor (skBell (m / 68719476736 * 68719476736) + 0.5) 0 33 + 1
    exacts [(Nat.mod_le ..).trans_lt ((Nat.cast_lt (α := ℝ)).1 (by linarith)), by omega]

lemma try_succ (d : Draw) (k : ℕ) : skTry d (k + 1) =
    if uniform (part d 1) 0 < exp (-(unpack (skPick (part d 0)) ^ 2 / 2)) then skPick (part d 0) else skTry (part d 2) k := by
  rw [skTry, if_neg k.succ_ne_zero, Nat.add_sub_cancel]
  --> ⊢ (if skKeep (part d 1) (skDist (skPick (part d 0))) = 1 then skPick (part d 0) else skTry (part d 2) k) = …
  exact if_congr (keep_iff ..) rfl rfl

lemma measurable_try (k : ℕ) : Measurable (skTry · k) := by
  induction k with
  --> ⊢ Measurable fun x => skTry x 0
  | zero => unfold skTry; simp only [if_true]; /-> ⊢ Measurable fun x => skPick (part x 0) -/ fun_prop
  | succ k ih =>
    --> ih : Measurable fun x => skTry x k  ⊢ Measurable fun x => skTry x (k + 1)
    simp only [try_succ]
    --> ⊢ Measurable fun x => if uniform (part x 1) 0 < rexp (-(unpack (skPick (part x 0)) ^ 2 / 2)) then skPick (part x 0) else skTry (part x 2) k
    exact .ite (measurableSet_lt (by fun_prop) (by fun_prop)) (by fun_prop) (ih.comp (measurable_part 2))

@[fun_prop] lemma measurable_round : Measurable skRound := measurable_try _

lemma lintegral_coin (h : 0 ≤ x) (A B : ℝ≥0∞) :
    ∫⁻ d, (if uniform d 0 < x then A else B) ∂law ≤ ofReal x * A + (1 - ofReal x) * B := by
  refine (lintegral_uniform (f := (Set.Iio x).piecewise _ _) (.piecewise measurableSet_Iio measurable_const measurable_const)).trans_le ?_
  --> ⊢ ∫⁻ (u : ℝ) in Set.Ioo 0 1, (Set.Iio x).piecewise (fun x => A) (fun x => B) u ≤ ofReal x * A + (1 - ofReal x) * B
  rw [lintegral_piecewise measurableSet_Iio, ← ENNReal.ofReal_one, ← ENNReal.ofReal_sub _ h, ← volume_Ico]
  --> ⊢ ∫⁻ (a : ℝ) in Set.Iio x, A ∂volume.restrict (Set.Ioo 0 1) + ∫⁻ (a : ℝ) in (Set.Iio x)ᶜ, B ∂volume.restrict (Set.Ioo 0 1) ≤ ofReal x * A + volume (Set.Ico x 1) * B
  simp only [setLIntegral_const, Measure.restrict_apply' measurableSet_Ioo, mul_comm A, mul_comm B]
  --> ⊢ volume (Set.Iio x ∩ Set.Ioo 0 1) * A + volume ((Set.Iio x)ᶜ ∩ Set.Ioo 0 1) * B ≤ …
  gcongr
  --> ⊢ volume (Set.Iio x ∩ Set.Ioo 0 1) ≤ ofReal x
  · exact (measure_mono (t := Set.Ioo 0 x) fun u h => ⟨h.2.1, h.1⟩).trans (by simp)
  --> ⊢ (Set.Iio x)ᶜ ∩ Set.Ioo 0 1 ⊆ Set.Ico x 1
  · exact fun u h => ⟨not_lt.1 h.1, h.2.2⟩

lemma lintegral_try (f : ℕ → ℝ≥0∞) (hf : ∀ n, f n ≤ 1) {B : ℝ≥0∞}
    (hB : ∫⁻ d, bell (unpack (skPick d)) * f (skPick d) ∂law ≤ chance * B) (k : ℕ) :
    ∫⁻ d, f (skTry d k) ∂law ≤ B + (1 - chance) ^ k := by
  have hm : Measurable f := measurable_from_nat
  induction k with
  --> ⊢ ∫⁻ (d : Draw), f (skTry d 0) ∂law ≤ B + (1 - chance) ^ 0
  | zero => exact le_add_left ((lintegral_mono fun _ => hf _).trans (by simp))
  | succ k ih =>
    --> ih : ∫⁻ (d : Draw), f (skTry d k) ∂law ≤ B + (1 - chance) ^ k
    --> ⊢ ∫⁻ (d : Draw), f (skTry d (k + 1)) ∂law ≤ B + (1 - chance) ^ (k + 1)
    let F (d e A) := if uniform e 0 < exp (-(unpack (skPick d) ^ 2 / 2)) then f (skPick d) else A
    let A := B + (1 - chance) ^ k
    calc _ ≤ ∫⁻ d, ∫⁻ e, F (part d 0) (part d 1) (f (skTry e k)) ∂law ∂law :=
          fresh 2 _ (hm.comp (measurable_try _)) fun d d' h => by rw [Function.comp_apply, try_succ, apply_ite f, h 0, h 1] <;> decide
      _ ≤ ∫⁻ d, F (part d 0) (part d 1) A ∂law := lintegral_mono fun d => by unfold F; split; /-> d : Draw;  h✝ : uniform (part d 1) 0 < rexp (-(unpack (skPick (part d 0)) ^ 2 / 2))  ⊢ ∫⁻ (e : Draw), f (skPick (part d 0)) ∂law ≤ f (skPick (part d 0)) -/ exacts [by simp, ih]
      _ ≤ ∫⁻ d, ∫⁻ e, F (part d 0) e A ∂law ∂law := fresh 1 _
          (.ite (measurableSet_lt (by fun_prop) (by fun_prop)) (by fun_prop) measurable_const)
          fun d d' h => by rw [h 0 zero_ne_one]
      _ ≤ ∫⁻ d, bell (unpack (skPick d)) * f (skPick d) + (1 - bell (unpack (skPick d))) * A ∂law :=
          le_trans (by exact lintegral_mono fun d => lintegral_coin (exp_pos _).le _ _) ((law_part 0).lintegral_comp (by fun_prop)).le
      _ ≤ _ := by
          grw [lintegral_add_left (by fun_prop), hB, lintegral_mul_const _ (by fun_prop), lintegral_sub (by fun_prop)
            (ne_top_of_le_ne_top ENNReal.one_ne_top chance_le) (.of_forall fun _ => bell_le_one _)]
          --> ⊢ chance * B + (∫⁻ (a : Draw), 1 ∂law - ∫⁻ (a : Draw), bell (unpack (skPick a)) ∂law) * A ≤ B + (1 - chance) ^ (k + 1)
          rw [lintegral_one, measure_univ, ← chance, mul_add, ← add_assoc, ← add_mul, add_tsub_cancel_of_le chance_le,
            one_mul, pow_succ']

theorem laplace_one (h : Grid g δ) {v : ℝ} (hs : 0 < s) (e : s ^ 2 = 1 + v ^ 2) (c : ℝ) : ∫⁻ d, bell (g (skRound d) * v + c) ∂law
    ≤ ofReal (exp (17 * δ) * ((1 + 1 / 2 ^ 35) * (s⁻¹ + δ))) * bell (c / s) + ofReal (1 / 2 ^ 100) := by
  have : 0 < δ := by linarith [h.ge]
  have := one_le_area
  --> this : 1 ≤ area
  refine (lintegral_try (fun n => bell (g n * v + c)) (fun _ => bell_le_one _) ?_ 1600).trans (add_le_add le_rfl ?_)
  --> ⊢ ∫⁻ (d : Draw), bell (unpack (skPick d)) * bell (g (skPick d) * v + c) ∂law ≤ chance * (… * bell (c / s))
  · have k (x) : bell x * bell (x * v + c) = bell (s * (x - -v * c / s ^ 2)) * bell (c / s) := by
      simp only [bell, ← ENNReal.ofReal_mul (exp_pos _).le, ← exp_add, mul_pow, div_pow, e]
      --> ⊢ ofReal (rexp (-(x ^ 2 / 2) + -((x * v + c) ^ 2 / 2))) = ofReal (rexp (-((1 + v ^ 2) * (x - -v * c / (1 + v ^ 2)) ^ 2 / 2) + -(c ^ 2 / (1 + v ^ 2) / 2)))
      congr 2
      --> ⊢ -(x ^ 2 / 2) + -((x * v + c) ^ 2 / 2) = … + -(c ^ 2 / (1 + v ^ 2) / 2)
      field_simp
      --> ⊢ (-x ^ 2 + -(x * v + c) ^ 2) * (1 + v ^ 2) = -(x * (1 + v ^ 2) - -(v * c)) ^ 2 + -c ^ 2
      ring
    have l (n) : bell (unpack n) * bell (g n * v + c) ≤ ofReal (exp (17 * δ)) * (bell (s * (g n - -v * c / s ^ 2)) * bell (c / s)) := by
      rw [← k, ← mul_assoc, bell, bell.eq_1 (g n), ← ENNReal.ofReal_mul (exp_pos _).le, ← exp_add]
      --> ⊢ ofReal (rexp (-(unpack n ^ 2 / 2))) * bell (g n * v + c) ≤ ofReal (rexp (17 * δ + -(g n ^ 2 / 2))) * bell (g n * v + c)
      gcongr
      --> ⊢ -(unpack n ^ 2 / 2) ≤ 17 * δ + -(g n ^ 2 / 2)
      have : -16 ≤ unpack n := by simp [unpack]; /-> ⊢ 0 ≤ ↑n / 2 ^ 44 -/ positivity
      obtain ⟨a, b⟩ := h.near n
      --> a : g n ≤ unpack n;  b : unpack n + 1 / 2 ^ 44 ≤ g n + δ
      nlinarith [h.le_one]
    grw [lintegral_mono fun _ => l _, lintegral_const_mul' _ _ ENNReal.ofReal_ne_top, lintegral_mul_const' (bell _) _ ENNReal.ofReal_ne_top,
      pick_le h hs, ← le_chance, ← mul_assoc, ← mul_assoc, ← ENNReal.ofReal_mul' (by positivity), ← ENNReal.ofReal_mul' (by positivity), mul_left_comm]
    --> ⊢ ofReal (rexp (17 * δ) * (area / (16 * s) + δ / 16)) * bell (c / s) ≤ ofReal (rexp (17 * δ) * (area / 16 * (1 - 1 / 2 ^ 36) * ((1 + 1 / 2 ^ 35) * (s⁻¹ + δ)))) * bell (c / s)
    gcongr ofReal (_ * ?_) * _
    --> ⊢ area / (16 * s) + δ / 16 ≤ area / 16 * (1 - 1 / 2 ^ 36) * ((1 + 1 / 2 ^ 35) * (s⁻¹ + δ))
    linear_combination (norm := skip) δ / 16 * this
    --> ⊢ area / (16 * s) + δ / 16 + δ / 16 * area - (… + δ / 16 * 1) ≤ 0
    have : 0 < area / s + area * δ := by positivity
    ring_nf at this ⊢
    --> this : 0 < area * s⁻¹ + area * δ
    --> ⊢ area * s⁻¹ * (-34359738367 / 37778931862957161709568) + area * δ * (-34359738367 / 37778931862957161709568) ≤ 0
    linarith
  --> ⊢ (1 - chance) ^ 1600 ≤ ofReal (1 / 2 ^ 100)
  · grw [← le_chance, ← this, ← ENNReal.ofReal_one, ← ENNReal.ofReal_sub, ← ENNReal.ofReal_pow, pow_mul _ 16 100, ← one_div_pow _ 100]
    --> ⊢ ofReal (((1 - 1 / 16 * (1 - 1 / 2 ^ 36)) ^ 16) ^ 100) ≤ ofReal ((1 / 2) ^ 100)
    gcongr 2
    --> ⊢ (1 - 1 / 16 * (1 - 1 / 2 ^ 36)) ^ 16 ≤ 1 / 2
    all_goals norm_num

end Sketch

end

section -- Stat.Mean



namespace Stat
open Real MeasureTheory Chance Numerics1 Finset
open ENNReal (ofReal)

variable {f g : Draw → ℝ} {a b c q x y C : ℝ} {α : Type*}

lemma Mean.le (h : Mean f b) : ∫⁻ d, ofReal (f d) ∂law ≤ ofReal b := have ⟨_, _, _, h1, h2⟩ := h; (lintegral_mono h1).trans h2

lemma Mean.intro (hb : 0 ≤ b) (hf : Measurable f) (h : ∫⁻ d, ofReal (f d) ∂law ≤ ofReal b) : Mean f b :=
  ⟨hb, _, hf.ennreal_ofReal, fun _ => le_rfl, h⟩

lemma Mean.const (hb : 0 ≤ b) : Mean (fun _ => b) b := .intro hb measurable_const (by simp)

lemma Mean.mono (h : Mean f a) (hg : ∀ d, g d ≤ f d) (hb : a ≤ b) : Mean g b :=
  have ⟨h0, F, m, h1, h2⟩ := h
  ⟨h0.trans hb, F, m, fun d => by grw [hg, h1], by grw [h2, hb]⟩

lemma Mean.add : Mean f a → Mean g b → Mean (fun d => f d + g d) (a + b)
  | ⟨h0, F, m, h1, h2⟩, ⟨k0, H, n, k1, k2⟩ => ⟨add_nonneg h0 k0, fun d => F d + H d, m.add n,
    fun d => by grw [ENNReal.ofReal_add_le, h1, k1], by grw [lintegral_add_left m, h2, k2, ENNReal.ofReal_add h0 k0]⟩

lemma Mean.sum {f : ℕ → Draw → ℝ} (h : ∀ i, Mean (f i) b) (n : ℕ) : Mean (∑ i ∈ range n, f i ·) (n * b) := by
  induction n with
  --> ⊢ Mean (fun x => ∑ i ∈ range 0, f i x) (↑0 * b)
  | zero => simpa using Mean.const le_rfl
  --> ih : Mean (fun x => ∑ i ∈ range n, f i x) (↑n * b)
  --> ⊢ Mean (fun x => ∑ i ∈ range (n + 1), f i x) (↑(n + 1) * b)
  | succ n ih => simpa only [sum_range_succ, Nat.cast_succ, add_one_mul] using ih.add (h n)

lemma Mean.smul (hc : 0 ≤ c) : Mean f a → Mean (fun d => c * f d) (c * a)
  | ⟨h0, F, m, h1, h2⟩ => ⟨mul_nonneg hc h0, fun d => ofReal c * F d, m.const_mul _,
    fun d => by grw [ENNReal.ofReal_mul hc, h1], by grw [lintegral_const_mul _ m, h2, ENNReal.ofReal_mul hc]⟩

lemma Mean.part (i : ℕ) : Mean f a → Mean (fun d => f (part d i)) a
  | ⟨h0, _, m, h1, h2⟩ => ⟨h0, _, m.comp (measurable_part i), fun _ => h1 _, ((law_part i).lintegral_comp m).trans_le h2⟩

lemma law_mix (P : List ℕ × ℕ → Prop) [DecidablePred P] :
    MeasurePreserving (fun (p : Draw × Draw) k => if P k then p.2 k else p.1 k) (law.prod law) law := by
  have hm : Measurable fun (p : Draw × Draw) k => if P k then p.2 k else p.1 k := measurable_pi_lambda _ fun k => by split <;> fun_prop
  refine ⟨hm, Measure.eq_infinitePi _ fun s t ht => ?_⟩
  --> s : Finset (List ℕ × ℕ);  t : List ℕ × ℕ → Set ↑unitInterval
  --> ht : ∀ (i : List ℕ × ℕ), MeasurableSet (t i)
  --> ⊢ (Measure.map (fun p k => if P k then p.2 k else p.1 k) (law.prod law)) ((↑s).pi t) = ∏ i ∈ s, volume (t i)
  rw [Measure.map_apply hm (.pi s.countable_toSet fun k _ => ht k), ← s.prod_filter_not_mul_prod_filter P,
    ← Measure.infinitePi_pi _ fun k _ => ht k, ← Measure.infinitePi_pi _ fun k _ => ht k, ← Measure.prod_prod]
  refine congrArg _ (Set.ext fun p => ?_)
  --> p : Draw × Draw  ⊢ p ∈ … ⁻¹' (↑s).pi t ↔ p ∈ (↑({x ∈ s | ¬P x})).pi t ×ˢ (↑({x ∈ s | P x})).pi t
  simp only [Set.mem_preimage, Set.mem_pi, Set.mem_prod, mem_coe, mem_filter, ← forall_and]
  --> ⊢ (∀ i ∈ s, (if P i then p.2 i else p.1 i) ∈ t i) ↔ ∀ (x : List ℕ × ℕ), (x ∈ s ∧ ¬P x → p.1 x ∈ t x) ∧ (x ∈ s ∧ P x → p.2 x ∈ t x)
  exact forall_congr' fun k => by split <;> simp [*]

/-- Integrate over the parts in `p` first. -/
theorem Mean.mix (p : ℕ → Prop) {H : Draw → Draw → ℝ} (hg : Mean g b) (hH : ∀ d, Mean (H d) (g d)) (hf : Measurable f)
    (h : ∀ d e x, (∀ j, p j → Chance.part x j = Chance.part e j) → (∀ j, ¬ p j → Chance.part x j = Chance.part d j) → f x ≤ H d e) :
    Mean f b := by
  classical
  have m := law_mix fun k => p (k.1.headD 0)
  --> m : MeasurePreserving (fun p_1 k => if p (k.1.headD 0) then p_1.2 k else p_1.1 k) (law.prod law) law
  refine .intro hg.1 hf ?_
  --> ⊢ ∫⁻ (d : Draw), ofReal (f d) ∂law ≤ ofReal b
  rw [← m.lintegral_comp hf.ennreal_ofReal, lintegral_prod _ (by exact (hf.ennreal_ofReal.comp m.1).aemeasurable)]
  --> ⊢ ∫⁻ (x : Draw), ∫⁻ (y : Draw), ofReal (f fun k => if p (k.1.headD 0) then (x, y).2 k else (x, y).1 k) ∂law ∂law ≤ ofReal b
  exact (lintegral_mono fun d => (lintegral_mono fun e => ENNReal.ofReal_le_ofReal
    (by exact h d e _ (fun j hj => funext fun _ => if_pos hj) fun j hj => funext fun _ => if_neg hj)).trans (hH d).le).trans hg.le

lemma Mean.prod {f : ℕ → Draw → ℝ} (R : ℕ) (h : ∀ c < R, Measurable (f c) ∧ Mean (fun d => exp (f c d)) b) :
    Mean (fun d => exp (∑ c ∈ range R, f c (Chance.part d c))) (b ^ R) := by
  induction R with
  --> h : ∀ c < 0, Measurable (f c) ∧ Mean (fun d => rexp (f c d)) b
  --> ⊢ Mean (fun d => rexp (∑ c ∈ range 0, f c (Chance.part d c))) (b ^ 0)
  | zero => simpa using Mean.const zero_le_one
  | succ R ih =>
    --> ih : (∀ c < R, Measurable (f c) ∧ Mean (fun d => rexp (f c d)) b) → Mean (fun d => rexp (∑ c ∈ range R, f c (Chance.part d c))) (b ^ R)
    --> h : ∀ c < R + 1, Measurable (f c) ∧ Mean (fun d => rexp (f c d)) b
    --> ⊢ Mean (fun d => rexp (∑ c ∈ range (R + 1), f c (Chance.part d c))) (b ^ (R + 1))
    have k := (h R R.lt_succ_self).2
    --> k : Mean (fun d => rexp (f R d)) b
    rw [pow_succ']
    --> ⊢ Mean (fun d => rexp (∑ c ∈ range (R + 1), f c (Chance.part d c))) (b * b ^ R)
    refine ((ih fun c hc => h c (by omega)).smul k.1).mix (· = R) (fun d => mul_comm b _ ▸ (k.part R).smul (exp_pos _).le)
      (Finset.measurable_fun_sum _ fun c hc => (h c (mem_range.1 hc)).1.comp (measurable_part c)).exp fun d e x h1 h2 => ?_
    --> d e x : Draw;  h1 : ∀ (j : ℕ), j = R → Chance.part x j = Chance.part e j
    --> h2 : ∀ (j : ℕ), ¬j = R → Chance.part x j = Chance.part d j
    --> ⊢ rexp (∑ c ∈ range (R + 1), f c (Chance.part x c)) ≤ rexp (∑ c ∈ range R, f c (Chance.part d c)) * rexp (f R (Chance.part e R))
    rw [sum_range_succ, exp_add, h1 R rfl, sum_congr rfl fun c hc => congrArg _ (h2 c (mem_range.1 hc).ne)]

lemma pw_pos (q x : ℝ) : 0 < stPow q x := exp_pos _

lemma pw_anti (hq : 0 ≤ q) (hx : 0 < x) (h : x ≤ y) : stPow (-q) y ≤ stPow (-q) x :=
  exp_le_exp.2 (mul_le_mul_of_nonpos_left (log_le_log hx h) (neg_nonpos.2 hq))

lemma pw_mul (hx : 0 < x) (hy : 0 < y) : stPow q (x * y) = stPow q x * stPow q y := by
  simp only [stPow, log_mul hx.ne' hy.ne', mul_add, exp_add]

lemma gamma_pos (q : ℝ) : 0 < stGamma q := sum_pos (fun _ _ => by unfold stBump; positivity) (by simp)

lemma geo_pos (h : 0 < x) : 0 < stGeo x := div_pos (exp_pos _) (sub_pos.2 (exp_lt_one_iff.2 (by linarith)))

lemma tsum_geo (h : 0 < x) : ∑' n : ℕ, ofReal (exp (-(32 * x) + n * -(x / 32))) = ofReal (stGeo x) := by
  have := (hasSum_geometric_of_lt_one (exp_pos (-(x / 32))).le (exp_lt_one_iff.2 (by linarith))).mul_left (exp (-(32 * x)))
  --> this : HasSum (fun i => rexp (-(32 * x)) * rexp (-(x / 32)) ^ i) (rexp (-(32 * x)) * (1 - rexp (-(x / 32)))⁻¹)
  simp only [exp_add, exp_nat_mul]
  --> ⊢ ∑' (n : ℕ), ofReal (rexp (-(32 * x)) * rexp (-(x / 32)) ^ n) = ofReal (stGeo x)
  rw [← ENNReal.ofReal_tsum_of_nonneg (fun _ => by positivity) this.summable, this.tsum_eq]
  --> ⊢ ofReal (rexp (-(32 * x)) * (1 - rexp (-(x / 32)))⁻¹) = ofReal (stGeo x)
  rfl

lemma exp_tangent (x y : ℝ) : exp x * (y - x + 1) ≤ exp y := by grw [add_one_le_exp, ← exp_add, add_sub_cancel]

lemma gamma_le (q s : ℝ) : ofReal (stGamma q) ≤ ∑' j : ℤ, ofReal (stBump q ((j + 1) / 32 - 32 + s)) := by
  rw [stGamma, ENNReal.ofReal_sum_of_nonneg fun _ _ => by unfold stBump; /-> x✝¹ : ℕ;  x✝ : x✝¹ ∈ range 1280  ⊢ 0 ≤ min (rexp (q * stT x✝¹) * rexp (-rexp (stT x✝¹))) (rexp (q * stT (x✝¹ + 1)) * rexp (-rexp (stT (x✝¹ + 1)))) -/ positivity]
  --> ⊢ ∑ i ∈ range 1280, ofReal (min (stBump q (stT i)) (stBump q (stT (i + 1)))) ≤ …
  refine le_trans (sum_le_sum fun j _ => ENNReal.ofReal_le_ofReal ?_) ((ENNReal.sum_le_tsum _).trans
    (ENNReal.tsum_comp_le_tsum_of_injective (f := fun j : ℕ => j - ⌊32 * s⌋) (fun _ _ h => by simpa using h) _))
  --> j : ℕ;  x✝ : j ∈ range 1280
  --> ⊢ min (stBump q (stT j)) (stBump q (stT (j + 1))) ≤ stBump q ((↑(↑j - ⌊32 * s⌋) + 1) / 32 - 32 + s)
  have h1 := Int.floor_le (32 * s)
  --> h1 : ↑⌊32 * s⌋ ≤ 32 * s
  have h2 := Int.lt_floor_add_one (32 * s)
  --> h2 : 32 * s < ↑⌊32 * s⌋ + 1
  generalize ht : (_ - 32 + s : ℝ) = t
  --> t : ℝ;  ht : (↑(↑j - ⌊32 * s⌋) + 1) / 32 - 32 + s = t
  --> ⊢ min (stBump q (stT j)) (stBump q (stT (j + 1))) ≤ stBump q t
  have k {u} (h : (q - exp t) * (u - t) ≤ 0) : stBump q u ≤ stBump q t := by
    simp only [stBump, ← exp_add, exp_le_exp]
    --> ⊢ q * u + -rexp u ≤ q * t + -rexp t
    linarith [exp_tangent t u]
  push_cast at ht
  --> ht : (↑j - ↑⌊32 * s⌋ + 1) / 32 - 32 + s = t
  rcases le_total 0 (q - exp t) with h | h
  --> h : 0 ≤ q - rexp t
  · exact min_le_of_left_le (k (mul_nonpos_of_nonneg_of_nonpos h (by unfold stT; /-> ⊢ (↑j + 1) / 32 - 32 - t ≤ 0 -/ linarith)))
  --> h : q - rexp t ≤ 0
  · exact min_le_of_right_le (k (mul_nonpos_of_nonpos_of_nonneg h (by unfold stT; push_cast; /-> ⊢ 0 ≤ (↑j + 1 + 1) / 32 - 32 - t -/ linarith)))

def Lap (Y : Draw → ℝ) (τ b : ℝ) : Prop := Mean (fun d => exp (-(τ * Y d))) b

/-- Bounds on the Laplace transform of `Y`. -/
structure Laps (Y : Draw → ℝ) (φ : ℕ → ℝ) (a C : ℝ) : Prop where
  meas : Measurable Y
  pos : ∀ d, 0 < Y d
  grid : ∀ j, Lap Y (exp (stT j)) (φ j)
  tail : ∀ t, 32 ≤ t → Lap Y (exp t) (C * exp (-(a * t)))

theorem Laps.moment {φ : ℕ → ℝ} (h : Laps f φ a C) (hq : 0 < q) (ha : q < a) :
    Mean (fun d => stPow (-q) (f d)) ((∑ j ∈ range 2047, exp (q * stT j) * φ j + stTails q a C) / stGamma q) := by
  have hm := h.meas
  --> hm : Measurable f
  have hC : 0 ≤ C := nonneg_of_mul_nonneg_left (h.tail 32 le_rfl).1 (exp_pos _)
  have g0 := gamma_pos q
  --> g0 : 0 < stGamma q
  have g1 := geo_pos hq
  --> g1 : 0 < stGeo q
  have g2 := geo_pos (sub_pos.2 ha)
  --> g2 : 0 < stGeo (a - q)
  have p (j) (_ : j ∈ range 2047) := mul_nonneg (exp_pos (q * stT j)).le (h.grid j).1
  --> p : ∀ j ∈ range 2047, 0 ≤ rexp (q * stT j) * φ j
  have p' := sum_nonneg p
  --> p' : 0 ≤ ∑ i ∈ range 2047, rexp (q * stT i) * φ i
  let F (t : ℝ) := ∫⁻ d, ofReal (exp (q * t) * exp (-(exp t * f d))) ∂law
  have hF {t b} (h : Lap f (exp t) b) : F t ≤ ofReal (exp (q * t) * b) := (h.smul (exp_pos _).le).le
  rw [stTails, ← add_assoc]
  --> ⊢ Mean (fun d => stPow (-q) (f d)) ((… + C * stGeo (a - q) + stGeo q) / stGamma q)
  refine (Mean.smul (inv_pos.2 g0).le (.intro (f := fun d => stPow (-q) (f d) * stGamma q) (by positivity)
    (by unfold stPow; fun_prop) ?_)).mono (fun _ => le_of_eq (by field_simp)) (inv_mul_eq_div _ _).le
  --> ⊢ ∫⁻ (d : Draw), ofReal (stPow (-q) (f d) * stGamma q) ∂law ≤ ofReal …
  trans ∑' j : ℤ, F ((j + 1) / 32 - 32)
  --> ⊢ ∫⁻ (d : Draw), ofReal (stPow (-q) (f d) * stGamma q) ∂law ≤ ∑' (j : ℤ), F ((↑j + 1) / 32 - 32)
  · rw [← lintegral_tsum fun _ => Measurable.aemeasurable (by fun_prop)]
    --> ⊢ … ≤ ∫⁻ (a : Draw), ∑' (i : ℤ), ofReal (rexp (q * ((↑i + 1) / 32 - 32)) * rexp (-(rexp ((↑i + 1) / 32 - 32) * f a))) ∂law
    refine lintegral_mono fun d => ?_
    --> d : Draw
    --> ⊢ … ≤ ∑' (i : ℤ), ofReal (rexp (q * ((↑i + 1) / 32 - 32)) * rexp (-(rexp ((↑i + 1) / 32 - 32) * f d)))
    grw [ENNReal.ofReal_mul' g0.le, gamma_le q (log (f d)), ← ENNReal.tsum_mul_left]
    --> ⊢ ∑' (i : ℤ), ofReal (stPow (-q) (f d)) * ofReal (stBump q ((↑i + 1) / 32 - 32 + log (f d))) ≤ …
    refine le_of_eq (tsum_congr fun j => ?_)
    --> j : ℤ
    --> ⊢ ofReal (stPow (-q) (f d)) * ofReal (stBump q ((↑j + 1) / 32 - 32 + log (f d))) = ofReal (rexp (q * ((↑j + 1) / 32 - 32)) * rexp (-(rexp ((↑j + 1) / 32 - 32) * f d)))
    rw [← ENNReal.ofReal_mul (pw_pos ..).le, stBump, exp_add _ (log _), exp_log (h.pos d), stPow, ← mul_assoc, ← exp_add]
    --> ⊢ ofReal (rexp (-q * log (f d) + q * ((↑j + 1) / 32 - 32 + log (f d))) * …) = ofReal (rexp (q * ((↑j + 1) / 32 - 32)) * rexp (-(rexp ((↑j + 1) / 32 - 32) * f d)))
    congr 3
    --> ⊢ -q * log (f d) + q * ((↑j + 1) / 32 - 32 + log (f d)) = q * ((↑j + 1) / 32 - 32)
    ring
  --> ⊢ ∑' (j : ℤ), F ((↑j + 1) / 32 - 32) ≤ …
  rw [tsum_of_nat_of_neg_add_one ENNReal.summable ENNReal.summable, ← ENNReal.summable.sum_add_tsum_nat_add' (k := 2047),
    ENNReal.ofReal_add (by positivity) g1.le, ENNReal.ofReal_add p' (by positivity), ENNReal.ofReal_sum_of_nonneg p,
    ENNReal.ofReal_mul hC, ← tsum_geo hq, ← tsum_geo (sub_pos.2 ha), ← ENNReal.tsum_mul_left]
  --> ⊢ ∑ i ∈ range 2047, F ((↑↑i + 1) / 32 - 32) + ∑' (i : ℕ), F ((↑↑(i + 2047) + 1) / 32 - 32) + ∑' (n : ℕ), F ((↑(-(↑n + 1)) + 1) / 32 - 32) ≤ ∑ i ∈ range 2047, ofReal (rexp (q * stT i) * φ i) + ∑' (i : ℕ), ofReal C * ofReal (rexp (-(32 * (a - q)) + ↑i * -((a - q) / 32))) + ∑' (n : ℕ), ofReal (rexp (-(32 * q) + ↑n * -(q / 32)))
  gcongr with j _ j j
  --> j : ℕ;  a✝ : j ∈ range 2047  ⊢ F ((↑↑j + 1) / 32 - 32) ≤ ofReal (rexp (q * stT j) * φ j)
  · exact hF (h.grid j)
  --> j : ℕ
  --> ⊢ F ((↑↑(j + 2047) + 1) / 32 - 32) ≤ ofReal C * ofReal (rexp (-(32 * (a - q)) + ↑j * -((a - q) / 32)))
  · grw [hF (h.tail _ (by push_cast; linarith [j.cast_nonneg (α := ℝ)])), mul_left_comm, ← exp_add, ENNReal.ofReal_mul hC]
    --> ⊢ ofReal C * ofReal (rexp (q * ((↑↑(j + 2047) + 1) / 32 - 32) + -(a * ((↑↑(j + 2047) + 1) / 32 - 32)))) ≤ …
    gcongr 3
    --> ⊢ q * ((↑↑(j + 2047) + 1) / 32 - 32) + … ≤ -(32 * (a - q)) + ↑j * -((a - q) / 32)
    push_cast
    --> ⊢ q * ((↑j + 2047 + 1) / 32 - 32) + -(a * ((↑j + 2047 + 1) / 32 - 32)) ≤ -(32 * (a - q)) + ↑j * -((a - q) / 32)
    linarith
  --> j : ℕ  ⊢ F ((↑(-(↑j + 1)) + 1) / 32 - 32) ≤ ofReal (rexp (-(32 * q) + ↑j * -(q / 32)))
  · grw [hF ((Mean.const zero_le_one).mono (fun d => exp_le_one_iff.2 (neg_nonpos.2 (mul_pos (exp_pos _) (h.pos d)).le)) le_rfl), mul_one]
    --> ⊢ ofReal (rexp (q * ((↑(-(↑j + 1)) + 1) / 32 - 32))) ≤ ofReal (rexp (-(32 * q) + ↑j * -(q / 32)))
    gcongr 2
    --> ⊢ q * ((↑(-(↑j + 1)) + 1) / 32 - 32) ≤ -(32 * q) + ↑j * -(q / 32)
    push_cast
    --> ⊢ q * ((-(↑j + 1) + 1) / 32 - 32) ≤ -(32 * q) + ↑j * -(q / 32)
    linarith

lemma Laps.sum {φ : ℕ → ℝ} (h : Laps f φ a C) {R : ℕ} (hR : R ≠ 0) :
    Laps (fun d => ∑ c ∈ range R, f (part d c)) (φ · ^ R) (R * a) (C ^ R) := by
  have hm := h.meas
  --> hm : Measurable f
  have k {τ b} (h : Lap f τ b) : Lap (fun d => ∑ c ∈ range R, f (part d c)) τ (b ^ R) := by
    simpa only [Lap, mul_sum, sum_neg_distrib] using Mean.prod R fun _ _ => ⟨by fun_prop, h⟩
  refine ⟨by fun_prop, fun _ => sum_pos (fun _ _ => h.pos _) (by simpa), fun j => k (h.grid j), fun t ht => ?_⟩
  --> t : ℝ;  ht : 32 ≤ t
  --> ⊢ Lap (fun d => ∑ c ∈ range R, f (part d c)) (rexp t) (C ^ R * rexp (-(↑R * a * t)))
  rw [mul_assoc, ← mul_neg, exp_nat_mul, ← mul_pow]
  --> ⊢ Lap (fun d => ∑ c ∈ range R, f (part d c)) (rexp t) ((C * rexp (-(a * t))) ^ R)
  exact k (h.tail t ht)

/-- `Y` is like a column of kind `c`. -/
def Col (c : ℕ) (Y : Draw → ℝ) : Prop := Laps (fun d => Y d + 1 / 2 ^ 77) (stPhi · c) (stAlpha c) (stC c)

theorem Col.loss {c R n : ℕ} (h : Col c f) (hq : 0 < stQ n) (hl : 0 < stLoss R n c) (ha : stLoss R n c ≤ a) :
    R ≠ 0 ∧ Mean (fun d => stPow (-stQ n) (a * ∑ m ∈ range R, (f (part d m) + 1 / 2 ^ 77))) 1 := by
  have hR := (ite_ne_right_iff.1 hl.ne').1
  --> hR : stQ n + 1e-3 < ↑R * stAlpha c
  have R0 : R ≠ 0 := by rintro rfl; rw [Nat.cast_zero] at hR; /-> hl : 0 < stLoss 0 n c;  ha : stLoss 0 n c ≤ a;  hR : stQ n + 1e-3 < 0 * stAlpha c  ⊢ False -/ linarith
  have k := (h.sum R0).moment hq (by linarith)
  --> k : Mean (fun d => stPow (-stQ n) (∑ c ∈ range R, (f (part d c) + 1 / 2 ^ 77))) ((∑ j ∈ range 2047, rexp (stQ n * stT j) * stPhi j c ^ R + stTails (stQ n) (↑R * stAlpha c) (stC c ^ R)) / stGamma (stQ n))
  refine ⟨R0, (k.smul (pw_pos ..).le).mono (fun d => (pw_mul (hl.trans_le ha) ((h.sum R0).pos d)).le) ?_⟩
  --> ⊢ stPow (-stQ n) a * ((∑ j ∈ range 2047, rexp (stQ n * stT j) * stPhi j c ^ R + stTails (stQ n) (↑R * stAlpha c) (stC c ^ R)) / stGamma (stQ n)) ≤ 1
  have := k.1
  --> this : 0 ≤ (∑ j ∈ range 2047, rexp (stQ n * stT j) * stPhi j c ^ R + stTails (stQ n) (↑R * stAlpha c) (stC c ^ R)) / stGamma (stQ n)
  have := pw_pos (-stQ n) (stLoss R n c)
  --> this : 0 < stPow (-stQ n) (stLoss R n c)
  grw [pw_anti hq.le hl ha, le_exp_log (_ / _), stLoss, if_pos hR]
  --> ⊢ stPow (-stQ n) (stPow (1 / stQ n) ((∑ nlI ∈ range 2047, stTilt n nlI * stPhi nlI c ^ R + …) / stArea n)) * rexp (log ((∑ j ∈ range 2047, rexp (stQ n * stT j) * stPhi j c ^ R + stTails (stQ n) (↑R * stAlpha c) (stC c ^ R)) / stGamma (stQ n))) ≤ 1
  simp only [stPow, log_exp, stTilt, stArea, ← exp_add, neg_mul, one_div, mul_inv_cancel_left₀ hq.ne', neg_add_cancel, exp_zero, le_rfl]

end Stat

end

section -- Stat.Step


/-! Laplace transforms of sums of squares of Gaussian forms, and one random step. -/

namespace Stat
open Real MeasureTheory Chance Numerics1
open Sketch (bell unpack fresh laplace_one Grid coarse fine_grid coarse_grid)
open ENNReal (ofReal)

variable {ι κ : Type*} {e : ι → ℕ} {a b q u x y τ : ℝ}

noncomputable def probe (d : Draw) (i : ℕ) : ℝ := unpack (skRound (part d i))

@[fun_prop] lemma measurable_probe (i : ℕ) : Measurable (probe · i) := by unfold probe; /-> ⊢ Measurable fun x => unpack (skRound (part x i)) -/ fun_prop

lemma G_eq {R m : ℕ} (hR : R ≤ 256) (hm : m ∈ Finset.range R) (d : Draw) (i c t : ℕ) :
    G d i m c t = probe (part (part d i) m) ((256 * c + t) % 65536) := by
  rw [G, skProbe, Nat.mod_eq_of_lt ((Finset.mem_range.1 hm).trans_le hR)]; /-> ⊢ ↑(skRound (part (part (part d i) m) ((256 * c + t) % 65536))) / 2 ^ 44 - 16 = … -/ rfl

/-- The probes of a check have one digit. -/
noncomputable def G' (d : Draw) (i m c t : ℕ) : ℝ := coarse (skProbe d i m c t)

noncomputable def probe' (d : Draw) (i : ℕ) : ℝ := coarse (skRound (part d i))

lemma G'_eq {R m : ℕ} (hR : R ≤ 256) (hm : m ∈ Finset.range R) (d : Draw) (i c t : ℕ) :
    G' d i m c t = probe' (part (part d i) m) ((256 * c + t) % 65536) := by
  rw [G', skProbe, Nat.mod_eq_of_lt ((Finset.mem_range.1 hm).trans_le hR)]; /-> ⊢ coarse (skRound (part (part (part d i) m) ((256 * c + t) % 65536))) = … -/ rfl

variable {g : ℕ → ℝ} {δ : ℝ}

lemma laplace_sum (h : Grid g δ) (he : e.Injective) (v : ι → ℝ) (S : Finset ι) :
    ∫⁻ d, bell (∑ i ∈ S, g (skRound (part d (e i))) * v i) ∂law
      ≤ ofReal (exp (S.card * (17 * δ + δ + 1 / 2 ^ 34)) * ((√(1 + ∑ i ∈ S, v i ^ 2))⁻¹ + δ)) := by
  have δ0 : 0 ≤ δ := by linarith [h.ge]
  have : Measurable g := measurable_from_nat
  induction S using Finset.cons_induction generalizing v with
  --> ⊢ ∫⁻ (d : Draw), bell (∑ i ∈ ∅, g (skRound (part d (e i))) * v i) ∂law ≤ ofReal (rexp (↑∅.card * (17 * δ + δ + 1 / 2 ^ 34)) * ((√(1 + ∑ i ∈ ∅, v i ^ 2))⁻¹ + δ))
  | empty => simp [bell, δ0]
  | cons a S ha ih =>
    --> a : ι;  ha : a ∉ S
    --> ih : ∀ (v : ι → ℝ), ∫⁻ (d : Draw), bell (∑ i ∈ S, g (skRound (part d (e i))) * v i) ∂law ≤ ofReal (rexp (↑S.card * (17 * δ + δ + 1 / 2 ^ 34)) * ((√(1 + ∑ i ∈ S, v i ^ 2))⁻¹ + δ))
    --> ⊢ ∫⁻ (d : Draw), bell (∑ i ∈ Finset.cons a S ha, g (skRound (part d (e i))) * v i) ∂law ≤ ofReal (rexp (↑(Finset.cons a S ha).card * (17 * δ + δ + 1 / 2 ^ 34)) * ((√(1 + ∑ i ∈ Finset.cons a S ha, v i ^ 2))⁻¹ + δ))
    simp only [Finset.sum_cons, Finset.card_cons, Nat.cast_succ]
    --> ⊢ ∫⁻ (d : Draw), bell (g (skRound (part d (e a))) * v a + ∑ i ∈ S, g (skRound (part d (e i))) * v i) ∂law ≤ ofReal (rexp ((↑S.card + 1) * (17 * δ + δ + 1 / 2 ^ 34)) * ((√(1 + (v a ^ 2 + ∑ i ∈ S, v i ^ 2)))⁻¹ + δ))
    obtain ⟨s, h1, h2⟩ : ∃ s : ℝ, 1 ≤ s ∧ s ^ 2 = 1 + v a ^ 2 :=
      ⟨_, one_le_sqrt.2 (le_add_of_nonneg_right (sq_nonneg _)), sq_sqrt (by positivity)⟩
    refine (fresh (e a) (fun d x => bell (g (skRound x) * v a + ∑ i ∈ S, g (skRound (part d (e i))) * v i))
      (by fun_prop) fun d d' hd => ?_).trans ((lintegral_mono fun d => laplace_one h (by positivity) h2 _).trans ?_)
    --> d d' : Draw;  hd : ∀ (j : ℕ), j ≠ e a → part d' j = part d j
    --> ⊢ bell (g (skRound (part d' (e a))) * v a + ∑ i ∈ S, g (skRound (part d' (e i))) * v i) ≤ bell (g (skRound (part d' (e a))) * v a + …)
    · rw [Finset.sum_congr rfl fun i hi => by rw [hd _ (he.ne (ne_of_mem_of_not_mem hi ha))]]
    --> ⊢ ∫⁻ (a : Draw), ofReal (rexp (17 * δ) * ((1 + 1 / 2 ^ 35) * (s⁻¹ + δ))) * bell ((∑ i ∈ S, g (skRound (part a (e i))) * v i) / s) + ofReal (1 / 2 ^ 100) ∂law ≤ …
    simp only [Finset.sum_div, mul_div_assoc]
    --> ⊢ ∫⁻ (a : Draw), … * bell (∑ x ∈ S, g (skRound (part a (e x))) * (v x / s)) + ofReal (1 / 2 ^ 100) ∂law ≤ …
    grw [lintegral_add_right _ measurable_const, lintegral_const_mul' _ _ ENNReal.ofReal_ne_top, ih]
    --> ⊢ … * ofReal (rexp (↑S.card * (17 * δ + δ + 1 / 2 ^ 34)) * ((√(1 + ∑ i ∈ S, (v i / s) ^ 2))⁻¹ + δ)) + ∫⁻ (a : Draw), ofReal (1 / 2 ^ 100) ∂law ≤ …
    have h3 : 1 ≤ √(1 + ∑ i ∈ S, (v i / s) ^ 2) := one_le_sqrt.2 (le_add_of_nonneg_right (by positivity))
    rw [show 1 + (v a ^ 2 + ∑ i ∈ S, v i ^ 2) = s ^ 2 * (1 + ∑ i ∈ S, (v i / s) ^ 2) by
      simp only [div_pow, ← Finset.sum_div, ← add_assoc, ← h2]; field_simp, sqrt_mul (sq_nonneg s), sqrt_sq (by positivity),
      mul_inv, lintegral_const, measure_univ, mul_one, ← ENNReal.ofReal_mul (by positivity),
      ← ENNReal.ofReal_add (by positivity) (by positivity), add_one_mul, exp_add, exp_add, exp_add]
    --> ⊢ ofReal (rexp (17 * δ) * ((1 + 1 / 2 ^ 35) * (s⁻¹ + δ)) * … + 1 / 2 ^ 100) ≤ ofReal (rexp (↑S.card * (17 * δ + δ + 1 / 2 ^ 34)) * (rexp (17 * δ) * rexp δ * rexp (1 / 2 ^ 34)) * (s⁻¹ * (√(1 + ∑ i ∈ S, (v i / s) ^ 2))⁻¹ + δ))
    have E : 1 ≤ exp (S.card * (17 * δ + δ + 1 / 2 ^ 34)) * exp (17 * δ) := by rw [← exp_add]; /-> ⊢ 1 ≤ rexp (↑S.card * (17 * δ + δ + 1 / 2 ^ 34) + 17 * δ) -/ exact one_le_exp (by positivity)
    generalize √_ = t at h3 ⊢
    --> t : ℝ;  h3 : 1 ≤ t  ⊢ ofReal (… * (… * (t⁻¹ + δ)) + 1 / 2 ^ 100) ≤ ofReal (… * (s⁻¹ * t⁻¹ + δ))
    have h4 : (s⁻¹ + δ) * (t⁻¹ + δ) ≤ (1 + δ) * (s⁻¹ * t⁻¹ + δ) := by
      linarith [mul_nonneg δ0 (mul_nonneg (sub_nonneg.2 (inv_le_one_of_one_le₀ h1)) (sub_nonneg.2 (inv_le_one_of_one_le₀ h3)))]
    have h5 : 1 / 2 ^ 44 ≤ (1 + δ) * (s⁻¹ * t⁻¹ + δ) := by linarith [h.ge, show 0 ≤ (1 + δ) * (s⁻¹ * t⁻¹) + δ * δ by positivity]
    grw [← add_one_le_exp δ, ← add_one_le_exp (1 / _)]
    --> ⊢ … ≤ ofReal (… * (rexp (17 * δ) * (δ + 1) * (1 / 2 ^ 34 + 1)) * (s⁻¹ * t⁻¹ + δ))
    exact ENNReal.ofReal_le_ofReal (by linarith [mul_le_mul_of_nonneg_left h4 (zero_le_one.trans E), mul_le_mul E h5 (by positivity) (by positivity)])

noncomputable def root (x : ℝ) : ℝ := (√(1 + 2 * x))⁻¹

lemma root_eq (h : 0 ≤ x) : root x = stPow (-0.5) (1 + 2 * x) := by
  rw [root, ← exp_log (by positivity : 0 < (√(1 + 2 * x))⁻¹), log_inv, log_sqrt (by positivity)]
  --> ⊢ rexp (-(log (1 + 2 * x) / 2)) = stPow (-0.5) (1 + 2 * x)
  exact congrArg exp (by ring)

lemma exists_root (h : 0 ≤ τ) : ∃ s, 1 ≤ s ∧ √(1 + 2 * τ) = s ∧ exp (-(τ * (1 / 2 ^ 77))) ≤ (0.999999 + s ^ 2 / 2 ^ 78)⁻¹ := by
  refine ⟨_, one_le_sqrt.2 (by linarith), rfl, ?_⟩
  --> ⊢ rexp (-(τ * (1 / 2 ^ 77))) ≤ (0.999999 + √(1 + 2 * τ) ^ 2 / 2 ^ 78)⁻¹
  rw [exp_neg, sq_sqrt (by positivity)]
  --> ⊢ (rexp (τ * (1 / 2 ^ 77)))⁻¹ ≤ (0.999999 + (1 + 2 * τ) / 2 ^ 78)⁻¹
  exact inv_anti₀ (by positivity) (by linarith [add_one_le_exp (τ * (1 / 2 ^ 77))])

variable [Fintype ι] [Fintype κ] {Q : (ι → ℝ) → ℝ}

lemma Form.measurable (h : Form Q) : Measurable Q := by
  induction h <;> fun_prop

variable [DecidableEq ι] [DecidableEq κ] (he : e.Injective) (hι : Fintype.card ι ≤ 65536)

include he in
lemma Form.lap (h : Form Q) (hg : Grid g δ) {n : ℕ} (hn : Fintype.card ι ≤ n) (hx : 0 < u ∧ u⁻¹ ≤ -(n * (17 * δ + δ + 1 / 2 ^ 34)) + 1) (hτ : 0 ≤ τ) :
    Lap (fun d => Q fun i => g (skRound (part d (e i)))) τ (u * (root (τ * tr Q) + δ)) := by
  have δ0 : 0 ≤ δ := by linarith [hg.ge]
  have : Measurable g := measurable_from_nat
  obtain ⟨u0, hx⟩ := hx
  --> u0 : 0 < u;  hx : u⁻¹ ≤ -(↑n * (17 * δ + δ + 1 / 2 ^ 34)) + 1
  grw [add_one_le_exp, exp_neg, inv_le_inv₀ u0 (exp_pos _)] at hx
  --> hx : rexp (↑n * (17 * δ + δ + 1 / 2 ^ 34)) ≤ u
  induction h generalizing τ with
  | sq v =>
    --> v : ι → ℝ
    --> ⊢ Lap (fun d => (fun g => (∑ i, g i * v i) ^ 2) fun i => g (skRound (part d (e i)))) τ (u * (root (τ * tr fun g => (∑ i, g i * v i) ^ 2) + δ))
    have := laplace_sum hg he (v · * √(2 * τ)) .univ
    --> this : ∫⁻ (d : Draw), bell (∑ i, g (skRound (part d (e i))) * (v i * √(2 * τ))) ∂law ≤ ofReal (rexp (↑Finset.univ.card * (17 * δ + δ + 1 / 2 ^ 34)) * ((√(1 + ∑ i, (v i * √(2 * τ)) ^ 2))⁻¹ + δ))
    simp only [← mul_assoc, mul_pow, ← Finset.sum_mul, bell, sq_sqrt (by positivity : 0 ≤ 2 * τ)] at this
    --> this : ∫⁻ (d : Draw), ofReal (rexp (-((∑ i, g (skRound (part d (e i))) * v i) ^ 2 * 2 * τ / 2))) ∂law ≤ ofReal (… * ((√(1 + (∑ i, v i ^ 2) * 2 * τ))⁻¹ + δ))
    refine .intro (by unfold root; positivity) (by fun_prop) (le_of_eq_of_le (by congr! 4; ring) (this.trans (ENNReal.ofReal_le_ofReal ?_)))
    --> ⊢ rexp (↑Finset.univ.card * (17 * δ + δ + 1 / 2 ^ 34)) * ((√(1 + (∑ i, v i ^ 2) * 2 * τ))⁻¹ + δ) ≤ u * …
    grw [tr_sq, root, Finset.card_univ, hn, hx, mul_rotate, mul_assoc]
  | @add Q Q' h h' a b =>
    --> Q' : (ι → ℝ) → ℝ;  h' : Form Q'
    --> a : ∀ {τ : ℝ}, 0 ≤ τ → Lap (fun d => Q fun i => g (skRound (part d (e i)))) τ (u * (root (τ * tr Q) + δ))
    --> b : ∀ {τ : ℝ}, 0 ≤ τ → Lap (fun d => Q' fun i => g (skRound (part d (e i)))) τ (u * (root (τ * tr Q') + δ))
    --> ⊢ Lap (fun d => (fun g => Q g + Q' g) fun i => g (skRound (part d (e i)))) τ (u * (root (τ * tr fun g => Q g + Q' g) + δ))
    rw [show tr (fun g => Q g + Q' g) = tr Q + tr Q' from Finset.sum_add_distrib]
    --> ⊢ Lap … τ (u * (root (τ * (tr Q + tr Q')) + δ))
    obtain p | p := h.tr_nonneg.eq_or_lt'
    --> p : tr Q = 0
    · exact (b hτ).mono (fun _ => by gcongr; exact le_add_of_nonneg_left (h.nonneg _)) (by rw [p, zero_add])
    --> p : 0 < tr Q
    obtain p' | p' := h'.tr_nonneg.eq_or_lt'
    --> p' : tr Q' = 0
    · exact (a hτ).mono (fun _ => by gcongr; exact le_add_of_nonneg_right (h'.nonneg _)) (by rw [p', add_zero])
    --> p' : 0 < tr Q'
    generalize tr Q = x, tr Q' = y at *
    --> x y : ℝ
    --> a : ∀ {τ : ℝ}, 0 ≤ τ → Lap (fun d => Q fun i => g (skRound (part d (e i)))) τ (u * (root (τ * x) + δ))
    --> b : ∀ {τ : ℝ}, 0 ≤ τ → Lap (fun d => Q' fun i => g (skRound (part d (e i)))) τ (u * (root (τ * y) + δ))
    --> p : 0 < x;  p' : 0 < y
    --> ⊢ Lap (fun d => (fun g => Q g + Q' g) fun i => g (skRound (part d (e i)))) τ (u * (root (τ * (x + y)) + δ))
    have one : x / (x + y) + y / (x + y) = 1 := by field_simp
    refine (((@a (τ * (x + y) / x) (by positivity)).smul (c := x / (x + y)) (by positivity)).add
      ((@b (τ * (x + y) / y) (by positivity)).smul (c := y / (x + y)) (by positivity))).mono
      (fun d => le_of_eq_of_le (congrArg exp ?_) (convexOn_exp.2 trivial trivial (by positivity) (by positivity) one)) ?_
    --> d : Draw
    --> ⊢ -(τ * … d) = (x / (x + y)) • -(τ * (x + y) / x * (fun d => Q fun i => g (skRound (part d (e i)))) d) + (y / (x + y)) • -(τ * (x + y) / y * (fun d => Q' fun i => g (skRound (part d (e i)))) d)
    · simp only [smul_eq_mul]; field_simp; /-> ⊢ -(τ * ((Q fun i => g (skRound (part d (e i)))) + …)) = τ * ((-Q fun i => g (skRound (part d (e i)))) + -Q' fun i => g (skRound (part d (e i)))) -/ ring
    --> ⊢ x / (x + y) * (u * (root (τ * (x + y) / x * x) + δ)) + y / (x + y) * (u * (root (τ * (x + y) / y * y) + δ)) ≤ u * (root (τ * (x + y)) + δ)
    · rw [div_mul_cancel₀ _ p.ne', div_mul_cancel₀ _ p'.ne', ← add_mul, one, one_mul]

lemma Lap.shift {Y : Draw → ℝ} (h : Lap Y τ a) (k : exp (-(τ * x)) * a ≤ b) : Lap (Y · + x) τ b :=
  (h.smul (exp_pos _).le).mono (fun _ => by rw [← exp_add, mul_add, neg_add_rev]) k

include he hι in
lemma Form.line (h : Form Q) (h1 : tr Q = 1) (hτ : 0 ≤ τ) : Lap (fun d => (Q fun i => probe d (e i)) + 1 / 2 ^ 77) τ (stLine τ) := by
  obtain ⟨s, s1, hs, k⟩ := exists_root hτ
  --> s : ℝ;  s1 : 1 ≤ s;  hs : √(1 + 2 * τ) = s
  --> k : rexp (-(τ * (1 / 2 ^ 77))) ≤ (0.999999 + s ^ 2 / 2 ^ 78)⁻¹
  refine (h.lap he fine_grid hι (u := 1.00001) (by norm_num) hτ).shift ?_
  --> ⊢ rexp (-(τ * (1 / 2 ^ 77))) * (1.00001 * (root (τ * tr Q) + 1 / 2 ^ 44)) ≤ stLine τ
  grw [h1, mul_one, root, stLine, hs, k, inv_mul_le_iff₀ (by positivity)]
  --> ⊢ 1.00001 * (s⁻¹ + 1 / 2 ^ 44) ≤ (0.999999 + s ^ 2 / 2 ^ 78) * (1.0003 / s)
  field_simp
  --> ⊢ 1.00001 * 2 ^ 34 * (2 ^ 44 + s) ≤ (2 ^ 78 * 0.999999 + s ^ 2) * 1.0003
  linarith [sq_nonneg (s - 2 ^ 33)]

include he hι in
lemma Form.col (h : Form Q) (h1 : tr Q = 1) : Col 0 fun d => Q fun i => probe d (e i) := by
  have := h.measurable
  --> this : Measurable Q
  refine ⟨by fun_prop, fun _ => add_pos_of_nonneg_of_pos (h.nonneg _) (by positivity), fun _ => h.line he hι h1 (exp_pos _).le,
    fun t _ => (h.line he hι h1 (exp_pos _).le).mono (fun _ => le_rfl) ?_⟩
  --> t : ℝ;  x✝ : 32 ≤ t  ⊢ stLine (rexp t) ≤ stC 0 * rexp (-(stAlpha 0 * t))
  grw [stC, stAlpha, if_pos rfl, if_pos rfl, stLine, ← le_sqrt_of_sq_le (x := 1.0003 * exp (0.5 * t)), div_mul_cancel_left₀, one_mul, exp_neg]
  --> ⊢ 1.0003 ≠ 0
  · norm_num
  --> ⊢ (1.0003 * rexp (0.5 * t)) ^ 2 ≤ 1 + 2 * rexp t
  · rw [mul_pow, ← exp_nat_mul, show (2 : ℕ) * (0.5 * t) = t by ring]
    --> ⊢ 1.0003 ^ 2 * rexp t ≤ 1 + 2 * rexp t
    linarith [exp_pos t]

include he in
lemma col_pair (hι : Fintype.card ι ≤ 4096) {e' : κ → ℕ} (he' : e'.Injective) (hκ : Fintype.card κ ≤ 4096) (ne : ∀ i k, e i ≠ e' k) {Q : (ι → ℝ) → (κ → ℝ) → ℝ}
    (hl : ∀ h, Form (Q · h)) (hr : ∀ g, Form (Q g)) (h1 : tr (fun h => tr (Q · h)) = 1) :
    Col 1 fun d => Q (fun i => probe' d (e i)) fun k => probe' d (e' k) := by
  have F : Form fun h => tr (Q · h) := .sum fun _ _ => hr _
  have m (Q : _ → _ → ℝ) : Measurable fun d => Q (fun i => probe' d (e i)) fun k => probe' d (e' k) :=
    (measurable_of_countable fun p : (ι → ℕ) × (κ → ℕ) => Q (coarse ∘ p.1) (coarse ∘ p.2)).comp
      (f := fun d => (fun i => skRound (part d (e i)), fun k => skRound (part d (e' k)))) (by fun_prop)
  let Y (d) := tr (Q · fun k => probe' d (e' k))
  have key (j) : Lap (fun d => Q (fun i => probe' d (e i)) fun k => probe' d (e' k)) (exp (stT j)) (stPhi j 1) := by
    have p (d) : 0 ≤ exp (stT j) * Y d := mul_nonneg (exp_pos _).le (F.nonneg _)
    have L : Laps (fun d => 1 + 2 * (exp (stT j) * Y d)) (fun l => exp (-exp (stT l)) * stHank (j + l)) 1 1 := by
      refine ⟨m fun _ h => 1 + 2 * (exp (stT j) * tr (Q · h)), fun d => by linarith [p d],
        fun l => ((F.lap he' coarse_grid hκ (u := 1.01) (τ := 2 * exp (stT (j + l) + stT 0)) (by norm_num) (by positivity)).smul (exp_pos (-exp (stT l))).le).mono
          (fun d => ?_) (by rw [h1, mul_one, stHank, root, one_div √_]),
        fun t _ => (Mean.const (by positivity)).mono (fun d => ?_) le_rfl⟩
      --> l : ℕ;  d : Draw
      --> ⊢ rexp (-(rexp (stT l) * … d)) ≤ rexp (-rexp (stT l)) * rexp (-(2 * rexp (stT (j + l) + stT 0) * (fun d => tr fun x => Q x fun i => coarse (skRound (part d (e' i)))) d))
      · rw [← exp_add, exp_le_exp, show stT (j + l) + stT 0 = stT j + stT l by unfold stT; push_cast; ring, exp_add]
        --> ⊢ -… ≤ -rexp (stT l) + -(2 * (rexp (stT j) * rexp (stT l)) * …)
        exact le_of_eq (by unfold Y probe'; /-> ⊢ -(rexp (stT l) * (fun d => 1 + 2 * (rexp (stT j) * tr fun x => Q x fun k => coarse (skRound (part d (e' k))))) d) = … -/ ring)
      --> t : ℝ;  x✝ : 32 ≤ t;  d : Draw
      --> ⊢ rexp (-(rexp t * (fun d => 1 + 2 * (rexp (stT j) * Y d)) d)) ≤ 1 * rexp (-(1 * t))
      · rw [one_mul, exp_le_exp]
        --> ⊢ -(rexp t * (fun d => 1 + 2 * (rexp (stT j) * Y d)) d) ≤ -(1 * t)
        linarith [add_one_le_exp t, mul_nonneg (exp_pos t).le (p d)]
    rw [stPhi, if_neg one_ne_zero]
    --> ⊢ Lap … (rexp (stT j)) (1.01 * ((∑ nlI ∈ Finset.range 2047, stHalf nlI * stHank (j + nlI) + stTails 0.5 1 1) / stRoot + 1 / 8388608))
    refine ((((L.moment (q := 0.5) (by norm_num) (by norm_num)).mono (fun d => (root_eq (p d)).le) ?_).add (.const (by positivity))).smul (by norm_num)).mix (∃ i, e i = ·)
      (fun d => (hl fun k => probe' d (e' k)).lap he coarse_grid hι (by norm_num) (exp_pos _).le) ((m Q).const_mul _).neg.exp fun d x y a b => ?_
    --> ⊢ (∑ j_1 ∈ Finset.range 2047, rexp (0.5 * stT j_1) * (rexp (-rexp (stT j_1)) * stHank (j + j_1)) + stTails 0.5 1 1) / stGamma 0.5 ≤ …
    · simp only [stHalf, stBump, stRoot, mul_assoc, le_rfl]
    --> d x y : Draw;  a : ∀ (j : ℕ), (∃ i, e i = j) → part y j = part x j
    --> b : ∀ (j : ℕ), (¬∃ i, e i = j) → part y j = part d j
    --> ⊢ rexp (-(rexp (stT j) * … y)) ≤ rexp (-(rexp (stT j) * (fun d_1 => Q (fun i => coarse (skRound (part d_1 (e i)))) fun k => probe' d (e' k)) x))
    · simp only [probe', fun i => a _ ⟨i, rfl⟩, fun k => b (e' k) (by simp [ne]), le_rfl]
  refine ⟨(m Q).add_const _, fun _ => add_pos_of_nonneg_of_pos ((hr _).nonneg _) (by positivity),
    fun j => (key j).shift (mul_le_of_le_one_left (key j).1 (exp_le_one_iff.2 (neg_nonpos.2 (by positivity)))),
    fun t ht => .shift ((key 2046).mono (fun d => ?_) le_rfl) ?_⟩
  --> t : ℝ;  ht : 32 ≤ t;  d : Draw
  --> ⊢ rexp (-(rexp t * (fun d => …) d)) ≤ rexp (-(rexp (stT 2046) * (fun d => Q (fun i => probe' d (e i)) fun k => probe' d (e' k)) d))
  · gcongr
    --> ⊢ 0 ≤ (fun d => Q (fun i => probe' d (e i)) fun k => probe' d (e' k)) d
    exacts [(hr _).nonneg _, le_trans (by norm_num [stT]) ht]
  --> t : ℝ;  ht : 32 ≤ t
  --> ⊢ rexp (-(rexp t * (1 / 2 ^ 77))) * stPhi 2046 1 ≤ stC 1 * rexp (-(stAlpha 1 * t))
  rw [stC, stAlpha, if_neg one_ne_zero, if_neg one_ne_zero, mul_right_comm]
  --> ⊢ rexp (-(rexp t * (1 / 2 ^ 77))) * stPhi 2046 1 ≤ 524288 * rexp (-(0.25 * t)) * stPhi 2046 1
  refine mul_le_mul_of_nonneg_right ?_ (key _).1
  --> ⊢ rexp (-(rexp t * (1 / 2 ^ 77))) ≤ 524288 * rexp (-(0.25 * t))
  rw [exp_neg, exp_neg, show exp t = exp (0.25 * t) ^ 4 by rw [← exp_nat_mul]; /-> ⊢ rexp t = rexp (↑4 * (0.25 * t)) -/ ring_nf]
  --> ⊢ (rexp (rexp (0.25 * t) ^ 4 * (1 / 2 ^ 77)))⁻¹ ≤ 524288 * (rexp (0.25 * t))⁻¹
  have := exp_pos (0.25 * t)
  --> this : 0 < rexp (0.25 * t)
  generalize exp (0.25 * t) = w at this ⊢
  --> w : ℝ;  this : 0 < w  ⊢ (rexp (w ^ 4 * (1 / 2 ^ 77)))⁻¹ ≤ 524288 * w⁻¹
  grw [← add_one_le_exp]
  --> ⊢ (w ^ 4 * (1 / 2 ^ 77) + 1)⁻¹ ≤ 524288 * w⁻¹
  field_simp
  --> ⊢ w * 2 ^ 77 ≤ (w ^ 4 + 2 ^ 77) * 524288
  linarith [sq_nonneg (w ^ 2 - 2 ^ 37), sq_nonneg (w - 2 ^ 19)]

lemma Past.factors {α : Type*} {i : ℕ} {f : Draw → α} (h : Past i f) :
    f.FactorsThrough fun d (p : Fin i × Fin 256 × Fin 65536) => skRound (part (part (part d p.1) p.2.1) p.2.2) :=
  fun d d' hd => h d d' fun j hj => by
    --> ⊢ skProbe d j = skProbe d' j
    funext c' c t
    --> c' c t : ℕ  ⊢ skProbe d j c' c t = skProbe d' j c' c t
    exact congrFun hd (⟨j, hj⟩, .ofNat _ c', .ofNat _ (256 * c + t))

lemma Past.measurable {i : ℕ} {f : Draw → ℝ} (h : Past i f) : Measurable f := by
  rw [← h.factors.extend_comp fun _ => 0]
  --> ⊢ Measurable ((Function.extend (fun d p => skRound (part (part (part d ↑p.1) ↑p.2.1) ↑p.2.2)) f fun x => 0) ∘ fun d p => skRound (part (part (part d ↑p.1) ↑p.2.1) ↑p.2.2))
  exact (measurable_of_countable _).comp (by fun_prop)

lemma exp_chord (ha : 0 ≤ a) (hb : 0 ≤ b) (h : a + b = 1) : exp (b * x) ≤ a + b * exp x := by
  simpa using convexOn_exp.2 (Set.mem_univ 0) (Set.mem_univ x) ha hb h

lemma pw_convex (hq : 0 ≤ q) (ha : 0 < a) (hu : 0 ≤ u) (hy : 0 < y) :
    stPow (-q) (a + u * y) ≤ stPow (-q) (a + u) * (a / (a + u) + u / (a + u) * stPow (-q) y) := by
  have k (t) : exp (u / (a + u) * t) ≤ a / (a + u) + u / (a + u) * exp t := by
    exact exp_chord (by positivity) (by positivity) (by field_simp)
  grw [show a + u * y = (a + u) * (a / (a + u) + u / (a + u) * exp (log y)) by rw [exp_log hy]; /-> ⊢ a + u * y = (a + u) * (a / (a + u) + u / (a + u) * y) -/ field_simp,
    pw_mul (by positivity) (by positivity)]
  --> ⊢ stPow (-q) (a + u) * stPow (-q) (a / (a + u) + u / (a + u) * rexp (log y)) ≤ …
  refine mul_le_mul_of_nonneg_left ((pw_anti hq (exp_pos _) (k _)).trans (le_of_eq_of_le ?_ (k _))) (pw_pos ..).le
  --> ⊢ stPow (-q) (rexp (u / (a + u) * log y)) = rexp (u / (a + u) * (-q * log y))
  rw [stPow, log_exp, mul_left_comm]

variable {A U V : Draw → ℝ} {c l n R : ℕ}

lemma Above.mono (h : Above q x n U) (hq : 1 ≤ q) (hn : n ≤ l) (hU : ∀ d, 0 ≤ U d) (hV : ∀ d, U d ≤ V d) : Above q x l V := fun hx =>
  (h hx).mono (fun d => pw_anti (by positivity) (by have := hU d; positivity) (by grw [hV, hn])) (by grw [hn])

/-- `U` may be replaced by its estimate from `R` random columns `Y`. -/
theorem Above.step (h : Above (stQ l) x n fun d => A d + U d) (Y : Draw → Draw → ℝ) (hq : 1 ≤ stQ l)
    (hl : 0 < stLoss R l c) (ha : stLoss R l c ≤ a) (hR : a * R ≤ 512) (pA : Past n A) (pY : Past n Y) (pV : Past (n + 1) V)
    (hY : ∀ d, 0 ≤ A d ∧ 0 ≤ U d ∧ (∀ y, 0 ≤ Y d y) ∧ (0 < U d → Col c ((U d)⁻¹ * Y d ·)))
    (hV : ∀ d, A d + a * ∑ m ∈ .range R, Y d (part (part d n) m) ≤ V d) : Above (stQ l) x (n + 1) V := by
  intro hx
  --> hx : 0 < x
  --> ⊢ Mean (fun d => stPow (-stQ l) (V d / x + (↑(n + 1) + 1) / 2 ^ 48)) (1 + ↑(n + 1) / 2 ^ 20)
  have := pV.measurable
  --> this : Measurable V
  have q0 : 0 < stQ l := by positivity
  have a0 := hl.trans_le ha
  --> a0 : 0 < a
  have S0 (d y) : 0 ≤ ∑ m ∈ .range R, Y d (part y m) := Finset.sum_nonneg fun _ _ => (hY d).2.2.1 _
  rw [Nat.cast_succ, add_div _ _ (2 ^ 20), ← add_assoc]
  --> ⊢ Mean (fun d => stPow (-stQ l) (V d / x + (↑n + 1 + 1) / 2 ^ 48)) (1 + ↑n / 2 ^ 20 + 1 / 2 ^ 20)
  refine ((h hx).add (.const (by positivity))).mix (· = n) (fun d => Mean.part n
    (f := fun y => stPow (-stQ l) ((A d + a * ∑ m ∈ .range R, Y d (part y m)) / x + (n + 1 + 1) / 2 ^ 48)) ?_)
    (by unfold stPow; fun_prop) fun d y z h1 h2 => ?_
  swap
  --> d y z : Draw;  h1 : ∀ (j : ℕ), j = n → part z j = part y j
  --> h2 : ∀ (j : ℕ), ¬j = n → part z j = part d j
  --> ⊢ stPow (-stQ l) (V z / x + (↑n + 1 + 1) / 2 ^ 48) ≤ stPow (-stQ l) ((A d + a * ∑ m ∈ Finset.range R, Y d (part (part y n) m)) / x + (↑n + 1 + 1) / 2 ^ 48)
  · have k (j) (hj : j < n) : skProbe z j = skProbe d j := by unfold skProbe; /-> ⊢ (fun c2 c t => skRound (part (part (part z j) (c2 % 256)) ((256 * c + t) % 65536))) = fun c2 c t => skRound (part (part (part d j) (c2 % 256)) ((256 * c + t) % 65536)) -/ rw [h2 j hj.ne]
    have := (hY d).1
    --> this : 0 ≤ A d
    have := S0 d (part y n)
    --> this : 0 ≤ ∑ m ∈ Finset.range R, Y d (part (part y n) m)
    exact pw_anti q0.le (by positivity) (by grw [← hV, pA z d k, pY z d k, h1 n rfl])
  --> d : Draw
  --> ⊢ Mean (fun y => stPow (-stQ l) ((A d + a * ∑ m ∈ Finset.range R, Y d (part y m)) / x + (↑n + 1 + 1) / 2 ^ 48)) (stPow (-stQ l) ((fun d => A d + U d) d / x + (↑n + 1) / 2 ^ 48) + 1 / 2 ^ 20)
  obtain ⟨A0, U0, -, C⟩ := hY d
  --> A0 : 0 ≤ A d;  U0 : 0 ≤ U d;  C : 0 < U d → Col c fun x => (U d)⁻¹ * Y d x
  obtain U0 | U0 := U0.eq_or_lt'
  --> U0 : U d = 0
  · refine (Mean.const (pw_pos ..).le).mono (fun y => pw_anti q0.le (by positivity) ?_) (le_add_of_nonneg_right (by positivity))
    --> y : Draw  ⊢ (fun d => A d + U d) d / x + (↑n + 1) / 2 ^ 48 ≤ … + (↑n + 1 + 1) / 2 ^ 48
    grw [← S0, mul_zero, ← lt_add_one (n + 1 : ℝ)]
    --> ⊢ (fun d => A d + U d) d / x + (↑n + 1) / 2 ^ 48 ≤ (A d + 0) / x + (↑n + 1) / 2 ^ 48
    simp only [U0, le_rfl]
  --> U0 : 0 < U d
  obtain ⟨R0, k⟩ := (C U0).loss q0 hl ha
  --> R0 : R ≠ 0
  --> k : Mean (fun d_1 => stPow (-stQ l) (a * ∑ m ∈ Finset.range R, ((U d)⁻¹ * Y d (part d_1 m) + 1 / 2 ^ 77))) 1
  obtain ⟨b, hb⟩ : ∃ b, A d / x + (n + 1) / 2 ^ 48 = b := ⟨_, rfl⟩
  obtain ⟨u, hu⟩ : ∃ u, min (U d / x) (2 ^ 20) = u := ⟨_, rfl⟩
  obtain ⟨u1, u2⟩ := le_min_iff.1 hu.ge
  --> u1 : u ≤ U d / x;  u2 : u ≤ 2 ^ 20
  have b0 : 0 < b := hb ▸ by positivity
  have u0 : 0 < u := hu ▸ by positivity
  refine (((Mean.const (b := b / (b + u)) (by positivity)).add (k.smul (c := u / (b + u)) (by positivity))).smul
    (pw_pos (-stQ l) (b + u)).le).mono (fun y => ?_) ?_
  --> y : Draw
  --> ⊢ … ≤ stPow (-stQ l) (b + u) * (b / (b + u) + u / (b + u) * stPow (-stQ l) (a * ∑ m ∈ Finset.range R, ((U d)⁻¹ * Y d (part y m) + 1 / 2 ^ 77)))
  · have := S0 d y
    --> this : 0 ≤ ∑ m ∈ Finset.range R, Y d (part y m)
    rw [Finset.sum_add_distrib, ← Finset.mul_sum, Finset.sum_const, Finset.card_range, nsmul_eq_mul]
    --> ⊢ … ≤ stPow (-stQ l) (b + u) * (b / (b + u) + u / (b + u) * stPow (-stQ l) (a * ((U d)⁻¹ * ∑ i ∈ Finset.range R, Y d (part y i) + ↑R * (1 / 2 ^ 77))))
    generalize ∑ m ∈ .range R, Y d (part y m) = S at this ⊢
    --> S : ℝ;  this : 0 ≤ S
    --> ⊢ stPow (-stQ l) ((A d + a * S) / x + (↑n + 1 + 1) / 2 ^ 48) ≤ stPow (-stQ l) (b + u) * (b / (b + u) + u / (b + u) * stPow (-stQ l) (a * ((U d)⁻¹ * S + ↑R * (1 / 2 ^ 77))))
    refine (pw_anti q0.le (by positivity) ?_).trans (pw_convex q0.le b0 u0.le (by positivity))
    --> ⊢ b + u * (a * ((U d)⁻¹ * S + ↑R * (1 / 2 ^ 77))) ≤ (A d + a * S) / x + (↑n + 1 + 1) / 2 ^ 48
    have h1 : u * (a * ((U d)⁻¹ * S)) ≤ a * S / x := by grw [u1]; /-> ⊢ U d / x * (a * ((U d)⁻¹ * S)) ≤ a * S / x -/ exact le_of_eq (by field_simp)
    linear_combination h1 + mul_le_mul u2 hR (by positivity) (by positivity) / 2 ^ 77 - hb
  --> ⊢ stPow (-stQ l) (b + u) * (b / (b + u) + u / (b + u) * 1) ≤ … + 1 / 2 ^ 20
  rw [mul_one, ← add_div, div_self (by positivity), mul_one]
  --> ⊢ stPow (-stQ l) (b + u) ≤ stPow (-stQ l) ((fun d => A d + U d) d / x + (↑n + 1) / 2 ^ 48) + 1 / 2 ^ 20
  obtain rfl | rfl := hu ▸ min_choice (U d / x) (2 ^ 20)
  --> hu : min (U d / x) (2 ^ 20) = U d / x;  u1 : U d / x ≤ U d / x;  u2 : U d / x ≤ 2 ^ 20
  --> u0 : 0 < U d / x
  --> ⊢ stPow (-stQ l) (b + U d / x) ≤ stPow (-stQ l) ((fun d => A d + U d) d / x + (↑n + 1) / 2 ^ 48) + 1 / 2 ^ 20
  · exact le_add_of_le_of_nonneg (congrArg _ (by rw [← hb]; ring)).le (by positivity)
  --> hu : min (U d / x) (2 ^ 20) = 2 ^ 20;  u1 : 2 ^ 20 ≤ U d / x;  u2 : 2 ^ 20 ≤ 2 ^ 20;  u0 : 0 < 2 ^ 20
  --> ⊢ stPow (-stQ l) (b + 2 ^ 20) ≤ stPow (-stQ l) ((fun d => A d + U d) d / x + (↑n + 1) / 2 ^ 48) + 1 / 2 ^ 20
  refine le_add_of_nonneg_of_le (pw_pos ..).le ((pw_anti q0.le u0 (by linarith)).trans ?_)
  --> ⊢ stPow (-stQ l) (2 ^ 20) ≤ 1 / 2 ^ 20
  rw [one_div, ← exp_log (inv_pos.2 u0), stPow, log_inv, neg_mul, exp_le_exp, neg_le_neg_iff]
  --> ⊢ log (2 ^ 20) ≤ stQ l * log (2 ^ 20)
  exact le_mul_of_one_le_left (log_nonneg (by norm_num)) hq

end Stat

end

section -- Stat.Chain


/-! The sketch gives sound statistics, and Freivalds checks keep them sound. -/

namespace Stat
open Chance Numerics1 Finset Matrix Zip

variable {W O ι : Type*} [Fintype W] [Fintype O] [Fintype ι] {d e n a b : ℕ} (D : Hex.Ten (Fin d) W W) (M : Matrix O W ℝ)

lemma form_mass (k : ℕ) : Form (mass D M k) := by
  induction k with
  --> ⊢ Form (mass D M 0)
  | zero => exact .sum fun o _ => by simpa only [mulVec, dotProduct, mul_comm] using Form.sq (M o)
  --> ih : Form (mass D M k)  ⊢ Form (mass D M (k + 1))
  | succ k ih => exact .sum fun t _ => by simpa only [← vecMul_eq_sum, vecMul_transpose] using ih.comp (D t)ᵀ

lemma tr_unit [DecidableEq ι] {Q : (ι → ℝ) → ℝ} {u : ℝ} (h : 0 < u) (e : tr Q = u) : tr (u⁻¹ * Q ·) = 1 := by
  rw [tr, ← mul_sum, ← tr, e, inv_mul_cancel₀ h.ne']

lemma rest_succ (e k i : ℕ) : stRest e k i = stRest e k (i + 1) + stShare e k i := by
  rw [stRest, stRest, sum_range_succ]; /-> ⊢ 1 - ∑ nlI ∈ range i, stShare e k nlI = 1 - (∑ x ∈ range i, stShare e k x + stShare e k i) + stShare e k i -/ ring

variable [Plan.Holds] (he : e < 2 * stNets) {x : ℕ → ℝ} {X Y : Draw → ℕ → ℕ → ℝ} {i k : ℕ}
include he

lemma plan_pos (hk : k < stLen) (hi : i ≤ stAt e k) : 0 < stProd e k i ∧ 0 < stRest e k i := by
  refine ⟨prod_pos fun j hj => (Plan.Holds.step e he k hk j ((mem_range.1 hj).trans_le hi)).2.1, ?_⟩
  --> ⊢ 0 < stRest e k i
  induction hi using Nat.decreasingInduction with
  --> ⊢ 0 < stRest e k (stAt e k)
  | self => exact (Plan.Holds.piece e he k hk).2.2.2.2
  --> hi : i < stAt e k;  ih : 0 < stRest e k (i + 1)
  | of_succ i hi ih => exact rest_succ e k i ▸ add_pos ih (Plan.Holds.step e he k hk i hi).1

lemma a_pos (hk : k < stLen) (hi : i ≤ stAt e k) : 0 < stA e k i := (plan_pos he hk hi).elim div_pos

lemma b_nonneg (hk : k < stLen) (hi : i ∈ range (stAt e k)) : 0 ≤ stB e k i :=
  have hi := mem_range.1 hi
  mul_nonneg (div_pos (plan_pos he hk hi).1 (Plan.Holds.step e he k hk i hi).1).le (Plan.Holds.piece e he _ (by omega)).2.1

lemma piece_nonneg (hk : k < stLen) {X : ℕ → ℕ → ℝ} (h : ∀ c j, 0 ≤ X c j) : 0 ≤ piece e k X :=
  add_nonneg (sum_nonneg fun _ hi => mul_nonneg (b_nonneg he hk hi) (h ..)) (mul_nonneg (a_pos he hk le_rfl).le (h ..))

lemma piece_form (hk : k < stLen) {Q : ℕ → ℕ → (ι → ℝ) → ℝ} (h : ∀ c j, Form (Q c j)) : Form fun g => piece e k (Q · · g) :=
  .add (.sum fun _ hi => (h ..).smul (b_nonneg he hk hi)) ((h ..).smul (a_pos he hk le_rfl).le)

/-- `Z dr i c` is column `c` of stage `i`.  It may be computed in any way that does not look ahead. -/
structure Stages (e d : ℕ) (y : W → ℝ) (Z : Draw → ℕ → ℕ → W → ℝ) : Prop where
  dim : d ≤ 256
  exact : ∀ i < stExact, stR e i = 1 ∧ stR e (i + 1) = d
  past : ∀ i ≤ stK e, Past i (Z · i)
  start : ∀ dr, Z dr 0 0 = y

/-- The error in step `i`, measured by `N`. -/
noncomputable def error (N : (W → ℝ) → ℝ) (e : ℕ) (dr : Draw) (Z : ℕ → ℕ → W → ℝ) (i : ℕ) : ℝ :=
  ∑ m ∈ range (stR e (i + 1)), N (Z (i + 1) m - next D dr e i (Z i) m)

/-- What stage `i` shows of piece `k`. -/
noncomputable def seen (e : ℕ) (Z : ℕ → ℕ → W → ℝ) (k i : ℕ) : ℝ := ∑ c ∈ range (stR e i), mass D M (k - i) (Z i c)

variable {y : W → ℝ} {Z : Draw → ℕ → ℕ → W → ℝ}

omit he [Plan.Holds] in
lemma Stages.past_error (h : Stages e d y Z) (N) (hi : i < stK e) : Past (i + 1) fun dr => error D N e dr (Z dr) i := fun x y H => by
  --> ⊢ (fun dr => error D N e dr (Z dr) i) x = (fun dr => error D N e dr (Z dr) i) y
  simp only [error, next, G, h.past _ hi x y H, (h.past i hi.le).mono i.le_succ x y H, H i i.lt_succ_self]

lemma Stages.above (h : Stages e d y Z) (hk : k < stLen) (hi : i ≤ stAt e k) : ∃ A : Draw → ℝ, Past i A ∧
    (∀ dr, 0 ≤ A dr ∧ A dr = ∑ j ∈ range i, stProd e k (j + 1) / stShare e k j * error D (mass D M (k - (j + 1))) e dr (Z dr) j) ∧
    Above (stQ (stLevel e k)) (mass D M k y) i fun dr => A dr + stA e k i * seen D M e (Z dr) k i := by
  obtain ⟨R0, hR⟩ := Plan.Holds.cols e he
  --> R0 : stR e 0 = 1;  hR : ∀ i < stK e + 1, stR e i ≤ 256
  have hq := (Plan.Holds.piece e he k hk).2.2.1
  --> hq : 1 ≤ stQ (stLevel e k)
  have F := form_mass D M
  --> F : ∀ (k : ℕ), Form (mass D M k)
  have pos (Z i) : 0 ≤ seen D M e Z k i := sum_nonneg fun _ _ => (F _).nonneg _
  induction i with
  | zero =>
    --> hi : 0 ≤ stAt e k
    --> ⊢ ∃ A, Past 0 A ∧ (∀ (dr : Draw), 0 ≤ A dr ∧ A dr = ∑ j ∈ range 0, …) ∧ Above (stQ (stLevel e k)) (mass D M k y) 0 fun dr => A dr + stA e k 0 * seen D M e (Z dr) k 0
    refine ⟨0, fun _ _ _ => rfl, fun _ => ⟨le_rfl, rfl⟩, fun hx => (Mean.const (pw_pos ..).le).mono
      (fun _ => pw_anti (by positivity) one_pos ?_) (by simp [stPow])⟩
    --> hx : 0 < mass D M k y;  x✝ : Draw
    --> ⊢ 1 ≤ (fun dr => 0 dr + stA e k 0 * seen D M e (Z dr) k 0) x✝ / mass D M k y + (↑0 + 1) / 2 ^ 48
    simp [stA, stProd, stRest, seen, R0, h.start, hx.ne']
  | succ i ih =>
  --> ih : i ≤ stAt e k → ∃ A, Past i A ∧ (∀ (dr : Draw), 0 ≤ A dr ∧ A dr = ∑ j ∈ range i, stProd e k (j + 1) / stShare e k j * error D (mass D M (k - (j + 1))) e dr (Z dr) j) ∧ Above (stQ (stLevel e k)) (mass D M k y) i fun dr => A dr + stA e k i * seen D M e (Z dr) k i
  --> hi : i + 1 ≤ stAt e k
  --> ⊢ ∃ A, Past (i + 1) A ∧ (∀ (dr : Draw), 0 ≤ A dr ∧ A dr = ∑ j ∈ range (i + 1), …) ∧ Above (stQ (stLevel e k)) (mass D M k y) (i + 1) fun dr => A dr + stA e k (i + 1) * seen D M e (Z dr) k (i + 1)
  obtain ⟨A, pA, hA, ih⟩ := ih (by omega)
  --> A : Draw → ℝ;  pA : Past i A
  --> hA : ∀ (dr : Draw), 0 ≤ A dr ∧ A dr = ∑ j ∈ range i, stProd e k (j + 1) / stShare e k j * error D (mass D M (k - (j + 1))) e dr (Z dr) j
  --> ih : Above (stQ (stLevel e k)) (mass D M k y) i fun dr => A dr + stA e k i * seen D M e (Z dr) k i
  obtain ⟨s0, m0, m1⟩ := Plan.Holds.step e he k hk i hi
  --> s0 : 0 < stShare e k i;  m0 : 0 < stStep e k i;  m1 : stStep e k i * ↑(stR e (i + 1)) ≤ 512
  obtain ⟨p0, r0⟩ := plan_pos he hk hi
  --> p0 : 0 < stProd e k (i + 1);  r0 : 0 < stRest e k (i + 1)
  have a0 := a_pos he hk (Nat.le_of_succ_le hi)
  --> a0 : 0 < stA e k i
  obtain ⟨ik, iK⟩ := le_min_iff.1 hi
  --> ik : i + 1 ≤ k - stOut;  iK : i + 1 ≤ stK e
  have pZ := h.past i (by omega)
  --> pZ : Past i fun x => Z x i
  set N := mass D M (k - (i + 1))
  have pA' : Past (i + 1) fun dr => A dr + stProd e k (i + 1) / stShare e k i * error D N e dr (Z dr) i := fun x y H => by
    --> h : Stages e d y✝ Z
    --> ih✝ : i ≤ stAt e k → ∃ A, Past i A ∧ (∀ (dr : Draw), 0 ≤ A dr ∧ A dr = ∑ j ∈ range i, stProd e k (j + 1) / stShare e k j * error D (mass D M (k - (j + 1))) e dr (Z dr) j) ∧ Above (stQ (stLevel e k)) (mass D M k y✝) i fun dr => A dr + stA e k i * seen D M e (Z dr) k i
    --> ih : Above (stQ (stLevel e k)) (mass D M k y✝) i fun dr => A dr + stA e k i * seen D M e (Z dr) k i
    --> x y : Draw;  H : ∀ j < i + 1, skProbe x j = skProbe y j
    --> ⊢ (fun dr => A dr + stProd e k (i + 1) / stShare e k i * error D N e dr (Z dr) i) x = (fun dr => A dr + stProd e k (i + 1) / stShare e k i * error D N e dr (Z dr) i) y
    simp only [pA.mono i.le_succ x y H, h.past_error D N iK x y H]
  refine ⟨_, pA', fun dr => ⟨add_nonneg (hA dr).1 (mul_nonneg (by positivity) (sum_nonneg fun _ _ => (F _).nonneg _)),
    by rw [sum_range_succ, (hA dr).2]⟩, ?_⟩
  --> ⊢ Above (stQ (stLevel e k)) (mass D M k y) (i + 1) fun dr => A dr + stProd e k (i + 1) / stShare e k i * error D N e dr (Z dr) i + …
  have le (dr) : A dr + stStep e k i * ∑ m ∈ range (stR e (i + 1)), stA e k i * N (next D dr e i (Z dr i) m) ≤
      A dr + stProd e k (i + 1) / stShare e k i * error D N e dr (Z dr) i + stA e k (i + 1) * seen D M e (Z dr) k (i + 1) := by
    simp only [add_assoc, error, seen, mul_sum, ← sum_add_distrib, stA, rest_succ e k i]
    --> ⊢ A dr + ∑ i_1 ∈ range (stR e (i + 1)), stStep e k i * (stProd e k i / (stRest e k (i + 1) + stShare e k i) * N (next D dr e i (Z dr i) i_1)) ≤ A dr + ∑ x ∈ range (stR e (i + 1)), (stProd e k (i + 1) / stShare e k i * N (Z dr (i + 1) x - next D dr e i (Z dr i) x) + stProd e k (i + 1) / stRest e k (i + 1) * mass D M (k - (i + 1)) (Z dr (i + 1) x))
    gcongr 2 with m
    --> m : ℕ;  a✝ : m ∈ range (stR e (i + 1))
    --> ⊢ stStep e k i * (… * N (next D dr e i (Z dr i) m)) ≤ stProd e k (i + 1) / stShare e k i * N (Z dr (i + 1) m - next D dr e i (Z dr i) m) + … * mass D M (k - (i + 1)) (Z dr (i + 1) m)
    have : stProd e k (i + 1) = stProd e k i * stStep e k i := prod_range_succ ..
    linear_combination stProd e k (i + 1) * (F (k - (i + 1))).split r0 s0 (next D dr e i (Z dr i) m) (Z dr (i + 1) m)
      - N (next D dr e i (Z dr i) m) / (stRest e k (i + 1) + stShare e k i) * this
  have eq (Z) : seen D M e Z k i = ∑ c ∈ range (stR e i), ∑ t, N (D t *ᵥ Z i c) := by
    rw [seen, show k - i = k - (i + 1) + 1 by omega]; /-> ⊢ ∑ c ∈ range (stR e i), mass D M (k - (i + 1) + 1) (Z i c) = ∑ c ∈ range (stR e i), ∑ t, N (D t *ᵥ Z i c) -/ rfl
  by_cases hx : i < stExact
  --> hx : i < stExact
  · refine ih.mono hq i.le_succ (fun dr => add_nonneg (hA dr).1 (mul_nonneg a0.le (pos ..))) fun dr => le_of_eq_of_le ?_ (le dr)
    --> dr : Draw
    --> ⊢ A dr + stA e k i * seen D M e (Z dr) k i = A dr + stStep e k i * ∑ m ∈ range (stR e (i + 1)), stA e k i * N (next D dr e i (Z dr i) m)
    simp only [eq, stStep, next, if_pos hx, h.exact i hx, sum_range_one]
    --> ⊢ A dr + stA e k i * ∑ t, N (D t *ᵥ Z dr i 0) = A dr + 1 * ∑ x ∈ range d, stA e k i * N (∑ x_1, (if ↑x_1 = x then 1 else 0) • D x_1 *ᵥ Z dr i 0)
    simp [sum_range, Fin.val_inj, mul_sum]
  --> hx : ¬i < stExact
  simp only [stStep, next, if_neg hx] at m0 m1 le
  --> m0 : 0 < stLoss (stR e (i + 1)) (stLevel e k) 0
  --> m1 : stLoss (stR e (i + 1)) (stLevel e k) 0 * ↑(stR e (i + 1)) ≤ 512
  --> le : ∀ (dr : Draw), A dr + stLoss (stR e (i + 1)) (stLevel e k) 0 * ∑ x ∈ range (stR e (i + 1)), stA e k i * N (∑ x_1 ∈ range (stR e i), ∑ x_2, G dr i x x_1 ↑x_2 • D x_2 *ᵥ Z dr i x_1) ≤ …
  have F' (dr) := ((F (k - (i + 1))).smul a0.le).comp fun p : Fin (stR e i) × Fin d => D p.2 *ᵥ Z dr i p.1
  --> F' : ∀ (dr : Draw), Form fun g => stA e k i * mass D M (k - (i + 1)) (∑ k, g k • D k.2 *ᵥ Z dr i ↑k.1)
  have h1 := hR i (by omega)
  --> h1 : stR e i ≤ 256
  have h2 := h.dim
  --> h2 : d ≤ 256
  refine ih.step (fun dr x => stA e k i * N (∑ p : Fin (stR e i) × Fin d, probe x ((256 * p.1 + p.2) % 65536) • D p.2 *ᵥ Z dr i p.1))
    hq m0 le_rfl m1 pA (fun x y H => by simp only [pZ x y H]) (fun x y H => by simp only [pA' x y H, seen, h.past _ iK x y H])
    (fun dr => ⟨(hA dr).1, mul_nonneg a0.le (pos ..), fun _ => (F' dr).nonneg _, fun p => ((F' dr).smul (inv_pos.2 p).le).col
      (fun p p' H => by clear * - H h1 h2; ext <;> grind) (by simpa using Nat.mul_le_mul h1 h2) (tr_unit p ?_)⟩) fun dr => le_of_eq_of_le ?_ (le dr)
  --> dr : Draw;  p : 0 < stA e k i * seen D M e (Z dr) k i
  --> ⊢ (tr fun g => stA e k i * mass D M (k - (i + 1)) (∑ k, g k • D k.2 *ᵥ Z dr i ↑k.1)) = stA e k i * seen D M e (Z dr) k i
  · simp only [tr, Fintype.sum_single_smul, one_smul]
    --> ⊢ ∑ x, stA e k i * mass D M (k - (i + 1)) (D x.2 *ᵥ Z dr i ↑x.1) = stA e k i * seen D M e (Z dr) k i
    rw [← mul_sum, eq, Fintype.sum_prod_type, sum_range]
  --> dr : Draw
  --> ⊢ A dr + stLoss (stR e (i + 1)) (stLevel e k) 0 * ∑ m ∈ range (stR e (i + 1)), stA e k i * N (∑ p, probe (Chance.part (Chance.part dr i) m) ((256 * ↑p.1 + ↑p.2) % 65536) • D p.2 *ᵥ Z dr i ↑p.1) = A dr + stLoss (stR e (i + 1)) (stLevel e k) 0 * ∑ x ∈ range (stR e (i + 1)), stA e k i * N (∑ x_1 ∈ range (stR e i), ∑ x_2, G dr i x x_1 ↑x_2 • D x_2 *ᵥ Z dr i x_1)
  · simp only [Fintype.sum_prod_type, sum_range (n := stR e i)]
    --> ⊢ A dr + … * ∑ x ∈ range (stR e (i + 1)), stA e k i * N (∑ x_1, ∑ x_2, probe (Chance.part (Chance.part dr i) x) ((256 * ↑x_1 + ↑x_2) % 65536) • D x_2 *ᵥ Z dr i ↑x_1) = A dr + … * ∑ x ∈ range (stR e (i + 1)), stA e k i * N (∑ i_1, ∑ x_1, G dr i x ↑i_1 ↑x_1 • D x_1 *ᵥ Z dr i ↑i_1)
    exact congrArg (_ + _ * ·) (sum_congr rfl fun m hm => by simp only [G_eq (hR _ (Nat.succ_lt_succ iK)) hm])

theorem Stages.sound (h : Stages e d y Z) (hn : stK e ≤ n) (pX : Past n X) (X0 : ∀ dr c j, 0 ≤ X dr c j)
    (hT : ∀ dr k, seen D M e (Z dr) k (stAt e k) ≤ X dr 0 k)
    (hE : ∀ dr k, ∀ i < stK e, error D (mass D M k) e dr (Z dr) i ≤ stDecay e k * X dr 1 i) : Sound e n (mass D M · y) X := by
  refine ⟨pX, X0, fun k hk => ?_⟩
  --> k : ℕ;  hk : k < stLen  ⊢ Above (stQ (stLevel e k)) (mass D M k y) n fun d => piece e k (X d)
  obtain ⟨A, -, hA, H⟩ := h.above D M he hk le_rfl
  --> A : Draw → ℝ
  --> hA : ∀ (dr : Draw), 0 ≤ A dr ∧ A dr = ∑ j ∈ range (stAt e k), stProd e k (j + 1) / stShare e k j * error D (mass D M (k - (j + 1))) e dr (Z dr) j
  --> H : Above (stQ (stLevel e k)) (mass D M k y) (stAt e k) fun dr => A dr + stA e k (stAt e k) * seen D M e (Z dr) k (stAt e k)
  have a0 := a_pos he hk le_rfl
  --> a0 : 0 < stA e k (stAt e k)
  have le : stAt e k ≤ stK e := min_le_right ..
  refine H.mono (Plan.Holds.piece e he k hk).2.2.1 (le.trans hn)
    (fun dr => add_nonneg (hA dr).1 (mul_nonneg a0.le (sum_nonneg fun _ _ => (form_mass D M _).nonneg _))) fun dr => ?_
  --> dr : Draw  ⊢ A dr + stA e k (stAt e k) * seen D M e (Z dr) k (stAt e k) ≤ piece e k (X dr)
  grw [(hA dr).2, hT, piece]
  --> ⊢ ∑ j ∈ range (stAt e k), stProd e k (j + 1) / stShare e k j * error D (mass D M (k - (j + 1))) e dr (Z dr) j + stA e k (stAt e k) * X dr 0 k ≤ ∑ i ∈ range (stAt e k), stB e k i * X dr 1 i + stA e k (stAt e k) * X dr 0 k
  gcongr 2 with i hi
  --> i : ℕ;  hi : i ∈ range (stAt e k)
  --> ⊢ stProd e k (i + 1) / stShare e k i * error D (mass D M (k - (i + 1))) e dr (Z dr) i ≤ stB e k i * X dr 1 i
  rw [mem_range] at hi
  --> hi : i < stAt e k
  have := div_pos (plan_pos he hk hi).1 (Plan.Holds.step e he k hk i hi).1
  --> this : 0 < stProd e k i.succ / stShare e k i
  grw [hE _ _ i (by omega), stB, mul_assoc]

/-- Freivalds' check with the probes of step `n`, of either kind. -/
lemma Sound.check {A U : Draw → ℕ → ℕ → ℝ} (c : ℕ) (hc : c < 2) (h : Sound e n x fun dr c j => A dr c j + U dr c j) (h0 : stChecks c ≠ 0)
    (F : Draw → Draw → ℕ → ℕ → ℝ) (pA : Past n A) (pF : Past n F) (pY : Past (n + 1) Y)
    (pos : ∀ dr c j, 0 ≤ A dr c j ∧ 0 ≤ U dr c j ∧ ∀ y, 0 ≤ F dr y c j)
    (hF : ∀ dr, ∀ k < stLen, 0 < piece e k (U dr) → Col c fun y => (piece e k (U dr))⁻¹ * piece e k (F dr y))
    (hY : ∀ dr b j, Y dr b j = A dr b j + stTrust c * ∑ m ∈ range (stChecks c), F dr (part (part dr n) m) b j) : Sound e (n + 1) x Y := by
  obtain ⟨-, t0, t1⟩ := Plan.Holds.checks c hc
  --> t0 : 0 ≤ stTrust c;  t1 : stTrust c * ↑(stChecks c) ≤ 512
  refine ⟨pY, fun _ _ _ => hY .. ▸ add_nonneg (pos ..).1 (mul_nonneg t0 (sum_nonneg fun _ _ => (pos ..).2.2 _)), fun k hk => ?_⟩
  --> k : ℕ;  hk : k < stLen  ⊢ Above (stQ (stLevel e k)) (x k) (n + 1) fun d => piece e k (Y d)
  obtain ⟨l0, l1⟩ := (Plan.Holds.trust c hc e he k hk).resolve_left h0
  --> l0 : 0 < stLoss (stChecks c) (stLevel e k) c;  l1 : stLoss (stChecks c) (stLevel e k) c ≤ stTrust c
  have add (A U : ℕ → ℕ → ℝ) : piece e k (fun c j => A c j + U c j) = piece e k A + piece e k U := by
    simp only [piece, mul_add, sum_add_distrib]; /-> ⊢ ∑ x ∈ range (stAt e k), stB e k x * A 1 x + ∑ x ∈ range (stAt e k), stB e k x * U 1 x + (stA e k (stAt e k) * A 0 k + stA e k (stAt e k) * U 0 k) = ∑ x ∈ range (stAt e k), stB e k x * A 1 x + stA e k (stAt e k) * A 0 k + (∑ x ∈ range (stAt e k), stB e k x * U 1 x + stA e k (stAt e k) * U 0 k) -/ ring
  have H := h.above k hk
  --> H : Above (stQ (stLevel e k)) (x k) n fun d => piece e k fun c j => A d c j + U d c j
  simp only [add] at H
  --> H : Above (stQ (stLevel e k)) (x k) n fun d => piece e k (A d) + piece e k (U d)
  refine H.step (fun dr y => piece e k (F dr y)) (Plan.Holds.piece e he k hk).2.2.1 l0 l1 t1 (fun x y H => congrArg _ (pA x y H))
    (fun x y H => by simp only [pF x y H]) (fun x y H => congrArg _ (pY x y H)) (fun dr => ⟨piece_nonneg he hk fun _ _ => (pos ..).1,
      piece_nonneg he hk fun _ _ => (pos ..).2.1, fun _ => piece_nonneg he hk fun _ _ => (pos ..).2.2 _, hF dr k hk⟩) fun dr => ?_
  --> dr : Draw
  --> ⊢ piece e k (A dr) + stTrust c * ∑ m ∈ range (stChecks c), piece e k (F dr (Chance.part (Chance.part dr n) m)) ≤ piece e k (Y dr)
  rw [funext₂ (hY dr), add]
  --> ⊢ … ≤ piece e k (A dr) + piece e k fun a b => stTrust c * ∑ m ∈ range (stChecks c), F dr (Chance.part (Chance.part dr n) m) a b
  simp only [piece, mul_add, sum_add_distrib, mul_sum, mul_left_comm (stTrust c)]
  rw [sum_comm]

end Stat

end

section -- Stat.Share


/-! The sides are independent, so they share the bad luck of `10⁻⁹`.  We average over the draws that pass. -/

namespace Stat
open Real MeasureTheory Chance Numerics1 Finset

/-- An average over draws that satisfy `P`. -/
structure Avg (P : Draw → Prop) (E : (Draw → ℝ) → ℝ) : Prop where
  const : ∀ c, E (fun _ => c) = c
  add : ∀ f g : Draw → ℝ, E (fun d => f d + g d) = E f + E g
  mul : ∀ c (f : Draw → ℝ), E (c * f ·) = c * E f
  mono : ∀ f g, (∀ d, P d → f d ≤ g d) → E f ≤ E g

variable {P : Draw → Prop} {E : (Draw → ℝ) → ℝ} {e : ℕ}

lemma Avg.sum (h : Avg P E) (n : ℕ) (f : ℕ → Draw → ℝ) : E (∑ k ∈ range n, f k ·) = ∑ k ∈ range n, E (f k) := by
  induction n <;> simp only [sum_range_zero, sum_range_succ, h.const, h.add, *]

lemma Avg.exp (h : Avg P E) (f) : exp (E f) ≤ E (exp <| f ·) := by
  refine le_of_eq_of_le ?_ (h.mono _ _ fun d _ => exp_tangent (E f) (f d))
  --> ⊢ rexp (E f) = E fun d => rexp (E f) * (f d - E f + 1)
  simp only [sub_eq_add_neg, h.mul, h.add, h.const, add_neg_cancel, zero_add, mul_one]

noncomputable def probes (d : Draw) (t : Fin stTries) (p : Fin 128 × Fin 256 × Fin 65536) : ℕ :=
  skRound (part (part (part (part d t) p.1) p.2.1) p.2.2)

@[fun_prop] lemma measurable_probes : Measurable probes := by unfold probes; /-> ⊢ Measurable fun d t p => skRound (part (part (part (part d ↑t) ↑p.1) ↑p.2.1) ↑p.2.2) -/ fun_prop

/-- A measure of the luck of one side, in nats. -/
def Luck (f : Draw → ℝ) : Prop := f.FactorsThrough probes ∧ Mean (exp <| f ·) 1

lemma Luck.zero : Luck 0 := ⟨fun _ _ _ => rfl, by simpa using Mean.const zero_le_one⟩

lemma exists_avg (h : (1 : ℝ) / 10 ^ 9 < law.real {d | P d}) (N : ℕ) : ∃ E, Avg P E ∧
    ∀ f : ℕ → Draw → ℝ, (∀ e < N, Luck (f e)) → ∑ e ∈ range N, E (f e <| part · e) ≤ stLog := by
  classical
  obtain ⟨Ω, _, g, m, hg⟩ : ∃ (Ω : Type) (_ : Countable Ω) (g : Draw → Ω), (∀ w, MeasurableSet (g ⁻¹' {w})) ∧
      ∀ x y, g x = g y → ∀ e < N, probes (part x e) = probes (part y e) :=
    ⟨_, by infer_instance, fun d (e : Fin N) => probes (part d e),
      fun w => (measurableSet_singleton w).preimage (by fun_prop), fun _ _ H e he => congrFun H ⟨e, he⟩⟩
  --> Ω : Type;  w✝ : Countable Ω;  g : Draw → Ω;  m : ∀ (w : Ω), MeasurableSet (g ⁻¹' {w})
  --> hg : ∀ (x y : Draw), g x = g y → ∀ e < N, probes (part x e) = probes (part y e)
  have h1 : law {d | P d} ≤ ∑' w : g '' {d | P d}, law (g ⁻¹' {w.1}) :=
    (measure_mono fun d hd => Set.mem_iUnion.2 ⟨⟨_, d, hd, rfl⟩, rfl⟩).trans (measure_iUnion_le _)
  obtain ⟨s, hs⟩ := lt_iSup_iff.1 (((ENNReal.ofReal_lt_iff_lt_toReal (by positivity) (measure_ne_top _ _)).2 h).trans_le
    (h1.trans_eq ENNReal.tsum_eq_iSup_sum))
  --> s : Finset ↑(g '' {d | P d});  hs : ENNReal.ofReal (1 / 10 ^ 9) < ∑ a ∈ s, law (g ⁻¹' {↑a})
  choose r hP hr using fun w : g '' {d | P d} => w.2
  --> r : ↑(g '' {d | P d}) → Draw;  hP : ∀ (w : ↑(g '' {d | P d})), r w ∈ {d | P d}
  --> hr : ∀ (w : ↑(g '' {d | P d})), g (r w) = ↑w
  obtain ⟨p, p0, hp⟩ : ∃ p : Ω → ℝ, (∀ w, 0 ≤ p w) ∧ ∀ w, law (g ⁻¹' {w}) = .ofReal (p w) :=
    ⟨_, fun _ => ENNReal.toReal_nonneg, fun _ => (ENNReal.ofReal_toReal (measure_ne_top _ _)).symm⟩
  simp only [hp, ← ENNReal.ofReal_sum_of_nonneg fun _ _ => p0 _, ENNReal.ofReal_lt_ofReal_iff'] at hs
  --> hs : 1 / 10 ^ 9 < ∑ i ∈ s, p ↑i ∧ 0 < ∑ i ∈ s, p ↑i
  have H : Avg P fun f => (∑ w ∈ s, f (r w) * p w) / ∑ w ∈ s, p w :=
    ⟨fun _ => by rw [← mul_sum, mul_div_cancel_right₀ _ hs.2.ne'], fun _ _ => by simp only [add_mul, sum_add_distrib, add_div],
      fun _ _ => by simp only [mul_assoc, ← mul_sum, mul_div_assoc],
      fun _ _ k => div_le_div_of_nonneg_right (sum_le_sum fun w _ => mul_le_mul_of_nonneg_right (k _ (hP w)) (p0 _)) hs.2.le⟩
  refine ⟨_, H, fun F hF => ?_⟩
  --> F : ℕ → Draw → ℝ;  hF : ∀ e < N, Luck (F e)
  --> ⊢ ∑ e ∈ range N, (∑ w ∈ s, (fun x => F e (part x e)) (r w) * p ↑w) / ∑ w ∈ s, p ↑w ≤ stLog
  let f (d) := ∑ e ∈ range N, F e (part d e)
  have hf : Mean (exp <| f ·) 1 := one_pow (M := ℝ) N ▸ Mean.prod _ fun e he =>
    ⟨(hF e he).1.extend_comp (fun _ => 0) ▸ (measurable_of_countable _).comp measurable_probes, (hF e he).2⟩
  have pf {x y} (H) : f x = f y := sum_congr rfl fun e he => (hF e (mem_range.1 he)).1 (hg x y H e (mem_range.1 he))
  refine (H.sum N fun e d => F e (part d e)).ge.trans ((le_log_iff_exp_le (by norm_num)).2
    ((H.exp f).trans ((div_le_iff₀ hs.2).2 (le_trans (b := 1) ?_ (by linarith [hs.1])))))
  --> ⊢ ∑ w ∈ s, (fun x => rexp (f x)) (r w) * p ↑w ≤ 1
  rw [← ENNReal.ofReal_le_ofReal_iff zero_le_one, ENNReal.ofReal_sum_of_nonneg fun _ _ => mul_nonneg (exp_pos _).le (p0 _)]
  --> ⊢ ∑ i ∈ s, ENNReal.ofReal (rexp (f (r i)) * p ↑i) ≤ ENNReal.ofReal 1
  simp only [ENNReal.ofReal_mul' (p0 _), ← hp, ← lintegral_indicator_const (m _)]
  --> ⊢ ∑ x ∈ s, ∫⁻ (a : Draw), (g ⁻¹' {↑x}).indicator (fun x_1 => ENNReal.ofReal (rexp (f (r x)))) a ∂law ≤ ENNReal.ofReal 1
  rw [← lintegral_finsetSum _ fun _ _ => measurable_const.indicator (m _)]
  --> ⊢ ∫⁻ (a : Draw), ∑ b ∈ s, (g ⁻¹' {↑b}).indicator (fun x => ENNReal.ofReal (rexp (f (r b)))) a ∂law ≤ ENNReal.ofReal 1
  refine (lintegral_mono fun d => ?_).trans hf.le
  --> d : Draw
  --> ⊢ ∑ b ∈ s, (g ⁻¹' {↑b}).indicator (fun x => ENNReal.ofReal (rexp (f (r b)))) d ≤ ENNReal.ofReal (rexp (f d))
  simp only [Set.indicator_apply, ← sum_filter]
  --> ⊢ ∑ a ∈ s with d ∈ g ⁻¹' {↑a}, ENNReal.ofReal (rexp (f (r a))) ≤ ENNReal.ofReal (rexp (f d))
  grw [sum_eq_card_nsmul (b := .ofReal (exp (f d))) fun w hw => by rw [pf (Eq.trans (mem_filter.1 hw).2 (hr w).symm)], nsmul_eq_mul]
  --> ⊢ ↑(#({a ∈ s | d ∈ g ⁻¹' {↑a}})) * ENNReal.ofReal (rexp (f d)) ≤ ENNReal.ofReal (rexp (f d))
  exact mul_le_of_le_one_left' (Nat.cast_le_one.2 (card_le_one.2 fun a ha b hb =>
    Subtype.ext (Eq.trans (Eq.symm (mem_filter.1 ha).2) (mem_filter.1 hb).2)))

variable [Plan.Holds] (t : Draw → ℕ)

lemma Above.luck (e : ℕ) {q x : ℝ} {V : Draw → ℝ} (h : Above q x 128 V) (H : Avg P E) (hq : 1 ≤ q) (pV : Past 128 V) (V0 : ∀ d, 0 ≤ V d) :
    ∃ f, Luck f ∧ ∀ κ, 0 ≤ κ → E (f <| part · e) ≤ κ → κ ≤ stLog →
      x ≤ 1.002 * exp ((κ + log stTries) / q) * E fun d => V (part (part d e) (t d % stTries)) := by
  have E0 := (H.const 0).ge.trans (H.mono _ _ fun d _ => V0 (part (part d e) (t d % stTries)))
  --> E0 : 0 ≤ E fun d => V (part (part d e) (t d % stTries))
  obtain ⟨t0, t2⟩ := Plan.Holds.tries
  --> t0 : 0 < stTries;  t2 : stTries ≤ 2
  obtain hx | hx := le_or_gt x 0
  --> hx : x ≤ 0
  · exact ⟨0, .zero, fun _ _ _ _ => hx.trans (by positivity)⟩
  --> hx : 0 < x
  have p (d) : 0 < x⁻¹ * V d + 129 / 2 ^ 48 := by have := V0 d; /-> this : 0 ≤ V d -/ positivity
  have p' (d) : 0 < ∑ i ∈ range stTries, stPow (-q) (x⁻¹ * V (part d i) + 129 / 2 ^ 48) := sum_pos (fun _ _ => pw_pos ..) ⟨0, mem_range.2 t0⟩
  refine ⟨fun d => -(0.0002 + log stTries) + log (∑ i ∈ range stTries, stPow (-q) (x⁻¹ * V (part d i) + 129 / 2 ^ 48)),
    ⟨fun x y H => by simp only [sum_range, fun i => pV.factors (congrFun H i)],
    ((Mean.sum (h hx).part stTries).smul (exp_pos (-(0.0002 + log stTries))).le).mono
      (fun _ => by rw [exp_add, exp_log (p' _)]; norm_num [inv_mul_eq_div]) ?_⟩, fun κ h0 h1 h2 => ?_⟩
  --> ⊢ rexp (-(2e-4 + log ↑stTries)) * (↑stTries * (1 + ↑128 / 2 ^ 20)) ≤ 1
  · grw [exp_neg, exp_add, exp_log (by positivity), ← add_one_le_exp]
    --> ⊢ ((2e-4 + 1) * ↑stTries)⁻¹ * (↑stTries * (1 + ↑128 / 2 ^ 20)) ≤ 1
    field_simp
    --> ⊢ 2 ^ 20 + ↑128 ≤ (2e-4 + 1) * 2 ^ 20
    norm_num
  --> κ : ℝ;  h0 : 0 ≤ κ
  --> h1 : (E fun x_1 => (fun d => -(2e-4 + log ↑stTries) + log (∑ i ∈ range stTries, stPow (-q) (x⁻¹ * V (part d i) + 129 / 2 ^ 48))) (part x_1 e)) ≤ κ
  --> h2 : κ ≤ stLog
  replace h1 := (H.mono _ _ fun d _ => add_le_add le_rfl ((le_log_iff_exp_le (p' _)).2
    (single_le_sum (f := fun i => stPow (-q) (x⁻¹ * V (part (part d e) i) + 129 / 2 ^ 48)) (fun _ _ => (pw_pos ..).le) (mem_range.2 ((t d).mod_lt t0))))).trans h1
  --> h1 : (E fun d => -(2e-4 + log ↑stTries) + -q * log (x⁻¹ * V (part (part d e) (t d % stTries)) + 129 / 2 ^ 48)) ≤ κ
  have k := H.exp fun d => log (x⁻¹ * V (part (part d e) (t d % stTries)) + 129 / 2 ^ 48)
  --> k : rexp (E fun d => log (x⁻¹ * V (part (part d e) (t d % stTries)) + 129 / 2 ^ 48)) ≤ E fun x_1 => rexp (log (x⁻¹ * V (part (part x_1 e) (t x_1 % stTries)) + 129 / 2 ^ 48))
  simp only [exp_log (p _), H.add, H.mul, H.const] at k h1
  --> k : … ≤ (x⁻¹ * E fun x => V (part (part x e) (t x % stTries))) + 129 / 2 ^ 48
  --> h1 : (-(2e-4 + log ↑stTries) + -q * E fun x_1 => log (x⁻¹ * V (part (part x_1 e) (t x_1 % stTries)) + 129 / 2 ^ 48)) ≤ κ
  have h3 : exp ((κ + log stTries) / q) ≤ 1000000000 * 2 := by
    grw [div_le_self (by positivity) hq, h2, stLog, exp_add, exp_log (by norm_num), exp_log (by positivity), t2, Nat.cast_ofNat]
  generalize E (fun d => V _) = v at k ⊢
  --> v : ℝ
  --> k : rexp (E fun d => log (x⁻¹ * V (part (part d e) (t d % stTries)) + 129 / 2 ^ 48)) ≤ x⁻¹ * v + 129 / 2 ^ 48
  --> ⊢ x ≤ 1.002 * rexp ((κ + log ↑stTries) / q) * v
  have h4 : -0.0002 + 1 ≤ exp ((κ + log stTries) / q) * (x⁻¹ * v + 129 / 2 ^ 48) := by
    grw [← k, ← exp_add, ← add_one_le_exp]
    --> ⊢ -2e-4 + 1 ≤ ((κ + log ↑stTries) / q + E fun d => log (x⁻¹ * V (part (part d e) (t d % stTries)) + 129 / 2 ^ 48)) + 1
    generalize E _ = t at h1 ⊢
    --> E0 : 0 ≤ E fun d => V (part (part d e) (t✝ d % stTries))
    --> k : rexp (E fun d => log (x⁻¹ * V (part (part d e) (t✝ d % stTries)) + 129 / 2 ^ 48)) ≤ x⁻¹ * v + 129 / 2 ^ 48
    --> t : ℝ;  h1 : -(2e-4 + log ↑stTries) + -q * t ≤ κ  ⊢ -2e-4 + 1 ≤ (κ + log ↑stTries) / q + t + 1
    field_simp
    --> ⊢ (-2e-4 + 1) * q ≤ κ + log ↑stTries + q * t + q
    linarith
  rw [← one_le_div hx]
  --> ⊢ 1 ≤ 1.002 * rexp ((κ + log ↑stTries) / q) * v / x
  linear_combination 1.002 * h4 + 1.002 * 129 / 2 ^ 48 * h3

lemma Sound.luck {x : ℕ → ℝ} {X : Draw → ℕ → ℕ → ℝ} (h : Sound e 128 x X) (he : e < 2 * stNets) (H : Avg P E) (n) (hn : n ≤ stLen) :
    ∃ f, Luck f ∧ 0 ≤ E (f <| part · e) ∧ ∀ κ, E (f <| part · e) ≤ κ → κ ≤ stLog → ∑ k ∈ range n, stW e k * x k ≤
      exp (κ / stTop (e / 2)) * E fun d => ∑ k ∈ range n, stGain e k * piece e k (X (part (part d e) (t d % stTries))) := by
  simp only [H.sum, H.mul]
  --> ⊢ ∃ f, Luck f ∧ (0 ≤ E fun x => f (part x e)) ∧ ∀ (κ : ℝ), (E fun x => f (part x e)) ≤ κ → κ ≤ stLog → ∑ k ∈ range n, stW e k * x k ≤ rexp (κ / stTop (e / 2)) * ∑ x ∈ range n, stGain e x * E fun x_1 => piece e x (X (part (part x_1 e) (t x_1 % stTries)))
  induction n with
  --> hn : 0 ≤ stLen
  --> ⊢ ∃ f, Luck f ∧ (0 ≤ E fun x => f (part x e)) ∧ ∀ (κ : ℝ), (E fun x => f (part x e)) ≤ κ → κ ≤ stLog → ∑ k ∈ range 0, stW e k * x k ≤ rexp (κ / stTop (e / 2)) * ∑ x ∈ range 0, …
  | zero => exact ⟨0, .zero, (H.const 0).ge, by simp⟩
  | succ k ih =>
  --> k : ℕ
  --> ih : k ≤ stLen → ∃ f, Luck f ∧ (0 ≤ E fun x => f (part x e)) ∧ ∀ (κ : ℝ), (E fun x => f (part x e)) ≤ κ → κ ≤ stLog → ∑ k ∈ range k, stW e k * x k ≤ rexp (κ / stTop (e / 2)) * ∑ x ∈ range k, stGain e x * E fun x_1 => piece e x (X (part (part x_1 e) (t x_1 % stTries)))
  --> hn : k + 1 ≤ stLen
  --> ⊢ ∃ f, Luck f ∧ (0 ≤ E fun x => f (part x e)) ∧ ∀ (κ : ℝ), (E fun x => f (part x e)) ≤ κ → κ ≤ stLog → ∑ k ∈ range (k + 1), stW e k * x k ≤ rexp (κ / stTop (e / 2)) * ∑ x ∈ range (k + 1), …
  obtain ⟨f, hf, f0, ih⟩ := ih (by omega)
  --> f : Draw → ℝ;  hf : Luck f;  f0 : 0 ≤ E fun x => f (part x e)
  --> ih : ∀ (κ : ℝ), (E fun x => f (part x e)) ≤ κ → κ ≤ stLog → ∑ k ∈ range k, stW e k * x k ≤ rexp (κ / stTop (e / 2)) * ∑ x ∈ range k, stGain e x * E fun x_1 => piece e x (X (part (part x_1 e) (t x_1 % stTries)))
  obtain ⟨w0, -, q1, q2, -⟩ := Plan.Holds.piece e he k hn
  --> w0 : 0 ≤ stW e k;  q1 : 1 ≤ stQ (stLevel e k);  q2 : stQ (stLevel e k) ≤ stTop (e / 2)
  obtain ⟨g, hg, le⟩ := (h.above k hn).luck t e H q1 (fun x y H => congrArg _ (h.past x y H)) fun d => piece_nonneg he hn (h.nonneg d)
  --> g : Draw → ℝ;  hg : Luck g
  --> le : ∀ (κ : ℝ), 0 ≤ κ → (E fun x => g (part x e)) ≤ κ → κ ≤ stLog → x k ≤ 1.002 * rexp ((κ + log ↑stTries) / stQ (stLevel e k)) * E fun d => piece e k (X (part (part d e) (t d % stTries)))
  obtain ⟨m, hm, m1, m2⟩ : ∃ m, Luck m ∧ E (f <| part · e) ≤ E (m <| part · e) ∧ E (g <| part · e) ≤ E (m <| part · e) :=
    (le_total _ _).elim (⟨g, hg, ·, le_rfl⟩) (⟨f, hf, le_rfl, ·⟩)
  refine ⟨m, hm, f0.trans m1, fun κ h1 h2 => ?_⟩
  --> κ : ℝ;  h1 : (E fun x => m (part x e)) ≤ κ;  h2 : κ ≤ stLog
  grw [sum_range_succ, sum_range_succ, ih κ (m1.trans h1) h2, le κ (by linarith) (m2.trans h1) h2, stGain]
  have := (H.const 0).ge.trans (H.mono _ _ fun d _ => piece_nonneg he hn (h.nonneg (part (part d e) (t d % stTries))))
  --> this : 0 ≤ E fun d => piece e k (X (part (part d e) (t d % stTries)))  ⊢ (long)
  grw [show (κ + log stTries) / stQ (stLevel e k) ≤ κ / stTop (e / 2) + ((stLog + log stTries) / stQ (stLevel e k) - stLog / stTop (e / 2)) by
    linear_combination div_le_div_of_nonneg_left (sub_nonneg.2 h2) (by positivity) q2, exp_add]
  exact le_of_eq (by ring)

omit [Plan.Holds] in
lemma total_eq (e : ℕ) (X) : total e X = ∑ k ∈ range stLen, stGain e k * piece e k X := by
  simp only [total, stWT, stWE, sum_mul]
  --> ⊢ ∑ k ∈ range stLen, stGain e k * stA e k (stAt e k) * X 0 k + ∑ i ∈ range (stK e), ∑ i_1 ∈ range stLen, (if i < stAt e i_1 then stGain e i_1 * stB e i_1 i else 0) * X 1 i = …
  rw [sum_comm, ← sum_add_distrib]
  --> ⊢ ∑ x ∈ range stLen, (stGain e x * stA e x (stAt e x) * X 0 x + ∑ x_1 ∈ range (stK e), (if x_1 < stAt e x then stGain e x * stB e x x_1 else 0) * X 1 x_1) = …
  refine sum_congr rfl fun k _ => ?_
  --> k : ℕ;  x✝ : k ∈ range stLen
  --> ⊢ stGain e k * stA e k (stAt e k) * X 0 k + ∑ x ∈ range (stK e), (if x < stAt e k then stGain e k * stB e k x else 0) * X 1 x = stGain e k * piece e k X
  rw [piece, show range (stAt e k) = {i ∈ range (stK e) | i < stAt e k} by ext; simp [stAt], mul_add, mul_sum, sum_filter, add_comm]
  --> ⊢ … + stGain e k * stA e k (stAt e k) * X 0 k = (∑ a ∈ range (stK e), if a < stAt e k then stGain e k * (stB e k a * X 1 a) else 0) + stGain e k * (stA e k (stAt e k) * X 0 k)
  simp only [ite_mul, zero_mul, mul_assoc]

/-- `S` is a valid score for side `e`, whose pieces have the masses `x`.  It may give up by returning more than 2. -/
def Score (e : ℕ) (x : ℕ → ℝ) (S : Draw → ℝ) : Prop := ∃ X, Sound e 128 x X ∧ ∀ d, S d ≤ 2 → total e (X d) ≤ S d

def Test (S : ℕ → ℝ) : Prop := ∀ i < stNets, ∑ e ∈ range (2 * stNets), S e + (stLuck i - 1) * (S (2 * i) + S (2 * i + 1)) ≤ 2

lemma Score.nonneg {x S} (h : Score e x S) (he : e < 2 * stNets) (d) : 0 ≤ S d := by
  obtain ⟨X, s, h⟩ := h
  --> X : Draw → ℕ → ℕ → ℝ;  s : Sound e 128 x X;  h : ∀ (d : Draw), S d ≤ 2 → total e (X d) ≤ S d
  refine (le_total 2 (S d)).elim zero_le_two.trans fun k => le_trans ?_ (h d k)
  --> k : S d ≤ 2  ⊢ 0 ≤ total e (X d)
  rw [total_eq]
  --> ⊢ 0 ≤ ∑ k ∈ range stLen, stGain e k * piece e k (X d)
  refine sum_nonneg fun k hk => ?_
  --> k : ℕ;  hk : k ∈ range stLen  ⊢ 0 ≤ stGain e k * piece e k (X d)
  rw [mem_range] at hk
  --> hk : k < stLen
  exact mul_nonneg (mul_nonneg (Plan.Holds.piece e he k hk).1 (by positivity)) (piece_nonneg he hk (s.nonneg d))

lemma Test.le {S : ℕ → ℝ} (h : Test S) (h0 : ∀ e < 2 * stNets, 0 ≤ S e) (he : e < 2 * stNets) :
    ∑ e ∈ range (2 * stNets), S e ≤ 2 ∧ S e ≤ 2 ∧ stLuck (e / 2) * S e ≤ 2 := by
  have h1 := h (e / 2) (by omega)
  --> h1 : ∑ e ∈ range (2 * stNets), S e + (stLuck (e / 2) - 1) * (S (2 * (e / 2)) + S (2 * (e / 2) + 1)) ≤ 2
  have h2 := single_le_sum (fun e he => h0 e (mem_range.1 he)) (mem_range.2 he)
  --> h2 : S e ≤ ∑ x ∈ range (2 * stNets), S x
  have h3 := sub_nonneg.2 (Plan.Holds.luck (e / 2) (by omega)).2
  --> h3 : 0 ≤ stLuck (e / 2) - 1
  have h4 : S e ≤ S (2 * (e / 2)) + S (2 * (e / 2) + 1) := by
    have := h0 (2 * (e / 2)) (by omega)
    --> this : 0 ≤ S (2 * (e / 2))
    have := h0 (2 * (e / 2) + 1) (by omega)
    --> this : 0 ≤ S (2 * (e / 2) + 1)
    obtain k | k := (by omega : e = 2 * (e / 2) ∨ e = 2 * (e / 2) + 1) <;> linarith [congrArg S k]
  have := mul_le_mul_of_nonneg_left h4 h3
  --> this : (stLuck (e / 2) - 1) * S e ≤ (stLuck (e / 2) - 1) * (S (2 * (e / 2)) + S (2 * (e / 2) + 1))
  have := mul_nonneg h3 (h0 e he)
  --> this : 0 ≤ (stLuck (e / 2) - 1) * S e
  refine ⟨?_, ?_, ?_⟩ <;> linarith

noncomputable def size (x : ℕ → ℕ → ℝ) (e : ℕ) : ℝ := √(∑ k ∈ range stLen, stW e k * x e k)

theorem share {x : ℕ → ℕ → ℝ} {S : Draw → ℕ → ℝ} (hS : ∀ e < 2 * stNets, Score e (x e) (S · e))
    (h : (1 : ℝ) / 10 ^ 9 < law.real {d | ∃ t : ℕ → ℕ, Test fun e => S (part (part d e) (t e % stTries)) e}) :
    (∀ e < 2 * stNets, size x e ≤ √(2 * stLuck (e / 2))) ∧ ∑ i ∈ range stNets, size x (2 * i) * size x (2 * i + 1) ≤ 1 := by
  obtain n0 | n0 := stNets.eq_zero_or_pos
  --> n0 : stNets = 0
  · simp [n0]
  --> n0 : stNets > 0
  obtain ⟨E, H, hE⟩ := exists_avg h (2 * stNets)
  --> E : (Draw → ℝ) → ℝ;  H : Avg (fun d => ∃ t, Test fun e => S (part (part d e) (t e % stTries)) e) E
  --> hE : ∀ (f : ℕ → Draw → ℝ), (∀ e < 2 * stNets, Luck (f e)) → (∑ e ∈ range (2 * stNets), E fun x => f e (part x e)) ≤ stLog
  choose! t ht using fun d (h : ∃ t : ℕ → ℕ, Test fun e => S (part (part d e) (t e % stTries)) e) => h
  --> t : Draw → ℕ → ℕ
  --> ht : ∀ (d : Draw), (∃ t, Test fun e => S (part (part d e) (t e % stTries)) e) → Test fun e => S (part (part d e) (t d e % stTries)) e
  obtain ⟨s, hs⟩ : ∃ s : ℕ → ℝ, ∀ e, E (fun d => S (part (part d e) (t d e % stTries)) e) = s e := ⟨_, fun _ => rfl⟩
  have S0 (d e he) := (hS e he).nonneg he (part (part d e) (t d e % stTries))
  --> S0 : ∀ (d : Draw), ∀ e < 2 * stNets, 0 ≤ S (part (part d e) (t d e % stTries)) e
  have s0 (e he) := (H.const 0).ge.trans ((H.mono _ _ fun d _ => S0 d e he).trans_eq (hs e))
  --> s0 : ∀ e < 2 * stNets, 0 ≤ s e
  have T : Test s := fun i hi => by simpa only [H.add, H.sum, H.mul, H.const, hs] using H.mono _ _ fun d hd => ht d hd i hi
  have (e) (he : e < 2 * stNets) : ∃ f, Luck f ∧ 0 ≤ E (f <| part · e) ∧
      ∀ κ, E (f <| part · e) ≤ κ → κ ≤ stLog → size x e ≤ exp (κ / stTop (e / 2) / 2) * √(s e) := by
    obtain ⟨X, hX, le⟩ := hS e he
    --> X : Draw → ℕ → ℕ → ℝ;  hX : Sound e 128 (x e) X
    --> le : ∀ (d : Draw), (fun x => S x e) d ≤ 2 → total e (X d) ≤ (fun x => S x e) d
    obtain ⟨f, h1, h2, h3⟩ := hX.luck (t · e) he H _ le_rfl
    --> f : Draw → ℝ;  h1 : Luck f;  h2 : 0 ≤ E fun x => f (part x e)
    --> h3 : ∀ (κ : ℝ), (E fun x => f (part x e)) ≤ κ → κ ≤ stLog → ∑ k ∈ range stLen, stW e k * x e k ≤ rexp (κ / stTop (e / 2)) * E fun d => ∑ k ∈ range stLen, stGain e k * piece e k (X (part (part d e) (t d e % stTries)))
    refine ⟨f, h1, h2, fun κ a b => ?_⟩
    --> κ : ℝ;  a : (E fun x => f (part x e)) ≤ κ;  b : κ ≤ stLog
    grw [size, h3 κ a b, exp_half, ← sqrt_mul (exp_pos _).le, ← hs, H.mono _ _ fun d hd => (total_eq ..).ge.trans (le _ ((ht d hd).le (S0 d) he).2.1)]
  choose! f hf k0 le using this
  --> f : ℕ → Draw → ℝ;  hf : ∀ e < 2 * stNets, Luck (f e)
  --> k0 : ∀ e < 2 * stNets, 0 ≤ E fun x => f e (part x e)
  --> le : ∀ e < 2 * stNets, ∀ (κ : ℝ), (E fun x => f e (part x e)) ≤ κ → κ ≤ stLog → size x e ≤ rexp (κ / stTop (e / 2) / 2) * √(s e)
  have k1 := hE f hf
  --> k1 : (∑ e ∈ range (2 * stNets), E fun x => f e (part x e)) ≤ stLog
  obtain ⟨κ, hκ⟩ : ∃ κ : ℕ → ℝ, ∀ e, E (fun d => f e (part d e)) = κ e := ⟨_, fun _ => rfl⟩
  simp only [hκ] at k0 k1 le
  --> k0 : ∀ e < 2 * stNets, 0 ≤ κ e;  k1 : ∑ x ∈ range (2 * stNets), κ x ≤ stLog
  --> le : ∀ e < 2 * stNets, ∀ (κ_1 : ℝ), κ e ≤ κ_1 → κ_1 ≤ stLog → size x e ≤ rexp (κ_1 / stTop (e / 2) / 2) * √(s e)
  have k2 (e he) := (single_le_sum (fun e he => k0 e (mem_range.1 he)) (mem_range.2 he : e ∈ _)).trans k1
  --> k2 : ∀ e < 2 * stNets, κ e ≤ stLog
  have pair (f : ℕ → ℝ) (n) : ∑ i ∈ range n, (f (2 * i) + f (2 * i + 1)) = ∑ e ∈ range (2 * n), f e := by
    induction n <;> simp only [Nat.mul_succ, sum_range_succ, add_assoc, mul_zero, sum_range_zero, *]
  have K0 : 0 < stLog := log_pos (by norm_num)
  refine ⟨fun e he => (le e he _ (k2 e he) le_rfl).trans (le_sqrt_of_sq_le ?_), ?_⟩
  --> e : ℕ;  he : e < 2 * stNets  ⊢ (rexp (stLog / stTop (e / 2) / 2) * √(s e)) ^ 2 ≤ 2 * stLuck (e / 2)
  · grw [← stLuck, mul_pow, sq_sqrt (s0 e he), sq, mul_right_comm, (T.le s0 he).2.2]
    --> ⊢ 0 ≤ stLuck (e / 2)
    exact (exp_pos _).le
  --> ⊢ ∑ i ∈ range stNets, size x (2 * i) * size x (2 * i + 1) ≤ 1
  have r0 := sub_nonneg.2 (T.le s0 (e := 0) (by omega)).1
  --> r0 : 0 ≤ 2 - ∑ e ∈ range (2 * stNets), s e
  trans ∑ i ∈ range stNets, (s (2 * i) + s (2 * i + 1) + (κ (2 * i) + κ (2 * i + 1)) / stLog * (2 - ∑ e ∈ range (2 * stNets), s e)) / 2
  swap
  --> ⊢ ∑ i ∈ range stNets, (s (2 * i) + s (2 * i + 1) + (κ (2 * i) + κ (2 * i + 1)) / stLog * (2 - ∑ e ∈ range (2 * stNets), s e)) / 2 ≤ 1
  · grw [← sum_div, sum_add_distrib, ← sum_mul, ← sum_div, pair, pair, k1, div_self K0.ne']
    --> ⊢ (∑ e ∈ range (2 * stNets), s e + 1 * (2 - ∑ e ∈ range (2 * stNets), s e)) / 2 ≤ 1
    linarith
  --> ⊢ … ≤ ∑ i ∈ range stNets, (s (2 * i) + s (2 * i + 1) + (κ (2 * i) + κ (2 * i + 1)) / stLog * (2 - ∑ e ∈ range (2 * stNets), s e)) / 2
  refine sum_le_sum fun i hi => ?_
  --> i : ℕ;  hi : i ∈ range stNets  ⊢ size x (2 * i) * size x (2 * i + 1) ≤ …
  have p (i) (hi : i ∈ range stNets) : 2 * i < 2 * stNets ∧ 2 * i + 1 < 2 * stNets := by rw [mem_range] at hi; /-> hi : i < stNets -/ omega
  have t0 (i hi) := add_nonneg (k0 _ (p i hi).1) (k0 _ (p i hi).2)
  --> t0 : ∀ i ∈ range stNets, 0 ≤ κ (2 * i) + κ (2 * i + 1)
  have t1 := (div_le_one K0).2 ((single_le_sum t0 hi).trans ((pair ..).trans_le k1))
  --> t1 : (κ (2 * i) + κ (2 * i + 1)) / stLog ≤ 1
  replace t0 := div_nonneg (t0 i hi) K0.le
  --> t0 : 0 ≤ (κ (2 * i) + κ (2 * i + 1)) / stLog
  obtain ⟨a, b⟩ := p i hi
  --> a : 2 * i < 2 * stNets;  b : 2 * i + 1 < 2 * stNets
  refine (mul_le_mul (le _ a _ le_rfl (k2 _ a)) (le _ b _ le_rfl (k2 _ b)) (sqrt_nonneg _) (by positivity)).trans ?_
  --> ⊢ rexp (κ (2 * i) / stTop (2 * i / 2) / 2) * √(s (2 * i)) * (rexp (κ (2 * i + 1) / stTop ((2 * i + 1) / 2) / 2) * √(s (2 * i + 1))) ≤ …
  have c := exp_chord (x := stLog / stTop i / 2) (sub_nonneg.2 t1) t0 (sub_add_cancel ..)
  --> c : rexp ((κ (2 * i) + κ (2 * i + 1)) / stLog * (stLog / stTop i / 2)) ≤ 1 - (κ (2 * i) + κ (2 * i + 1)) / stLog + (κ (2 * i) + κ (2 * i + 1)) / stLog * rexp (stLog / stTop i / 2)
  rw [← stLuck] at c
  --> c : … ≤ … + (κ (2 * i) + κ (2 * i + 1)) / stLog * stLuck i
  have m := two_mul_le_add_sq √(s (2 * i)) √(s (2 * i + 1))
  --> m : 2 * √(s (2 * i)) * √(s (2 * i + 1)) ≤ √(s (2 * i)) ^ 2 + √(s (2 * i + 1)) ^ 2
  rw [sq_sqrt (s0 _ a), sq_sqrt (s0 _ b), mul_assoc, ← le_div_iff₀' two_pos] at m
  --> m : √(s (2 * i)) * √(s (2 * i + 1)) ≤ (s (2 * i) + s (2 * i + 1)) / 2
  rw [mul_mul_mul_comm, ← exp_add, show 2 * i / 2 = i by omega, show (2 * i + 1) / 2 = i by omega]
  --> ⊢ rexp (κ (2 * i) / stTop i / 2 + κ (2 * i + 1) / stTop i / 2) * (√(s (2 * i)) * √(s (2 * i + 1))) ≤ …
  refine (mul_le_mul_of_nonneg (le_of_eq_of_le (congrArg exp ?_) c) m (exp_pos _).le (m.trans' (by positivity))).trans ?_
  --> ⊢ κ (2 * i) / stTop i / 2 + κ (2 * i + 1) / stTop i / 2 = (κ (2 * i) + κ (2 * i + 1)) / stLog * (stLog / stTop i / 2)
  · field_simp
  --> ⊢ (1 - (κ (2 * i) + κ (2 * i + 1)) / stLog + (κ (2 * i) + κ (2 * i + 1)) / stLog * stLuck i) * ((s (2 * i) + s (2 * i + 1)) / 2) ≤ …
  linarith [mul_le_mul_of_nonneg_left (T i (mem_range.1 hi)) t0]

end Stat

end

section -- Prob.Likely


namespace Prob
open MeasureTheory Chance

/-- The last conjunct of `Facts` is `Likely Passes`. -/
def Likely (P : Draw → Prop) : Prop := (1 : ℝ) / 10 ^ 9 < law.real {d | P d}

lemma Likely.mono {P Q : Draw → Prop} (h : Likely P) (hPQ : ∀ d, P d → Q d) : Likely Q :=
  lt_of_lt_of_le h (measureReal_mono hPQ)

lemma Likely.exists {P : Draw → Prop} (h : Likely P) : ∃ d, P d := by
  by_contra! hP
  --> hP : ∀ (d : Draw), ¬P d  ⊢ False
  norm_num [Likely, hP] at h

lemma Likely.of_part {P : Draw → Prop} (i : ℕ) (h : Likely fun d => P (part d i)) : Likely P :=
  lt_of_lt_of_le h (ENNReal.toReal_mono (measure_ne_top _ _) ((law_part i).measure_preimage_le {d | P d}))

end Prob

end

section -- Stat.Main




namespace Stat
open Chance Numerics1 Finset Zip

variable {W O : Type*} [Fintype W] [Fintype O] {d e n : ℕ} {S : Draw → ℝ}

theorem Sound.score [Plan.Holds] {x X} (h : Sound e n x X) (he : e < 2 * stNets) (hn : n ≤ 128)
    (hS : ∀ d, S d ≤ 2 → total e (X d) ≤ S d) : Score e x S :=
  ⟨X, ⟨h.past.mono hn, h.nonneg, fun k hk => (h.above k hk).mono (Plan.Holds.piece e he k hk).2.2.1 hn
    (fun d => piece_nonneg he hk (h.nonneg d)) fun _ => le_rfl⟩, hS⟩

/-- The case without Freivalds checks.  `N` is the squared norm in which errors are measured. -/
theorem Stages.score [Plan.Holds] {y : W → ℝ} {Z} (h : Stages e d y Z) (D : Hex.Ten (Fin d) W W) (M : Matrix O W ℝ) (he : e < 2 * stNets)
    (hn : stK e ≤ 128) {N : (W → ℝ) → ℝ} (N0 : ∀ z, 0 ≤ N z) (hN : ∀ k z, mass D M k z ≤ stDecay e k * N z)
    (hS : ∀ dr, S dr ≤ 2 → ∑ k ∈ range stLen, stWT e k * seen D M e (Z dr) k (stAt e k)
      + ∑ i ∈ range (stK e), stWE e i * error D N e dr (Z dr) i ≤ S dr) : Score e (mass D M · y) S := by
  refine (h.sound D M he le_rfl (X := fun dr c j => if c = 0 then seen D M e (Z dr) j (stAt e j) else if j < stK e then error D N e dr (Z dr) j else 0)
    (fun x y H => funext₂ fun c j => ite_congr rfl (fun _ => ?_) fun _ => ite_congr rfl (fun hj => (h.past_error D N hj).mono hj x y H) fun _ => rfl)
    (fun _ _ _ => ite_nonneg (sum_nonneg fun _ _ => (form_mass ..).nonneg _) (ite_nonneg (sum_nonneg fun _ _ => N0 _) le_rfl))
    (fun _ _ => le_rfl) fun dr k i hi => ?_).score he hn fun dr H => le_of_eq_of_le ?_ (hS dr H)
  --> h : Stages e d y✝ Z;  x y : Draw;  H : ∀ j < stK e, skProbe x j = skProbe y j;  c j : ℕ;  x✝ : c = 0
  --> ⊢ seen D M e (Z x) j (stAt e j) = seen D M e (Z y) j (stAt e j)
  · simp only [seen, (h.past (stAt e j) (min_le_right ..)).mono (min_le_right ..) x y H]
  --> dr : Draw;  k i : ℕ;  hi : i < stK e
  --> ⊢ error D (mass D M k) e dr (Z dr) i ≤ stDecay e k * if 1 = 0 then seen D M e (Z dr) i (stAt e i) else if i < stK e then error D N e dr (Z dr) i else 0
  · rw [if_neg one_ne_zero, if_pos hi, error, error, mul_sum]
    --> ⊢ ∑ m ∈ range (stR e (i + 1)), mass D M k (Z dr (i + 1) m - next D dr e i (Z dr i) m) ≤ ∑ i_1 ∈ range (stR e (i + 1)), stDecay e k * N (Z dr (i + 1) i_1 - next D dr e i (Z dr i) i_1)
    exact sum_le_sum fun _ _ => hN ..
  --> dr : Draw;  H : S dr ≤ 2
  --> ⊢ (total e fun c j => if c = 0 then seen D M e (Z dr) j (stAt e j) else if j < stK e then error D N e dr (Z dr) j else 0) = ∑ k ∈ range stLen, stWT e k * seen D M e (Z dr) k (stAt e k) + ∑ i ∈ range (stK e), stWE e i * error D N e dr (Z dr) i
  · exact congrArg (_ + ·) (sum_congr rfl fun i hi => congrArg _ (by exact if_pos (mem_range.1 hi)))

lemma lane (f : ℕ → ℝ) : (fun e => if stLane (stSlot e) = e ∧ e < 2 * stNets then if stLane (stSlot e) < 2 * stNets then f (stLane (stSlot e)) else 0 else f e) = f :=
  funext fun e => ite_eq_right_iff.2 fun h => by rw [h.1, if_pos h.2]

theorem result [Run.Holds] {x : ℕ → ℕ → ℝ} (hS : ∀ e < 2 * stNets, Score e (x e) (stRun · e)) :
    (∀ e < 2 * stNets, size x e ≤ √(2 * stLuck (e / 2))) ∧ ∑ i ∈ range stNets, size x (2 * i) * size x (2 * i + 1) ≤ 1 :=
  have k {d} {t : ℕ → ℕ} {F S : ℕ → ℝ} (h : Test S) (hF : F = fun e => stRun (part (part d e) 0) e)
      (hS : S = fun e => if t e % stTries = 0 then F e else stRun (part (part d e) (t e % stTries)) e) :
      ∃ t : ℕ → ℕ, Test fun e => stRun (part (part d e) (t e % stTries)) e :=
    ⟨t, (hS.trans (funext fun e => ite_eq_right_iff.2 fun k => by rw [k, hF])).subst h⟩
  share hS (Prob.Likely.mono Run.Holds.pass fun _ h => k ((@Ne.ite_eq_left_iff _ _ (_) _ _ one_ne_zero).1 h) (lane _) (lane _))

end Stat

end

section -- Fv.Check


namespace Stat
open Chance Numerics1 Finset Zip

variable {W O κ : Type*} [Fintype W] [Fintype O] [Fintype κ] {d e n : ℕ} {S : Draw → ℝ}

lemma piece_smul (e k : ℕ) (a : ℝ) (X : ℕ → ℕ → ℝ) : piece e k (a * X · ·) = a * piece e k X := by
  simp only [piece, mul_left_comm _ a, ← mul_sum, mul_add]

/-- The statistics `B` need not be known, if one check estimates a bound `U` on their total. -/
lemma Sound.lump [Plan.Holds] {x} {A B : Draw → ℕ → ℕ → ℝ} (h : Sound e n x fun dr c j => A dr c j + B dr c j) (he : e < 2 * stNets) (hn : n < 128)
    (hP : stChecks 1 ≠ 0) (pA : Past n A) (pB : Past n B) (pos : ∀ dr c j, 0 ≤ A dr c j ∧ 0 ≤ B dr c j) (U : Draw → ℝ) (F : Draw → (ℕ → ℕ → ℝ) → ℝ)
    (pU : Past n U) (pF : Past n F) (U0 : ∀ dr, 0 ≤ U dr) (F0 : ∀ dr y, 0 ≤ F dr y) (hU : ∀ dr, total e (B dr) ≤ U dr)
    (hQ : ∀ dr, 0 < U dr → Col 1 fun y => (U dr)⁻¹ * F dr fun c t => probe' y ((256 * c + t) % 65536))
    (hS : ∀ dr, S dr ≤ 2 → total e (A dr) + stTrust 1 * ∑ m ∈ range (stChecks 1), F dr (G' dr n m) ≤ S dr) : Score e x S := by
  let Q (dr y) := F dr fun c t => probe' y ((256 * c + t) % 65536)
  have pQ : Past n Q := fun x y H => by simp only [Q, pF x y H]
  have Q0 (dr y) : 0 ≤ Q dr y := F0 ..
  have k (dr) := sub_nonneg.2 (div_self_le_one (U dr))
  --> k : ∀ (dr : Draw), 0 ≤ 1 - U dr / U dr
  replace h : Sound e n x fun dr c j => A dr c j + (1 - U dr / U dr) * B dr c j + U dr / U dr * B dr c j := by
    simpa only [add_assoc, ← add_mul, sub_add_cancel, one_mul] using h
  refine (h.check he 1 one_lt_two hP (fun dr y c j => (U dr)⁻¹ * Q dr y * B dr c j) (fun x y H => by simp only [pA x y H, pB x y H, pU x y H])
    (fun x y H => by simp only [pQ x y H, pB x y H, pU x y H]) (fun x y H => ?_) (fun dr c j => ?_) (fun dr k _ p => ?_) fun _ _ _ => rfl).score he hn
    fun dr H => le_trans ?_ (hS dr H)
  --> h : Sound e n x✝ fun dr c j => A dr c j + (1 - U dr / U dr) * B dr c j + U dr / U dr * B dr c j
  --> x y : Draw;  H : ∀ j < n + 1, skProbe x j = skProbe y j
  --> ⊢ (fun x_1 x_2 => A x x_1 x_2 + (1 - U x / U x) * B x x_1 x_2 + stTrust 1 * ∑ m ∈ range (stChecks 1), (U x)⁻¹ * Q x (Chance.part (Chance.part x n) m) * B x x_1 x_2) = fun x x_1 => A y x x_1 + (1 - U y / U y) * B y x x_1 + stTrust 1 * ∑ m ∈ range (stChecks 1), (U y)⁻¹ * Q y (Chance.part (Chance.part y n) m) * B y x x_1
  · have K (j) (h : j < n) := H j (by omega)
    --> K : ∀ j < n, skProbe x j = skProbe y j
    simp only [pA x y K, pB x y K, pU x y K, pQ x y K]
    --> ⊢ (fun x_1 x_2 => A y x_1 x_2 + (1 - U y / U y) * B y x_1 x_2 + stTrust 1 * ∑ x_3 ∈ range (stChecks 1), (U y)⁻¹ * Q y (Chance.part (Chance.part x n) x_3) * B y x_1 x_2) = …
    exact funext₂ fun _ _ => congrArg (_ + _ * ·) (sum_congr rfl fun m hm => by
      --> h : Sound e n x✝² fun dr c j => A dr c j + (1 - U dr / U dr) * B dr c j + U dr / U dr * B dr c j
      --> m : ℕ;  hm : m ∈ range (stChecks 1)
      --> ⊢ (U y)⁻¹ * Q y (Chance.part (Chance.part x n) m) * B y x✝¹ x✝ = … * B y x✝¹ x✝
      simp only [← G'_eq (Plan.Holds.checks 1 one_lt_two).1 hm, G', H n n.lt_succ_self, Q])
  --> dr : Draw;  c j : ℕ
  --> ⊢ 0 ≤ A dr c j + (1 - U dr / U dr) * B dr c j ∧ 0 ≤ U dr / U dr * B dr c j ∧ ∀ (y : Draw), 0 ≤ (U dr)⁻¹ * Q dr y * B dr c j
  · obtain ⟨a, b⟩ := pos dr c j
    --> a : 0 ≤ A dr c j;  b : 0 ≤ B dr c j
    have := U0 dr
    --> this : 0 ≤ U dr
    exact ⟨add_nonneg a (mul_nonneg (k dr) b), by positivity, fun y => by have := Q0 dr y; /-> y : Draw;  this : 0 ≤ Q dr y -/ positivity⟩
  --> dr : Draw;  k : ℕ;  x✝ : k < stLen;  p : 0 < piece e k fun c j => U dr / U dr * B dr c j
  --> ⊢ Col 1 fun y => (piece e k fun c j => U dr / U dr * B dr c j)⁻¹ * piece e k fun c j => (U dr)⁻¹ * Q dr y * B dr c j
  · simp only [piece_smul] at p ⊢
    --> p : 0 < U dr / U dr * piece e k (B dr)
    --> ⊢ Col 1 fun y => (U dr / U dr * piece e k (B dr))⁻¹ * ((U dr)⁻¹ * Q dr y * piece e k (B dr))
    obtain ⟨a, b⟩ := mul_ne_zero_iff.1 p.ne'
    --> a : U dr / U dr ≠ 0;  b : piece e k (B dr) ≠ 0
    replace a := (div_ne_zero_iff.1 a).1
    --> a : U dr ≠ 0
    simpa only [div_self a, one_mul, inv_mul_eq_div (piece ..), mul_div_cancel_right₀ _ b] using hQ dr ((U0 dr).lt_of_ne' a)
  --> dr : Draw;  H : S dr ≤ 2
  --> ⊢ (total e fun x x_1 => A dr x x_1 + (1 - U dr / U dr) * B dr x x_1 + stTrust 1 * ∑ m ∈ range (stChecks 1), (U dr)⁻¹ * Q dr (Chance.part (Chance.part dr n) m) * B dr x x_1) ≤ total e (A dr) + stTrust 1 * ∑ m ∈ range (stChecks 1), F dr (G' dr n m)
  have V0 := mul_nonneg (Plan.Holds.checks 1 one_lt_two).2.1 (sum_nonneg' (s := range (stChecks 1)) fun m => Q0 dr (part (part dr n) m))
  --> V0 : 0 ≤ stTrust 1 * ∑ i ∈ range (stChecks 1), Q dr (Chance.part (Chance.part dr n) i)
  simp only [← sum_mul, ← mul_sum, mul_assoc, mul_left_comm (stTrust 1) _⁻¹]
  --> ⊢ (total e fun x x_1 => … + (U dr)⁻¹ * (stTrust 1 * ((∑ i ∈ range (stChecks 1), Q dr (Chance.part (Chance.part dr n) i)) * B dr x x_1))) ≤ …
  rw [sum_congr rfl (f := fun m => F dr (G' dr n m)) (g := fun m => Q dr (part (part dr n) m))
    fun m hm => congrArg _ (funext₂ (G'_eq (Plan.Holds.checks 1 one_lt_two).1 hm dr n))]
  --> ⊢ … ≤ total e (A dr) + stTrust 1 * ∑ m ∈ range (stChecks 1), Q dr (Chance.part (Chance.part dr n) m)
  simp only [← mul_assoc (stTrust 1)]
  --> ⊢ (total e fun x x_1 => … + (U dr)⁻¹ * ((stTrust 1 * ∑ i ∈ range (stChecks 1), …) * B dr x x_1)) ≤ total e (A dr) + stTrust 1 * ∑ i ∈ range (stChecks 1), Q dr (Chance.part (Chance.part dr n) i)
  generalize stTrust 1 * _ = V at V0 ⊢
  --> V : ℝ;  V0 : 0 ≤ V  ⊢ (total e fun x x_1 => … + (U dr)⁻¹ * (V * B dr x x_1)) ≤ total e (A dr) + V
  have lin (a : ℝ) : total e (fun c j => A dr c j + a * B dr c j) = total e (A dr) + a * total e (B dr) := by
    simp only [total, mul_add, sum_add_distrib, mul_left_comm _ a, ← mul_sum]; /-> ⊢ ∑ x ∈ range stLen, stWT e x * A dr 0 x + a * ∑ i ∈ range stLen, stWT e i * B dr 0 i + (∑ x ∈ range (stK e), stWE e x * A dr 1 x + a * ∑ i ∈ range (stK e), stWE e i * B dr 1 i) = ∑ x ∈ range stLen, stWT e x * A dr 0 x + ∑ x ∈ range (stK e), stWE e x * A dr 1 x + (a * ∑ k ∈ range stLen, stWT e k * B dr 0 k + a * ∑ i ∈ range (stK e), stWE e i * B dr 1 i) -/ ring
  simp only [← mul_assoc, add_assoc, ← add_mul, lin]
  --> ⊢ total e (A dr) + (1 - U dr / U dr + (U dr)⁻¹ * V) * total e (B dr) ≤ total e (A dr) + V
  have := U0 dr
  --> this : 0 ≤ U dr
  have := k dr
  --> this : 0 ≤ 1 - U dr / U dr
  grw [hU]
  --> ⊢ total e (A dr) + (1 - U dr / U dr + (U dr)⁻¹ * V) * U dr ≤ total e (A dr) + V
  obtain z | z := eq_or_ne (U dr) 0 <;> simp [z, V0, mul_right_comm _ V]

/-- `E dr i m` has the weighted errors of column `m` of stage `i`.  Stage 0 pays for `v`, which is added to piece 0 together with `w`. -/
theorem Stages.checked [Plan.Holds] {y : W → ℝ} {Z} (h : Stages e d y Z) (D : Hex.Ten (Fin d) W W) (M : Matrix O W ℝ) (he : e < 2 * stNets)
    (hK : stK e < 128) (hC : ∑ i ∈ range (stK e + 1), stR e i ≤ 512) (hn : n ≤ 4096) (hP : stChecks 1 ≠ 0) (hL : 0 < stLen)
    {N : (W → ℝ) → ℝ} (N0 : ∀ z, 0 ≤ N z) (hN : ∀ k z, mass D M k z ≤ stDecay e k * N z) {v w : ℝ} (hv : 0 ≤ v) (hw : 0 ≤ w)
    (E : Draw → ℕ → ℕ → κ → Fin n → ℝ) (pE : Past (stK e) E)
    (hE : ∀ dr, stWT e 0 * v + ∑ i ∈ range (stK e), stWE e i * error D N e dr (Z dr) i ≤ ∑ i ∈ range (stK e + 1), ∑ m ∈ range (stR e i), ∑ k, ∑ b, E dr i m k b ^ 2)
    (hS : ∀ dr, S dr ≤ 2 → ∑ k ∈ range stLen, stWT e k * seen D M e (Z dr) k (stAt e k) + stWT e 0 * w + stTrust 1 * ∑ j ∈ range (stChecks 1), ∑ k,
      (∑ i ∈ range (stK e + 1), ∑ m ∈ range (stR e i), G' dr (stK e) j 0 (∑ l ∈ range i, stR e l + m) * ∑ b : Fin n, G' dr (stK e) j 2 b * E dr i m k b) ^ 2 ≤ S dr) :
    Score e (fun k => mass D M k y + if k = 0 then v + w else 0) S := by
  let A (dr : Draw) (c j : ℕ) := if c = 0 then seen D M e (Z dr) j (stAt e j) + if j = 0 then w else 0 else 0
  let B (dr : Draw) (c j : ℕ) := if c = 0 then if j = 0 then v else 0 else if j < stK e then error D N e dr (Z dr) j else 0
  have pA : Past (stK e) A := fun x y H => by simp only [A, seen, fun j => (h.past (stAt e j) (min_le_right ..)).mono (min_le_right ..) x y H]
  have pB : Past (stK e) B := fun x y H => funext₂ fun c j => ite_congr rfl (fun _ => rfl) (fun _ => ite_congr rfl (fun hj => (h.past_error D N hj).mono hj x y H) fun _ => rfl)
  have pos (dr c j) : 0 ≤ A dr c j ∧ 0 ≤ B dr c j := ⟨ite_nonneg (add_nonneg (sum_nonneg fun _ _ => (form_mass ..).nonneg _) (ite_nonneg hw le_rfl)) le_rfl,
    ite_nonneg (ite_nonneg hv le_rfl) (ite_nonneg (sum_nonneg fun _ _ => N0 _) le_rfl)⟩
  have s := h.sound D M he le_rfl (X := fun dr c j => A dr c j + B dr c j) (fun x y H => by simp only [pA x y H, pB x y H])
    (fun _ _ _ => (pos ..).elim add_nonneg) (fun _ _ => le_add_of_le_of_nonneg (le_add_of_nonneg_right (ite_nonneg hw le_rfl)) (pos ..).2)
    fun dr k i hi => by simpa only [A, B, one_ne_zero, if_false, if_pos hi, zero_add, error, mul_sum] using sum_le_sum fun _ _ => hN ..
  --> s : Sound e (stK e) (fun x => mass D M x y) fun dr c j => A dr c j + B dr c j
  have s' : Sound e (stK e) (fun k => mass D M k y + if k = 0 then v + w else 0) _ := ⟨s.past, s.nonneg, fun k hk => by
    --> k : ℕ;  hk : k < stLen
    --> ⊢ Above (stQ (stLevel e k)) (mass D M k y + if k = 0 then v + w else 0) (stK e) fun d => piece e k fun c j => A d c j + B d c j
    obtain _ | k := k
    --> hk : 0 < stLen
    --> ⊢ Above (stQ (stLevel e 0)) (mass D M 0 y + if 0 = 0 then v + w else 0) (stK e) fun d => piece e 0 fun c j => A d c j + B d c j
    · refine fun hx => (Mean.const (pw_pos ..).le).mono (fun _ => pw_anti (zero_le_one.trans (Plan.Holds.piece e he 0 hk).2.2.1) one_pos
        (le_add_of_le_of_nonneg ((one_le_div hx).2 ?_) (by positivity))) (le_add_of_le_of_nonneg (by simp [stPow]) (by positivity))
      --> hx : 0 < mass D M 0 y + if 0 = 0 then v + w else 0;  x✝ : Draw
      --> ⊢ (mass D M 0 y + if 0 = 0 then v + w else 0) ≤ (fun d => piece e 0 fun c j => A d c j + B d c j) x✝
      simp [piece, stAt, A, B, stA, stProd, stRest, seen, (Plan.Holds.cols e he).1, h.start, add_assoc, add_comm v]
    --> hk : k + 1 < stLen
    --> ⊢ Above (stQ (stLevel e (k + 1))) (mass D M (k + 1) y + if k + 1 = 0 then v + w else 0) (stK e) fun d => piece e (k + 1) fun c j => A d c j + B d c j
    · simpa using s.above _ hk⟩
  --> s' : Sound e (stK e) (fun k => mass D M k y + if k = 0 then v + w else 0) fun dr c j => A dr c j + B dr c j
  let ι := (i : Fin (stK e + 1)) × Fin (stR e i)
  let f (p : ι) := ∑ l ∈ range p.1, stR e l + p.2
  have hf (p) : f p = finSigmaFinEquiv p := by rw [finSigmaFinEquiv_apply]; /-> ⊢ f p = ∑ i, stR e ↑(Fin.castLE ⋯ i) + ↑p.snd -/ exact congrArg (· + _) (sum_range _)
  have f1 (p) : f p < 512 := hf p ▸ (Fin.isLt _).trans_le ((sum_range _).ge.trans hC)
  let Q (dr) (g : ι → ℝ) (h : Fin n → ℝ) := ∑ k, (∑ p, g p * ∑ b, h b * E dr p.1 p.2 k b) ^ 2
  refine s'.lump he hK hP pA pB pos (fun dr => ∑ p : ι, ∑ k, ∑ b, E dr p.1 p.2 k b ^ 2) (fun dr g => Q dr (g 0 <| f ·) (g 2 ·))
    (fun x y H => by simp only [pE x y H]) (fun x y H => by simp only [Q, pE x y H]) (fun _ => by positivity) (fun _ _ => by positivity)
    (fun dr => le_of_eq_of_le ?_ ((hE dr).trans_eq ?_)) (fun dr p => ?_) fun dr H => le_of_eq_of_le (congrArg₂ (· + _ * ·) ?_ ?_) (hS dr H)
  --> dr : Draw  ⊢ total e (B dr) = stWT e 0 * v + ∑ i ∈ range (stK e), stWE e i * error D N e dr (Z dr) i
  · exact congrArg₂ _ (by simp [B, hL]) (sum_congr rfl fun i hi => by simp [B, mem_range.1 hi])
  --> dr : Draw
  --> ⊢ ∑ i ∈ range (stK e + 1), ∑ m ∈ range (stR e i), ∑ k, ∑ b, E dr i m k b ^ 2 = ∑ p, ∑ k, ∑ b, E dr (↑p.fst) (↑p.snd) k b ^ 2
  · simp only [ι, Fintype.sum_sigma, sum_range]
  --> dr : Draw;  p : 0 < ∑ p, ∑ k, ∑ b, E dr (↑p.fst) (↑p.snd) k b ^ 2
  --> ⊢ Col 1 fun y => (∑ p, ∑ k, ∑ b, E dr (↑p.fst) (↑p.snd) k b ^ 2)⁻¹ * Q dr (fun x => (fun c t => probe' y ((256 * c + t) % 65536)) 0 (f x)) fun x => (fun c t => probe' y ((256 * c + t) % 65536)) 2 ↑x
  · have inj : (fun p => (256 * 0 + f p) % 65536).Injective := fun p q H => finSigmaFinEquiv.injective (Fin.ext (by
      --> p q : ι;  H : (fun p => (256 * 0 + f p) % 65536) p = (fun p => (256 * 0 + f p) % 65536) q
      --> ⊢ ↑(finSigmaFinEquiv p) = ↑(finSigmaFinEquiv q)
      rw [← hf, ← hf]; have := f1 p; have := f1 q; beta_reduce at H; /-> H : (256 * 0 + f p) % 65536 = (256 * 0 + f q) % 65536;  this✝ : f p < 512;  this : f q < 512  ⊢ f p = f q -/ omega))
    refine col_pair (Q := (_ * Q dr · ·)) inj (by simp only [ι, Fintype.card_sigma, Fintype.card_fin, ← sum_range]; /-> ⊢ ∑ i ∈ range (stK e + 1), stR e i ≤ 4096 -/ omega)
      (fun s t H => by ext; omega) (by simp; omega) (fun p _ => by have := f1 p; /-> p : ι;  x✝ : Fin n;  this : f p < 512  ⊢ (256 * 0 + f p) % 65536 ≠ (256 * 2 + ↑x✝) % 65536 -/ omega)
      (fun _ => (Form.sum fun _ _ => .sq _).smul (inv_pos.2 p).le) (fun g => (Form.sum fun k _ => ?_).smul (inv_pos.2 p).le) ?_
    --> g : ι → ℝ;  k : κ;  x✝ : k ∈ univ
    --> ⊢ Form fun x2 => (∑ p, g p * ∑ b, x2 b * E dr (↑p.fst) (↑p.snd) k b) ^ 2
    · simp only [mul_sum, mul_left_comm (g _), sum_comm (γ := ι)]
      --> ⊢ Form fun x2 => (∑ y, ∑ x, x2 y * (g x * E dr (↑x.fst) (↑x.snd) k y)) ^ 2
      simpa only [mul_sum] using Form.sq fun b => ∑ p, g p * E dr p.1 p.2 k b
    --> ⊢ (tr fun h => tr fun x => (∑ p, ∑ k, ∑ b, E dr (↑p.fst) (↑p.snd) k b ^ 2)⁻¹ * Q dr x h) = 1
    · simp only [tr, Q, Pi.single_apply, boole_mul, Fintype.sum_ite_eq', ← mul_sum, sum_comm (γ := Fin n)]
      --> ⊢ (∑ p, ∑ k, ∑ b, E dr (↑p.fst) (↑p.snd) k b ^ 2)⁻¹ * ∑ x, ∑ y, ∑ x_1, E dr (↑x.fst) (↑x.snd) y x_1 ^ 2 = 1
      exact inv_mul_cancel₀ p.ne'
  --> dr : Draw;  H : S dr ≤ 2
  --> ⊢ total e (A dr) = ∑ k ∈ range stLen, stWT e k * seen D M e (Z dr) k (stAt e k) + stWT e 0 * w
  · simp [total, A, mul_add, sum_add_distrib, hL]
  --> dr : Draw;  H : S dr ≤ 2
  --> ⊢ (∑ m ∈ range (stChecks 1), Q dr (fun x => G' dr (stK e) m 0 (f x)) fun x => G' dr (stK e) m 2 ↑x) = ∑ j ∈ range (stChecks 1), ∑ k, (∑ i ∈ range (stK e + 1), ∑ m ∈ range (stR e i), G' dr (stK e) j 0 (∑ l ∈ range i, stR e l + m) * ∑ b, G' dr (stK e) j 2 ↑b * E dr i m k b) ^ 2
  · simp only [Q, f, ι, Fintype.sum_sigma, sum_range]

end Stat

end

section -- Fv.Digits



/-! Vectors of digits, and their exact inner products. -/

namespace Fv
open Numerics1 Finset

open Lean in
elab "back% " f:term : term => do
  let f ← instantiateMVars (← Elab.Term.elabTermAndSynthesize f (← mkArrow Nat.mkType Nat.mkType))
  return (List.range' 1 15).foldl (fun s r => mkNatAdd (f.beta #[mkNatLit r]) s) (f.beta #[mkNatLit 0])

lemma back_sum (f : ℕ → ℕ) : (back% f) = ∑ r ∈ range 16, f r := by simp only [sum_range_succ_comm, sum_range_zero, add_zero]

lemma back_eq (f : ℕ → ℕ → ℕ) (k l : ℕ) :
    (back% fun r => f (max (16 * k + 15) 15 - r) (max (16 * l + 15) 15 - r)) = ∑ r ∈ range 16, f (16 * k + r) (16 * l + r) := by
  rw [back_sum fun r => f (max (16 * k + 15) 15 - r) (max (16 * l + 15) 15 - r), ← sum_range_reflect]
  --> ⊢ ∑ j ∈ range 16, f (max (16 * k + 15) 15 - (16 - 1 - j)) (max (16 * l + 15) 15 - (16 - 1 - j)) = …
  exact sum_congr rfl fun r hr => by rw [mem_range] at hr; /-> r : ℕ;  hr : r < 16  ⊢ f (max (16 * k + 15) 15 - (16 - 1 - r)) (max (16 * l + 15) 15 - (16 - 1 - r)) = f (16 * k + r) (16 * l + r) -/ apply congrArg₂ <;> omega

def fvWino (x : ℕ) : ℕ := x % 4294967296 * (x / 4294967296)

def fvStep (r a b t : ℕ) : ℕ := r * (a % 134217728 + b / 134217728) + t / 134217728 + (2305842992100933632 - r * 51539607552)

structure Arr (L : ℕ) (T S P : ℕ → ℕ) (N A : ℕ → ℕ → ℕ) (D : ℕ → ℕ → ℕ → ℕ → ℕ) (V : ℕ → ℕ → ℕ → ℝ) : Prop where
  sum : S = fun k => if (back% fun r => T (16 * P k + r) % 4294967296 / 134217728 + T (16 * P k + r) / 576460752303423488) = 0
    then back% fun r => fvWino (T (16 * P k + r) + 288230376218820608) else 0
  dig : D = fun f h i a => if a < 32 * N h i ∧ S (A h i + a / 32) ≠ 0 then fvHalf (T (16 * P (A h i + a / 32) + a / 2 % 16)) (a + f) else 67108864
  raw : V = fun f h a => ∑ i ∈ range L, fvTerm i (D f h i a) 67108864

variable {L L' k l h i a w r u v : ℕ} {T S P T' S' P' : ℕ → ℕ} {N N' A A' : ℕ → ℕ → ℕ} {D D' F : ℕ → ℕ → ℕ → ℕ → ℕ} {V V' : ℕ → ℕ → ℕ → ℝ} {G : ℕ → ℕ → ℕ → ℕ} {H : ℕ → ℕ → ℝ}

lemma term_eq (k x o) : fvTerm k x o = fvBase k * (x - o) := by
  unfold fvTerm
  --> ⊢ (if x = o then 0 else if o < x then fvBase k * ↑(x - o) else -(fvBase k * ↑(o - x))) = fvBase k * (↑x - ↑o)
  split_ifs with h g
  --> h : x = o  ⊢ 0 = fvBase k * (↑x - ↑o)
  exacts [by simp [h], by rw [Nat.cast_sub g.le], by rw [Nat.cast_sub (not_lt.1 g)]; /-> h : ¬x = o;  g : ¬o < x  ⊢ -(fvBase k * (↑o - ↑x)) = fvBase k * (↑x - ↑o) -/ ring]

noncomputable def high (t : ℕ) : ℝ := (t / 134217728 : ℕ)

lemma low_eq (t : ℕ) : ((t % 134217728 : ℕ) : ℝ) = t - 134217728 * high t := eq_sub_of_add_eq (by unfold high; norm_cast; /-> ⊢ t % 134217728 + 134217728 * (t / 134217728) = t -/ omega)

lemma step_eq {b t x} (hr : r ≤ 524288) (h : x = fvStep r a b t % 134217728) :
    x = r * (a - 134217728 * high a + high b) + high t + (2305842992100933632 - r * 51539607552) - 134217728 * high (fvStep r a b t) := by
  rw [h, low_eq, ← low_eq a, sub_left_inj, fvStep, Nat.cast_add, Nat.cast_sub (by omega)]
  --> ⊢ ↑(r * (a % 134217728 + b / 134217728) + t / 134217728) + (↑2305842992100933632 - ↑(r * 51539607552)) = ↑r * (↑(a % 134217728) + high b) + high t + …
  simp [high]

lemma high_off : high 6917529027641081856 = 51539607552 ∧ high 2305843009213693952 = 17179869184 := by simp [high]

lemma fits3 {a x : ℕ → ℕ} (hr : r ≤ 524288) (h : fvFits3 r (a 0) (a 1) (a 2) (x 0) (x 1) (x 2) (x 3) (x 4) = 0) :
    (∀ l < 3, a l < 18446744073709551615) ∧ ∑ i ∈ range 5, fvBase i * (x i - 67108864) = r * ∑ l ∈ range 3, fvBase l * (a l - 6917529027641081856) := by
  obtain ⟨ok, h0, h1, h2, h3, h4, h⟩ := zero_ne_one.ite_eq_left_iff.1 h
  --> ok : a 0 < 18446744073709551615 ∧ a 1 < 18446744073709551615 ∧ a 2 < 18446744073709551615
  --> h0 : x 0 = (r * (a 0 % 134217728 + 6917529027641081856 / 134217728) + 2305843009213693952 / 134217728 + (2305842992100933632 - r * 51539607552)) % 134217728
  --> h1 : x 1 = (r * (a 1 % 134217728 + a 0 / 134217728) + (r * (a 0 % 134217728 + 6917529027641081856 / 134217728) + 2305843009213693952 / 134217728 + (2305842992100933632 - r * 51539607552)) / 134217728 + (2305842992100933632 - r * 51539607552)) % 134217728
  --> h2 : x 2 = (r * (a 2 % 134217728 + a 1 / 134217728) + (r * (a 1 % 134217728 + a 0 / 134217728) + (r * (a 0 % 134217728 + 6917529027641081856 / 134217728) + 2305843009213693952 / 134217728 + (2305842992100933632 - r * 51539607552)) / 134217728 + (2305842992100933632 - r * 51539607552)) / 134217728 + (2305842992100933632 - r * 51539607552)) % 134217728
  refine ⟨fun l hl => by interval_cases l <;> simp only [ok], ?_⟩
  --> ⊢ ∑ i ∈ range 5, fvBase i * (↑(x i) - 67108864) = ↑r * ∑ l ∈ range 3, fvBase l * (↑(a l) - 6917529027641081856)
  simp only [sum_range_succ, sum_range_zero, step_eq hr h0, step_eq hr h1, step_eq hr h2, step_eq hr h3, step_eq hr h4, (high.eq_1 _).trans (congrArg _ h), high_off, fvBase, fvStep]
  ring

lemma fits5 {a x : ℕ → ℕ} (hr : r ≤ 524288) (h : fvFits5 r (a 0) (a 1) (a 2) (a 3) (a 4) (x 0) (x 1) (x 2) (x 3) (x 4) (x 5) = 0) :
    (∀ l < 5, a l < 18446744073709551615) ∧ ∑ i ∈ range 6, fvBase i * (x i - 67108864) = r * ∑ l ∈ range 5, fvBase l * (a l - 6917529027641081856) := …  -- left out, as it's much like another proof

/-- `x - o` is `y`, unless `x` signals a failure. -/
def Good (x o : ℕ) (y : ℝ) : Prop := x < 18446744073709551615 → x - o = y

lemma centre (x y m : ℕ) : Good (fvCentre x y m) 1152921504606846976 ((x + y : ℕ) - m * 144115188075855872) := by
  dsimp only [Good, fvCentre]
  rw [sub_eq_sub_iff_add_eq_add]
  split <;> norm_cast <;> omega

lemma wino {x y : ℕ} (hx : x % 4294967296 / 134217728 + x / 576460752303423488 = 0) (hy : y % 4294967296 / 134217728 + y / 576460752303423488 = 0) :
    ∃ z : ℕ, fvWino (x + y) + 27021597764222976 = fvWino (x + 288230376218820608) + fvWino (y + 288230376218820608) + z ∧
    ∑ f ∈ range 2, (fvHalf x (f + 1) - 67108864 : ℝ) * (fvHalf y f - 67108864) = z - 9007199254740992 := by
  have k {x y : ℕ} (h : x % 4294967296 + y % 4294967296 < 4294967296) : fvWino (x + y) = (fvHalf x 0 + fvHalf y 0) * (fvHalf x 1 + fvHalf y 1) :=
    congrArg₂ _ (by simp [fvHalf]; omega) (by simp [fvHalf]; /-> hx : x✝ % 4294967296 / 134217728 + x✝ / 576460752303423488 = 0;  hy : y✝ % 4294967296 / 134217728 + y✝ / 576460752303423488 = 0;  h : x % 4294967296 + y % 4294967296 < 4294967296  ⊢ (x + y) / 4294967296 = x / 4294967296 + y / 4294967296 -/ omega)
  have lt : fvHalf x 0 ≤ 134217728 ∧ fvHalf x 1 ≤ 134217728 ∧ fvHalf y 0 ≤ 134217728 ∧ fvHalf y 1 ≤ 134217728 := by simp [fvHalf]; /-> ⊢ x % 4294967296 ≤ 134217728 ∧ x / 4294967296 ≤ 134217728 ∧ y % 4294967296 ≤ 134217728 ∧ y / 4294967296 ≤ 134217728 -/ omega
  rw [k (by omega), k (by omega), k (by omega), sum_range_succ, sum_range_one, zero_add, show fvHalf x (1 + 1) = fvHalf x 0 from rfl,
    show fvHalf 288230376218820608 0 = 67108864 from rfl, show fvHalf 288230376218820608 1 = 67108864 from rfl]
  --> ⊢ ∃ z, (fvHalf x 0 + fvHalf y 0) * (fvHalf x 1 + fvHalf y 1) + 27021597764222976 = (fvHalf x 0 + 67108864) * (fvHalf x 1 + 67108864) + (fvHalf y 0 + 67108864) * (fvHalf y 1 + 67108864) + z ∧ (↑(fvHalf x 1) - 67108864) * (↑(fvHalf y 0) - 67108864) + (↑(fvHalf x 0) - 67108864) * (↑(fvHalf y 1) - 67108864) = ↑z - 9007199254740992
  generalize fvHalf x 0 = a, fvHalf x 1 = b, fvHalf y 0 = c, fvHalf y 1 = d at lt ⊢
  --> a b c d : ℕ;  lt : a ≤ 134217728 ∧ b ≤ 134217728 ∧ c ≤ 134217728 ∧ d ≤ 134217728
  --> ⊢ ∃ z, (a + c) * (b + d) + 27021597764222976 = (a + 67108864) * (b + 67108864) + (c + 67108864) * (d + 67108864) + z ∧ (↑b - 67108864) * (↑c - 67108864) + (↑a - 67108864) * (↑d - 67108864) = ↑z - 9007199254740992
  obtain ⟨ha, hb, hc, hd⟩ := lt
  --> ha : a ≤ 134217728;  hb : b ≤ 134217728;  hc : c ≤ 134217728;  hd : d ≤ 134217728
  refine (Nat.exists_eq_add_of_le ?_).imp fun z h => ⟨h, by rify at h; /-> z : ℕ;  h : (↑a + ↑c) * (↑b + ↑d) + 27021597764222976 = (↑a + 67108864) * (↑b + 67108864) + (↑c + 67108864) * (↑d + 67108864) + ↑z  ⊢ (↑b - 67108864) * (↑c - 67108864) + (↑a - 67108864) * (↑d - 67108864) = ↑z - 9007199254740992 -/ linear_combination h⟩
  --> ⊢ (a + 67108864) * (b + 67108864) + (c + 67108864) * (d + 67108864) ≤ (a + c) * (b + d) + 27021597764222976
  linarith [mul_add_mul_le_mul_add_mul ha hd, mul_add_mul_le_mul_add_mul hb hc, (a * d + b * c).zero_le]

lemma sum_blocks (f : ℕ → ℝ) (n m) : ∑ a ∈ range (n * m), f a = ∑ r ∈ range m, ∑ t ∈ range n, f (n * r + t) := by
  induction m with
  | zero => rfl
  | succ m ih => rw [Nat.mul_succ, sum_range_add, ih, sum_range_succ _ m]

noncomputable def dot (D D' : ℕ → ℕ → ℕ → ℕ → ℕ) (u i v j n : ℕ) : ℝ := ∑ a ∈ range (32 * n), (D 1 u i a - 67108864 : ℝ) * (D' 0 v j a - 67108864)

/-- `H` is the inner product.  It can be put together from the diagonals `G`, or from the products `F` if the left vector has one limb. -/
structure Prods (L L' : ℕ) (N : ℕ → ℕ → ℕ) (V V' : ℕ → ℕ → ℕ → ℝ) (F : ℕ → ℕ → ℕ → ℕ → ℕ) (G : ℕ → ℕ → ℕ → ℕ) (H : ℕ → ℕ → ℝ) : Prop where
  real (u v : ℕ) : HasSum (fun a => V 1 u a * V' 0 v a) (H u v)
  diag {u v : ℕ} : (∀ l < L + L' - 1, G u v l < 18446744073709551615) → H u v = ∑ l ∈ range (L + L' - 1), fvBase l * (G u v l - (L * 1152921504606846976 : ℕ))
  one {u v : ℕ} : 0 < L → (∀ i < L, i ≠ 0 → N u i = 0) → (∀ l < L', F u 0 v l < 18446744073709551615) → H u v = ∑ l ∈ range L', fvBase l * (F u 0 v l - 1152921504606846976)

lemma Prods.eq (m : Prods L L' N V V' F G H) {c : ℝ} {f : ℕ → ℝ} (hf : ∀ a, c * V 1 u a = if a < w then f a else 0) (v : ℕ) : c * H u v = ∑ a : Fin w, f a * V' 0 v a := by
  rw [((m.real u v).mul_left c).unique (hasSum_sum_of_ne_finset_zero (s := range w) fun a ha => by rw [← mul_assoc, hf, if_neg (mem_range.not.1 ha), zero_mul])]
  --> ⊢ ∑ b ∈ range w, c * (V 1 u b * V' 0 v b) = ∑ a, f ↑a * V' 0 v ↑a
  simp [sum_range, ← mul_assoc, hf]

namespace Arr
variable (x : Arr L T S P N A D V)
include x

lemma val (f h a) : V f h a = ∑ i ∈ range L, fvBase i * (D f h i a - 67108864) := by simp only [x.raw, term_eq, Nat.cast_ofNat]

lemma sum_eq (k) : S k = if ∀ r ∈ range 16, T (16 * P k + r) % 4294967296 / 134217728 + T (16 * P k + r) / 576460752303423488 = 0
    then ∑ r ∈ range 16, fvWino (T (16 * P k + r) + 288230376218820608) else 0 :=
  (congrFun x.sum k).trans (if_congr (by rw [← sum_eq_zero_iff, ← back_sum]) (by rw [← back_sum]) rfl)

lemma short {f} (ha : 32 * N h i ≤ a) : D f h i a = 67108864 := x.dig ▸ if_neg fun h => h.1.not_ge ha

lemma zero {f} (ha : ∀ i < L, 32 * N h i ≤ a) : V f h a = 0 := (x.val ..).trans (sum_eq_zero fun i hi => by simp [x.short (ha i (mem_range.1 hi))])

def Dots (T S P T' S' P' : ℕ → ℕ) (N A N' A' : ℕ → ℕ → ℕ) (F : ℕ → ℕ → ℕ → ℕ → ℕ) : Prop := ∃ run : ℕ → ℕ → ℕ → ℕ,
  (run = fun k l m => ∑ r ∈ range m, beta% (fun k l => if S k = 0 ∨ S' l = 0 then 144115188075855872 else
    (back% fun r => fvWino (T (max (16 * P k + 15) 15 - r) + T' (max (16 * P' l + 15) 15 - r))) + 432345564227567616 - (S k + S' l)) (k + r) (l + r)) ∧
  F = fun u i v j => beta% (fun m => if m = 0 then 1152921504606846976 else
    fvCentre (run (A u i) (A' v j) (min m 96)) (if m ≤ 96 then 0 else run (A u i + 96) (A' v j + 96) (m - 96)) m) (min (N u i) (N' v j))

attribute [-simp] CharP.cast_eq_zero in
lemma dots (y : Arr L' T' S' P' N' A' D' V') (hF : Dots T S P T' S' P' N A N' A' F) (u i v j) : Good (F u i v j) 1152921504606846976 (dot D D' u i v j (N u i)) := by
  obtain ⟨run, hr, rfl⟩ := hF
  --> run : ℕ → ℕ → ℕ → ℕ
  --> ⊢ Good ((fun u i v j => if min (N u i) (N' v j) = 0 then 1152921504606846976 else fvCentre (run (A u i) (A' v j) (min (min (N u i) (N' v j)) 96)) (if min (N u i) (N' v j) ≤ 96 then 0 else run (A u i + 96) (A' v j + 96) (min (N u i) (N' v j) - 96)) (min (N u i) (N' v j))) u i v j) 1152921504606846976 (dot D D' u i v j (N u i))
  have two (k l m) : run k l (min m 96) + (if m ≤ 96 then 0 else run (k + 96) (l + 96) (m - 96)) = run k l m := by
    rw [min_def]
    --> ⊢ (run k l (if m ≤ 96 then m else 96) + if m ≤ 96 then 0 else run (k + 96) (l + 96) (m - 96)) = run k l m
    split_ifs with h
    --> h : m ≤ 96  ⊢ run k l m + 0 = run k l m
    · rfl
    --> h : ¬m ≤ 96  ⊢ run k l 96 + run (k + 96) (l + 96) (m - 96) = run k l m
    conv_rhs => rw [← Nat.add_sub_of_le (le_of_not_ge h)]
    --> ⊢ run k l 96 + run (k + 96) (l + 96) (m - 96) = run k l (96 + (m - 96))
    simp only [hr, sum_range_add, add_assoc k, add_assoc l]
  beta_reduce
  --> ⊢ Good (if min (N u i) (N' v j) = 0 then 1152921504606846976 else …) 1152921504606846976 (dot D D' u i v j (N u i))
  generalize hm : min (N u i) (N' v j) = m
  --> m : ℕ;  hm : min (N u i) (N' v j) = m
  --> ⊢ Good (if m = 0 then 1152921504606846976 else fvCentre (run (A u i) (A' v j) (min m 96)) (if m ≤ 96 then 0 else run (A u i + 96) (A' v j + 96) (m - 96)) m) 1152921504606846976 (dot D D' u i v j (N u i))
  rw [dot, ← sum_subset (range_mono (by omega : 32 * m ≤ _)) fun a ha hb => by rw [mem_range] at ha hb; /-> a : ℕ;  ha : a < 32 * N u i;  hb : ¬a < 32 * m  ⊢ (↑(D 1 u i a) - 67108864) * (↑(D' 0 v j a) - 67108864) = 0 -/ simp [y.short (by omega : 32 * N' v j ≤ a)]]
  --> ⊢ Good … 1152921504606846976 (∑ x ∈ range (32 * m), (↑(D 1 u i x) - 67108864) * (↑(D' 0 v j x) - 67108864))
  by_cases m0 : m = 0
  --> m0 : m = 0
  · simp [m0, Good]
  --> m0 : ¬m = 0
  rw [if_neg m0]
  --> ⊢ Good (fvCentre (run (A u i) (A' v j) (min m 96)) … m) 1152921504606846976 …
  refine fun H => (centre _ _ _ H).trans ?_
  --> H : fvCentre (run (A u i) (A' v j) (min m 96)) (if m ≤ 96 then 0 else run (A u i + 96) (A' v j + 96) (m - 96)) m < 18446744073709551615
  --> ⊢ ↑(run (A u i) (A' v j) (min m 96) + if m ≤ 96 then 0 else …) - ↑m * 144115188075855872 = ∑ x ∈ range (32 * m), …
  rw [two, hr, Nat.cast_sum, sum_blocks, ← nsmul_eq_mul, ← card_range m, ← sum_const, card_range, ← sum_sub_distrib]
  clear two hr H
  refine sum_congr rfl fun r hr => ?_
  --> r : ℕ;  hr : r ∈ range m  ⊢ (long)
  have k (t) (ht : t ∈ range 16) (f) (hf : f ∈ range 2) : letI a := 32 * r + (2 * t + f)
      a < 32 * N u i ∧ a < 32 * N' v j ∧ a / 32 = r ∧ a / 2 % 16 = t ∧ (a + 1) % 2 = (f + 1) % 2 ∧ (a + 0) % 2 = f % 2 := by rw [mem_range] at hr ht hf; /-> hr : r < m;  ht : t < 16;  hf : f < 2 -/ omega
  rw [back_eq fun p q => fvWino (T p + T' q), x.dig, y.dig, sum_blocks _ 2 16]
  split
  --> h✝ : S (A u i + r) = 0 ∨ S' (A' v j + r) = 0  ⊢ (long)
  next h => rw [sum_eq_zero fun t ht => sum_eq_zero fun f hf => by obtain h | h := h <;> simp [k t ht f hf, h]]; /-> h : S (A u i + r) = 0 ∨ S' (A' v j + r) = 0  ⊢ ↑144115188075855872 - 144115188075855872 = 0 -/ simp
  --> h✝ : ¬(S (A u i + r) = 0 ∨ S' (A' v j + r) = 0)  ⊢ (long)
  next h =>
  --> h : ¬(S (A u i + r) = 0 ∨ S' (A' v j + r) = 0)  ⊢ (long)
  rw [not_or] at h
  --> h : ¬S (A u i + r) = 0 ∧ ¬S' (A' v j + r) = 0  ⊢ (long)
  have a := (ite_ne_right_iff.1 ((x.sum_eq _).symm.trans_ne h.1)).1
  --> a : ∀ r_1 ∈ range 16, T (16 * P (A u i + r) + r_1) % 4294967296 / 134217728 + T (16 * P (A u i + r) + r_1) / 576460752303423488 = 0
  --> ⊢ (long)
  have b := (ite_ne_right_iff.1 ((y.sum_eq _).symm.trans_ne h.2)).1
  --> b : ∀ r_1 ∈ range 16, T' (16 * P' (A' v j + r) + r_1) % 4294967296 / 134217728 + T' (16 * P' (A' v j + r) + r_1) / 576460752303423488 = 0
  --> ⊢ (long)
  choose! z h1 h2 using fun t ht => wino (a t ht) (b t ht)
  --> z : ℕ → ℕ
  --> h1 : ∀ t ∈ range 16, fvWino (T (16 * P (A u i + r) + t) + T' (16 * P' (A' v j + r) + t)) + 27021597764222976 = fvWino (T (16 * P (A u i + r) + t) + 288230376218820608) + fvWino (T' (16 * P' (A' v j + r) + t) + 288230376218820608) + z t
  --> h2 : ∀ t ∈ range 16, ∑ f ∈ range 2, (↑(fvHalf (T (16 * P (A u i + r) + t)) (f + 1)) - 67108864) * (↑(fvHalf (T' (16 * P' (A' v j + r) + t)) f) - 67108864) = ↑(z t) - 9007199254740992
  --> ⊢ (long)
  refine .trans ?_ (sum_congr rfl fun t ht => (h2 t ht).symm.trans (sum_congr rfl fun f hf => ?_))
  --> ⊢ ↑(∑ r_1 ∈ range 16, fvWino (T (16 * P (A u i + r) + r_1) + T' (16 * P' (A' v j + r) + r_1)) + 432345564227567616 - (S (A u i + r) + S' (A' v j + r))) - 144115188075855872 = ∑ t ∈ range 16, (↑(z t) - 9007199254740992)
  · rw [x.sum_eq, y.sum_eq, if_pos a, if_pos b, show 432345564227567616 = ∑ _ ∈ range 16, 27021597764222976 by simp, ← sum_add_distrib, sum_congr rfl h1]
    --> ⊢ ↑(∑ x ∈ range 16, (fvWino (T (16 * P (A u i + r) + x) + 288230376218820608) + fvWino (T' (16 * P' (A' v j + r) + x) + 288230376218820608) + z x) - (∑ r_1 ∈ range 16, fvWino (T (16 * P (A u i + r) + r_1) + 288230376218820608) + ∑ r_1 ∈ range 16, fvWino (T' (16 * P' (A' v j + r) + r_1) + 288230376218820608))) - 144115188075855872 = …
    norm_num [sum_add_distrib]
  --> t : ℕ;  ht : t ∈ range 16;  f : ℕ;  hf : f ∈ range 2  ⊢ (long)
  · simp only [fvHalf, k t ht f hf, h, ne_eq, not_false_eq_true, and_self, if_true]

lemma mul (y : Arr L' T' S' P' N' A' D' V') (hF : Dots T S P T' S' P' N A N' A' F)
    (hG : G = fun u v l => ∑ i ∈ range L, if i ≤ l ∧ l - i < L' then F u i v (l - i) else 1152921504606846976)
    (hH : H = fun u v => ∑ l ∈ range (L + L' - 1), if G u v l < 18446744073709551615 then fvTerm l (G u v l) (L * 1152921504606846976) else
      fvBase l * ∑ i ∈ range L, if i ≤ l ∧ l - i < L' then dot D D' u i v (l - i) (N u i) else 0) : Prods L L' N V V' F G H := by
  have g (u v l) : Good (G u v l) (L * 1152921504606846976) (∑ i ∈ range L, if i ≤ l ∧ l - i < L' then dot D D' u i v (l - i) (N u i) else 0) := fun h => by
    --> u v l : ℕ;  h : G u v l < 18446744073709551615
    --> ⊢ ↑(G u v l) - ↑(L * 1152921504606846976) = ∑ i ∈ range L, if i ≤ l ∧ l - i < L' then dot D D' u i v (l - i) (N u i) else 0
    subst hG
    --> hH : H = fun u v => ∑ l ∈ range (L + L' - 1), if (fun u v l => ∑ i ∈ range L, if i ≤ l ∧ l - i < L' then F u i v (l - i) else 1152921504606846976) u v l < 18446744073709551615 then fvTerm l ((fun u v l => ∑ i ∈ range L, if i ≤ l ∧ l - i < L' then F u i v (l - i) else 1152921504606846976) u v l) (L * 1152921504606846976) else …
    --> h : (fun u v l => ∑ i ∈ range L, if i ≤ l ∧ l - i < L' then F u i v (l - i) else 1152921504606846976) u v l < 18446744073709551615
    --> ⊢ ↑((fun u v l => ∑ i ∈ range L, if i ≤ l ∧ l - i < L' then F u i v (l - i) else 1152921504606846976) u v l) - ↑(L * 1152921504606846976) = …
    rw [← card_range L, ← smul_eq_mul, ← sum_const, card_range, Nat.cast_sum, Nat.cast_sum, ← sum_sub_distrib]
    --> ⊢ ∑ x ∈ range L, (↑(if x ≤ l ∧ l - x < L' then F u x v (l - x) else 1152921504606846976) - ↑1152921504606846976) = …
    refine sum_congr rfl fun i hi => ?_
    --> i : ℕ;  hi : i ∈ range L
    --> ⊢ ↑(if i ≤ l ∧ l - i < L' then F u i v (l - i) else 1152921504606846976) - ↑1152921504606846976 = …
    replace h := (single_le_sum_of_canonicallyOrdered hi).trans_lt h
    --> h : (if i ≤ l ∧ l - i < L' then F u i v (l - i) else 1152921504606846976) < 18446744073709551615
    split_ifs at h ⊢
    --> h✝ : i ≤ l ∧ l - i < L';  h : F u i v (l - i) < 18446744073709551615
    --> ⊢ ↑(F u i v (l - i)) - ↑1152921504606846976 = dot D D' u i v (l - i) (N u i)
    exacts [x.dots y hF _ _ _ _ h, sub_self _]
  simp only [term_eq, fun u v l => ite_eq_right_iff.2 fun h => congrArg (fvBase l * ·) (g u v l h)] at hH
  --> hH : H = fun u v => ∑ x ∈ range (L + L' - 1), fvBase x * ∑ i ∈ range L, if i ≤ x ∧ x - i < L' then dot D D' u i v (x - i) (N u i) else 0
  have h (u v) : H u v = ∑ i ∈ range L, ∑ j ∈ range L', fvBase (i + j) * dot D D' u i v j (N u i) := by
    simp only [hH, mul_sum, mul_ite, mul_zero]
    --> ⊢ (∑ x ∈ range (L + L' - 1), ∑ x_1 ∈ range L, if x_1 ≤ x ∧ x - x_1 < L' then fvBase x * dot D D' u x_1 v (x - x_1) (N u x_1) else 0) = …
    refine sum_comm.trans (sum_congr rfl fun i hi => ?_)
    --> i : ℕ;  hi : i ∈ range L
    --> ⊢ (∑ x ∈ range (L + L' - 1), if i ≤ x ∧ x - i < L' then fvBase x * dot D D' u i v (x - i) (N u i) else 0) = …
    rw [← sum_filter, show filter _ _ = Ico i (i + L') by ext; simp at hi ⊢; /-> hi : i < L  ⊢ a✝ < L + L' - 1 ∧ i ≤ a✝ ∧ a✝ - i < L' ↔ i ≤ a✝ ∧ a✝ < i + L' -/ omega]
    --> ⊢ ∑ a ∈ Ico i (i + L'), fvBase a * dot D D' u i v (a - i) (N u i) = …
    simp only [sum_Ico_eq_sum_range, Nat.add_sub_cancel_left]
  refine ⟨fun u v => ?_, fun ok => hH ▸ sum_congr rfl fun l hl => by rw [g _ _ l (ok l (mem_range.1 hl))], fun L0 one ok => ?_⟩
  --> u v : ℕ  ⊢ HasSum (fun a => V 1 u a * V' 0 v a) (H u v)
  · simp only [h, x.val, y.val, sum_mul_sum, mul_mul_mul_comm _ _ (fvBase _), fvBase.eq_1 (_ + _), pow_add, dot]
    --> ⊢ HasSum (fun a => ∑ x ∈ range L, ∑ x_1 ∈ range L', fvBase x * fvBase x_1 * ((↑(D 1 u x a) - 67108864) * (↑(D' 0 v x_1 a) - 67108864))) (∑ x ∈ range L, ∑ j ∈ range L', 134217728 ^ x * 134217728 ^ j * ∑ a ∈ range (32 * N u x), (↑(D 1 u x a) - 67108864) * (↑(D' 0 v j a) - 67108864))
    exact hasSum_sum fun i _ => hasSum_sum fun j _ => .mul_left _ (hasSum_sum_of_ne_finset_zero fun a ha => by simp [x.short (not_lt.1 (mem_range.not.1 ha))])
  --> L0 : 0 < L;  one : ∀ i < L, i ≠ 0 → N u✝ i = 0;  ok : ∀ l < L', F u✝ 0 v✝ l < 18446744073709551615
  --> ⊢ H u✝ v✝ = ∑ l ∈ range L', fvBase l * (↑(F u✝ 0 v✝ l) - 1152921504606846976)
  · rw [h, sum_eq_single_of_mem 0 (mem_range.2 L0) fun i hi i0 => by simp [one i (mem_range.1 hi) i0, dot]]
    --> ⊢ ∑ j ∈ range L', fvBase (0 + j) * dot D D' u✝ 0 v✝ j (N u✝ 0) = …
    exact sum_congr rfl fun l hl => by rw [← x.dots y hF _ _ _ _ (ok l (mem_range.1 hl)), zero_add, Nat.cast_ofNat]

end Arr

lemma Arr.same (x : Arr 3 T S P N A D V) (H : fvSame r w (D 0 h 0 a) (D 0 h 1 a) (D 0 h 2 a) = 0) : V 0 h a = r * (w - 2 ^ 61) := by
  obtain ⟨h0, h1⟩ := zero_ne_one.ite_eq_left_iff.1 H
  --> h0 : D 0 h 0 a = (r * (w % 134217728) + 67108864) % 134217728
  --> h1 : D 0 h 1 a + 134217728 * D 0 h 2 a + r * 17179869184 = r * (w / 134217728) + (r * (w % 134217728) + 67108864) / 134217728 + 9007199321849856
  apply_fun ((↑) : ℕ → ℝ) at h1
  --> h1 : ↑(D 0 h 1 a + 134217728 * D 0 h 2 a + r * 17179869184) = ↑(… + 9007199321849856)
  push_cast [← high.eq_1] at h1
  --> h1 : ↑(D 0 h 1 a) + 134217728 * ↑(D 0 h 2 a) + ↑r * 17179869184 = ↑r * high w + high (r * (w % 134217728) + 67108864) + 9007199321849856
  simp only [x.val, sum_range_succ, sum_range_zero, h0, low_eq, fvBase, push_cast]
  --> ⊢ 0 + 134217728 ^ 0 * (↑r * (↑w - 134217728 * high w) + 67108864 - 134217728 * high (r * (w % 134217728) + 67108864) - 67108864) + 134217728 ^ 1 * (↑(D 0 h 1 a) - 67108864) + 134217728 ^ 2 * (↑(D 0 h 2 a) - 67108864) = ↑r * (↑w - 2 ^ 61)
  linear_combination 134217728 * h1

lemma Arr.top (x : Arr 3 T S P N A D V) {f} (ha : a ∉ range (max (32 * N h 0) (max (32 * N h 1) (max (32 * N h 2) w)))) : ¬ a < w ∧ V f h a = 0 := by
  rw [mem_range] at ha
  --> ha : ¬a < max (32 * N h 0) (max (32 * N h 1) (max (32 * N h 2) w))
  exact ⟨by omega, x.zero fun i hi => by interval_cases i <;> omega⟩

lemma Arr.thin (x : Arr 3 T S P N A D V) {c : ℝ} {f : ℕ → ℝ} (H : ∀ a ∈ range (max (32 * N h 0) (max (32 * N h 1) (max (32 * N h 2) w))),
    (if c * V 1 h a = if a < w then f a else 0 then 0 else 1) = 0) (a : ℕ) : c * V 1 h a = if a < w then f a else 0 :=
  (imp_iff_not_or.1 (H a)).elim (fun ha => by simp [x.top (f := 1) ha]) zero_ne_one.ite_eq_left_iff.1

lemma Arr.gam [Base.Holds] (x : Arr 3 T S P N A D V) {e b s : ℕ} (he : e < 2 * hxSlabs) (a : Fin (hxChi e))
    (H : a.1 ∈ range (max (32 * N h 0) (max (32 * N h 1) (max (32 * N h 2) (gmLen e b)))) → letI w := gmRaw (if a < gmLen e b then gmAt e b a else 0) s
      w % 256 = 0 ∧ fvSame (fvDepth e / if a < hxChi e then zipMul e a else 1) (w / 256 + 2296835809958952960) (D 0 h 0 a) (D 0 h 1 a) (D 0 h 2 a) = 0) :
    V 0 h a = 2 ^ 52 * fvDepth e / zipMul e a * gmGet e s b a := by
  have k : (if a < gmLen e b then gmAt e b a else 0) = gmAt e b a := ite_eq_left_iff.2 fun h => (if_neg fun k => h (lt_min k.1 a.2)).symm
  rw [k, ← gmInt] at H
  --> H : … → gmInt e s b ↑a % 256 = 0 ∧ fvSame … (gmInt e s b ↑a / 256 + 2296835809958952960) (D 0 h 0 ↑a) (D 0 h 1 ↑a) (D 0 h 2 ↑a) = 0
  rw [gmGet, NL.gmVal_eq]
  --> ⊢ V 0 h ↑a = 2 ^ 52 * ↑(fvDepth e) / ↑(zipMul e ↑a) * ((↑(gmInt e s b ↑a) - 2 ^ 61) / 2 ^ 60)
  obtain ha | ⟨h1, h2⟩ := imp_iff_not_or.1 H
  --> ha : ↑a ∉ range (max (32 * N h 0) (max (32 * N h 1) (max (32 * N h 2) (gmLen e b))))
  · rw [gmInt, ← k]; /-> ⊢ V 0 h ↑a = … * ((↑(gmRaw (if ↑a < gmLen e b then gmAt e b ↑a else 0) s) - 2 ^ 61) / 2 ^ 60) -/ norm_num [x.top (f := 0) ha, gmRaw]
  --> h1 : gmInt e s b ↑a % 256 = 0
  --> h2 : fvSame (fvDepth e / if ↑a < hxChi e then zipMul e ↑a else 1) (gmInt e s b ↑a / 256 + 2296835809958952960) (D 0 h 0 ↑a) (D 0 h 1 ↑a) (D 0 h 2 ↑a) = 0
  rw [x.same h2, if_pos a.2, Nat.cast_add, Nat.cast_div_charZero (Nat.dvd_of_mod_eq_zero h1), Nat.cast_div_charZero (Nat.dvd_of_mod_eq_zero (Base.Holds.mul e he a a.2).1)]
  --> ⊢ ↑(fvDepth e) / ↑(zipMul e ↑a) * (↑(gmInt e s b ↑a) / ↑256 + ↑2296835809958952960 - 2 ^ 61) = …
  push_cast
  --> ⊢ ↑(fvDepth e) / ↑(zipMul e ↑a) * (↑(gmInt e s b ↑a) / 256 + 2296835809958952960 - 2 ^ 61) = …
  ring

lemma Prods.shift (m : Prods 3 3 N V V' F G H) (one : ∀ i < 3, i ≠ 0 → N u i = 0) (lt : ∀ l < 3, F u 0 v l + 5764607523034234880 < 18446744073709551615) :
    ∑ l : Fin 3, fvBase l * ((F u 0 v l + 5764607523034234880 : ℕ) - 6917529027641081856) = H u v := by
  rw [m.one three_pos one fun l hl => le_self_add.trans_lt (lt l hl), sum_range]
  --> ⊢ … = ∑ i, fvBase ↑i * (↑(F u 0 v ↑i) - 1152921504606846976)
  exact sum_congr rfl fun _ _ => by push_cast; /-> x✝¹ : Fin 3;  x✝ : x✝¹ ∈ univ  ⊢ fvBase ↑x✝¹ * (↑(F u 0 v ↑x✝¹) + 5764607523034234880 - 6917529027641081856) = fvBase ↑x✝¹ * (↑(F u 0 v ↑x✝¹) - 1152921504606846976) -/ ring

end Fv

end

section -- Fv.Past




/-! The kernel does not look ahead. -/

namespace Fv
section
open Lean Meta

/-- Reduces `l = r`, where `r` is `l` with `b` for `a`, to the same for the innermost local functions that use `a`. -/
elab "congr_lets " a:ident b:ident : tactic => Elab.Tactic.liftMetaTactic fun g => do
  let (a, b) := (← getFVarFromUserName a.getId, ← getFVarFromUserName b.getId)
  let l := (← instantiateMVars (← g.getType)).consumeMData.appFn!.appArg!
  let uses (e : Expr) := e.isLet && e.letValue!.containsFVar a.fvarId!
  let mut fs := #[]
  repeat
    let some e := l.find? fun e => uses e && (e.letValue!.find? uses).isNone && !fs.contains e.letValue! | break
    fs := fs.push e.letValue!
  let motive ← withLocalDeclsDND (← fs.mapM fun f => return (`f, ← inferType f)) fun xs => mkLambdaFVars xs <| l.replace fun e => do xs[← fs.idxOf? e]?
  let goals ← fs.mapM fun f => do mkFreshExprSyntheticOpaqueMVar (← mkEq f (f.replaceFVar a b))
  g.assign (← goals.foldlM mkCongr (← mkEqRefl motive))
  return goals.toList.map (·.mvarId!)

end

open Numerics1 Chance Stat
noncomputable section
variable {e i h : ℕ}

lemma mem_congr (g g' plan p) (H : ∀ i, fvOpen e i ≤ p → g i = g' i) : fvRun.mem e g plan p = fvRun.mem e g' plan p := by
  induction p using Nat.strong_induction_on with | _ p ih
  --> ih : ∀ m < p, (∀ (i : ℕ), fvOpen e i ≤ m → g i = g' i) → fvRun.mem e g plan m = fvRun.mem e g' plan m
  refine (fvRun.mem.eq_def ..).trans (.trans ?_ (fvRun.mem.eq_def ..).symm)
  congr_lets g g'
  all_goals
    ext
    refine ite_congr rfl (fun h => ?_) fun _ => rfl
    first | rw [H _ h] | exact ih _ (by omega) fun i hi => H i (by omega)

def memory (e : ℕ) (dr : Draw) : ℕ → ℕ :=
  fvRun.mem e (fun i m c t => if i < stK e ∧ m < stR e (i + 1) ∧ c < stR e i then skProbe dr i m c t else 0) fun p => fvPlan e p

def place (e k : ℕ) : ℕ := fvPage e (k / 64) + k % 64

lemma Arr.exists (e T) : ∃ V S D, Arr 3 T S (place e) fvLen fvAt D V := ⟨_, _, _, rfl, rfl, rfl⟩

/-- The vector with a given handle. -/
def vector (e : ℕ) (dr : Draw) : ℕ → ℕ → ℝ := (Arr.exists e (memory e dr)).choose 0

lemma Arr.congr {T S D V T' S' D' V'} (x : Arr 3 T S (place e) fvLen fvAt D V) (y : Arr 3 T' S' (place e) fvLen fvAt D' V')
    (H : ∀ l < 3, ∀ k < fvLen h l, ∀ r < 16, T (16 * place e (fvAt h l + k) + r) = T' (16 * place e (fvAt h l + k) + r)) : V 0 h = V' 0 h := by
  rw [x.raw, y.raw]
  --> ⊢ (fun f h a => ∑ i ∈ Finset.range 3, fvTerm i (D f h i a) 67108864) 0 h = (fun f h a => ∑ i ∈ Finset.range 3, fvTerm i (D' f h i a) 67108864) 0 h
  refine funext fun a => Finset.sum_congr rfl fun l hl => congrArg (fvTerm l · _) ?_
  --> a l : ℕ;  hl : l ∈ Finset.range 3  ⊢ D 0 h l a = D' 0 h l a
  simp only [x.dig, y.dig, ite_and]
  --> ⊢ (if a < 32 * fvLen h l then if S (fvAt h l + a / 32) ≠ 0 then fvHalf (T (16 * place e (fvAt h l + a / 32) + a / 2 % 16)) (a + 0) else 67108864 else 67108864) = if a < 32 * fvLen h l then if S' (fvAt h l + a / 32) ≠ 0 then fvHalf (T' (16 * place e (fvAt h l + a / 32) + a / 2 % 16)) (a + 0) else 67108864 else 67108864
  refine ite_congr rfl (fun ha => ?_) fun _ => rfl
  --> ha : a < 32 * fvLen h l  ⊢ (if S (fvAt h l + a / 32) ≠ 0 then … else 67108864) = …
  have := H l (Finset.mem_range.1 hl) (a / 32) (by omega)
  --> this : ∀ r < 16, T (16 * place e (fvAt h l + a / 32) + r) = T' (16 * place e (fvAt h l + a / 32) + r)
  simp +contextual only [x.sum_eq, y.sum_eq, this, Finset.sum_range, Fin.is_lt, Finset.mem_range, Nat.mod_lt _ (by omega : 16 > 0)]

lemma Arr.eq {dr S D V} (x : Arr 3 (memory e dr) S (place e) fvLen fvAt D V) : vector e dr = V 0 :=
  have ⟨_, _, y⟩ := (Arr.exists e (memory e dr)).choose_spec
  funext fun _ => y.congr x fun _ _ _ _ _ _ => rfl

lemma past_vector (H : ∀ j < stK e, ∀ l < 3, ∀ k < fvLen h l, ∀ r < 16, fvOpen e j ≤ 16 * place e (fvAt h l + k) + r → j < i) : Past i (vector e · h) := fun dr dr' E =>
  have ⟨_, _, x⟩ := (Arr.exists e (memory e dr)).choose_spec
  have ⟨_, _, y⟩ := (Arr.exists e (memory e dr')).choose_spec
  x.congr y fun l hl a ha r hr => mem_congr _ _ _ _ fun j hj => funext₃ fun _ _ _ => ite_congr rfl (fun k => by rw [E j (H j k.1 l hl a ha r hr hj)]) fun _ => rfl

def col (e i c h : ℕ) : ℕ := if c < stR e i then fvZ e i c h else 0

lemma past_col [Base.Holds] {d} (s : NL.Side e d) (hi : i ≤ stK e) (c) (hh : h ≤ d) : Past i (vector e · (col e i c h)) := by
  refine past_vector fun j hj l hl a => ?_
  --> j : ℕ;  hj : j < stK e;  l : ℕ;  hl : l < 3;  a : ℕ
  --> ⊢ a < fvLen (col e i c h) l → ∀ r < 16, fvOpen e j ≤ 16 * place e (fvAt (col e i c h) l + a) + r → j < i
  unfold col place
  --> ⊢ a < fvLen (if c < stR e i then fvZ e i c h else 0) l → ∀ r < 16, fvOpen e j ≤ 16 * (fvPage e ((fvAt (if c < stR e i then fvZ e i c h else 0) l + a) / 64) + (fvAt (if c < stR e i then fvZ e i c h else 0) l + a) % 64) + r → j < i
  split
  --> h✝ : c < stR e i
  --> ⊢ a < fvLen (fvZ e i c h) l → ∀ r < 16, fvOpen e j ≤ 16 * (fvPage e ((fvAt (fvZ e i c h) l + a) / 64) + (fvAt (fvZ e i c h) l + a) % 64) + r → j < i
  next hc =>
    --> hc : c < stR e i
    have := Base.Holds.early e s.lt i (by omega) c hc h (by rw [s.d_eq]; /-> ⊢ h < d + 1 -/ omega)
    --> this : fvEarly e (fvZ e i c h) (fvOpen e i) = 0
    simp only [fvEarly, Finset.sum_eq_zero_iff, Finset.mem_range] at this
    --> this : ∀ i_1 < 3, ∀ i_2 < fvLen (fvZ e i c h) i_1, 16 * fvPage e ((fvAt (fvZ e i c h) i_1 + i_2) / 64) + 1024 - fvOpen e i = 0
    intro ha
    --> ha : a < fvLen (fvZ e i c h) l
    specialize this l hl a ha
    --> this : 16 * fvPage e ((fvAt (fvZ e i c h) l + a) / 64) + 1024 - fvOpen e i = 0
    have := Base.Holds.order e s.lt j hj i
    --> this : i < j + 1 → fvOpen e i ≤ fvOpen e j
    omega
  --> h✝ : ¬c < stR e i
  --> ⊢ a < fvLen 0 l → ∀ r < 16, fvOpen e j ≤ 16 * (fvPage e ((fvAt 0 l + a) / 64) + (fvAt 0 l + a) % 64) + r → j < i
  simp [fvLen]

end
end Fv

end

section -- Fv.Algebra


/-! The error of a column, in two steps. -/

namespace Fv
open Numerics1 Finset Matrix Zip NL
noncomputable section

variable {e d : ℕ} (x : Fin d × Fin (hxChi e) → ℝ)

abbrev Vec (e d : ℕ) := Fin d × Fin (hxChi e) ⊕ Fin (hxChi e) → ℝ

/-- The two intermediate results, the result, and the input for each leg. -/
abbrev Column (e d : ℕ) := (Fin d × Fin (hxChi e) → ℝ) × (Fin d → Fin (hxChi e) → ℝ) × Vec e d × (Fin d → Vec e d)

def half (Y : Fin d × Fin (hxChi e) → ℝ) (Y' : Fin d → Fin (hxChi e) → ℝ) : Vec e d :=
  Sum.elim ((zipAt x).Θ' *ᵥ Y) (zipLam e • (zipper e d).σ' *ᵥ ∑ t, gam e d t *ᵥ Y' t)

def err : Column e d →ₗ[ℝ] (Fin d ⊕ Fin d) ⊕ Fin d ⊕ Unit → Fin (hxChi e) → ℝ where
  toFun X k b := k.elim (Sum.elim (fun h => hxSig e b * (X.1 - ∑ t, (zipAt x).S t *ᵥ (X.2.2.2 t ∘ .inl)) (h, b)) fun t => hxSig e b * (X.2.1 t - X.2.2.2 t ∘ .inr) b)
    (Sum.elim (fun h => (X.2.2.1 - half x X.1 X.2.1) (.inl (h, b))) fun _ => hxSig e b * (X.2.2.1 - half x X.1 X.2.1) (.inr b))
  map_add' X Y := by ext ((h | h) | h | h) b <;> simp [half, mulVec_add, sum_add_distrib, Pi.add_comp] <;> ring
  map_smul' c X := by ext ((h | h) | h | h) b <;> simp [half, mulVec_smul, ← smul_sum, Pi.smul_comp] <;> ring

lemma zipB_nonneg : 0 ≤ zipB e := le_max_of_le_left (by positivity)

variable [Zip.Crude.Holds] (h : Side e d)
include h

lemma err_le (hx : Near x) (X : Column e d) :
    weighted (X.2.2.1 - ∑ t, (zipAt x).D t *ᵥ X.2.2.2 t) ≤ (1 + zipB e) * ∑ k, ∑ b, (err x X k b / zipMul e b) ^ 2 := by
  have tri (u v : Vec e d) {y : ℝ} (h : weighted v ≤ zipB e * y) (hy : 0 ≤ y) : weighted (u + v) ≤ (1 + zipB e) * (y + weighted u) := by
    obtain ⟨m, hm⟩ : ∃ m : Vec e d, ∀ z, weighted z = ∑ w, (z w / m w) ^ 2 := ⟨Sum.elim (zipMul e ·.2) (zipMul e ·), by simp [weighted]⟩
    have B := @zipB_nonneg e
    --> B : 0 ≤ zipB e
    simp only [hm, Pi.add_apply, add_div, add_sq, sum_add_distrib, mul_assoc, ← mul_sum] at h ⊢
    --> h : ∑ w, (v w / m w) ^ 2 ≤ zipB e * y
    --> ⊢ ∑ x, (u x / m x) ^ 2 + 2 * ∑ i, u i / m i * (v i / m i) + ∑ x, (v x / m x) ^ 2 ≤ (1 + zipB e) * (y + ∑ w, (u w / m w) ^ 2)
    have := sum_mul_sq_le_sq_mul_sq univ (fun w => u w / m w) fun w => v w / m w
    --> this : (∑ i, u i / m i * (v i / m i)) ^ 2 ≤ (∑ i, (u i / m i) ^ 2) * ∑ i, (v i / m i) ^ 2
    grw [h, ← mul_assoc] at this
    --> this : (∑ i, u i / m i * (v i / m i)) ^ 2 ≤ (∑ i, (u i / m i) ^ 2) * zipB e * y
    linarith [two_mul_le_add_of_sq_le_mul (by positivity) hy this]
  convert tri (X.2.2.1 - half x X.1 X.2.1) _ (weighted_le h hx (X.1 - ∑ t, (zipAt x).S t *ᵥ (X.2.2.2 t ∘ .inl)) fun t => X.2.1 t - X.2.2.2 t ∘ .inr) (by positivity) using 2
  --> ⊢ X.2.2.1 - ∑ t, (zipAt x).D t *ᵥ X.2.2.2 t = X.2.2.1 - half x X.1 X.2.1 + ((zipAt x).Θ' *ᵥ (X.1 - ∑ t, (zipAt x).S t *ᵥ X.2.2.2 t ∘ Sum.inl) ⊕ᵥ zipLam e • (zipper e d).σ' *ᵥ ∑ t, gam e d t *ᵥ (X.2.1 t - X.2.2.2 t ∘ Sum.inr))
  · ext (w | w) <;> simp [half, mulVec_sub, mulVec_sum, Zipper.D, fromBlocks_mulVec, smul_mulVec, mul_sub, mul_sum]
    --> w : Fin (hxChi e)
    --> ⊢ ∑ c, (zipper e d).lam * (((zipAt x).σ' * (zipper e d).Γ c) *ᵥ X.2.2.2 c ∘ Sum.inr) w = ∑ i, zipLam e * (((zipper e d).σ' * gam e d i) *ᵥ X.2.2.2 i ∘ Sum.inr) w
    rfl
  --> ⊢ … = ∑ w, ((X.1 - ∑ t, (zipAt x).S t *ᵥ X.2.2.2 t ∘ Sum.inl) w / ↑(zipMul e ↑w.2)) ^ 2 + ∑ t, ∑ b, ((X.2.1 t - X.2.2.2 t ∘ Sum.inr) b / ↑(zipMul e ↑b)) ^ 2 + weighted (X.2.2.1 - half x X.1 X.2.1)
  · simp only [Fintype.sum_sum_type, err, LinearMap.coe_mk, AddHom.coe_mk, Sum.elim_inl, Sum.elim_inr, weighted, Fintype.sum_prod_type,
      Fintype.sum_unique, mul_div_assoc, mul_pow, sq (hxSig ..), hxSig_mul_self, one_mul]

def both (e : ℕ) (t : Fin d) (M : Fin d → Fin d → ℝ) : ℝ := ∑ h : Fin d, ∑ g : Fin d, hxV e t h g * M h g

omit h [Zip.Crude.Holds] in
lemma S_apply (t h b z) : ((zipAt x).S t *ᵥ z) (h, b) = hxSig e b * ∑ g : Fin d, hxV e t h g * z (g, b) := by
  simp [Zipper.S, mulVec, dotProduct, Fintype.sum_prod_type, diagonal_apply, zipper, sig, mul_sum, mul_assoc, mul_left_comm]

lemma last_eq (z : Vec e d) (t) : ((zipAt x).last *ᵥ z) t =
    both e t (fun h g => ∑ b, x (h, b) * hxSig e b * z (.inl (g, b))) - zipLam e * ∑ b : Fin _, gmGet e t 0 b * z (.inr b) := by
  rw [← Sum.elim_comp_inl_inr z, mulVec]
  --> ⊢ (fun j => (zipAt x).last t j) ⬝ᵥ (z ∘ Sum.inl ⊕ᵥ z ∘ Sum.inr) = (both e t fun h g => ∑ b, x (h, b) * hxSig e ↑b * (z ∘ Sum.inl ⊕ᵥ z ∘ Sum.inr) (Sum.inl (g, b))) - zipLam e * ∑ b, gmGet e (↑t) 0 ↑b * (z ∘ Sum.inl ⊕ᵥ z ∘ Sum.inr) (Sum.inr b)
  refine (sumElim_dotProduct_sumElim ..).trans ?_
  --> ⊢ (zipAt x).x ᵥ* (zipAt x).S t ⬝ᵥ z ∘ Sum.inl + -(zipAt x).lam • (zipAt x).v ᵥ* (zipAt x).Γ t ⬝ᵥ z ∘ Sum.inr = …
  rw [← dotProduct_mulVec, sub_eq_add_neg]
  --> ⊢ (zipAt x).x ⬝ᵥ (zipAt x).S t *ᵥ z ∘ Sum.inl + … = … + -(zipLam e * …)
  congr 1
  --> ⊢ … = both e t …
  · simp only [dotProduct, Fintype.sum_prod_type, S_apply, both, mul_sum]
    --> ⊢ ∑ x_1, ∑ x_2, ∑ i, x (x_1, x_2) * (hxSig e ↑x_2 * (hxV e ↑t ↑x_1 ↑i * (z ∘ Sum.inl) (i, x_2))) = ∑ x_1, ∑ x_2, ∑ i, hxV e ↑t ↑x_1 ↑x_2 * (x (x_1, i) * hxSig e ↑i * (z ∘ Sum.inl ⊕ᵥ z ∘ Sum.inr) (Sum.inl (x_2, i)))
    exact sum_congr rfl fun _ _ => sum_comm.trans (sum_congr rfl fun _ _ => sum_congr rfl fun _ _ => by dsimp; /-> x✝⁴ : x✝⁵ ∈ univ;  x✝² : x✝³ ∈ univ;  x✝¹ : Fin (hxChi e);  x✝ : x✝¹ ∈ univ  ⊢ x (x✝⁵, x✝¹) * (hxSig e ↑x✝¹ * (hxV e ↑t ↑x✝⁵ ↑x✝³ * z (Sum.inl (x✝³, x✝¹)))) = hxV e ↑t ↑x✝⁵ ↑x✝³ * (x (x✝⁵, x✝¹) * hxSig e ↑x✝¹ * z (Sum.inl (x✝³, x✝¹))) -/ ring)
  --> ⊢ -(zipAt x).lam • (zipAt x).v ᵥ* (zipAt x).Γ t ⬝ᵥ z ∘ Sum.inr = -(zipLam e * ∑ b, gmGet e (↑t) 0 ↑b * (z ∘ Sum.inl ⊕ᵥ z ∘ Sum.inr) (Sum.inr b))
  · simp [(zipper_ok h).v, dotProduct, mul_sum, mul_assoc]; /-> ⊢ ∑ x, (zipper e d).lam * ((zipper e d).Γ t ⟨0, ⋯⟩ x * z (Sum.inr x)) = ∑ i, zipLam e * (gmGet e (↑t) 0 ↑i * z (Sum.inr i)) -/ rfl

lemma probe_eq (hS : Hex.Vertex (vtx e d)) (hT : Hex.Vertex (vtx (zipOther e) d)) (β : ℕ → ℝ) (X : Column e d) : ∑ k, (∑ b : Fin _, β b * err x X k b) ^ 2 =
    ∑ h, (∑ b : Fin _, β b * hxSig e b * X.1 (h, b) - both e h fun t g => ∑ b : Fin _, β b * X.2.2.2 t (.inl (g, b))) ^ 2 +
    ∑ t, (∑ b : Fin _, β b * hxSig e b * X.2.1 t b - ∑ b : Fin _, β b * hxSig e b * X.2.2.2 t (.inr b)) ^ 2 +
    (∑ h, (∑ b : Fin _, β b * X.2.2.1 (.inl (h, b)) - (both (zipOther e) h (fun s g => ∑ b : Fin _, (∑ a : Fin (hxChi e), β a * gmGet e s a b) * X.1 (g, b))
      - (∑ b : Fin _, β b * x (h, b)) * ∑ g, ∑ b, x (g, b) * X.1 (g, b))) ^ 2 +
    (∑ b : Fin _, β b * hxSig e b * X.2.2.1 (.inr b) - zipLam e * ∑ t : Fin d,
      (∑ b : Fin _, (∑ a : Fin (hxChi e), β a * gmGet e t a b) * X.2.1 t b - β 0 * hxSig e 0 * ∑ b : Fin _, gmGet e t 0 b * X.2.1 t b)) ^ 2) := by
  have σ (b y) : hxSig e b * (hxSig e b * y) = y := by rw [← mul_assoc, hxSig_mul_self, one_mul]
  simp only [Fintype.sum_sum_type, err, LinearMap.coe_mk, AddHom.coe_mk, Sum.elim_inl, Sum.elim_inr, Fintype.sum_unique, Pi.sub_apply, mul_sub (hxSig ..), mul_sub (β _),
    sum_sub_distrib, mul_assoc, half, Function.comp_apply]
  congrm ∑ h, (_ - ?_) ^ 2 + _ + (∑ h, (_ - ?_) ^ 2 + (_ - ?_) ^ 2)
  --> h : Fin d
  --> ⊢ ∑ x_1, β ↑x_1 * (hxSig e ↑x_1 * (∑ t, (zipAt x).S t *ᵥ X.2.2.2 t ∘ Sum.inl) (h, x_1)) = …
  · simp only [Finset.sum_apply, S_apply, mul_sum, σ, both]
    --> ⊢ ∑ x, ∑ x_1, ∑ i, β ↑x * (hxV e ↑x_1 ↑h ↑i * (X.2.2.2 x_1 ∘ Sum.inl) (i, x)) = ∑ x, ∑ x_1, ∑ i, hxV e ↑h ↑x ↑x_1 * (β ↑i * X.2.2.2 x (Sum.inl (x_1, i)))
    rw [sum_comm_cycle, sum_comm_cycle]
    --> ⊢ ∑ z, ∑ x, ∑ y, β ↑y * (hxV e ↑z ↑h ↑x * (X.2.2.2 z ∘ Sum.inl) (x, y)) = …
    congr! 3 with t _ g
    --> t : Fin d;  a✝² : t ∈ univ;  g : Fin d;  a✝¹ : g ∈ univ;  x✝ : Fin (hxChi e);  a✝ : x✝ ∈ univ
    --> ⊢ β ↑x✝ * (hxV e ↑t ↑h ↑g * (X.2.2.2 t ∘ Sum.inl) (g, x✝)) = hxV e ↑h ↑t ↑g * (β ↑x✝ * X.2.2.2 t (Sum.inl (g, x✝)))
    rw [mul_left_comm]; /-> ⊢ hxV e ↑t ↑h ↑g * (β ↑x✝ * (X.2.2.2 t ∘ Sum.inl) (g, x✝)) = … -/ exact congrArg (· * _) (hS.swap t h g)
  --> h : Fin d  ⊢ ∑ x_1, β ↑x_1 * ((zipAt x).Θ' *ᵥ X.1) (h, x_1) = … - …
  · simp only [Zipper.Θ', mulVec, dotProduct, Matrix.sub_apply, sub_mul, sum_sub_distrib, mul_sub, vecMulVec_apply, Fintype.sum_prod_type]
    --> ⊢ ∑ x, β ↑x * ∑ x_1, ∑ y, Hex.gate (zipper e d).Tri (zipper e d).Γ (h, x) (x_1, y) * X.1 (x_1, y) - ∑ x_1, β ↑x_1 * ∑ x_2, ∑ y, x (h, x_1) * x (x_2, y) * X.1 (x_2, y) = …
    congr 1
    --> ⊢ … = both (zipOther e) h …
    · simp only [both, Hex.gate, Matrix.sum_apply, kroneckerMap_apply, mul_sum, sum_mul]
      --> ⊢ ∑ x, ∑ x_1, ∑ x_2, ∑ i, β ↑x * ((zipper e d).Tri i h x_1 * (zipper e d).Γ i x x_2 * X.1 (x_1, x_2)) = ∑ x, ∑ x_1, ∑ x_2, ∑ i, hxV (zipOther e) ↑h ↑x ↑x_1 * (β ↑i * gmGet e ↑x ↑i ↑x_2 * X.1 (x_1, x_2))
      simp only [@sum_comm (Fin d) _ (Fin (hxChi e))]
      --> ⊢ ∑ x, ∑ y, ∑ x_1, ∑ x_2, β ↑x_1 * ((zipper e d).Tri y h x * (zipper e d).Γ y x_1 x_2 * X.1 (x, x_2)) = …
      refine sum_comm.trans (sum_congr rfl fun s _ => sum_congr rfl fun g _ => sum_comm.trans (sum_congr rfl fun b _ => sum_congr rfl fun a _ => ?_))
      --> s : Fin d;  x✝³ : s ∈ univ;  g : Fin d;  x✝² : g ∈ univ;  b : Fin (hxChi e);  x✝¹ : b ∈ univ
      --> a : Fin (hxChi e);  x✝ : a ∈ univ
      --> ⊢ β ↑a * ((zipper e d).Tri s h g * (zipper e d).Γ s a b * X.1 (g, b)) = hxV (zipOther e) ↑h ↑s ↑g * (β ↑a * gmGet e ↑s ↑a ↑b * X.1 (g, b))
      rw [← vtx_apply, hT.swap]; dsimp [zipper]; /-> ⊢ β ↑a * (hxV (zipOther e) ↑s ↑h ↑g * gmGet e ↑s ↑a ↑b * X.1 (g, b)) = hxV (zipOther e) ↑s ↑h ↑g * … -/ ring
    --> ⊢ ∑ x_1, β ↑x_1 * ∑ x_2, ∑ y, x (h, x_1) * x (x_2, y) * X.1 (x_2, y) = (∑ b, β ↑b * x (h, b)) * ∑ g, ∑ b, x (g, b) * X.1 (g, b)
    · rw [sum_mul]; /-> ⊢ … = ∑ i, β ↑i * x (h, i) * ∑ g, ∑ b, x (g, b) * X.1 (g, b) -/ simp only [mul_sum, mul_assoc]
  --> ⊢ ∑ x, β ↑x * (hxSig e ↑x * (zipLam e • (zipper e d).σ' *ᵥ ∑ t, gam e d t *ᵥ X.2.1 t) x) = zipLam e * (∑ x, ∑ b, (∑ a, β ↑a * gmGet e ↑x ↑a ↑b) * X.2.1 x b - ∑ x, β 0 * (hxSig e 0 * ∑ b, gmGet e (↑x) 0 ↑b * X.2.1 x b))
  · simp [Zipper.σ', sub_mulVec, mulVec_diagonal, vecMulVec_mulVec, (zipper_ok h).v, mul_left_comm _ (zipLam e), ← mul_sum, -mul_eq_mul_left_iff]
    --> ⊢ zipLam e * ∑ i, β ↑i * (hxSig e ↑i * ((zipper e d).σ i * ∑ c, (gam e d c *ᵥ X.2.1 c) i - Pi.single ⟨0, ⋯⟩ 1 i * ∑ c, (gam e d c *ᵥ X.2.1 c) ⟨0, ⋯⟩)) = zipLam e * (… - β 0 * (hxSig e 0 * ∑ i, ∑ b, gmGet e (↑i) 0 ↑b * X.2.1 i b))
    congr 1
    --> ⊢ ∑ i, β ↑i * (hxSig e ↑i * ((zipper e d).σ i * ∑ c, (gam e d c *ᵥ X.2.1 c) i - Pi.single ⟨0, ⋯⟩ 1 i * ∑ c, (gam e d c *ᵥ X.2.1 c) ⟨0, ⋯⟩)) = ∑ x, ∑ b, (∑ a, β ↑a * gmGet e ↑x ↑a ↑b) * X.2.1 x b - β 0 * (hxSig e 0 * ∑ i, ∑ b, gmGet e (↑i) 0 ↑b * X.2.1 i b)
    simp [zipper, sig, mul_sub, σ, Pi.single_apply, mulVec, dotProduct, mul_sum, sum_mul, mul_assoc]
    --> ⊢ ∑ x, ∑ x_1, ∑ i, β ↑x * (gmGet e ↑x_1 ↑x ↑i * X.2.1 x_1 i) = ∑ x, ∑ x_1, ∑ x_2, β ↑x_2 * (gmGet e ↑x ↑x_2 ↑x_1 * X.2.1 x x_1)
    exact sum_comm_cycle.symm

end
end Fv

end

section -- NL.Tables


/-! `name_tables f` unfolds the call of `f` in the goal.  Each of its inner functions with a capitalised name `T` becomes a variable, with an equation `T_eq`.
Otherwise a kernel that compares `T a` with `T b` unfolds `T`, and everything that `T` reads. -/

namespace NL
open Lean Meta Elab Tactic

partial def hoist (e : Expr) (xs : Array Expr) (k : Expr → Array Expr → MetaM MVarId) : MetaM MVarId :=
  match e.consumeMData with
  | .letE n t v b _ => hoist v xs fun v xs =>
    if t.isForall && n.toString.front.isUpper then withLetDecl n t v fun x => hoist (b.instantiate1 x) (xs.push x) k
    else hoist (b.instantiate1 v) xs k
  | _ => k e xs

def nameTables (g : MVarId) (p : Expr → Bool) : MetaM MVarId := do
  let goal ← instantiateMVars (← g.getType)
  let some call := goal.find? p | failure
  hoist ((← delta? call).getD call) #[] fun e xs => do
    let mut (type, args) := (goal.replace fun x => if x == call then e else none, #[])
    for x in xs.reverse do
      let d ← x.fvarId!.getDecl
      type := .forallE d.userName d.type ((Expr.forallE (d.userName.appendAfter "_eq") (← mkEq x d.value) type .default).abstract #[x]) .default
      args := #[x, ← mkEqRefl x] ++ args
    let new ← g.withContext <| mkFreshExprSyntheticOpaqueMVar type
    g.assign <| (mkExpectedPropHint · goal) <| ← xs.foldrM (init := mkAppN (mkExpectedPropHint new type) args) fun x b => do
      let d ← x.fvarId!.getDecl
      return .letE d.userName d.type d.value (b.abstract #[x]) false
    return (← new.mvarId!.introNP args.size).2

elab "name_tables " f:ident : tactic => liftMetaTactic1 fun g => resolveGlobalConstNoOverload f >>= fun f => nameTables g (·.isAppOf f)
elab "name_lets" : tactic => liftMetaTactic1 fun g => nameTables g (·.isLet)

end NL

end

section -- Fv.Exact





/-! What `fvRun` computes. -/

namespace Fv
open Numerics1 Finset Matrix Zip NL Stat Chance
noncomputable section

def state (e d : ℕ) (V : ℕ → ℕ → ℝ) (i c : ℕ) : Vec e d :=
  Sum.elim (fun w => fvUnit e i * V (col e i c w.1) w.2 * zipMul e w.2) fun b => fvUnit e i * V (col e i c d) b * zipMul e b * hxSig e b

def coef (dr : Draw) (i m c t : ℕ) : ℝ := if i = 0 then if t = 0 then 1 else 0 else G dr (i - 1) m c t

variable {e d : ℕ}

/-- Stage 0 has the step from `y` by the vacuum leg, which should give 0. -/
def column (dr : Draw) (V : ℕ → ℕ → ℝ) (Z : ℕ → ℕ → Vec e d) (i m : ℕ) : Column e d :=
  (fun w => fvUnit e i * V (fvY e 1 w.1 w.2) (fvFirst e i + m) * zipMul e w.2 * hxSig e w.2,
    fun t b => fvUnit e i * V (fvY e 2 t b) (fvFirst e i + m) * zipMul e b * hxSig e b,
    if i = 0 then 0 else Z i m, fun t => ∑ c ∈ range (stR e (i - 1)), coef dr i m c t • Z (i - 1) c)

structure Result (p : Fin d) (dr : Draw) (V : ℕ → ℕ → ℝ) (Z : ℕ → ℕ → Vec e d) (x : Fin d × Fin (hxChi e) → ℝ) (S : ℝ) : Prop where
  near : Near x
  start : Z 0 0 = (zipAt x).y
  le : ∑ k ∈ range stLen, stWT e k * seen (zipAt x).D (zipAt x).last e Z k (stAt e k) + fvWeight e 0 * ((zipAt x).last *ᵥ Z 0 0) p ^ 2 +
    stTrust 1 * ∑ j ∈ range (stChecks 1), (1 + fvGain e) * fvKappa e * ∑ k, (∑ b : Fin _, G' dr (stK e) j 2 b / zipMul e b *
      err x (∑ i ∈ range (stK e + 1), ∑ m ∈ range (stR e i), (G' dr (stK e) j 0 (fvFirst e i + m) / fvUnit e i) • column dr V Z i m) k b) ^ 2 ≤ S

lemma fold_eq (H : Hex.Vertex (vtx e d)) (t : Fin d) (M : ℕ → ℕ → ℝ) : ∑ h ∈ range d, ∑ g ∈ range (h + 1),
    (if g ≤ h then hxV e t h g / (if g < h then 1 else 2 : ℕ) else 0) * (if g ≤ h then M h g + M g h else 0) = both e t (M · ·) := by
  suffices ∀ n ≤ d, ∑ h ∈ range n, ∑ g ∈ range (h + 1), (if g ≤ h then hxV e t h g / (if g < h then 1 else 2 : ℕ) else 0) * (if g ≤ h then M h g + M g h else 0) =
    ∑ h ∈ range n, ∑ g ∈ range n, hxV e t h g * M h g by rw [this d le_rfl]; /-> this : ∀ n ≤ d, (∑ h ∈ range n, ∑ g ∈ range (h + 1), (if g ≤ h then hxV e (↑t) h g / ↑(if g < h then 1 else 2) else 0) * if g ≤ h then M h g + M g h else 0) = ∑ h ∈ range n, ∑ g ∈ range n, hxV e (↑t) h g * M h g  ⊢ ∑ h ∈ range d, ∑ g ∈ range d, hxV e (↑t) h g * M h g = both e t fun x1 x2 => M ↑x1 ↑x2 -/ simp only [both, sum_range]
  intro n hn
  --> n : ℕ;  hn : n ≤ d
  induction n with
  --> hn : 0 ≤ d  ⊢ (∑ h ∈ range 0, …) = ∑ h ∈ range 0, ∑ g ∈ range 0, hxV e (↑t) h g * M h g
  | zero => rfl
  | succ n ih =>
    --> ih : n ≤ d → (∑ h ∈ range n, ∑ g ∈ range (h + 1), (if g ≤ h then hxV e (↑t) h g / ↑(if g < h then 1 else 2) else 0) * if g ≤ h then M h g + M g h else 0) = ∑ h ∈ range n, ∑ g ∈ range n, hxV e (↑t) h g * M h g
    --> hn : n + 1 ≤ d
    --> ⊢ (∑ h ∈ range (n + 1), …) = ∑ h ∈ range (n + 1), ∑ g ∈ range (n + 1), hxV e (↑t) h g * M h g
    rw [sum_range_succ, ih (by omega)]
    --> ⊢ (∑ h ∈ range n, ∑ g ∈ range n, hxV e (↑t) h g * M h g + ∑ g ∈ range (n + 1), (if g ≤ n then hxV e (↑t) n g / ↑(if g < n then 1 else 2) else 0) * if g ≤ n then M n g + M g n else 0) = …
    have (g : Fin n) : hxV e t g n = hxV e t n g := H.sym t ⟨g, by omega⟩ ⟨n, hn⟩
    simp only [sum_range_succ]
    --> ⊢ … + ((∑ g ∈ range n, …) + (if n ≤ n then hxV e (↑t) n n / ↑(if n < n then 1 else 2) else 0) * if n ≤ n then M n n + M n n else 0) = ∑ x ∈ range n, (∑ g ∈ range n, hxV e (↑t) x g * M x g + hxV e (↑t) x n * M x n) + (∑ g ∈ range n, hxV e (↑t) n g * M n g + hxV e (↑t) n n * M n n)
    simp [sum_range, mul_add, sum_add_distrib, this]
    --> ⊢ ∑ i, ∑ i_1, hxV e ↑t ↑i ↑i_1 * M ↑i ↑i_1 + (∑ x, hxV e (↑t) n ↑x * M n ↑x + ∑ x, hxV e (↑t) n ↑x * M (↑x) n + (hxV e (↑t) n n / 2 * M n n + hxV e (↑t) n n / 2 * M n n)) = ∑ i, ∑ i_1, hxV e ↑t ↑i ↑i_1 * M ↑i ↑i_1 + ∑ x, hxV e (↑t) n ↑x * M (↑x) n + (∑ x, hxV e (↑t) n ↑x * M n ↑x + hxV e (↑t) n n * M n n)
    ring

lemma sum_flat (R : ℕ → ℕ) (f : ℕ → ℝ) (k) : ∑ c : Fin (∑ j ∈ range k, R j), f c = ∑ i ∈ range k, ∑ m ∈ range (R i), f (∑ j ∈ range i, R j + m) := by
  rw [← sum_range]
  --> ⊢ ∑ i ∈ range (∑ j ∈ range k, R j), f i = ∑ i ∈ range k, ∑ m ∈ range (R i), f (∑ j ∈ range i, R j + m)
  induction k with
  --> ⊢ ∑ i ∈ range (∑ j ∈ range 0, R j), f i = ∑ i ∈ range 0, ∑ m ∈ range (R i), f (∑ j ∈ range i, R j + m)
  | zero => rfl
  --> ih : ∑ i ∈ range (∑ j ∈ range k, R j), f i = ∑ i ∈ range k, ∑ m ∈ range (R i), f (∑ j ∈ range i, R j + m)
  --> ⊢ ∑ i ∈ range (∑ j ∈ range (k + 1), R j), f i = ∑ i ∈ range (k + 1), …
  | succ k ih => rw [sum_range_succ, sum_range_add, ih, sum_range_succ]

lemma sum_first (f : ℕ → ℝ) (k) : ∑ c : Fin (fvFirst e k), f c = ∑ i ∈ range k, ∑ m ∈ range (stR e i), f (fvFirst e i + m) := sum_flat ..

lemma first_lt {i c k} (hi : i ∈ range k) (hc : c ∈ range (stR e i)) : fvFirst e i + c < fvFirst e k :=
  lt_of_lt_of_le (by simpa [fvFirst, sum_range_succ] using hc) (sum_le_sum_of_subset (range_mono (Nat.add_one_le_of_lt (mem_range.1 hi))))

lemma fold_le {W X : ℕ → ℝ} {U M : ℕ → ℕ → ℝ} {ε y : ℝ} (hW : ∀ h ∈ range d, ∀ g ∈ range (h + 1), |U h g - W (fvTri h + g)| ≤ ε ∧ M h g = X (fvTri h + g)) :
    |∑ h ∈ range d, ∑ g ∈ range (h + 1), U h g * M h g - y| ≤ |∑ a : Fin (fvTri d), W a * X a - y| + ε * ∑ a : Fin (fvTri d), |X a| := by
  have k (f : ℕ → ℝ) : ∑ a : Fin (fvTri d), f a = ∑ h ∈ range d, ∑ g ∈ range (h + 1), f (fvTri h + g) := sum_flat ..
  refine (abs_sub_le _ _ _).trans ((add_comm ..).le.trans (add_le_add le_rfl ?_))
  --> ⊢ |∑ h ∈ range d, ∑ g ∈ range (h + 1), U h g * M h g - ∑ a, W ↑a * X ↑a| ≤ ε * ∑ a, |X ↑a|
  simp only [k fun a => W a * X a, k (|X ·|), ← sum_sub_distrib, mul_sum]
  --> ⊢ |∑ x ∈ range d, ∑ x_1 ∈ range (x + 1), (U x x_1 * M x x_1 - W (fvTri x + x_1) * X (fvTri x + x_1))| ≤ ∑ x ∈ range d, ∑ i ∈ range (x + 1), ε * |X (fvTri x + i)|
  refine (abs_sum_le_sum_abs ..).trans (sum_le_sum fun h hh => (abs_sum_le_sum_abs ..).trans (sum_le_sum fun g hg => ?_))
  --> h : ℕ;  hh : h ∈ range d;  g : ℕ;  hg : g ∈ range (h + 1)
  --> ⊢ |U h g * M h g - W (fvTri h + g) * X (fvTri h + g)| ≤ ε * |X (fvTri h + g)|
  grw [(hW h hh g hg).2, ← sub_mul, abs_mul, (hW h hh g hg).1]

lemma Arr.abs_le {L T S P N A D V} (x : Arr L T S P N A D V) (v n) :
    ∑ a : Fin n, |V 0 v a| ≤ ∑ l ∈ range L, fvBase l * (∑ a ∈ range n, max (D 0 v l a - 67108864) (67108864 - D 0 v l a) : ℕ) := by
  simp only [x.val, Nat.cast_sum, mul_sum]
  --> ⊢ ∑ x, |∑ i ∈ range L, fvBase i * (↑(D 0 v i ↑x) - 67108864)| ≤ ∑ x ∈ range L, ∑ i ∈ range n, fvBase x * ↑(max (D 0 v x i - 67108864) (67108864 - D 0 v x i))
  rw [sum_comm (s := range L), sum_range]
  --> ⊢ … ≤ ∑ i, ∑ x ∈ range L, fvBase x * ↑(max (D 0 v x ↑i - 67108864) (67108864 - D 0 v x ↑i))
  refine sum_le_sum fun a _ => (abs_sum_le_sum_abs ..).trans (sum_le_sum fun l _ => ?_)
  --> a : Fin n;  x✝¹ : a ∈ univ;  l : ℕ;  x✝ : l ∈ range L
  --> ⊢ |fvBase l * (↑(D 0 v l ↑a) - 67108864)| ≤ fvBase l * ↑(max (D 0 v l ↑a - 67108864) (67108864 - D 0 v l ↑a))
  rw [abs_mul, fvBase, abs_of_pos (by positivity)]
  --> ⊢ 134217728 ^ l * |↑(D 0 v l ↑a) - 67108864| ≤ 134217728 ^ l * …
  gcongr
  --> ⊢ |↑(D 0 v l ↑a) - 67108864| ≤ ↑(max (D 0 v l ↑a - 67108864) (67108864 - D 0 v l ↑a))
  simp only [abs_sub_le_iff, sub_le_iff_le_add]
  --> ⊢ ↑(D 0 v l ↑a) ≤ … + 67108864 ∧ 67108864 ≤ ↑(max (D 0 v l ↑a - 67108864) (67108864 - D 0 v l ↑a)) + ↑(D 0 v l ↑a)
  norm_cast
  --> ⊢ D 0 v l ↑a ≤ max (D 0 v l ↑a - 67108864) (67108864 - D 0 v l ↑a) + 67108864 ∧ 67108864 ≤ max (D 0 v l ↑a - 67108864) (67108864 - D 0 v l ↑a) + D 0 v l ↑a
  omega

section
variable [Base.Holds] (he : e < 2 * hxSlabs) {dr : Draw} {V g : ℕ → ℕ → ℝ} {Z : ℕ → ℕ → Vec e d} {α B : ℕ → ℝ} {X : Column e d}
  (hX : ∑ i ∈ range (stK e + 1), ∑ m ∈ range (stR e i), (α (fvFirst e i + m) / fvUnit e i) • column dr V Z i m = X)
include he

lemma unit_ne {i} (hi : i ∈ range (stK e + 1)) : fvUnit e i ≠ 0 := (Base.Holds.unit e he i (mem_range.1 hi)).1.ne'

lemma stage_eq {i c} (hi : i ∈ range (stK e + 1)) (hc : c ∈ range (stR e i)) : fvStage e (fvFirst e i + c) = i ∧ fvFirst e i + c < fvFirst e (stK e + 1) ∧ c < stR e i :=
  ⟨Base.Holds.stage e he i (mem_range.1 hi) c (mem_range.1 hc), first_lt hi hc, mem_range.1 hc⟩

lemma coef_sum (i t) {c} {W : ℕ → ℝ} (hc : c < stR e i) (hW : ∀ a < fvFirst e (stK e + 1), W a = (if i < stK e then fvRatio e (i + 1) else 0 : ℕ) *
    ((if a < fvFirst e (stK e + 1) ∧ fvStage e a = i + 1 then (if i < stK e ∧ a - fvFirst e (i + 1) < stR e (i + 1) ∧ c < stR e i
      then skProbe dr i (a - fvFirst e (i + 1)) c t else 0) + 2305561534236983296 else 2305843009213693952 : ℕ) - 2 ^ 61)) : ∑ a : Fin (fvFirst e (stK e + 1)), α a * W a =
    2 ^ 54 * if i < stK e then ∑ m ∈ range (stR e (i + 1)), α (fvFirst e (i + 1) + m) / fvUnit e (i + 1) * G dr i m c t * fvUnit e i else 0 := by
  by_cases hi : i < stK e
  swap; /-> hi : ¬i < stK e -/ simp [hi, hW]
  --> hi : i < stK e
  have h : i + 1 ∈ range (stK e + 1) := by simpa
  rw [sum_first fun a => α a * W a, sum_eq_single_of_mem _ h fun j hj ne => sum_eq_zero fun m hm => by norm_num [hW, stage_eq he hj hm, ne], if_pos hi, mul_sum]
  --> ⊢ ∑ x ∈ range (stR e (i + 1)), α (fvFirst e (i + 1) + x) * W (fvFirst e (i + 1) + x) = ∑ i_1 ∈ range (stR e (i + 1)), 2 ^ 54 * (α (fvFirst e (i + 1) + i_1) / fvUnit e (i + 1) * G dr i i_1 c t * fvUnit e i)
  refine sum_congr rfl fun m hm => ?_
  --> m : ℕ;  hm : m ∈ range (stR e (i + 1))
  --> ⊢ α (fvFirst e (i + 1) + m) * W (fvFirst e (i + 1) + m) = 2 ^ 54 * (α (fvFirst e (i + 1) + m) / fvUnit e (i + 1) * G dr i m c t * fvUnit e i)
  rw [show fvUnit e (i + 1) = fvUnit e i * (1024 / fvRatio e (i + 1)) by rw [fvUnit, fvUnit, min_eq_left hi, min_eq_left hi.le, prod_range_succ, mul_assoc]]
  --> ⊢ … = 2 ^ 54 * (α (fvFirst e (i + 1) + m) / (fvUnit e i * (1024 / ↑(fvRatio e (i + 1)))) * G dr i m c t * fvUnit e i)
  have := unit_ne he (mem_range_succ_iff.2 hi.le)
  --> this : fvUnit e i ≠ 0
  simp only [hW, stage_eq he h hm, hi, hc, Nat.add_sub_cancel_left, and_self, if_true, push_cast, G]
  --> ⊢ α (fvFirst e (i + 1) + m) * (↑(fvRatio e (i + 1)) * (↑(skProbe dr i m c t) + 2305561534236983296 - 2 ^ 61)) = 2 ^ 54 * (… * (↑(skProbe dr i m c t) / 2 ^ 44 - 16) * fvUnit e i)
  field_simp
  --> ⊢ α (fvFirst e (i + 1) + m) * ↑(fvRatio e (i + 1)) * … * 1024 = α (fvFirst e (i + 1) + m) * ↑(fvRatio e (i + 1)) * 2 ^ 10 * (↑(skProbe dr i m c t) - 2 ^ 44 * 16)
  ring

include hX

lemma mix_wide (h b) : X.1 (h, b) = (∑ a : Fin (fvFirst e (stK e + 1)), α a * V (fvY e 1 h b) a) * zipMul e b * hxSig e b ∧
    X.2.1 h b = (∑ a : Fin (fvFirst e (stK e + 1)), α a * V (fvY e 2 h b) a) * zipMul e b * hxSig e b := by
  simp only [← hX, fun v => sum_first (e := e) fun a => α a * V v a, Prod.fst_sum, Prod.snd_sum, Finset.sum_apply, sum_mul]
  constructor <;> exact sum_congr rfl fun i hi => sum_congr rfl fun m _ => by simp [column, ← mul_assoc, unit_ne he hi]

lemma mix_state {f : Fin (hxChi e) → ℝ} {w : _ → _} (hB : ∀ i ∈ range (stK e + 1), ∀ c ∈ range (stR e i), ∑ b, f b * Z i c (w b) = fvUnit e i * B (fvFirst e i + c))
    (hg : ∀ t : Fin d, ∀ i ∈ range (stK e + 1), ∀ c ∈ range (stR e i), g t (fvFirst e i + c) =
      if i < stK e then ∑ m ∈ range (stR e (i + 1)), α (fvFirst e (i + 1) + m) / fvUnit e (i + 1) * G dr i m c t * fvUnit e i else 0) :
    ∑ b, f b * Z 0 0 (w b) = fvUnit e 0 * B 0 ∧ ∑ b, f b * X.2.2.1 (w b) = ∑ a : Fin (fvFirst e (stK e + 1)), α a * B a - α 0 * B 0 ∧
    ∀ t, ∑ b, f b * X.2.2.2 t (w b) = ∑ a : Fin (fvFirst e (stK e + 1)), g t a * B a + if t.1 = 0 then α 0 * B 0 else 0 := by
  have R := (Plan.Holds.cols e (Base.Holds.mode.1 ▸ he)).1
  --> R : stR e 0 = 1
  rw [sum_first fun a => α a * B a]
  --> ⊢ … ∧ ∑ b, f b * X.2.2.1 (w b) = ∑ i ∈ range (stK e + 1), ∑ m ∈ range (stR e i), α (fvFirst e i + m) * B (fvFirst e i + m) - α 0 * B 0 ∧ …
  simp only [fun t => sum_first (e := e) fun a => g t a * B a, ← hX, Prod.fst_sum, Prod.snd_sum, Finset.sum_apply, mul_sum, @sum_comm ℕ _ (Fin _), column,
    Prod.smul_mk, Pi.smul_apply, smul_eq_mul, mul_left_comm (f _)]
  refine ⟨hB 0 (by simp) 0 (by simp [R]), ?_, fun t => ?_⟩
  --> ⊢ ∑ x ∈ range (stK e + 1), ∑ y ∈ range (stR e x), ∑ x_1, α (fvFirst e x + y) / fvUnit e x * (f x_1 * (if x = 0 then 0 else Z x y) (w x_1)) = …
  · rw [sum_range_succ', sum_range_succ', add_sub_assoc]
    refine congrArg₂ _ (sum_congr rfl fun i hi => sum_congr rfl fun m hm => ?_) (by simp [R, fvFirst])
    --> i : ℕ;  hi : i ∈ range (stK e);  m : ℕ;  hm : m ∈ range (stR e (i + 1))
    --> ⊢ ∑ x, α (fvFirst e (i + 1) + m) / fvUnit e (i + 1) * (f x * (if i + 1 = 0 then 0 else Z (i + 1) m) (w x)) = α (fvFirst e (i + 1) + m) * B (fvFirst e (i + 1) + m)
    have h : i + 1 ∈ range (stK e + 1) := by simpa using hi
    rw [← mul_sum, if_neg i.succ_ne_zero, hB _ h m hm, ← mul_assoc, div_mul_cancel₀ _ (unit_ne he h)]
  --> t : Fin d
  --> ⊢ ∑ x ∈ range (stK e + 1), ∑ x_1 ∈ range (stR e x), ∑ y ∈ range (stR e (x - 1)), ∑ x_2, α (fvFirst e x + x_1) / fvUnit e x * (coef dr x x_1 y ↑t * (f x_2 * Z (x - 1) y (w x_2))) = ∑ i ∈ range (stK e + 1), ∑ m ∈ range (stR e i), g (↑t) (fvFirst e i + m) * B (fvFirst e i + m) + if ↑t = 0 then α 0 * B 0 else 0
  rw [sum_range_succ', sum_range_succ, sum_eq_zero (f := fun m => g t (fvFirst e (stK e) + m) * _) fun m hm => by simp [hg t _ (self_mem_range_succ _) m hm], add_zero]
  refine congrArg₂ _ (sum_congr rfl fun i hi => sum_comm.trans (sum_congr rfl fun c hc => ?_)) ?_
  --> i : ℕ;  hi : i ∈ range (stK e);  c : ℕ;  hc : c ∈ range (stR e i)
  --> ⊢ ∑ x ∈ range (stR e (i + 1)), ∑ x_1, α (fvFirst e (i + 1) + x) / fvUnit e (i + 1) * (coef dr (i + 1) x c ↑t * (f x_1 * Z (i + 1 - 1) c (w x_1))) = g (↑t) (fvFirst e i + c) * B (fvFirst e i + c)
  · have h := mem_range_succ_iff.2 (mem_range_le hi)
    --> h : i ∈ range (stK e).succ
    rw [hg t i h c hc, if_pos (mem_range.1 hi)]
    --> ⊢ … = (∑ m ∈ range (stR e (i + 1)), α (fvFirst e (i + 1) + m) / fvUnit e (i + 1) * G dr i m c ↑t * fvUnit e i) * B (fvFirst e i + c)
    simp [← mul_sum, hB i h c hc, sum_mul, coef, mul_assoc]
  --> ⊢ ∑ x ∈ range (stR e 0), ∑ y ∈ range (stR e (0 - 1)), ∑ x_1, α (fvFirst e 0 + x) / fvUnit e 0 * (coef dr 0 x y ↑t * (f x_1 * Z (0 - 1) y (w x_1))) = if ↑t = 0 then α 0 * B 0 else 0
  · simp [R, coef, ← mul_sum, hB 0 (by simp) 0 (by simp [R]), fvFirst]
    --> ⊢ (if ↑t = 0 then α 0 / fvUnit e 0 * (fvUnit e 0 * B 0) else 0) = if ↑t = 0 then α 0 * B 0 else 0
    rw [← mul_assoc, div_mul_cancel₀ _ (unit_ne he (by simp))]

end

lemma wt_nonneg [Plan.Holds] (he : e < 2 * stNets) {k} (hk : k < stLen) : 0 ≤ stGain e k ∧ 0 ≤ stWT e k :=
  have : 0 ≤ stGain e k := mul_nonneg (Plan.Holds.piece e he k hk).1 (by positivity)
  ⟨this, mul_nonneg this (a_pos he hk le_rfl).le⟩

lemma passed {p : ℝ → Prop} {n : ℕ} {x} (h : n = 0 → p x) : -1 < (if n = 0 then x else -1) → p (if n = 0 then x else -1) := by split <;> simp [*]

theorem run [Base.Holds] [Zip.Crude.Holds] (s : Side e d) (hS : Hex.Vertex (vtx e d)) (hT : Hex.Vertex (vtx (zipOther e) d))
    (hD : ∀ k, zipDecay e k ≤ stDecay e k) (dr : Draw) {V} (hV : vector e dr = V) :
    fvRun dr e ≤ 2 → Result ⟨0, s.d_pos⟩ dr V (state e d V) (state e d V 0 0 ∘ .inl) (fvRun dr e) := by
  obtain rfl := s.d_eq
  --> s : Side e (hxDim (e / 2));  hS : Hex.Vertex (vtx e (hxDim (e / 2)))
  --> hT : Hex.Vertex (vtx (zipOther e) (hxDim (e / 2)))
  --> ⊢ fvRun dr e ≤ 2 → Result ⟨0, ⋯⟩ dr V (state e (hxDim (e / 2)) V) (state e (hxDim (e / 2)) V 0 0 ∘ Sum.inl) (fvRun dr e)
  name_tables fvRun
  --> MSum : ℕ → ℕ;  MLen : ℕ → ℕ → ℕ;  MLen_eq : MLen = fun h i => fvLen h i;  MAt : ℕ → ℕ → ℕ
  --> MAt_eq : MAt = fun h i => fvAt h i;  MTop : ℕ → ℕ → ℕ
  --> MTop_eq : MTop = fun h w => max (32 * MLen h 0) (max (32 * MLen h 1) (max (32 * MLen h 2) w))
  --> MDig : ℕ → ℕ → ℕ → ℕ → ℕ
  --> MDig_eq : MDig = fun f h i a => have k := MAt h i + a / 32; if a < 32 * MLen h i ∧ MSum k ≠ 0 then fvHalf (fvRun.mem e (fun i m c t => if i < stK e ∧ m < stR e (i + 1) ∧ c < stR e i then skProbe dr i m c t else 0) (fun p => fvPlan e p) (16 * ((fun p => fvPage e p) (k / 64) + k % 64) + a / 2 % 16)) (a + f) else 67108864
  --> MVal : ℕ → ℕ → ℕ → ℝ;  MVal_eq : MVal = fun f h a => ∑ i ∈ range 3, fvTerm i (MDig f h i a) 67108864
  --> Col : ℕ → ℕ → ℕ → ℕ;  Col_eq : Col = fun i c h => if c < stR e i then fvZ e i c h else 0
  --> State : ℕ → ℕ → ℕ → ℕ → ℝ
  --> State_eq : State = fun i c h a => fvUnit e i * MVal 0 (Col i c h) a * ↑((fun a => if a < hxChi e then zipMul e a else 1) a)
  --> Vtx : ℕ → ℕ → ℕ → ℕ → ℝ
  --> Vtx_eq : Vtx = fun k t h g => if g ≤ h then hxV (if k = 0 then e else zipOther e) t h g / ↑(if g < h then 1 else 2) else 0
  --> Coef : ℕ → ℕ → ℕ → ℕ → ℕ
  --> Coef_eq : Coef = fun i c s a => if a < fvFirst e (stK e + 1) ∧ fvStage e a = i + 1 then (fun i m c t => if i < stK e ∧ m < stR e (i + 1) ∧ c < stR e i then skProbe dr i m c t else 0) i (a - (fun i => fvFirst e i) (i + 1)) c s + 2305561534236983296 else 2305843009213693952
  --> GLens GSize : ℕ → ℕ
  --> GSize_eq : GSize = fun b => fvLen (GLens b) 0 + fvLen (GLens b) 1 + fvLen (GLens b) 2;  GBase : ℕ → ℕ
  --> GBase_eq : GBase = fun b => if b ≤ hxChi e + fvFirst e (stK e + 1) then hxDim (e / 2) * ∑ a ∈ range b, GSize a else 1099511627776
  --> Own : ℕ → ℕ → ℕ;  Own_eq : Own = fun b s => (GBase b + s * GSize b) * 2097152 + GLens b
  --> GOwner : ℕ → ℕ
  --> GOwner_eq : GOwner = fun k => have b := ∑ t ∈ range 72, if GBase (64 * t + 64) ≤ hxDim (e / 2) * k then 64 else 0; b + ∑ t ∈ range 63, if GBase (b + t + 1) ≤ hxDim (e / 2) * k then 1 else 0
  --> GPlace : ℕ → ℕ
  --> GPlace_eq : GPlace = fun k => have b := GOwner (k / hxDim (e / 2)); b * 16777216 + fvPlace (GLens b) (k - GBase b)
  --> GAll GSum : ℕ → ℕ;  GLen : ℕ → ℕ → ℕ;  GLen_eq : GLen = fun h i => fvLen h i;  GAt : ℕ → ℕ → ℕ
  --> GAt_eq : GAt = fun h i => h / 2097152 + if i = 0 then 0 else if i = 1 then h % 128 else h % 128 + h / 128 % 128
  --> GTop : ℕ → ℕ → ℕ
  --> GTop_eq : GTop = fun h w => max (32 * GLen h 0) (max (32 * GLen h 1) (max (32 * GLen h 2) w))
  --> GDig : ℕ → ℕ → ℕ → ℕ → ℕ
  --> GDig_eq : GDig = fun f h i a => have k := GAt h i + a / 32; if a < 32 * GLen h i ∧ GSum k ≠ 0 then fvHalf (GAll (16 * k + a / 2 % 16)) (a + f) else 67108864
  --> GVal : ℕ → ℕ → ℕ → ℝ;  GVal_eq : GVal = fun f h a => ∑ i ∈ range 3, fvTerm i (GDig f h i a) 67108864
  --> Same : ℕ → ℕ → ℕ → ℕ → ℕ
  --> Same_eq : Same = fun r x h a => fvSame r x (GDig 0 h 0 a) (GDig 0 h 1 a) (GDig 0 h 2 a)
  --> BadGam : ℕ → ℕ;  BadCoef : ℕ → ℕ → ℕ → ℕ
  --> BadCoef_eq : BadCoef = fun i c r => ∑ s ∈ range (hxDim (e / 2)), ∑ a ∈ range (fvFirst e (stK e + 1)), Same r (Coef i c s a) (Own (hxChi e + ((fun i => fvFirst e i) i + c)) s) a
  --> Thin : ℕ → ℕ → ℕ → ℝ
  --> Thin_eq : Thin = fun k j a => (if k < 3 then ↑((fun j a => skProbe dr (stK e) j 0 a / 2097152) j (if k = 0 then a else 512 + a)) / 8388608 - 16 else (if k < 5 then State 0 0 j a else gmGet e j 0 a) * ↑((fun a => if a < hxChi e then zipMul e a else 1) a)) * if 2 < k then hxSig e a else if k = 2 then -1 else 1
  --> TAll TLive TLens : ℕ → ℕ
  --> TLens_eq : TLens = fun v => have mask := fun k => ∑ j ∈ range (min (max ((max (hxChi e) (fvFirst e (stK e + 1)) + 31) / 32) ((fvTri (hxDim (e / 2)) + 31) / 32) - k) 64), if TLive (v * max ((max (hxChi e) (fvFirst e (stK e + 1)) + 31) / 32) ((fvTri (hxDim (e / 2)) + 31) / 32) + k + j) = 0 then 0 else fvTwo j; fvLast (mask 0) (mask 64) (mask 128)
  --> TSum : ℕ → ℕ;  TLen : ℕ → ℕ → ℕ;  TLen_eq : TLen = fun h i => TLens (3 * h + i);  TAt : ℕ → ℕ → ℕ
  --> TAt_eq : TAt = fun h i => (3 * h + i) * max ((max (hxChi e) (fvFirst e (stK e + 1)) + 31) / 32) ((fvTri (hxDim (e / 2)) + 31) / 32)
  --> TTop : ℕ → ℕ → ℕ
  --> TTop_eq : TTop = fun h w => max (32 * TLen h 0) (max (32 * TLen h 1) (max (32 * TLen h 2) w))
  --> TDig : ℕ → ℕ → ℕ → ℕ → ℕ
  --> TDig_eq : TDig = fun f h i a => have k := TAt h i + a / 32; if a < 32 * TLen h i ∧ TSum k ≠ 0 then fvHalf (TAll (16 * k + a / 2 % 16)) (a + f) else 67108864
  --> TVal : ℕ → ℕ → ℕ → ℝ;  TVal_eq : TVal = fun f h a => ∑ i ∈ range 3, fvTerm i (TDig f h i a) 67108864
  --> BadThin : ℕ → ℕ → ℕ
  --> BadThin_eq : BadThin = fun k j => have v := 7 * j + k; have w := if k = 0 then fvFirst e (stK e + 1) else hxChi e; (if k < 3 then TLen v 1 + TLen v 2 else 0) + ∑ a ∈ range (TTop v w), if fvScale e k * TVal 1 v a = if a < w then Thin k j a else 0 then 0 else 1
  --> BadVtx : ℕ → ℕ
  --> BadVtx_eq : BadVtx = fun t => (∑ a ∈ range (TTop (7 * t + 6) 0), if a < fvTri (hxDim (e / 2)) ∨ TVal 1 (7 * t + 6) a = 0 then 0 else 1) + ∑ h ∈ range (hxDim (e / 2)), ∑ g ∈ range (h + 1), if |Vtx 0 t h g - fvScale e 6 * TVal 1 (7 * t + 6) ((fun h => fvTri h) h + g)| ≤ 2 * fvScale e 6 then 0 else 1
  --> TMDot : ℕ → ℕ → ℕ → ℕ → ℕ;  TMDiag : ℕ → ℕ → ℕ → ℕ
  --> TMDiag_eq : TMDiag = fun u v l => ∑ i ∈ range 3, if i ≤ l ∧ l - i < 3 then TMDot u i v (l - i) else 1152921504606846976
  --> TM : ℕ → ℕ → ℝ
  --> TM_eq : TM = fun u v => have term := fun l x => if x < 18446744073709551615 then fvTerm l x (3 * 1152921504606846976) else fvBase l * ∑ i ∈ range 3, if i ≤ l ∧ l - i < 3 then ∑ a ∈ range (32 * TLen u i), (↑(TDig 1 u i a) - 67108864) * (↑(MDig 0 v (l - i) a) - 67108864) else 0; ∑ l ∈ range (3 + 3 - 1), term l (TMDiag u v l)
  --> TGDot : ℕ → ℕ → ℕ → ℕ → ℕ;  TGDiag : ℕ → ℕ → ℕ → ℕ
  --> TGDiag_eq : TGDiag = fun u v l => ∑ i ∈ range 3, if i ≤ l ∧ l - i < 3 then TGDot u i v (l - i) else 1152921504606846976
  --> TG : ℕ → ℕ → ℝ
  --> TG_eq : TG = fun u v => have term := fun l x => if x < 18446744073709551615 then fvTerm l x (3 * 1152921504606846976) else fvBase l * ∑ i ∈ range 3, if i ≤ l ∧ l - i < 3 then ∑ a ∈ range (32 * TLen u i), (↑(TDig 1 u i a) - 67108864) * (↑(GDig 0 v (l - i) a) - 67108864) else 0; ∑ l ∈ range (3 + 3 - 1), term l (TGDiag u v l)
  --> Row : ℕ → ℕ → ℕ
  --> Row_eq : Row = fun v b => have k := v % 5; have s := v / 5; if s < hxDim (e / 2) + k / 4 ∧ b < if k < 3 then hxChi e else fvFirst e (stK e + 1) then if k = 0 then Own b s else if k < 3 then fvY e k s b else if k = 3 then Own (hxChi e + b) s else Col (fvStage e b) (b - (fun i => fvFirst e i) (fvStage e b)) s else 0
  --> Product : ℕ → ℕ → ℕ → ℕ → ℕ → ℕ
  --> Product_eq : Product = fun k s b j l => have u := 7 * j + if k % 4 ≠ 0 then 0 else if k = 4 ∨ hxChi e ≤ b ∨ hxNeg e b = 0 then 1 else 2; have v := Row (5 * s + k) b; (if k % 3 = 0 then TGDot u 0 v l else TMDot u 0 v l) + 5764607523034234880
  --> Look See : ℕ → ℕ → ℕ → ℝ
  --> See_eq : See = fun i c w => if c < stR e i ∧ i * w = 0 then Look i c (if w = 0 then hxDim (e / 2) else 1) else 0
  --> Probe : ℕ → ℝ  ⊢ (long)
  obtain rfl : MAt = fvAt := MAt_eq
  obtain rfl : MLen = fvLen := MLen_eq
  obtain rfl : Col = col e := Col_eq
  have M : Arr 3 (memory e dr) MSum (place e) fvLen fvAt MDig MVal := ⟨MSum_eq, MDig_eq, MVal_eq⟩
  have Γ : Arr 3 GAll GSum id GLen GAt GDig GVal := ⟨GSum_eq, GDig_eq, GVal_eq⟩
  have T : Arr 3 TAll TSum id TLen TAt TDig TVal := ⟨TSum_eq, TDig_eq, TVal_eq⟩
  have pM := T.mul M ⟨_, rfl, TMDot_eq⟩ TMDiag_eq TM_eq
  --> pM : Prods 3 3 TLen TVal MVal TMDot TMDiag TM  ⊢ (long)
  have pG := T.mul Γ ⟨_, rfl, TGDot_eq⟩ TGDiag_eq TG_eq
  --> pG : Prods 3 3 TLen TVal GVal TGDot TGDiag TG  ⊢ (long)
  clear MSum_eq MDig_eq MVal_eq GSum_eq GDig_eq GVal_eq GAll_eq GAt_eq TSum_eq TDig_eq TVal_eq TAll_eq TAt_eq
    TMDot_eq TMDiag_eq TM_eq TGDot_eq TGDiag_eq TG_eq
    TLive_eq TLens_eq TLen_eq GLen_eq GLens_eq GSize_eq GBase_eq Own_eq GOwner_eq GPlace_eq
  obtain rfl := hV.symm.trans M.eq
  --> hV : vector e dr = MVal 0  ⊢ (long)
  refine iteInduction (motive := fun S => S ≤ 2 → Result _ _ _ _ _ S) (fun ⟨ok0, ok1, ok2, ok3, ok4, ok5, ok6, near⟩ _ => ?_) (by norm_num)
  --> x✝ : (∑ k ∈ range stLen, stWT e k * if k ≤ stK e then ∑ c ∈ range (stR e k), See k c 0 else stDecay e (k - stK e) * ∑ c ∈ range (stR e (stK e)), ∑ h ∈ range (hxDim (e / 2) + 1), ∑ a ∈ range (hxChi e), (State (stK e) c h a / ↑((fun a => if a < hxChi e then zipMul e a else 1) a)) ^ 2) + fvWeight e 0 * See 0 0 1 + stTrust 1 * ∑ j ∈ range (stChecks 1), (1 + fvGain e) * fvKappa e * Probe j ≤ 2
  --> ok0 : ∑ i ∈ range (stK e + 1), ∑ c ∈ range (stR e i), BadCoef i c ((fun i => if i < stK e then fvRatio e (i + 1) else 0) i) = 0
  --> ok1 : ∑ b ∈ range (hxChi e), BadGam b = 0
  --> ok2 : ∑ k ∈ range 6, ∑ j ∈ range (if k < 3 then stChecks 1 else if k = 3 then 0 else hxDim (e / 2)), BadThin k j = 0
  --> ok3 : (∑ j ∈ range (stChecks 1), if -1 < Probe j then 0 else 1) = 0
  --> ok4 : (∑ a ∈ range (hxChi e), if State 0 0 (hxDim (e / 2)) a * hxSig e a = if a = 0 then 1 else 0 then 0 else 1) = 0
  --> ok5 : ∑ t ∈ range (hxDim (e / 2)), BadVtx t = 0
  --> ok6 : (∑ i ∈ range (stK e + 1), ∑ c ∈ range (stR e i), if -1 < See i c 0 ∧ -1 < See i c 1 then 0 else 1) = 0
  --> near : ∑ h ∈ range (hxDim (e / 2)), ∑ a ∈ range (hxChi e), (↑((fun a => if a < hxChi e then zipMul e a else 1) a) * (State 0 0 h a - zipX e h a)) ^ 2 ≤ 1e-6
  --> ⊢ (long)
  subst BadCoef_eq BadGam_eq BadThin_eq BadVtx_eq Same_eq GTop_eq TTop_eq State_eq See_eq
  --> ok0 : ∑ i ∈ range (stK e + 1), ∑ c ∈ range (stR e i), (fun i c r => ∑ s ∈ range (hxDim (e / 2)), ∑ a ∈ range (fvFirst e (stK e + 1)), (fun r x h a => fvSame r x (GDig 0 h 0 a) (GDig 0 h 1 a) (GDig 0 h 2 a)) r (Coef i c s a) (Own (hxChi e + ((fun i => fvFirst e i) i + c)) s) a) i c … = 0
  --> ok2 : ∑ k ∈ range 6, ∑ j ∈ …, (fun k j => have v := 7 * j + k; have w := if k = 0 then fvFirst e (stK e + 1) else hxChi e; (if k < 3 then TLen v 1 + TLen v 2 else 0) + ∑ a ∈ range ((fun h w => max (32 * TLen h 0) (max (32 * TLen h 1) (max (32 * TLen h 2) w))) v w), if fvScale e k * TVal 1 v a = if a < w then Thin k j a else 0 then 0 else 1) k j = 0
  --> ok5 : ∑ t ∈ range (hxDim (e / 2)), (fun t => (∑ a ∈ range ((fun h w => max (32 * TLen h 0) (max (32 * TLen h 1) (max (32 * TLen h 2) w))) (7 * t + 6) 0), if a < fvTri (hxDim (e / 2)) ∨ TVal 1 (7 * t + 6) a = 0 then 0 else 1) + ∑ h ∈ range (hxDim (e / 2)), ∑ g ∈ range (h + 1), if |Vtx 0 t h g - fvScale e 6 * TVal 1 (7 * t + 6) ((fun h => fvTri h) h + g)| ≤ 2 * fvScale e 6 then 0 else 1) t = 0
  --> Thin_eq : Thin = fun k j a => (if k < 3 then … else (if k < 5 then (fun i c h a => fvUnit e i * MVal 0 (col e i c h) a * …) 0 0 j a else gmGet e j 0 a) * ↑((fun a => if a < hxChi e then zipMul e a else 1) a)) * …
  --> ok4 : (∑ a ∈ range (hxChi e), if (fun i c h a => fvUnit e i * MVal 0 (col e i c h) a * ↑((fun a => if a < hxChi e then zipMul e a else 1) a)) 0 0 (hxDim (e / 2)) a * hxSig e a = if a = 0 then 1 else 0 then 0 else 1) = 0
  --> near : ∑ h ∈ range (hxDim (e / 2)), ∑ a ∈ range (hxChi e), (… * ((fun i c h a => fvUnit e i * MVal 0 (col e i c h) a * ↑((fun a => if a < hxChi e then zipMul e a else 1) a)) 0 0 h a - zipX e h a)) ^ 2 ≤ 1e-6
  --> ok6 : (∑ i ∈ range (stK e + 1), ∑ c ∈ range (stR e i), if -1 < (fun i c w => if c < stR e i ∧ i * w = 0 then Look i c (if w = 0 then hxDim (e / 2) else 1) else 0) i c 0 ∧ -1 < (fun i c w => if c < stR e i ∧ i * w = 0 then Look i c (if w = 0 then hxDim (e / 2) else 1) else 0) i c 1 then 0 else 1) = 0
  --> ⊢ (long)
  simp only [sum_eq_zero_iff, Nat.add_eq_zero_iff] at ok0 ok1 ok2 ok3 ok4 ok5 ok6
  --> ok0 : ∀ i ∈ range (stK e + 1), ∀ i_1 ∈ range (stR e i), ∀ i_2 ∈ range (hxDim (e / 2)), ∀ i_3 ∈ range (fvFirst e (stK e + 1)), fvSame (if i < stK e then fvRatio e (i + 1) else 0) (Coef i i_1 i_2 i_3) (GDig 0 (Own (hxChi e + (fvFirst e i + i_1)) i_2) 0 i_3) (GDig 0 (Own (hxChi e + (fvFirst e i + i_1)) i_2) 1 i_3) (GDig 0 (Own (hxChi e + (fvFirst e i + i_1)) i_2) 2 i_3) = 0
  --> ok3 : ∀ i ∈ range (stChecks 1), (if -1 < Probe i then 0 else 1) = 0
  --> ok4 : ∀ i ∈ range (hxChi e), (if fvUnit e 0 * MVal 0 (col e 0 0 (hxDim (e / 2))) i * ↑(if i < hxChi e then zipMul e i else 1) * hxSig e i = if i = 0 then 1 else 0 then 0 else 1) = 0
  --> ok5 : ∀ i ∈ range (hxDim (e / 2)), (∀ i_1 ∈ range (max (32 * TLen (7 * i + 6) 0) (max (32 * TLen (7 * i + 6) 1) (max (32 * TLen (7 * i + 6) 2) 0))), (if i_1 < fvTri (hxDim (e / 2)) ∨ TVal 1 (7 * i + 6) i_1 = 0 then 0 else 1) = 0) ∧ ∀ i_1 ∈ range (hxDim (e / 2)), ∀ i_2 ∈ range (i_1 + 1), (if |Vtx 0 i i_1 i_2 - fvScale e 6 * TVal 1 (7 * i + 6) (fvTri i_1 + i_2)| ≤ 2 * fvScale e 6 then 0 else 1) = 0
  --> ok6 : ∀ i ∈ range (stK e + 1), ∀ i_1 ∈ range (stR e i), (if (-1 < if i_1 < stR e i ∧ i * 0 = 0 then Look i i_1 (if True then hxDim (e / 2) else 1) else 0) ∧ -1 < if i_1 < stR e i ∧ i * 1 = 0 then Look i i_1 (if 1 = 0 then hxDim (e / 2) else 1) else 0 then 0 else 1) = 0
  --> ⊢ (long)
  generalize hxDim (e / 2) = d at *
  --> s : Side e d;  hS : Hex.Vertex (vtx e d);  hT : Hex.Vertex (vtx (zipOther e) d)
  --> Row_eq : Row = fun v b => have k := v % 5; have s := v / 5; if s < d + k / 4 ∧ … then … else 0
  --> near : ∑ h ∈ range d, … ≤ 1e-6
  --> ok0 : ∀ i ∈ range (stK e + 1), ∀ i_1 ∈ range (stR e i), ∀ i_2 ∈ range d, …
  --> ok4 : ∀ i ∈ range (hxChi e), (if fvUnit e 0 * MVal 0 (col e 0 0 d) i * … * hxSig e i = if i = 0 then 1 else 0 then 0 else 1) = 0
  --> ok5 : ∀ i ∈ range d, (∀ i_1 ∈ …, (if i_1 < fvTri d ∨ TVal 1 (7 * i + 6) i_1 = 0 then 0 else 1) = 0) ∧ ∀ i_1 ∈ range d, …
  --> ok6 : ∀ i ∈ range (stK e + 1), ∀ i_1 ∈ range (stR e i), (if (-1 < if i_1 < stR e i ∧ i * 0 = 0 then Look i i_1 (if True then d else 1) else 0) ∧ -1 < if i_1 < stR e i ∧ i * 1 = 0 then Look i i_1 (if 1 = 0 then d else 1) else 0 then 0 else 1) = 0
  --> ⊢ (long)
  have mem {n} (a : Fin n) := mem_range.2 a.2
  --> mem : ∀ {n : ℕ} (a : Fin n), ↑a ∈ range n  ⊢ (long)
  have μ (b) : (zipMul e b : ℝ) ≠ 0 := by unfold zipMul; /-> ⊢ ↑(2 ^ zipLog e b) ≠ 0 -/ positivity
  have σ (b) : hxSig e b ^ 2 = 1 := by rw [sq, hxSig_mul_self]
  have γ (j c) : Thin 0 j c = G' dr (stK e) j 0 c := by simp [Thin_eq, G', Sketch.coarse]
  have β (j b) : Thin 1 j b = G' dr (stK e) j 2 b := by simp [Thin_eq, G', skProbe, Sketch.coarse]
  have βσ (j b) : Thin 2 j b = -Thin 1 j b := by simp [Thin_eq]
  have rows (j) (b : Fin (hxChi e)) : Thin 4 j b = fvUnit e 0 * MVal 0 (col e 0 0 j) b * zipMul e b * zipMul e b * hxSig e b ∧
    Thin 5 j b = gmGet e j 0 b * zipMul e b * hxSig e b := by simp [Thin_eq]
  replace ok2 (k j) (h : k < 6 ∧ _) := ok2 k (mem_range.2 h.1) j (mem_range.2 h.2)
  --> ok2 : ∀ (k j : ℕ), (k < 6 ∧ j < if k < 3 then stChecks 1 else if k = 3 then 0 else d) → (if k < 3 then TLen (7 * j + k) 1 + TLen (7 * j + k) 2 else 0) = 0 ∧ ∀ i ∈ range (max (32 * TLen (7 * j + k) 0) (max (32 * TLen (7 * j + k) 1) (max (32 * TLen (7 * j + k) 2) (if k = 0 then fvFirst e (stK e + 1) else hxChi e)))), (if fvScale e k * TVal 1 (7 * j + k) i = if i < … then Thin k j i else 0 then 0 else 1) = 0
  --> ⊢ (long)
  have thin (k j h) := T.thin (ok2 k j h).2
  --> thin : ∀ (k j : ℕ), (k < 6 ∧ j < if k < 3 then stChecks 1 else if k = 3 then 0 else d) → ∀ (a : ℕ), fvScale e k * TVal 1 (7 * j + k) a = if a < if k = 0 then fvFirst e (stK e + 1) else hxChi e then Thin k j a else 0
  --> ⊢ (long)
  have tm (k j h) := pM.eq (thin k j h)
  --> tm : ∀ (k j : ℕ), (k < 6 ∧ j < if k < 3 then stChecks 1 else if k = 3 then 0 else d) → ∀ (v : ℕ), fvScale e k * TM (7 * j + k) v = ∑ a, Thin k j ↑a * MVal 0 v ↑a
  --> ⊢ (long)
  have gam (t : Fin d) (b a : Fin (hxChi e)) : GVal 0 (Own b t) a = 2 ^ 52 * fvDepth e / zipMul e a * gmGet e t b a := by
    obtain ⟨h, k⟩ := ok1 b (mem b)
    --> h : ∀ i ∈ range d, max (32 * GLen (Own (↑b) i) 0) (max (32 * GLen (Own (↑b) i) 1) (max (32 * GLen (Own (↑b) i) 2) (gmLen e ↑b))) - max (32 * GLen (Own (↑b) 0) 0) (max (32 * GLen (Own (↑b) 0) 1) (max (32 * GLen (Own (↑b) 0) 2) (gmLen e ↑b))) = 0
    exact Γ.gam s.lt a fun ha => k a (range_mono (Nat.le_of_sub_eq_zero (h t (mem t))) ha) t (mem t)
  have row (k t b) (hk : k < 5) := congrFun₂ Row_eq (5 * t + k) b
  --> row : ∀ (k t b : ℕ), k < 5 → Row (5 * t + k) b = have k_1 := (5 * t + k) % 5; have s := (5 * t + k) / 5; if s < d + k_1 / 4 ∧ b < if k_1 < 3 then hxChi e else fvFirst e (stK e + 1) then if k_1 = 0 then Own b s else if k_1 < 3 then fvY e k_1 s b else if k_1 = 3 then Own (hxChi e + b) s else col e (fvStage e b) (b - (fun i => fvFirst e i) (fvStage e b)) s else 0
  --> ⊢ (long)
  simp +contextual only [Nat.mul_add_mod, Nat.mod_eq_of_lt, Nat.mul_add_div (by decide : 5 > 0), Nat.div_eq_of_lt (b := 5), add_zero] at row
  --> row : ∀ (k t b : ℕ), k < 5 → Row (5 * t + k) b = if t < d + k / 4 ∧ b < if k < 3 then hxChi e else fvFirst e (stK e + 1) then if k = 0 then Own b (5 * t / 5) else if k < 3 then fvY e k t b else if k = 3 then Own (hxChi e + b) (t + 3 / 5) else col e (fvStage e b) (b - fvFirst e (fvStage e b)) t else 0
  --> ⊢ (long)
  clear ok1 Thin_eq Row_eq M
  simp only [zero_ne_one.ite_eq_left_iff] at ok3 ok6
  --> ok3 : ∀ i ∈ range (stChecks 1), -1 < Probe i
  --> ok6 : ∀ i ∈ range (stK e + 1), ∀ i_1 ∈ range (stR e i), …  ⊢ (long)
  have he := Base.Holds.mode.1 ▸ s.lt
  --> he : e < 2 * stNets  ⊢ (long)
  generalize hZ : state e d (MVal 0) = Z
  --> Z : ℕ → ℕ → Vec e d;  hZ : state e d (MVal 0) = Z  ⊢ (long)
  have inl (i c h b) : Z i c (.inl (h, b)) = fvUnit e i * MVal 0 (col e i c h) b * zipMul e b := hZ ▸ rfl
  have inr (i c b) : Z i c (.inr b) = fvUnit e i * MVal 0 (col e i c d) b * zipMul e b * hxSig e b := hZ ▸ rfl
  replace near : Near (Z 0 0 ∘ .inl) := by simpa only [Near, Fintype.sum_prod_type, Function.comp, inl, sum_range, Fin.is_lt, if_true] using near
  have fold (t M) := And.intro (fold_eq hS t M) (fold_eq hT t M)
  --> fold : ∀ (t : Fin d) (M : ℕ → ℕ → ℝ), ((∑ h ∈ range d, ∑ g ∈ range (h + 1), (if g ≤ h then hxV e (↑t) h g / ↑(if g < h then 1 else 2) else 0) * if g ≤ h then M h g + M g h else 0) = both e t fun x1 x2 => M ↑x1 ↑x2) ∧ (∑ h ∈ range d, ∑ g ∈ range (h + 1), (if g ≤ h then hxV (zipOther e) (↑t) h g / ↑(if g < h then 1 else 2) else 0) * if g ≤ h then M h g + M g h else 0) = both (zipOther e) t fun x1 x2 => M ↑x1 ↑x2
  --> ⊢ (long)
  have see (i c n) (hn : n ≤ d) :
      -1 < Look i c n → ∑ t : Fin n, ((zipAt (Z 0 0 ∘ .inl)).last *ᵥ Z i c) (t.castLE hn) ^ 2 ≤ Look i c n := by
    rw [congrFun₃ Look_eq]
    clear Look_eq Probe_eq
    name_lets
    --> Outer : ℕ → ℕ → ℕ → ℕ
    --> Outer_eq : Outer = fun h g l => if g ≤ h then TMDiag (7 * h + 4) (col e i c g) l + TMDiag (7 * g + 4) (col e i c h) l else 0
    --> XAll XLive XLens : ℕ → ℕ
    --> XLens_eq : XLens = fun v => have mask := fun k => ∑ j ∈ range (min ((fvTri d + 31) / 32 - k) 64), if XLive (v * ((fvTri d + 31) / 32) + k + j) = 0 then 0 else fvTwo j; fvLast (mask 0) (mask 64) (mask 128)
    --> XSum : ℕ → ℕ;  XLen : ℕ → ℕ → ℕ;  XLen_eq : XLen = fun h i => XLens (6 * h + i);  XAt : ℕ → ℕ → ℕ
    --> XAt_eq : XAt = fun h i => (6 * h + i) * ((fvTri d + 31) / 32);  XTop : ℕ → ℕ → ℕ
    --> XTop_eq : XTop = fun h w => max (32 * XLen h 0) (max (32 * XLen h 1) (max (32 * XLen h 2) (max (32 * XLen h 3) (max (32 * XLen h 4) (max (32 * XLen h 5) w)))))
    --> XDig : ℕ → ℕ → ℕ → ℕ → ℕ
    --> XDig_eq : XDig = fun f h i a => have k := XAt h i + a / 32; if a < 32 * XLen h i ∧ XSum k ≠ 0 then fvHalf (XAll (16 * k + a / 2 % 16)) (a + f) else 67108864
    --> XVal : ℕ → ℕ → ℕ → ℝ;  XVal_eq : XVal = fun f h a => ∑ i ∈ range 6, fvTerm i (XDig f h i a) 67108864
    --> BadOuter : ℕ → ℕ → ℕ
    --> BadOuter_eq : BadOuter = fun h g => fvFits5 1 (Outer h g 0) (Outer h g 1) (Outer h g 2) (Outer h g 3) (Outer h g 4) (XDig 0 0 0 ((fun h => fvTri h) h + g)) (XDig 0 0 1 ((fun h => fvTri h) h + g)) (XDig 0 0 2 ((fun h => fvTri h) h + g)) (XDig 0 0 3 ((fun h => fvTri h) h + g)) (XDig 0 0 4 ((fun h => fvTri h) h + g)) (XDig 0 0 5 ((fun h => fvTri h) h + g))
    --> TXDot : ℕ → ℕ → ℕ → ℕ → ℕ;  TXDiag : ℕ → ℕ → ℕ → ℕ
    --> TXDiag_eq : TXDiag = fun u v l => ∑ i ∈ range 3, if i ≤ l ∧ l - i < 6 then TXDot u i v (l - i) else 1152921504606846976
    --> TX : ℕ → ℕ → ℝ
    --> TX_eq : TX = fun u v => have term := fun l x => if x < 18446744073709551615 then fvTerm l x (3 * 1152921504606846976) else fvBase l * ∑ i ∈ range 3, if i ≤ l ∧ l - i < 6 then ∑ a ∈ range (32 * TLen u i), (↑(TDig 1 u i a) - 67108864) * (↑(XDig 0 v (l - i) a) - 67108864) else 0; ∑ l ∈ range (3 + 6 - 1), term l (TXDiag u v l)
    --> ⊢ (long)
    have O : Arr 6 XAll XSum id XLen XAt XDig XVal := ⟨XSum_eq, XDig_eq, XVal_eq⟩
    have pX := T.mul O ⟨_, rfl, TXDot_eq⟩ TXDiag_eq TX_eq
    --> pX : Prods 3 6 TLen TVal XVal TXDot TXDiag TX  ⊢ (long)
    clear XSum_eq XDig_eq XVal_eq XAll_eq XAt_eq XLive_eq XLens_eq XLen_eq TXDot_eq TXDiag_eq TX_eq
    subst BadOuter_eq
    refine passed (p := (_ ≤ ·)) fun ok6 => ?_
    --> ok6 : ∑ h ∈ range d, ∑ g ∈ range (h + 1), (fun h g => fvFits5 1 (Outer h g 0) (Outer h g 1) (Outer h g 2) (Outer h g 3) (Outer h g 4) (XDig 0 0 0 ((fun h => fvTri h) h + g)) (XDig 0 0 1 ((fun h => fvTri h) h + g)) (XDig 0 0 2 ((fun h => fvTri h) h + g)) (XDig 0 0 3 ((fun h => fvTri h) h + g)) (XDig 0 0 4 ((fun h => fvTri h) h + g)) (XDig 0 0 5 ((fun h => fvTri h) h + g))) h g = 0
    --> ⊢ … ≤ ∑ t ∈ range n, (fvUnit e i * (|fvScale e 6 * TX (7 * t + 6) 0 * fvScale e 4 - zipLam e * (fvScale e 5 * TM (7 * t + 5) (col e i c d))| + 2 * fvScale e 6 * (|fvScale e 4| * ∑ l ∈ range 6, fvBase l * ↑(∑ a ∈ range (fvTri d), max (XDig 0 0 l a - 67108864) (67108864 - XDig 0 0 l a))))) ^ 2
    simp only [sum_eq_zero_iff] at ok6
    --> ok6 : ∀ i ∈ range d, ∀ i_1 ∈ range (i + 1), fvFits5 1 (Outer i i_1 0) (Outer i i_1 1) (Outer i i_1 2) (Outer i i_1 3) (Outer i i_1 4) (XDig 0 0 0 (fvTri i + i_1)) (XDig 0 0 1 (fvTri i + i_1)) (XDig 0 0 2 (fvTri i + i_1)) (XDig 0 0 3 (fvTri i + i_1)) (XDig 0 0 4 (fvTri i + i_1)) (XDig 0 0 5 (fvTri i + i_1)) = 0
    have outer (h) (hh : h ∈ range d) (g) (hg : g ∈ range (h + 1)) : TM (7 * h + 4) (col e i c g) + TM (7 * g + 4) (col e i c h) = XVal 0 0 (fvTri h + g) := by
      obtain ⟨lt, H⟩ := fits5 (a := Outer h g) (x := (XDig 0 0 · _)) (by decide) (ok6 h hh g hg)
      --> lt : ∀ l < 5, Outer h g l < 18446744073709551615
      --> H : ∑ i ∈ range 6, fvBase i * (↑(XDig 0 0 i (fvTri h + g)) - 67108864) = ↑1 * ∑ l ∈ range 5, fvBase l * (↑(Outer h g l) - 6917529027641081856)
      simp only [Outer_eq, if_pos (mem_range_succ_iff.1 hg)] at lt H
      --> lt : ∀ l < 5, TMDiag (7 * h + 4) (col e i c g) l + TMDiag (7 * g + 4) (col e i c h) l < 18446744073709551615
      --> H : … = ↑1 * ∑ x ∈ range 5, fvBase x * (↑(TMDiag (7 * h + 4) (col e i c g) x + TMDiag (7 * g + 4) (col e i c h) x) - 6917529027641081856)
      rw [O.val, H, Nat.cast_one, one_mul, pM.diag fun l hl => le_self_add.trans_lt (lt l hl), pM.diag fun l hl => le_add_self.trans_lt (lt l hl), ← sum_add_distrib]
      --> ⊢ ∑ x ∈ range (3 + 3 - 1), (fvBase x * (↑(TMDiag (7 * h + 4) (col e i c g) x) - ↑(3 * 1152921504606846976)) + fvBase x * (↑(TMDiag (7 * g + 4) (col e i c h) x) - ↑(3 * 1152921504606846976))) = ∑ x ∈ range 5, fvBase x * (↑(TMDiag (7 * h + 4) (col e i c g) x + TMDiag (7 * g + 4) (col e i c h) x) - 6917529027641081856)
      exact sum_congr rfl fun _ _ => by push_cast; /-> x✝ : x✝¹ ∈ range 5  ⊢ fvBase x✝¹ * (↑(TMDiag (7 * h + 4) (col e i c g) x✝¹) - 3458764513820540928) + fvBase x✝¹ * (↑(TMDiag (7 * g + 4) (col e i c h) x✝¹) - 3458764513820540928) = fvBase x✝¹ * (↑(TMDiag (7 * h + 4) (col e i c g) x✝¹) + ↑(TMDiag (7 * g + 4) (col e i c h) x✝¹) - 6917529027641081856) -/ ring
    have tx (t : Fin d) := pX.eq (u := 7 * t + 6) (w := fvTri d) (c := fvScale e 6) (f := (fvScale e 6 * TVal 1 (7 * t + 6) ·)) fun a =>
      (ite_eq_left_iff.2 fun h => (mul_eq_zero_of_right _ ((imp_iff_not_or.1 ((ok5 t (mem t)).1 a)).elim (T.top · |>.2)
        (zero_ne_one.ite_eq_left_iff.1 · |>.resolve_left h))).symm).symm
    --> tx : ∀ (t : Fin d) (v : ℕ), fvScale e 6 * TX (7 * ↑t + 6) v = ∑ a, fvScale e 6 * TVal 1 (7 * ↑t + 6) ↑a * XVal 0 v ↑a
    refine le_of_le_of_eq (sum_le_sum fun t _ => ?_) (sum_range _).symm
    --> t : Fin n;  x✝ : t ∈ univ
    --> ⊢ … ≤ (fvUnit e i * (|fvScale e 6 * TX (7 * ↑t + 6) 0 * fvScale e 4 - zipLam e * (fvScale e 5 * TM (7 * ↑t + 5) (col e i c d))| + …)) ^ 2
    rw [← Fin.val_castLE hn t]
    --> ⊢ … ≤ (fvUnit e i * (|fvScale e 6 * TX (7 * ↑(Fin.castLE hn t) + 6) 0 * fvScale e 4 - zipLam e * (fvScale e 5 * TM (7 * ↑(Fin.castLE hn t) + 5) (col e i c d))| + …)) ^ 2
    generalize t.castLE hn = t
    --> x✝ : t✝ ∈ univ;  t : Fin d
    --> ⊢ … t ^ 2 ≤ (fvUnit e i * (|fvScale e 6 * TX (7 * ↑t + 6) 0 * fvScale e 4 - zipLam e * (fvScale e 5 * TM (7 * ↑t + 5) (col e i c d))| + …)) ^ 2
    have : ((zipAt (Z 0 0 ∘ .inl)).last *ᵥ Z i c) t = fvUnit e i * (both e t (fun h g => fvScale e 4 * TM (7 * h + 4) (col e i c g))
        - zipLam e * (fvScale e 5 * TM (7 * t + 5) (col e i c d))) := by
      simp [last_eq _ s, tm, rows, inl, inr, both, mul_sub, mul_sum]
      congrm ∑ _, ∑ _, ∑ _, ?_ - ∑ _, ?_ <;> ring
    rw [this, mul_pow, mul_pow, ← sq_abs (_ - _), ← (fold t fun h g => fvScale e 4 * TM (7 * h + 4) (col e i c g)).1]
    --> ⊢ fvUnit e i ^ 2 * |(∑ h ∈ range d, ∑ g ∈ range (h + 1), (if g ≤ h then hxV e (↑t) h g / ↑(if g < h then 1 else 2) else 0) * if g ≤ h then fvScale e 4 * TM (7 * h + 4) (col e i c g) + fvScale e 4 * TM (7 * g + 4) (col e i c h) else 0) - …| ^ 2 ≤ fvUnit e i ^ 2 * (|fvScale e 6 * TX (7 * ↑t + 6) 0 * fvScale e 4 - zipLam e * (fvScale e 5 * TM (7 * ↑t + 5) (col e i c d))| + …) ^ 2
    gcongr
    have ok (h hh g hg) := zero_ne_one.ite_eq_left_iff.1 ((ok5 t (mem t)).2 h hh g hg)
    --> ok : ∀ h ∈ range d, ∀ g ∈ range (h + 1), |Vtx 0 (↑t) h g - fvScale e 6 * TVal 1 (7 * ↑t + 6) (fvTri h + g)| ≤ 2 * fvScale e 6
    --> ⊢ (long)
    have := (abs_nonneg _).trans (ok t (mem t) 0 (by simp))
    --> this : 0 ≤ 2 * fvScale e 6  ⊢ (long)
    subst Vtx_eq
    --> ok5 : ∀ i ∈ range d, … ∧ ∀ i_1 ∈ range d, ∀ i_2 ∈ range (i_1 + 1), (if |(fun k t h g => if g ≤ h then hxV (if k = 0 then e else zipOther e) t h g / ↑(if g < h then 1 else 2) else 0) 0 i i_1 i_2 - …| ≤ 2 * fvScale e 6 then 0 else 1) = 0
    --> ok : ∀ h ∈ range d, ∀ g ∈ range (h + 1), |(fun k t h g => if g ≤ h then hxV (if k = 0 then e else zipOther e) t h g / ↑(if g < h then 1 else 2) else 0) 0 (↑t) h g - …| ≤ 2 * fvScale e 6
    --> ⊢ (long)
    refine (fold_le (W := (fvScale e 6 * TVal 1 (7 * t + 6) ·)) (X := (XVal 0 0 · * fvScale e 4)) fun h hh g hg => ⟨ok h hh g hg, ?_⟩).trans ?_
    --> h : ℕ;  hh : h ∈ range d;  g : ℕ;  hg : g ∈ range (h + 1)
    --> ⊢ (if g ≤ h then … else 0) = XVal 0 0 (fvTri h + g) * fvScale e 4
    · rw [← outer h hh g hg, mul_comm _ (fvScale ..), mul_add, if_pos (mem_range_succ_iff.1 hg)]
    --> ⊢ |∑ a, fvScale e 6 * TVal 1 (7 * ↑t + 6) ↑a * (XVal 0 0 ↑a * fvScale e 4) - …| + 2 * fvScale e 6 * ∑ a, |XVal 0 0 ↑a * fvScale e 4| ≤ … + …
    · grw [← O.abs_le, tx]
      --> ⊢ … ≤ |(∑ a, fvScale e 6 * TVal 1 (7 * ↑t + 6) ↑a * XVal 0 0 ↑a) * fvScale e 4 - …| + 2 * fvScale e 6 * (|fvScale e 4| * ∑ a, |XVal 0 0 ↑a|)
      simp only [← mul_assoc _ (XVal ..), abs_mul, ← sum_mul, mul_comm |fvScale e 4|, le_rfl]
  refine ⟨near, funext fun | .inl _ => rfl | .inr a => .trans (by rw [inr, if_pos a.2]) (zero_ne_one.ite_eq_left_iff.1 (ok4 a (mem a))),
    add_le_add_three (sum_le_sum fun k hk => mul_le_mul_of_nonneg_left ?_ (wt_nonneg he (mem_range.1 hk)).2)
    (mul_le_mul_of_nonneg_left ?_ (mul_nonneg (wt_nonneg he Base.Holds.mode.2.2.2.2).2 (Base.Holds.sizes e s.lt).2.2.2.2.1))
    (congrArg _ (sum_congr rfl fun j hj => congrArg _ ?_)).le⟩
  --> k : ℕ;  hk : k ∈ range stLen  ⊢ (long)
  · rw [seen, stAt, Base.Holds.mode.2.2.1, Nat.sub_zero, min_def]
    split
    --> h✝ : k ≤ stK e
    --> ⊢ ∑ x ∈ range (stR e k), mass (zipAt (Z 0 0 ∘ Sum.inl)).D (zipAt (Z 0 0 ∘ Sum.inl)).last (k - k) (Z k x) ≤ ∑ c ∈ range (stR e k), (fun i c w => if c < stR e i ∧ i * w = 0 then Look i c (if w = 0 then d else 1) else 0) k c 0
    · exact sum_le_sum fun c hc => by simpa [mass, mem_range.1 hc] using see k c d le_rfl (by simpa [mem_range.1 hc] using (ok6 k (mem_range_succ_iff.2 ‹_›) c hc).1)
    --> h✝ : ¬k ≤ stK e
    --> ⊢ ∑ x ∈ range (stR e (stK e)), mass (zipAt (Z 0 0 ∘ Sum.inl)).D (zipAt (Z 0 0 ∘ Sum.inl)).last (k - stK e) (Z (stK e) x) ≤ stDecay e (k - stK e) * ∑ c ∈ range (stR e (stK e)), ∑ h ∈ range (d + 1), ∑ a ∈ range (hxChi e), ((fun i c h a => fvUnit e i * MVal 0 (col e i c h) a * ↑((fun a => if a < hxChi e then zipMul e a else 1) a)) (stK e) c h a / ↑((fun a => if a < hxChi e then zipMul e a else 1) a)) ^ 2
    rw [mul_sum]
    --> ⊢ … ≤ ∑ i ∈ range (stR e (stK e)), stDecay e (k - stK e) * ∑ h ∈ range (d + 1), ∑ a ∈ range (hxChi e), (… (stK e) i h a / …) ^ 2
    refine sum_le_sum fun c _ => ?_
    --> c : ℕ;  x✝ : c ∈ range (stR e (stK e))
    --> ⊢ mass (zipAt (Z 0 0 ∘ Sum.inl)).D (zipAt (Z 0 0 ∘ Sum.inl)).last (k - stK e) (Z (stK e) c) ≤ stDecay e (k - stK e) * ∑ h ∈ range (d + 1), ∑ a ∈ range (hxChi e), (… (stK e) c h a / …) ^ 2
    grw [decay s near, weighted, hD]
    --> ⊢ stDecay e (k - stK e) * (∑ w, (Z (stK e) c (Sum.inl w) / ↑(zipMul e ↑w.2)) ^ 2 + ∑ b, (Z (stK e) c (Sum.inr b) / ↑(zipMul e ↑b)) ^ 2) ≤ …
    simp only [sum_range_succ]
    --> ⊢ … ≤ stDecay e (k - stK e) * (∑ x ∈ range d, ∑ x_1 ∈ range (hxChi e), (fvUnit e (stK e) * MVal 0 (col e (stK e) c x) x_1 * ↑(if x_1 < hxChi e then zipMul e x_1 else 1) / ↑(if x_1 < hxChi e then zipMul e x_1 else 1)) ^ 2 + ∑ x ∈ range (hxChi e), (fvUnit e (stK e) * MVal 0 (col e (stK e) c d) x * ↑(if x < hxChi e then zipMul e x else 1) / ↑(if x < hxChi e then zipMul e x else 1)) ^ 2)
    simp only [sum_range, Fintype.sum_prod_type, inl, inr, le_rfl, mul_div_right_comm _ (hxSig ..), mul_pow _ (hxSig ..), σ, mul_one, Fin.is_lt, if_true]
  --> ⊢ ((zipAt (Z 0 0 ∘ Sum.inl)).last *ᵥ Z 0 0) ⟨0, ⋯⟩ ^ 2 ≤ (fun i c w => if c < stR e i ∧ i * w = 0 then Look i c (if w = 0 then d else 1) else 0) 0 0 1
  · have R := (Plan.Holds.cols e he).1
    --> R : stR e 0 = 1
    exact le_of_eq_of_le (by rw [Fin.sum_univ_one]; rfl) ((see 0 0 1 s.d_pos (by simpa [R] using (ok6 0 (by simp) 0 (by simp [R])).2)).trans (by simp [R]))
  --> j : ℕ;  hj : j ∈ range (stChecks 1)
  --> ⊢ ∑ k, (∑ b, G' dr (stK e) j 2 ↑b / ↑(zipMul e ↑b) * (err (Z 0 0 ∘ Sum.inl)) (∑ i ∈ range (stK e + 1), ∑ m ∈ range (stR e i), (G' dr (stK e) j 0 (fvFirst e i + m) / fvUnit e i) • column dr (MVal 0) Z i m) k b) ^ 2 = Probe j
  specialize ok3 j hj
  --> ok3 : -1 < Probe j
  revert ok3
  --> ⊢ -1 < Probe j → …
  rw [congrFun Probe_eq]
  clear Look_eq Probe_eq
  name_lets
  --> Acc : ℕ → ℕ → ℕ → ℕ → ℕ
  --> Acc_eq : Acc = fun k s b u => if (if k < 3 then hxChi e else fvFirst e (stK e + 1)) ≤ b then 6917529027641081856 else if k < 3 then (fun v b u => Product v (u / 3) b j (u % 3)) k b (3 * s + u) else (fun v b u => Product (3 + v) (u / 3) b j (u % 3)) (k - 3) b (3 * s + u)
  --> VAll VLive VLens : ℕ → ℕ
  --> VLens_eq : VLens = fun v => have mask := fun k => ∑ j ∈ range (min ((max (hxChi e) (fvFirst e (stK e + 1)) + 31) / 32 - k) 64), if VLive (v * ((max (hxChi e) (fvFirst e (stK e + 1)) + 31) / 32) + k + j) = 0 then 0 else fvTwo j; fvLast (mask 0) (mask 64) (mask 128)
  --> VSum : ℕ → ℕ;  VLen : ℕ → ℕ → ℕ;  VLen_eq : VLen = fun h i => VLens (5 * h + i);  VAt : ℕ → ℕ → ℕ
  --> VAt_eq : VAt = fun h i => (5 * h + i) * ((max (hxChi e) (fvFirst e (stK e + 1)) + 31) / 32)
  --> VTop : ℕ → ℕ → ℕ
  --> VTop_eq : VTop = fun h w => max (32 * VLen h 0) (max (32 * VLen h 1) (max (32 * VLen h 2) (max (32 * VLen h 3) (max (32 * VLen h 4) w))))
  --> VDig : ℕ → ℕ → ℕ → ℕ → ℕ
  --> VDig_eq : VDig = fun f h i a => have k := VAt h i + a / 32; if a < 32 * VLen h i ∧ VSum k ≠ 0 then fvHalf (VAll (16 * k + a / 2 % 16)) (a + f) else 67108864
  --> VVal : ℕ → ℕ → ℕ → ℝ;  VVal_eq : VVal = fun f h a => ∑ i ∈ range 5, fvTerm i (VDig f h i a) 67108864
  --> Fat : ℕ → ℕ → ℕ;  Fat_eq : Fat = fun k s => 5 * s + k;  BadFat : ℕ → ℕ → ℕ
  --> BadFat_eq : BadFat = fun k s => have v := Fat k s; have f := 1 - k % 3; ∑ b ∈ range (VTop v (if k < 3 then hxChi e else fvFirst e (stK e + 1))), fvFits3 (if k = 0 then (fun a => if a < hxChi e then zipMul e a else 1) b else 1) (Acc k s b 0) (Acc k s b 1) (Acc k s b 2) (VDig f v 0 b) (VDig f v 1 b) (VDig f v 2 b) (VDig f v 3 b) (VDig f v 4 b)
  --> TVDot : ℕ → ℕ → ℕ → ℕ → ℕ;  TVDiag : ℕ → ℕ → ℕ → ℕ
  --> TVDiag_eq : TVDiag = fun u v l => ∑ i ∈ range 3, if i ≤ l ∧ l - i < 5 then TVDot u i v (l - i) else 1152921504606846976
  --> TV : ℕ → ℕ → ℝ
  --> TV_eq : TV = fun u v => have term := fun l x => if x < 18446744073709551615 then fvTerm l x (3 * 1152921504606846976) else fvBase l * ∑ i ∈ range 3, if i ≤ l ∧ l - i < 5 then ∑ a ∈ range (32 * TLen u i), (↑(TDig 1 u i a) - 67108864) * (↑(VDig 0 v (l - i) a) - 67108864) else 0; ∑ l ∈ range (3 + 5 - 1), term l (TVDiag u v l)
  --> VVDot : ℕ → ℕ → ℕ → ℕ → ℕ;  VVDiag : ℕ → ℕ → ℕ → ℕ
  --> VVDiag_eq : VVDiag = fun u v l => ∑ i ∈ range 5, if i ≤ l ∧ l - i < 5 then VVDot u i v (l - i) else 1152921504606846976
  --> VV : ℕ → ℕ → ℝ
  --> VV_eq : VV = fun u v => have term := fun l x => if x < 18446744073709551615 then fvTerm l x (5 * 1152921504606846976) else fvBase l * ∑ i ∈ range 5, if i ≤ l ∧ l - i < 5 then ∑ a ∈ range (32 * VLen u i), (↑(VDig 1 u i a) - 67108864) * (↑(VDig 0 v (l - i) a) - 67108864) else 0; ∑ l ∈ range (5 + 5 - 1), term l (VVDiag u v l)
  --> Tv : ℕ → ℕ → ℕ → ℝ;  Tv_eq : Tv = fun k j v => fvScale e k * TV (7 * j + k) v * fvFat e 1
  --> Vv : ℕ → ℕ → ℕ → ℝ;  Vv_eq : Vv = fun k s v => fvFat e k * VV (Fat k s) v * fvFat e 1  ⊢ (long)
  rw [mem_range] at hj
  --> hj : j < stChecks 1  ⊢ (long)
  have F : Arr 5 VAll VSum id VLen VAt VDig VVal := ⟨VSum_eq, VDig_eq, VVal_eq⟩
  have pV := T.mul F ⟨_, rfl, TVDot_eq⟩ TVDiag_eq TV_eq
  --> pV : Prods 3 5 TLen TVal VVal TVDot TVDiag TV  ⊢ (long)
  have pF := F.mul F ⟨_, rfl, VVDot_eq⟩ VVDiag_eq VV_eq
  --> pF : Prods 5 5 VLen VVal VVal VVDot VVDiag VV  ⊢ (long)
  clear VSum_eq VDig_eq VVal_eq VAll_eq VAt_eq VLive_eq VLens_eq VLen_eq TVDot_eq TVDiag_eq TV_eq VVDot_eq VVDiag_eq VV_eq Fat_eq
  subst BadFat_eq VTop_eq
  refine passed (p := (_ = ·)) fun ok3 => ?_
  simp only [sum_eq_zero_iff] at ok3
  have tv (k j h v) : Tv k j v = _ := (congrFun₃ Tv_eq ..).trans (congrArg (· * fvFat e 1) (pV.eq (thin k j h) v))
  --> tv : ∀ (k j : ℕ), (k < 6 ∧ j < if k < 3 then stChecks 1 else if k = 3 then 0 else d) → ∀ (v : ℕ), Tv k j v = (∑ a, Thin k j ↑a * VVal 0 v ↑a) * fvFat e 1
  --> ⊢ (long)
  have fat (k t κ b) (h : k < 5 ∧ t < d + k / 4 ∧ κ < 3 ∧ (if k % 4 ≠ 0 then 0 else if k = 4 ∨ hxChi e ≤ b ∨ hxNeg e b = 0 then 1 else 2) = κ) :
      fvFat e 1 * VVal (1 - k % 3) (Fat k t) b = if b < if k < 3 then hxChi e else fvFirst e (stK e + 1) then (if k = 0 then zipMul e b else 1 : ℕ) *
        ∑ a ∈ range (if κ = 0 then fvFirst e (stK e + 1) else hxChi e), Thin κ j a * (if k % 3 = 0 then GVal else MVal) 0 (Row (5 * t + k) b) a else 0 := by
    obtain ⟨hk, ht, hκ, eq⟩ := h
    --> hk : k < 5;  ht : t < d + k / 4;  hκ : κ < 3
    --> eq : (if k % 4 ≠ 0 then 0 else if k = 4 ∨ hxChi e ≤ b ∨ hxNeg e b = 0 then 1 else 2) = κ
    have ok : κ < 6 ∧ j < if κ < 3 then stChecks 1 else if κ = 3 then 0 else d := ⟨hκ.trans (by decide), by rwa [if_pos hκ]⟩
    obtain hb | H := imp_iff_not_or.1 (ok3 k (mem_range.2 hk) t (mem_range.2 ht) b)
    --> hb : b ∉ range (max (32 * VLen (Fat k t) 0) (max (32 * VLen (Fat k t) 1) (max (32 * VLen (Fat k t) 2) (max (32 * VLen (Fat k t) 3) (max (32 * VLen (Fat k t) 4) (if k < 3 then hxChi e else fvFirst e (stK e + 1)))))))
    · clear * - hb F
      simp only [mem_range, lt_max_iff, not_or] at hb
      --> hb : ¬b < 32 * VLen (Fat k t) 0 ∧ ¬b < 32 * VLen (Fat k t) 1 ∧ ¬b < 32 * VLen (Fat k t) 2 ∧ ¬b < 32 * VLen (Fat k t) 3 ∧ ¬b < 32 * VLen (Fat k t) 4 ∧ ¬b < if k < 3 then hxChi e else fvFirst e (stK e + 1)
      rw [if_neg hb.2.2.2.2.2, F.zero fun i hi => not_lt.1 (by interval_cases i <;> simp only [hb, not_false_iff]), mul_zero]
    --> H : fvFits3 (if k = 0 then if b < hxChi e then zipMul e b else 1 else 1) (Acc k t b 0) (Acc k t b 1) (Acc k t b 2) (VDig (1 - k % 3) (Fat k t) 0 b) (VDig (1 - k % 3) (Fat k t) 1 b) (VDig (1 - k % 3) (Fat k t) 2 b) (VDig (1 - k % 3) (Fat k t) 3 b) (VDig (1 - k % 3) (Fat k t) 4 b) = 0
    obtain ⟨lt, H⟩ := fits3 (a := fun l => Acc k t b l) (x := (VDig _ _ · b))
      (by split_ifs with _ h; exacts [(Base.Holds.mul e s.lt b h).2.2, by decide, by decide]) H
    --> lt : ∀ l < 3, Acc k t b l < 18446744073709551615
    --> H : ∑ i ∈ range 5, fvBase i * (↑(VDig (1 - k % 3) (Fat k t) i b) - 67108864) = ↑… * ∑ l ∈ range 3, fvBase l * (↑(Acc k t b l) - 6917529027641081856)
    rw [F.val, H]
    --> ⊢ fvFat e 1 * (↑(if k = 0 then if b < hxChi e then zipMul e b else 1 else 1) * ∑ l ∈ range 3, fvBase l * (↑(Acc k t b l) - 6917529027641081856)) = …
    by_cases! hb : (if k < 3 then hxChi e else fvFirst e (stK e + 1)) ≤ b
    --> hb : (if k < 3 then hxChi e else fvFirst e (stK e + 1)) ≤ b
    · simp [Acc_eq, hb, hb.not_gt]
    --> hb : b < if k < 3 then hxChi e else fvFirst e (stK e + 1)
    have acc (l) (hl : l < 3) : Acc k t b l = Product k t b j l := by
      simp only [Acc_eq, hb.not_ge, if_false]
      --> ⊢ (if k < 3 then Product k ((3 * t + l) / 3) b j ((3 * t + l) % 3) else Product (3 + (k - 3)) ((3 * t + l) / 3) b j ((3 * t + l) % 3)) = Product k t b j l
      clear * - hl hk
      split <;> congr 1 <;> omega
    have one (i) (h : i < 3) (h0 : i ≠ 0) : TLen (7 * j + κ) i = 0 := by
      have := (if_pos hκ).symm.trans (ok2 κ j ok).1
      --> this : TLen (7 * j + κ) 1 + TLen (7 * j + κ) 2 = 0
      clear * - this h h0
      interval_cases i <;> omega
    rw [if_pos hb, mul_left_comm, show fvFat e 1 = fvScale e κ by simp [fvFat, fvScale, hκ], sum_range, sum_range]
    --> ⊢ … * (fvScale e κ * ∑ i, fvBase ↑i * (↑(Acc k t b ↑i) - 6917529027641081856)) = ↑(if k = 0 then zipMul e b else 1) * ∑ i, Thin κ j ↑i * (if k % 3 = 0 then GVal else MVal) 0 (Row (5 * t + k) b) ↑i
    refine congrArg₂ (· * ·) (by clear * - hb; split <;> simp_all) ?_
    --> ⊢ fvScale e κ * … = …
    simp +contextual only [acc, Fin.is_lt, Product_eq, eq] at lt ⊢
    --> lt : ∀ l < 3, (if k % 3 = 0 then TGDot (7 * j + κ) 0 (Row (5 * t + k) b) l else TMDot (7 * j + κ) 0 (Row (5 * t + k) b) l) + 5764607523034234880 < 18446744073709551615
    --> ⊢ fvScale e κ * ∑ x, fvBase ↑x * (↑((if k % 3 = 0 then TGDot (7 * j + κ) 0 (Row (5 * t + k) b) ↑x else TMDot (7 * j + κ) 0 (Row (5 * t + k) b) ↑x) + 5764607523034234880) - 6917529027641081856) = …
    by_cases h : k % 3 = 0 <;> simp only [h, if_true, if_false] at lt ⊢
    --> h : k % 3 = 0
    --> lt : ∀ l < 3, TGDot (7 * j + κ) 0 (Row (5 * t + k) b) l + 5764607523034234880 < 18446744073709551615
    --> ⊢ fvScale e κ * ∑ x, fvBase ↑x * (↑(… + 5764607523034234880) - 6917529027641081856) = ∑ x, Thin κ j ↑x * GVal 0 (Row (5 * t + k) b) ↑x
    exacts [(congrArg _ (pG.shift one lt)).trans (pG.eq (thin κ j ok) _), (congrArg _ (pM.shift one lt)).trans (pM.eq (thin κ j ok) _)]
  clear ok2 ok3 thin Tv_eq Acc_eq Product_eq pM pG pV T F
  simp only [← β, ← γ]
  rw [probe_eq _ s hS hT fun b => Thin 1 j b / zipMul e b]
  generalize hX : ∑ i ∈ range (stK e + 1), ∑ m ∈ range (stR e i), (Thin 0 j (fvFirst e i + m) / fvUnit e i) • column dr (MVal 0) Z i m = X
  --> X : Column e d
  --> hX : ∑ i ∈ range (stK e + 1), ∑ m ∈ range (stR e i), (Thin 0 j (fvFirst e i + m) / fvUnit e i) • column dr (MVal 0) Z i m = X
  --> ⊢ (long)
  have Y (h b) : X.1 (h, b) = fvFat e 1 * VVal 0 (Fat 1 h) b * zipMul e b * hxSig e b ∧ X.2.1 h b = fvFat e 1 * VVal 0 (Fat 2 h) b * zipMul e b * hxSig e b := by
    simp [mix_wide s.lt hX, fat 1 h 0 b (by simp), fat 2 h 0 b (by simp), row, sum_range]
  have v0 (t : Fin d) := pF.eq (c := fvFat e 0) (u := Fat 0 t) (w := hxChi e) (f := fun b => zipMul e b * hxSig e b * ∑ a : Fin (hxChi e), Thin 1 j a / zipMul e a * gmGet e t a b) fun b => by
    --> t : Fin d;  b : ℕ
    --> ⊢ fvFat e 0 * VVal 1 (Fat 0 ↑t) b = if b < hxChi e then ↑(zipMul e b) * hxSig e b * ∑ a, Thin 1 j ↑a / ↑(zipMul e ↑a) * gmGet e (↑t) (↑a) b else 0
    have := (Base.Holds.mul e s.lt 0 s.chi_pos).2.1
    --> this : 0 < fvDepth e
    rw [show fvFat e 0 = (2 ^ 52 * fvDepth e : ℝ)⁻¹ * fvFat e 1 by simp [fvFat]; ring, mul_assoc,
      fat 0 t (if hxChi e ≤ b ∨ hxNeg e b = 0 then 1 else 2) b (by by_cases h : hxChi e ≤ b ∨ hxNeg e b = 0 <;> simp [hj, h]), mul_ite]
    --> ⊢ (if b < if 0 < 3 then hxChi e else fvFirst e (stK e + 1) then (2 ^ 52 * ↑(fvDepth e))⁻¹ * (↑(if 0 = 0 then zipMul e b else 1) * ∑ a ∈ range (if (if hxChi e ≤ b ∨ hxNeg e b = 0 then 1 else 2) = 0 then fvFirst e (stK e + 1) else hxChi e), Thin (if hxChi e ≤ b ∨ hxNeg e b = 0 then 1 else 2) j a * (if 0 % 3 = 0 then GVal else MVal) 0 (Row (5 * ↑t + 0) b) a) else (2 ^ 52 * ↑(fvDepth e))⁻¹ * 0) = …
    refine ite_congr rfl (fun hb => ?_) fun _ => mul_zero _
    --> hb : b < hxChi e
    --> ⊢ (2 ^ 52 * ↑(fvDepth e))⁻¹ * (↑(if 0 = 0 then zipMul e b else 1) * ∑ a ∈ range (if (if hxChi e ≤ b ∨ hxNeg e b = 0 then 1 else 2) = 0 then fvFirst e (stK e + 1) else hxChi e), Thin (if hxChi e ≤ b ∨ hxNeg e b = 0 then 1 else 2) j a * (if 0 % 3 = 0 then GVal else MVal) 0 (Row (5 * ↑t + 0) b) a) = ↑(zipMul e b) * hxSig e b * ∑ a, Thin 1 j ↑a / ↑(zipMul e ↑a) * gmGet e (↑t) (↑a) b
    by_cases h : hxNeg e b = 0 <;> simp [h, hxSig, βσ, show Row (5 * t) b = _ from row 0 t b (by decide), hb, hb.not_ge, sum_range, gam t ⟨b, hb⟩, mul_sum, gmGet_comm e t b] <;>
      exact sum_congr rfl fun _ _ => by have D0 : (fvDepth e : ℝ) ≠ 0 := (by positivity); clear * - D0; field_simp
  --> v0 : ∀ (t : Fin d) (v : ℕ), fvFat e 0 * VV (Fat 0 ↑t) v = ∑ a, (↑(zipMul e ↑a) * hxSig e ↑a * ∑ a_1, Thin 1 j ↑a_1 / ↑(zipMul e ↑a_1) * gmGet e ↑t ↑a_1 ↑a) * VVal 0 v ↑a
  --> ⊢ (long)
  have c3 (t : Fin d) (b) : fvFat e 3 * VVal 1 (Fat 3 t) b = _ := .trans (by simp [fvFat]; ring) (congrArg (· / 2 ^ 54) (fat 3 t 0 b (by simp)))
  --> c3 : ∀ (t : Fin d) (b : ℕ), fvFat e 3 * VVal 1 (Fat 3 ↑t) b = (if b < if 3 < 3 then hxChi e else fvFirst e (stK e + 1) then ↑(if 3 = 0 then zipMul e b else 1) * ∑ a ∈ range (if 0 = 0 then fvFirst e (stK e + 1) else hxChi e), Thin 0 j a * (if 3 % 3 = 0 then GVal else MVal) 0 (Row (5 * ↑t + 3) b) a else 0) / 2 ^ 54
  --> ⊢ (long)
  have v3 (t : Fin d) := pF.eq (c := fvFat e 3) (u := Fat 3 t) (w := fvFirst e (stK e + 1)) (f := (fvFat e 3 * VVal 1 (Fat 3 t) ·)) fun b =>
    (ite_eq_left_iff.2 fun h => by simp [c3, h]).symm
  --> v3 : ∀ (t : Fin d) (v : ℕ), fvFat e 3 * VV (Fat 3 ↑t) v = ∑ a, fvFat e 3 * VVal 1 (Fat 3 ↑t) ↑a * VVal 0 v ↑a
  --> ⊢ (long)
  have mix (h f w hB) := mix_state s.lt hX (f := f) (w := w) (g := fun t a => fvFat e 3 * VVal 1 (Fat 3 t) a) (B := (fvFat e 1 * VVal 0 (Fat 4 h) ·)) hB fun t i hi c hc => by
    --> h : ℕ;  f : Fin (hxChi e) → ℝ;  w : Fin (hxChi e) → Fin d × Fin (hxChi e) ⊕ Fin (hxChi e)
    --> hB : ∀ i ∈ range (stK e + 1), ∀ c ∈ range (stR e i), ∑ b, f b * Z i c (w b) = fvUnit e i * (fvFat e 1 * VVal 0 (Fat 4 h) (fvFirst e i + c))
    --> t : Fin d;  i : ℕ;  hi : i ∈ range (stK e + 1);  c : ℕ;  hc : c ∈ range (stR e i)
    --> ⊢ fvFat e 3 * VVal 1 (Fat 3 ↑t) (fvFirst e i + c) = if i < stK e then ∑ m ∈ range (stR e (i + 1)), Thin 0 j (fvFirst e (i + 1) + m) / fvUnit e (i + 1) * G dr i m c ↑t * fvUnit e i else 0
    rw [c3, div_eq_iff (by positivity), mul_comm _ (2 ^ 54), 
      ← coef_sum (W := GVal 0 (Own (hxChi e + (fvFirst e i + c)) t)) s.lt i t (mem_range.1 hc) fun a ha => (Γ.same (ok0 i hi c hc t (mem t) a (mem_range.2 ha))).trans (by simp only [Coef_eq])]
    --> ⊢ (if fvFirst e i + c < if 3 < 3 then hxChi e else fvFirst e (stK e + 1) then ↑(if 3 = 0 then zipMul e (fvFirst e i + c) else 1) * ∑ a ∈ range (if 0 = 0 then fvFirst e (stK e + 1) else hxChi e), Thin 0 j a * (if 3 % 3 = 0 then GVal else MVal) 0 (Row (5 * ↑t + 3) (fvFirst e i + c)) a else 0) = ∑ a, Thin 0 j ↑a * GVal 0 (Own (hxChi e + (fvFirst e i + c)) ↑t) ↑a
    simp [row, first_lt hi hc, sum_range]
  have Z1 (h : Fin d) := mix h (fun b => Thin 1 j b / zipMul e b) (.inl ⟨h, ·⟩) fun i hi c hc => by
    --> h : Fin d;  i : ℕ;  hi : i ∈ range (stK e + 1);  c : ℕ;  hc : c ∈ range (stR e i)
    --> ⊢ ∑ b, Thin 1 j ↑b / ↑(zipMul e ↑b) * Z i c (Sum.inl (h, b)) = fvUnit e i * (fvFat e 1 * VVal 0 (Fat 4 ↑h) (fvFirst e i + c))
    simp [fat 4 h 1 _ (by simp), row, stage_eq s.lt hi hc, sum_range, inl, mul_sum]
    --> ⊢ ∑ x, Thin 1 j ↑x / ↑(zipMul e ↑x) * (fvUnit e i * MVal 0 (col e i c ↑h) ↑x * ↑(zipMul e ↑x)) = ∑ i_1, fvUnit e i * (Thin 1 j ↑i_1 * MVal 0 (col e i c ↑h) ↑i_1)
    exact sum_congr rfl fun b _ => by field_simp [μ b]
  have Z2 := mix d (fun b => Thin 1 j b / zipMul e b * hxSig e b) .inr fun i hi c hc => by
    --> i : ℕ;  hi : i ∈ range (stK e + 1);  c : ℕ;  hc : c ∈ range (stR e i)
    --> ⊢ ∑ b, Thin 1 j ↑b / ↑(zipMul e ↑b) * hxSig e ↑b * Z i c (Sum.inr b) = fvUnit e i * (fvFat e 1 * VVal 0 (Fat 4 d) (fvFirst e i + c))
    simp [fat 4 d 1 _ (by simp), row, stage_eq s.lt hi hc, sum_range, inr, mul_sum]
    --> ⊢ ∑ x, Thin 1 j ↑x / ↑(zipMul e ↑x) * hxSig e ↑x * (fvUnit e i * MVal 0 (col e i c d) ↑x * ↑(zipMul e ↑x) * hxSig e ↑x) = ∑ i_1, fvUnit e i * (Thin 1 j ↑i_1 * MVal 0 (col e i c d) ↑i_1)
    exact sum_congr rfl fun b _ => by field_simp [μ b]; /-> b : Fin (hxChi e);  x✝ : b ∈ univ  ⊢ Thin 1 j ↑b * hxSig e ↑b ^ 2 * fvUnit e i * MVal 0 (col e i c d) ↑b = Thin 1 j ↑b * fvUnit e i * MVal 0 (col e i c d) ↑b -/ rw [σ, mul_one]
  have k (y z b) : y / zipMul e b * hxSig e b * (z * zipMul e b * hxSig e b) = y * z := by field_simp [μ b]; /-> ⊢ y * hxSig e b ^ 2 * z = y * z -/ rw [σ, mul_one]
  simp only [k, Vtx_eq, if_true, one_ne_zero, if_false, Function.comp, Z1, Z2, Y, sum_range (n := d) fun _ => (_ : ℝ) ^ 2, fold]
  simp [sum_range, Vv_eq, tv, hj, v0, v3, rows, βσ, inl, sum_mul _ _ (fvFat e 1)]
  simp only [mul_comm, mul_left_comm, mul_assoc]

end
end Fv

end

section -- Fv.Main




namespace Fv
open Numerics1 Matrix Zip Stat NL Finset

variable [Link.Holds] {e d : ℕ} (h : Side e d)
include h

lemma past_state {i} (hi : i ≤ stK e) : Past i fun dr => state e d (vector e dr) i := fun x y H => by
  --> ⊢ (fun dr => state e d (vector e dr) i) x = (fun dr => state e d (vector e dr) i) y
  ext c (w | a)
  --> c : ℕ;  w : Fin d × Fin (hxChi e)
  --> ⊢ (fun dr => state e d (vector e dr) i) x c (Sum.inl w) = (fun dr => state e d (vector e dr) i) y c (Sum.inl w)
  exacts [congrArg (fvUnit e i * · w.2.1 * zipMul e w.2) (past_col h hi c w.1.2.le x y H), congrArg (fvUnit e i * · a.1 * zipMul e a * hxSig e a) (past_col h hi c le_rfl x y H)]

lemma errors_eq (x) (dr V) (Z : ℕ → ℕ → Vec e d) (R0 : stR e 0 = 1) :
    stWT e 0 * (stVac e * weighted ((zipAt x).D ⟨0, h.d_pos⟩ *ᵥ Z 0 0)) + ∑ i ∈ range (stK e), stWE e i * error (zipAt x).D weighted e dr Z i =
    ∑ i ∈ range (stK e + 1), ∑ m ∈ range (stR e i), fvWeight e i * weighted ((column dr V Z i m).2.2.1 - ∑ t, (zipAt x).D t *ᵥ (column dr V Z i m).2.2.2 t) := by
  rw [sum_range_succ', add_comm, ← mul_assoc]
  --> ⊢ … + stWT e 0 * stVac e * weighted ((zipAt x).D ⟨0, ⋯⟩ *ᵥ Z 0 0) = ∑ k ∈ range (stK e), ∑ m ∈ range (stR e (k + 1)), fvWeight e (k + 1) * weighted ((column dr V Z (k + 1) m).2.2.1 - ∑ t, (zipAt x).D t *ᵥ (column dr V Z (k + 1) m).2.2.2 t) + ∑ m ∈ range (stR e 0), fvWeight e 0 * weighted ((column dr V Z 0 m).2.2.1 - ∑ t, (zipAt x).D t *ᵥ (column dr V Z 0 m).2.2.2 t)
  congr 1
  --> ⊢ ∑ i ∈ range (stK e), stWE e i * error (zipAt x).D weighted e dr Z i = ∑ k ∈ range (stK e), ∑ m ∈ range (stR e (k + 1)), fvWeight e (k + 1) * weighted ((column dr V Z (k + 1) m).2.2.1 - ∑ t, (zipAt x).D t *ᵥ (column dr V Z (k + 1) m).2.2.2 t)
  · simp [error, next, Base.Holds.mode.2.1, column, coef, fvWeight, mul_sum, mulVec_sum, mulVec_smul, @sum_comm ℕ _ (Fin d)]
  --> ⊢ stWT e 0 * stVac e * weighted ((zipAt x).D ⟨0, ⋯⟩ *ᵥ Z 0 0) = ∑ m ∈ range (stR e 0), fvWeight e 0 * weighted ((column dr V Z 0 m).2.2.1 - ∑ t, (zipAt x).D t *ᵥ (column dr V Z 0 m).2.2.2 t)
  · have (t : Fin d) : t.1 = 0 ↔ t = ⟨0, h.d_pos⟩ := by simp [Fin.ext_iff]
    simp [column, coef, fvWeight, R0, this, apply_ite, weighted, neg_div]

theorem score (hS : Hex.Vertex (vtx e d)) (hT : Hex.Vertex (vtx (zipOther e) d)) (hD : ∀ k, zipDecay e k ≤ stDecay e k) :
    ∃ x : Fin d × Fin (hxChi e) → ℝ, Near x ∧ Score e (fun k => mass (zipAt x).D (zipAt x).last k (zipAt x).y + if k = 0 then
      stVac e * weighted ((zipAt x).D ⟨0, h.d_pos⟩ *ᵥ (zipAt x).y) + stVac e * ((zipAt x).last *ᵥ (zipAt x).y) ⟨0, h.d_pos⟩ ^ 2 else 0) (stRun · e) := by
  obtain ⟨x, hx, R⟩ : ∃ x, Near x ∧ ∀ dr, fvRun dr e ≤ 2 → Result ⟨0, h.d_pos⟩ dr (vector e dr) (state e d (vector e dr)) x (fvRun dr e) := by
    by_cases! H : ∀ dr, 2 < fvRun dr e
    --> H : ∀ (dr : Chance.Draw), 2 < fvRun dr e
    · exact ⟨(zipper e d).x, by norm_num [Near, zipper], fun dr k => absurd k (H dr).not_ge⟩
    --> H : ∃ dr, fvRun dr e ≤ 2
    obtain ⟨y, H⟩ := H
    --> y : Chance.Draw;  H : fvRun y e ≤ 2
    refine ⟨_, (run h hS hT hD y rfl H).near, fun dr => ?_⟩
    --> dr : Chance.Draw
    --> ⊢ fvRun dr e ≤ 2 → Result ⟨0, ⋯⟩ dr (vector e dr) (state e d (vector e dr)) (state e d (vector e y) 0 0 ∘ Sum.inl) (fvRun dr e)
    rw [show state e d (vector e y) 0 = _ from past_state h zero_le y dr nofun]
    --> ⊢ fvRun dr e ≤ 2 → Result ⟨0, ⋯⟩ dr (vector e dr) (state e d (vector e dr)) ((fun dr => state e d (vector e dr) 0) dr 0 ∘ Sum.inl) (fvRun dr e)
    exact run h hS hT hD dr rfl
  obtain ⟨nets, exact, -, hP, hL⟩ := Base.Holds.mode
  --> nets : stNets = hxSlabs;  exact : stExact = 0;  hP : stChecks 1 ≠ 0;  hL : 0 < stLen
  obtain ⟨hd, hn, hK, hC, vac, κ⟩ := Base.Holds.sizes e h.lt
  --> hd : hxDim (e / 2) ≤ 256;  hn : hxChi e ≤ 4096;  hK : stK e < 128;  hC : fvFirst e (stK e + 1) ≤ 512
  --> vac : 0 ≤ stVac e;  κ : 0 ≤ fvKappa e
  have he := nets ▸ h.lt
  --> he : e < 2 * stNets
  have B := @zipB_nonneg e
  --> B : 0 ≤ zipB e
  have N0 (z : Vec e d) : 0 ≤ weighted z := by unfold weighted; /-> ⊢ 0 ≤ ∑ w, (z (Sum.inl w) / ↑(zipMul e ↑w.2)) ^ 2 + ∑ b, (z (Sum.inr b) / ↑(zipMul e ↑b)) ^ 2 -/ positivity
  obtain ⟨Z, hZ⟩ : ∃ Z, Z = fun dr i c => if i = 0 ∧ c = 0 then (zipAt x).y else state e d (vector e dr) i c := ⟨_, rfl⟩
  have S : Stages e d (zipAt x).y Z := ⟨h.d_eq ▸ hd, by simp [exact], fun i hi x y H => by simp only [hZ, past_state h hi x y H], by simp [hZ]⟩
  refine ⟨x, hx, S.checked _ _ he hK hC hn hP hL N0 (fun k z => by grw [decay h hx, hD]; exact N0 z) (mul_nonneg vac (N0 _)) (by positivity)
    (fun dr i m k b => √((1 + zipB e) * fvKappa e) / fvUnit e i * (err x (column dr (vector e dr) (Z dr) i m) k b / zipMul e b) * if i ≤ stK e then 1 else 0)
    (fun y z H => funext fun i => ?_) (fun dr => ?_) fun dr H => ?_⟩
  --> y z : Chance.Draw;  H : ∀ j < stK e, skProbe y j = skProbe z j;  i : ℕ
  --> ⊢ (fun dr i m k b => √((1 + zipB e) * fvKappa e) / fvUnit e i * ((err x) (column dr (vector e dr) (Z dr) i m) k b / ↑(zipMul e ↑b)) * if i ≤ stK e then 1 else 0) y i = (fun dr i m k b => √((1 + zipB e) * fvKappa e) / fvUnit e i * ((err x) (column dr (vector e dr) (Z dr) i m) k b / ↑(zipMul e ↑b)) * if i ≤ stK e then 1 else 0) z i
  · by_cases hi : i ≤ stK e
    swap; /-> hi : ¬i ≤ stK e -/ simp [hi]
    --> hi : i ≤ stK e
    have V : vector e y = vector e z := funext fun _ => past_vector (fun _ h _ _ _ _ _ _ _ => h) y z H
    have C : coef y i = coef z i := funext₃ fun _ _ _ => ite_congr rfl (fun _ => rfl) fun _ => by rw [G, G, H _ (by omega)]
    have P (i) (hi : i ≤ stK e) := (S.past i hi).mono hi y z H
    --> P : ∀ i ≤ stK e, (fun x => Z x i) y = (fun x => Z x i) z
    simp only [column, V, C, P i hi, P (i - 1) (by omega)]
  --> dr : Chance.Draw
  --> ⊢ stWT e 0 * (stVac e * …) + ∑ i ∈ range (stK e), stWE e i * error (zipAt x).D weighted e dr (Z dr) i ≤ ∑ i ∈ range (stK e + 1), ∑ m ∈ range (stR e i), ∑ k, ∑ b, (√((1 + zipB e) * fvKappa e) / fvUnit e i * ((err x) (column dr (vector e dr) (Z dr) i m) k b / ↑(zipMul e ↑b)) * if i ≤ stK e then 1 else 0) ^ 2
  · rw [← S.start dr, errors_eq h x dr (vector e dr) _ (Plan.Holds.cols e he).1]
    --> ⊢ ∑ i ∈ range (stK e + 1), ∑ m ∈ range (stR e i), fvWeight e i * weighted (….2.2.1 - ∑ t, (zipAt x).D t *ᵥ (column dr (vector e dr) (Z dr) i m).2.2.2 t) ≤ ∑ i ∈ range (stK e + 1), ∑ m ∈ range (stR e i), ∑ k, ∑ b, (√((1 + zipB e) * fvKappa e) / fvUnit e i * ((err x) (column dr (vector e dr) (Z dr) i m) k b / ↑(zipMul e ↑b)) * if i ≤ stK e then 1 else 0) ^ 2
    gcongr 2 with i hi m
    --> i : ℕ;  hi : i ∈ range (stK e + 1);  m : ℕ;  a✝ : m ∈ range (stR e i)
    --> ⊢ fvWeight e i * weighted ((column dr (vector e dr) (Z dr) i m).2.2.1 - ∑ t, (zipAt x).D t *ᵥ (column dr (vector e dr) (Z dr) i m).2.2.2 t) ≤ ∑ k, ∑ b, (√((1 + zipB e) * fvKappa e) / fvUnit e i * ((err x) (column dr (vector e dr) (Z dr) i m) k b / ↑(zipMul e ↑b)) * if i ≤ stK e then 1 else 0) ^ 2
    rw [mem_range] at hi
    --> hi : i < stK e + 1
    obtain ⟨u, hu⟩ := Base.Holds.unit e h.lt i hi
    --> u : 0 < fvUnit e i;  hu : fvWeight e i * fvUnit e i ^ 2 ≤ fvKappa e
    grw [mul_le_mul ((le_div_iff₀ (by positivity)).2 hu) (err_le x h hx _) (N0 _) (by positivity)]
    --> ⊢ fvKappa e / fvUnit e i ^ 2 * ((1 + zipB e) * ∑ k, ∑ b, … ^ 2) ≤ ∑ k, ∑ b, (√((1 + zipB e) * fvKappa e) / fvUnit e i * ((err x) (column dr (vector e dr) (Z dr) i m) k b / ↑(zipMul e ↑b)) * if i ≤ stK e then 1 else 0) ^ 2
    simp only [if_pos (Nat.le_of_lt_succ hi), mul_one, mul_pow, ← mul_sum]
    --> ⊢ … ≤ (√((1 + zipB e) * fvKappa e) / fvUnit e i) ^ 2 * ∑ i_1, ∑ i_2, ((err x) … i_1 i_2 / ↑(zipMul e ↑i_2)) ^ 2
    rw [div_pow, Real.sq_sqrt (by positivity)]
    --> ⊢ … ≤ (1 + zipB e) * fvKappa e / fvUnit e i ^ 2 * …
    exact le_of_eq (by ring)
  --> dr : Chance.Draw;  H : stRun dr e ≤ 2  ⊢ (long)
  rw [Link.Holds.stRun_eq] at H ⊢
  --> H : fvRun dr e ≤ 2  ⊢ (long)
  obtain ⟨-, start, le⟩ := R dr H
  --> start : state e d (vector e dr) 0 0 = (zipAt x).y  ⊢ (long)
  have : Z dr = state e d (vector e dr) := hZ ▸ funext₂ fun i c => ite_eq_right_iff.2 fun k => by rw [k.1, k.2, start]
  refine le_of_eq_of_le ?_ le
  rw [this, start, Link.Holds.fvGain_eq, ← mul_assoc]
  congrm _ + _ * ∑ j ∈ _, ?_
  --> j : ℕ  ⊢ (long)
  conv_rhs => rw [← Real.sq_sqrt (x := (1 + zipB e) * fvKappa e) (by positivity), mul_sum]
  simp only [← mul_pow, map_sum, map_smul, Finset.sum_apply, mul_sum, @sum_comm ℕ _ (Fin _)]
  congr! 5 with k _ i hi
  --> k : (Fin d ⊕ Fin d) ⊕ Fin d ⊕ Unit;  a✝² : k ∈ univ;  i : ℕ;  hi : i ∈ range (stK e + 1)
  --> a✝¹ : x✝¹ ∈ range (stR e i);  x✝ : Fin (hxChi e);  a✝ : x✝ ∈ univ  ⊢ (long)
  rw [if_pos (mem_range_succ_iff.1 hi)]
  --> ⊢ G' dr (stK e) j 0 (∑ l ∈ range i, stR e l + x✝¹) * (G' dr (stK e) j 2 ↑x✝ * (√((1 + zipB e) * fvKappa e) / fvUnit e i * ((err x) (column dr (vector e dr) (state e d (vector e dr)) i x✝¹) k x✝ / ↑(zipMul e ↑x✝)) * 1)) = √((1 + zipB e) * fvKappa e) * (G' dr (stK e) j 2 ↑x✝ / ↑(zipMul e ↑x✝) * ((G' dr (stK e) j 0 (fvFirst e i + x✝¹) / fvUnit e i) • (err x) (column dr (vector e dr) (state e d (vector e dr)) i x✝¹)) k x✝)
  dsimp only [fvFirst, Pi.smul_apply, smul_eq_mul]
  --> ⊢ … = √((1 + zipB e) * fvKappa e) * (… * (G' dr (stK e) j 0 (∑ nlI ∈ range i, stR e nlI + x✝¹) / fvUnit e i * (err x) … k x✝))
  ring

end Fv

end

section -- Zip.Main





/-! Part I: the results. -/

namespace Zip
open Matrix Finset Numerics1 NL Hex Cyl Real Flow

variable [Zip.All.Holds] {e d k : ℕ}

def Resid (e d k : ℕ) (ε : ℝ) :=
  let T := rowT (hxL k) (vtx e d) (vtx (zipOther e) d)
  let r := ring (hxL k) (gam e d) (sig e _)
  len (T *ᵥ r - zipLam e ^ hxL k • r) ≤ ε ∧ ∀ i, e = 2 * i → Steady T r (zipLam e ^ hxL k)⁻¹ (flK e k) ε

lemma slope (he : e < 2 * hxSlabs) (hk : k < hxLast + 1) {ε : ℕ → ℝ} {b s : ℝ} (b0 : 0 ≤ b)
    (hs : √(∑ n ∈ range stLen, stW e n * (ε n ^ 2 + if n = 0 then stVac e * b else 0)) = s) :
    √(∑ m ∈ range (hxL k), ∑ n ∈ range (hxL k), ε m * zipF e k m n * ε n) + flBad e k * √b ≤ zipSlope e k * s ∧
      ∀ n ∈ range 64, ε n ≤ s / √(stW e n) := by
  obtain ⟨l, g0, psd⟩ := All.Holds.gain e he k hk
  --> l : 64 ≤ stLen;  g0 : 0 ≤ zipGain e k
  --> psd : Numerics.psd (hxL k) fun m n => (if m = n then zipGain e k * stW e m else 0) - zipF e k m n
  have le := (Form.Holds.sizes e he k hk).1.le.trans l
  --> le : hxL k ≤ stLen
  obtain ⟨v, w⟩ := All.Holds.weights e he
  --> v : 0 < stVac e;  w : ∀ n < stLen, 0 < stW e n
  have l0 := Fv.Base.Holds.mode.2.2.2.2
  --> l0 : 0 < stLen
  have w0 := w 0 l0
  --> w0 : 0 < stW e 0
  have pos (n) (h : n ∈ range stLen) := mul_nonneg (w n (mem_range.1 h)).le (sq_nonneg (ε n))
  --> pos : ∀ n ∈ range stLen, 0 ≤ stW e n * ε n ^ 2
  have S0 := sum_nonneg pos
  --> S0 : 0 ≤ ∑ i ∈ range stLen, stW e i * ε i ^ 2
  simp only [mul_add, sum_add_distrib, mul_ite, mul_zero, sum_ite_eq', mem_range, l0, if_true] at hs
  --> hs : √(∑ x ∈ range stLen, stW e x * ε x ^ 2 + stW e 0 * (stVac e * b)) = s
  subst hs
  --> ⊢ … ≤ zipSlope e k * √(∑ x ∈ range stLen, stW e x * ε x ^ 2 + stW e 0 * (stVac e * b)) ∧ ∀ n ∈ range 64, ε n ≤ √(∑ x ∈ range stLen, stW e x * ε x ^ 2 + stW e 0 * (stVac e * b)) / √(stW e n)
  refine ⟨?_, fun n hn => ?_⟩
  --> ⊢ √(∑ m ∈ range (hxL k), ∑ n ∈ range (hxL k), ε m * zipF e k m n * ε n) + flBad e k * √b ≤ zipSlope e k * √(∑ x ∈ range stLen, stW e x * ε x ^ 2 + stW e 0 * (stVac e * b))
  · rw [zipSlope, ← sqrt_mul (by positivity)]
    --> ⊢ … ≤ √((zipGain e k + flBad e k ^ 2 / (stW e 0 * stVac e)) * …)
    have cs {f g a b x y : ℝ} := sum_add_sq_le (R := {()}) (f := fun _ => f) (g := fun _ => g) (c := a) (c' := b) (x := x) (y := y)
    --> cs : ∀ {f g a b x y : ℝ}, 0 ≤ a → 0 ≤ b → 0 ≤ x → 0 ≤ y → ∑ r ∈ {()}, f ^ 2 ≤ a * x → ∑ r ∈ {()}, g ^ 2 ≤ b * y → ∑ r ∈ {()}, (f + g) ^ 2 ≤ (a + b) * (x + y)
    simp only [sum_singleton] at cs
    --> cs : ∀ {f g a b x y : ℝ}, 0 ≤ a → 0 ≤ b → 0 ≤ x → 0 ≤ y → f ^ 2 ≤ a * x → g ^ 2 ≤ b * y → (f + g) ^ 2 ≤ (a + b) * (x + y)
    refine le_sqrt_of_sq_le (cs g0 (by positivity) S0 (by positivity) ?_ (le_of_eq ?_))
    --> ⊢ … ^ 2 ≤ zipGain e k * …
    · grw [sq_sqrt', max_le_iff, and_iff_left (by positivity), ← sum_le_sum_of_subset_of_nonneg (range_mono le) fun n h _ => pos n h]
      --> ⊢ ∑ m ∈ range (hxL k), … ≤ zipGain e k * ∑ i ∈ range (hxL k), stW e i * ε i ^ 2
      simpa +contextual [-mem_range, mul_sub, mul_sum, sq, mul_comm, mul_left_comm, mul_assoc] using psd ε
    --> ⊢ (flBad e k * √b) ^ 2 = flBad e k ^ 2 / (stW e 0 * stVac e) * (stW e 0 * (stVac e * b))
    · rw [mul_pow, sq_sqrt b0]; /-> ⊢ flBad e k ^ 2 * b = flBad e k ^ 2 / (stW e 0 * stVac e) * (stW e 0 * (stVac e * b)) -/ field
  --> n : ℕ;  hn : n ∈ range 64
  replace hn := range_mono l hn
  --> hn : n ∈ range stLen
  have := w n (mem_range.1 hn)
  --> this : 0 < stW e n
  refine (le_div_iff₀' (by positivity)).2 (le_sqrt_of_sq_le (le_add_of_le_of_nonneg ?_ (by positivity)))
  --> ⊢ (√(stW e n) * ε n) ^ 2 ≤ ∑ x ∈ range stLen, stW e x * ε x ^ 2
  rw [mul_pow, sq_sqrt this.le]
  --> ⊢ stW e n * ε n ^ 2 ≤ ∑ x ∈ range stLen, stW e x * ε x ^ 2
  exact single_le_sum pos hn

theorem results : ∃ s : ℕ → ℝ, 0 ≤ s ∧ ∑ i ∈ range hxSlabs, s (2 * i) * s (2 * i + 1) ≤ 1 ∧
    ∀ {e d}, Side e d → s e ≤ zipMost (e / 2) ∧ ∀ k < hxLast + 1, Resid e d k <| zipSlope e k * s e + zipFloor e k := by
  have side {e d} (h : Side e d) : ∃ x, Stat.Score e x (stRun · e) ∧ ∀ s, √(∑ n ∈ range stLen, stW e n * x n) = s → s ≤ zipMost (e / 2) →
      ∀ k < hxLast + 1, Resid e d k <| zipSlope e k * s + zipFloor e k := by
    obtain ⟨x, hx, H⟩ := Fv.score h h.vertex h.other.vertex fun k => (All.Holds.stDecay_eq e k).ge
    --> x : Fin d × Fin (hxChi e) → ℝ;  hx : Near x
    --> H : Stat.Score e (fun k => mass (zipAt x).D (zipAt x).last k (zipAt x).y + if k = 0 then stVac e * weighted ((zipAt x).D ⟨0, ⋯⟩ *ᵥ (zipAt x).y) + stVac e * ((zipAt x).last *ᵥ (zipAt x).y) ⟨0, ⋯⟩ ^ 2 else 0) fun x => stRun x e
    refine ⟨_, H, fun s hs le k hk => ?_⟩
    --> s : ℝ
    --> hs : √(∑ n ∈ range stLen, stW e n * (mass (zipAt x).D (zipAt x).last n (zipAt x).y + if n = 0 then stVac e * weighted ((zipAt x).D ⟨0, ⋯⟩ *ᵥ (zipAt x).y) + stVac e * ((zipAt x).last *ᵥ (zipAt x).y) ⟨0, ⋯⟩ ^ 2 else 0)) = s
    --> le : s ≤ zipMost (e / 2);  k : ℕ;  hk : k < hxLast + 1
    have eq (k) : mass (zipAt x).D (zipAt x).last k (zipAt x).y = nrm (k + 1) (zipAt x).δ ^ 2 := by rw [nrm_sq, sum_words_succ, mass_eq_sum]; /-> ⊢ ∑ w ∈ words k, ∑ o, ((zipAt x).last *ᵥ path (zipAt x).D w *ᵥ (zipAt x).y) o ^ 2 = ∑ w ∈ words k, ∑ t, (zipAt x).δ (t :: w) ^ 2 -/ rfl
    simp only [eq, ← mul_add] at hs
    --> hs : √(∑ x_1 ∈ range stLen, stW e x_1 * (nrm (x_1 + 1) (zipAt x).δ ^ 2 + if x_1 = 0 then stVac e * (… + …) else 0)) = s
    have pos (z) : 0 ≤ @weighted e d z := by unfold weighted; positivity
    obtain ⟨a, b⟩ := slope h.lt hk (add_nonneg (pos _) (sq_nonneg _)) hs
    --> a : √(∑ m ∈ range (hxL k), ∑ n ∈ range (hxL k), nrm (m + 1) (zipAt x).δ * zipF e k m n * nrm (n + 1) (zipAt x).δ) + flBad e k * √(weighted ((zipAt x).D ⟨0, ⋯⟩ *ᵥ (zipAt x).y) + ((zipAt x).last *ᵥ (zipAt x).y) ⟨0, ⋯⟩ ^ 2) ≤ zipSlope e k * s
    --> b : ∀ n ∈ range 64, nrm (n + 1) (zipAt x).δ ≤ s / √(stW e n)
    have := NeZero.of_pos h.d_pos; have := NeZero.of_pos h.chi_pos
    --> this✝ : NeZero d;  this : NeZero (hxChi e)
    obtain ⟨l, -, -, K, -⟩ := Form.Holds.sizes e h.lt k hk
    --> l : hxL k < 64;  K : 1 ≤ flK e k
    have G0 (m) : 0 ≤ zipTop e m := nrm_nonneg.trans (nrm_open h le_rfl)
    have E {L} (l : L ≤ 64) (m) : ∑ n ∈ range L, nrm (n + 1) (zipAt x).δ * zipTop e m ≤ zipAll e L m :=
      sum_le_sum fun n hn => mul_le_mul_of_nonneg_right ((b n (range_mono l hn)).trans (by gcongr)) (G0 m)
    have key {v Φ β} (hv : len v ≤ |β|) (F : Fed (k := k) e v Φ β) (o : Φ = v ∨ ∃ i, e = 2 * i ∧ Φ ⬝ᵥ ring _ (gam e d) (sig e _) = 0) :
        Φ ⬝ᵥ (rowT _ (vtx e d) (vtx (zipOther e) d) *ᵥ ring _ (gam e d) (sig e _) - zipLam e ^ hxL k • ring _ (gam e d) (sig e _))
        ≤ |β| * (zipSlope e k * s + zipFloor e k) := by
      have p := F.le (δ := (zipAt x).good 0) h hk hv (by rintro _ (rfl | a); exacts [rfl, if_pos a]) fun n => nrm_mono (g := (zipAt x).δ) fun _ _ => by unfold Zipper.good; /-> n : ℕ;  x✝¹ : List (Fin d);  x✝ : x✝¹.length = n + 1  ⊢ |if x✝¹.head? = some 0 ∨ x✝¹.getLast? = some 0 then 0 else (zipAt x).δ x✝¹| ≤ |(zipAt x).δ x✝¹| -/ split <;> simp
      --> p : (cyc Φ) ((zipAt x).good 0 ⋆ rest e) ≤ |β| * √(∑ m ∈ range (hxL k), ∑ n ∈ range (hxL k), nrm (m + 1) (zipAt x).δ * zipF e k m n * nrm (n + 1) (zipAt x).δ)
      have q := (le_of_abs_le (abs_dot_le _ _)).trans (len_mul_le F.1 (residual h hx (E l.le _)))
      --> q : Φ ⬝ᵥ (rowT (hxL k) (vtx e d) (vtx (zipOther e) d) *ᵥ ring (hxL k) (gam e d) (sig e (hxChi e)) - zipLam e ^ hxL k • ring (hxL k) (gam e d) (sig e (hxChi e)) - fun s => ∑ q ∈ range (hxL k), ∑ n ∈ range (hxL k), term (zipAt x).δ (fun x => path (zipper e d).M x ⟨0, ⋯⟩ ⟨0, ⋯⟩) n ((List.ofFn s).rotate q)) ≤ flK e k * |β| * zipSmall e (hxL k) (zipAll e (hxL k) (hxL k))
      replace p := add_le_add p (F.bad h hk hv hx o)
      --> p : (cyc Φ) ((zipAt x).good 0 ⋆ rest e) + (cyc Φ) (((zipAt x).δ - (zipAt x).good 0) ⋆ rest e) ≤ … + |β| * (flBad e k * √(weighted ((zipAt x).D 0 *ᵥ (zipAt x).y) + ((zipAt x).last *ᵥ (zipAt x).y) 0 ^ 2))
      rw [sub_conv, map_sub, add_sub_cancel, ← mul_add] at p
      --> p : (cyc Φ) ((zipAt x).δ ⋆ rest e) ≤ |β| * (… + flBad e k * …)
      replace p := p.trans (mul_le_mul_of_nonneg_left a (abs_nonneg _))
      --> p : (cyc Φ) ((zipAt x).δ ⋆ rest e) ≤ |β| * (zipSlope e k * s)
      simp only [cyc_apply, conv_term (δ := (zipAt x).δ) rfl, List.length_rotate, List.length_ofFn] at p
      --> p : (Φ ⬝ᵥ fun s => ∑ x_1 ∈ range (hxL k), ∑ x_2 ∈ range (hxL k), term (zipAt x).δ (rest e) x_2 ((List.ofFn s).rotate x_1)) ≤ |β| * (zipSlope e k * s)
      rw [dotProduct_sub, sub_le_iff_le_add] at q
      --> q : Φ ⬝ᵥ (… - …) ≤ … + Φ ⬝ᵥ fun s => ∑ q ∈ range (hxL k), ∑ n ∈ range (hxL k), term (zipAt x).δ (fun x => path (zipper e d).M x ⟨0, ⋯⟩ ⟨0, ⋯⟩) n ((List.ofFn s).rotate q)
      grw [q.trans (add_le_add le_rfl p), zipFloor]; /-> ⊢ flK e k * |β| * zipSmall e (hxL k) (zipAll e (hxL k) (hxL k)) + |β| * (zipSlope e k * s) ≤ |β| * (zipSlope e k * s + flK e k * zipSmall e (hxL k) (zipAll e (hxL k) (hxL k))) -/ linarith
    --> key : ∀ {v Φ : (Fin (hxL k) → Fin d) → ℝ} {β : ℝ}, len v ≤ |β| → Fed e v Φ β → (Φ = v ∨ ∃ i, e = 2 * i ∧ Φ ⬝ᵥ ring (hxL k) (gam e d) (sig e (hxChi e)) = 0) → Φ ⬝ᵥ (rowT (hxL k) (vtx e d) (vtx (zipOther e) d) *ᵥ ring (hxL k) (gam e d) (sig e (hxChi e)) - zipLam e ^ hxL k • ring (hxL k) (gam e d) (sig e (hxChi e))) ≤ |β| * (zipSlope e k * s + zipFloor e k)
    refine ⟨?_, fun i he v β Φ hv F j => ?_⟩
    --> ⊢ len (rowT (hxL k) (vtx e d) (vtx (zipOther e) d) *ᵥ ring (hxL k) (gam e d) (sig e (hxChi e)) - zipLam e ^ hxL k • ring (hxL k) (gam e d) (sig e (hxChi e))) ≤ zipSlope e k * s + zipFloor e k
    · generalize _ - zipLam e ^ hxL k • ring _ (gam e d) _ = u at key
      --> u : (Fin (hxL k) → Fin d) → ℝ
      --> key : ∀ {v Φ : (Fin (hxL k) → Fin d) → ℝ} {β : ℝ}, len v ≤ |β| → Fed e v Φ β → … → Φ ⬝ᵥ u ≤ …
      --> ⊢ len u ≤ zipSlope e k * s + zipFloor e k
      have hv : len ((len u)⁻¹ • u) ≤ |1| := by simp [len_smul, abs_of_nonneg (len_nonneg u), inv_mul_le_one]
      simpa [← len_sq_dot, sq, ← mul_assoc] using key hv (fed_self h hk hv) (.inl rfl)
    --> i : ℕ;  he : e = 2 * i;  v : (Fin (hxL k) → Fin d) → ℝ;  β : ℝ;  Φ : ℕ → (Fin (hxL k) → Fin d) → ℝ
    --> hv : len v ≤ β
    --> F : Orbit (rowT (hxL k) (vtx e d) (vtx (zipOther e) d)) (ring (hxL k) (gam e d) (sig e (hxChi e))) (zipLam e ^ hxL k)⁻¹ (flK e k * β) v Φ
    --> j : ℕ
    --> ⊢ Φ j ⬝ᵥ rowT (hxL k) (vtx e d) (vtx (zipOther e) d) *ᵥ ring (hxL k) (gam e d) (sig e (hxChi e)) ≤ β * (zipSlope e k * s + zipFloor e k)
    have := abs_of_nonneg ((len_nonneg _).trans hv)
    --> this : |β| = β
    rw [← this] at hv F ⊢
    --> hv : len v ≤ |β|;  F : Orbit … … (zipLam e ^ hxL k)⁻¹ (flK e k * |β|) v Φ
    --> ⊢ … ≤ |β| * (zipSlope e k * s + zipFloor e k)
    refine le_of_eq_of_le (by simp [F.perp]) (key hv (fed_rows h hk hx i he (fun m hm => ?_) F j) (.inr ⟨i, he, F.perp j⟩))
    --> m : ℕ;  hm : m < 64  ⊢ nrm m ((zipAt x).δ ⋆ rest e) ≤ flSmall i
    grw [All.Holds.flSmall_eq, ← he, ← E le_rfl, ← sum_le_sum_of_subset_of_nonneg (range_mono hm.le) fun _ _ _ => mul_nonneg nrm_nonneg (G0 _)]
    --> ⊢ nrm m ((zipAt x).δ ⋆ rest e) ≤ ∑ i ∈ range m, nrm (i + 1) (zipAt x).δ * zipTop e 63
    exact le_of_eq_of_le (nrm_congr fun w e => by subst e; exact conv_term rfl ..) (nrm_sum fun n _ => nrm_mul le_rfl (nrm_open (m := m - (n + 1)) h (by omega)) (by grind))
  choose! x hx H using fun e he => side (e := e) ⟨he, rfl⟩
  --> x : ℕ → ℕ → ℝ;  hx : ∀ e < 2 * hxSlabs, Stat.Score e (x e) fun x => stRun x e
  --> H : ∀ e < 2 * hxSlabs, ∀ (s : ℝ), √(∑ n ∈ range stLen, stW e n * x e n) = s → s ≤ zipMost (e / 2) → ∀ k < hxLast + 1, Resid e (hxDim (e / 2)) k (zipSlope e k * s + zipFloor e k)
  have := @Stat.result _ x
  --> this : (∀ e < 2 * stNets, Stat.Score e (x e) fun x => stRun x e) → (∀ e < 2 * stNets, Stat.size x e ≤ √(2 * stLuck (e / 2))) ∧ ∑ i ∈ range stNets, Stat.size x (2 * i) * Stat.size x (2 * i + 1) ≤ 1
  rw [Fv.Base.Holds.mode.1] at this
  --> this : (∀ e < 2 * hxSlabs, …) → (∀ e < 2 * hxSlabs, …) ∧ ∑ i ∈ range hxSlabs, … ≤ 1
  obtain ⟨a, b⟩ := this hx
  --> a : ∀ e < 2 * hxSlabs, Stat.size x e ≤ √(2 * stLuck (e / 2))
  --> b : ∑ i ∈ range hxSlabs, Stat.size x (2 * i) * Stat.size x (2 * i + 1) ≤ 1
  exact ⟨Stat.size x, fun _ => sqrt_nonneg _, b, fun ⟨he, hd⟩ => ⟨a _ he, hd ▸ H _ he _ rfl (a _ he)⟩⟩

end Zip

end

section -- First.Ring


/-! Overlaps of rings are traces of channels. -/

namespace First
open Matrix Finset Hex
open scoped Kronecker

variable {P ι κ : Type*} [Fintype ι] [Fintype κ] [DecidableEq ι] [DecidableEq κ] {L : ℕ}

lemma mul_word (D : Matrix ι ι ℝ) (A : Fin L → Matrix ι ι ℝ) :
    D * (List.ofFn fun i => A i * D).prod = (List.ofFn fun i => D * A i).prod * D := by
  induction L with
  --> A : Fin 0 → Matrix ι ι ℝ
  | zero => simp
  --> ih : ∀ (A : Fin L → Matrix ι ι ℝ), D * (List.ofFn fun i => A i * D).prod = (List.ofFn fun i => D * A i).prod * D
  --> A : Fin (L + 1) → Matrix ι ι ℝ
  | succ L ih => simp only [List.ofFn_succ, List.prod_cons, Matrix.mul_assoc, ih]

lemma trace_word_comm (D : Matrix ι ι ℝ) (A : Fin L → Matrix ι ι ℝ) :
    trace (List.ofFn fun i => A i * D).prod = trace (List.ofFn fun i => D * A i).prod := by
  cases L with
  --> A : Fin 0 → Matrix ι ι ℝ
  | zero => simp
  --> A : Fin (L + 1) → Matrix ι ι ℝ
  | succ L => simp only [List.ofFn_succ, List.prod_cons, Matrix.mul_assoc, mul_word, trace_mul_comm D]

variable [Fintype P]

theorem sum_word_kron (A : Fin L → Ten P ι ι) (B : Fin L → Ten P κ κ) :
    ∑ s : Fin L → P, (List.ofFn fun i => A i (s i)).prod ⊗ₖ (List.ofFn fun i => B i (s i)).prod =
      (List.ofFn fun i => gate (A i) (B i)).prod := by
  induction L with
  --> A : Fin 0 → Ten P ι ι;  B : Fin 0 → Ten P κ κ
  | zero => simp
  | succ L ih =>
    --> ih : ∀ (A : Fin L → Ten P ι ι) (B : Fin L → Ten P κ κ), ∑ s, kroneckerMap (fun x1 x2 => x1 * x2) (List.ofFn fun i => A i (s i)).prod (List.ofFn fun i => B i (s i)).prod = (List.ofFn fun i => gate (A i) (B i)).prod
    --> A : Fin (L + 1) → Ten P ι ι;  B : Fin (L + 1) → Ten P κ κ
    rw [← (Fin.consEquiv _).sum_comp, Fintype.sum_prod_type, List.ofFn_succ, List.prod_cons, ← ih, gate, sum_mul_sum]
    --> ⊢ ∑ x, ∑ y, kroneckerMap (fun x1 x2 => x1 * x2) (List.ofFn fun i => A i ((Fin.consEquiv fun i => P) (x, y) i)).prod (List.ofFn fun i => B i ((Fin.consEquiv fun i => P) (x, y) i)).prod = ∑ i, ∑ j, kroneckerMap (fun x1 x2 => x1 * x2) (A 0 i) (B 0 i) * kroneckerMap (fun x1 x2 => x1 * x2) (List.ofFn fun i => A i.succ (j i)).prod (List.ofFn fun i => B i.succ (j i)).prod
    simp [mul_kronecker_mul]

theorem sum_trace_mul (A : Fin L → Ten P ι ι) (B : Fin L → Ten P κ κ) :
    ∑ s : Fin L → P, trace (List.ofFn fun i => A i (s i)).prod * trace (List.ofFn fun i => B i (s i)).prod =
      trace (List.ofFn fun i => gate (A i) (B i)).prod := by
  simp only [← sum_word_kron, trace_sum, trace_kronecker]

omit [DecidableEq ι] [DecidableEq κ] in
lemma gate_mul (A : Ten P ι ι) (B : Ten P κ κ) (X : Matrix ι ι ℝ) (Y : Matrix κ κ ℝ) :
    gate (fun s => A s * X) (fun s => B s * Y) = gate A B * X ⊗ₖ Y := by
  simp only [gate, sum_mul, mul_kronecker_mul]

omit [DecidableEq ι] [DecidableEq κ] in
lemma mul_gate (A : Ten P ι ι) (B : Ten P κ κ) (X : Matrix ι ι ℝ) (Y : Matrix κ κ ℝ) :
    gate (fun s => X * A s) (fun s => Y * B s) = X ⊗ₖ Y * gate A B := by
  simp only [gate, mul_sum, mul_kronecker_mul]

variable (L) (Γ' : Ten P κ κ) (σ' : κ → ℝ) (Site Tri : Ten P P P) (Γ : Ten P ι ι) (σ : ι → ℝ)

theorem ring_dot : ring L Γ' σ' ⬝ᵥ ring L Γ σ = trace ((gate Γ' Γ * diagonal σ' ⊗ₖ diagonal σ) ^ L) :=
  (sum_trace_mul (fun _ s => Γ' s * diagonal σ') fun _ s => Γ s * diagonal σ).trans (by simp [gate_mul])

variable [DecidableEq P]

theorem rowT_ring : rowT L Site Tri *ᵥ ring L Γ σ =
    fun t => trace (List.ofFn fun i => gate Tri Γ * Site (t i) ⊗ₖ diagonal σ).prod :=
  funext fun t => (sum_trace_mul (fun i s => Tri s * Site (t i)) fun _ s => Γ s * diagonal σ).trans (by simp [gate_mul])

theorem ring_rowT_ring : ring L Γ' σ' ⬝ᵥ rowT L Site Tri *ᵥ ring L Γ σ =
    trace ((diagonal σ' ⊗ₖ gate Tri Γ * gate Γ' fun t => Site t ⊗ₖ diagonal σ) ^ L) := by
  simp only [rowT_ring, dotProduct, ring, trace_word_comm (diagonal σ')]
  --> ⊢ ∑ x, (List.ofFn fun i => diagonal σ' * Γ' (x i)).prod.trace * (List.ofFn fun i => gate Tri Γ * kroneckerMap (fun x1 x2 => x1 * x2) (Site (x i)) (diagonal σ)).prod.trace = …
  exact (sum_trace_mul (fun _ s => diagonal σ' * Γ' s) fun _ s => gate Tri Γ * Site s ⊗ₖ diagonal σ).trans
    (by simp [mul_gate])

end First

end

section -- Two.Many


/-! A test that is likely to pass does so for many primes and many points. -/

namespace Two
open MeasureTheory ProbabilityTheory Finset Chance Polynomial
open scoped Classical

variable {N c k p : ℕ} {T U : ℕ → Prop}

def Many (N c : ℕ) (T : ℕ → Prop) : Prop := c < #{r ∈ range N | T r}

lemma Many.mono (h : Many N c T) (H : ∀ r, T r → U r) : Many N c U :=
  h.trans_le (card_le_card (monotone_filter_right _ fun r _ => H r))

lemma Many.exists (h : Many N c T) : ∃ r, T r := (card_pos.1 h.pos).imp fun _ h => (mem_filter.1 h).2

lemma law_atom (hN : 0 < N) (x : Fin k → ℕ) : law.real {d | ∀ i : Fin k, randint d i N = x i} ≤ (1 / N) ^ k := by
  have h := (indep_uniform.precomp Fin.val_injective).measure_inter_preimage_eq_mul univ (sets := fun i => {u : ℝ | ⌊N * u⌋₊ % N = x i})
    fun i _ => (measurable_const_mul _).nat_floor (MeasurableSet.of_discrete (s := {r | r % N = x i}))
  rw [show {d | ∀ i : Fin k, randint d i N = x i} = ⋂ i ∈ univ, (uniform · (Fin.val i)) ⁻¹' {u : ℝ | ⌊N * u⌋₊ % N = x i} by
    ext; simp [randint], Measure.real, h, ENNReal.toReal_prod, ← Fin.prod_const]
  refine prod_le_prod (fun _ _ => by positivity) fun i _ => le_of_le_of_eq ?_ (law_randint i (Nat.mod_lt (x i) hN))
  --> i : Fin k;  x✝ : i ∈ univ  ⊢ … ≤ law.real {d | randint d (↑i) N = x i % N}
  exact measureReal_mono fun d (e : _ = _) => e ▸ (Nat.mod_mod ..).symm

/-- The first `k` numbers decide `f`. -/
def Early {α : Type} (N k : ℕ) (f : Draw → α) : Prop := ∀ d d', (∀ i < k, randint d i N = randint d' i N) → f d = f d'

lemma law_many (hN : 0 < N) {T : Draw → ℕ → Prop} (hT : Early N k T) {x : ℕ}
    (h : ↑(x + c) / (N : ℝ) < law.real {d | T d (randint d k N)}) : x / (N : ℝ) < law.real {d | Many N c (T d)} := by
  let X (d) (i : Fin k) := randint d i N
  let S (x) := {r ∈ range N | T (X.invFun x) r ∧ ¬Many N c (T (X.invFun x))}
  have small (x) : #(S x) ≤ c := by
    by_cases H : Many N c (T (X.invFun x))
    --> H : Many N c (T (Function.invFun X x))
    · simp [S, H]
    --> H : ¬Many N c (T (Function.invFun X x))
    · simpa [S, H] using not_lt.1 H
  have : {d | T d (randint d k N)} ⊆ {d | Many N c (T d)} ∪ ⋃ x ∈ Fintype.piFinset fun _ => range N, ⋃ r ∈ S x,
      {d | ∀ i : Fin (k + 1), randint d i N = Fin.snoc (α := fun _ => ℕ) x r i} := fun d hd => or_iff_not_imp_left.2 fun no => by
    --> d : Draw;  hd : d ∈ {d | T d (randint d k N)};  no : d ∉ {d | Many N c (T d)}
    --> ⊢ d ∈ ⋃ x ∈ Fintype.piFinset fun x => range N, ⋃ r ∈ S x, {d | ∀ (i : Fin (k + 1)), randint d (↑i) N = Fin.snoc x r i}
    have := hT (X.invFun (X d)) d fun i hi => congrFun (Function.apply_invFun_apply (f := X)) ⟨i, hi⟩
    --> this : T (Function.invFun X (X d)) = T d
    exact Set.mem_biUnion (x := X d) (by simp [X, randint_lt, hN]) (Set.mem_biUnion (x := randint d k N)
      (mem_filter.2 ⟨mem_range.2 (randint_lt _ _ hN), this ▸ ⟨hd, no⟩⟩) (Fin.forall_fin_succ'.2 (by simp [X, eq_self])))
  --> this : {d | T d (randint d k N)} ⊆ {d | Many N c (T d)} ∪ ⋃ x ∈ Fintype.piFinset fun x => range N, ⋃ r ∈ S x, {d | ∀ (i : Fin (k + 1)), randint d (↑i) N = Fin.snoc x r i}
  grw [measureReal_mono this, measureReal_union_le, measureReal_biUnion_finset_le, sum_le_card_nsmul _ _ (c * (1 / N : ℝ) ^ (k + 1)) fun x _ => by
    --> h : ↑(x✝¹ + c) / ↑N < law.real {d | Many N c (T d)} + ∑ p ∈ Fintype.piFinset fun x => range N, law.real (⋃ r ∈ S p, {d | ∀ (i : Fin (k + 1)), randint d (↑i) N = Fin.snoc p r i})
    --> x : Fin k → ℕ;  x✝ : x ∈ Fintype.piFinset fun x => range N
    --> ⊢ law.real (⋃ r ∈ S x, {d | ∀ (i : Fin (k + 1)), randint d (↑i) N = Fin.snoc x r i}) ≤ ↑c * (1 / ↑N) ^ (k + 1)
    grw [measureReal_biUnion_finset_le, sum_le_card_nsmul _ _ _ fun _ _ => law_atom hN _, nsmul_eq_mul, small]] at h
  --> h : ↑(x + c) / ↑N < law.real {d | Many N c (T d)} + #(Fintype.piFinset fun x => range N) • (↑c * (1 / ↑N) ^ (k + 1))
  rwa [Fintype.card_piFinset_const, card_range, nsmul_eq_mul, Nat.cast_pow, mul_left_comm, pow_succ, ← mul_assoc (_ ^ k), ← mul_pow,
    mul_one_div_cancel (by positivity), one_pow, one_mul, mul_one_div, Nat.cast_add, add_div, add_lt_add_iff_right] at h

lemma many_of_law (h : ↑(k * c) / (N : ℝ) < law.real {d | ∃ i < k, T (randint d i N)}) (hN : 0 < N) : Many N c T := by
  refine not_le.1 fun le => h.not_ge ?_
  --> le : #({r ∈ range N | T r}) ≤ c  ⊢ law.real {d | ∃ i < k, T (randint d i N)} ≤ ↑(k * c) / ↑N
  grw [measureReal_mono (s₂ := ⋃ i ∈ range k, ⋃ r ∈ {r ∈ range N | T r}, {d | randint d i N = r})
    (fun d hd => by simpa [randint_lt, hN, and_comm] using hd) (measure_ne_top _ _), measureReal_biUnion_finset_le, sum_le_card_nsmul _ _ (c / N : ℝ) fun i _ => by
      --> i : ℕ;  x✝ : i ∈ range k  ⊢ law.real (⋃ r ∈ {r ∈ range N | T r}, {d | randint d i N = r}) ≤ ↑c / ↑N
      grw [measureReal_biUnion_finset_le, sum_eq_card_nsmul fun _ h => law_randint i (mem_range.1 (mem_filter.1 h).1), nsmul_eq_mul, le, mul_one_div]]
  --> ⊢ #(range k) • (↑c / ↑N) ≤ ↑(k * c) / ↑N
  simp [mul_div_assoc]

theorem many_of_likely {f : Draw → ℕ} {T : ℕ → ℕ → ℕ → ℕ → Prop} {c1 c2 c3 : ℕ} (hN : 0 < N) (hf : Early N (k + 1) f)
    (pick : ∀ d, ∃ i < k + 1, f d = randint d i N) (hc : ((k + 1) * c + c1 + c2 + c3) * 1000000000 ≤ N)
    (h : Prob.Likely fun d => T (f d) (randint d (k + 1) N) (randint d (k + 2) N) (randint d (k + 3) N)) :
    Many N c fun r => Many N c1 fun z => Many N c2 fun t => Many N c3 (T r z t) := by
  refine many_of_law (k := k + 1) (lt_of_lt_of_le (law_many (k := k + 1) (c := c1) (T := fun d z => Many N c2 fun t => Many N c3 (T (f d) z t)) hN ?_
    (law_many (k := k + 2) hN ?_ (law_many (k := k + 3) hN ?_ (lt_of_le_of_lt ?le h))))
    (measureReal_mono fun d hd => ?pick)) hN
  case pick => obtain ⟨i, hi, e⟩ := pick d; /-> d : Draw;  hd : d ∈ {d | Many N c1 fun z => Many N c2 fun t => Many N c3 (T (f d) z t)};  i : ℕ;  hi : i < k + 1;  e : f d = randint d i N  ⊢ d ∈ {d | ∃ i < k + 1, Many N c1 fun z => Many N c2 fun t => Many N c3 (T (randint d i N) z t)} -/ exact ⟨i, hi, e ▸ hd⟩
  case le => rw [div_le_div_iff₀ (by positivity) (by positivity), one_mul]; /-> ⊢ ↑((k + 1) * c + c1 + c2 + c3) * 10 ^ 9 ≤ ↑N -/ exact_mod_cast hc
  --> ⊢ Early N (k + 1) fun d z => Many N c2 fun t => Many N c3 (T (f d) z t)
  all_goals intro d d' e; simp (disch := omega) only [hf d d' fun i hi => e i (by omega), e]

lemma Many.poly (h : Many N c T) (hp : p.Prime ∧ N ≤ p) {F : (ZMod p)[X]} (hF : F.natDegree ≤ c)
    (H : ∀ r, T r → F.eval (r : ZMod p) = 0) : F = 0 := by
  have := Fact.mk hp.1
  --> this : Fact (Nat.Prime p)
  by_contra h0
  --> h0 : ¬F = 0  ⊢ False
  refine h.not_ge ((card_le_card_of_injOn (Nat.cast : ℕ → ZMod p) (fun x hx => ?_) ?_).trans
    ((Multiset.toFinset_card_le _).trans ((card_roots' _).trans hF)))
  --> x : ℕ;  hx : x ∈ ↑({r ∈ range N | T r})  ⊢ ↑x ∈ ↑F.roots.toFinset
  · exact Multiset.mem_toFinset.2 (mem_roots'.2 ⟨h0, H _ (mem_filter.1 hx).2⟩)
  --> ⊢ Set.InjOn Nat.cast ↑({r ∈ range N | T r})
  · exact (CharP.natCast_injOn_Iio (ZMod p) p).mono fun x hx => (mem_range.1 (mem_filter.1 hx).1).trans_le hp.2

lemma Many.ext (h : Many N c T) (hp : p.Prime ∧ N ≤ p) (hk : k ≤ c) {f g : Fin k → ZMod p}
    (H : ∀ r, T r → ∑ i, (r : ZMod p) ^ i.1 * f i = ∑ i, (r : ZMod p) ^ i.1 * g i) (i) : f i = g i := by
  have := h.poly hp (F := ∑ i, monomial i.1 (f i - g i)) (natDegree_sum_le_of_forall_le _ _ fun i _ =>
    (natDegree_monomial_le _).trans (by omega)) fun r hr => by simp [eval_finsetSum, mul_comm _ (_ ^ _), H r hr]
  --> this : ∑ i, (monomial ↑i) (f i - g i) = 0
  simpa [coeff_monomial, Fin.val_inj, sub_eq_zero] using congrArg (coeff · i) this

lemma Many.freivalds {c' n : ℕ} {T : ℕ → ℕ → Prop} (h : Many N c fun t => Many N c' (T t)) (hp : p.Prime ∧ N ≤ p) (hk : k ≤ c) (hn : n ≤ c')
    {J : Type} [Fintype J] (E : Fin k → Fin n → J → ZMod p) (X : J → ZMod p) (Y : Fin k → Fin n → ZMod p) (H : ∀ t u : ℕ, T t u →
      ∑ s, t ^ s.1 * ∑ a, u ^ a.1 * Y s a = ∑ j, (∑ s : Fin k, t ^ s.1 * ∑ a : Fin n, u ^ a.1 * E s a j) * X j) (a) :
    ∀ s, Y s a = ∑ j, E s a j * X j := by
  refine h.ext hp hk fun t ht => ?_
  --> t : ℕ;  ht : Many N c' (T t)  ⊢ ∑ i, ↑t ^ ↑i * Y i a = ∑ i, ↑t ^ ↑i * ∑ j, E i a j * X j
  revert a
  --> ⊢ ∀ (a : Fin n), ∑ i, ↑t ^ ↑i * Y i a = ∑ i, ↑t ^ ↑i * ∑ j, E i a j * X j
  refine ht.ext hp hn fun u hu => ?_
  --> u : ℕ;  hu : T t u
  --> ⊢ ∑ i, ↑u ^ ↑i * ∑ i_1, ↑t ^ ↑i_1 * Y i_1 i = ∑ i, ↑u ^ ↑i * ∑ i_1, ↑t ^ ↑i_1 * ∑ j, E i_1 i j * X j
  simpa only [mul_sum, sum_mul, sum_comm (γ := J), sum_comm (γ := Fin n) (α := Fin k), mul_assoc, mul_left_comm ((u : ZMod p) ^ _) (t ^ _)] using H t u hu

lemma Many.int {D : ℕ} (h : Many N c fun r => (N + 1 + 2 * r).Prime ∧ N + 1 + 2 * r ∣ D) (hD : D < (N + 1) ^ (c + 1)) : D = 0 := by
  obtain ⟨s, hs, e⟩ := exists_subset_card_eq h
  --> s : Finset ℕ;  hs : s ⊆ {r ∈ range N | (fun r => Nat.Prime (N + 1 + 2 * r) ∧ N + 1 + 2 * r ∣ D) r}
  --> e : #s = c.succ
  simp only [subset_iff, mem_filter] at hs
  --> hs : ∀ ⦃x : ℕ⦄, x ∈ s → x ∈ range N ∧ Nat.Prime (N + 1 + 2 * x) ∧ N + 1 + 2 * x ∣ D
  have : ∏ q ∈ s.image (N + 1 + 2 * ·), q ∣ D :=
    prod_primes_dvd _ (forall_mem_image.2 fun _ h => (hs h).2.1.prime) (forall_mem_image.2 fun _ h => (hs h).2.2)
  rw [prod_image fun _ _ _ _ => by simp] at this
  --> this : ∏ x ∈ s, (N + 1 + 2 * x) ∣ D
  exact Nat.eq_zero_of_dvd_of_lt this (hD.trans_le (by rw [← Nat.succ_eq_add_one c, ← e]; /-> ⊢ (N + 1) ^ #s ≤ ∏ x ∈ s, (N + 1 + 2 * x) -/ exact pow_card_le_prod _ _ _ fun _ _ => by omega))

end Two

end

section -- Two.Form




/-! What a passing test says modulo its prime. -/

namespace Two
open Finset Numerics1
noncomputable section

variable {p : ℕ}

def sgn (neg : ℕ) : ℤ := if neg = 0 then 1 else -1

def int (w : ℕ) : ℤ := ↑(w % 4611686018427387904) - 2305843009213693952

def big (i q m : ℕ) : ℕ → ℤ
  | 0 => 0
  | l + 1 => big i q m l * 65536 + ↑(twLimb i q m (l + 1) % 65536) - 32768

lemma big_eq (l i q m) : twBig l i q m = big i q m l := by induction l <;> rw [twBig] <;> simp [big, *]; /-> a✝ : twBig n✝ i q m = ↑(big i q m n✝)  ⊢ ↑(twLimb i q m (n✝ + 1) % 65536) = ↑(↑(twLimb i q m (n✝ + 1)) % 65536) -/ rfl

lemma cast_mul (x y : ℕ) : (twMul p x y : ZMod p) = x * y := by
  unfold twMul
  --> ⊢ ↑(if y = 0 then 0 else ((x / 65536 / 65536 * y % p * 65536 + x / 65536 % 65536 * y) % p * 65536 + x % 65536 * y) % p) = ↑x * ↑y
  split
  --> h✝ : y = 0  ⊢ ↑0 = ↑x * ↑y
  · simp [*]
  --> h✝ : ¬y = 0
  --> ⊢ ↑(((x / 65536 / 65536 * y % p * 65536 + x / 65536 % 65536 * y) % p * 65536 + x % 65536 * y) % p) = ↑x * ↑y
  conv_rhs => rw [← Nat.div_add_mod x 65536, ← Nat.div_add_mod (x / _) 65536]
  --> ⊢ … = ↑(65536 * (65536 * (x / 65536 / 65536) + x / 65536 % 65536) + x % 65536) * ↑y
  simp only [ZMod.natCast_mod, push_cast]
  --> ⊢ (↑(x / 65536 / 65536) * ↑y * 65536 + ↑(x / 65536 % 65536) * ↑y) * 65536 + ↑(x % 65536) * ↑y = (65536 * (65536 * ↑(x / 65536 / 65536) + ↑(x / 65536 % 65536)) + ↑(x % 65536)) * ↑y
  ring

lemma cast_pow (x n : ℕ) : (twPow p x n : ZMod p) = (x : ZMod p) ^ n := by
  induction n using Nat.strong_induction_on with | h n ih => ?_
  --> ih : ∀ m < n, ↑(twPow p x m) = ↑x ^ m
  have half : ((if n / 2 = 0 then 1 else twPow p x (n / 2) : ℕ) : ZMod p) = x ^ (n / 2) := by
    split_ifs with h
    --> h : n / 2 = 0  ⊢ ↑1 = ↑x ^ (n / 2)
    exacts [by rw [h, pow_zero, Nat.cast_one], ih _ (by omega)]
  have odd : (if n % 2 = 0 then 1 else x) = x ^ (n % 2) := by rcases n.mod_two_eq_zero_or_one with h | h <;> simp [h]
  rw [twPow]
  --> ⊢ ↑(twMul p (twMul p (if n / 2 = 0 then 1 else twPow p x (n / 2)) (if n / 2 = 0 then 1 else twPow p x (n / 2))) (if n % 2 = 0 then 1 else x)) = ↑x ^ n
  simp only [cast_mul, Nat.cast_pow, half, odd, ← pow_add, ← two_mul, Nat.div_add_mod]

lemma ne_iff (x y : ℕ) : twNe p x y = 0 ↔ (x : ZMod p) = y := by simp [twNe, ZMod.natCast_eq_natCast_iff']

section
variable (hp : 0 < p)
include hp

lemma cast_sgn (neg x : ℕ) : (twSgn p neg x : ZMod p) = sgn neg * x := by simp [twSgn, sgn, Nat.cast_sub (Nat.mod_lt x hp).le]

lemma cast_int (w : ℕ) : (twInt p w : ZMod p) = int w := by
  unfold twInt
  --> ⊢ ↑(if w = 2305843009213693952 then 0 else (w % 4611686018427387904 + twSgn p 1 2305843009213693952) % p) = ↑(int w)
  split <;> simp [int, *, cast_sgn, sgn, sub_eq_add_neg]; /-> h✝ : ¬w = 2305843009213693952  ⊢ ↑(w % 4611686018427387904) = ↑(↑w % 4611686018427387904) -/ exact (Int.cast_natCast _).symm

lemma cast_big (l i q m) : (twBigMod l p i q m : ZMod p) = big i q m l := by
  induction l <;> rw [twBigMod] <;> simp [big, *, cast_sgn, sgn, sub_eq_add_neg]; /-> a✝ : ↑(twBigMod n✝ p i q m) = ↑(big i q m n✝)  ⊢ ↑(twLimb i q m (n✝ + 1) % 65536) = ↑(↑(twLimb i q m (n✝ + 1)) % 65536) -/ exact (Int.cast_natCast _).symm

end

structure Run (i : ℕ) where
  (p z : ℕ)
  Y : ℕ → ℕ → ℕ → ℕ → ℕ → ℕ

namespace Run
variable {i : ℕ} (w : Run i)

def row (u : ZMod p) (g b s : ℕ) := ∑ a ∈ range (gmLen (2 * i + g) (b % hxChi (2 * i + g))), u ^ a * int (gmRaw (if max a b < hxChi (2 * i + g) then gmAt (2 * i + g) b a else 0) s)

def probe (t u : ZMod w.p) (op g c b : ℕ) :=
  let ug := row (i := i) u g b
  if op = 2 then ∑ s ∈ range (hxDim i), (∑ a ∈ range (hxDim i), t ^ a * big i (7 + g) (twAt a s c) 7) * ug s else
    (if op = 3 then ∑ a ∈ range (hxDim i), t ^ a else t ^ c) *
      if op = 0 then ∑ a ∈ range (hxChi (2 * i + g)), u ^ a * int (twCorner i g a b) else ug c

def feed (k f j s a : ℕ) : ZMod w.p :=
  if k = 0 ∨ k = 5 then twColumn i w.p w.z (2 * i + f) j a else
  if k = 9 then w.Y 5 f j s a + big i 6 f 10 * w.Y 9 f j s a else
  if k = 14 then w.Y 12 f j s a + big i 6 2 10 * w.Y 14 f j s a else w.Y (if k = 10 then 3 else if k = 12 then 6 else k % 20) f j s a

def form (f k l neg : ℕ) (legs := hxDim i) (rows := hxChi (2 * i + (1 - f))) := ∑ s ∈ range legs, ∑ a ∈ range rows,
  sgn (neg * hxNeg (2 * i + (1 - f)) a) * ∑ j ∈ range (twBlocks i), sgn (neg * (j % 2)) * (w.feed k f j s a * w.feed l f j s a)

def found (q : ℕ) :=
  if q = 0 then ∑ f ∈ range 2, (w.form f 30 30 0 + w.form f 30 30 0 1 + 8 * 281474976710656 ^ 8 * w.form f 35 35 0) else
  if q = 1 then ∑ f ∈ range 2, big i 6 (3 + f) 10 * w.form f 25 30 1 else
  if q = 2 then w.form 0 32 14 1 1 else w.form ((q - 3) % 2) (if q = 5 then 32 else 25) 0 0 1 1

def Passes (t u : ZMod w.p) : Prop := (∀ f < 2, ∀ k < 15, ∀ j < twBlocks i,
  ∑ s ∈ range (hxDim i), t ^ s * ∑ a ∈ range (hxChi (2 * i + twTo k f)), u ^ a * w.Y (k + 1) f j s a =
    ∑ c ∈ range (hxDim i), ∑ b ∈ range (hxChi (2 * i + twFrom k f)), w.probe t u (twOp k) (twTo k f) c b *
      (sgn (hxNeg (2 * i + twFrom k f) b) * w.feed k f j c b)) ∧
  ∀ q < 6, w.found q = twClaim i w.p w.z q

end Run

structure Pt (i : ℕ) extends Run i where
  prime : p.Prime ∧ twN i ≤ p
  many : Many (twN i) (hxDim i) fun t => Many (twN i) (twWide i) fun u => toRun.Passes t u

lemma of_test (i z : ℕ) (hp : 0 < p) : ∃ Y, ∀ t u, twTest i p z t u = 0 → Run.Passes (i := i) ⟨p, z, Y⟩ t u := by
  name_tables twTest
  --> Mate : ℕ → ℕ;  Mate_eq : Mate = fun q => (q / (hxDim i / 2 + 1) + q % (hxDim i / 2 + 1)) % hxDim i
  --> Used : ℕ → ℕ
  --> Used_eq : Used = fun q => hxDim i - q / (hxDim i / 2 + 1) * if q % (hxDim i / 2 + 1) * 2 = hxDim i then 2 else 1
  --> At : ℕ → ℕ → ℕ → ℕ
  --> At_eq : At = fun g a q => ((8 * g * ((twWide i + 63) / 64) + a / 8) * 64 * ((hxDim i * (hxDim i / 2 + 1) + 63) / 64) + q) * 8 + a % 8
  --> Vertex : ℕ → ℕ → ℕ
  --> Vertex_eq : Vertex = fun r q => have Entry := fun c => twBigMod 7 p i (7 + r / hxDim i) (twAt (r % hxDim i) (q / (hxDim i / 2 + 1)) c); if Used q = 0 then 0 else if q % (hxDim i / 2 + 1) ≠ 0 then Entry (Mate q) else twMul p ((2 * Entry (q / (hxDim i / 2 + 1)) + ∑ c ∈ range (hxDim i), (p - Entry c)) % p) (twPow p (p / 2 + 1) 2)
  --> Cell Dense : ℕ → ℕ;  Dense_eq : Dense = fun w => twPack w (Cell (w / 2 * 2)) (Cell (w / 2 * 2 + 1))
  --> Scan : ℕ → ℕ → ℕ → ℕ
  --> Scan_eq : Scan = fun g a b => if a < b ∨ (fun g b a => if max a b < hxChi (2 * i + g) then gmAt (2 * i + g) b a else 0) g a b = 0 then 46 else twScan (hxDim i) ((fun g b a => if max a b < hxChi (2 * i + g) then gmAt (2 * i + g) b a else 0) g a b) 0 46
  --> Bits : ℕ → ℕ → ℕ
  --> Bits_eq : Bits = fun r b => if b < twWide i ∧ (fun g b a => if max a b < hxChi (2 * i + g) then gmAt (2 * i + g) b a else 0) (r / twWide i) (r % twWide i) b ≠ 0 then Scan (r / twWide i) (max (r % twWide i) b) (min (r % twWide i) b) else 46
  --> Scale : ℕ → ℕ
  --> Scale_eq : Scale = fun r => twRoom 61 (∑ b ∈ range (twWide i), twTwo (46 - Bits (r % (2 * twWide i)) b % 64))
  --> Low : ℕ → ℕ → ℕ
  --> Low_eq : Low = fun r c => have Less := fun b o => have x := Bits r b; if x < 64 then o else min o (64 + x % 64 - Scale (r / twWide i * twWide i + b)); Less (8 * c + 0) (Less (8 * c + 1) (Less (8 * c + 2) (Less (8 * c + 3) (Less (8 * c + 4) (Less (8 * c + 5) (Less (8 * c + 6) (Less (8 * c + 7) 127)))))))
  --> Base : ℕ → ℕ
  --> Base_eq : Base = fun r => 50 + ∑ o ∈ range 40, (1 - ∑ c ∈ range (8 * ((twWide i + 63) / 64)), (o + 51 - Low r c))
  --> Unit : ℕ → ℕ;  Unit_eq : Unit = fun r => twMul p (twPow p (p / 2 + 1) 65) (twPow p 2 (Base r))
  --> Top : ℕ → ℕ → ℕ
  --> Top_eq : Top = fun l c => have Size := fun b => have r := l / 3; if 6 * twWide i ≤ l then Dense ((l - 6 * twWide i) * 64 * ((twWide i + 63) / 64) + b) else if Low r (b / 8) = 127 then 0 else Bits r b / 64 * 16 / twTwo (Base r + Scale (r / twWide i * twWide i + b) + l % 3 * 25 - 64); ∑ k ∈ range 64, min 1 (Size (64 * c + k))
  --> Len : ℕ → ℕ
  --> Len_eq : Len = fun l => ∑ c ∈ range ((twWide i + 63) / 64), min 1 (∑ k ∈ range ((twWide i + 63) / 64 - c), Top l (c + k))
  --> Start : ℕ → ℕ;  Start_eq : Start = fun l => ∑ k ∈ range l, Len k;  Owner : ℕ → ℕ
  --> Owner_eq : Owner = fun q => have Try := fun k l => if Start (min (l + k) (6 * twWide i)) ≤ q then l + k else l; Try 1 (Try 2 (Try 4 (Try 8 (Try 16 (Try 32 (Try 64 (Try 128 (Try 256 (Try 512 (Try 1024 (Try 2048 (Try 4096 (Try 8192 (Try 16384 (Try 32768 0)))))))))))))))
  --> Word FixDense : ℕ → ℕ
  --> FixDense_eq : FixDense = fun q => have o := 0; have Term := fun x y => if o = 0 then twMul p (x % 4294967296 * 262144 + y % 4294967296) (x / 4294967296 * 262144 + y / 4294967296) else (((x % 4294967296 + o) * (x / 4294967296 + o) - o * o) % p * 262144 + ((y % 4294967296 + o) * (y / 4294967296 + o) - o * o)) % p; p - (∑ k ∈ range 32, Term (Dense (64 * q + 2 * k + 1)) (Dense (64 * q + 2 * k))) % p
  --> SelfDot : ℕ → ℕ → ℕ → ℕ;  Self : ℕ → ℕ → ℕ → ℕ → ℕ;  Square : ℕ → ℕ
  --> Square_eq : Square = fun x => have q := x / 8 % (64 * ((hxDim i * (hxDim i / 2 + 1) + 63) / 64)); have y := x / 8 / (64 * ((hxDim i * (hxDim i / 2 + 1) + 63) / 64)); have g := y / (8 * ((twWide i + 63) / 64)); have a := y % (8 * ((twWide i + 63) / 64)) * 8 + x % 8; if a < twWide i ∧ Used q ≠ 0 then p - Self (g * twWide i + a) 0 (q / (hxDim i / 2 + 1)) (Mate q) else 0
  --> Column : ℕ → ℕ
  --> Column_eq : Column = fun w => have e := 2 * i + w / twWide i / twBlocks i; if w % twWide i < hxChi e then twColumn i p z e (w / twWide i % twBlocks i) (w % twWide i) else 0
  --> Feed0 In0 : ℕ → ℕ;  In0_eq : In0 = fun w => twPack w (Feed0 (w / 2 * 2 + 1)) (Feed0 (w / 2 * 2))
  --> FixIn0 : ℕ → ℕ;  Wide0Dot : ℕ → ℕ → ℕ;  Wide0 : ℕ → ℕ → ℕ → ℕ;  Row0Dot : ℕ → ℕ → ℕ
  --> Row0 : ℕ → ℕ → ℕ → ℕ → ℕ;  All0 : ℕ → ℕ;  Out1 : ℕ → ℕ → ℕ → ℕ → ℕ
  --> Out1_eq : Out1 = fun f j a s => All0 ((((0 + f) * twBlocks i + j) * twWide i + a) * hxDim i + s)
  --> Out6 : ℕ → ℕ → ℕ → ℕ → ℕ
  --> Out6_eq : Out6 = fun f j a s => All0 ((((2 + f) * twBlocks i + j) * twWide i + a) * hxDim i + 0)
  --> Feed1 In1 : ℕ → ℕ;  In1_eq : In1 = fun w => twPack w (Feed1 (w / 2 * 2 + 1)) (Feed1 (w / 2 * 2))
  --> FixIn1 : ℕ → ℕ;  Wide1Dot : ℕ → ℕ → ℕ;  Wide1 : ℕ → ℕ → ℕ → ℕ
  --> Wide1_eq : Wide1 = fun a v w => (∑ k ∈ range w, (Wide1Dot ((a + k) * 4 + 0) ((v + k) * 4 + 0) + Wide1Dot ((a + k) * 4 + 1) ((v + k) * 4 + 1) + Wide1Dot ((a + k) * 4 + 2) ((v + k) * 4 + 2) + Wide1Dot ((a + k) * 4 + 3) ((v + k) * 4 + 3) + FixDense (a + k) + FixIn1 (v + k))) % p
  --> Row1Dot : ℕ → ℕ → ℕ;  Row1 : ℕ → ℕ → ℕ → ℕ → ℕ;  All1 : ℕ → ℕ;  Out2 : ℕ → ℕ → ℕ → ℕ → ℕ
  --> Out2_eq : Out2 = fun f j a s => All1 ((((0 + f) * twBlocks i + j) * twWide i + a) * hxDim i + s)
  --> Out7 : ℕ → ℕ → ℕ → ℕ → ℕ
  --> Out7_eq : Out7 = fun f j a s => All1 ((((2 + f) * twBlocks i + j) * twWide i + a) * hxDim i + s)
  --> Out13 : ℕ → ℕ → ℕ → ℕ → ℕ
  --> Out13_eq : Out13 = fun f j a s => All1 ((((4 + f) * twBlocks i + j) * twWide i + a) * hxDim i + 0)
  --> Feed2 In2 : ℕ → ℕ;  In2_eq : In2 = fun w => twPack w (Feed2 (w / 2 * 2 + 1)) (Feed2 (w / 2 * 2))
  --> FixIn2 : ℕ → ℕ
  --> FixIn2_eq : FixIn2 = fun q => have o := 0; have Term := fun x y => if o = 0 then twMul p (x % 4294967296 * 262144 + y % 4294967296) (x / 4294967296 * 262144 + y / 4294967296) else (((x % 4294967296 + o) * (x / 4294967296 + o) - o * o) % p * 262144 + ((y % 4294967296 + o) * (y / 4294967296 + o) - o * o)) % p; p - (∑ k ∈ range 32, Term (In2 (64 * q + 2 * k + 1)) (In2 (64 * q + 2 * k))) % p
  --> Wide2Dot : ℕ → ℕ → ℕ;  Wide2 : ℕ → ℕ → ℕ → ℕ
  --> Wide2_eq : Wide2 = fun a v w => (∑ k ∈ range w, (Wide2Dot ((a + k) * 4 + 0) ((v + k) * 4 + 0) + Wide2Dot ((a + k) * 4 + 1) ((v + k) * 4 + 1) + Wide2Dot ((a + k) * 4 + 2) ((v + k) * 4 + 2) + Wide2Dot ((a + k) * 4 + 3) ((v + k) * 4 + 3) + FixDense (a + k) + FixIn2 (v + k))) % p
  --> All2 : ℕ → ℕ;  Out3 : ℕ → ℕ → ℕ → ℕ → ℕ
  --> Out3_eq : Out3 = fun f j a s => All2 ((((0 + f) * twBlocks i + j) * twWide i + a) * hxDim i + s)
  --> Out8 : ℕ → ℕ → ℕ → ℕ → ℕ
  --> Out8_eq : Out8 = fun f j a s => All2 ((((2 + f) * twBlocks i + j) * twWide i + a) * hxDim i + s)
  --> Out14 : ℕ → ℕ → ℕ → ℕ → ℕ
  --> Out14_eq : Out14 = fun f j a s => All2 ((((4 + f) * twBlocks i + j) * twWide i + a) * hxDim i + 0)
  --> Feed3 In3 : ℕ → ℕ;  In3_eq : In3 = fun w => twPack w (Feed3 (w / 2 * 2 + 1)) (Feed3 (w / 2 * 2))
  --> FixIn3 : ℕ → ℕ
  --> FixIn3_eq : FixIn3 = fun q => have o := 0; have Term := fun x y => if o = 0 then twMul p (x % 4294967296 * 262144 + y % 4294967296) (x / 4294967296 * 262144 + y / 4294967296) else (((x % 4294967296 + o) * (x / 4294967296 + o) - o * o) % p * 262144 + ((y % 4294967296 + o) * (y / 4294967296 + o) - o * o)) % p; p - (∑ k ∈ range 32, Term (In3 (64 * q + 2 * k + 1)) (In3 (64 * q + 2 * k))) % p
  --> Wide3Dot : ℕ → ℕ → ℕ;  Wide3 : ℕ → ℕ → ℕ → ℕ
  --> Wide3_eq : Wide3 = fun a v w => (∑ k ∈ range w, (Wide3Dot ((a + k) * 4 + 0) ((v + k) * 4 + 0) + Wide3Dot ((a + k) * 4 + 1) ((v + k) * 4 + 1) + Wide3Dot ((a + k) * 4 + 2) ((v + k) * 4 + 2) + Wide3Dot ((a + k) * 4 + 3) ((v + k) * 4 + 3) + FixDense (a + k) + FixIn3 (v + k))) % p
  --> Both3 : ℕ → ℕ
  --> Both3_eq : Both3 = fun w => have k := 64 * ((twWide i + 63) / 64); have b := w % k; have q := w / k % (64 * ((hxDim i * (hxDim i / 2 + 1) + 63) / 64)); have v := w / k / (64 * ((hxDim i * (hxDim i / 2 + 1) + 63) / 64)) * hxDim i; In3 ((v + min (q / (hxDim i / 2 + 1)) (hxDim i - 1)) * k + b) + In3 ((v + Mate q) * k + b)
  --> FixBoth3 : ℕ → ℕ
  --> FixBoth3_eq : FixBoth3 = fun q => have o := 67108864; have Term := fun x y => if o = 0 then twMul p (x % 4294967296 * 262144 + y % 4294967296) (x / 4294967296 * 262144 + y / 4294967296) else (((x % 4294967296 + o) * (x / 4294967296 + o) - o * o) % p * 262144 + ((y % 4294967296 + o) * (y / 4294967296 + o) - o * o)) % p; p - (∑ k ∈ range 32, Term (Both3 (64 * q + 2 * k + 1)) (Both3 (64 * q + 2 * k))) % p
  --> Rows3Dot : ℕ → ℕ → ℕ → ℕ;  Rows3 : ℕ → ℕ → ℕ → ℕ → ℕ
  --> Rows3_eq : Rows3 = fun r v s c => have Line := fun l => have w := Len l; have x := Start l * hxDim i; have a := x + s * w; have b := x + c * w; ∑ k ∈ range w, (Rows3Dot ((a + k) * 1 + 0) ((b + k) * 1 + 0) ((v + k) * 1 + 0) + FixBoth3 (v + k)); (Line (3 * r) + if Start (3 * r + 1) = Start (3 * r + 3) then 0 else twMul p (Line (3 * r + 1) + twMul p (Line (3 * r + 2)) 33554432) 33554432) % p
  --> Work3 Done3 : ℕ → ℕ
  --> Done3_eq : Done3 = fun w => have r := w / (64 * ((hxDim i * (hxDim i / 2 + 1) + 63) / 64)); Work3 (At (r / twBlocks i / twWide i) (r / twBlocks i % twWide i) (w % (64 * ((hxDim i * (hxDim i / 2 + 1) + 63) / 64))) * twBlocks i + r % twBlocks i)
  --> Pair3 : ℕ → ℕ;  Pair3_eq : Pair3 = fun w => twPack w (Done3 (w / 2 * 2 + 1)) (Done3 (w / 2 * 2))
  --> FixPair3 : ℕ → ℕ
  --> FixPair3_eq : FixPair3 = fun q => have o := 0; have Term := fun x y => if o = 0 then twMul p (x % 4294967296 * 262144 + y % 4294967296) (x / 4294967296 * 262144 + y / 4294967296) else (((x % 4294967296 + o) * (x / 4294967296 + o) - o * o) % p * 262144 + ((y % 4294967296 + o) * (y / 4294967296 + o) - o * o)) % p; p - (∑ k ∈ range 32, Term (Pair3 (64 * q + 2 * k + 1)) (Pair3 (64 * q + 2 * k))) % p
  --> Long3Dot : ℕ → ℕ → ℕ;  Long3 : ℕ → ℕ → ℕ → ℕ
  --> Long3_eq : Long3 = fun a v w => (∑ k ∈ range w, (Long3Dot ((a + k) * 2 + 0) ((v + k) * 2 + 0) + Long3Dot ((a + k) * 2 + 1) ((v + k) * 2 + 1) + FixDense (a + k) + FixPair3 (v + k))) % p
  --> All3 : ℕ → ℕ;  Out4 : ℕ → ℕ → ℕ → ℕ → ℕ
  --> Out4_eq : Out4 = fun f j a s => All3 ((((0 + f) * twBlocks i + j) * twWide i + a) * hxDim i + s)
  --> Out9 : ℕ → ℕ → ℕ → ℕ → ℕ
  --> Out9_eq : Out9 = fun f j a s => All3 ((((2 + f) * twBlocks i + j) * twWide i + a) * hxDim i + s)
  --> Out11 : ℕ → ℕ → ℕ → ℕ → ℕ
  --> Out11_eq : Out11 = fun f j a s => All3 ((((4 + f) * twBlocks i + j) * twWide i + a) * hxDim i + s)
  --> Feed4 In4 : ℕ → ℕ;  In4_eq : In4 = fun w => twPack w (Feed4 (w / 2 * 2 + 1)) (Feed4 (w / 2 * 2))
  --> FixIn4 : ℕ → ℕ;  Wide4Dot : ℕ → ℕ → ℕ;  Wide4 : ℕ → ℕ → ℕ → ℕ
  --> Wide4_eq : Wide4 = fun a v w => (∑ k ∈ range w, (Wide4Dot ((a + k) * 4 + 0) ((v + k) * 4 + 0) + Wide4Dot ((a + k) * 4 + 1) ((v + k) * 4 + 1) + Wide4Dot ((a + k) * 4 + 2) ((v + k) * 4 + 2) + Wide4Dot ((a + k) * 4 + 3) ((v + k) * 4 + 3) + FixDense (a + k) + FixIn4 (v + k))) % p
  --> Row4Dot : ℕ → ℕ → ℕ;  Row4 : ℕ → ℕ → ℕ → ℕ → ℕ;  All4 Loop : ℕ → ℕ
  --> Loop_eq : Loop = fun w => (∑ s ∈ range (hxDim i), All4 ((2 * twBlocks i * twWide i + w) * hxDim i + s)) % p
  --> Out5 : ℕ → ℕ → ℕ → ℕ → ℕ
  --> Out5_eq : Out5 = fun f j a s => All4 ((((0 + f) * twBlocks i + j) * twWide i + a) * hxDim i + s)
  --> Out12 : ℕ → ℕ → ℕ → ℕ → ℕ
  --> Out12_eq : Out12 = fun f j a s => Loop ((f * twBlocks i + j) * twWide i + a);  Feed5 In5 : ℕ → ℕ
  --> In5_eq : In5 = fun w => twPack w (Feed5 (w / 2 * 2 + 1)) (Feed5 (w / 2 * 2));  FixIn5 : ℕ → ℕ
  --> Row5Dot : ℕ → ℕ → ℕ;  Row5 : ℕ → ℕ → ℕ → ℕ → ℕ;  Both5 : ℕ → ℕ
  --> Both5_eq : Both5 = fun w => have k := 64 * ((twWide i + 63) / 64); have b := w % k; have q := w / k % (64 * ((hxDim i * (hxDim i / 2 + 1) + 63) / 64)); have v := w / k / (64 * ((hxDim i * (hxDim i / 2 + 1) + 63) / 64)) * hxDim i; In5 ((v + min (q / (hxDim i / 2 + 1)) (hxDim i - 1)) * k + b) + In5 ((v + Mate q) * k + b)
  --> FixBoth5 : ℕ → ℕ
  --> FixBoth5_eq : FixBoth5 = fun q => have o := 67108864; have Term := fun x y => if o = 0 then twMul p (x % 4294967296 * 262144 + y % 4294967296) (x / 4294967296 * 262144 + y / 4294967296) else (((x % 4294967296 + o) * (x / 4294967296 + o) - o * o) % p * 262144 + ((y % 4294967296 + o) * (y / 4294967296 + o) - o * o)) % p; p - (∑ k ∈ range 32, Term (Both5 (64 * q + 2 * k + 1)) (Both5 (64 * q + 2 * k))) % p
  --> Rows5Dot : ℕ → ℕ → ℕ → ℕ;  Rows5 : ℕ → ℕ → ℕ → ℕ → ℕ
  --> Rows5_eq : Rows5 = fun r v s c => have Line := fun l => have w := Len l; have x := Start l * hxDim i; have a := x + s * w; have b := x + c * w; ∑ k ∈ range w, (Rows5Dot ((a + k) * 1 + 0) ((b + k) * 1 + 0) ((v + k) * 1 + 0) + FixBoth5 (v + k)); (Line (3 * r) + if Start (3 * r + 1) = Start (3 * r + 3) then 0 else twMul p (Line (3 * r + 1) + twMul p (Line (3 * r + 2)) 33554432) 33554432) % p
  --> Work5 Done5 : ℕ → ℕ
  --> Done5_eq : Done5 = fun w => have r := w / (64 * ((hxDim i * (hxDim i / 2 + 1) + 63) / 64)); Work5 (At (r / twBlocks i / twWide i) (r / twBlocks i % twWide i) (w % (64 * ((hxDim i * (hxDim i / 2 + 1) + 63) / 64))) * twBlocks i + r % twBlocks i)
  --> Pair5 : ℕ → ℕ;  Pair5_eq : Pair5 = fun w => twPack w (Done5 (w / 2 * 2 + 1)) (Done5 (w / 2 * 2))
  --> FixPair5 : ℕ → ℕ
  --> FixPair5_eq : FixPair5 = fun q => have o := 0; have Term := fun x y => if o = 0 then twMul p (x % 4294967296 * 262144 + y % 4294967296) (x / 4294967296 * 262144 + y / 4294967296) else (((x % 4294967296 + o) * (x / 4294967296 + o) - o * o) % p * 262144 + ((y % 4294967296 + o) * (y / 4294967296 + o) - o * o)) % p; p - (∑ k ∈ range 32, Term (Pair5 (64 * q + 2 * k + 1)) (Pair5 (64 * q + 2 * k))) % p
  --> Long5Dot : ℕ → ℕ → ℕ;  Long5 : ℕ → ℕ → ℕ → ℕ
  --> Long5_eq : Long5 = fun a v w => (∑ k ∈ range w, (Long5Dot ((a + k) * 2 + 0) ((v + k) * 2 + 0) + Long5Dot ((a + k) * 2 + 1) ((v + k) * 2 + 1) + FixDense (a + k) + FixPair5 (v + k))) % p
  --> All5 : ℕ → ℕ;  Out10 : ℕ → ℕ → ℕ → ℕ → ℕ
  --> Out10_eq : Out10 = fun f j a s => All5 ((((0 + f) * twBlocks i + j) * twWide i + a) * hxDim i + s)
  --> Out15 : ℕ → ℕ → ℕ → ℕ → ℕ
  --> Out15_eq : Out15 = fun f j a s => All5 ((((2 + f) * twBlocks i + j) * twWide i + a) * hxDim i + s)
  --> Y : ℕ → ℕ → ℕ → ℕ → ℕ → ℕ  ⊢ (long)
  refine ⟨Y, fun t u h => ?_⟩
  --> t u : ℕ
  simp only [Nat.add_eq_zero_iff, sum_eq_zero_iff, mem_range, ne_iff, Nat.cast_sum, Nat.cast_add, Nat.cast_ite, Nat.cast_ofNat, ZMod.natCast_mod,
    Nat.cast_mul 8, cast_mul, cast_pow, cast_sgn hp, cast_int hp, cast_big hp] at h
  exact h

lemma pick_spec (N k : ℕ) : Early N (k + 1) (twPick k · N) ∧ ∀ d, ∃ i < k + 1, twPick k d N = Chance.randint d i N := by
  induction k <;> unfold twPick
  --> ⊢ (Early N (0 + 1) fun x => have r := Chance.randint x 0 N; if 0 = 0 then r else if twPow (N + 1 + 2 * r) 2 (N + 2 * r) = 1 then r else twPick (0 - 1) x N) ∧ ∀ (d : Chance.Draw), ∃ i < 0 + 1, (have r := Chance.randint d 0 N; if 0 = 0 then r else if twPow (N + 1 + 2 * r) 2 (N + 2 * r) = 1 then r else twPick (0 - 1) d N) = Chance.randint d i N
  · simp [Early]
  --> a✝ : (Early N (n✝ + 1) fun x => twPick n✝ x N) ∧ ∀ (d : Chance.Draw), ∃ i < n✝ + 1, twPick n✝ d N = Chance.randint d i N
  --> ⊢ (Early N (n✝ + 1 + 1) fun x => have r := Chance.randint x (n✝ + 1) N; if n✝ + 1 = 0 then r else if twPow (N + 1 + 2 * r) 2 (N + 2 * r) = 1 then r else twPick (n✝ + 1 - 1) x N) ∧ ∀ (d : Chance.Draw), ∃ i < n✝ + 1 + 1, (have r := Chance.randint d (n✝ + 1) N; if n✝ + 1 = 0 then r else if twPow (N + 1 + 2 * r) 2 (N + 2 * r) = 1 then r else twPick (n✝ + 1 - 1) d N) = Chance.randint d i N
  next k ih =>
  --> ih : (Early N (k + 1) fun x => twPick k x N) ∧ ∀ (d : Chance.Draw), ∃ i < k + 1, twPick k d N = Chance.randint d i N
  --> ⊢ (Early N (k + 1 + 1) fun x => have r := Chance.randint x (k + 1) N; if k + 1 = 0 then r else if … then r else twPick (k + 1 - 1) x N) ∧ ∀ (d : Chance.Draw), ∃ i < k + 1 + 1, (have r := Chance.randint d (k + 1) N; if k + 1 = 0 then r else if … then r else twPick (k + 1 - 1) d N) = Chance.randint d i N
  refine ⟨fun d d' e => by simp [e, ih.1 d d' fun i _ => e i (by omega)], fun d => ?_⟩
  --> d : Chance.Draw
  obtain ⟨i, hi, e⟩ := ih.2 d
  --> i : ℕ;  hi : i < k + 1;  e : twPick k d N = Chance.randint d i N
  dsimp
  --> ⊢ ∃ i < k + 1 + 1, (if twPow (N + 1 + 2 * Chance.randint d (k + 1) N) 2 (N + 2 * Chance.randint d (k + 1) N) = 1 then Chance.randint d (k + 1) N else twPick k d N) = Chance.randint d i N
  split
  --> h✝ : twPow (N + 1 + 2 * Chance.randint d (k + 1) N) 2 (N + 2 * Chance.randint d (k + 1) N) = 1
  --> ⊢ ∃ i < k + 1 + 1, Chance.randint d (k + 1) N = Chance.randint d i N
  exacts [⟨k + 1, by omega, rfl⟩, ⟨i, by omega, e⟩]

theorem many_points [Test.Holds] {i : ℕ} (hi : i < hxSlabs) :
    Many (twN i) 35 fun r => Many (twN i) (4 * twLast i + 2) fun z => ∃ w : Pt i, w.p = twN i + 1 + 2 * r ∧ w.z = z := by
  have hN : 8800000000000 ≤ twN i := by unfold twN; /-> ⊢ 8800000000000 ≤ 1000000000 * max 8800 (224 * 35 + (4 * twLast i + 2) + hxDim i + twWide i) -/ omega
  refine many_of_likely (k := 223) (c2 := hxDim i) (c3 := twWide i) (c1 := 4 * twLast i + 2) (T := fun r z t u =>
    (twN i + 1 + 2 * r).Prime ∧ twTest i (twN i + 1 + 2 * r) z t u = 0) (by omega) (pick_spec ..).1 (pick_spec ..).2 (by unfold twN; /-> ⊢ ((223 + 1) * 35 + (4 * twLast i + 2) + hxDim i + twWide i) * 1000000000 ≤ 1000000000 * max 8800 (224 * 35 + (4 * twLast i + 2) + hxDim i + twWide i) -/ omega)
    (Prob.Likely.mono Test.Holds.test fun d h => ?_) |>.mono fun r h => h.mono fun z h => ?_
  --> d : Chance.Draw;  h : ∀ a < hxSlabs / 7 + 1, ∀ b < 7, hxSlabs ≤ 7 * a + b ∨ twFails d (7 * a + b) = 0
  --> ⊢ Nat.Prime (twN i + 1 + 2 * twPick 223 d (twN i)) ∧ twTest i (twN i + 1 + 2 * twPick 223 d (twN i)) (Chance.randint d (223 + 1) (twN i)) (Chance.randint d (223 + 2) (twN i)) (Chance.randint d (223 + 3) (twN i)) = 0
  · replace h := (h (i / 7) (by omega) (i % 7) (by omega)).resolve_left (by omega)
    --> h : twFails d (7 * (i / 7) + i % 7) = 0
    simp only [Nat.div_add_mod, twFails, Nat.add_eq_zero_iff, sum_eq_zero_iff, mem_range] at h
    --> h : (∀ i_1 < twN i / 1200000, 1 - (twN i + 1 + 2 * twPick 223 d (twN i)) % (i_1 + 2) = 0) ∧ twTest i (twN i + 1 + 2 * twPick 223 d (twN i)) (Chance.randint d 224 (twN i)) (Chance.randint d 225 (twN i)) (Chance.randint d 226 (twN i)) = 0
    refine ⟨Nat.prime_def_le_sqrt.2 ⟨by omega, fun m hm hs hd => ?_⟩, h.2⟩
    --> m : ℕ;  hm : 2 ≤ m;  hs : m ≤ (twN i + 1 + 2 * twPick 223 d (twN i)).sqrt
    --> hd : m ∣ twN i + 1 + 2 * twPick 223 d (twN i)  ⊢ False
    obtain ⟨q, rfl⟩ := Nat.exists_eq_add_of_le' hm
    --> q : ℕ;  hm : 2 ≤ q + 2;  hs : q + 2 ≤ (twN i + 1 + 2 * twPick 223 d (twN i)).sqrt
    --> hd : q + 2 ∣ twN i + 1 + 2 * twPick 223 d (twN i)
    obtain ⟨j, -, e⟩ := (pick_spec (twN i) 223).2 d
    --> j : ℕ;  e : twPick 223 d (twN i) = Chance.randint d j (twN i)
    have := Chance.randint_lt d j (n := twN i) (by omega)
    --> this : Chance.randint d j (twN i) < twN i
    have := Nat.mul_le_mul_right (q + 2) (n := 3700000) (m := q + 2)
    --> this : 3700000 ≤ q + 2 → 3700000 * (q + 2) ≤ (q + 2) * (q + 2)
    have := h.1 q
    --> this : q < twN i / 1200000 → 1 - (twN i + 1 + 2 * twPick 223 d (twN i)) % (q + 2) = 0
    rw [Nat.mod_eq_zero_of_dvd hd] at this
    --> this : q < twN i / 1200000 → 1 - 0 = 0
    rw [Nat.le_sqrt] at hs
    --> hs : (q + 2) * (q + 2) ≤ twN i + 1 + 2 * twPick 223 d (twN i)
    omega
  --> r : ℕ
  --> h✝ : Many (twN i) (4 * twLast i + 2) fun z => Many (twN i) (hxDim i) fun t => Many (twN i) (twWide i) fun u => Nat.Prime (twN i + 1 + 2 * r) ∧ twTest i (twN i + 1 + 2 * r) z t u = 0
  --> z : ℕ
  --> h : Many (twN i) (hxDim i) fun t => Many (twN i) (twWide i) fun u => Nat.Prime (twN i + 1 + 2 * r) ∧ twTest i (twN i + 1 + 2 * r) z t u = 0
  --> ⊢ ∃ w, w.p = twN i + 1 + 2 * r ∧ w.z = z
  obtain ⟨_, hp, _⟩ := h.exists.choose_spec.exists
  --> hp : Nat.Prime (twN i + 1 + 2 * r);  right✝ : twTest i (twN i + 1 + 2 * r) z ⋯.choose w✝ = 0
  obtain ⟨Y, H⟩ := of_test i z hp.pos
  --> Y : ℕ → ℕ → ℕ → ℕ → ℕ → ℕ
  --> H : ∀ (t u : ℕ), twTest i (twN i + 1 + 2 * r) z t u = 0 → { p := twN i + 1 + 2 * r, z := z, Y := Y }.Passes ↑t ↑u
  exact ⟨⟨⟨_, z, Y⟩, ⟨hp, by dsimp only; omega⟩, h.mono fun t h => h.mono fun u h => H t u h.2⟩, rfl, rfl⟩

end
end Two

end

section -- First.Trial


/-! From residuals of tensors to trial vectors for the two channels. -/

namespace First
open Matrix Finset Hex Cyl
open scoped Kronecker

variable {P X ι κ : Type*} [Fintype P] [Fintype X] [Fintype ι] [Fintype κ] {σ : ι → ℝ} {τ : κ → ℝ} {k : Ten P κ ι}
  {F F' k' : Ten P ι κ} {a b δ δ' z z' η : ℝ}

def sumSq (k : Ten P ι κ) : ℝ := ∑ s, ∑ μ, ∑ ν, k s μ ν ^ 2

structure Resid (σ : ι → ℝ) (τ : κ → ℝ) (k : Ten P κ ι) (F : Ten P ι κ) (a : ℝ) (k' : Ten P ι κ) (δ z η : ℝ) : Prop where
  res : √(∑ s, ∑ μ, ∑ ν, (F s μ ν - a * k' s μ ν) ^ 2) ≤ δ
  dot : |∑ s, ∑ μ, ∑ ν, σ μ * (k s ν μ * τ ν) * (F s μ ν - a * k' s μ ν) - z| ≤ η

omit [Fintype ι] in
lemma sign_sq (h : Signs σ) (a) : σ a ^ 2 = 1 := (sq _).trans (h a)

lemma sumSq_signed (hσ : Signs σ) (hτ : Signs τ) : ∑ s, ∑ μ, ∑ ν, (σ μ * (k s ν μ * τ ν)) ^ 2 = sumSq k := by
  simp only [mul_pow, sign_sq hσ, sign_sq hτ, one_mul, mul_one]
  --> ⊢ ∑ x, ∑ x_1, ∑ x_2, k x x_2 x_1 ^ 2 = sumSq k
  exact sum_congr rfl fun _ _ => sum_comm

lemma Resid.perturb (h : Resid σ τ k F a k' δ z 0) (hσ : Signs σ) (hτ : Signs τ) (hF : sumSq (F' - F) ≤ b)
    (hη : √(sumSq k) * √b ≤ η) : Resid σ τ k F' a k' (δ + √b) z η := by
  let E (p : P × ι × κ) := F' p.1 p.2.1 p.2.2 - F p.1 p.2.1 p.2.2
  have hE : len E ≤ √b := Real.sqrt_le_sqrt (by simp only [Fintype.sum_prod_type]; /-> ⊢ ∑ x, ∑ x_1, ∑ y, E (x, x_1, y) ^ 2 ≤ b -/ exact hF)
  have h1 := len_add_le (fun p => F p.1 p.2.1 p.2.2 - a * k' p.1 p.2.1 p.2.2) E
  --> h1 : len ((fun p => F p.1 p.2.1 p.2.2 - a * k' p.1 p.2.1 p.2.2) + E) ≤ (len fun p => F p.1 p.2.1 p.2.2 - a * k' p.1 p.2.1 p.2.2) + len E
  have h2 := (abs_dot_le (fun p => σ p.2.1 * (k p.1 p.2.2 p.2.1 * τ p.2.2)) E).trans (len_mul_le le_rfl hE)
  --> h2 : |(fun p => σ p.2.1 * (k p.1 p.2.2 p.2.1 * τ p.2.2)) ⬝ᵥ E| ≤ (len fun p => σ p.2.1 * (k p.1 p.2.2 p.2.1 * τ p.2.2)) * √b
  grw [hE] at h1
  --> h1 : len ((fun p => F p.1 p.2.1 p.2.2 - a * k' p.1 p.2.1 p.2.2) + E) ≤ (len fun p => F p.1 p.2.1 p.2.2 - a * k' p.1 p.2.1 p.2.2) + √b
  simp only [len, dotProduct, Fintype.sum_prod_type, Pi.add_apply, E, sub_add_sub_cancel', sumSq_signed hσ hτ] at h1 h2
  --> h1 : √(∑ x, ∑ x_1, ∑ x_2, (F' x x_1 x_2 - a * k' x x_1 x_2) ^ 2) ≤ √(∑ x, ∑ x_1, ∑ x_2, (F x x_1 x_2 - a * k' x x_1 x_2) ^ 2) + √b
  --> h2 : |∑ x, ∑ x_1, ∑ x_2, σ x_1 * (k x x_2 x_1 * τ x_2) * (F' x x_1 x_2 - F x x_1 x_2)| ≤ √(sumSq k) * √b
  refine ⟨by grw [h1, h.res], ?_⟩
  --> ⊢ |∑ s, ∑ μ, ∑ ν, σ μ * (k s ν μ * τ ν) * (F' s μ ν - a * k' s μ ν) - z| ≤ η
  rw [← sub_eq_zero.1 (abs_nonpos_iff.1 h.dot)]
  --> ⊢ |… - ∑ s, ∑ μ, ∑ ν, σ μ * (k s ν μ * τ ν) * (F s μ ν - a * k' s μ ν)| ≤ η
  simpa only [← sum_sub_distrib, ← mul_sub, sub_sub_sub_cancel_right] using h2.trans hη

lemma Resid.half (h : Resid σ τ k F a k' δ z η) (hσ : Signs σ) (hτ : Signs τ) {ρ : κ → ℝ} (hρ : Signs ρ) (φ : P → ι → κ → X)
    (hφ : ∀ f : X → ℝ, ∑ x, f x = ∑ s, ∑ μ, ∑ ν, f (φ s μ ν)) (u v : X → ℝ) {w : X → ℝ}
    (hu : ∀ s μ ν, u (φ s μ ν) * ρ ν = σ μ * (k s ν μ * τ ν)) (hv : ∀ s μ ν, v (φ s μ ν) = ρ ν * k' s μ ν)
    (hw : ∀ s μ ν, w (φ s μ ν) = ρ ν * F s μ ν) :
    len (w - a • v) ≤ δ ∧ len u = √(sumSq k) ∧ |u ⬝ᵥ w - (a * u ⬝ᵥ v + z)| ≤ η := by
  rw [← sub_sub, ← smul_eq_mul, ← dotProduct_smul, ← dotProduct_sub, ← sumSq_signed hσ hτ]
  --> ⊢ len (w - a • v) ≤ δ ∧ len u = √(∑ s, ∑ μ, ∑ ν, (σ μ * (k s ν μ * τ ν)) ^ 2) ∧ |u ⬝ᵥ (w - a • v) - z| ≤ η
  simpa only [len, dotProduct, hφ, Pi.sub_apply, Pi.smul_apply, smul_eq_mul, ← hu, hv, hw, mul_left_comm a, ← mul_sub, mul_pow,
    sign_sq hρ, one_mul, mul_one, true_and, mul_assoc] using And.intro h.res h.dot

lemma gate_mulVec (A : Ten P κ κ) (B : Ten P ι ι) (u : κ × ι → ℝ) (a : κ) (μ : ι) :
    (gate A B *ᵥ u) (a, μ) = ∑ b, ∑ c, A b a c * ∑ γ, B b μ γ * u (c, γ) := by
  rw [gate, sum_mulVec, Finset.sum_apply]
  --> ⊢ ∑ c, (kroneckerMap (fun x1 x2 => x1 * x2) (A c) (B c) *ᵥ u) (a, μ) = …
  simp [mulVec, dotProduct, Fintype.sum_prod_type, mul_sum, mul_assoc]

variable [DecidableEq ι] {S T : Ten P P P} {Γ : Ten P ι ι} {Γ' : Ten P κ κ}

omit [Fintype κ] in
lemma merge_eq (s μ ν) : merge T Γ σ k s μ ν = ∑ b, ∑ c, T s b c * ∑ γ, Γ b μ γ * (σ γ * k c ν γ) := by
  simp only [merge, Matrix.mul_assoc]
  --> ⊢ (flat Γ * (kroneckerMap (fun x1 x2 => x1 * x2) (T s) (diagonal σ) * (flat k)ᵀ)) μ ν = …
  simp only [mul_apply, Fintype.sum_prod_type, kroneckerMap_apply, diagonal_apply, mul_ite, ite_mul, mul_zero, zero_mul,
    sum_ite_eq, mem_univ, if_true, mul_sum, flat, transpose_apply, of_apply]
  --> ⊢ ∑ x, ∑ x_1, ∑ x_2, Γ x μ x_1 * (T s x x_2 * σ x_1 * k x_2 ν x_1) = ∑ x, ∑ x_1, ∑ i, T s x x_1 * (Γ x μ i * (σ i * k x_1 ν i))
  exact sum_congr rfl fun b _ => sum_comm.trans (sum_congr rfl fun c _ => sum_congr rfl fun _ _ => by ring)

lemma sumSq_merge (hσ : Signs σ) : sumSq (merge T Γ σ k - merge S Γ σ k) ≤ sumSq (T - S) * (sumSq Γ * sumSq k) := by
  unfold sumSq
  --> ⊢ ∑ s, ∑ μ, ∑ ν, (merge T Γ σ k - merge S Γ σ k) s μ ν ^ 2 ≤ (∑ s, ∑ μ, ∑ ν, (T - S) s μ ν ^ 2) * ((∑ s, ∑ μ, ∑ ν, Γ s μ ν ^ 2) * ∑ s, ∑ μ, ∑ ν, k s μ ν ^ 2)
  rw [sum_comm (f := fun s μ => ∑ ν, Γ s μ ν ^ 2), sum_comm (f := fun s μ => ∑ ν, k s μ ν ^ 2), sum_mul_sum (ι := ι), sum_mul_sum]
  --> ⊢ … ≤ ∑ i, ∑ j, (∑ μ, ∑ ν, (T - S) i μ ν ^ 2) * ∑ j_1, (∑ x, ∑ ν, Γ x j ν ^ 2) * ∑ x, ∑ ν, k x j_1 ν ^ 2
  gcongr with s _ μ
  --> s : P;  a✝¹ : s ∈ univ;  μ : ι;  a✝ : μ ∈ univ
  --> ⊢ … ≤ (∑ μ, ∑ ν, (T - S) s μ ν ^ 2) * ∑ j, (∑ x, ∑ ν, Γ x μ ν ^ 2) * ∑ x, ∑ ν, k x j ν ^ 2
  rw [mul_sum]
  --> ⊢ … ≤ ∑ i, (∑ μ, ∑ ν, (T - S) s μ ν ^ 2) * ((∑ x, ∑ ν, Γ x μ ν ^ 2) * ∑ x, ∑ ν, k x i ν ^ 2)
  gcongr with ν
  --> ν : κ;  a✝ : ν ∈ univ
  --> ⊢ … ≤ (∑ μ, ∑ ν, (T - S) s μ ν ^ 2) * ((∑ x, ∑ ν, Γ x μ ν ^ 2) * ∑ x, ∑ ν_1, k x ν ν_1 ^ 2)
  rw [Pi.sub_apply, Matrix.sub_apply, merge_eq, merge_eq, sum_mul_sum]
  --> ⊢ (∑ b, ∑ c, T s b c * ∑ γ, Γ b μ γ * (σ γ * k c ν γ) - ∑ b, ∑ c, S s b c * ∑ γ, Γ b μ γ * (σ γ * k c ν γ)) ^ 2 ≤ (∑ μ, ∑ ν, (T - S) s μ ν ^ 2) * ∑ i, ∑ j, (∑ ν, Γ i μ ν ^ 2) * ∑ ν_1, k j ν ν_1 ^ 2
  simp only [← sum_sub_distrib, ← sub_mul, ← Fintype.sum_prod_type' (α₁ := P) (α₂ := P)]
  --> ⊢ (∑ x, (T s x.1 x.2 - S s x.1 x.2) * ∑ γ, Γ x.1 μ γ * (σ γ * k x.2 ν γ)) ^ 2 ≤ (∑ x, (T - S) s x.1 x.2 ^ 2) * ∑ x, (∑ ν, Γ x.1 μ ν ^ 2) * ∑ ν_1, k x.2 ν ν_1 ^ 2
  refine (sum_mul_sq_le_sq_mul_sq ..).trans (mul_le_mul_of_nonneg_left (sum_le_sum fun p _ => ?_) (by positivity))
  --> p : P × P;  x✝ : p ∈ univ
  --> ⊢ (∑ γ, Γ p.1 μ γ * (σ γ * k p.2 ν γ)) ^ 2 ≤ (∑ ν, Γ p.1 μ ν ^ 2) * ∑ ν_1, k p.2 ν ν_1 ^ 2
  grw [sum_mul_sq_le_sq_mul_sq]
  --> ⊢ (∑ i, Γ p.1 μ i ^ 2) * ∑ i, (σ i * k p.2 ν i) ^ 2 ≤ (∑ ν, Γ p.1 μ ν ^ 2) * ∑ ν_1, k p.2 ν ν_1 ^ 2
  simp only [mul_pow, sign_sq hσ, one_mul, le_refl]

variable [DecidableEq κ]

lemma first_mulVec (hT : Vertex T) (s μ ν) :
    (diagonal τ ⊗ₖ gate T Γ *ᵥ fun p => σ p.2.2 * k p.2.1 p.1 p.2.2) (ν, s, μ) = τ ν * merge T Γ σ k s μ ν := by
  rw [mulVec, dotProduct, Fintype.sum_prod_type, sum_eq_single_of_mem ν (mem_univ _) fun _ _ h => by simp [h.symm]]
  --> ⊢ ∑ y, kroneckerMap (fun x1 x2 => x1 * x2) (diagonal τ) (gate T Γ) (ν, s, μ) (ν, y) * (σ (ν, y).2.2 * k (ν, y).2.1 (ν, y).1 (ν, y).2.2) = τ ν * merge T Γ σ k s μ ν
  simp only [kroneckerMap_apply, diagonal_apply_eq, mul_assoc, ← mul_sum, merge_eq, hT.swap s]
  --> ⊢ τ ν * ∑ i, gate T Γ (s, μ) i * (σ i.2 * k i.1 ν i.2) = τ ν * ∑ x, ∑ x_1, T x s x_1 * ∑ γ, Γ x μ γ * (σ γ * k x_1 ν γ)
  exact congrArg _ (gate_mulVec T Γ _ s μ)

lemma second_mulVec (hS : Vertex S) (s ν μ) :
    (gate Γ' (fun t => S t ⊗ₖ diagonal σ) *ᵥ fun p => τ p.1 * k' p.2.1 p.2.2 p.1) (ν, s, μ) = σ μ * merge S Γ' τ k' s ν μ := by
  simp only [gate_mulVec, merge_eq, hS.swap s, Fintype.sum_prod_type, kroneckerMap_apply, diagonal_apply, mul_ite, ite_mul,
    mul_zero, zero_mul, sum_ite_eq, mem_univ, if_true, mul_sum]
  --> ⊢ ∑ x, ∑ x_1, ∑ i, Γ' x ν x_1 * (S x s i * σ μ * (τ x_1 * k' i μ x_1)) = ∑ x, ∑ x_1, ∑ i, σ μ * (S x s x_1 * (Γ' x ν i * (τ i * k' x_1 μ i)))
  exact sum_congr rfl fun b _ => sum_comm.trans (sum_congr rfl fun c _ => sum_congr rfl fun _ _ => by ring)

theorem trial_of_merge (hS : Vertex S) (hT : Vertex T) (hσ : Signs σ) (hτ : Signs τ)
    (r : Resid σ τ k (merge T Γ σ k) a k' δ z η) (l : Resid τ σ k' (merge S Γ' τ k') b k δ' z' η) (o' p o) {c : ℝ}
    (hc : c = ∑ ν, ∑ s, τ ν * ∑ μ, k s ν μ * (σ μ * k' s μ ν)) : ∃ u v,
    Chan.Trial (diagonal τ ⊗ₖ gate T Γ) (gate Γ' fun t => S t ⊗ₖ diagonal σ) (o', p, o) u v a b δ δ'
      √(max (sumSq k) (sumSq k')) |k' p o o'| (a * c + z) (b * c + z') c η := by
  let u (p : κ × P × ι) := σ p.2.2 * k p.2.1 p.1 p.2.2
  let v (p : κ × P × ι) := τ p.1 * k' p.2.1 p.2.2 p.1
  obtain ⟨r1, r2, r3⟩ := r.half hσ hτ hτ (fun s μ ν => (ν, s, μ))
    (fun f => by simp only [Fintype.sum_prod_type]; exact sum_comm_cycle.symm) u v (fun _ _ _ => mul_assoc ..) (fun _ _ _ => rfl) (first_mulVec hT)
  --> r1 : len ((kroneckerMap (fun x1 x2 => x1 * x2) (diagonal τ) (gate T Γ) *ᵥ fun p => σ p.2.2 * k p.2.1 p.1 p.2.2) - a • v) ≤ δ
  --> r2 : len u = √(sumSq k)
  --> r3 : |(u ⬝ᵥ kroneckerMap (fun x1 x2 => x1 * x2) (diagonal τ) (gate T Γ) *ᵥ fun p => σ p.2.2 * k p.2.1 p.1 p.2.2) - (a * u ⬝ᵥ v + z)| ≤ η
  obtain ⟨l1, l2, l3⟩ := l.half hτ hσ hσ (fun s ν μ => (ν, s, μ))
    (fun f => by simp only [Fintype.sum_prod_type]; exact sum_comm) v u (fun _ _ _ => mul_assoc ..) (fun _ _ _ => rfl) (second_mulVec hS)
  --> l1 : len (((gate Γ' fun t => kroneckerMap (fun x1 x2 => x1 * x2) (S t) (diagonal σ)) *ᵥ fun p => τ p.1 * k' p.2.1 p.2.2 p.1) - b • u) ≤ δ'
  --> l2 : len v = √(sumSq k')
  --> l3 : |(v ⬝ᵥ (gate Γ' fun t => kroneckerMap (fun x1 x2 => x1 * x2) (S t) (diagonal σ)) *ᵥ fun p => τ p.1 * k' p.2.1 p.2.2 p.1) - (b * v ⬝ᵥ u + z')| ≤ η
  rw [dotProduct_comm v u] at l3
  --> l3 : |… - (b * u ⬝ᵥ v + z')| ≤ η
  rw [show c = u ⬝ᵥ v by simp only [hc, dotProduct, Fintype.sum_prod_type, mul_sum, u, v]; congr! 3; /-> a✝² : x✝² ∈ univ;  a✝¹ : x✝¹ ∈ univ;  a✝ : x✝ ∈ univ  ⊢ τ x✝² * (k x✝¹ x✝² x✝ * (σ x✝ * k' x✝¹ x✝ x✝²)) = σ x✝ * k x✝¹ x✝² x✝ * (τ x✝² * k' x✝¹ x✝ x✝²) -/ ring]
  --> ⊢ ∃ u_1 v_1, Chan.Trial … … (o', p, o) u_1 v_1 a b δ δ' √(max (sumSq k) (sumSq k')) |k' p o o'| (a * u ⬝ᵥ v + z) (b * u ⬝ᵥ v + z') (u ⬝ᵥ v) η
  exact ⟨u, v, r1, l1, by grw [r2, ← le_max_left], by grw [l2, ← le_max_right],
    sq_le_sq.1 (by simp [v, mul_pow, sign_sq hτ]), r3, l3, by simpa using (abs_nonneg _).trans r3⟩

def push (Γ : Ten P ι ι) (Γ' : Ten P κ κ) (σ : ι → ℝ) (τ : κ → ℝ) (K : Ten (Fin 1) κ ι) : Ten (Fin 1) ι κ :=
  fun _ μ ν => ∑ s, ∑ γ, Γ s μ γ * (σ γ * ∑ j, K 0 j γ * (τ j * Γ' s j ν))

theorem trial_of_push (h : Hex.Sym Γ') (hσ : Signs σ) (hτ : Signs τ) {K : Ten (Fin 1) κ ι} {K' : Ten (Fin 1) ι κ}
    (hK : ∀ s, K' s = (K s)ᵀ) (r : Resid σ τ K (push Γ Γ' σ τ K) a K' δ z 0) (o' o) {c : ℝ}
    (hc : c = ∑ ν, ∑ s, τ ν * ∑ μ, K s ν μ * (σ μ * K' s μ ν)) : ∃ u v,
    Chan.Trial (gate Γ' Γ) (diagonal τ ⊗ₖ diagonal σ) (o', o) u v a 1 δ 0 √(sumSq K) |K 0 o' o| (a * c + z) c c 0 := by
  let u (p : κ × ι) := τ p.1 * σ p.2 * K 0 p.1 p.2
  let v (p : κ × ι) := K 0 p.1 p.2
  obtain ⟨r1, r2, r3⟩ := r.half hσ hτ (ρ := 1) (w := gate Γ' Γ *ᵥ u) (fun _ => one_mul _) (fun _ μ ν => (ν, μ))
    (by simp [Fintype.sum_prod_type_right]) u v (Fin.forall_fin_one.2 fun _ _ => by simp [u]; ring) (by simp [v, hK]) fun _ μ ν => by
      --> x✝ : Fin 1;  μ : ι;  ν : κ  ⊢ (gate Γ' Γ *ᵥ u) (ν, μ) = 1 ν * push Γ Γ' σ τ K x✝ μ ν
      simp only [gate_mulVec, push, mul_sum, h _ ν, u, Pi.one_apply]
      --> ⊢ ∑ x, ∑ x_1, ∑ i, Γ' x x_1 ν * (Γ x μ i * (τ x_1 * σ i * K 0 x_1 i)) = ∑ x, ∑ x_1, ∑ i, 1 * (Γ x μ x_1 * (σ x_1 * (K 0 i x_1 * (τ i * Γ' x i ν))))
      exact sum_congr rfl fun _ _ => sum_comm.trans (sum_congr rfl fun _ _ => sum_congr rfl fun _ _ => by ring)
  --> r1 : len (gate Γ' Γ *ᵥ u - a • v) ≤ δ;  r2 : len u = √(sumSq K)
  --> r3 : |u ⬝ᵥ gate Γ' Γ *ᵥ u - (a * u ⬝ᵥ v + z)| ≤ 0
  have e : diagonal τ ⊗ₖ diagonal σ *ᵥ v = u := by ext; /-> x✝ : κ × ι  ⊢ (kroneckerMap (fun x1 x2 => x1 * x2) (diagonal τ) (diagonal σ) *ᵥ v) x✝ = u x✝ -/ simp [diagonal_kronecker_diagonal, mulVec_diagonal, u, v]
  rw [show c = u ⬝ᵥ v by simp [hc, hK, dotProduct, Fintype.sum_prod_type, mul_sum, u, v]; congr! 2; /-> a✝¹ : x✝¹ ∈ univ;  a✝ : x✝ ∈ univ  ⊢ τ x✝¹ * (K 0 x✝¹ x✝ * (σ x✝ * K 0 x✝¹ x✝)) = τ x✝¹ * σ x✝ * K 0 x✝¹ x✝ * K 0 x✝¹ x✝ -/ ring]
  --> ⊢ ∃ u_1 v_1, Chan.Trial (gate Γ' Γ) … (o', o) u_1 v_1 a 1 δ 0 √(sumSq K) |K 0 o' o| (a * u ⬝ᵥ v + z) (u ⬝ᵥ v) (u ⬝ᵥ v) 0
  refine ⟨u, v, r1, by simp [e, len], r2.le, ?_, le_rfl, r3, by simp [e, dotProduct_comm], by simp⟩
  --> ⊢ len v ≤ √(sumSq K)
  simp [len, sumSq, Fintype.sum_prod_type, v]

end First

end

section -- Two.Chan



/-! The channel lemma, for trial vectors of which only the vacuum component is known. -/

namespace Two
open Matrix Finset Cyl Numerics1 Chan

variable {ι : Type*} [Fintype ι] {E F1 F2 : Matrix ι ι ℝ} {u v r1 r2 : ι → ℝ} {o : ι} {m M F a b N N1 N2 X η w z ε t : ℝ}

/-- `r` is the residual for a rounded `E`. -/
structure Half (E : Matrix ι ι ℝ) (u v r : ι → ℝ) (a N η : ℝ) : Prop where
  nonneg : 0 ≤ η
  res : len r ≤ N
  round : len (E *ᵥ u - a • v - r) ≤ η * len u

lemma Half.le (h : Half E u v r1 a N η) (ht : len u ≤ t) : len (E *ᵥ u - a • v) ≤ N + η * t := by
  have := h.1
  --> this : 0 ≤ η
  grw [← ht, ← h.round, ← h.res, ← len_add_le, add_sub_cancel]

lemma Half.mul (h1 : Half F1 u v r1 a (len r1) η) (h2 : Half F2 v u r2 b N η) (op : OpLe F1 M) (H : len u ≤ t ∧ len v ≤ t)
    (hX : len (F1 *ᵥ r2) + len r1 ≤ X) (b0 : 0 < b) (hb : b ≤ w) : len ((F1 * F2) *ᵥ v - (a * b) • v) ≤ max 1 w * (X + η * t) + M * (η * t) := by
  have e : (F1 * F2) *ᵥ v - (a * b) • v = F1 *ᵥ r2 + b • (F1 *ᵥ u - a • v) + F1 *ᵥ (F2 *ᵥ v - b • u - r2) := by
    simp only [mulVec_sub, mulVec_smul, mulVec_mulVec]; /-> ⊢ (F1 * F2) *ᵥ v - (a * b) • v = F1 *ᵥ r2 + b • (F1 *ᵥ u - a • v) + ((F1 * F2) *ᵥ v - b • F1 *ᵥ u - F1 *ᵥ r2) -/ module
  have := op.1
  --> this : 0 ≤ M
  have := h1.1
  --> this : 0 ≤ η
  have := len_nonneg (F1 *ᵥ u - a • v)
  --> this : 0 ≤ len (F1 *ᵥ u - a • v)
  grw [e, len_add_le, len_add_le, op.apply (h2.round.trans (mul_le_mul_of_nonneg_left H.2 h1.1)), len_smul, abs_of_pos b0, le_max_of_le_right (b := 1) hb, h1.le H.1, ← hX]
  --> ⊢ len (F1 *ᵥ r2) + max 1 w * (len r1 + η * t) + M * (η * t) ≤ max 1 w * (len (F1 *ᵥ r2) + len r1 + η * t) + M * (η * t)
  linarith only [le_mul_of_one_le_left (len_nonneg (F1 *ᵥ r2)) (le_max_left 1 w)]

variable [DecidableEq ι]

lemma dot_update (u v : ι → ℝ) (o) : u ⬝ᵥ v = u o * v o + Function.update u o 0 ⬝ᵥ Function.update v o 0 := by
  simp only [dotProduct, ← add_sum_erase _ _ (mem_univ o), Function.update_self, mul_zero, zero_add]
  --> ⊢ u o * v o + ∑ i ∈ univ.erase o, u i * v i = u o * v o + ∑ i ∈ univ.erase o, Function.update u o 0 i * Function.update v o 0 i
  exact congrArg _ (sum_congr rfl fun _ h => by simp [ne_of_mem_erase h])

lemma len_update (m0 : 0 ≤ m) (h : ∀ x, x o = 0 → len (Eᵀ *ᵥ x) ≤ m * len x) (a0 : 0 < a) (hv : len (E *ᵥ v - a • v) ≤ ε)
    (ht : len v ≤ t) : len (Function.update v o 0) ≤ (m * t + ε) / a := by
  set y := Function.update v o 0
  --> ⊢ len y ≤ (m * t + ε) / a
  have e : y ⬝ᵥ v = len y ^ 2 := by simp [dot_update y v o, y, len_sq_dot]
  have h1 := (abs_dot_le _ _).trans (len_mul_le (h y (by simp [y])) ht)
  --> h1 : |Eᵀ *ᵥ y ⬝ᵥ v| ≤ m * len y * t
  have h2 := (abs_dot_le y _).trans (len_mul_le le_rfl hv)
  --> h2 : |y ⬝ᵥ (E *ᵥ v - a • v)| ≤ len y * ε
  rw [dotProduct_sub, dotProduct_smul, e, dotProduct_mulVec, ← mulVec_transpose, smul_eq_mul] at h2
  --> h2 : |Eᵀ *ᵥ y ⬝ᵥ v - a * len y ^ 2| ≤ len y * ε
  rw [le_div_iff₀ a0]
  --> ⊢ len y * a ≤ m * t + ε
  rcases (len_nonneg y).eq_or_lt with y0 | y0
  --> y0 : 0 = len y
  · rw [← y0, zero_mul]; /-> ⊢ 0 ≤ m * t + ε -/ exact add_nonneg (mul_nonneg m0 ((len_nonneg _).trans ht)) ((len_nonneg _).trans hv)
  --> y0 : 0 < len y
  · exact le_of_mul_le_mul_right (by linarith [abs_le.1 h1, abs_le.1 h2]) y0

theorem trace_mem (hC : Crude F1 F2 o m M F) (off : ∀ x, x o = 0 → len ((F2 * F1) *ᵥ x) ≤ m * len x)
    (h1 : Half F1 u v r1 a N1 η) (h2 : Half F2 v u r2 b N2 η) (hN : len r1 + len r2 ≤ 2 * N)
    (hX : len (F2 *ᵥ r1) + len r2 ≤ X ∧ len (F1 *ᵥ r2) + len r1 ≤ X) (hz : |u ⬝ᵥ r1 + w * v ⬝ᵥ r2| ≤ z) {u0 v0 : ℝ}
    (hu : u o = u0) (hv : v o = v0) {L : ℕ} (h : 0 < twChan 0 L m M F a b N X η u0 v0 w z) :
    trace ((F1 * F2) ^ L) ∈ Set.Icc (twChan 0 L m M F a b N X η u0 v0 w z) (twChan 1 L m M F a b N X η u0 v0 w z) := by
  revert h
  --> ⊢ 0 < twChan 0 L m M F a b N X η u0 v0 w z → …
  unfold twChan
  extract_lets er s better R p dw ν
  --> er s better : ℝ → ℝ;  R p dw ν : ℝ  ⊢ (long)
  intro h
  --> h : 0 < if 0 < a ∧ 0 < b ∧ 0 < u0 ∧ 0 < v0 ∧ max u0 v0 + s 3 < 3 ∧ 0 < p then topOut 0 L (a * b) (a * b) (er R) (er R / p) R (R / p) 1 1 (a * b - dw) (a * b + dw) ν (ν * ν + er R * (M * M + ν) / v0) (M * M * F) else 0
  --> ⊢ (long)
  have c := (ite_ne_right_iff.1 h.ne').1
  --> c : 0 < a ∧ 0 < b ∧ 0 < u0 ∧ 0 < v0 ∧ max u0 v0 + s 3 < 3 ∧ 0 < p  ⊢ (long)
  simp only [if_pos c] at h ⊢
  --> h : 0 < topOut 0 L (a * b) (a * b) (er R) (er R / p) R (R / p) 1 1 (a * b - dw) (a * b + dw) ν (ν * ν + er R * (M * M + ν) / v0) (M * M * F)
  --> ⊢ ((F1 * F2) ^ L).trace ∈ Set.Icc (topOut 0 L (a * b) (a * b) (er R) (er R / p) R (R / p) 1 1 (a * b - dw) (a * b + dw) ν (ν * ν + er R * (M * M + ν) / v0) (M * M * F)) (topOut 1 L (a * b) (a * b) (er R) (er R / p) R (R / p) 1 1 (a * b - dw) (a * b + dw) ν (ν * ν + er R * (M * M + ν) / v0) (M * M * F))
  obtain ⟨a0, b0, u0', v0', h3, p0⟩ := c
  --> a0 : 0 < a;  b0 : 0 < b;  u0' : 0 < u0;  v0' : 0 < v0;  h3 : max u0 v0 + s 3 < 3;  p0 : 0 < p
  have ab := mul_pos a0 b0
  --> ab : 0 < a * b
  have M0 := hC.op1.1
  --> M0 : 0 ≤ M
  replace h1 : Half F1 u v r1 a _ η := { h1 with res := le_rfl }
  --> h1 : Half F1 u v r1 a (len r1) η
  replace h2 : Half F2 v u r2 b _ η := { h2 with res := le_rfl }
  --> h2 : Half F2 v u r2 b (len r2) η
  have N2 : len r2 ≤ 2 * N := by linarith [len_nonneg r1]
  have N0 : 0 ≤ N := by linarith [len_nonneg r2]
  have η0 := h1.1
  --> η0 : 0 ≤ η
  have T : (F1 * F2)ᵀ = F2 * F1 := by rw [transpose_mul, hC.sym1, hC.sym2]
  have res {t} (H : len u ≤ t ∧ len v ≤ t) :
      len ((F2 * F1) *ᵥ u - (a * b) • u) ≤ er t ∧ len ((F1 * F2) *ᵥ v - (a * b) • v) ≤ er t :=
    ⟨mul_comm a b ▸ h2.mul h1 hC.op2 H.symm hX.1 a0 (le_max_left ..), h1.mul h2 hC.op1 H hX.2 b0 (le_max_right ..)⟩
  have X0 := (add_nonneg (len_nonneg _) (len_nonneg _)).trans hX.1
  --> X0 : 0 ≤ X
  have side {t} (H : len u ≤ t ∧ len v ≤ t) : _ ≤ s t ∧ _ ≤ s t :=
    ⟨len_update hC.nonneg (by rw [← T]; exact hC.off) ab (res H).1 H.1, len_update hC.nonneg (T ▸ off) ab (res H).2 H.2⟩
  --> side : ∀ {t : ℝ}, len u ≤ t ∧ len v ≤ t → len (Function.update u o 0) ≤ s t ∧ len (Function.update v o 0) ≤ s t
  have step {t} (H : len u ≤ t ∧ len v ≤ t) : len u ≤ better t ∧ len v ≤ better t := by
    have k {x : ι → ℝ} (h0 : 0 < x o) (h1 : x o ≤ max u0 v0) (h2 : len (Function.update x o 0) ≤ s t) : len x ≤ better t := by
      refine Real.le_sqrt_of_sq_le ?_
      --> ⊢ len x ^ 2 ≤ max u0 v0 ^ 2 + s t ^ 2
      have := len_nonneg (Function.update x o 0)
      --> this : 0 ≤ len (Function.update x o 0)
      grw [len_sq_dot, dot_update x x o, ← sq, ← len_sq_dot, h1, h2]
    exact (side H).imp (k (hu ▸ u0') (hu ▸ le_max_left ..)) (k (hv ▸ v0') (hv ▸ le_max_right ..))
  have H : len u ≤ R ∧ len v ≤ R := step <| step <| step <| max_le_iff.1 <| by
    --> ⊢ max (len u) (len v) ≤ 3
    have H := max_le_iff.1 (le_refl (max (len u) (len v)))
    --> H : len u ≤ max (len u) (len v) ∧ len v ≤ max (len u) (len v)
    have s0 := (len_nonneg _).trans (side H).1
    --> s0 : 0 ≤ s (max (len u) (len v))
    have w0 : 0 < max u0 v0 := lt_max_of_lt_left u0'
    have := (max_le_iff.2 (step H)).trans (Real.sqrt_le_iff.2 ⟨add_nonneg w0.le s0, by linarith [mul_nonneg w0.le s0]⟩)
    --> this : max (len u) (len v) ≤ max u0 v0 + s (max (len u) (len v))
    generalize max (len u) (len v) = t at this
    --> t : ℝ;  this : t ≤ max u0 v0 + s t  ⊢ t ≤ 3
    have e : 3 * s t = t * s 3 - (t - 3) * s 0 := by simp only [s, er]; /-> ⊢ 3 * ((m * t + (max 1 (max a b) * (X + η * t) + M * (η * t))) / (a * b)) = t * ((m * 3 + (max 1 (max a b) * (X + η * 3) + M * (η * 3))) / (a * b)) - (t - 3) * ((m * 0 + (max 1 (max a b) * (X + η * 0) + M * (η * 0))) / (a * b)) -/ ring
    have : 0 ≤ s 0 := by have := hC.nonneg; simp only [s, er]; /-> this : 0 ≤ m  ⊢ 0 ≤ (m * 0 + (max 1 (max a b) * (X + η * 0) + M * (η * 0))) / (a * b) -/ positivity
    by_contra! lt
    --> lt : 3 < t  ⊢ False
    linarith [mul_pos (sub_pos.2 lt) (add_pos_of_pos_of_nonneg w0 this), mul_lt_mul_of_pos_left h3 (three_pos.trans lt)]
  have hp : p ≤ u ⬝ᵥ v := by
    rw [dot_update u v o, hu, hv]
    --> ⊢ p ≤ u0 * v0 + Function.update u o 0 ⬝ᵥ Function.update v o 0
    linarith [abs_le.1 ((abs_dot_le _ _).trans (len_mul_le (side H).1 (side H).2))]
  have pp := p0.trans_le hp
  --> pp : 0 < u ⬝ᵥ v
  have scale {x : ι → ℝ} {c} (h : len x ≤ c) : len ((u ⬝ᵥ v)⁻¹ • x) ≤ c / p := by
    rw [len_smul, abs_inv, abs_of_pos pp, inv_mul_eq_div]
    --> ⊢ len x / u ⬝ᵥ v ≤ c / p
    exact div_le_div₀ ((len_nonneg _).trans h) h p0 hp
  have r := (res H).2
  --> r : len ((F1 * F2) *ᵥ v - (a * b) • v) ≤ er R
  have ε0 := (len_nonneg _).trans r
  --> ε0 : 0 ≤ er R
  have R0 := (len_nonneg _).trans H.1
  --> R0 : 0 ≤ R
  have op := hC.op1.mul hC.op2
  --> op : OpLe (F1 * F2) (M * M)
  have vac := hv.ge.trans (le_abs_self _)
  --> vac : v0 ≤ |v o|
  have n := near_of_off hC.nonneg hC.off r H.2 v0' vac
  --> n : ∀ (x : ι → ℝ), ∃ c, len ((F1 * F2) *ᵥ x - c • v) ≤ (m * R + er R) / v0 * len x
  have ν0 : 0 ≤ ν := div_nonneg (add_nonneg (mul_nonneg hC.nonneg R0) ε0) v0'.le
  refine Known.out ⟨r, ?_, H.2, scale H.1, by simp [pp.ne'], ?_, (nearLine_iff ν0).2 n,
    (nearLine_iff (add_nonneg (mul_self_nonneg _) (div_nonneg (mul_nonneg ε0 (add_nonneg op.1 ν0)) v0'.le))).2
      (near_sq n ν0 op r v0' (vac.trans (abs_le_len ..))), sq (F1 * F2) ▸ op.frob_mul hC.frob⟩ h
  --> ⊢ len (((u ⬝ᵥ v)⁻¹ • u) ᵥ* (F1 * F2) - (a * b) • (u ⬝ᵥ v)⁻¹ • u) ≤ er R / p
  · rw [smul_vecMul, smul_comm, ← smul_sub, ← mulVec_transpose, T]
    --> ⊢ len ((u ⬝ᵥ v)⁻¹ • ((F2 * F1) *ᵥ u - (a * b) • u)) ≤ er R / p
    exact scale (res H).1
  --> ⊢ (u ⬝ᵥ v)⁻¹ • u ⬝ᵥ (F1 * F2) *ᵥ v ∈ Set.Icc (a * b - dw) (a * b + dw)
  have e : ((u ⬝ᵥ v)⁻¹ • u) ⬝ᵥ (F1 * F2) *ᵥ v - a * b = (b * (u ⬝ᵥ r1 + w * v ⬝ᵥ r2) + (a - b * w) * v ⬝ᵥ r2 +
      (a * v ⬝ᵥ (F2 *ᵥ v - b • u - r2) + b * u ⬝ᵥ (F1 *ᵥ u - a • v - r1)) + (F1 *ᵥ u - a • v) ⬝ᵥ (F2 *ᵥ v - b • u)) / u ⬝ᵥ v := by
    rw [smul_dotProduct, ← mulVec_mulVec, dotProduct_mulVec, ← mulVec_transpose, hC.sym1]
    --> ⊢ (u ⬝ᵥ v)⁻¹ • (F1 *ᵥ u ⬝ᵥ F2 *ᵥ v) - a * b = …
    simp only [sub_dotProduct, dotProduct_sub, smul_dotProduct, dotProduct_smul, smul_eq_mul, dotProduct_comm _ u]
    --> ⊢ (u ⬝ᵥ v)⁻¹ * F1 *ᵥ u ⬝ᵥ F2 *ᵥ v - a * b = (… + (a * (v ⬝ᵥ F2 *ᵥ v - b * u ⬝ᵥ v - v ⬝ᵥ r2) + b * (u ⬝ᵥ F1 *ᵥ u - a * u ⬝ᵥ v - u ⬝ᵥ r1)) + (F1 *ᵥ u ⬝ᵥ F2 *ᵥ v - a * v ⬝ᵥ F2 *ᵥ v - b * (u ⬝ᵥ F1 *ᵥ u - a * u ⬝ᵥ v))) / u ⬝ᵥ v
    field_simp
    --> ⊢ F1 *ᵥ u ⬝ᵥ F2 *ᵥ v - u ⬝ᵥ v * a * b = b * (u ⬝ᵥ r1 + w * v ⬝ᵥ r2) + v ⬝ᵥ r2 * (a - b * w) + (a * (v ⬝ᵥ F2 *ᵥ v - u ⬝ᵥ v * b - v ⬝ᵥ r2) + b * (u ⬝ᵥ F1 *ᵥ u - u ⬝ᵥ v * a - u ⬝ᵥ r1)) + (… - b * (u ⬝ᵥ F1 *ᵥ u - u ⬝ᵥ v * a))
    ring
  rw [Set.mem_Icc, sub_le_comm, ← sub_le_iff_le_add', ← abs_sub_le_iff, abs_sub_comm, e, abs_div, abs_of_pos pp]
  --> ⊢ |b * (u ⬝ᵥ r1 + w * v ⬝ᵥ r2) + (a - b * w) * v ⬝ᵥ r2 + (a * v ⬝ᵥ (F2 *ᵥ v - b • u - r2) + b * u ⬝ᵥ (F1 *ᵥ u - a • v - r1)) + (F1 *ᵥ u - a • v) ⬝ᵥ (F2 *ᵥ v - b • u)| / u ⬝ᵥ v ≤ dw
  have z0 := (abs_nonneg _).trans hz
  --> z0 : 0 ≤ z
  have k {x y : ι → ℝ} {c d} (hx : len x ≤ c) (hy : len y ≤ d) := (abs_dot_le x y).trans (len_mul_le hx hy)
  --> k : ∀ {x y : ι → ℝ} {c d : ℝ}, len x ≤ c → len y ≤ d → |x ⬝ᵥ y| ≤ c * d
  refine div_le_div₀ (by positivity) ?_ p0 hp
  --> ⊢ … ≤ b * z + |a - b * w| * (R * (2 * N)) + (a + b) * (R * (η * R)) + (N + η * R) ^ 2
  grw [abs_add_le, abs_add_le, abs_add_le, abs_add_le, abs_mul, abs_mul, abs_mul, abs_mul, hz, k H.2 N2, k H.2 h2.round,
    k H.1 h1.round, k (h1.le H.1) (h2.le H.2), H.1, H.2, abs_of_pos a0, abs_of_pos b0, ← add_mul]
  --> ⊢ … + (len r1 + η * R) * (len r2 + η * R) ≤ b * z + |a - b * w| * (R * (2 * N)) + (a + b) * (R * (η * R)) + (N + η * R) ^ 2
  gcongr _ + ?_
  --> ⊢ (len r1 + η * R) * (len r2 + η * R) ≤ (N + η * R) ^ 2
  have := len_nonneg r1
  --> this : 0 ≤ len r1
  have := len_nonneg r2
  --> this : 0 ≤ len r2
  grw [← show (len r1 + len r2) / 2 ≤ N by linarith]
  --> ⊢ (len r1 + η * R) * (len r2 + η * R) ≤ ((len r1 + len r2) / 2 + η * R) ^ 2
  linarith [sq_nonneg (len r1 - len r2)]

end Two

end

section -- Two.Algebra



/-! The trial vectors that the corner `c` gives, and their residuals. -/

namespace Two
open Matrix Finset Hex Cyl First
open scoped Kronecker

variable {P Q X ι κ : Type*} [Fintype P] [Fintype Q] [Fintype X] [Fintype ι] [Fintype κ] [DecidableEq ι] [DecidableEq κ]

def ip (τ : κ → ℝ) (σ : ι → ℝ) (S T : Ten P κ ι) : ℝ := ∑ s, ∑ ν, τ ν * ∑ μ, σ μ * (S s ν μ * T s ν μ)

def app (A : Ten P κ ι) (σ : ι → ℝ) (T : Ten P ι X) : Ten P κ X := fun s => A s * (diagonal σ * T s)

def mix (A : P → Ten P κ ι) (σ : ι → ℝ) (T : Ten P ι X) : Ten P κ X := fun a => ∑ c, app (A a) σ T c

variable (V V' : Ten P P P) (Γ : Ten P ι ι) (Γ' : Ten P κ κ) (σ : ι → ℝ) (τ : κ → ℝ) (c : Matrix κ ι ℝ) (c' : Matrix ι κ ℝ) (A : ℝ)

def mrg : Ten P ι X → Ten P ι X := mix (fun a c => ∑ b, V a b c • Γ b) σ

def twice (T : Ten P ι X) := app (fun _ => c') τ (app (fun _ => c) σ T)

def start : Ten P κ ι := app (fun _ => c) σ fun _ => diagonal σ

def trial := app (fun _ => c) σ (mrg V Γ σ (twice σ τ c c' (app Γ σ fun _ => diagonal σ)))

def resid := mrg V' Γ' τ (trial V Γ σ τ c c' + A • twice τ σ c' c (app Γ' τ (start σ c)))

def loop := mix (fun _ => Γ') τ (app (fun _ => c) σ (twice σ τ c c' (app Γ σ fun _ => diagonal σ)))

def slack := loop Γ Γ' σ τ c c' + A • twice τ σ c' c (start σ c)

variable {V V' Γ Γ' σ τ c c' A} {N η : ℝ}

structure Good (Γ : Ten P ι ι) (Γ' : Ten P κ κ) (σ : ι → ℝ) (τ : κ → ℝ) (c : Matrix κ ι ℝ) (c' : Matrix ι κ ℝ) : Prop where
  gam : ∀ s, (Γ s)ᵀ = Γ s
  gam' : ∀ s, (Γ' s)ᵀ = Γ' s
  sig : Signs σ
  sig' : Signs τ
  tr : cᵀ = c'

lemma diag_sq (h : Signs σ) : diagonal σ * diagonal σ = 1 := by simp [h _]

lemma mrg_eq (T : Ten P ι X) (s μ ν) : mrg V Γ σ T s μ ν = merge V Γ σ (fun s => (T s)ᵀ) s μ ν := by
  simp only [merge_eq, mrg, mix, app, Matrix.sum_mul, smul_mul, Matrix.sum_apply, Matrix.smul_apply, mul_apply (M := Γ _), diagonal_mul]
  --> ⊢ ∑ x, ∑ x_1, V s x_1 x • ∑ x_2, Γ x_1 μ x_2 * (σ x_2 * T x x_2 ν) = ∑ b, ∑ c, V s b c * ∑ γ, Γ b μ γ * (σ γ * (T c)ᵀ ν γ)
  exact sum_comm

variable (h : Good Γ Γ' σ τ c c')
include h

lemma Good.symm : Good Γ' Γ τ σ c' c := ⟨h.2, h.1, h.4, h.3, h.5 ▸ rfl⟩

lemma Good.resid_eq (hV : Hex.Sym V') (s) :
    resid V V' Γ Γ' σ τ c c' A s = mrg V' Γ' τ (trial V Γ σ τ c c') s + A • (trial V' Γ' τ σ c' c s)ᵀ := by
  simp only [resid, mrg, mix, app, Pi.add_apply, Pi.smul_apply, Matrix.mul_add, Matrix.mul_smul, sum_add_distrib, ← smul_sum]
  --> ⊢ ∑ x, (∑ b, V' s b x • Γ' b) * (diagonal τ * trial V Γ σ τ c c' x) + A • ∑ x, (∑ b, V' s b x • Γ' b) * (diagonal τ * twice τ σ c' c (app Γ' τ (start σ c)) x) = ∑ c_1, (∑ b, V' s b c_1 • Γ' b) * (diagonal τ * trial V Γ σ τ c c' c_1) + A • (trial V' Γ' τ σ c' c s)ᵀ
  congr 2
  --> ⊢ … = (trial V' Γ' τ σ c' c s)ᵀ
  simp only [trial, mrg, mix, app, twice, start, diag_sq h.3, diag_sq h.4, transpose_mul, transpose_sum, transpose_smul, h.2, h.5, h.symm.5,
    diagonal_transpose, Matrix.mul_one, Matrix.sum_mul, smul_mul, Matrix.mul_assoc]
  --> ⊢ ∑ x, ∑ x_1, V' s x_1 x • (Γ' x_1 * (diagonal τ * (c * (diagonal σ * (c' * (diagonal τ * (Γ' x * (diagonal τ * c)))))))) = ∑ x, ∑ x_1, V' s x_1 x • (Γ' x * (diagonal τ * (c * (diagonal σ * (c' * (diagonal τ * (Γ' x_1 * (diagonal τ * c))))))))
  exact sum_comm.trans (by simp only [hV s])

lemma Good.half (hV : Hex.Sym V') {S : Ten P P P} (φ : P → κ → ι → X) (hφ : ∀ f : X → ℝ, ∑ x, f x = ∑ s, ∑ ν, ∑ μ, f (φ s ν μ))
    {E : Matrix X X ℝ} (v u r : X → ℝ) (hv : ∀ s ν μ, v (φ s ν μ) = τ ν * trial V Γ σ τ c c' s ν μ ∧
      u (φ s ν μ) = σ μ * trial V' Γ' τ σ c' c s μ ν ∧ r (φ s ν μ) = σ μ * resid V V' Γ Γ' σ τ c c' A s ν μ ∧
      (E *ᵥ v) (φ s ν μ) = σ μ * merge S Γ' τ (fun s => (trial V Γ σ τ c c' s)ᵀ) s ν μ)
    (hN : ip 1 1 (resid V V' Γ Γ' σ τ c c' A) (resid V V' Γ Γ' σ τ c c' A) ≤ N) (hη : sumSq (S - V') * sumSq Γ' ≤ η) :
    Half E v u r (-A) √N √η ∧ v ⬝ᵥ r = ip τ σ (trial V Γ σ τ c c') (resid V V' Γ Γ' σ τ c c' A) := by
  refine ⟨⟨by positivity, Real.sqrt_le_sqrt (le_of_eq_of_le ?_ hN), ?_⟩, ?_⟩
  --> ⊢ ∑ i, r i ^ 2 = ip 1 1 (resid V V' Γ Γ' σ τ c c' A) (resid V V' Γ Γ' σ τ c c' A)
  · simp only [hφ, hv, ip, sq, mul_mul_mul_comm (σ _) (resid ..), h.3 _, Pi.one_apply, one_mul]
  --> ⊢ len (E *ᵥ v - -A • u - r) ≤ √η * len v
  · grw [← hη, len, len, ← Real.sqrt_mul' _ (by positivity), mul_assoc]
    --> ⊢ √(∑ i, (E *ᵥ v - -A • u - r) i ^ 2) ≤ √(sumSq (S - V') * (sumSq Γ' * ∑ i, v i ^ 2))
    · refine Real.sqrt_le_sqrt ?_
      --> ⊢ ∑ i, (E *ᵥ v - -A • u - r) i ^ 2 ≤ sumSq (S - V') * (sumSq Γ' * ∑ i, v i ^ 2)
      convert! sumSq_merge (T := S) (S := V') (Γ := Γ') (k := fun s => (trial V Γ σ τ c c' s)ᵀ) h.4 using 1
      --> ⊢ ∑ i, (E *ᵥ v - -A • u - r) i ^ 2 = sumSq ((merge S Γ' τ fun s => (trial V Γ σ τ c c' s)ᵀ) - merge V' Γ' τ fun s => (trial V Γ σ τ c c' s)ᵀ)
      · simp only [hφ, Pi.sub_apply, Pi.smul_apply, hv, h.resid_eq hV, sumSq, Matrix.sub_apply, Matrix.add_apply, Matrix.smul_apply, mrg_eq,
          transpose_apply, smul_eq_mul]
        --> ⊢ ∑ x, ∑ x_1, ∑ x_2, (σ x_2 * merge S Γ' τ (fun s => (trial V Γ σ τ c c' s)ᵀ) x x_1 x_2 - -A * (σ x_2 * trial V' Γ' τ σ c' c x x_2 x_1) - σ x_2 * (merge V' Γ' τ (fun s => (trial V Γ σ τ c c' s)ᵀ) x x_1 x_2 + A * trial V' Γ' τ σ c' c x x_2 x_1)) ^ 2 = ∑ s, ∑ μ, ∑ ν, (merge S Γ' τ (fun s => (trial V Γ σ τ c c' s)ᵀ) s μ ν - merge V' Γ' τ (fun s => (trial V Γ σ τ c c' s)ᵀ) s μ ν) ^ 2
        congr! 3 with s _ ν _ μ
        --> s : P;  a✝² : s ∈ univ;  ν : κ;  a✝¹ : ν ∈ univ;  μ : ι;  a✝ : μ ∈ univ
        --> ⊢ (σ μ * merge S Γ' τ (fun s => (trial V Γ σ τ c c' s)ᵀ) s ν μ - -A * (σ μ * trial V' Γ' τ σ c' c s μ ν) - σ μ * (merge V' Γ' τ (fun s => (trial V Γ σ τ c c' s)ᵀ) s ν μ + A * trial V' Γ' τ σ c' c s μ ν)) ^ 2 = (merge S Γ' τ (fun s => (trial V Γ σ τ c c' s)ᵀ) s ν μ - merge V' Γ' τ (fun s => (trial V Γ σ τ c c' s)ᵀ) s ν μ) ^ 2
        conv_rhs => rw [← one_mul (_ ^ 2), ← h.3 μ]
        --> ⊢ … = σ μ * σ μ * …
        ring
      --> ⊢ … = sumSq (S - V') * (sumSq Γ' * sumSq fun s => (trial V Γ σ τ c c' s)ᵀ)
      · simp only [hφ, hv, mul_pow, sign_sq h.4, one_mul]
        --> ⊢ sumSq (S - V') * (sumSq Γ' * ∑ x, ∑ x_1, ∑ x_2, trial V Γ σ τ c c' x x_1 x_2 ^ 2) = …
        exact congrArg _ (congrArg _ (sum_congr rfl fun _ _ => sum_comm))
    --> ⊢ 0 ≤ len v
    · exact len_nonneg _
  --> ⊢ v ⬝ᵥ r = ip τ σ (trial V Γ σ τ c c') (resid V V' Γ Γ' σ τ c c' A)
  · simp only [dotProduct, hφ, hv, ip, mul_sum]
    --> ⊢ ∑ x, ∑ x_1, ∑ x_2, τ x_1 * trial V Γ σ τ c c' x x_1 x_2 * (σ x_2 * resid V V' Γ Γ' σ τ c c' A x x_1 x_2) = ∑ x, ∑ x_1, ∑ i, τ x_1 * (σ i * (trial V Γ σ τ c c' x x_1 i * resid V V' Γ Γ' σ τ c c' A x x_1 i))
    congr! 3; /-> x✝² : P;  a✝² : x✝² ∈ univ;  x✝¹ : κ;  a✝¹ : x✝¹ ∈ univ;  x✝ : ι;  a✝ : x✝ ∈ univ  ⊢ τ x✝¹ * trial V Γ σ τ c c' x✝² x✝¹ x✝ * (σ x✝ * resid V V' Γ Γ' σ τ c c' A x✝² x✝¹ x✝) = τ x✝¹ * (σ x✝ * (trial V Γ σ τ c c' x✝² x✝¹ x✝ * resid V V' Γ Γ' σ τ c c' A x✝² x✝¹ x✝)) -/ ring

theorem Good.tetra [DecidableEq P] {S T : Ten P P P} {A' N' : ℝ} (hS : Vertex S) (hT : Vertex T) (hV : Hex.Sym V) (hV' : Hex.Sym V')
    (hN : ip 1 1 (resid V V' Γ Γ' σ τ c c' A) (resid V V' Γ Γ' σ τ c c' A) ≤ N) (hη : sumSq (S - V') * sumSq Γ' ≤ η)
    (hN' : ip 1 1 (resid V' V Γ' Γ τ σ c' c A') (resid V' V Γ' Γ τ σ c' c A') ≤ N') (hη' : sumSq (T - V) * sumSq Γ ≤ η) (o' p o) : ∃ u v r1 r2,
    (Half (diagonal τ ⊗ₖ gate T Γ) u v r1 (-A') √N' √η ∧ u ⬝ᵥ r1 = ip σ τ (trial V' Γ' τ σ c' c) (resid V' V Γ' Γ τ σ c' c A')) ∧
    (Half (gate Γ' fun t => S t ⊗ₖ diagonal σ) v u r2 (-A) √N √η ∧ v ⬝ᵥ r2 = ip τ σ (trial V Γ σ τ c c') (resid V V' Γ Γ' σ τ c c' A)) ∧
    u (o', p, o) = σ o * trial V' Γ' τ σ c' c p o o' ∧ v (o', p, o) = τ o' * trial V Γ σ τ c c' p o' o ∧
    ∑ x with x.2.1 = p, r1 x ^ 2 = ∑ a, ∑ b, resid V' V Γ' Γ τ σ c' c A' p a b ^ 2 ∧ ∑ x with x.2.1 = p, r2 x ^ 2 = ∑ a, ∑ b, resid V V' Γ Γ' σ τ c c' A p a b ^ 2 :=
  ⟨fun (ν, s, μ) => σ μ * trial V' Γ' τ σ c' c s μ ν, fun (ν, s, μ) => τ ν * trial V Γ σ τ c c' s ν μ,
    fun (ν, s, μ) => τ ν * resid V' V Γ' Γ τ σ c' c A' s μ ν, fun (ν, s, μ) => σ μ * resid V V' Γ Γ' σ τ c c' A s ν μ,
    h.symm.half hV (fun s μ ν => (ν, s, μ)) (fun f => by simp only [Fintype.sum_prod_type]; exact sum_comm_cycle.symm) _ _ _
      (fun _ _ _ => ⟨rfl, rfl, rfl, first_mulVec (k := fun s => (trial V' Γ' τ σ c' c s)ᵀ) hT ..⟩) hN' hη',
    h.half hV' (fun s ν μ => (ν, s, μ)) (fun f => by simp only [Fintype.sum_prod_type]; exact sum_comm) _ _ _
      (fun _ _ _ => ⟨rfl, rfl, rfl, second_mulVec (k' := fun s => (trial V Γ σ τ c c' s)ᵀ) hS ..⟩) hN hη, rfl, rfl,
    .trans (by simp [sum_filter, Fintype.sum_prod_type, mul_pow, sign_sq h.3, sign_sq h.4]) sum_comm, by simp [sum_filter, Fintype.sum_prod_type, mul_pow, sign_sq h.3, sign_sq h.4]⟩

theorem Good.ring (p : P) (o' o) {F : ℝ} (hF : sumSq Γ ≤ F)
    (hN : ip 1 1 (app Γ' τ (slack Γ Γ' σ τ c c' A)) (app Γ' τ (slack Γ Γ' σ τ c c' A)) +
      ip 1 1 (app Γ σ (slack Γ' Γ τ σ c' c A)) (app Γ σ (slack Γ' Γ τ σ c' c A)) ≤ N) : ∃ u v r,
    Half (gate Γ' Γ) u v r (-A) √(N * F) 0 ∧ Half (diagonal τ ⊗ₖ diagonal σ) v u 0 1 √(N * F) 0 ∧
    |u ⬝ᵥ r| ≤ N / 2 + |A * ip τ σ (fun _ : Fin 1 => loop Γ Γ' σ τ c c' p) fun _ => slack Γ Γ' σ τ c c' A p| ∧
    u (o', o) = τ o' * σ o * loop Γ Γ' σ τ c c' p o' o ∧ v (o', o) = loop Γ Γ' σ τ c c' p o' o := by
  let K := twice τ σ c' c (start σ c) p
  have eK : loop Γ Γ' σ τ c c' p = ∑ s, Γ' s * (diagonal τ * K) * diagonal σ * Γ s ∧
      slack Γ' Γ τ σ c' c A = fun _ => (slack Γ Γ' σ τ c c' A p)ᵀ := by
    simp only [K, slack, loop, mix, app, twice, start, diag_sq h.3, diag_sq h.4, transpose_mul, transpose_sum, transpose_smul, h.1, h.2, h.5,
      h.symm.5, diagonal_transpose, Matrix.mul_one, Matrix.mul_assoc, Pi.add_def, Pi.smul_apply, transpose_add, and_self]
  --> eK : loop Γ Γ' σ τ c c' p = ∑ s, Γ' s * (diagonal τ * K) * diagonal σ * Γ s ∧ slack Γ' Γ τ σ c' c A = fun x => (slack Γ Γ' σ τ c c' A p)ᵀ
  rw [eK.2, show slack Γ Γ' σ τ c c' A = fun _ => slack Γ Γ' σ τ c c' A p from rfl] at hN
  --> hN : ip 1 1 (app Γ' τ fun x => slack Γ Γ' σ τ c c' A p) (app Γ' τ fun x => slack Γ Γ' σ τ c c' A p) + ip 1 1 (app Γ σ fun x => ((fun x => slack Γ Γ' σ τ c c' A p) p)ᵀ) (app Γ σ fun x => ((fun x => slack Γ Γ' σ τ c c' A p) p)ᵀ) ≤ N
  have eδ : slack Γ Γ' σ τ c c' A p = loop Γ Γ' σ τ c c' p + A • K := rfl
  clear_value K
  generalize slack Γ Γ' σ τ c c' A p = δ, loop Γ Γ' σ τ c c' p = H at *
  --> δ H : Matrix κ ι ℝ
  --> hN : ip 1 1 (app Γ' τ fun x => δ) (app Γ' τ fun x => δ) + ip 1 1 (app Γ σ fun x => ((fun x => δ) p)ᵀ) (app Γ σ fun x => ((fun x => δ) p)ᵀ) ≤ N
  --> eK : H = ∑ s, Γ' s * (diagonal τ * K) * diagonal σ * Γ s ∧ slack Γ' Γ τ σ c' c A = fun x => δᵀ
  --> eδ : δ = H + A • K
  --> ⊢ ∃ u v r, … ∧ … ∧ |u ⬝ᵥ r| ≤ N / 2 + |A * ip τ σ (fun x => H) fun x => δ| ∧ u (o', o) = τ o' * σ o * H o' o ∧ v (o', o) = H o' o
  let J (X : Matrix κ ι ℝ) (p : κ × ι) := τ p.1 * σ p.2 * X p.1 p.2
  let v (p : κ × ι) := H p.1 p.2
  have sym (s a b) : Γ s a b = Γ s b a := congrFun₂ (h.1 s) b a
  have push (X p) : (gate Γ' Γ *ᵥ J X) p = ∑ s, ∑ γ, (Γ' s * (diagonal τ * X)) p.1 γ * σ γ * Γ s γ p.2 := by
    simp only [gate_mulVec _ _ _ p.1 p.2, mul_apply (M := Γ' _), diagonal_mul, mul_sum, sum_mul, sym _ p.2, J]
    --> ⊢ ∑ x, ∑ x_1, ∑ i, Γ' x p.1 x_1 * (Γ x i p.2 * (τ x_1 * σ i * X x_1 i)) = ∑ x, ∑ x_1, ∑ i, Γ' x p.1 i * (τ i * X i x_1) * σ x_1 * Γ x x_1 p.2
    exact sum_congr rfl fun _ _ => sum_comm.trans (by congr! 2; /-> x✝² : x✝³ ∈ univ;  a✝¹ : x✝¹ ∈ univ;  a✝ : x✝ ∈ univ  ⊢ Γ' x✝³ p.1 x✝ * (Γ x✝³ x✝¹ p.2 * (τ x✝ * σ x✝¹ * X x✝ x✝¹)) = Γ' x✝³ p.1 x✝ * (τ x✝ * X x✝ x✝¹) * σ x✝¹ * Γ x✝³ x✝¹ p.2 -/ ring)
  have e1 : gate Γ' Γ *ᵥ J K = v := by ext p; /-> hN : … + ip 1 1 (app Γ σ fun x => ((fun x => δ) p✝)ᵀ) (app Γ σ fun x => ((fun x => δ) p✝)ᵀ) ≤ N;  p : κ × ι  ⊢ (gate Γ' Γ *ᵥ J K) p = v p -/ simp only [push, v, eK.1, Matrix.sum_apply, mul_apply (N := Γ _), mul_diagonal]
  have e2 : J H = J δ - A • J K := by ext; simp [J, eδ]; /-> x✝ : κ × ι  ⊢ τ x✝.1 * σ x✝.2 * H x✝.1 x✝.2 = τ x✝.1 * σ x✝.2 * (H x✝.1 x✝.2 + A * K x✝.1 x✝.2) - A * (τ x✝.1 * σ x✝.2 * K x✝.1 x✝.2) -/ ring
  simp only [ip, Pi.one_apply, one_mul, ← sq, app] at hN
  --> hN : ∑ x, ∑ x_1, ∑ x_2, (Γ' x * (diagonal τ * δ)) x_1 x_2 ^ 2 + ∑ x, ∑ x_1, ∑ x_2, (Γ x * (diagonal σ * δᵀ)) x_1 x_2 ^ 2 ≤ N
  have N1 := le_of_add_le_of_nonneg_left hN (by positivity)
  --> N1 : ∑ x, ∑ x_1, ∑ x_2, (Γ' x * (diagonal τ * δ)) x_1 x_2 ^ 2 ≤ N
  refine ⟨J H, v, gate Γ' Γ *ᵥ J δ, ⟨le_rfl, Real.sqrt_le_sqrt ?_, by simp [e2, mulVec_sub, mulVec_smul, e1, len]⟩,
    ⟨le_rfl, by simp [len], by simp [len, diagonal_kronecker_diagonal, mulVec_diagonal, J, v]⟩, ?_, rfl, rfl⟩
  --> ⊢ ∑ i, (gate Γ' Γ *ᵥ J δ) i ^ 2 ≤ N * F
  · refine le_trans ?_ (mul_le_mul N1 hF (by unfold sumSq; positivity) (le_trans (by positivity) N1))
    --> ⊢ ∑ i, (gate Γ' Γ *ᵥ J δ) i ^ 2 ≤ (∑ x, ∑ x_1, ∑ x_2, (Γ' x * (diagonal τ * δ)) x_1 x_2 ^ 2) * sumSq Γ
    rw [sum_comm, sumSq, sum_comm_cycle (f := fun s a b => Γ s a b ^ 2), sum_mul_sum, Fintype.sum_prod_type]
    --> ⊢ ∑ x, ∑ y, (gate Γ' Γ *ᵥ J δ) (x, y) ^ 2 ≤ ∑ i, ∑ j, (∑ x, ∑ x_1, (Γ' x * (diagonal τ * δ)) i x_1 ^ 2) * ∑ x, ∑ y, Γ x y j ^ 2
    gcongr
    --> x : κ;  a✝¹ : x ∈ univ;  y : ι;  a✝ : y ∈ univ
    --> ⊢ (gate Γ' Γ *ᵥ J δ) (x, y) ^ 2 ≤ (∑ x_1, ∑ x_2, (Γ' x_1 * (diagonal τ * δ)) x x_2 ^ 2) * ∑ x, ∑ y_1, Γ x y_1 y ^ 2
    grw [push, ← Fintype.sum_prod_type', sum_mul_sq_le_sq_mul_sq]
    --> ⊢ (∑ i, ((Γ' i.1 * (diagonal τ * δ)) (x, y).1 i.2 * σ i.2) ^ 2) * ∑ i, Γ i.1 i.2 (x, y).2 ^ 2 ≤ …
    simp only [mul_pow, sign_sq h.3, mul_one, Fintype.sum_prod_type, le_refl]
  --> ⊢ |J H ⬝ᵥ gate Γ' Γ *ᵥ J δ| ≤ N / 2 + |A * ip τ σ (fun x => H) fun x => δ|
  have : (gate Γ' Γ)ᵀ = gate Γ' Γ := by simp [gate, transpose_sum, ← kroneckerMap_transpose, h.1, h.2]
  rw [e2, sub_dotProduct, smul_dotProduct, dotProduct_mulVec (J K), ← mulVec_transpose, this, e1]
  --> ⊢ |J δ ⬝ᵥ gate Γ' Γ *ᵥ J δ - A • (v ⬝ᵥ J δ)| ≤ N / 2 + |A * ip τ σ (fun x => H) fun x => δ|
  refine (abs_sub _ _).trans (add_le_add ?_ (le_of_eq (congrArg _ (congrArg _ ?_))))
  swap; /-> ⊢ v ⬝ᵥ J δ = ip τ σ (fun x => H) fun x => δ -/ · simp [ip, dotProduct, Fintype.sum_prod_type, mul_sum, J, v]; congr! 2; /-> a✝¹ : x✝¹ ∈ univ;  a✝ : x✝ ∈ univ  ⊢ H x✝¹ x✝ * (τ x✝¹ * σ x✝ * δ x✝¹ x✝) = τ x✝¹ * (σ x✝ * (H x✝¹ x✝ * δ x✝¹ x✝)) -/ ring
  --> ⊢ |J δ ⬝ᵥ gate Γ' Γ *ᵥ J δ| ≤ N / 2
  have : J δ ⬝ᵥ gate Γ' Γ *ᵥ J δ = ∑ x : P × κ × ι,
      (Γ' x.1 * (diagonal τ * δ)) x.2.1 x.2.2 * σ x.2.2 * ((Γ x.1 * (diagonal σ * δᵀ)) x.2.2 x.2.1 * τ x.2.1) := by
    simp only [dotProduct, push, Fintype.sum_prod_type, mul_apply (M := Γ _), diagonal_mul, mul_sum, sum_mul, transpose_apply]
    --> ⊢ ∑ x, ∑ x_1, ∑ x_2, ∑ x_3, J δ (x, x_1) * ((Γ' x_2 * (diagonal τ * δ)) x x_3 * σ x_3 * Γ x_2 x_3 x_1) = ∑ x, ∑ x_1, ∑ x_2, ∑ x_3, (Γ' x * (diagonal τ * δ)) x_1 x_2 * σ x_2 * (Γ x x_2 x_3 * (σ x_3 * δ x_1 x_3) * τ x_1)
    refine (sum_congr rfl fun _ _ => sum_comm_cycle.symm).trans (sum_comm.trans ?_)
    --> ⊢ ∑ y, ∑ x, ∑ y_1, ∑ z, J δ (x, z) * ((Γ' y * (diagonal τ * δ)) x y_1 * σ y_1 * Γ y y_1 z) = …
    congr! 4; simp only [J]; /-> a✝³ : x✝³ ∈ univ;  a✝² : x✝² ∈ univ;  a✝¹ : x✝¹ ∈ univ;  a✝ : x✝ ∈ univ  ⊢ τ x✝² * σ x✝ * δ x✝² x✝ * ((Γ' x✝³ * (diagonal τ * δ)) x✝² x✝¹ * σ x✝¹ * Γ x✝³ x✝¹ x✝) = (Γ' x✝³ * (diagonal τ * δ)) x✝² x✝¹ * σ x✝¹ * (Γ x✝³ x✝¹ x✝ * (σ x✝ * δ x✝² x✝) * τ x✝²) -/ ring
  grw [this, abs_sum_le_sum_abs, le_div_iff₀' two_pos, mul_sum, ← hN,
    sum_le_sum fun _ _ => ((congrArg _ (abs_mul ..)).trans (mul_assoc ..).symm).trans_le (two_mul_le_add_sq ..)]
  --> ⊢ ∑ i, (|(Γ' i.1 * (diagonal τ * δ)) i.2.1 i.2.2 * σ i.2.2| ^ 2 + |(Γ i.1 * (diagonal σ * δᵀ)) i.2.2 i.2.1 * τ i.2.1| ^ 2) ≤ ∑ x, ∑ x_1, ∑ x_2, (Γ' x * (diagonal τ * δ)) x_1 x_2 ^ 2 + ∑ x, ∑ x_1, ∑ x_2, (Γ x * (diagonal σ * δᵀ)) x_1 x_2 ^ 2
  simp only [sq_abs, mul_pow, sign_sq h.3, sign_sq h.4, mul_one, sum_add_distrib, Fintype.sum_prod_type, sum_comm (γ := ι) (α := κ), le_refl]

end Two

end

section -- Two.Exact




/-! The middle coefficients of the claimed polynomials are exact. -/

namespace Two
open Finset Numerics1 NL Hex Matrix Polynomial
noncomputable section

def Dy (κ B : ℕ) (y : ℝ) (F : ℤ) : Prop := y = F / 2 ^ κ ∧ |F| ≤ 2 ^ B

variable {κ κ' B B' n i f g h k l op : ℕ} {y y' : ℝ} {F F' : ℤ}

lemma Dy.mono (h : Dy κ B y F) (H : B ≤ B') : Dy κ B' y F := ⟨h.1, h.2.trans (pow_le_pow_right₀ one_le_two H)⟩

lemma Dy.add (h : Dy κ B y F) (h' : Dy κ B' y' F') : Dy κ (max B B' + 1) (y + y') (F + F') :=
  ⟨by simp [h.1, h'.1, add_div], by grw [abs_add_le, (h.mono (le_max_left B B')).2, (h'.mono (le_max_right B B')).2, pow_succ, mul_two]⟩

lemma Dy.mul (h : Dy κ B y F) (h' : Dy κ' B' y' F') : Dy (κ' + κ) (B' + B) (y * y') (F * F') :=
  ⟨by rw [h.1, h'.1, Int.cast_mul]; ring, by grw [abs_mul, h.2, h'.2, pow_add, mul_comm]⟩

lemma Dy.sum {y : Fin n → ℝ} {F : Fin n → ℤ} (hn : n ≤ 2 ^ B') (h : ∀ j, Dy κ B (y j) (F j)) : Dy κ (B' + B) (∑ j, y j) (∑ j, F j) := by
  refine ⟨by simp [(h _).1, sum_div], ?_⟩
  --> ⊢ |∑ j, F j| ≤ 2 ^ (B' + B)
  grw [abs_sum_le_sum_abs, sum_le_card_nsmul _ _ _ fun j _ => (h j).2, card_fin, hn]
  --> ⊢ 2 ^ B' • 2 ^ B ≤ 2 ^ (B' + B)
  simp [pow_add]

lemma Dy.ite (h : Dy κ B y F) (c) [Decidable c] : Dy κ B (if c then y else 0) (if c then F else 0) := by split; /-> h✝ : c  ⊢ Dy κ B y F -/ exacts [h, by simp [Dy]]

lemma dy_sgn (n : ℕ) : Dy 0 0 (sgn n) (sgn n) := by unfold sgn; /-> ⊢ Dy 0 0 (↑(if n = 0 then 1 else -1)) (if n = 0 then 1 else -1) -/ split <;> simp [Dy]

lemma dy_int (w : ℕ) : Dy 60 61 (int w / 2 ^ 60) (int w) := ⟨rfl, by rw [int, abs_le]; /-> ⊢ -2 ^ 61 ≤ ↑(w % 4611686018427387904) - 2305843009213693952 ∧ ↑(w % 4611686018427387904) - 2305843009213693952 ≤ 2 ^ 61 -/ omega⟩

lemma dy_big (l κ i q m : ℕ) : Dy κ (16 * l) (twVal l κ i q m) (big i q m l) := by
  refine ⟨by rw [twVal, big_eq], le_of_lt ?_⟩
  --> ⊢ |big i q m l| < 2 ^ (16 * l)
  rw [pow_mul, abs_lt]
  --> ⊢ -(2 ^ 16) ^ l < big i q m l ∧ big i q m l < (2 ^ 16) ^ l
  induction l <;> rw [big] <;> omega

def col (w : Pt i) (f j b : ℕ) : ZMod w.p :=
  if twBlock (2 * i + f) b = j then w.z ^ (twLast i + twPos (2 * i + f) b + 1) + w.z ^ (twLast i - twPos (2 * i + f) b) else 0

abbrev Leg (i : ℕ) := Fin (hxDim i)
abbrev Bond (i f : ℕ) := Fin (hxChi (2 * i + f))
abbrev sg (i f : ℕ) : Bond i f → ℝ := sig (2 * i + f) _
abbrev gm (i f : ℕ) := gam (2 * i + f) (hxDim i)
def corner (i g h : ℕ) : Matrix (Bond i g) (Bond i h) ℝ := of fun a b => int (twCorner i g a b) / 2 ^ 60
def rounded (i f : ℕ) : Ten (Leg i) (Leg i) (Leg i) := fun a b c => twVal 7 96 i (7 + f) (twAt a b c)

lemma sgn_eq (e : ℕ) (a : Fin n) : sgn (hxNeg e a) = sig e n a := by simp [sgn, sig, hxSig]

def Rep (κ B : ℕ) (T : Ten (Leg i) (Bond i g) (Bond i f)) (G : ∀ w : Pt i, ℕ → ℕ → ℕ → ZMod w.p) : Prop :=
  ∃ F : _ → _ → _ → ℤ, (∀ s a b, Dy κ B (T s a b) (F s a b)) ∧ ∀ w, ∀ j < twBlocks i, ∀ s a, ∑ b, F s a b * col w f j b = G w j s a

def Mid (κ B : ℕ) (y : ℝ) (G : ∀ w : Pt i, ZMod w.p) : Prop :=
  ∃ F, ∃ P : ℤ[X], Dy κ B y F ∧ P.natDegree ≤ 4 * twLast i + 2 ∧ P.coeff (2 * twLast i + 1) = F * 2 ∧ ∀ w, G w = aeval (w.z : ZMod w.p) P

section
variable {G G' : ∀ w : Pt i, ZMod w.p}

lemma Mid.add : Mid κ B y G → Mid κ B' y' G' → Mid κ (max B B' + 1) (y + y') fun w => G w + G' w
  | ⟨_, P, d, n, c, e⟩, ⟨_, Q, d', n', c', e'⟩ => ⟨_, P + Q, d.add d', natDegree_add_le_of_degree_le n n', by simp [c, c', add_mul], by simp [e, e']⟩

lemma Dy.mid (h : Dy κ B y F) : Mid κ' B' y' G → Mid (κ' + κ) (B' + B) (y * y') fun w => F * G w
  | ⟨_, P, d, n, c, e⟩ => ⟨_, F • P, h.mul d, (natDegree_smul_le ..).trans n, by simp [c, mul_assoc], by simp [e]⟩

lemma Mid.sum {y : Fin n → ℝ} {G : ℕ → ∀ w : Pt i, ZMod w.p} (hn : n ≤ 2 ^ B') (h : ∀ j, Mid κ B (y j) (G j)) :
    Mid κ (B' + B) (∑ j, y j) fun w => ∑ j ∈ range n, G j w := by
  choose F P d n c e using h
  --> y : Fin n✝ → ℝ;  hn : n✝ ≤ 2 ^ B';  F : Fin n✝ → ℤ;  P : Fin n✝ → ℤ[X]
  --> d : ∀ (j : Fin n✝), Dy κ B (y j) (F j);  n : ∀ (j : Fin n✝), (P j).natDegree ≤ 4 * twLast i + 2
  --> c : ∀ (j : Fin n✝), (P j).coeff (2 * twLast i + 1) = F j * 2
  --> e : ∀ (j : Fin n✝) (w : Pt i), G (↑j) w = (aeval ↑w.z) (P j)
  --> ⊢ Mid κ (B' + B) (∑ j, y j) fun w => ∑ j ∈ range n✝, G j w
  exact ⟨_, ∑ j, P j, .sum hn d, natDegree_sum_le_of_forall_le _ _ fun j _ => n j, by simp [c, sum_mul], by simp [sum_range, e]⟩

lemma mid_claim (κ i q : ℕ) : Mid κ (16 * 72) (twVal 72 κ i q 0) fun w : Pt i => twClaim i w.p w.z q := by
  refine ⟨_, ∑ m ∈ range (2 * twLast i + 1 + 1), (X ^ (2 * twLast i + 1 + m) + X ^ (2 * twLast i + 1 - m)) * C (big i q m 72), dy_big ..,
    natDegree_sum_le_of_forall_le _ _ fun m hm => ?_, ?_, fun w => by simp [twClaim, cast_mul, cast_pow, cast_big w.prime.1.pos]⟩
  --> m : ℕ;  hm : m ∈ range (2 * twLast i + 1 + 1)
  --> ⊢ ((X ^ (2 * twLast i + 1 + m) + X ^ (2 * twLast i + 1 - m)) * C (big i q m 72)).natDegree ≤ 4 * twLast i + 2
  · grw [natDegree_mul_C_le, natDegree_add_le, natDegree_X_pow, natDegree_X_pow]
    --> ⊢ max (2 * twLast i + 1 + m) (2 * twLast i + 1 - m) ≤ 4 * twLast i + 2
    grind
  --> ⊢ (∑ m ∈ range (2 * twLast i + 1 + 1), (X ^ (2 * twLast i + 1 + m) + X ^ (2 * twLast i + 1 - m)) * C (big i q m 72)).coeff (2 * twLast i + 1) = big i q 0 72 * 2
  · rw [finsetSum_coeff, sum_range_succ', sum_eq_zero fun m _ => by simp [coeff_X_pow]; /-> m : ℕ;  x✝ : m ∈ range (2 * twLast i + 1)  ⊢ 2 * twLast i + 1 = 2 * twLast i - m → big i q (m + 1) 72 = 0 -/ omega]
    --> ⊢ 0 + ((X ^ (2 * twLast i + 1 + 0) + X ^ (2 * twLast i + 1 - 0)) * C (big i q 0 72)).coeff (2 * twLast i + 1) = big i q 0 72 * 2
    simp [mul_comm]

variable [Test.Holds] (hi : i < hxSlabs)
include hi

theorem Mid.exact (h : Mid κ B y G) (q : ℕ) (H : ∀ w, G w = w.found q) (hB : q < 6 ∧ B < 1540 := by decide) : y = twVal 72 κ i q 0 := by
  obtain ⟨F, P, d, n, c, e⟩ := h.add ((dy_sgn 1).mid (mid_claim κ i q))
  --> F : ℤ;  P : ℤ[X];  d : Dy κ (max B (16 * 72 + 0) + 1) (y + ↑(sgn 1) * twVal 72 κ i q 0) F
  --> n : P.natDegree ≤ 4 * twLast i + 2;  c : P.coeff (2 * twLast i + 1) = F * 2
  --> e : ∀ (w : Pt i), (fun w => G w + ↑(sgn 1) * ↑(twClaim i w.p w.z q)) w = (aeval ↑w.z) P
  have bound (k) (hk : max B (16 * 72) + 2 < 43 * k) : (F * 2).natAbs < (twN i + 1) ^ k := by
    refine lt_of_le_of_lt ?_ ((Nat.pow_lt_pow_right one_lt_two hk).trans_le (pow_mul 2 43 k ▸ Nat.pow_le_pow_left (by unfold twN; omega) k))
    --> ⊢ (F * 2).natAbs ≤ 2 ^ (max B (16 * 72) + 2)
    zify
    --> ⊢ |F * 2| ≤ 2 ^ (max B (16 * 72) + 2)
    grw [abs_mul, d.2, abs_two, ← pow_succ]
  have := Many.int ((many_points hi).mono fun r hr => ?_) (bound _ (by omega))
  --> this : (F * 2).natAbs = 0
  · simpa [sgn, show F = 0 by omega, add_neg_eq_zero] using d.1
  --> r : ℕ;  hr : Many (twN i) (4 * twLast i + 2) fun z => ∃ w, w.p = twN i + 1 + 2 * r ∧ w.z = z
  --> ⊢ Nat.Prime (twN i + 1 + 2 * r) ∧ twN i + 1 + 2 * r ∣ (F * 2).natAbs
  obtain ⟨_, w, hw, _⟩ := hr.exists
  --> w : Pt i;  hw : w.p = twN i + 1 + 2 * r;  right✝ : w.z = w✝
  have hp := hw ▸ w.prime
  --> hp : Nat.Prime (twN i + 1 + 2 * r) ∧ twN i ≤ twN i + 1 + 2 * r
  generalize twN i + 1 + 2 * r = p at hp hr
  --> p : ℕ;  hp : Nat.Prime p ∧ twN i ≤ p
  --> hr : Many (twN i) (4 * twLast i + 2) fun z => ∃ w, w.p = p ∧ w.z = z
  --> ⊢ Nat.Prime p ∧ p ∣ (F * 2).natAbs
  have := hr.poly hp (F := P.map (algebraMap ℤ _)) (natDegree_map_le.trans n) (by
    --> ⊢ ∀ (r : ℕ), (∃ w, w.p = p ∧ w.z = r) → eval (↑r) (Polynomial.map (algebraMap ℤ (ZMod p)) P) = 0
    rintro _ ⟨w, rfl, rfl⟩
    --> hw : w✝.p = twN i + 1 + 2 * r;  right✝ : w✝.z = w✝¹;  hp : Nat.Prime w.p ∧ twN i ≤ w.p
    --> hr : Many (twN i) (4 * twLast i + 2) fun z => ∃ w_1, w_1.p = w.p ∧ w_1.z = z
    --> ⊢ eval (↑w.z) (Polynomial.map (algebraMap ℤ (ZMod w.p)) P) = 0
    rw [eval_map_algebraMap, ← e]
    --> ⊢ (fun w => G w + ↑(sgn 1) * ↑(twClaim i w.p w.z q)) w = 0
    simp [H, w.many.exists.choose_spec.exists.choose_spec.2 q hB.1, sgn])
  --> this : Polynomial.map (algebraMap ℤ (ZMod p)) P = 0
  refine ⟨hp.1, Int.natCast_dvd.1 ((ZMod.intCast_zmod_eq_zero_iff_dvd ..).1 ?_)⟩
  --> ⊢ ↑(F * 2) = 0
  rw [← c]
  --> ⊢ ↑(P.coeff (2 * twLast i + 1)) = 0
  simpa using congrArg (coeff · (2 * twLast i + 1)) this

lemma small (hf : f < 2) : hxDim i ≤ 2 ^ 7 ∧ hxChi (2 * i + f) ≤ 2 ^ 13 ∧ Side (2 * i + f) (hxDim i) := by
  obtain ⟨a, b, _⟩ := Mod.Holds.sizes i hi
  --> a : hxDim i ≤ 128;  b : twWide i ≤ 8192;  right✝ : twLast i < 4096
  exact ⟨a, le_trans (by interval_cases f <;> simp [twWide]) b, by omega, congrArg _ (by omega)⟩

end

def Op (op f κ B : ℕ) (Φ : Ten (Leg i) (Bond i h) (Bond i f) → Ten (Leg i) (Bond i g) (Bond i f)) : Prop :=
  ∃ O, ∃ F : _ → _ → _ → _ → ℤ, (∀ s c a b, Dy κ B (O s c a b) (F s c a b)) ∧ Φ = mix O (sg i h) ∧
    ∀ (w : Run i) t u c b, ∑ s : Leg i, t ^ s.1 * ∑ a : Bond i g, u ^ a.1 * (F s c a b : ZMod w.p) = w.probe t u op g (Fin.val c) (Fin.val b)

lemma op0 (i f g h : ℕ) : Op 0 f 60 61 (app (fun _ => corner i g h) (sg i h)) :=
  ⟨fun s c => if s = c then corner i g h else 0, _, fun s c a b => by convert (dy_int (twCorner i g a b)).ite (s = c); /-> ⊢ (fun s c => if s = c then corner i g h else 0) s c a b = if s = c then ↑(int (twCorner i g ↑a ↑b)) / 2 ^ 60 else 0 -/ split <;> simp [corner, *],
    by ext : 2; simp [mix, app, apply_ite HMul.hMul, ite_apply], by simp [Run.probe, sum_range]⟩

variable {T S : Ten (Leg i) (Bond i h) (Bond i f)} {G G' : ∀ w : Pt i, ℕ → ℕ → ℕ → ZMod w.p}

lemma Rep.add (m : ℕ) : Rep (κ + κ') B T G → Rep κ B' S G' →
    Rep (κ + κ') (max B (B' + 160) + 1) (T + twVal 10 κ' i 6 m • S) fun w j s a => G w j s a + big i 6 m 10 * G' w j s a
  | ⟨_, d, e⟩, ⟨_, d', e'⟩ => ⟨_, fun s a b => (d s a b).add ((dy_big 10 ..).mul (d' s a b)),
    fun w j hj => by simp [← e w j hj, ← e' w j hj, add_mul, sum_add_distrib, mul_sum, mul_assoc]⟩

lemma rep_start (i f : ℕ) : Rep 0 0 (fun _ => diagonal (sg i f)) (·.feed 0 f) := by
  refine ⟨_, fun _ a b => (sgn_eq (2 * i + f) a ▸ dy_sgn _).ite (a = b), fun w j _ _ a => ?_⟩
  --> w : Pt i;  j : ℕ;  x✝¹ : j < twBlocks i;  x✝ : Leg i;  a : Bond i f
  --> ⊢ ∑ b, ↑(if a = b then sgn (hxNeg (2 * i + f) ↑a) else 0) * col w f j ↑b = (fun x => x.feed 0 f) w j ↑x✝ ↑a
  simp only [Int.cast_ite, Int.cast_zero, ite_mul, zero_mul, sum_ite_eq]
  --> ⊢ (if a ∈ univ then ↑(sgn (hxNeg (2 * i + f) ↑a)) * col w f j ↑a else 0) = w.feed 0 f j ↑x✝ ↑a
  simp [Run.feed, twColumn, col, cast_pow, cast_sgn w.prime.1.pos]

variable [Test.Holds] (hi : i < hxSlabs)
include hi

lemma ops (f) (hg : g < 2) : Op 1 f 60 61 (app (gm i g) (sg i g)) ∧ Op 3 f 60 61 (mix (fun _ => gm i g) (sg i g)) ∧
    Op 2 f 156 180 (mrg (rounded i g) (gm i g) (sg i g)) := by
  obtain ⟨hd, -, S⟩ := small hi hg
  --> hd : hxDim i ≤ 2 ^ 7;  S : Side (2 * i + g) (hxDim i)
  obtain ⟨F, d, e⟩ : ∃ F : _ → _ → _ → ℤ, (∀ s a b, Dy 60 61 (gm i g s a b) (F s a b)) ∧ ∀ p (u : ZMod p) (s : Leg i) (b : Bond i g),
      Run.row (i := i) u g b s = ∑ a, u ^ a.1 * F s a b := by
    refine ⟨fun s a b => int (gmInt (2 * i + g) s b a), fun s a b => ⟨?_, (dy_int _).2⟩, fun p u s b => ?_⟩
    --> s : Fin (hxDim i);  a b : Fin (hxChi (2 * i + g))
    --> ⊢ gm i g s a b = ↑((fun s a b => int (gmInt (2 * i + g) ↑s ↑b ↑a)) s a b) / 2 ^ 60
    · rw [gm, gam_apply, gmGet_comm, gmGet, gmVal_eq]
      --> ⊢ (↑(gmInt (2 * i + g) ↑s ↑b ↑a) - 2 ^ 61) / 2 ^ 60 = …
      norm_num [int, Nat.mod_eq_of_lt (b := 4611686018427387904) (gmInt_lt ..)]
    --> p : ℕ;  u : ZMod p;  s : Leg i;  b : Bond i g
    --> ⊢ Run.row u g ↑b ↑s = ∑ a, u ^ ↑a * ↑((fun s a b => int (gmInt (2 * i + g) ↑s ↑b ↑a)) s a b)
    · rw [Run.row, Nat.mod_eq_of_lt b.2, sum_gmLen _ _ fun a h => by simp [h, gmRaw, int], sum_range]
      --> ⊢ ∑ i_1, u ^ ↑i_1 * ↑(int (gmRaw (if max ↑i_1 ↑b < hxChi (2 * i + g) then gmAt (2 * i + g) ↑b ↑i_1 else 0) ↑s)) = …
      simp [gmInt]
  --> F : Fin (hxDim i) → Fin (hxChi (2 * i + g)) → Fin (hxChi (2 * i + g)) → ℤ
  --> d : ∀ (s : Fin (hxDim i)) (a b : Fin (hxChi (2 * i + g))), Dy 60 61 (gm i g s a b) (F s a b)
  --> e : ∀ (p : ℕ) (u : ZMod p) (s : Leg i) (b : Bond i g), Run.row u g ↑b ↑s = ∑ a, u ^ ↑a * ↑(F s a b)
  refine ⟨⟨fun s c => if s = c then gm i g c else 0, _, fun s c a b => by convert (d c a b).ite (s = c); /-> s : Leg i;  c : Fin (hxDim i);  a : Bond i g;  b : Fin (hxChi (2 * i + g))  ⊢ (fun s c => if s = c then gm i g c else 0) s c a b = if s = c then gm i g c a b else 0 -/ split <;> simp [corner, *],
    by ext : 2; simp [mix, app, apply_ite HMul.hMul, ite_apply], ?_⟩, ⟨_, _, fun _ => d, rfl, ?_⟩,
    _, fun s c a b => ∑ r : Leg i, big i (7 + g) (twAt s r c) 7 * F r a b, fun s c a b => ?dy, rfl, ?_⟩
  case dy => rw [Matrix.sum_apply]; /-> s : Leg i;  c : Fin (hxDim i);  a : Bond i g;  b : Fin (hxChi (2 * i + g))  ⊢ Dy 156 180 (∑ c_1, (rounded i g s c_1 c • gm i g c_1) a b) ((fun s c a b => ∑ r, big i (7 + g) (twAt ↑s ↑r ↑c) 7 * F r a b) s c a b) -/ exact .sum hd fun r => (dy_big 7 96 ..).mul (d r a b)
  --> ⊢ ∀ (w : Run i) (t u : ZMod w.p) (c : Fin (hxDim i)) (b : Fin (hxChi (2 * i + g))), ∑ s, t ^ ↑s * ∑ a, u ^ ↑a * ↑(if s = c then F c a b else 0) = w.probe t u 1 g ↑c ↑b
  all_goals intros; simp only [Run.probe, sum_range (n := hxDim i), e]; simp [sum_mul]
  --> w✝ : Run i;  t✝ u✝ : ZMod w✝.p;  c✝ : Fin (hxDim i);  b✝ : Fin (hxChi (2 * i + g))
  --> ⊢ ∑ x, t✝ ^ ↑x * ∑ x_1, u✝ ^ ↑x_1 * ∑ x_2, ↑(big i (7 + g) (twAt ↑x ↑x_2 ↑c✝) 7) * ↑(F x_2 x_1 b✝) = ∑ x, ∑ i_1, t✝ ^ ↑i_1 * ↑(big i (7 + g) (twAt ↑i_1 ↑x ↑c✝) 7) * ∑ a, u✝ ^ ↑a * ↑(F x a b✝)
  simp only [mul_sum]
  --> ⊢ ∑ x, ∑ x_1, ∑ i_1, t✝ ^ ↑x * (u✝ ^ ↑x_1 * (↑(big i (7 + g) (twAt ↑x ↑i_1 ↑c✝) 7) * ↑(F i_1 x_1 b✝))) = ∑ x, ∑ x_1, ∑ i_1, t✝ ^ ↑x_1 * ↑(big i (7 + g) (twAt ↑x_1 ↑x ↑c✝) 7) * (u✝ ^ ↑i_1 * ↑(F x i_1 b✝))
  refine sum_comm_cycle.trans (by congr! 3; /-> x✝² : Leg i;  a✝² : x✝² ∈ univ;  x✝¹ : Leg i;  a✝¹ : x✝¹ ∈ univ;  x✝ : Bond i g;  a✝ : x✝ ∈ univ  ⊢ t✝ ^ ↑x✝¹ * (u✝ ^ ↑x✝ * (↑(big i (7 + g) (twAt ↑x✝¹ ↑x✝² ↑c✝) 7) * ↑(F x✝² x✝ b✝))) = t✝ ^ ↑x✝¹ * ↑(big i (7 + g) (twAt ↑x✝¹ ↑x✝² ↑c✝) 7) * (u✝ ^ ↑x✝ * ↑(F x✝² x✝ b✝)) -/ ring)

lemma Rep.step (H : Rep κ B T G) (k : ℕ) {Φ : _ → Ten _ (Bond i g) _} (O : Op op f κ' B' Φ) (hG : (·.feed k f) = G := by rfl)
    (hk : f < 2 ∧ k < 15 ∧ twOp k = op ∧ twTo k f = g ∧ twFrom k f = h := by unfold twOp twTo twFrom; omega) :
    Rep (κ + κ') (7 + (13 + (B + B'))) (Φ T) fun w j s a => w.Y (k + 1) f j s a := by
  obtain ⟨F, d, e⟩ := H
  --> F : Leg i → Bond i h → Bond i f → ℤ
  --> d : ∀ (s : Leg i) (a : Bond i h) (b : Bond i f), Dy κ B (T s a b) (F s a b)
  --> e : ∀ (w : Pt i), ∀ j < twBlocks i, ∀ (s : Leg i) (a : Bond i h), ∑ b, ↑(F s a b) * col w f j ↑b = G w j ↑s ↑a
  obtain ⟨O, E, d', rfl, e'⟩ := O
  --> O : Leg i → Ten (Leg i) (Bond i g) (Bond i h)
  --> E : Leg i → Fin (hxDim i) → Bond i g → Fin (hxChi (2 * i + h)) → ℤ
  --> d' : ∀ (s : Leg i) (c : Fin (hxDim i)) (a : Bond i g) (b : Fin (hxChi (2 * i + h))), Dy κ' B' (O s c a b) (E s c a b)
  --> e' : ∀ (w : Run i) (t u : ZMod w.p) (c : Fin (hxDim i)) (b : Fin (hxChi (2 * i + h))), ∑ s, t ^ ↑s * ∑ a, u ^ ↑a * ↑(E s c a b) = w.probe t u op g ↑c ↑b
  --> ⊢ Rep (κ + κ') (7 + (13 + (B + B'))) (mix O (sg i h) T) fun w j s a => ↑(w.Y (k + 1) f j s a)
  obtain ⟨hf, hk, rfl, rfl, rfl⟩ := hk
  --> hf : f < 2;  hk : k < 15;  T : Ten (Leg i) (Bond i (twFrom k f)) (Bond i f)
  --> F : Leg i → Bond i (twFrom k f) → Bond i f → ℤ
  --> d : ∀ (s : Leg i) (a : Bond i (twFrom k f)) (b : Bond i f), Dy κ B (T s a b) (F s a b)
  --> e : ∀ (w : Pt i), ∀ j < twBlocks i, ∀ (s : Leg i) (a : Bond i (twFrom k f)), …
  --> O : Leg i → Ten (Leg i) (Bond i (twTo k f)) (Bond i (twFrom k f))
  --> E : Leg i → Fin (hxDim i) → Bond i (twTo k f) → Fin (hxChi (2 * i + twFrom k f)) → ℤ
  --> d' : ∀ (s : Leg i) (c : Fin (hxDim i)) (a : Bond i (twTo k f)) (b : Fin (hxChi (2 * i + twFrom k f))), Dy κ' B' (O s c a b) (E s c a b)
  --> e' : ∀ (w : Run i) (t u : ZMod w.p) (c : Fin (hxDim i)) (b : Fin (hxChi (2 * i + twFrom k f))), … = w.probe t u (twOp k) (twTo k f) ↑c ↑b
  --> ⊢ Rep (κ + κ') (7 + (13 + (B + B'))) (mix O (sg i (twFrom k f)) T) fun w j s a => ↑(w.Y (k + 1) f j s a)
  subst hG
  --> e : ∀ (w : Pt i), ∀ j < twBlocks i, ∀ (s : Leg i) (a : Bond i (twFrom k f)), ∑ b, ↑(F s a b) * col w f j ↑b = (fun x => x.feed k f) w j ↑s ↑a
  have S := small (f := twFrom k f) hi (Nat.mod_lt _ two_pos)
  --> S : hxDim i ≤ 2 ^ 7 ∧ hxChi (2 * i + twFrom k f) ≤ 2 ^ 13 ∧ Side (2 * i + twFrom k f) (hxDim i)
  refine ⟨fun s a x => ∑ c, ∑ b, E s c a b * (sgn (hxNeg (2 * i + twFrom k f) b) * F c b x), fun s a x => ?_, fun w j hj s a => ?_⟩
  --> s : Leg i;  a : Bond i (twTo k f);  x : Bond i f
  --> ⊢ Dy (κ + κ') (7 + (13 + (B + B'))) (mix O (sg i (twFrom k f)) T s a x) ((fun s a x => ∑ c, ∑ b, E s c a b * (sgn (hxNeg (2 * i + twFrom k f) ↑b) * F c b x)) s a x)
  · simp only [mix, app, Matrix.sum_apply, mul_apply (M := O _ _), diagonal_mul, ← sgn_eq]
    --> ⊢ Dy (κ + κ') (7 + (13 + (B + B'))) (∑ x_1, ∑ x_2, O s x_1 a x_2 * (↑(sgn (hxNeg (2 * i + twFrom k f) ↑x_2)) * T x_1 x_2 x)) (∑ c, …)
    exact .sum S.1 fun c => .sum S.2.1 fun b => (d' s c a b).mul ((dy_sgn _).mul (d c b x))
  --> w : Pt i;  j : ℕ;  hj : j < twBlocks i;  s : Leg i;  a : Bond i (twTo k f)
  --> ⊢ ∑ b, ↑((fun s a x => ∑ c, ∑ b, E s c a b * (sgn (hxNeg (2 * i + twFrom k f) ↑b) * F c b x)) s a b) * col w f j ↑b = (fun w j s a => ↑(w.Y (k + 1) f j s a)) w j ↑s ↑a
  have wide (g) (hg : g < 2) : hxChi (2 * i + g) ≤ twWide i := by interval_cases g <;> simp [twWide]
  refine .trans ?_ (w.many.freivalds w.prime le_rfl (wide _ (Nat.mod_lt _ two_pos)) (fun s a (x : _ × _) => E s x.1 a x.2) (fun x => sgn (hxNeg (2 * i + twFrom k f) x.2) * w.feed k f j x.1 x.2)
    (fun s a => w.Y (k + 1) f j s a) (fun t u H => (H.1 f hf k hk j hj |> fun H => by simpa only [sum_range, ← e', Fintype.sum_prod_type] using! H)) a s).symm
  --> ⊢ … = ∑ j_1, ↑(E s j_1.1 a j_1.2) * (↑(sgn (hxNeg (2 * i + twFrom k f) ↑j_1.2)) * w.feed k f j ↑j_1.1 ↑j_1.2)
  simp only [← e w j hj, push_cast, sum_mul, mul_sum, Fintype.sum_prod_type, mul_assoc]
  --> ⊢ ∑ x, ∑ x_1, ∑ x_2, ↑(E s x_1 a x_2) * (↑(sgn (hxNeg (2 * i + twFrom k f) ↑x_2)) * (↑(F x_1 x_2 x) * col w f j ↑x)) = ∑ x, ∑ x_1, ∑ x_2, ↑(E s x a x_1) * (↑(sgn (hxNeg (2 * i + twFrom k f) ↑x_1)) * (↑(F x x_1 x_2) * col w f j ↑x_2))
  exact sum_comm_cycle.symm

lemma Rep.mid {T : Ten _ (Bond i (1 - f)) _} (H : Rep κ B T (·.feed k f)) (H' : Rep κ' B' S (·.feed l f)) (hf : f < 2) (neg : ℕ) (s a b) :
    Mid (κ' + κ) (13 + (B' + B)) (∑ x, sgn (neg * hxNeg (2 * i + f) x.1) * (T s a x * S s b x)) fun w : Pt i =>
      ∑ j ∈ range (twBlocks i), sgn (neg * (j % 2)) * (w.feed k f j s a * w.feed l f j s b) := by
  obtain ⟨F, d, e⟩ := H
  --> F : Leg i → Bond i (1 - f) → Bond i f → ℤ
  --> d : ∀ (s : Leg i) (a : Bond i (1 - f)) (b : Bond i f), Dy κ B (T s a b) (F s a b)
  --> e : ∀ (w : Pt i), ∀ j < twBlocks i, ∀ (s : Leg i) (a : Bond i (1 - f)), ∑ b, ↑(F s a b) * col w f j ↑b = (fun x => x.feed k f) w j ↑s ↑a
  obtain ⟨F', d', e'⟩ := H'
  --> F' : Leg i → Bond i h → Bond i f → ℤ
  --> d' : ∀ (s : Leg i) (a : Bond i h) (b : Bond i f), Dy κ' B' (S s a b) (F' s a b)
  --> e' : ∀ (w : Pt i), ∀ j < twBlocks i, ∀ (s : Leg i) (a : Bond i h), ∑ b, ↑(F' s a b) * col w f j ↑b = (fun x => x.feed l f) w j ↑s ↑a
  have slot (x : Bond i f) := Mod.Holds.slots i hi f hf x x.2
  --> slot : ∀ (x : Bond i f), twBlock (2 * i + f) ↑x < twBlocks i ∧ twPos (2 * i + f) ↑x ≤ twLast i ∧ twBlock (2 * i + f) ↑x % 2 = hxNeg (2 * i + f) ↑x ∧ ∀ a < ↑x, twPos (2 * i + f) a ≠ twPos (2 * i + f) ↑x ∨ twBlock (2 * i + f) a ≠ twBlock (2 * i + f) ↑x
  let y (x : Bond i f) : ℤ[X] := X ^ (twLast i + twPos (2 * i + f) x + 1) + X ^ (twLast i - twPos (2 * i + f) x)
  let Q (x z : Bond i f) := if twBlock (2 * i + f) z = twBlock (2 * i + f) x then y x * y z else 0
  have c (x z) : (Q x z).coeff (2 * twLast i + 1) = if x = z then 2 else 0 := by
    rw [apply_ite (coeff · (2 * twLast i + 1))]
    --> ⊢ (if twBlock (2 * i + f) ↑z = twBlock (2 * i + f) ↑x then (y x * y z).coeff (2 * twLast i + 1) else coeff 0 (2 * twLast i + 1)) = if x = z then 2 else 0
    simp only [y, mul_add, add_mul, ← pow_add, coeff_add, coeff_X_pow, coeff_zero, Fin.ext_iff]
    have := (slot x).2.1; have := (slot z).2.1; have := (slot x).2.2.2 z; have := (slot z).2.2.2 x
    --> this✝² : twPos (2 * i + f) ↑x ≤ twLast i;  this✝¹ : twPos (2 * i + f) ↑z ≤ twLast i
    --> this✝ : ↑z < ↑x → twPos (2 * i + f) ↑z ≠ twPos (2 * i + f) ↑x ∨ twBlock (2 * i + f) ↑z ≠ twBlock (2 * i + f) ↑x
    --> this : ↑x < ↑z → twPos (2 * i + f) ↑x ≠ twPos (2 * i + f) ↑z ∨ twBlock (2 * i + f) ↑x ≠ twBlock (2 * i + f) ↑z
    --> ⊢ (long)
    clear slot d e d' e' Q y
    grind
  refine ⟨_, ∑ x, ∑ z, C (sgn (neg * hxNeg (2 * i + f) x.1) * (F s a x * F' s b z)) * Q x z,
    .sum (small hi hf).2.1 fun x => (dy_sgn _).mul ((d s a x).mul (d' s b x)),
    natDegree_sum_le_of_forall_le _ _ fun x _ => natDegree_sum_le_of_forall_le _ _ fun z _ => (natDegree_C_mul_le ..).trans ?_,
    by simp only [finsetSum_coeff, coeff_C_mul, c]; simp [sum_mul], fun w => ?_⟩
  --> x : Bond i f;  x✝¹ : x ∈ univ;  z : Bond i f;  x✝ : z ∈ univ  ⊢ (Q x z).natDegree ≤ 4 * twLast i + 2
  · have (x : Bond i f) : (y x).natDegree ≤ 2 * twLast i + 1 := by
      have := (slot x).2.1
      --> this : twPos (2 * i + f) ↑x ≤ twLast i
      refine natDegree_add_le_of_degree_le ?_ ?_ <;> rw [natDegree_X_pow] <;> omega
    simp only [Q]
    --> ⊢ (if twBlock (2 * i + f) ↑z = twBlock (2 * i + f) ↑x then y x * y z else 0).natDegree ≤ 4 * twLast i + 2
    split
    --> h✝ : twBlock (2 * i + f) ↑z = twBlock (2 * i + f) ↑x  ⊢ (y x * y z).natDegree ≤ 4 * twLast i + 2
    exacts [by grw [natDegree_mul_le, this, this]; omega, by simp]
  --> w : Pt i
  --> ⊢ (fun w => …) w = (aeval ↑w.z) (∑ x, ∑ z, C (sgn (neg * hxNeg (2 * i + f) ↑x) * (F s a x * F' s b z)) * Q x z)
  dsimp only
  --> ⊢ ∑ j ∈ range (twBlocks i), ↑(sgn (neg * (j % 2))) * (w.feed k f j ↑s ↑a * w.feed l f j ↑s ↑b) = (aeval ↑w.z) (∑ x, ∑ z, C (sgn (neg * hxNeg (2 * i + f) ↑x) * (F s a x * F' s b z)) * Q x z)
  rw [sum_congr rfl fun j hj => by rw [← show _ = w.feed k f j s a from e w j (mem_range.1 hj) s a,
    ← show _ = w.feed l f j s b from e' w j (mem_range.1 hj) s b, sum_mul_sum]]
  --> ⊢ ∑ j ∈ range (twBlocks i), ↑(sgn (neg * (j % 2))) * ∑ i_1, ∑ j_1, ↑(F s a i_1) * col w f j ↑i_1 * (↑(F' s b j_1) * col w f j ↑j_1) = …
  simp only [mul_sum, map_sum]
  --> ⊢ ∑ x ∈ range (twBlocks i), ∑ x_1, ∑ i_1, ↑(sgn (neg * (x % 2))) * (↑(F s a x_1) * col w f x ↑x_1 * (↑(F' s b i_1) * col w f x ↑i_1)) = ∑ x, ∑ x_1, (aeval ↑w.z) (C (sgn (neg * hxNeg (2 * i + f) ↑x) * (F s a x * F' s b x_1)) * Q x x_1)
  refine sum_comm_cycle.symm.trans (sum_congr rfl fun x _ => sum_congr rfl fun z _ => ?_)
  --> x : Bond i f;  x✝¹ : x ∈ univ;  z : Bond i f;  x✝ : z ∈ univ
  --> ⊢ ∑ z_1 ∈ range (twBlocks i), ↑(sgn (neg * (z_1 % 2))) * (↑(F s a x) * col w f z_1 ↑x * (↑(F' s b z) * col w f z_1 ↑z)) = (aeval ↑w.z) (C (sgn (neg * hxNeg (2 * i + f) ↑x) * (F s a x * F' s b z)) * Q x z)
  rw [sum_eq_single_of_mem _ (mem_range.2 (slot x).1) fun j _ h => by simp [col, h.symm]]
  --> ⊢ ↑(sgn (neg * (twBlock (2 * i + f) ↑x % 2))) * (↑(F s a x) * col w f (twBlock (2 * i + f) ↑x) ↑x * (↑(F' s b z) * col w f (twBlock (2 * i + f) ↑x) ↑z)) = …
  simp only [col, Q, y, (slot x).2.2.1, if_true]
  split <;> simp
  --> h✝ : twBlock (2 * i + f) ↑z = twBlock (2 * i + f) ↑x  ⊢ (long)
  ring

lemma Rep.form {T S : Ten _ (Bond i (1 - f)) (Bond i f)} (H : Rep κ B T (·.feed k f)) (H' : Rep κ' B' S (·.feed l f)) (hf : f < 2)
    (hn : n ≤ hxDim i := by exact le_rfl) : letI s := Fin.castLE hn
    Mid (κ' + κ) (7 + (13 + (13 + (B' + B)))) (ip 1 1 (T ∘ s) (S ∘ s)) (fun w : Pt i => w.form f k l 0 n) ∧
    Mid (κ' + κ) (7 + (13 + (13 + (B' + B)))) (ip (sg i _) (sg i f) (T ∘ s) (S ∘ s)) fun w : Pt i => w.form f k l 1 n := by
  have M := small (f := 1 - f) hi (by omega)
  --> M : hxDim i ≤ 2 ^ 7 ∧ hxChi (2 * i + (1 - f)) ≤ 2 ^ 13 ∧ Side (2 * i + (1 - f)) (hxDim i)
  have (neg : ℕ) : Mid _ _ _ fun w : Pt i => w.form f k l neg n :=
    .sum (hn.trans M.1) fun s => .sum M.2.1 fun a => (dy_sgn (neg * hxNeg (2 * i + (1 - f)) a)).mid (H.mid hi H' hf neg (s.castLE hn) a a)
  --> this : ∀ (neg : ℕ), Mid (κ' + κ + 0) (7 + (13 + (13 + (B' + B) + 0))) (∑ j, ∑ j_1, ↑(sgn (neg * hxNeg (2 * i + (1 - f)) ↑j_1)) * ∑ x, ↑(sgn (neg * hxNeg (2 * i + f) ↑x)) * (T (Fin.castLE hn j) j_1 x * S (Fin.castLE hn j) j_1 x)) fun w => w.form f k l neg n
  exact ⟨by simpa [ip, sgn] using this 0, by simpa [ip, sgn_eq] using this 1⟩

lemma Rep.vac {T : Ten _ (Bond i (1 - f)) (Bond i f)} (H : Rep κ B T (·.feed k f)) (hf : f < 2) (s a b) :
    Mid κ (13 + B) (T ⟨0, s⟩ ⟨0, a⟩ ⟨0, b⟩ * sg i f ⟨0, b⟩) fun w : Pt i => w.form f k 0 0 1 1 := by
  simpa [Run.form, sgn, diagonal_apply] using H.mid hi (rep_start i f) hf 0 ⟨0, s⟩ ⟨0, a⟩ ⟨0, b⟩

omit [Test.Holds] hi in
abbrev at_ {α : Type} (i f : ℕ) (F : _ → _ → _ → _ → α) := F (sg i f) (sg i (1 - f)) (corner i (1 - f) f) (corner i f (1 - f))

lemma stages (hf : f < 2) :
    Rep 396 524 (at_ i f (trial (rounded i f) (gm i f))) (·.feed 25 f) ∧
    Rep 552 725 (at_ i f (resid (rounded i f) (rounded i (1 - f)) (gm i f) (gm i (1 - f))) (twVal 10 156 i 6 f)) (·.feed 30 f) ∧
    Rep 300 405 (at_ i f (loop (gm i f) (gm i (1 - f)))) (·.feed 32 f) ∧
    Rep 300 406 (at_ i f (slack (gm i f) (gm i (1 - f))) (twVal 10 120 i 6 2)) (·.feed 14 f) ∧
    Rep 360 487 (app (gm i _) (sg i _) (at_ i f (slack (gm i f) (gm i (1 - f))) (twVal 10 120 i 6 2))) (·.feed 35 f) := by
  obtain ⟨G, -, M⟩ := ops hi f hf
  --> G : Op 1 f 60 61 (app (gm i f) (sg i f));  M : Op 2 f 156 180 (mrg (rounded i f) (gm i f) (sg i f))
  obtain ⟨G', S', M'⟩ := ops (g := 1 - f) hi f (by omega)
  --> G' : Op 1 f 60 61 (app (gm i (1 - f)) (sg i (1 - f)))
  --> S' : Op 3 f 60 61 (mix (fun x => gm i (1 - f)) (sg i (1 - f)))
  --> M' : Op 2 f 156 180 (mrg (rounded i (1 - f)) (gm i (1 - f)) (sg i (1 - f)))
  have C := op0 i f f (1 - f)
  --> C : Op 0 f 60 61 (app (fun x => corner i f (1 - f)) (sg i (1 - f)))
  have C' := op0 i f (1 - f) f
  --> C' : Op 0 f 60 61 (app (fun x => corner i (1 - f) f) (sg i f))
  have h3 := (rep_start i f).step hi 0 G |>.step hi 1 C' |>.step hi 2 C
  --> h3 : Rep (0 + 60 + 60 + 60) (7 + (13 + (7 + (13 + (7 + (13 + (0 + 61)) + 61)) + 61))) (app (fun x => corner i f (1 - f)) (sg i (1 - f)) (app (fun x => corner i (1 - f) f) (sg i f) (app (gm i f) (sg i f) fun x => diagonal (sg i f)))) fun w j s a => ↑(w.Y (2 + 1) f j s a)
  have h5 := h3.step hi 3 M |>.step hi 4 C'
  --> h5 : Rep (0 + 60 + 60 + 60 + 156 + 60) (7 + (13 + (7 + (13 + (7 + (13 + (7 + (13 + (7 + (13 + (0 + 61)) + 61)) + 61)) + 180)) + 61))) (app (fun x => corner i (1 - f) f) (sg i f) (mrg (rounded i f) (gm i f) (sg i f) (app (fun x => corner i f (1 - f)) (sg i (1 - f)) (app (fun x => corner i (1 - f) f) (sg i f) (app (gm i f) (sg i f) fun x => diagonal (sg i f)))))) fun w j s a => ↑(w.Y (4 + 1) f j s a)
  have h6 := (rep_start i f).step hi 5 C'
  --> h6 : Rep (0 + 60) (7 + (13 + (0 + 61))) (app (fun x => corner i (1 - f) f) (sg i f) fun x => diagonal (sg i f)) fun w j s a => ↑(w.Y (5 + 1) f j s a)
  have h12 := h3.step hi 10 C' |>.step hi 11 S'
  --> h12 : Rep (0 + 60 + 60 + 60 + 60 + 60) (7 + (13 + (7 + (13 + (7 + (13 + (7 + (13 + (7 + (13 + (0 + 61)) + 61)) + 61)) + 61)) + 61))) (mix (fun x => gm i (1 - f)) (sg i (1 - f)) (app (fun x => corner i (1 - f) f) (sg i f) (app (fun x => corner i f (1 - f)) (sg i (1 - f)) (app (fun x => corner i (1 - f) f) (sg i f) (app (gm i f) (sg i f) fun x => diagonal (sg i f)))))) fun w j s a => ↑(w.Y (11 + 1) f j s a)
  have h14 := Rep.add (κ := 180) (κ' := 120) 2 h12 (h6.step hi 12 C |>.step hi 13 C')
  exact ⟨h5, (Rep.add (κ := 240) (κ' := 156) f h5 (h6.step hi 6 G' |>.step hi 7 C |>.step hi 8 C')).step hi 9 M', h12, h14, h14.step hi 14 G'⟩

end
end Two

end

section -- Two.Main





/-! Part II: `⟨l, r⟩` and `⟨l, T r⟩`, for even `L`. -/

namespace Two
open Matrix Finset Hex Numerics1 NL First

lemma sum_sorted {n : ℕ} {f : Fin n → Fin n → Fin n → ℝ} (h1 : ∀ a b c, f a b c = f a c b) (h2 : ∀ a b c, f a b c = f b a c) :
    ∑ a, ∑ b, ∑ c, f a b c ^ 2 ≤ 6 * ∑ a : Fin n, ∑ b : Fin n, ∑ c : Fin n, if a.1 ≤ b.1 ∧ b.1 ≤ c.1 then f a b c ^ 2 else 0 := by
  let g (a b c : Fin n) := if a.1 ≤ b.1 ∧ b.1 ≤ c.1 then f a b c ^ 2 else 0
  have this (a b c) : f a b c ^ 2 ≤ g a b c + g a c b + g b a c + g b c a + g c a b + g c b a := by
    simp only [g, h1 c b, h2 c a, h1 b c, h2 b a, h1 a c]
    --> ⊢ f a b c ^ 2 ≤ (((((if ↑a ≤ ↑b ∧ ↑b ≤ ↑c then f a b c ^ 2 else 0) + if ↑a ≤ ↑c ∧ ↑c ≤ ↑b then f a b c ^ 2 else 0) + if ↑b ≤ ↑a ∧ ↑a ≤ ↑c then f a b c ^ 2 else 0) + if ↑b ≤ ↑c ∧ ↑c ≤ ↑a then f a b c ^ 2 else 0) + if ↑c ≤ ↑a ∧ ↑a ≤ ↑b then f a b c ^ 2 else 0) + if ↑c ≤ ↑b ∧ ↑b ≤ ↑a then f a b c ^ 2 else 0
    split_ifs <;> first | linarith only [sq_nonneg (f a b c)] | omega
  have k (g : Fin n → Fin n → Fin n → ℝ) : ∑ a, ∑ b, ∑ c, g a b c = ∑ a, ∑ b, ∑ c, g b a c ∧ ∑ a, ∑ b, ∑ c, g a b c = ∑ a, ∑ b, ∑ c, g a c b :=
    ⟨sum_comm, sum_congr rfl fun _ _ => sum_comm⟩
  refine (sum_le_sum fun _ _ => sum_le_sum fun _ _ => sum_le_sum fun _ _ => this ..).trans (?_ : _ ≤ 6 * ∑ a, ∑ b, ∑ c, g a b c)
  --> ⊢ ∑ i, ∑ i_1, ∑ i_2, (g i i_1 i_2 + g i i_2 i_1 + g i_1 i i_2 + g i_1 i_2 i + g i_2 i i_1 + g i_2 i_1 i) ≤ 6 * ∑ a, ∑ b, ∑ c, g a b c
  simp only [sum_add_distrib]
  --> ⊢ ∑ x, ∑ x_1, ∑ x_2, g x x_1 x_2 + ∑ x, ∑ x_1, ∑ x_2, g x x_2 x_1 + ∑ x, ∑ x_1, ∑ x_2, g x_1 x x_2 + ∑ x, ∑ x_1, ∑ x_2, g x_1 x_2 x + ∑ x, ∑ x_1, ∑ x_2, g x_2 x x_1 + ∑ x, ∑ x_1, ∑ x_2, g x_2 x_1 x ≤ 6 * ∑ x, ∑ x_1, ∑ x_2, g x x_1 x_2
  linarith only [k g, k fun a b c => g b c a, k fun a b c => g c a b]

lemma share {x y x' y' A B A' B' g N : ℝ} (x0 : 0 ≤ x) (y0 : 0 ≤ y) (hx : x ≤ √A) (hy : y ≤ √B) (h : 0 ≤ A ∧ 0 ≤ B ∧ 0 ≤ A' ∧ 0 ≤ B' ∧ A + B + A' + B' ≤ N)
    (hx' : x' ≤ g * √(x ^ 2 + A')) (hy' : y' ≤ g * √(y ^ 2 + B')) : x + y ≤ 2 * √(N / 2) ∧ x' + y ≤ √((g ^ 2 + 1) * N) ∧ y' + x ≤ √((g ^ 2 + 1) * N) := by
  obtain ⟨a, b, a', b', h⟩ := h
  --> a : 0 ≤ A;  b : 0 ≤ B;  a' : 0 ≤ A';  b' : 0 ≤ B';  h : A + B + A' + B' ≤ N
  rw [Real.le_sqrt ‹_› ‹_›] at hx hy
  --> hx : x ^ 2 ≤ A;  hy : y ^ 2 ≤ B
  have k {x y : ℝ} (h : x ^ 2 + y ^ 2 ≤ N) : g * x + y ≤ √((g ^ 2 + 1) * N) := Real.le_sqrt_of_sq_le (by grw [← h]; /-> x0 : 0 ≤ x✝;  y0 : 0 ≤ y✝;  hx : x✝ ^ 2 ≤ A;  hy : y✝ ^ 2 ≤ B;  hx' : x' ≤ g * √(x✝ ^ 2 + A');  hy' : y' ≤ g * √(y✝ ^ 2 + B');  h : x ^ 2 + y ^ 2 ≤ N  ⊢ (g * x + y) ^ 2 ≤ (g ^ 2 + 1) * (x ^ 2 + y ^ 2) -/ linarith [sq_nonneg (x - g * y)])
  grw [hx', hy']
  --> ⊢ x + y ≤ 2 * √(N / 2) ∧ g * √(x ^ 2 + A') + y ≤ √((g ^ 2 + 1) * N) ∧ g * √(y ^ 2 + B') + x ≤ √((g ^ 2 + 1) * N)
  refine ⟨le_of_sq_le_sq ?_ (by positivity), k ?_, k ?_⟩
  --> ⊢ (x + y) ^ 2 ≤ (2 * √(N / 2)) ^ 2
  rw [mul_pow]
  --> ⊢ (x + y) ^ 2 ≤ 2 ^ 2 * √(N / 2) ^ 2
  all_goals rw [Real.sq_sqrt] <;> linarith [sq_nonneg x, sq_nonneg y, sq_nonneg (x - y)]

variable [Out.Holds] {i L : ℕ} (hi : i < hxSlabs)
include hi

lemma good : Good (gm i 0) (gm i 1) (sg i 0) (sg i 1) (corner i 1 0) (corner i 0 1) :=
  ⟨(Zip.zipper_ok (.even hi)).gam, (Zip.zipper_ok (.odd hi)).gam, signs _ _, signs _ _, rfl⟩

lemma res_le :
    let R (f) := at_ i f (resid (rounded i f) (rounded i (1 - f)) (gm i f) (gm i (1 - f))) (twVal 10 156 i 6 f)
    let D (f) := app (gm i _) (sg i _) (at_ i f (slack (gm i f) (gm i (1 - f))) (twVal 10 120 i 6 2))
    let S (f) := ∑ a, ∑ b, R f ⟨0, (Side.even hi).d_pos⟩ a b ^ 2
    (0 ≤ ip 1 1 (R 1) (R 1) ∧ 0 ≤ ip 1 1 (R 0) (R 0) ∧ 0 ≤ S 1 ∧ 0 ≤ S 0 ∧ ip 1 1 (R 1) (R 1) + ip 1 1 (R 0) (R 0) + S 1 + S 0 ≤ twRes i) ∧
      ip 1 1 (D 0) (D 0) + ip 1 1 (D 1) (D 1) ≤ twRes i / 8 := by
  intro R D S
  --> R : (f : ℕ) → Ten (Leg i) (Bond i (1 - f)) (Bond i f)
  --> D : (f : ℕ) → Ten (Fin (hxDim i)) (Fin (hxChi (2 * i + (1 - f)))) (Bond i f);  S : ℕ → ℝ
  --> ⊢ (0 ≤ ip 1 1 (R 1) (R 1) ∧ 0 ≤ ip 1 1 (R 0) (R 0) ∧ 0 ≤ S 1 ∧ 0 ≤ S 0 ∧ ip 1 1 (R 1) (R 1) + ip 1 1 (R 0) (R 0) + S 1 + S 0 ≤ twRes i) ∧ ip 1 1 (D 0) (D 0) + ip 1 1 (D 1) (D 1) ≤ twRes i / 8
  have d := (Side.even hi).d_pos
  --> d : 0 < hxDim i
  have eS (f) : S f = ip 1 1 (R f ∘ Fin.castLE d) (R f ∘ Fin.castLE d) := by
    simp only [ip, Pi.one_apply, one_mul, ← sq, Fin.sum_univ_one]; /-> ⊢ S f = ∑ x, ∑ x_1, (R f ∘ Fin.castLE d) 0 x x_1 ^ 2 -/ rfl
  have one (k) : Dy (48 * k) (3 + 48 * k) 8 (8 * 281474976710656 ^ k) := by norm_num [Dy, pow_mul, pow_add]
  have M (f) (hf : f < 2) := have S := stages hi hf; ((S.2.1.form hi S.2.1 hf).1.add (S.2.1.form hi S.2.1 hf (n := 1) d).1).add ((one 8).mid (S.2.2.2.2.form hi S.2.2.2.2 hf).1)
  have : ip 1 1 (R 0) (R 0) + S 0 + 8 * ip 1 1 (D 0) (D 0) + (ip 1 1 (R 1) (R 1) + S 1 + 8 * ip 1 1 (D 1) (D 1)) = twRes i := by
    rw [eS, eS]
    --> ⊢ ip 1 1 (R 0) (R 0) + ip 1 1 (R 0 ∘ Fin.castLE d) (R 0 ∘ Fin.castLE d) + 8 * ip 1 1 (D 0) (D 0) + (ip 1 1 (R 1) (R 1) + ip 1 1 (R 1 ∘ Fin.castLE d) (R 1 ∘ Fin.castLE d) + 8 * ip 1 1 (D 1) (D 1)) = twRes i
    exact ((M 0 two_pos).add (M 1 one_lt_two)).exact hi 0 fun w => by
      --> w : Pt i
      --> ⊢ w.form 0 30 30 0 + w.form 0 30 30 0 1 + ↑(8 * 281474976710656 ^ 8) * w.form 0 35 35 0 + (w.form 1 30 30 0 + w.form 1 30 30 0 1 + ↑(8 * 281474976710656 ^ 8) * w.form 1 35 35 0) = w.found 0
      simp only [Run.found, if_true, sum_range, Fin.sum_univ_two, Int.cast_mul, Int.cast_pow, Int.cast_ofNat]; /-> ⊢ … + 8 * 281474976710656 ^ 8 * w.form 0 35 35 0 + (… + 8 * 281474976710656 ^ 8 * w.form 1 35 35 0) = w.form (↑0) 30 30 0 + w.form (↑0) 30 30 0 1 + 8 * 281474976710656 ^ 8 * w.form (↑0) 35 35 0 + (w.form (↑1) 30 30 0 + w.form (↑1) 30 30 0 1 + 8 * 281474976710656 ^ 8 * w.form (↑1) 35 35 0) -/ rfl
  have pos {f g} (T : Ten (Leg i) (Bond i g) (Bond i f)) : 0 ≤ ip 1 1 T T := by simp only [ip, Pi.one_apply, ← sq]; /-> ⊢ 0 ≤ ∑ x, ∑ x_1, 1 * ∑ x_2, 1 * T x x_1 x_2 ^ 2 -/ positivity
  have S0 (f) : 0 ≤ S f := sum_nonneg fun _ _ => sum_nonneg fun _ _ => sq_nonneg _
  refine ⟨⟨pos _, pos _, S0 _, S0 _, ?_⟩, ?_⟩ <;> linarith only [this, S0 0, S0 1, pos (R 0), pos (R 1), pos (D 0), pos (D 1)]

lemma vac_eq {f κ B k T} (H : Rep (i := i) (g := 1 - f) (f := f) κ B T (·.feed k f)) (q s a b)
    (e : ∀ w : Pt i, w.form f k 0 0 1 1 = w.found q := by intro; rfl) (h : f < 2 ∧ q < 6 ∧ 13 + B < 1540 := by decide) :
    T ⟨0, s⟩ ⟨0, a⟩ ⟨0, b⟩ = twVal 72 κ i q 0 := by
  rw [← (H.vac hi h.1 s a b).exact hi q e h.2, show sg i f _ = 1 from (Zip.zipper_ok (small hi h.1).2.2).vac, mul_one]

theorem overlap (h : 0 < twOut0 0 i L) :
    ring L (gam (2 * i + 1) (hxDim i)) (sig (2 * i + 1) _) ⬝ᵥ ring L (gam (2 * i) _) (sig (2 * i) _) ∈
      Set.Icc (twOut0 0 i L) (twOut0 1 i L) := by
  have l := Side.odd hi
  --> l : Side (2 * i + 1) (hxDim i)
  have r := Side.even hi
  --> r : Side (2 * i) (hxDim i)
  obtain ⟨-, -, K, δ, -⟩ := stages hi two_pos
  --> K : Rep 300 405 (at_ i 0 (loop (gm i 0) (gm i (1 - 0)))) fun x => x.feed 32 0
  --> δ : Rep 300 406 (at_ i 0 (slack (gm i 0) (gm i (1 - 0))) (twVal 10 120 i 6 2)) fun x => x.feed 14 0
  obtain ⟨u, v, R, h1, h2, z, hu, hv⟩ := (good hi).ring ⟨0, r.d_pos⟩ ⟨0, l.chi_pos⟩ ⟨0, r.chi_pos⟩ (Blk.frob_le r) (res_le hi).2
  --> u v R : Fin (hxChi (2 * i + 1)) × Fin (hxChi (2 * i + 0)) → ℝ
  --> h1 : Half (gate (gm i 1) (gm i 0)) u v R (-twVal 10 120 i 6 2) (√(twRes i / 8 * chanFrobGam (2 * i + 0))) 0
  --> h2 : Half (kroneckerMap (fun x1 x2 => x1 * x2) (diagonal (sg i 1)) (diagonal (sg i 0))) v u 0 1 (√(twRes i / 8 * chanFrobGam (2 * i + 0))) 0
  --> z : |u ⬝ᵥ R| ≤ twRes i / 8 / 2 + |twVal 10 120 i 6 2 * ip (sg i 1) (sg i 0) (fun x => loop (gm i 0) (gm i 1) (sg i 0) (sg i 1) (corner i 1 0) (corner i 0 1) ⟨0, ⋯⟩) fun x => slack (gm i 0) (gm i 1) (sg i 0) (sg i 1) (corner i 1 0) (corner i 0 1) (twVal 10 120 i 6 2) ⟨0, ⋯⟩|
  --> hu : u (⟨0, ⋯⟩, ⟨0, ⋯⟩) = sg i 1 ⟨0, ⋯⟩ * sg i 0 ⟨0, ⋯⟩ * loop (gm i 0) (gm i 1) (sg i 0) (sg i 1) (corner i 1 0) (corner i 0 1) ⟨0, ⋯⟩ ⟨0, ⋯⟩ ⟨0, ⋯⟩
  --> hv : v (⟨0, ⋯⟩, ⟨0, ⋯⟩) = loop (gm i 0) (gm i 1) (sg i 0) (sg i 1) (corner i 1 0) (corner i 0 1) ⟨0, ⋯⟩ ⟨0, ⋯⟩ ⟨0, ⋯⟩
  have v0 := vac_eq hi K 5 r.d_pos l.chi_pos r.chi_pos
  --> v0 : at_ i 0 (loop (gm i 0) (gm i (1 - 0))) ⟨0, ⋯⟩ ⟨0, ⋯⟩ ⟨0, ⋯⟩ = twVal 72 300 i 5 0
  rw [show sg i 0 _ = 1 from (Zip.zipper_ok r).vac, show sg i 1 _ = 1 from (Zip.zipper_ok l).vac, one_mul, one_mul] at hu
  --> hu : u (⟨0, ⋯⟩, ⟨0, ⋯⟩) = …
  rw [ring_dot]
  --> ⊢ ((gate (gam (2 * i + 1) (hxDim i)) (gam (2 * i) (hxDim i)) * kroneckerMap (fun x1 x2 => x1 * x2) (diagonal …) (diagonal (sig (2 * i) (hxChi (2 * i))))) ^ L).trace ∈ …
  refine trace_mem (Chan.crude0 hi rfl rfl).1 (Chan.crude0 hi rfl rfl).2 h1 h2 (by simpa [mul_div_cancel₀, Cyl.len] using h1.res) ?_ ?_ (hu.trans v0) (hv.trans v0) h
  --> ⊢ Cyl.len (… *ᵥ R) + Cyl.len 0 ≤ chanOp0 i * √(twRes i / 8 * chanFrobGam (2 * i)) ∧ Cyl.len (gate (gam (2 * i + 1) (hxDim i)) (gam (2 * i) (hxDim i)) *ᵥ 0) + Cyl.len R ≤ chanOp0 i * √(twRes i / 8 * chanFrobGam (2 * i))
  · rw [mulVec_zero, show Cyl.len (0 : Bond i 1 × Bond i 0 → ℝ) = 0 by simp [Cyl.len], add_zero, zero_add]
    --> ⊢ … ≤ … ∧ Cyl.len R ≤ …
    exact .intro ((Chan.crude0 hi (o' := ⟨0, l.chi_pos⟩) (o := ⟨0, r.chi_pos⟩) rfl rfl).1.op2.apply h1.res)
      (h1.res.trans (le_mul_of_one_le_left (Real.sqrt_nonneg _) (le_max_right .. : 1 ≤ chanOp0 i)))
  --> ⊢ |u ⬝ᵥ R + -twVal 10 120 i 6 2 * v ⬝ᵥ 0| ≤ twRes i / 8 / 2 + |twVal 10 120 i 6 2 * twVal 72 600 i 2 0|
  rw [dotProduct_zero, mul_zero, add_zero, ← (K.form hi δ two_pos (n := 1) r.d_pos).2.exact hi 2 fun _ => rfl]
  --> ⊢ |u ⬝ᵥ R| ≤ twRes i / 8 / 2 + |twVal 10 120 i 6 2 * ip (sg i (1 - 0)) (sg i 0) (at_ i 0 (loop (gm i 0) (gm i (1 - 0))) ∘ Fin.castLE ⋯) (at_ i 0 (slack (gm i 0) (gm i (1 - 0))) (twVal 10 120 i 6 2) ∘ Fin.castLE ⋯)|
  exact z

theorem sandwich (h : 0 < twOut1 0 i L) :
    ring L (gam (2 * i + 1) (hxDim i)) (sig (2 * i + 1) _) ⬝ᵥ
        rowT L (vtx (2 * i) _) (vtx (2 * i + 1) _) *ᵥ ring L (gam (2 * i) _) (sig (2 * i) _) ∈
      Set.Icc (twOut1 0 i L) (twOut1 1 i L) := by
  have l := Side.odd hi
  --> l : Side (2 * i + 1) (hxDim i)
  have r := Side.even hi
  --> r : Side (2 * i) (hxDim i)
  have sym (f) : Hex.Sym (rounded i f) := fun _ _ _ => by simp only [rounded, twAt, max_comm, min_comm]
  have eta (f) (hf : f < 2) : sumSq (vtx (2 * i + (1 - f)) _ - rounded i f) * sumSq (gm i f) ≤ twEta i f := by
    simp only [twEta, sum_range, mul_one_div]
    --> ⊢ … ≤ (6 * ∑ i_1, ∑ i_2, ∑ i_3, if ↑i_1 ≤ ↑i_2 ∧ ↑i_2 ≤ ↑i_3 then (hxV (2 * i + (1 - f)) ↑i_1 ↑i_2 ↑i_3 - twBig 7 i (7 + f) (twAt ↑i_1 ↑i_2 ↑i_3) / 2 ^ 96) ^ 2 else 0) * chanFrobGam (2 * i + f) + 1e-58
    have V := (small hi (f := 1 - f) (by omega)).2.2.vertex
    --> V : Vertex (vtx (2 * i + (1 - f)) (hxDim i))
    refine le_add_of_le_of_nonneg (mul_le_mul (sum_sorted (fun a b c => ?_) fun a b c => ?_) (Blk.frob_le (small hi hf).2.2)
      (by unfold sumSq; positivity) (by positivity)) (by norm_num)
    --> a b c : Fin (hxDim i)
    --> ⊢ (vtx (2 * i + (1 - f)) (hxDim i) - rounded i f) a b c = (vtx (2 * i + (1 - f)) (hxDim i) - rounded i f) a c b
    · exact congrArg₂ (· - ·) (V.sym ..) (sym ..)
    --> a b c : Fin (hxDim i)
    --> ⊢ (vtx (2 * i + (1 - f)) (hxDim i) - rounded i f) a b c = (vtx (2 * i + (1 - f)) (hxDim i) - rounded i f) b a c
    · exact congrArg₂ (· - twVal 7 96 i _ ·) (V.swap a b c) (by unfold twAt; /-> ⊢ (max (↑a) (max ↑b ↑c) * 128 + max (min (↑a) (max ↑b ↑c)) (min ↑b ↑c)) * 128 + min (↑a) (min ↑b ↑c) = (max (↑b) (max ↑a ↑c) * 128 + max (min (↑b) (max ↑a ↑c)) (min ↑a ↑c)) * 128 + min (↑b) (min ↑a ↑c) -/ omega)
  --> eta : ∀ f < 2, sumSq (vtx (2 * i + (1 - f)) (hxDim i) - rounded i f) * sumSq (gm i f) ≤ twEta i f
  obtain ⟨u, v, r1, r2, h1, h2, hu, hv, e1, e2⟩ := (good hi).tetra r.vertex l.vertex (sym 0) (sym 1) le_rfl (le_max_of_le_right (eta 1 one_lt_two))
    le_rfl (le_max_of_le_left (eta 0 two_pos)) ⟨0, l.chi_pos⟩ ⟨0, r.d_pos⟩ ⟨0, r.chi_pos⟩
  --> u v r1 r2 : Fin (hxChi (2 * i + 1)) × Fin (hxDim i) × Fin (hxChi (2 * i + 0)) → ℝ
  --> hu : u (⟨0, ⋯⟩, ⟨0, ⋯⟩, ⟨0, ⋯⟩) = sg i 0 ⟨0, ⋯⟩ * trial (rounded i 1) (gm i 1) (sg i 1) (sg i 0) (corner i 0 1) (corner i 1 0) ⟨0, ⋯⟩ ⟨0, ⋯⟩ ⟨0, ⋯⟩
  --> hv : v (⟨0, ⋯⟩, ⟨0, ⋯⟩, ⟨0, ⋯⟩) = sg i 1 ⟨0, ⋯⟩ * trial (rounded i 0) (gm i 0) (sg i 0) (sg i 1) (corner i 1 0) (corner i 0 1) ⟨0, ⋯⟩ ⟨0, ⋯⟩ ⟨0, ⋯⟩
  --> e1 : ∑ x with x.2.1 = ⟨0, ⋯⟩, r1 x ^ 2 = ∑ a, ∑ b, resid (rounded i 1) (rounded i 0) (gm i 1) (gm i 0) (sg i 1) (sg i 0) (corner i 0 1) (corner i 1 0) ?m.323 ⟨0, ⋯⟩ a b ^ 2
  --> e2 : ∑ x with x.2.1 = ⟨0, ⋯⟩, r2 x ^ 2 = ∑ a, ∑ b, resid (rounded i 0) (rounded i 1) (gm i 0) (gm i 1) (sg i 0) (sg i 1) (corner i 1 0) (corner i 0 1) ?m.317 ⟨0, ⋯⟩ a b ^ 2
  rw [show sg i 0 _ = 1 from (Zip.zipper_ok r).vac, one_mul] at hu
  --> hu : u (⟨0, ⋯⟩, ⟨0, ⋯⟩, ⟨0, ⋯⟩) = …
  rw [show sg i 1 _ = 1 from (Zip.zipper_ok l).vac, one_mul] at hv
  --> hv : v (⟨0, ⋯⟩, ⟨0, ⋯⟩, ⟨0, ⋯⟩) = …
  rw [ring_rowT_ring]
  --> ⊢ ((kroneckerMap (fun x1 x2 => x1 * x2) (diagonal …) (gate (vtx (2 * i + 1) (hxDim i)) (gam (2 * i) (hxDim i))) * gate (gam (2 * i + 1) (hxDim i)) fun t => kroneckerMap (fun x1 x2 => x1 * x2) (vtx (2 * i) (hxDim i) t) (diagonal (sig (2 * i) (hxChi (2 * i))))) ^ L).trace ∈ …
  obtain ⟨C, off, leg⟩ := Chan.crude2 hi (o' := ⟨0, l.chi_pos⟩) (p := ⟨0, r.d_pos⟩) (o := ⟨0, r.chi_pos⟩) rfl rfl rfl
  --> C : Chan.Crude (kroneckerMap (fun x1 x2 => x1 * x2) (diagonal (sig (2 * i + 1) (hxChi (2 * i + 1)))) (gate (vtx (2 * i + 1) (hxDim i)) (gam (2 * i) (hxDim i)))) (gate (gam (2 * i + 1) (hxDim i)) fun t => kroneckerMap (fun x1 x2 => x1 * x2) (vtx (2 * i) (hxDim i) t) (diagonal (sig (2 * i) (hxChi (2 * i))))) (⟨0, ⋯⟩, ⟨0, ⋯⟩, ⟨0, ⋯⟩) (chanOff1 i) (chanOp1 i) (chanFrob1 i)
  have H := share (Cyl.len_nonneg _) (Cyl.len_nonneg _) h1.1.res h2.1.res (res_le hi).1
    ((leg _ (.inr rfl) r1).trans_eq (congrArg (fun x => _ * √(_ + x)) e1)) ((leg _ (.inl rfl) r2).trans_eq (congrArg (fun x => _ * √(_ + x)) e2))
  --> e1 : ∑ x with x.2.1 = ⟨0, ⋯⟩, r1 x ^ 2 = ∑ a, ∑ b, resid (rounded i 1) (rounded i 0) (gm i 1) (gm i 0) (sg i 1) (sg i 0) (corner i 0 1) (corner i 1 0) (twVal 10 156 i 6 1) ⟨0, ⋯⟩ a b ^ 2
  --> e2 : ∑ x with x.2.1 = ⟨0, ⋯⟩, r2 x ^ 2 = ∑ a, ∑ b, resid (rounded i 0) (rounded i 1) (gm i 0) (gm i 1) (sg i 0) (sg i 1) (corner i 1 0) (corner i 0 1) (twVal 10 156 i 6 0) ⟨0, ⋯⟩ a b ^ 2
  refine trace_mem C off h1.1 h2.1 H.1 H.2 (le_of_eq (congrArg _ ?_))
    (hu.trans (vac_eq hi (stages hi one_lt_two).1 4 _ _ _)) (hv.trans (vac_eq hi (stages hi two_pos).1 3 _ _ _)) h
  --> ⊢ u ⬝ᵥ r1 + twVal 10 0 i 6 3 / twVal 10 0 i 6 4 * v ⬝ᵥ r2 = twVal 72 948 i 1 0 / twVal 10 0 i 6 4
  have M (f) (hf : f < 2) := (dy_big 10 0 i 6 (3 + f)).mid ((stages hi hf).1.form hi (stages hi hf).2.1 hf).2
  --> M : ∀ f < 2, Mid (552 + 396 + 0) (7 + (13 + (13 + (725 + 524))) + 16 * 10) (twVal 10 0 i 6 (3 + f) * ip (sg i (1 - f)) (sg i f) (at_ i f (trial (rounded i f) (gm i f)) ∘ Fin.castLE ⋯) (at_ i f (resid (rounded i f) (rounded i (1 - f)) (gm i f) (gm i (1 - f))) (twVal 10 156 i 6 f) ∘ Fin.castLE ⋯)) fun w => ↑(big i 6 (3 + f) 10) * w.form f 25 30 1
  have e : _ * v ⬝ᵥ r2 + _ * u ⬝ᵥ r1 = twVal 72 948 i 1 0 := h1.2 ▸ h2.2 ▸
    ((M 0 two_pos).add (M 1 one_lt_two)).exact hi 1 fun w => by simp [Run.found, sum_range]
  --> e : twVal 10 0 i 6 (3 + 0) * v ⬝ᵥ r2 + twVal 10 0 i 6 (3 + 1) * u ⬝ᵥ r1 = twVal 72 948 i 1 0
  rw [← e, add_div, mul_div_cancel_left₀ _ (Out.Holds.weight i hi), add_comm, div_mul_eq_mul_div]

end Two

end

section -- Tube.Trial



/-! What Tube/Layer.nl checks. -/

namespace Tube
open Matrix Finset Hex Cyl Numerics1
open scoped Kronecker

variable {c w m : ℕ}

abbrev Pr (c w m : ℕ) := Ix c (tubePos w m 0) × Ix c (tubePos w m 1)

def At (c w m : ℕ) (p : ℕ → ℕ → Pr c w m) : Prop :=
  ∀ v < 2, ∀ k < tubeLen c v 0, tubeAt c v k (tubePos w m 0) = (p v k).1 ∧ tubeAt c v k (tubePos w m 1) = (p v k).2

variable [Tube.Layer.Holds]

theorem layer (hc : c < 6 * hxSlabs) (hw : w < 2) (p : ℕ → ℕ → Pr c w 0 × Pr c w 1)
    (h0 : At c w 0 fun v k => (p v k).1) (h1 : At c w 1 fun v k => (p v k).2)
    (u : ℕ → Pr c w 0 × Pr c w 1 → ℝ) (hu : ∀ v, u v = sp (tubeLen c v 0) (tubeX c v) (p v))
    (hd : tubeDot c (2 * (1 - w)) = u (1 - w) ⬝ᵥ u (1 - w)) (hR : len (u w) ≤ tubeR c) :
    len (G c w _ _ ⊗ₖ G c w _ _ *ᵥ u w - tubeNum c w • u (1 - w)) ≤ tubeNum c (2 + w) ∧
      |u w ⬝ᵥ G c w _ _ ⊗ₖ G c w _ _ *ᵥ u w - tubeNum c (4 + w)| ≤ tubeNum c 6 := by
  have H : tubeLayer c w = 1 := by convert Layer.Holds.layer (2 * (6 * hxSlabs - 1 - c) + w) (by omega) <;> omega
  unfold tubeLayer at H
  extract_lets -underBinder d t lg box B at_ X nX distX f size start entry C distC nC half full rest form at H
  --> d t : ℕ;  lg box : ℕ → ℕ → ℕ;  B : ℕ;  at_ : ℕ → ℕ → ℕ → ℕ → ℕ;  X nX : ℕ → ℕ;  distX : ℕ → ℕ → ℕ → ℕ
  --> f : ℕ → ℕ → ℕ → ℕ → ℝ;  size : ℕ;  start : ℕ → ℕ → ℕ;  entry : ℕ → ℕ → ℕ → ℕ;  C : ℕ → ℕ
  --> distC : ℕ → ℕ → ℕ → ℕ;  nC : ℕ → ℕ → ℝ;  half full : ℕ → ℕ → ℕ → ℝ;  rest : ℕ → ℕ → ℝ
  --> form : ℕ → ℕ → ℕ → ℝ
  --> H : (if (∀ m < t + 1, ∀ y < 2, ∀ b < box m y, ∀ a < box m y, nX (at_ m y b a) < 2305843009213693952) ∧ √(form w 1 1 - 2 * tubeNum c w * form (1 - w) 0 1 + tubeNum c w ^ 2 * tubeDot c (2 * (1 - w))) + rest 0 (tubeLen c w 1) ≤ tubeNum c (2 + w) ∧ |form w 0 0 - tubeNum c (4 + w)| + tubeR c * rest 1 (tubeLen c w 0) ≤ tubeNum c 6 then 1 else 0) = 1
  obtain ⟨H0, H1, H2⟩ := NL.of_ite H
  --> H0 : ∀ m < t + 1, ∀ y < 2, ∀ b < box m y, ∀ a < box m y, nX (at_ m y b a) < 2305843009213693952
  --> H1 : √(form w 1 1 - 2 * tubeNum c w * form (1 - w) 0 1 + tubeNum c w ^ 2 * tubeDot c (2 * (1 - w))) + rest 0 (tubeLen c w 1) ≤ tubeNum c (2 + w)
  --> H2 : |form w 0 0 - tubeNum c (4 + w)| + tubeR c * rest 1 (tubeLen c w 0) ≤ tubeNum c 6
  clear H
  have dX (p q n) : distX p q n = _ := dist_eq (fun p q => tubeSq (X p) (X q)) p q n
  --> dX : ∀ (p q n : ℕ), distX p q n = ∑ k ∈ range n, tubeSq (X (p + k)) (X (q + k))
  have dC (p q n) : distC p q n = _ := dist_eq (fun p q => tubeSq (C p) (C q)) p q n
  --> dC : ∀ (p q n : ℕ), distC p q n = ∑ k ∈ range n, tubeSq (C (p + k)) (C (q + k))
  let cut j g := if j = 0 then tubeN g else tubeBox c w g
  have slice {m y b g j} (e : tubeLeg c (tubePos w m y) = g) (hg : NL.Side (g / 2) d) (le : tubeBox c w g ≤ tubeN g) (ge : g % 2 = 1 ∨ tubeN g ≤ tubeBox c w g)
      (hb : b < tubeBox c w g) (hj : j < 2) (hm : m < t + 1) (hy : y < 2) (hB : box m y ≤ B) :
      let x := boxed (tubeN g) d (tubeBox c w g) d fun a s => tubeVal (X (at_ m y b a * d + s))
      f m y b 2 = len x ∧ len (boxed _ d (cut j g) d (fun a s => tubeT w g s a b) - x) ≤ f m y b j := by
    have : ∑ a ∈ range (tubeBox c w g), ∑ s ∈ range d, (tubeT w g s a b - tubeVal (tubeQ w g s a b)) ^ 2 =
        ∑ a ∈ range (tubeBox c w g), ∑ s ∈ range d, (tubeT w g s a b - tubeVal (X (at_ m y b a * d + s))) ^ 2 :=
      sum_congr rfl fun a ha => sum_congr rfl fun s hs => by
        --> a : ℕ;  ha : a ∈ range (tubeBox c w g);  s : ℕ;  hs : s ∈ range d
        --> ⊢ (tubeT w g s a b - tubeVal (tubeQ w g s a b)) ^ 2 = (tubeT w g s a b - tubeVal (X (at_ m y b a * d + s))) ^ 2
        simp only [X, at_, lg, divmod (mem_range.1 hs), divmod ((mem_range.1 ha).trans_le (by rwa [← e] : _ ≤ B)), divmod hy, divmod hm, e]
    simp only [f, box, lg, e, err_eq hg hb, this, hj.ne, one_ne_zero, if_true, if_false, cut]
    refine ⟨by simp [len_boxed le le_rfl, nX, sq_zero, sum_div], ?_⟩
    --> ⊢ len ((boxed (tubeN g) d (if j = 0 then tubeN g else tubeBox c w g) d fun a s => tubeT w g s a b) - …) ≤ √(∑ a ∈ range (tubeBox c w g), ∑ s ∈ range d, (tubeT w g s a b - tubeVal (X (at_ m y b a * d + s))) ^ 2 + if j = 0 then tubeTail w g d (tubeBox c w g) b else 0)
    split_ifs
    --> h✝ : j = 0
    --> ⊢ len ((boxed (tubeN g) d (tubeN g) d fun a s => tubeT w g s a b) - …) ≤ √(… + tubeTail w g d (tubeBox c w g) b)
    · grw [len_tail le, tail_le hb ge]
    --> h✝ : ¬j = 0  ⊢ len ((boxed (tubeN g) d (tubeBox c w g) d fun a s => tubeT w g s a b) - …) ≤ √(… + 0)
    · rw [boxed_sub, len_boxed le le_rfl, add_zero]
  have one {m m'} (hm : m < 2) (e : m * tubeTwo c w = m') (ht : m' < t + 1) (hs : box m' 0 * box m' 1 ≤ size)
      (hB : max (box m' 0) (box m' 1) ≤ B) {p} (hp : At c w m p) :
      ∃ (y : ℕ → Pr c w m → ℝ) (g : ℕ → ℕ → Pr c w m → ℝ), (∀ k z, G c w _ _ z (p w k) = g 0 k z) ∧
        (∀ i j, (if j ≤ i then half m' i j else half m' j i) = y i ⬝ᵥ y j) ∧ (∀ i, full m' i 2 = len (y i)) ∧
        (∀ v < 2, ∀ l < tubeLen c v 0, ∀ i, g 1 i (p v l) = g 0 i (p v l) ∧ tubeVal (C (start m' i +
          (tubePair c w m' 0 (tubeIdx c w v m l) * box m' 1 + tubePair c w m' 1 (tubeIdx c w v m l)))) = y i (p v l)) ∧
        ∀ j < 2, ∀ k < tubeLen c w 0, len (y (tubeIdx c w w m k)) + len (g j k - y (tubeIdx c w w m k)) ≤ full m' (tubeIdx c w w m k) j := by
    obtain ⟨q0, q1⟩ : tubePos w m 0 < 4 ∧ tubePos w m 1 < 4 := by unfold tubePos; /-> ⊢ (if w = 0 then 2 * m + 0 else m + 2 * 0) < 4 ∧ (if w = 0 then 2 * m + 1 else m + 2 * 1) < 4 -/ split <;> omega
    obtain ⟨l0, p0⟩ := e ▸ Layer.Holds.pairs c hc w hw m hm 0 two_pos
    --> l0 : tubeLeg c (tubePos w m' 0) = tubeLeg c (tubePos w m 0)
    --> p0 : ∀ v < 2, ∀ k < tubeLen c v 0, tubePair c w m' 0 (tubeIdx c w v m k) = tubeAt c v k (tubePos w m 0)
    obtain ⟨l1, p1⟩ := e ▸ Layer.Holds.pairs c hc w hw m hm 1 one_lt_two
    --> l1 : tubeLeg c (tubePos w m' 1) = tubeLeg c (tubePos w m 1)
    --> p1 : ∀ v < 2, ∀ k < tubeLen c v 0, tubePair c w m' 1 (tubeIdx c w v m k) = tubeAt c v k (tubePos w m 1)
    obtain ⟨b0, c0, a0⟩ := Layer.Holds.box c hc w hw _ q0
    --> b0 : tubeBox c w (tubeLeg c (tubePos w m 0)) ≤ tubeN (tubeLeg c (tubePos w m 0))
    --> c0 : tubeLeg c (tubePos w m 0) % 2 = 1 ∨ tubeN (tubeLeg c (tubePos w m 0)) ≤ tubeBox c w (tubeLeg c (tubePos w m 0))
    --> a0 : ∀ v < 2, ∀ k < tubeLen c v 0, tubeAt c v k (tubePos w m 0) < tubeBox c w (tubeLeg c (tubePos w m 0))
    obtain ⟨b1, c1, a1⟩ := Layer.Holds.box c hc w hw _ q1
    --> b1 : tubeBox c w (tubeLeg c (tubePos w m 1)) ≤ tubeN (tubeLeg c (tubePos w m 1))
    --> c1 : tubeLeg c (tubePos w m 1) % 2 = 1 ∨ tubeN (tubeLeg c (tubePos w m 1)) ≤ tubeBox c w (tubeLeg c (tubePos w m 1))
    --> a1 : ∀ v < 2, ∀ k < tubeLen c v 0, tubeAt c v k (tubePos w m 1) < tubeBox c w (tubeLeg c (tubePos w m 1))
    have B0 : box m' 0 = _ := congrArg (tubeBox c w) l0
    --> B0 : box m' 0 = tubeBox c w (tubeLeg c (tubePos w m 0))
    have B1 : box m' 1 = _ := congrArg (tubeBox c w) l1
    --> B1 : box m' 1 = tubeBox c w (tubeLeg c (tubePos w m 1))
    let y i : Pr c w m → ℝ := boxed _ _ (box m' 0) (box m' 1) fun a b => tubeVal (C (start m' i + (a * box m' 1 + b)))
    have dot (i j) : y i ⬝ᵥ y j = ∑ k ∈ range (box m' 0 * box m' 1), tubeVal (C (start m' i + k)) * tubeVal (C (start m' j + k)) := by
      rw [sum_mul_range, boxed_dot (B0.trans_le b0) (B1.trans_le b1)]
    have ny (i) : √(nC m' i) = len (y i) := by rw [len, ← len_sq, len_sq_dot, dot]; /-> ⊢ √(nC m' i) = √(∑ k ∈ range (box m' 0 * box m' 1), tubeVal (C (start m' i + k)) * tubeVal (C (start m' i + k))) -/ simp [nC, sq_zero, sum_div, sq]
    refine ⟨y, fun j k => boxed _ _ (cut j (lg m 0)) (cut j (lg m 1)) fun a b =>
      ∑ s ∈ range d, tubeT w (lg m 0) s a (p w k).1 * tubeT w (lg m 1) s b (p w k).2,
      by simp [G, gate, Matrix.sum_apply, leg, boxed, cut, lg, d, sum_range], fun i j => ?_, by simp [full, ny],
      fun v hv l hl i => ?_, fun j hj k hk => ?_⟩
    --> i j : ℕ  ⊢ (if j ≤ i then half m' i j else half m' j i) = y i ⬝ᵥ y j
    · have (i j) (h : j ≤ i) : half m' i j = y i ⬝ᵥ y j := by rw [dot, polar, ← dC]; /-> ⊢ half m' i j = (↑(∑ s ∈ range (box m' 0 * box m' 1), tubeSq (C (start m' i + s)) 2147483648) / 1152921504606846976 + ↑(∑ s ∈ range (box m' 0 * box m' 1), tubeSq (C (start m' j + s)) 2147483648) / 1152921504606846976 - ↑(distC (start m' i) (start m' j) (box m' 0 * box m' 1)) / 1152921504606846976) / 2 -/ exact if_pos h
      split_ifs with h
      --> h : j ≤ i  ⊢ half m' i j = y i ⬝ᵥ y j
      exacts [this _ _ h, (this _ _ (le_of_not_ge h)).trans (dotProduct_comm ..)]
    --> v : ℕ;  hv : v < 2;  l : ℕ;  hl : l < tubeLen c v 0;  i : ℕ  ⊢ (long)
    · have := And.intro (a0 v hv l hl) (a1 v hv l hl)
      --> this : tubeAt c v l (tubePos w m 0) < tubeBox c w (tubeLeg c (tubePos w m 0)) ∧ tubeAt c v l (tubePos w m 1) < tubeBox c w (tubeLeg c (tubePos w m 1))
      --> ⊢ (long)
      simp only [hp v hv l hl] at this
      --> this : ↑(p v l).1 < tubeBox c w (tubeLeg c (tubePos w m 0)) ∧ ↑(p v l).2 < tubeBox c w (tubeLeg c (tubePos w m 1))
      --> ⊢ (long)
      simp [y, boxed, cut, lg, B0, B1, p0 v hv l hl, p1 v hv l hl, hp v hv l hl, this]
    --> j : ℕ;  hj : j < 2;  k : ℕ;  hk : k < tubeLen c w 0
    --> ⊢ len (y (tubeIdx c w w m k)) + len ((fun j k => boxed (tubeN (tubeLeg c (tubePos w m 0))) (tubeN (tubeLeg c (tubePos w m 1))) (cut j (lg m 0)) (cut j (lg m 1)) fun a b => ∑ s ∈ range d, tubeT w (lg m 0) s a ↑(p w k).1 * tubeT w (lg m 1) s b ↑(p w k).2) j k - y (tubeIdx c w w m k)) ≤ full m' (tubeIdx c w w m k) j
    specialize a0 w hw k hk
    --> a0 : tubeAt c w k (tubePos w m 0) < tubeBox c w (tubeLeg c (tubePos w m 0))
    specialize a1 w hw k hk
    --> a1 : tubeAt c w k (tubePos w m 1) < tubeBox c w (tubeLeg c (tubePos w m 1))
    obtain ⟨s0, s1⟩ := slice l0 (side_leg hc q0) b0 c0 a0 hj ht two_pos (le_of_max_le_left hB)
    --> s0 : f m' 0 (tubeAt c w k (tubePos w m 0)) 2 = len (boxed (tubeN (tubeLeg c (tubePos w m 0))) d (tubeBox c w (tubeLeg c (tubePos w m 0))) d fun a s => tubeVal (X (at_ m' 0 (tubeAt c w k (tubePos w m 0)) a * d + s)))
    --> s1 : len ((boxed (tubeN (tubeLeg c (tubePos w m 0))) d (cut j (tubeLeg c (tubePos w m 0))) d fun a s => tubeT w (tubeLeg c (tubePos w m 0)) s a (tubeAt c w k (tubePos w m 0))) - boxed (tubeN (tubeLeg c (tubePos w m 0))) d (tubeBox c w (tubeLeg c (tubePos w m 0))) d fun a s => tubeVal (X (at_ m' 0 (tubeAt c w k (tubePos w m 0)) a * d + s))) ≤ f m' 0 (tubeAt c w k (tubePos w m 0)) j
    obtain ⟨s2, s3⟩ := slice l1 (side_leg hc q1) b1 c1 a1 hj ht one_lt_two (le_of_max_le_right hB)
    --> s2 : f m' 1 (tubeAt c w k (tubePos w m 1)) 2 = len (boxed (tubeN (tubeLeg c (tubePos w m 1))) d (tubeBox c w (tubeLeg c (tubePos w m 1))) d fun a s => tubeVal (X (at_ m' 1 (tubeAt c w k (tubePos w m 1)) a * d + s)))
    --> s3 : len ((boxed (tubeN (tubeLeg c (tubePos w m 1))) d (cut j (tubeLeg c (tubePos w m 1))) d fun a s => tubeT w (tubeLeg c (tubePos w m 1)) s a (tubeAt c w k (tubePos w m 1))) - boxed (tubeN (tubeLeg c (tubePos w m 1))) d (tubeBox c w (tubeLeg c (tubePos w m 1))) d fun a s => tubeVal (X (at_ m' 1 (tubeAt c w k (tubePos w m 1)) a * d + s))) ≤ f m' 1 (tubeAt c w k (tubePos w m 1)) j
    simp only [full, ny, hj.ne, if_false, p0 w hw k hk, p1 w hw k hk, s0, s2]
    grw [← mul_le_mul s1 (add_le_add_left s3 _) (add_nonneg (len_nonneg _) (len_nonneg _)) ((len_nonneg _).trans s1), ← mul_le_mul_of_nonneg_left s3 (len_nonneg _)]
    simp only [← (hp w hw k hk).1, ← (hp w hw k hk).2, ← join_boxed]
    refine add_le_add le_rfl (le_add_of_le_add_left (len_join_sub ..) ?_)
    --> ⊢ len (join (boxed (tubeN (tubeLeg c (tubePos w m 0))) d (tubeBox c w (tubeLeg c (tubePos w m 0))) d fun a s => tubeVal (X (at_ m' 0 (tubeAt c w k (tubePos w m 0)) a * d + s))) (boxed (tubeN (tubeLeg c (tubePos w m 1))) d (tubeBox c w (tubeLeg c (tubePos w m 1))) d fun a s => tubeVal (X (at_ m' 1 (tubeAt c w k (tubePos w m 1)) a * d + s))) - y (tubeIdx c w w m k)) ≤ √↑(box m' 0 * box m' 1) / 1073741824
    simp only [y, B0, B1, join_boxed, boxed_sub] at hs ⊢
    --> hs : tubeBox c w (tubeLeg c (tubePos w m 0)) * tubeBox c w (tubeLeg c (tubePos w m 1)) ≤ size
    --> ⊢ (long)
    refine len_boxed_le b0 b1 (by norm_num) fun a ha b hb => ?_
    --> a : ℕ;  ha : a < tubeBox c w (tubeLeg c (tubePos w m 0));  b : ℕ
    --> hb : b < tubeBox c w (tubeLeg c (tubePos w m 1))
    --> ⊢ |∑ s ∈ range d, … * tubeVal (X (at_ m' 1 (tubeAt c w k (tubePos w m 1)) b * d + s)) - tubeVal (C (start m' (tubeIdx c w w m k) + (a * tubeBox c w (tubeLeg c (tubePos w m 1)) + b)))| ≤ 1073741824⁻¹
    have lt := (Nat.mul_add_lt_mul_of_lt_of_lt ha hb).trans_le hs
    --> lt : tubeBox c w (tubeLeg c (tubePos w m 1)) * a + b < size
    rw [mul_comm] at lt
    --> lt : a * tubeBox c w (tubeLeg c (tubePos w m 1)) + b < size
    simp only [C, start, divmod lt, divmod ht, entry, B0, B1, divmod hb,
      Nat.mod_eq_of_lt ha, p0 w hw k hk, p1 w hw k hk]
    --> ⊢ |… - tubeVal ((nX (at_ m' 0 (tubeAt c w k (tubePos w m 0)) a) + nX (at_ m' 1 (tubeAt c w k (tubePos w m 1)) b) + 4611686018427387904 - distX (at_ m' 0 (tubeAt c w k (tubePos w m 0)) a * d) (at_ m' 1 (tubeAt c w k (tubePos w m 1)) b * d) d) / 2147483648)| ≤ 1073741824⁻¹
    exact entry_near (H0 _ ht 0 two_pos _ (B0 ▸ a0) _ (B0 ▸ ha)) (H0 _ ht 1 one_lt_two _ (B1 ▸ a1) _ (B1 ▸ hb)) (dX ..) rfl rfl
  obtain ⟨y0, g0, G0, Q0, N0, K0, E0⟩ := one two_pos (zero_mul _) t.succ_pos (le_max_left ..) (le_max_left ..) h0
  --> y0 : ℕ → Pr c w 0 → ℝ;  g0 : ℕ → ℕ → Pr c w 0 → ℝ
  --> G0 : ∀ (k : ℕ) (z : Ix c (tubePos w 0 0) × Ix c (tubePos w 0 1)), G c w (tubePos w 0 0) (tubePos w 0 1) z (p w k).1 = g0 0 k z
  --> Q0 : ∀ (i j : ℕ), (if j ≤ i then half 0 i j else half 0 j i) = y0 i ⬝ᵥ y0 j
  --> N0 : ∀ (i : ℕ), full 0 i 2 = len (y0 i)
  --> K0 : ∀ v < 2, ∀ l < tubeLen c v 0, ∀ (i : ℕ), g0 1 i (p v l).1 = g0 0 i (p v l).1 ∧ tubeVal (C (start 0 i + (tubePair c w 0 0 (tubeIdx c w v 0 l) * box 0 1 + tubePair c w 0 1 (tubeIdx c w v 0 l)))) = y0 i (p v l).1
  --> E0 : ∀ j < 2, ∀ k < tubeLen c w 0, len (y0 (tubeIdx c w w 0 k)) + len (g0 j k - y0 (tubeIdx c w w 0 k)) ≤ full 0 (tubeIdx c w w 0 k) j
  obtain ⟨y1, g1, G1, Q1, N1, K1, E1⟩ := one (m' := t) one_lt_two (one_mul _) t.lt_succ_self (le_max_right ..) (le_max_right ..) h1
  --> y1 : ℕ → Pr c w 1 → ℝ;  g1 : ℕ → ℕ → Pr c w 1 → ℝ
  --> G1 : ∀ (k : ℕ) (z : Ix c (tubePos w 1 0) × Ix c (tubePos w 1 1)), G c w (tubePos w 1 0) (tubePos w 1 1) z (p w k).2 = g1 0 k z
  --> Q1 : ∀ (i j : ℕ), (if j ≤ i then half t i j else half t j i) = y1 i ⬝ᵥ y1 j
  --> N1 : ∀ (i : ℕ), full t i 2 = len (y1 i)
  --> K1 : ∀ v < 2, ∀ l < tubeLen c v 0, ∀ (i : ℕ), g1 1 i (p v l).2 = g1 0 i (p v l).2 ∧ tubeVal (C (start t i + (tubePair c w t 0 (tubeIdx c w v 1 l) * box t 1 + tubePair c w t 1 (tubeIdx c w v 1 l)))) = y1 i (p v l).2
  --> E1 : ∀ j < 2, ∀ k < tubeLen c w 0, len (y1 (tubeIdx c w w 1 k)) + len (g1 j k - y1 (tubeIdx c w w 1 k)) ≤ full t (tubeIdx c w w 1 k) j
  have le := (Layer.Holds.runs c hc w hw).1
  --> le : tubeRuns c w 1 ≤ tubeRuns c w 0
  let Y n := ∑ k ∈ range (tubeLen c w n), tubeX c w k • tens (y0 (tubeIdx c w w 0 k)) (y1 (tubeIdx c w w 1 k))
  let Z j := ∑ k ∈ range (tubeLen c w 0), tubeX c w k • tens (g0 j k) (g1 j k)
  have hZ {j n} (hj : j < 2) (hn : tubeRuns c w n ≤ tubeRuns c w 0) : len (Z j - Y n) ≤ rest j (tubeLen c w n) := by
    simp only [rest, N0, N1, ← len_tens]
    --> ⊢ len (Z j - Y n) ≤ ∑ x ∈ range (tubeLen c w 0), |tubeX c w x| * (full 0 (tubeIdx c w w 0 x) j * full t (tubeIdx c w w 1 x) j - if x < tubeLen c w n then len (tens (y0 (tubeIdx c w w 0 x)) (y1 (tubeIdx c w w 1 x))) else 0)
    exact len_rest (ptr_mono hn) fun k hk => close_tens (E0 j hj k hk) (E1 j hj k hk)
  have hF {v n} (hv : v < 2) (hn : tubeRuns c w n ≤ tubeRuns c w 0) : form v 0 n = u v ⬝ᵥ Y n := by
    rw [hu, sp_dot]
    --> ⊢ form v 0 n = ∑ k ∈ range (tubeLen c v 0), tubeX c v k * Y n (p v k)
    refine sum_congr rfl fun k hk => congrArg _ ?_
    --> k : ℕ;  hk : k ∈ range (tubeLen c v 0)  ⊢ (long)
    simp only [if_true, K0 v hv k (mem_range.1 hk), K1 v hv k (mem_range.1 hk), Y, Finset.sum_apply]
    --> ⊢ ∑ x ∈ range (tubeRuns c w n), y0 (tubeIdx c w w 0 (tubePtr c w x)) (p v k).1 * ∑ x_1 ∈ range (tubeRun c w x), y1 (tubeIdx c w w 1 (tubePtr c w x + x_1)) (p v k).2 * tubeX c w (tubePtr c w x + x_1) = ∑ c_1 ∈ range (tubeLen c w n), (tubeX c w c_1 • tens (y0 (tubeIdx c w w 0 c_1)) (y1 (tubeIdx c w w 1 c_1))) (p v k)
    exact image_eq hc hw hn (y0 · _) fun l => y1 (tubeIdx c w w 1 l) _
  have hQ : form w 1 1 = Y 1 ⬝ᵥ Y 1 := by
    rw [sum_dotProduct]
    --> ⊢ form w 1 1 = ∑ i ∈ range (tubeLen c w 1), tubeX c w i • tens (y0 (tubeIdx c w w 0 i)) (y1 (tubeIdx c w w 1 i)) ⬝ᵥ Y 1
    refine sum_congr rfl fun k hk => ?_
    --> k : ℕ;  hk : k ∈ range (tubeLen c w 1)  ⊢ (long)
    rw [smul_dotProduct, smul_eq_mul]
    refine congrArg _ ?_
    simp only [one_ne_zero, if_false, Q0, Q1, Y, dotProduct_sum, dotProduct_smul, tens_dot]
    --> ⊢ ∑ x ∈ range (tubeRuns c w 1), y0 (tubeIdx c w w 0 k) ⬝ᵥ y0 (tubeIdx c w w 0 (tubePtr c w x)) * ∑ x_1 ∈ range (tubeRun c w x), y1 (tubeIdx c w w 1 k) ⬝ᵥ y1 (tubeIdx c w w 1 (tubePtr c w x + x_1)) * tubeX c w (tubePtr c w x + x_1) = ∑ x ∈ range (tubeLen c w 1), tubeX c w x • (y0 (tubeIdx c w w 0 k) ⬝ᵥ y0 (tubeIdx c w w 0 x) * y1 (tubeIdx c w w 1 k) ⬝ᵥ y1 (tubeIdx c w w 1 x))
    exact image_eq hc hw le (_ ⬝ᵥ y0 ·) fun l => _ ⬝ᵥ y1 (tubeIdx c w w 1 l)
  have e : G c w _ _ ⊗ₖ G c w _ _ *ᵥ u w = Z 0 := by simp only [hu, mulVec_sp, kroneckerMap_apply, G0, G1]; /-> ⊢ (∑ x ∈ range (tubeLen c w 0), tubeX c w x • fun x_1 => g0 0 x x_1.1 * g1 0 x x_1.2) = Z 0 -/ rfl
  --> e : kroneckerMap (fun x1 x2 => x1 * x2) (G c w (tubePos w 0 0) (tubePos w 0 1)) (G c w (tubePos w 1 0) (tubePos w 1 1)) *ᵥ u w = Z 0
  have e' : u w ⬝ᵥ Z 0 = u w ⬝ᵥ Z 1 := by
    simp only [hu, sp_dot]
    --> ⊢ ∑ k ∈ range (tubeLen c w 0), tubeX c w k * Z 0 (p w k) = ∑ k ∈ range (tubeLen c w 0), tubeX c w k * Z 1 (p w k)
    exact sum_congr rfl fun k hk => by simp only [Z, Finset.sum_apply, Pi.smul_apply, tens, K0 w hw k (mem_range.1 hk), K1 w hw k (mem_range.1 hk)]
  rw [hQ, hF (by omega) le, hd] at H1
  --> H1 : √(Y 1 ⬝ᵥ Y 1 - 2 * tubeNum c w * u (1 - w) ⬝ᵥ Y 1 + tubeNum c w ^ 2 * u (1 - w) ⬝ᵥ u (1 - w)) + rest 0 (tubeLen c w 1) ≤ tubeNum c (2 + w)
  rw [hF hw le_rfl, add_comm] at H2
  --> H2 : tubeR c * rest 1 (tubeLen c w 0) + |u w ⬝ᵥ Y 0 - tubeNum c (4 + w)| ≤ tubeNum c 6
  rw [e, e']
  --> ⊢ len (Z 0 - tubeNum c w • u (1 - w)) ≤ tubeNum c (2 + w) ∧ |u w ⬝ᵥ Z 1 - tubeNum c (4 + w)| ≤ tubeNum c 6
  refine ⟨(le_add_of_le_add_left (len_res ..) (hZ two_pos le)).trans H1, (le_add_of_le_add_right (abs_sub_le ..) ?_).trans H2⟩
  --> ⊢ |u w ⬝ᵥ Z 1 - u w ⬝ᵥ Y 0| ≤ tubeR c * rest 1 (tubeLen c w 0)
  rw [← dotProduct_sub]
  --> ⊢ |u w ⬝ᵥ (Z 1 - Y 0)| ≤ tubeR c * rest 1 (tubeLen c w 0)
  exact (abs_dot_le ..).trans (len_mul_le hR (hZ one_lt_two le_rfl))

theorem trial (hc : c < 6 * hxSlabs) : ∃ (o : St c) (u v : St c → ℝ), (o.1.1.val = 0 ∧ o.1.2.val = 0 ∧ o.2.1.val = 0 ∧ o.2.2.val = 0) ∧
    Chan.Trial (F1 c) (F2 c) o u v (tubeNum c 0) (tubeNum c 1) (tubeNum c 2) (tubeNum c 3) (tubeR c) (tubeGet c 1 0 0 0 0)
      (tubeNum c 4) (tubeNum c 5) (tubeDot c 1) (tubeNum c 6) := by
  have := leg_pos hc 0
  --> this : NeZero (tubeN (tubeLeg c 0))
  have := leg_pos hc 1
  --> this : NeZero (tubeN (tubeLeg c 1))
  have := leg_pos hc 2
  --> this : NeZero (tubeN (tubeLeg c 2))
  have := leg_pos hc 3
  --> this : NeZero (tubeN (tubeLeg c 3))
  have ex (q) (hq : q < 4 := by decide) : ∃ p : ℕ → ℕ → Ix c q, ∀ v < 2, ∀ k < tubeLen c v 0, tubeAt c v k q = p v k :=
    have := leg_pos hc q hq
    have ⟨b, _, a⟩ := Layer.Holds.box c hc 0 two_pos q hq
    ⟨fun v k => Fin.ofNat _ (tubeAt c v k q), fun v hv k hk => (Nat.mod_eq_of_lt ((a v hv k hk).trans_le b)).symm⟩
  obtain ⟨⟨p0, h0⟩, ⟨p1, h1⟩, ⟨p2, h2⟩, p3, h3⟩ := And.intro (ex 0) (And.intro (ex 1) (And.intro (ex 2) (ex 3)))
  --> p0 : ℕ → ℕ → Ix c 0;  h0 : ∀ v < 2, ∀ k < tubeLen c v 0, tubeAt c v k 0 = ↑(p0 v k)
  --> p1 : ℕ → ℕ → Ix c 1;  h1 : ∀ v < 2, ∀ k < tubeLen c v 0, tubeAt c v k 1 = ↑(p1 v k)
  --> p2 : ℕ → ℕ → Ix c 2;  h2 : ∀ v < 2, ∀ k < tubeLen c v 0, tubeAt c v k 2 = ↑(p2 v k)
  --> p3 : ℕ → ℕ → Ix c 3;  h3 : ∀ v < 2, ∀ k < tubeLen c v 0, tubeAt c v k 3 = ↑(p3 v k)
  let u v := sp (tubeLen c v 0) (tubeX c v) fun k => ((p0 v k, p1 v k), p2 v k, p3 v k)
  have get (v) (hv : v < 2) (z : St c) : tubeGet c v z.1.1 z.1.2 z.2.1 z.2.2 = u v z :=
    (get_eq hc hv ..).trans <| sum_congr rfl fun k hk => by simp [Prod.ext_iff, Fin.ext_iff, and_assoc, h0 v hv, h1 v hv, h2 v hv, h3 v hv, mem_range.1 hk]
  have dot (j) (hj : j / 2 < 2 := by decide) : tubeDot c j = u (j / 2) ⬝ᵥ u (min j 1) := by
    rw [sp_dot]
    --> ⊢ tubeDot c j = ∑ k ∈ range (tubeLen c (j / 2) 0), tubeX c (j / 2) k * u (min j 1) ((p0 (j / 2) k, p1 (j / 2) k), p2 (j / 2) k, p3 (j / 2) k)
    exact sum_congr rfl fun k hk => by simp only [← get (min j 1) (by omega), h0 _ hj, h1 _ hj, h2 _ hj, h3 _ hj, mem_range.1 hk]
  have R0 : len (u 0) ≤ tubeR c := Real.le_sqrt_of_sq_le (((len_sq_dot _).trans (dot 0).symm).trans_le (le_max_left ..))
  have R1 : len (u 1) ≤ tubeR c := Real.le_sqrt_of_sq_le (((len_sq_dot _).trans (dot 2).symm).trans_le (le_max_right ..))
  have l0 := layer hc two_pos (fun v k => ((p0 v k, p1 v k), p2 v k, p3 v k)) (fun v hv k hk => ⟨h0 v hv k hk, h1 v hv k hk⟩)
    (fun v hv k hk => ⟨h2 v hv k hk, h3 v hv k hk⟩) u (fun _ => rfl) (dot 2) R0
  --> l0 : len (kroneckerMap (fun x1 x2 => x1 * x2) (G c 0 (tubePos 0 0 0) (tubePos 0 0 1)) (G c 0 (tubePos 0 1 0) (tubePos 0 1 1)) *ᵥ u 0 - tubeNum c 0 • u (1 - 0)) ≤ tubeNum c (2 + 0) ∧ |u 0 ⬝ᵥ kroneckerMap (fun x1 x2 => x1 * x2) (G c 0 (tubePos 0 0 0) (tubePos 0 0 1)) (G c 0 (tubePos 0 1 0) (tubePos 0 1 1)) *ᵥ u 0 - tubeNum c (4 + 0)| ≤ tubeNum c 6
  let π := Equiv.prodProdProdComm (Ix c 0) (Ix c 1) (Ix c 2) (Ix c 3)
  have l1 := layer hc one_lt_two (fun v k => ((p0 v k, p2 v k), p1 v k, p3 v k)) (fun v hv k hk => ⟨h0 v hv k hk, h2 v hv k hk⟩)
    (fun v hv k hk => ⟨h1 v hv k hk, h3 v hv k hk⟩) (fun v => u v ∘ π.symm)
    (fun _ => funext fun z => by simp only [u, sp, Function.comp]; congr! 2; /-> z : Pr c 1 0 × Pr c 1 1;  a✝ : x✝ ∈ range (tubeLen c x✝¹ 0)  ⊢ π.symm z = ((p0 x✝¹ x✝, p1 x✝¹ x✝), p2 x✝¹ x✝, p3 x✝¹ x✝) ↔ z = ((p0 x✝¹ x✝, p2 x✝¹ x✝), p1 x✝¹ x✝, p3 x✝¹ x✝) -/ exact π.symm_apply_eq)
    ((dot 0).trans (π.symm.sum_comp _).symm) (by rwa [len, ← π.symm.sum_comp] at R1)
  --> l1 : len (kroneckerMap (fun x1 x2 => x1 * x2) (G c 1 (tubePos 1 0 0) (tubePos 1 0 1)) (G c 1 (tubePos 1 1 0) (tubePos 1 1 1)) *ᵥ u 1 ∘ ⇑π.symm - tubeNum c 1 • u (1 - 1) ∘ ⇑π.symm) ≤ tubeNum c (2 + 1) ∧ |u 1 ∘ ⇑π.symm ⬝ᵥ kroneckerMap (fun x1 x2 => x1 * x2) (G c 1 (tubePos 1 0 0) (tubePos 1 0 1)) (G c 1 (tubePos 1 1 0) (tubePos 1 1 1)) *ᵥ u 1 ∘ ⇑π.symm - tubeNum c (4 + 1)| ≤ tubeNum c 6
  have e : F2 c *ᵥ u 1 = _ := submatrix_mulVec_equiv ..
  --> e : F2 c *ᵥ u 1 = (kroneckerMap (fun x1 x2 => x1 * x2) (G c 1 0 2) (G c 1 1 3) *ᵥ u 1 ∘ ⇑(Equiv.prodProdProdComm (Ix c 0) (Ix c 1) (Ix c 2) (Ix c 3)).symm) ∘ ⇑(Equiv.prodProdProdComm (Ix c 0) (Ix c 1) (Ix c 2) (Ix c 3))
  refine ⟨0, u 0, u 1, by simp, l0.1, ?_, R0, R1, ?_, l0.2, ?_, ?_⟩
  --> ⊢ len (F2 c *ᵥ u 1 - tubeNum c 1 • u 0) ≤ tubeNum c 3
  · rw [e, len, ← π.symm.sum_comp]; /-> ⊢ √(∑ i, ((kroneckerMap (fun x1 x2 => x1 * x2) (G c 1 0 2) (G c 1 1 3) *ᵥ u 1 ∘ ⇑(Equiv.prodProdProdComm (Ix c 0) (Ix c 1) (Ix c 2) (Ix c 3)).symm) ∘ ⇑(Equiv.prodProdProdComm (Ix c 0) (Ix c 1) (Ix c 2) (Ix c 3)) - tubeNum c 1 • u 0) (π.symm i) ^ 2) ≤ tubeNum c 3 -/ exact l1.1
  --> ⊢ tubeGet c 1 0 0 0 0 ≤ |u 1 0|
  · simp [← get, le_abs_self]
  --> ⊢ |u 1 ⬝ᵥ F2 c *ᵥ u 1 - tubeNum c 5| ≤ tubeNum c 6
  · rw [e, dotProduct, ← π.symm.sum_comp]; /-> ⊢ |∑ i, u 1 (π.symm i) * ((kroneckerMap (fun x1 x2 => x1 * x2) (G c 1 0 2) (G c 1 1 3) *ᵥ u 1 ∘ ⇑(Equiv.prodProdProdComm (Ix c 0) (Ix c 1) (Ix c 2) (Ix c 3)).symm) ∘ ⇑(Equiv.prodProdProdComm (Ix c 0) (Ix c 1) (Ix c 2) (Ix c 3))) (π.symm i) - tubeNum c 5| ≤ tubeNum c 6 -/ exact l1.2
  --> ⊢ |u 0 ⬝ᵥ u 1 - tubeDot c 1| ≤ tubeNum c 6
  · simpa [dot 1] using (abs_nonneg _).trans l0.2

end Tube

end

section -- Tube.Rows




/-! Double rows, and the gap from their Frobenius products. -/

namespace Tube
open Matrix Finset Hex Cyl
open scoped Kronecker

variable {P ι κ ι' κ' : Type*} [Fintype P] [Fintype ι] [Fintype κ] [Fintype ι'] [Fintype κ']

def ip (A B : Matrix ι ι ℝ) : ℝ := ∑ p : ι × ι, A p.1 p.2 * B p.1 p.2

lemma ip_outer (x y : ι → ℝ) : ip (vecMulVec x y) (vecMulVec x y) = (∑ i, x i ^ 2) * ∑ i, y i ^ 2 := by
  simp only [ip, vecMulVec_apply, ← sq, mul_pow, sum_mul_sum, Fintype.sum_prod_type]

theorem near_of_ip {A B : Matrix ι ι ℝ} {r y : ι → ℝ} {a b c x : ℝ} (hB : B = vecMulVec r y) (x0 : 0 ≤ x)
    (ha : ip A A ≤ a) (hb : b ≤ ip A B) (hc : ip B B ≤ c) : NearLine A r √(a - 2 * x * b + x ^ 2 * c) := by
  refine (Chan.nearLine_iff (by positivity)).2 fun z => ⟨x * y ⬝ᵥ z, ?_⟩
  --> z : ι → ℝ  ⊢ len (A *ᵥ z - (x * y ⬝ᵥ z) • r) ≤ √(a - 2 * x * b + x ^ 2 * c) * len z
  rw [mul_smul, ← outer_mulVec, ← hB, ← smul_mulVec, ← sub_mulVec]
  --> ⊢ len ((A - x • B) *ᵥ z) ≤ √(a - 2 * x * b + x ^ 2 * c) * len z
  refine (OpLe.of_frob (Real.sqrt_le_sqrt ?_)).le z
  --> ⊢ ∑ i, (fun p => (A - x • B) p.1 p.2) i ^ 2 ≤ a - 2 * x * b + x ^ 2 * c
  grw [← ha, hb, ← hc]
  --> ⊢ ∑ i, (fun p => (A - x • B) p.1 p.2) i ^ 2 ≤ ip A A - 2 * x * ip A B + x ^ 2 * ip B B
  simp only [ip, mul_sum, ← sum_sub_distrib, ← sum_add_distrib]
  --> ⊢ ∑ x_1, (A - x • B) x_1.1 x_1.2 ^ 2 ≤ ∑ x_1, (A x_1.1 x_1.2 * A x_1.1 x_1.2 - 2 * x * (A x_1.1 x_1.2 * B x_1.1 x_1.2) + x ^ 2 * (B x_1.1 x_1.2 * B x_1.1 x_1.2))
  exact sum_le_sum fun _ _ => by simp; /-> x✝¹ : ι × ι;  x✝ : x✝¹ ∈ univ  ⊢ (A x✝¹.1 x✝¹.2 - x * B x✝¹.1 x✝¹.2) ^ 2 ≤ A x✝¹.1 x✝¹.2 * A x✝¹.1 x✝¹.2 - 2 * x * (A x✝¹.1 x✝¹.2 * B x✝¹.1 x✝¹.2) + x ^ 2 * (B x✝¹.1 x✝¹.2 * B x✝¹.1 x✝¹.2) -/ linarith

lemma near_perm {A : Matrix ι ι ℝ} {r : ι → ℝ} {ν : ℝ} (h : NearLine A r ν) (e : ι ≃ ι) : NearLine (A.submatrix id e) r ν :=
  fun x => by simpa [submatrix_mulVec_equiv, e.symm.sum_comp (x · ^ 2)] using h (x ∘ e.symm)

lemma frob_perm (A : Matrix ι ι ℝ) (e : ι ≃ ι) : frob (A.submatrix id e) = √(ip A A) :=
  congrArg _ (Fintype.sum_equiv (.prodCongr (.refl _) e) _ _ fun _ => sq _)

variable [DecidableEq P] [DecidableEq ι] [DecidableEq κ] [DecidableEq ι'] [DecidableEq κ'] {L : ℕ}

theorem near_of_gram {T : Matrix ι ι ℝ} {r : ι → ℝ} {ν : ℝ} (h : NearLine (T * Tᵀ) r ν) (ν0 : 0 ≤ ν) : NearLine T r √ν := by
  refine fun x => ⟨(r ⬝ᵥ r)⁻¹ * r ⬝ᵥ T *ᵥ x, ?_⟩
  --> x : ι → ℝ  ⊢ ∑ a, (T *ᵥ x - ((r ⬝ᵥ r)⁻¹ * r ⬝ᵥ T *ᵥ x) • r) a ^ 2 ≤ √ν ^ 2 * ∑ a, x a ^ 2
  have o : r ⬝ᵥ perp r *ᵥ T *ᵥ x = 0 := by
    by_cases h : r ⬝ᵥ r = 0
    --> h : r ⬝ᵥ r = 0
    · rw [dotProduct_self_eq_zero.1 h, zero_dotProduct]
    --> h : ¬r ⬝ᵥ r = 0
    · rw [perp_mulVec, dotProduct_sub, dotProduct_smul, smul_eq_mul]; /-> ⊢ r ⬝ᵥ T *ᵥ x - (r ⬝ᵥ r)⁻¹ * r ⬝ᵥ T *ᵥ x * r ⬝ᵥ r = 0 -/ field
  rw [← perp_mulVec, Real.sq_sqrt ν0, ← len_sq, ← len_sq]
  --> ⊢ len (perp r *ᵥ T *ᵥ x) ^ 2 ≤ ν * len x ^ 2
  have e := perp_mulVec r (T *ᵥ x)
  --> e : perp r *ᵥ T *ᵥ x = T *ᵥ x - ((r ⬝ᵥ r)⁻¹ * r ⬝ᵥ T *ᵥ x) • r
  generalize perp r *ᵥ T *ᵥ x = z at *
  --> z : ι → ℝ;  o : r ⬝ᵥ z = 0;  e : z = T *ᵥ x - ((r ⬝ᵥ r)⁻¹ * r ⬝ᵥ T *ᵥ x) • r
  --> ⊢ len z ^ 2 ≤ ν * len x ^ 2
  obtain ⟨c, hc⟩ := (Chan.nearLine_iff ν0).1 h z
  --> c : ℝ;  hc : len ((T * Tᵀ) *ᵥ z - c • r) ≤ ν * len z
  have k (x) (c : ℝ) : z ⬝ᵥ (T *ᵥ x - c • r) = z ᵥ* T ⬝ᵥ x := by simp [dotProduct_comm z r, o, dotProduct_mulVec]
  have h1 := (le_of_abs_le (abs_dot_le z _)).trans (len_mul_le le_rfl hc)
  --> h1 : z ⬝ᵥ ((T * Tᵀ) *ᵥ z - c • r) ≤ len z * (ν * len z)
  rw [← mulVec_mulVec, k, mulVec_transpose, ← len_sq_dot] at h1
  --> h1 : len (z ᵥ* T) ^ 2 ≤ len z * (ν * len z)
  have h2 := pow_le_pow_left₀ (abs_nonneg _) (abs_dot_le (z ᵥ* T) x) 2
  --> h2 : |z ᵥ* T ⬝ᵥ x| ^ 2 ≤ (len (z ᵥ* T) * len x) ^ 2
  grw [← k, ← e, ← len_sq_dot, sq_abs, mul_pow, h1] at h2
  --> h2 : (len z ^ 2) ^ 2 ≤ len z * (ν * len z) * len x ^ 2
  exact le_of_sq_le_sq (by linarith [sq_nonneg (len z ^ 2 - ν * len x ^ 2)]) (by positivity)

def row (L : ℕ) (X Y : Ten P ι ι) : Matrix (Fin L → P) (Fin L → P) ℝ :=
  of fun t s => trace (List.ofFn fun i => X (s i) * Y (t i)).prod

omit [DecidableEq P] in
lemma row_mul (X Y : Ten P ι ι) (X' Y' : Ten P κ κ) (t s) :
    (row L X Y * (row L X' Y')ᵀ) t s = trace (List.ofFn fun i => gate X X' * Y (t i) ⊗ₖ Y' (s i)).prod :=
  (First.sum_trace_mul (fun i m => X m * Y (t i)) fun i m => X' m * Y' (s i)).trans (by simp only [First.gate_mul])

omit [DecidableEq P] in
theorem ip_rows (X0 Y0 : Ten P ι ι) (X1 Y1 : Ten P κ κ) (X2 Y2 : Ten P ι' ι') (X3 Y3 : Ten P κ' κ') :
    ip (row L X0 Y0 * (row L X1 Y1)ᵀ) (row L X2 Y2 * (row L X3 Y3)ᵀ) = trace ((gate X0 X1 ⊗ₖ gate X2 X3 *
      (gate Y0 Y2 ⊗ₖ gate Y1 Y3).submatrix (Equiv.prodProdProdComm _ _ _ _) (Equiv.prodProdProdComm _ _ _ _)) ^ L) := by
  simp only [ip, row_mul, ← (Equiv.arrowProdEquivProdArrow (Fin L) (fun _ => P) fun _ => P).sum_comp]
  refine (First.sum_trace_mul (fun _ (m : P × P) => gate X0 X1 * Y0 m.1 ⊗ₖ Y1 m.2) fun _ m => gate X2 X3 * Y2 m.1 ⊗ₖ Y3 m.2).trans ?_
  --> ⊢ (List.ofFn fun i => gate (fun m => gate X0 X1 * kroneckerMap (fun x1 x2 => x1 * x2) (Y0 m.1) (Y1 m.2)) fun m => gate X2 X3 * kroneckerMap (fun x1 x2 => x1 * x2) (Y2 m.1) (Y3 m.2)).prod.trace = …
  rw [First.mul_gate, List.ofFn_const, List.prod_replicate]
  --> ⊢ ((… * gate (fun m => kroneckerMap (fun x1 x2 => x1 * x2) (Y0 m.1) (Y1 m.2)) fun m => kroneckerMap (fun x1 x2 => x1 * x2) (Y2 m.1) (Y3 m.2)) ^ L).trace = ((kroneckerMap (fun x1 x2 => x1 * x2) (gate X0 X1) (gate X2 X3) * …) ^ L).trace
  congr 3; ext
  --> i✝ j✝ : (ι × κ) × ι' × κ'
  --> ⊢ gate … (fun m => …) i✝ j✝ = … (⇑(Equiv.prodProdProdComm ι κ ι' κ')) (⇑(Equiv.prodProdProdComm ι κ ι' κ')) i✝ j✝
  simp [gate, Matrix.sum_apply, Fintype.sum_prod_type, sum_mul_sum, mul_mul_mul_comm _ (Y1 _ _ _)]

omit [Fintype P] [DecidableEq P] in
lemma row_cap (Γ : Ten P ι ι) (σ : ι → ℝ) (c : P → ℝ) :
    row L (fun s => c s • diagonal σ) Γ = vecMulVec (ring L Γ σ) fun s => ∏ i, c (s i) := by
  ext t s
  --> t s : Fin L → P
  --> ⊢ row L (fun s => c s • diagonal σ) Γ t s = vecMulVec (ring L Γ σ) (fun s => ∏ i, c (s i)) t s
  rw [vecMulVec_apply, ring, First.trace_word_comm, mul_comm, ← smul_eq_mul, ← trace_smul]
  --> ⊢ … = ((∏ i, c (s i)) • (List.ofFn fun i => diagonal σ * Γ (t i)).prod).trace
  refine congrArg trace ?_
  --> ⊢ (List.ofFn fun i => (fun s => c s • diagonal σ) (s i) * Γ (t i)).prod = (∏ i, c (s i)) • …
  induction L with
  --> t s : Fin 0 → P
  | zero => simp
  --> ih : ∀ (t s : Fin L → P), (List.ofFn fun i => (fun s => c s • diagonal σ) (s i) * Γ (t i)).prod = (∏ i, c (s i)) • (List.ofFn fun i => diagonal σ * Γ (t i)).prod
  --> t s : Fin (L + 1) → P
  | succ L ih => rw [List.ofFn_succ, List.prod_cons, ih]; /-> ⊢ (fun s => c s • diagonal σ) (s 0) * Γ (t 0) * (∏ i, c (s i.succ)) • (List.ofFn fun i => diagonal σ * Γ (t i.succ)).prod = … -/ simp [Fin.prod_univ_succ, smul_smul, mul_comm]

lemma rowT_sq (S D : Ten P P P) : rowT (L + 1) S D ^ 2 =
    (row (L + 1) D S * (row (L + 1) S D)ᵀ).submatrix id (Equiv.arrowCongr (Equiv.addRight 1).symm (.refl P)) := by
  rw [sq]
  --> ⊢ rowT (L + 1) S D * rowT (L + 1) S D = …
  ext t s
  --> t s : Fin (L + 1) → P  ⊢ (rowT (L + 1) S D * rowT (L + 1) S D) t s = … id (⇑…) t s
  exact sum_congr rfl fun _ _ => congrArg _ (Zip.trace_shift ..)

end Tube

end

section -- Tube.Main





/-! Part III: the results. -/

namespace Tube
open Matrix Numerics1 NL Hex Cyl

noncomputable def legRow (L d g : ℕ) := row L (leg 0 g d (tubeN g)) (leg 1 g d _)

variable {c e d i L : ℕ}

lemma legRow_even (h : Side e d) : legRow L d (2 * e) = row L (vtx (zipOther e) d) (vtx e d) := by
  rw [legRow, show tubeN (2 * e) = d by simp [tubeN, h.d_eq]]
  --> ⊢ row L (leg 0 (2 * e) d d) (leg 1 (2 * e) d d) = row L (vtx (zipOther e) d) (vtx e d)
  congr <;> ext <;> simp [leg, tubeT]

lemma legRow_odd (L d e) : legRow L d (2 * e + 1) = vecMulVec (ring L (gam e d) (sig e _)) fun s => ∏ i, if (s i).val = 0 then 1 else 0 := by
  have e2 : (2 * e + 1) / 2 = e := by omega
  rw [legRow, show tubeN (2 * e + 1) = hxChi e by simp [tubeN, e2]]
  --> ⊢ row L (leg 0 (2 * e + 1) d (hxChi e)) (leg 1 (2 * e + 1) d (hxChi e)) = …
  refine .trans ?_ (row_cap _ _ fun s : Fin d => if s.val = 0 then 1 else 0)
  --> ⊢ … = row L (fun s => (if ↑s = 0 then 1 else 0) • diagonal (sig e (hxChi e))) (gam e d)
  congr <;> ext s a b
  --> s : Fin d;  a b : Fin (hxChi e)
  --> ⊢ leg 0 (2 * e + 1) d (hxChi e) s a b = ((if ↑s = 0 then 1 else 0) • diagonal (sig e (hxChi e))) a b
  · by_cases hs : s.val = 0 <;> simp [leg, tubeT, e2, hs, diagonal_apply, Fin.ext_iff, sig]
  --> s : Fin d;  a b : Fin (hxChi e)  ⊢ leg 1 (2 * e + 1) d (hxChi e) s a b = gam e d s a b
  · simp [leg, tubeT, e2]

variable [Tube.Out.Holds]

theorem ip_mem (hc : c < 6 * hxSlabs) (ok : 0 < tubeOut 0 c L) :
    let R q := legRow L (hxDim (c / 6)) (tubeLeg c q)
    ip (R 0 * (R 1)ᵀ) (R 2 * (R 3)ᵀ) ∈ Set.Icc (tubeOut 0 c L) (tubeOut 1 c L) := by
  obtain ⟨o, u, v, ho, h⟩ := trial hc
  --> o : St c;  u v : St c → ℝ;  ho : ↑o.1.1 = 0 ∧ ↑o.1.2 = 0 ∧ ↑o.2.1 = 0 ∧ ↑o.2.2 = 0
  --> h : Chan.Trial (F1 c) (F2 c) o u v (tubeNum c 0) (tubeNum c 1) (tubeNum c 2) (tubeNum c 3) (tubeR c) (tubeGet c 1 0 0 0 0) (tubeNum c 4) (tubeNum c 5) (tubeDot c 1) (tubeNum c 6)
  simp only [legRow, ip_rows]
  exact Chan.trace_mem (crude hc o ho) h ok

noncomputable def double (L i e k : ℕ) := legRow L (hxDim i) (2 * (2 * i) + k) * (legRow L _ (2 * e + k))ᵀ

lemma double_mem (h : i < hxSlabs) (ok : tubeOK i L = 1) (he : e / 2 = i) (j) (hj : j < 3 := by decide) :
    0 < tubeOut 0 (3 * e + j) L ∧ ip (double L i e (j / 2)) (double L i e ((j + 1) / 2)) ∈ Set.Icc (tubeOut 0 (3 * e + j) L) (tubeOut 1 (3 * e + j) L) := by
  have p : 0 < tubeOut 0 (3 * e + j) L := by convert (of_ite ok).2 (3 * (e % 2) + j) (by omega) using 2; /-> ⊢ 3 * e + j = 6 * i + (3 * (e % 2) + j) -/ omega
  have := And.intro p (ip_mem (by omega) p)
  --> this : 0 < tubeOut 0 (3 * e + j) L ∧ have R := fun q => legRow L (hxDim ((3 * e + j) / 6)) (tubeLeg (3 * e + j) q); ip (R 0 * (R 1)ᵀ) (R 2 * (R 3)ᵀ) ∈ Set.Icc (tubeOut 0 (3 * e + j) L) (tubeOut 1 (3 * e + j) L)
  unfold tubeLeg at this
  --> this : 0 < tubeOut 0 (3 * e + j) L ∧ have R := fun q => legRow L (hxDim ((3 * e + j) / 6)) ((2 * if q % 2 = 0 then 2 * ((3 * e + j) / 6) else (3 * e + j) / 3) + ((3 * e + j) % 3 + q / 2) / 2); …
  rwa [show (3 * e + j) / 6 = i by omega, show (3 * e + j) / 3 = e by omega, show (3 * e + j) % 3 = j by omega] at this

lemma double_one (h : i < hxSlabs) : double L i e 1 = vecMulVec (ring L (gam (2 * i) _) (sig (2 * i) _)) (ring L (gam e _) (sig e _)) := by
  have := NeZero.of_pos (Side.even h).d_pos
  --> this : NeZero (hxDim i)
  simp [double, legRow_odd, vecMulVec_mul_vecMulVec, dotProduct, Fintype.prod_boole, ← funext_iff]

theorem len_le (h : i < hxSlabs) (ok : tubeOK i L = 1) (he : e / 2 = i) : len (ring L (gam e (hxDim i)) (sig e _)) ≤ tubeNorm e L := by
  obtain ⟨p, a, -⟩ := double_mem (e := 2 * i) h ok (by omega) 2
  --> p : 0 < tubeOut 0 (3 * (2 * i) + 2) L
  --> a : tubeOut 0 (3 * (2 * i) + 2) L ≤ ip (double L i (2 * i) (2 / 2)) (double L i (2 * i) ((2 + 1) / 2))
  obtain ⟨-, -, b⟩ := double_mem h ok he 2
  --> b : ip (double L i e (2 / 2)) (double L i e ((2 + 1) / 2)) ≤ tubeOut 1 (3 * e + 2) L
  rw [double_one h, ip_outer] at a b
  --> a : tubeOut 0 (3 * (2 * i) + 2) L ≤ (∑ i_1, ring L (gam (2 * i) (hxDim i)) (sig (2 * i) (hxChi (2 * i))) i_1 ^ 2) * ∑ i_1, ring L (gam (2 * i) (hxDim i)) (sig (2 * i) (hxChi (2 * i))) i_1 ^ 2
  --> b : (∑ i_1, ring L (gam (2 * i) (hxDim i)) (sig (2 * i) (hxChi (2 * i))) i_1 ^ 2) * ∑ i_1, ring L (gam e (hxDim i)) (sig e (hxChi e)) i_1 ^ 2 ≤ tubeOut 1 (3 * e + 2) L
  refine Real.sqrt_le_sqrt ((le_div_iff₀' (Real.sqrt_pos.2 (he ▸ p))).2 ?_)
  --> ⊢ √(tubeOut 0 (3 * (2 * (e / 2)) + 2) L) * ∑ i_1, ring L (gam e (hxDim i)) (sig e (hxChi e)) i_1 ^ 2 ≤ tubeOut 1 (3 * e + 2) L
  grw [he, a, Real.sqrt_mul_self (by positivity), b]

theorem near (h : i < hxSlabs) (ok : tubeOK i L = 1) (he : e / 2 = i) :
    let A := row L (vtx (2 * i + 1) (hxDim i)) (vtx (2 * i) _) * (row L (vtx (zipOther e) _) (vtx e _))ᵀ
    NearLine A (ring L (gam (2 * i) _) (sig (2 * i) _)) (tubeGap e L) ∧ ip A A ≤ tubeOut 1 (3 * e) L := by
  have k (j) (hj : j < 3 := by decide) := (double_mem h ok he j hj).2
  --> k : ∀ (j : ℕ), autoParam (j < 3) near._auto_1_1 → ip (double L i e (j / 2)) (double L i e ((j + 1) / 2)) ∈ Set.Icc (tubeOut 0 (3 * e + j) L) (tubeOut 1 (3 * e + j) L)
  intro A
  --> A : Matrix (Fin L → Fin (hxDim i)) (Fin L → Fin (hxDim i)) ℝ
  --> ⊢ NearLine A (ring L (gam (2 * i) (hxDim i)) (sig (2 * i) (hxChi (2 * i)))) (tubeGap e L) ∧ ip A A ≤ tubeOut 1 (3 * e) L
  have hA : double L i e 0 = A := by simp [double, A, legRow_even (.even h), legRow_even ⟨by omega, congrArg _ he⟩, zipOther]
  exact hA ▸ ⟨near_of_ip (double_one h) (abs_nonneg _) (k 0).2 (k 1).1 (k 2).2, (k 0).2⟩

theorem gap (h : i < hxSlabs) (ok : tubeOK i L = 1) :
    let T := rowT L (vtx (2 * i) (hxDim i)) (vtx (2 * i + 1) _)
    let r := ring L (gam (2 * i) _) (sig (2 * i) _)
    NearLine T r (tubeNu1 i L) ∧ NearLine (T ^ 2) r (tubeNu i L) ∧ frob (T ^ 2) ≤ tubeF i L := by
  obtain ⟨L, rfl⟩ := Nat.exists_eq_add_one.2 (of_ite ok).1
  --> ok : tubeOK i (L + 1) = 1
  --> ⊢ let T := rowT (L + 1) (vtx (2 * i) (hxDim i)) (vtx (2 * i + 1) (hxDim i)); let r := ring (L + 1) (gam (2 * i) (hxDim i)) (sig (2 * i) (hxChi (2 * i))); NearLine T r (tubeNu1 i (L + 1)) ∧ NearLine (T ^ 2) r (tubeNu i (L + 1)) ∧ frob (T ^ 2) ≤ tubeF i (L + 1)
  have h0 := (near (e := 2 * i) h ok (by omega)).1
  --> h0 : NearLine (row (L + 1) (vtx (2 * i + 1) (hxDim i)) (vtx (2 * i) (hxDim i)) * (row (L + 1) (vtx (zipOther (2 * i)) (hxDim i)) (vtx (2 * i) (hxDim i)))ᵀ) (ring (L + 1) (gam (2 * i) (hxDim i)) (sig (2 * i) (hxChi (2 * i)))) (tubeGap (2 * i) (L + 1))
  have h1 := near (e := 2 * i + 1) h ok (by omega)
  --> h1 : have A := row (L + 1) (vtx (2 * i + 1) (hxDim i)) (vtx (2 * i) (hxDim i)) * (row (L + 1) (vtx (zipOther (2 * i + 1)) (hxDim i)) (vtx (2 * i + 1) (hxDim i)))ᵀ; NearLine A (ring (L + 1) (gam (2 * i) (hxDim i)) (sig (2 * i) (hxChi (2 * i)))) (tubeGap (2 * i + 1) (L + 1)) ∧ ip A A ≤ tubeOut 1 (3 * (2 * i + 1)) (L + 1)
  rw [zipOther, if_pos (by omega)] at h0
  --> h0 : NearLine (… * (row (L + 1) (vtx (2 * i + 1) (hxDim i)) (vtx (2 * i) (hxDim i)))ᵀ) … (tubeGap (2 * i) (L + 1))
  rw [zipOther, if_neg (by omega)] at h1
  --> h1 : have A := … * (row (L + 1) (vtx (2 * i + 1 - 1) (hxDim i)) (vtx (2 * i + 1) (hxDim i)))ᵀ; …
  simp only [rowT_sq, frob_perm]
  exact ⟨near_of_gram h0 (Real.sqrt_nonneg _), near_perm h1.1 _, Real.sqrt_le_sqrt h1.2⟩

end Tube

end

section -- Top.Enclosed







namespace Cyl
open Numerics1

theorem enclosed [Top.Encl.Holds] : Peps.Enclosed := by
  obtain ⟨s, s0, s1, H⟩ := Zip.results
  --> s : ℕ → ℝ;  s0 : 0 ≤ s;  s1 : ∑ i ∈ Finset.range hxSlabs, s (2 * i) * s (2 * i + 1) ≤ 1
  --> H : ∀ {e d : ℕ}, NL.Side e d → s e ≤ zipMost (e / 2) ∧ ∀ k < hxLast + 1, Zip.Resid e d k (zipSlope e k * s e + zipFloor e k)
  refine fun k hk => ⟨_, fun _ => mul_nonneg (s0 _) (s0 _), s1, fun i hi => ?_⟩
  --> k : ℕ;  hk : k ≤ hxLast;  i : ℕ;  hi : i < hxSlabs
  --> ⊢ |Peps.netZ i k - hxMid i k| ≤ hxRad i k + s (2 * i) * s (2 * i + 1) * hxErr i k
  replace hk := Nat.lt_succ_of_le hk
  --> hk : k < hxLast.succ
  obtain ⟨f0, f1⟩ := Top.Encl.Holds.first i hi k hk
  --> f0 : 0 < twOut0 0 i (hxL k);  f1 : 0 < twOut1 0 i (hxL k)
  have ok := Top.Encl.Holds.tube i hi k hk
  --> ok : tubeOK i (hxL k) = 1
  obtain ⟨t1, t2, t3⟩ := Tube.gap hi ok
  --> t1 : Hex.NearLine (Hex.rowT (hxL k) (NL.vtx (2 * i) (hxDim i)) (NL.vtx (2 * i + 1) (hxDim i))) (Hex.ring (hxL k) (NL.gam (2 * i) (hxDim i)) (NL.sig (2 * i) (hxChi (2 * i)))) (tubeNu1 i (hxL k))
  --> t2 : Hex.NearLine (Hex.rowT (hxL k) (NL.vtx (2 * i) (hxDim i)) (NL.vtx (2 * i + 1) (hxDim i)) ^ 2) (Hex.ring (hxL k) (NL.gam (2 * i) (hxDim i)) (NL.sig (2 * i) (hxChi (2 * i)))) (tubeNu i (hxL k))
  --> t3 : frob (Hex.rowT (hxL k) (NL.vtx (2 * i) (hxDim i)) (NL.vtx (2 * i + 1) (hxDim i)) ^ 2) ≤ tubeF i (hxL k)
  obtain ⟨mr, r⟩ := H (.even hi)
  --> mr : s (2 * i) ≤ zipMost (2 * i / 2)
  --> r : ∀ k < hxLast + 1, Zip.Resid (2 * i) (hxDim i) k (zipSlope (2 * i) k * s (2 * i) + zipFloor (2 * i) k)
  obtain ⟨ml, l⟩ := H (.odd hi)
  --> ml : s (2 * i + 1) ≤ zipMost ((2 * i + 1) / 2)
  --> l : ∀ k < hxLast + 1, Zip.Resid (2 * i + 1) (hxDim i) k (zipSlope (2 * i + 1) k * s (2 * i + 1) + zipFloor (2 * i + 1) k)
  obtain e : 2 * i / 2 = i ∧ (2 * i + 1) / 2 = i ∧ zipOther (2 * i) = 2 * i + 1 ∧ zipOther (2 * i + 1) = 2 * i := by grind [zipOther]
  simp only [Zip.Resid, e] at mr ml r l
  --> mr : s (2 * i) ≤ zipMost i;  ml : s (2 * i + 1) ≤ zipMost i
  rw [Top.Encl.Holds.hxMid_eq, Top.Encl.Holds.hxRad_eq, Top.Encl.Holds.hxErr_eq]
  --> ⊢ |Peps.netZ i k - topZ 0 i k| ≤ topZ 1 i k + s (2 * i) * s (2 * i + 1) * topZ 2 i k
  exact Known.mix ⟨(r k hk).1, by rw [Zip.ring_rowT]; exact (l k hk).1, Tube.len_le hi ok e.1, Tube.len_le hi ok e.2.1, Two.overlap hi f0, Two.sandwich hi f1, t1, t2, t3⟩ ((r k hk).2 i rfl) (s0 _) (s0 _) mr ml
    ((Finset.single_le_sum (fun i _ => mul_nonneg (s0 (2 * i)) (s0 (2 * i + 1))) (Finset.mem_range.2 hi)).trans s1) (Top.Encl.Holds.pos i hi k hk)

end Cyl

end

section -- Mix.Sos



/-! A weighted sum of the networks, quadratic in `s`, that is nonnegative at `s = 0` and at `s = 1 / Λ`. -/

namespace Peps
open Finset Matrix Numerics1 Mix.Tori

lemma sum_pairs (K : ℕ) (f : ℕ → ℝ) : ∑ h ∈ range (2 * K), f h = ∑ j ∈ range K, (f (2 * j) + f (2 * j + 1)) := by
  induction K with
  | zero => rfl
  | succ K ih => simp only [Nat.mul_succ, sum_range_succ, ih, add_assoc]

noncomputable def poly (k : ℕ) (r s : ℝ) : ℝ := ∑ n ∈ range hxSlabs, pepsCoef k r s n * netZ n k

lemma poly_eq (k : ℕ) : ∃ a : ℕ → ℝ, ∀ r s, poly k r s = ∑ m ∈ range 3, a m * (r ^ (2 - m) * s ^ m) := by
  refine ⟨fun m => ∑ n ∈ range hxSlabs, if pepsDeg n = m then pepsCoef k 1 1 n * netZ n k else 0, fun r s => ?_⟩
  --> r s : ℝ
  --> ⊢ poly k r s = ∑ m ∈ range 3, (fun m => ∑ n ∈ range hxSlabs, if pepsDeg n = m then pepsCoef k 1 1 n * netZ n k else 0) m * (r ^ (2 - m) * s ^ m)
  simp only [sum_mul, ite_mul, zero_mul]
  --> ⊢ poly k r s = ∑ x ∈ range 3, ∑ x_1 ∈ range hxSlabs, if pepsDeg x_1 = x then pepsCoef k 1 1 x_1 * netZ x_1 k * (r ^ (2 - x) * s ^ x) else 0
  refine .trans (sum_congr rfl fun n hn => ?_) sum_comm
  --> n : ℕ;  hn : n ∈ range hxSlabs
  --> ⊢ pepsCoef k r s n * netZ n k = ∑ y ∈ range 3, if pepsDeg n = y then pepsCoef k 1 1 n * netZ n k * (r ^ (2 - y) * s ^ y) else 0
  rw [sum_ite_eq, if_pos (by rw [mem_range, pepsDeg]; omega), pepsCoef, pepsCoef]
  --> ⊢ pepsW k n * (r ^ (2 - pepsDeg n) * s ^ pepsDeg n) / (pepsScale n 0 * pepsScale n 1) ^ (hxL k * hxN k) * netZ n k = pepsW k n * (1 ^ (2 - pepsDeg n) * 1 ^ pepsDeg n) / (pepsScale n 0 * pepsScale n 1) ^ (hxL k * hxN k) * netZ n k * (r ^ (2 - pepsDeg n) * s ^ pepsDeg n)
  ring

lemma le_worst (k : ℕ) (r s : ℝ) (m : ℕ) : 0 ≤ pepsWorst k r s m ∧ ∀ n < m, |pepsCoef k r s n| * hxErr n k ≤ pepsWorst k r s m := by
  induction m with rw [pepsWorst]
  --> ⊢ (0 ≤ if 0 = 0 then 0 else max (pepsWorst k r s (0 - 1)) (|pepsCoef k r s (0 - 1)| * hxErr (0 - 1) k)) ∧ ∀ n < 0, |pepsCoef k r s n| * hxErr n k ≤ if 0 = 0 then 0 else max (pepsWorst k r s (0 - 1)) (|pepsCoef k r s (0 - 1)| * hxErr (0 - 1) k)
  | zero => simp
  --> ih : 0 ≤ pepsWorst k r s m ∧ ∀ n < m, |pepsCoef k r s n| * hxErr n k ≤ pepsWorst k r s m
  --> ⊢ (0 ≤ if m + 1 = 0 then 0 else max (pepsWorst k r s (m + 1 - 1)) (|pepsCoef k r s (m + 1 - 1)| * hxErr (m + 1 - 1) k)) ∧ ∀ n < m + 1, |pepsCoef k r s n| * hxErr n k ≤ if m + 1 = 0 then 0 else max (pepsWorst k r s (m + 1 - 1)) (|pepsCoef k r s (m + 1 - 1)| * hxErr (m + 1 - 1) k)
  | succ m ih => exact ⟨le_max_of_le_left ih.1, Nat.forall_lt_succ_right.2 ⟨fun n hn => le_max_of_le_left (ih.2 n hn), le_max_right ..⟩⟩

variable {k : ℕ} (hk : k ≤ hxLast)
include hk

lemma Enclosed.poly_le (h : Enclosed) (r s : ℝ) : poly k r s ≤ pepsSum k r s := by
  obtain ⟨x, x0, x1, h⟩ := h k hk
  --> x : ℕ → ℝ;  x0 : 0 ≤ x;  x1 : ∑ n ∈ range hxSlabs, x n ≤ 1
  --> h : ∀ n < hxSlabs, |netZ n k - hxMid n k| ≤ hxRad n k + x n * hxErr n k
  rw [pepsSum, poly]
  --> ⊢ ∑ n ∈ range hxSlabs, pepsCoef k r s n * netZ n k ≤ ∑ n ∈ range hxSlabs, (pepsCoef k r s n * hxMid n k + |pepsCoef k r s n| * hxRad n k) + pepsWorst k r s hxSlabs
  have ⟨w0, w⟩ := le_worst k r s hxSlabs
  --> w0 : 0 ≤ pepsWorst k r s hxSlabs
  --> w : ∀ n < hxSlabs, |pepsCoef k r s n| * hxErr n k ≤ pepsWorst k r s hxSlabs
  grw [← mul_le_of_le_one_left w0 x1, sum_mul, ← sum_add_distrib]
  --> ⊢ … ≤ ∑ x_1 ∈ range hxSlabs, (pepsCoef k r s x_1 * hxMid x_1 k + |pepsCoef k r s x_1| * hxRad x_1 k + x x_1 * pepsWorst k r s hxSlabs)
  refine sum_le_sum fun n hn => ?_
  --> n : ℕ;  hn : n ∈ range hxSlabs
  --> ⊢ pepsCoef k r s n * netZ n k ≤ pepsCoef k r s n * hxMid n k + |pepsCoef k r s n| * hxRad n k + x n * pepsWorst k r s hxSlabs
  rw [mem_range] at hn
  --> hn : n < hxSlabs
  have := le_abs_self (pepsCoef k r s n * (netZ n k - hxMid n k))
  --> this : pepsCoef k r s n * (netZ n k - hxMid n k) ≤ |pepsCoef k r s n * (netZ n k - hxMid n k)|
  grw [abs_mul, h n hn] at this
  --> this : pepsCoef k r s n * (netZ n k - hxMid n k) ≤ |pepsCoef k r s n| * (hxRad n k + x n * hxErr n k)
  linarith only [this, mul_le_mul_of_nonneg_left (w n hn) (x0 n)]

variable [Holds]

lemma sos {t : ℝ} (ht : t = 1 ∨ -pepsLo ≤ t ∧ t ≤ pepsHi) (x : ℕ → ℝ) :
    0 ≤ ∑ n ∈ range hxSlabs, pepsW k n * t ^ pepsDeg n * (x (pepsHalf n 0 / 2) * x (pepsHalf n 1 / 2)) := by
  obtain ⟨h1, h2, h3⟩ := Holds.sos k (by omega)
  --> h1 : psd pepsK fun i j => pepsForm k (2 * i) (2 * j) + pepsForm k (2 * i) (2 * j + 1) + pepsForm k (2 * i + 1) (2 * j) + pepsForm k (2 * i + 1) (2 * j + 1)
  --> h2 : psd pepsK fun i j => pepsR k 0 i j
  --> h3 : psd (2 * pepsK) fun h g => (pepsForm k h g - (pepsR k 0 (h / 2) (g / 2) * if h % 2 = 0 then pepsHi else -1) * if g % 2 = 0 then pepsLo else 1) - pepsR k 1 (h / 2) (g / 2) * (↑(h % 2) - ↑(g % 2))
  let y (h) := t ^ (h % 2) * x (h / 2)
  have odd (i : ℕ) : (2 * i + 1) / 2 = i ∧ 2 * i / 2 = i ∧ (2 * i + 1) % 2 = 1 ∧ 2 * i % 2 = 0 := by omega
  trans ∑ h ∈ range (2 * pepsK), ∑ g ∈ range (2 * pepsK), y h * pepsForm k h g * y g
  · obtain rfl | ⟨l, u⟩ := ht
    on_goal 1 => refine (h1 x).trans_eq ?_
    on_goal 2 => refine (add_nonneg (h3 y) (mul_nonneg (mul_nonneg (sub_nonneg.2 l) (sub_nonneg.2 u)) (h2 x))).trans_eq ?_
    --> ⊢ ∑ i ∈ range pepsK, ∑ j ∈ range pepsK, x i * (fun i j => pepsForm k (2 * i) (2 * j) + pepsForm k (2 * i) (2 * j + 1) + pepsForm k (2 * i + 1) (2 * j) + pepsForm k (2 * i + 1) (2 * j + 1)) i j * x j = …
    all_goals
      simp only [sum_pairs, mul_sum, ← sum_add_distrib, y, odd, if_true, one_ne_zero, if_false, Nat.cast_zero, Nat.cast_one]
      exact sum_congr rfl fun _ _ => sum_congr rfl fun _ _ => by ring
  --> ⊢ ∑ h ∈ range (2 * pepsK), ∑ g ∈ range (2 * pepsK), y h * pepsForm k h g * y g ≤ …
  simp only [pepsForm, mul_sum, sum_mul, sum_comm (t := range hxSlabs)]
  --> ⊢ ∑ y_1 ∈ range hxSlabs, ∑ x ∈ range (2 * pepsK), ∑ x_1 ∈ range (2 * pepsK), (y x * if pepsHalf y_1 0 = x ∧ pepsHalf y_1 1 = x_1 then pepsW k y_1 else 0) * y x_1 ≤ …
  refine sum_le_sum fun n hn => le_of_eq ?_
  --> n : ℕ;  hn : n ∈ range hxSlabs
  --> ⊢ ∑ x ∈ range (2 * pepsK), ∑ x_1 ∈ range (2 * pepsK), (y x * if pepsHalf n 0 = x ∧ pepsHalf n 1 = x_1 then pepsW k n else 0) * y x_1 = …
  have ⟨a, b, _⟩ := Mix.Slab.Holds.built n (mem_range.1 hn)
  --> a : pepsHalf n 0 < 2 * pepsK;  b : pepsHalf n 1 < 2 * pepsK
  --> right✝ : 0 < pepsScale n 0 * pepsScale n 1 ∧ hxDim n = pepsSub (2 * n) * pepsSub (2 * n + 1) ∧ pepsShear n 0 = 0 ∧ ∀ a < hxDim n, pepsFrom n a < pepsDim n
  simp [ite_and, a, b, y, pepsDeg]
  --> ⊢ t ^ (pepsHalf n 0 % 2) * x (pepsHalf n 0 / 2) * pepsW k n * (t ^ (pepsHalf n 1 % 2) * x (pepsHalf n 1 / 2)) = pepsW k n * t ^ (pepsHalf n 0 % 2 + pepsHalf n 1 % 2) * …
  ring

omit hk in
lemma half_eq {h : ℕ} (hh : h < 2 * pepsK) (L N : ℕ) [NeZero L] [NeZero N] : half h L N = (Tz L N ^ (h % 2)) *ᵥ half (2 * (h / 2)) L N := by
  obtain e | e := h.mod_two_eq_zero_or_one
  --> e : h % 2 = 0
  · rw [e, pow_zero, one_mulVec, show 2 * (h / 2) = h by omega]
  --> e : h % 2 = 1
  · rw [e, pow_one, ← half_succ (by omega), show 2 * (h / 2) + 1 = h by omega]

lemma poly_nonneg : 0 ≤ poly k 1 0 ∧ ∃ g, |g - hxL k * hxN k * value| ≤ hxL k * hxN k * pepsFinite k ∧ 0 ≤ poly k 1 (Real.exp (-g)) := by
  have hL := Holds.wide k (by omega)
  --> hL : 16 < hxL k
  have hN := (Holds.sizes k (by omega)).2
  --> hN : hxL k ≤ hxN k
  have := NeZero.of_gt hL
  --> this : NeZero (hxL k)
  have := NeZero.of_gt (hL.trans_le hN)
  --> this : NeZero (hxN k)
  obtain ⟨Λ, h0, lim, h⟩ := Disc.gap _ _ fun p _ _ => triMap_adj hN (.inr (by omega))
  --> Λ : ℝ;  h0 : 0 < Λ
  --> lim : Filter.Tendsto (fun n => (Gap.layerM (fun x => 1) (MD.triAdj (1, 0) (0, 1)) ^ (n + 1)) ∅ ∅ / (Gap.layerM (fun x => 1) (MD.triAdj (1, 0) (0, 1)) ^ n) ∅ ∅) Filter.atTop (nhds Λ)
  --> h : ∀ (μ : ℝ) (e ψ : Finset (ZMod (hxN k) × ZMod (hxL k)) → ℝ), Gap.layerM (fun x => 1) (MD.triAdj (1, 0) (0, 1)) *ᵥ e = μ • e → Disc.Invar ψ → ψ ⬝ᵥ e ≠ 0 → μ = Λ ∨ -0.2358 * Λ ≤ μ ∧ μ ≤ 0.1895 * Λ
  obtain ⟨μ, e, he, m⟩ := exists_spectral (T := Tz (hxL k) (hxN k)) (Gap.layerM_transpose _ _)
  --> μ : Finset (ZMod (hxN k) × ZMod (hxL k)) → ℝ
  --> e : Finset (ZMod (hxN k) × ZMod (hxL k)) → Finset (ZMod (hxN k) × ZMod (hxL k)) → ℝ
  --> he : ∀ (i : Finset (ZMod (hxN k) × ZMod (hxL k))), Tz (hxL k) (hxN k) *ᵥ e i = μ i • e i
  --> m : ∀ (n : ℕ) (x y : Finset (ZMod (hxN k) × ZMod (hxL k)) → ℝ), x ⬝ᵥ Tz (hxL k) (hxN k) ^ n *ᵥ y = ∑ i, μ i ^ n * (e i ⬝ᵥ x * e i ⬝ᵥ y)
  suffices ∀ s, s = 0 ∨ s = Λ⁻¹ → 0 ≤ poly k 1 s from
    ⟨this _ (.inl rfl), _, adj_value hL hN h0 lim, this _ (.inr (by rw [Real.exp_neg, Real.exp_log h0]))⟩
  --> ⊢ ∀ (s : ℝ), s = 0 ∨ s = Λ⁻¹ → 0 ≤ poly k 1 s
  intro s hs
  --> s : ℝ;  hs : s = 0 ∨ s = Λ⁻¹
  let x (i j) := e i ⬝ᵥ half (2 * j) (hxL k) (hxN k)
  trans ∑ i, ∑ n ∈ range hxSlabs, pepsW k n * (s * μ i) ^ pepsDeg n * (x i (pepsHalf n 0 / 2) * x i (pepsHalf n 1 / 2))
  --> ⊢ 0 ≤ ∑ i, ∑ n ∈ range hxSlabs, pepsW k n * (s * μ i) ^ pepsDeg n * (x i (pepsHalf n 0 / 2) * x i (pepsHalf n 1 / 2))
  · refine sum_nonneg' fun i => ?_
    --> i : Finset (ZMod (hxN k) × ZMod (hxL k))
    --> ⊢ 0 ≤ ∑ n ∈ range hxSlabs, pepsW k n * (s * μ i) ^ pepsDeg n * (x i (pepsHalf n 0 / 2) * x i (pepsHalf n 1 / 2))
    by_cases! z : ∀ j, x i j = 0
    --> z : ∀ (j : ℕ), x i j = 0
    · simp [z]
    --> z : ∃ j, x i j ≠ 0
    obtain ⟨j, z⟩ := z
    --> j : ℕ;  z : x i j ≠ 0
    refine sos hk ?_ _
    --> ⊢ s * μ i = 1 ∨ -pepsLo ≤ s * μ i ∧ s * μ i ≤ pepsHi
    obtain rfl | rfl := hs
    --> ⊢ 0 * μ i = 1 ∨ -pepsLo ≤ 0 * μ i ∧ 0 * μ i ≤ pepsHi
    · norm_num [pepsLo, pepsHi]
    --> ⊢ Λ⁻¹ * μ i = 1 ∨ -pepsLo ≤ Λ⁻¹ * μ i ∧ Λ⁻¹ * μ i ≤ pepsHi
    rw [inv_mul_eq_one₀ h0.ne', le_inv_mul_iff₀' h0, inv_mul_le_iff₀' h0, eq_comm]
    --> ⊢ μ i = Λ ∨ -pepsLo * Λ ≤ μ i ∧ μ i ≤ pepsHi * Λ
    exact h _ _ (half (2 * j) _ _) (he i) (by rw [half]; exact invar_amp _ _) (dotProduct_comm (e i) _ ▸ z)
  --> ⊢ ∑ i, ∑ n ∈ range hxSlabs, pepsW k n * (s * μ i) ^ pepsDeg n * (x i (pepsHalf n 0 / 2) * x i (pepsHalf n 1 / 2)) ≤ poly k 1 s
  refine sum_comm.trans_le (sum_le_sum fun n hn => le_of_eq ?_)
  --> n : ℕ;  hn : n ∈ range hxSlabs
  --> ⊢ ∑ x_1, pepsW k n * (s * μ x_1) ^ pepsDeg n * (x x_1 (pepsHalf n 0 / 2) * x x_1 (pepsHalf n 1 / 2)) = pepsCoef k 1 s n * netZ n k
  have ⟨a, b, c⟩ := Mix.Slab.Holds.built n (mem_range.1 hn)
  --> a : pepsHalf n 0 < 2 * pepsK;  b : pepsHalf n 1 < 2 * pepsK
  --> c : 0 < pepsScale n 0 * pepsScale n 1 ∧ hxDim n = pepsSub (2 * n) * pepsSub (2 * n + 1) ∧ pepsShear n 0 = 0 ∧ ∀ a < hxDim n, pepsFrom n a < pepsDim n
  rw [netZ, moment (mem_range.1 hn), pepsCoef, ← mul_assoc, div_mul_cancel₀ _ (pow_pos c.1 _).ne', half_eq a, half_eq b, ← vecMul_transpose,
    transpose_pow, Gap.layerM_transpose, ← dotProduct_mulVec, mulVec_mulVec, ← pow_add, m, mul_sum]
  --> ⊢ … = ∑ i, pepsW k n * (1 ^ (2 - pepsDeg n) * s ^ pepsDeg n) * (μ i ^ (pepsHalf n 0 % 2 + pepsHalf n 1 % 2) * (e i ⬝ᵥ half (2 * (pepsHalf n 0 / 2)) (hxL k) (hxN k) * e i ⬝ᵥ half (2 * (pepsHalf n 1 / 2)) (hxL k) (hxN k)))
  simp only [mul_pow, mul_assoc, x, pepsDeg, one_pow, one_mul]

lemma vol_pos : (0 : ℝ) < hxL k * hxN k := by
  have := Holds.sizes k (by omega)
  --> this : 2 < hxL k ∧ hxL k ≤ hxN k
  exact mul_pos (Nat.cast_pos.2 (by omega)) (Nat.cast_pos.2 (by omega))

end Peps

end

section -- Mix.Lower



namespace Peps
open Numerics1 Finset Mix.Low

lemma two_changes {k : ℕ} {s t : ℝ} (h : poly k 0 1 ≤ 0) (t0 : 0 < t) (h0 : 0 ≤ poly k 1 0) (hs : 0 ≤ poly k 1 s) (ht : poly k 1 t < 0) : s ≤ t := by
  obtain ⟨a, e⟩ := poly_eq k
  --> a : ℕ → ℝ;  e : ∀ (r s : ℝ), poly k r s = ∑ m ∈ range 3, a m * (r ^ (2 - m) * s ^ m)
  simp only [e, sum_range_succ, sum_range_zero] at h h0 hs ht
  --> h : 0 + a 0 * (0 ^ (2 - 0) * 1 ^ 0) + a 1 * (0 ^ (2 - 1) * 1 ^ 1) + a 2 * (0 ^ (2 - 2) * 1 ^ 2) ≤ 0
  --> h0 : 0 ≤ 0 + a 0 * (1 ^ (2 - 0) * 0 ^ 0) + a 1 * (1 ^ (2 - 1) * 0 ^ 1) + a 2 * (1 ^ (2 - 2) * 0 ^ 2)
  --> hs : 0 ≤ 0 + a 0 * (1 ^ (2 - 0) * s ^ 0) + a 1 * (1 ^ (2 - 1) * s ^ 1) + a 2 * (1 ^ (2 - 2) * s ^ 2)
  --> ht : 0 + a 0 * (1 ^ (2 - 0) * t ^ 0) + a 1 * (1 ^ (2 - 1) * t ^ 1) + a 2 * (1 ^ (2 - 2) * t ^ 2) < 0
  refine le_of_not_gt fun l => lt_irrefl (0 : ℝ) ?_
  --> l : t < s  ⊢ 0 < 0
  have s0 := t0.trans l
  --> s0 : 0 < s
  rw [← sub_pos] at l
  --> l : 0 < s - t
  linear_combination s * ht + t * hs + (s - t) * (h0 + s * t * h)

theorem lower [Holds] (h : Enclosed) : pepsLower ≤ value := by
  obtain ⟨h0, g, hg, h1⟩ := poly_nonneg le_rfl
  --> h0 : 0 ≤ poly hxLast 1 0;  g : ℝ
  --> hg : |g - ↑(hxL hxLast) * ↑(hxN hxLast) * value| ≤ ↑(hxL hxLast) * ↑(hxN hxLast) * pepsFinite hxLast
  --> h1 : 0 ≤ poly hxLast 1 (Real.exp (-g))
  have := two_changes ((h.poly_le le_rfl ..).trans Holds.concave) (Real.exp_pos _) h0 h1 ((h.poly_le le_rfl ..).trans_lt Holds.test)
  --> this : Real.exp (-g) ≤ Real.exp (-(↑(hxL hxLast) * ↑(hxN hxLast) * pepsRoot hxLast 0))
  rw [pepsLower]
  --> ⊢ pepsRoot hxLast 0 - pepsFinite hxLast ≤ value
  exact le_of_mul_le_mul_left (by linarith only [abs_le.1 hg, Real.exp_le_exp.1 this]) (vol_pos le_rfl)

end Peps

end

section -- Top.MainL




/-- tools/ship.py fills in the bound. -/
theorem main : Facts → Lower (0.878653781431031456888237279824) := fun f =>
  have := Top.BoundL.holds f
  Top.BoundL.Holds.bound.trans (Peps.lower Cyl.enclosed)

end
```

## Numerical facts for the upper bound

The proof assumes some finite numerical facts, as the proposition `Facts`, with their definitions in the namespace `Numerics`. They were checked in ball arithmetic by a generated program, which isn't shown.

Some assertions are random. `Passes d` says that those hold for a draw `d` of independent uniform numbers, whose law is `Chance.law`. Of them, `Facts` says only that they hold with probability above 10⁻⁹.

## Proof for the upper bound

What is the same as in the lower bound's proof, or nearly so, is left out.

```lean
-- Left out here: 348 repetitive declarations (sealAll, sealBit, sealOr, …, Holds).
set_option Elab.async false in theorem Stat.Run.holds (H : Facts) : _root_.Stat.Run.Holds := …  -- left out, as it's much like another proof

-- Left out here: 9 repetitive declarations (Holds, holds, Holds, …, Holds).
set_option Elab.async false in theorem Two.Test.holds (H : Facts) : _root_.Two.Test.Holds := …  -- left out, as it's much like another proof

-- Left out here: 9 repetitive declarations (Holds, holds, Holds, …, Holds).
set_option Elab.async false in theorem Peps.Crude.holds (H : Facts) : _root_.Peps.Crude.Holds := @_root_.Peps.Crude.Holds.mk (sealed% (have P := unmerged% H.2.2.2.2.2.2.2.2.2.2.2.2.2.2.2.2.2.2.2.2.2.2.2.2.2.2.2.2.2.2.2.2.2.2.2.2.2.2.2.2.2.2.2.2.2.2.2.2.2.2.2.2.2.2.2.1; P))
class Mix.Up.Holds : Prop where
  [parent0 : _root_.Mix.Tori.Holds]
  [parent1 : _root_.Peps.Crude.Holds]
attribute [instance] Mix.Up.Holds.parent0
attribute [instance] Mix.Up.Holds.parent1
set_option Elab.async false in theorem Mix.Up.holds (H : Facts) : _root_.Mix.Up.Holds := @_root_.Mix.Up.Holds.mk (_root_.Mix.Tori.holds H) (_root_.Peps.Crude.holds H)
class Top.BoundU.Holds : Prop where
  [parent0 : _root_.Top.Encl.Holds]
  [parent1 : _root_.Mix.Up.Holds]
  «bound» : (Numerics1.«pepsUpper» ≤ (0.878653781431031456888681681442 : ℝ))
attribute [instance] Top.BoundU.Holds.parent0
attribute [instance] Top.BoundU.Holds.parent1
set_option Elab.async false in theorem Top.BoundU.holds (H : Facts) : _root_.Top.BoundU.Holds := @_root_.Top.BoundU.Holds.mk (_root_.Top.Encl.holds H) (_root_.Mix.Up.holds H) (sealed% (have P := unmerged% H.2.2.2.2.2.2.2.2.2.2.2.2.2.2.2.2.2.2.2.2.2.2.2.2.2.2.2.2.2.2.2.2.2.2.2.2.2.2.2.2.2.2.2.2.2.2.2.2.2.2.2.2.2.2.2.2.1; P))

-- Left out here: 1527 repetitive declarations (instNonemptyOfAddGroup_proof, instNonemptyDraw, instAddLeftMonoReal_proof, …, vol_pos).
section
namespace Saw
open Finset MD Problem Real Filter Topology

def key (x : Site) : ℤ ×ₗ ℤ ×ₗ ℤ := toLex (x.1, toLex x.2)

def Close (n : ℕ) (o x : Site) : Prop :=
  x.1 - o.1 ≤ n ∧ o.1 - x.1 ≤ n ∧ x.2.1 - o.2.1 ≤ n ∧ o.2.1 - x.2.1 ≤ n ∧ x.2.2 - o.2.2 ≤ n ∧ o.2.2 - x.2.2 ≤ n

lemma telescope (G : Finset Site → ℝ) (S : Finset Site) :
    G S - G ∅ = ∑ v ∈ S, (G (insert v {x ∈ S | key x < key v}) - G {x ∈ S | key x < key v}) := by
  induction S using Finset.induction_on_max_value key with
  --> ⊢ G ∅ - G ∅ = ∑ v ∈ ∅, (G (insert v ({x ∈ ∅ | key x < key v})) - G ({x ∈ ∅ | key x < key v}))
  | empty => simp
  | insert v S hv hle ih =>
    --> v : Site;  hv : v ∉ S;  hle : ∀ x ∈ S, key x ≤ key v
    --> ih : G S - G ∅ = ∑ v ∈ S, (G (insert v ({x ∈ S | key x < key v})) - G ({x ∈ S | key x < key v}))
    --> ⊢ G (insert v S) - G ∅ = ∑ v_1 ∈ insert v S, (G (insert v_1 ({x ∈ insert v S | key x < key v_1})) - G ({x ∈ insert v S | key x < key v_1}))
    have hlt : ∀ x ∈ S, key x < key v := fun x hx => (hle x hx).lt_of_ne fun e => hv ((show x = v from e) ▸ hx)
    rw [sum_insert hv, filter_insert, if_neg (lt_irrefl _), filter_true_of_mem hlt,
      sum_congr rfl fun x hx => by rw [filter_insert, if_neg (hle x hx).not_gt], ← ih]
    --> ⊢ G (insert v S) - G ∅ = G (insert v S) - G S + (G S - G ∅)
    ring

lemma pos_of {z : Site → ℝ} (hz : ∀ x, 1 ≤ z x) : Pos z latW :=
  ⟨latW_pos.symm, fun x => one_pos.trans_le (hz x), latW_pos.w_nonneg⟩

def dir : ℕ → Site
  | 0 => (-1, -1, 0) | 1 => (-1, 0, 0) | 2 => (0, -1, 0) | 3 => (0, 0, -1)
  | 4 => (0, 0, 1) | 5 => (0, 1, 0) | 6 => (1, 0, 0) | _ => (1, 1, 0)

lemma latW_eq (v u : Site) : latW v u = ∑ j ∈ range 8, if v + dir j = u then 1 else 0 := by
  simp only [← eq_sub_iff_add_eq']
  --> ⊢ latW v u = ∑ x ∈ range 8, if dir x = u - v then 1 else 0
  rw [← sum_image (g := dir) (f := fun d => if d = u - v then (1 : ℝ) else 0) (by decide), sum_ite_eq',
    show (range 8).image dir = steps ∪ steps.map (Equiv.neg _).toEmbedding by decide]
  --> ⊢ latW v u = if u - v ∈ steps ∪ Finset.map (Equiv.toEmbedding (Equiv.neg Site)) steps then 1 else 0
  simp [latW]

lemma field_eq (z : Site → ℝ) (T : Finset Site) (v : Site) :
    field z latW T (latW v) = ∑ j ∈ range 8, ratio0 z latW T (v + dir j) := by
  simp only [field, latW_eq v, sum_mul]
  --> ⊢ ∑ x ∈ T, ∑ i ∈ range 8, (if v + dir i = x then 1 else 0) * ratio z latW T x = …
  rw [sum_comm]
  --> ⊢ ∑ y ∈ range 8, ∑ x ∈ T, (if v + dir y = x then 1 else 0) * ratio z latW T x = …
  simp [ratio0]

lemma field_le {z : Site → ℝ} (hz : ∀ x, 1 ≤ z x) (T : Finset Site) (v : Site) {a : ℝ} (ha : 0 < a)
    (haz : ∀ x, a ≤ z x) : field z latW T (latW v) ≤ #{j ∈ range 8 | v + dir j ∈ T} * a⁻¹ := by
  rw [field_eq, ← nsmul_eq_mul, ← sum_const, sum_filter]
  --> ⊢ ∑ j ∈ range 8, ratio0 z latW T (v + dir j) ≤ ∑ a_1 ∈ range 8, if v + dir a_1 ∈ T then a⁻¹ else 0
  refine sum_le_sum fun j _ => ?_
  --> j : ℕ;  x✝ : j ∈ range 8  ⊢ ratio0 z latW T (v + dir j) ≤ if v + dir j ∈ T then a⁻¹ else 0
  split_ifs with h
  --> h : v + dir j ∈ T  ⊢ ratio0 z latW T (v + dir j) ≤ a⁻¹
  exacts [(ratio0_le (pos_of hz) _ _).trans (inv_anti₀ ha (haz _)), (if_neg h).le]

lemma one_le_ite {a b : ℝ} (ha : 1 ≤ a) (hb : 1 ≤ b) (p : Prop) [Decidable p] : 1 ≤ if p then a else b := by
  split_ifs <;> assumption

lemma log_Z_sub {a b : ℝ} (ha : 1 ≤ a) (hb : 1 ≤ b) (S : Finset Site) :
    log (Z (fun _ => a) latW S) - log (Z (fun _ => b) latW S) = ∑ v ∈ S,
      log ((a + field (fun x => if key x < key v then a else b) latW (S.erase v) (latW v)) /
        (b + field (fun x => if key x < key v then a else b) latW (S.erase v) (latW v))) := by
  have co {z z' : Site → ℝ} {T} (h : ∀ x ∈ T, z x = z' x) : Z z latW T = Z z' latW T :=
    Z_congr latW_pos.symm latW_pos.symm h fun _ _ _ _ _ => rfl
  have := telescope (fun A => log (Z (fun x => if x ∈ A then a else b) latW S)) S
  --> this : log (Z (fun x => if x ∈ S then a else b) latW S) - log (Z (fun x => if x ∈ ∅ then a else b) latW S) = ∑ v ∈ S, (log (Z (fun x => if x ∈ insert v ({x ∈ S | key x < key v}) then a else b) latW S) - log (Z (fun x => if x ∈ {x ∈ S | key x < key v} then a else b) latW S))
  simp only [notMem_empty, if_false] at this
  --> this : … - log (Z (fun x => b) latW S) = …
  rw [co (z' := fun _ => a) fun x hx => if_pos hx] at this
  --> this : log (Z (fun x => a) latW S) - log (Z (fun x => b) latW S) = …
  refine this.trans (sum_congr rfl fun v hv => ?_)
  --> v : Site;  hv : v ∈ S
  --> ⊢ log (Z (fun x => if x ∈ insert v ({x ∈ S | key x < key v}) then a else b) latW S) - log (Z (fun x => if x ∈ {x ∈ S | key x < key v} then a else b) latW S) = …
  have P := pos_of fun x => one_le_ite ha hb (key x < key v)
  --> P : Pos (fun x => if key x < key v then a else b) latW
  have e (z : Site → ℝ) (hz : ∀ x, 1 ≤ z x) (h : ∀ x ∈ S.erase v, z x = if key x < key v then a else b) :
      Z z latW S = (z v + field (fun x => if key x < key v then a else b) latW (S.erase v) (latW v)) *
        Z (fun x => if key x < key v then a else b) latW (S.erase v) := by
    rw [Z_eq_field_mul (pos_of hz) hv, co h]
    --> ⊢ (z v + field z latW (S.erase v) (latW v)) * … = (z v + field (fun x => if key x < key v then a else b) latW (S.erase v) (latW v)) * Z (fun x => if key x < key v then a else b) latW (S.erase v)
    congr 2
    --> ⊢ field z latW (S.erase v) (latW v) = field (fun x => if key x < key v then a else b) latW (S.erase v) (latW v)
    exact sum_congr rfl fun u _ => by rw [ratio, ratio, co h, co fun x hx => h x (mem_of_mem_erase hx)]
  have h0 := field_nonneg P (S.erase v) (P.w_nonneg v)
  --> h0 : 0 ≤ field (fun x => if key x < key v then a else b) latW (S.erase v) (latW v)
  have h1 := Z_pos P (S.erase v)
  --> h1 : 0 < Z (fun x => if key x < key v then a else b) latW (S.erase v)
  rw [e _ (fun _ => one_le_ite ha hb _) (by simp +contextual), e _ (fun _ => one_le_ite ha hb _) (by simp +contextual),
    if_pos (by simp), if_neg (by simp), ← log_div (by positivity) (by positivity), mul_div_mul_right _ _ h1.ne']

/-- The free energy at monomer weight `z` lies between `lo` and `hi`. -/
def Enc (z lo hi : ℝ) : Prop := ∃ K : ℝ, ∀ L : ℕ,
  lo * L ^ 3 - K * L ^ 2 ≤ log (Z (fun _ => z) latW (cube L)) ∧
    log (Z (fun _ => z) latW (cube L)) ≤ hi * L ^ 3 + K * L ^ 2

lemma card_cube (L : ℕ) : (#(cube L) : ℝ) = L ^ 3 := by simp [cube]; /-> ⊢ ↑L * (↑L * ↑L) = ↑L ^ 3 -/ ring

lemma Enc.base {b : ℝ} (hb : 1 ≤ b) : Enc b (log b) (log b + 8 / b ^ 2) := by
  have P := pos_of fun _ => hb
  --> P : Pos (fun x => b) latW
  have (S : Finset Site) : log b * #S ≤ log (Z (fun _ => b) latW S) ∧
      log (Z (fun _ => b) latW S) ≤ (log b + 8 / b ^ 2) * #S := by
    induction S using Finset.induction with
    --> ⊢ log b * ↑(#∅) ≤ log (Z (fun x => b) latW ∅) ∧ log (Z (fun x => b) latW ∅) ≤ (log b + 8 / b ^ 2) * ↑(#∅)
    | empty => simp
    | insert v S hv ih =>
      --> v : Site;  hv : v ∉ S
      --> ih : log b * ↑(#S) ≤ log (Z (fun x => b) latW S) ∧ log (Z (fun x => b) latW S) ≤ (log b + 8 / b ^ 2) * ↑(#S)
      --> ⊢ log b * ↑(#(insert v S)) ≤ log (Z (fun x => b) latW (insert v S)) ∧ log (Z (fun x => b) latW (insert v S)) ≤ (log b + 8 / b ^ 2) * ↑(#(insert v S))
      have h0 := field_nonneg P S (P.w_nonneg v)
      --> h0 : 0 ≤ field (fun x => b) latW S (latW v)
      have h1 := field_le (fun _ => hb) S v (by positivity) fun _ => le_rfl
      --> h1 : field (fun x => b) latW S (latW v) ≤ ↑(#({j ∈ range 8 | v + dir j ∈ S})) * b⁻¹
      grw [card_filter_le, card_range] at h1
      --> h1 : field (fun x => b) latW S (latW v) ≤ ↑8 * b⁻¹
      rw [Z_eq_field_mul P (mem_insert_self v S), erase_insert hv, log_mul (by positivity) (Z_pos P _).ne',
        card_insert_of_notMem hv]
      --> ⊢ log b * ↑(#S + 1) ≤ log (b + field (fun x => b) latW S (latW v)) + log (Z (fun x => b) latW S) ∧ log (b + field (fun x => b) latW S (latW v)) + log (Z (fun x => b) latW S) ≤ (log b + 8 / b ^ 2) * ↑(#S + 1)
      generalize field _ latW S _ = X at *
      --> X : ℝ;  h0 : 0 ≤ X;  h1 : X ≤ ↑8 * b⁻¹
      --> ⊢ log b * ↑(#S + 1) ≤ log (b + X) + log (Z (fun x => b) latW S) ∧ log (b + X) + log (Z (fun x => b) latW S) ≤ (log b + 8 / b ^ 2) * ↑(#S + 1)
      have h2 : log b ≤ log (b + X) := log_le_log (by positivity) (by linarith)
      have h3 : log (b + X) - log b ≤ 8 / b ^ 2 := by
        rw [← log_div (by positivity) (by positivity)]
        --> ⊢ log ((b + X) / b) ≤ 8 / b ^ 2
        grw [log_le_sub_one_of_pos (by positivity), h1]
        --> ⊢ (b + ↑8 * b⁻¹) / b - 1 ≤ 8 / b ^ 2
        field_simp
        --> ⊢ b ^ 2 + ↑8 - b ^ 2 ≤ 8
        simp
      push_cast
      --> ⊢ log b * (↑(#S) + 1) ≤ … ∧ … ≤ (log b + 8 / b ^ 2) * (↑(#S) + 1)
      constructor <;> linarith
  --> this : ∀ (S : Finset Site), log b * ↑(#S) ≤ log (Z (fun x => b) latW S) ∧ log (Z (fun x => b) latW S) ≤ (log b + 8 / b ^ 2) * ↑(#S)
  exact ⟨0, fun L => by simpa [card_cube] using this (cube L)⟩

lemma sum_cube_le (L : ℕ) (f : Site → ℝ) (c K : ℝ) (hK : ∀ v, f v ≤ K)
    (hc : ∀ v, (∀ x, Close 14 v x → x ∈ cube L) → f v ≤ c) :
    ∑ v ∈ cube L, f v ≤ c * L ^ 3 + 84 * |K - c| * L ^ 2 := by
  let I : Finset Site := Ico 14 (L - 14 : ℤ) ×ˢ Ico 14 (L - 14 : ℤ) ×ˢ Ico 14 (L - 14 : ℤ)
  have hI : I ⊆ cube L := fun x => by simp only [I, cube, mem_product, mem_Ico]; /-> x : Site  ⊢ (14 ≤ x.1 ∧ x.1 < ↑L - 14) ∧ (14 ≤ x.2.1 ∧ x.2.1 < ↑L - 14) ∧ 14 ≤ x.2.2 ∧ x.2.2 < ↑L - 14 → (0 ≤ x.1 ∧ x.1 < ↑L) ∧ (0 ≤ x.2.1 ∧ x.2.1 < ↑L) ∧ 0 ≤ x.2.2 ∧ x.2.2 < ↑L -/ omega
  have h1 := sum_le_card_nsmul I f c fun v hv => hc v fun x hx => by
    --> v : Site;  hv : v ∈ I;  x : Site;  hx : Close 14 v x  ⊢ x ∈ cube L
    simp only [I, cube, mem_product, mem_Ico, Close] at hv hx ⊢; /-> hx : x.1 - v.1 ≤ ↑14 ∧ v.1 - x.1 ≤ ↑14 ∧ x.2.1 - v.2.1 ≤ ↑14 ∧ v.2.1 - x.2.1 ≤ ↑14 ∧ x.2.2 - v.2.2 ≤ ↑14 ∧ v.2.2 - x.2.2 ≤ ↑14;  hv : (14 ≤ v.1 ∧ v.1 < ↑L - 14) ∧ (14 ≤ v.2.1 ∧ v.2.1 < ↑L - 14) ∧ 14 ≤ v.2.2 ∧ v.2.2 < ↑L - 14  ⊢ (0 ≤ x.1 ∧ x.1 < ↑L) ∧ (0 ≤ x.2.1 ∧ x.2.1 < ↑L) ∧ 0 ≤ x.2.2 ∧ x.2.2 < ↑L -/ omega
  --> h1 : I.sum f ≤ #I • c
  have h2 := sum_le_card_nsmul (cube L \ I) f (c + |K - c|) fun v _ => by linarith [hK v, le_abs_self (K - c)]
  --> h2 : (cube L \ I).sum f ≤ #(cube L \ I) • (c + |K - c|)
  have h3 : (L : ℝ) ^ 3 ≤ #I + 84 * L ^ 2 := by
    simp only [I, card_product, Int.card_Ico, show (L - 14 - 14 : ℤ).toNat = L - 28 by omega]
    --> ⊢ ↑L ^ 3 ≤ ↑((L - 28) * ((L - 28) * (L - 28))) + 84 * ↑L ^ 2
    norm_cast
    --> ⊢ L ^ 3 ≤ (L - 28) * ((L - 28) * (L - 28)) + 84 * L ^ 2
    rcases le_total L 28 with h | h
    --> h : L ≤ 28
    · linarith only [Nat.mul_le_mul_left (L ^ 2) h, Nat.zero_le ((L - 28) * ((L - 28) * (L - 28))), Nat.zero_le (L ^ 2)]
    --> h : 28 ≤ L
    · obtain ⟨n, rfl⟩ := Nat.exists_eq_add_of_le' h
      --> n : ℕ;  hc : ∀ (v : Site), (∀ (x : Site), Close 14 v x → x ∈ cube (n + 28)) → f v ≤ c
      --> hI : I ⊆ cube (n + 28);  h2 : (cube (n + 28) \ I).sum f ≤ #(cube (n + 28) \ I) • (c + |K - c|)
      --> h : 28 ≤ n + 28  ⊢ (n + 28) ^ 3 ≤ (n + 28 - 28) * ((n + 28 - 28) * (n + 28 - 28)) + 84 * (n + 28) ^ 2
      simp only [Nat.add_sub_cancel]
      --> ⊢ (n + 28) ^ 3 ≤ n * (n * n) + 84 * (n + 28) ^ 2
      linarith only [Nat.zero_le n]
  rw [nsmul_eq_mul] at h1 h2
  --> h1 : I.sum f ≤ ↑(#I) * c;  h2 : (cube L \ I).sum f ≤ ↑(#(cube L \ I)) * (c + |K - c|)
  rw [cast_card_sdiff hI, card_cube] at h2
  --> h2 : (cube L \ I).sum f ≤ (↑L ^ 3 - ↑(#I)) * (c + |K - c|)
  rw [← sum_sdiff hI]
  --> ⊢ ∑ x ∈ cube L \ I, f x + ∑ x ∈ I, f x ≤ c * ↑L ^ 3 + 84 * |K - c| * ↑L ^ 2
  linarith [mul_le_mul_of_nonneg_left h3 (abs_nonneg (K - c))]

lemma Enc.step {a b lo hi x y : ℝ} (h : Enc b lo hi) (ha : 1 ≤ a) (hab : a ≤ b) (hx : 0 ≤ x)
    (H : ∀ o (S : Finset Site), (∀ u, Close 14 o u → u ∈ S) →
      field (fun u => if key u < key o then a else b) latW (S.erase o) (latW o) ∈ Set.Icc x y) :
    Enc a (lo + log ((a + x) / (b + x))) (hi + log ((a + y) / (b + y))) := by
  obtain ⟨K, h⟩ := h
  --> K : ℝ
  --> h : ∀ (L : ℕ), lo * ↑L ^ 3 - K * ↑L ^ 2 ≤ log (Z (fun x => b) latW (cube L)) ∧ log (Z (fun x => b) latW (cube L)) ≤ hi * ↑L ^ 3 + K * ↑L ^ 2
  have hb := ha.trans hab
  --> hb : 1 ≤ b
  have mono {s t : ℝ} (hs : 0 ≤ s) (hst : s ≤ t) : log ((a + s) / (b + s)) ≤ log ((a + t) / (b + t)) :=
    log_le_log (by positivity) ((div_le_div_iff₀ (by linarith) (by linarith)).2 (by nlinarith))
  refine ⟨K + 84 * |0 - log ((a + y) / (b + y))| + 84 * |-log ((a + 0) / (b + 0)) - -log ((a + x) / (b + x))|,
    fun L => ?_⟩
  --> L : ℕ
  --> ⊢ (lo + log ((a + x) / (b + x))) * ↑L ^ 3 - (K + 84 * |0 - log ((a + y) / (b + y))| + 84 * |-log ((a + 0) / (b + 0)) - -log ((a + x) / (b + x))|) * ↑L ^ 2 ≤ log (Z (fun x => a) latW (cube L)) ∧ log (Z (fun x => a) latW (cube L)) ≤ (hi + log ((a + y) / (b + y))) * ↑L ^ 3 + (K + 84 * |0 - log ((a + y) / (b + y))| + 84 * |-log ((a + 0) / (b + 0)) - -log ((a + x) / (b + x))|) * ↑L ^ 2
  let X (o) := field (fun u => if key u < key o then a else b) latW ((cube L).erase o) (latW o)
  have h0 (o) : 0 ≤ X o := field_nonneg (pos_of fun _ => one_le_ite ha hb _) _ (latW_pos.w_nonneg o)
  have h1 := sum_cube_le L (fun o => log ((a + X o) / (b + X o))) _ 0
    (fun o => by have := h0 o; /-> o : Site;  this : 0 ≤ X o  ⊢ log ((a + X o) / (b + X o)) ≤ 0 -/ exact log_nonpos (by positivity) (div_le_one_of_le₀ (by linarith) (by positivity)))
    fun o ho => mono (h0 o) (H o _ ho).2
  --> h1 : ∑ v ∈ cube L, log ((a + X v) / (b + X v)) ≤ log ((a + y) / (b + y)) * ↑L ^ 3 + 84 * |0 - log ((a + y) / (b + y))| * ↑L ^ 2
  have h2 := sum_cube_le L (fun o => -log ((a + X o) / (b + X o))) _ _ (fun o => neg_le_neg (mono le_rfl (h0 o)))
    fun o ho => neg_le_neg (mono hx (H o _ ho).1)
  --> h2 : ∑ v ∈ cube L, -log ((a + X v) / (b + X v)) ≤ -log ((a + x) / (b + x)) * ↑L ^ 3 + 84 * |-log ((a + 0) / (b + 0)) - -log ((a + x) / (b + x))| * ↑L ^ 2
  rw [sum_neg_distrib] at h2
  --> h2 : -∑ x ∈ cube L, log ((a + X x) / (b + X x)) ≤ …
  rw [← log_Z_sub ha hb] at h1 h2
  --> h1 : log (Z (fun x => a) latW (cube L)) - log (Z (fun x => b) latW (cube L)) ≤ …
  --> h2 : -(log (Z (fun x => a) latW (cube L)) - log (Z (fun x => b) latW (cube L))) ≤ …
  have nn (t : ℝ) : 0 ≤ |t| * (L : ℝ) ^ 2 := by positivity
  constructor <;>
    linarith [h L, nn (0 - log ((a + y) / (b + y))), nn (-log ((a + 0) / (b + 0)) - -log ((a + x) / (b + x)))]

lemma Enc.value {lo hi : ℝ} (h : Enc 1 lo hi) : lo ≤ value ∧ value ≤ hi := by
  obtain ⟨K, h⟩ := h
  --> K : ℝ
  --> h : ∀ (L : ℕ), lo * ↑L ^ 3 - K * ↑L ^ 2 ≤ log (Z (fun x => 1) latW (cube L)) ∧ log (Z (fun x => 1) latW (cube L)) ≤ hi * ↑L ^ 3 + K * ↑L ^ 2
  have t (c K : ℝ) : Tendsto (fun L : ℕ => c + K / L) atTop (𝓝 c) := by
    simpa using (tendsto_const_div_atTop_nhds_zero_nat K).const_add c
  obtain ⟨h1, h2⟩ : (∀ᶠ L : ℕ in atTop, lo + -K / L ≤ log (count L) / (L : ℝ) ^ 3) ∧
      ∀ᶠ L : ℕ in atTop, log (count L) / (L : ℝ) ^ 3 ≤ hi + K / L := by
    constructor <;> filter_upwards [eventually_gt_atTop 0] with L hL <;> rw [count_eq_Z] <;> field_simp <;>
      linarith [h L]
  exact ⟨(t _ _).limsup_eq.ge.trans (limsup_le_limsup h1 (t _ _).isCoboundedUnder_le
    ((t _ _).isBoundedUnder_le.mono_le h2)), (limsup_le_limsup h2
    ((t _ _).isBoundedUnder_ge.mono_ge h1).isCoboundedUnder_le (t _ _).isBoundedUnder_le).trans (t _ _).limsup_eq.le⟩

end Saw

end

section -- Saw.Tree


/-! Bounds on `value` from the self-avoiding-walk tree.  The program is printed by tools/saw_gen.py,
and Saw.Upper shows how to use it. -/

namespace Saw
open Finset MD Problem Real

def off (j : ℕ) : ℕ := if j = 0 then 0 else if j = 1 then 64 else if j = 2 then 4096 else
  if j = 3 then 4159 else if j = 4 then 4161 else if j = 5 then 4224 else if j = 6 then 8256 else 8320

def next (v j : ℕ) : ℕ := v + off j - 4160

def free (u : ℕ) (p : ℕ → ℕ) : ℕ := if u = p 0 ∨ u = p 1 ∨ u = p 2 ∨ u = p 3 ∨ u = p 4 ∨ u = p 5 ∨ u = p 6 ∨
  u = p 7 ∨ u = p 8 ∨ u = p 9 ∨ u = p 10 ∨ u = p 11 ∨ u = p 12 then 0 else 1

def push (v : ℕ) (p : ℕ → ℕ) : ℕ → ℕ
  | 0 => v
  | i + 1 => p i

def args (f : ℕ → ℕ → ℕ → ℕ → ℕ → ℕ → ℕ → ℕ → ℕ → ℕ → ℕ → ℕ → ℕ → ℕ) (p : ℕ → ℕ) : ℕ :=
  f (p 0) (p 1) (p 2) (p 3) (p 4) (p 5) (p 6) (p 7) (p 8) (p 9) (p 10) (p 11) (p 12)

def IsTree (F : ℕ → ℕ → ℕ → ℕ → ℕ → (ℕ → ℕ) → ℕ) : Prop := ∀ a b up k v p,
  F a b up k v p = ∑ j ∈ range 8, if free (next v j) p = 0 then 0 else
    1000000000000000000 / ((if next v j < 262144 then a else b) +
      if k ≤ 1 then (1 - up) * 7 * (1000000000000000000 / a + 1)
      else F a b (1 - up) (k - 1) (next v j) (push v p)) + up

def enc (o x : Site) : ℕ := (262144 + 4096 * (x.1 - o.1) + 64 * (x.2.1 - o.2.1) + (x.2.2 - o.2.2)).toNat

variable {o v x : Site} {n j a b : ℕ} {F : ℕ → ℕ → ℕ → ℕ → ℕ → (ℕ → ℕ) → ℕ}

lemma Close.mono (h : Close n o v) (hn : n ≤ 14) : Close 14 o v := by
  unfold Close at *
  --> h : v.1 - o.1 ≤ ↑n ∧ o.1 - v.1 ≤ ↑n ∧ v.2.1 - o.2.1 ≤ ↑n ∧ o.2.1 - v.2.1 ≤ ↑n ∧ v.2.2 - o.2.2 ≤ ↑n ∧ o.2.2 - v.2.2 ≤ ↑n
  --> ⊢ v.1 - o.1 ≤ ↑14 ∧ o.1 - v.1 ≤ ↑14 ∧ v.2.1 - o.2.1 ≤ ↑14 ∧ o.2.1 - v.2.1 ≤ ↑14 ∧ v.2.2 - o.2.2 ≤ ↑14 ∧ o.2.2 - v.2.2 ≤ ↑14
  omega

lemma Close.cast (h : Close 14 o x) :
    (enc o x : ℤ) = 262144 + 4096 * (x.1 - o.1) + 64 * (x.2.1 - o.2.1) + (x.2.2 - o.2.2) := by
  simp only [Close, Nat.cast_ofNat] at h
  --> h : x.1 - o.1 ≤ 14 ∧ o.1 - x.1 ≤ 14 ∧ x.2.1 - o.2.1 ≤ 14 ∧ o.2.1 - x.2.1 ≤ 14 ∧ x.2.2 - o.2.2 ≤ 14 ∧ o.2.2 - x.2.2 ≤ 14
  exact Int.toNat_of_nonneg (by linarith)

lemma Close.next (h : Close n o v) (hn : n < 14) (hj : j < 8) :
    Close (n + 1) o (v + dir j) ∧ next (enc o v) j = enc o (v + dir j) := by
  obtain ⟨h1, h2⟩ : Close 1 0 (dir j) ∧ off j = 4160 + 4096 * (dir j).1 + 64 * (dir j).2.1 + (dir j).2.2 := by
    unfold Close
    --> ⊢ ((dir j).1 - 0.1 ≤ ↑1 ∧ 0.1 - (dir j).1 ≤ ↑1 ∧ (dir j).2.1 - 0.2.1 ≤ ↑1 ∧ 0.2.1 - (dir j).2.1 ≤ ↑1 ∧ (dir j).2.2 - 0.2.2 ≤ ↑1 ∧ 0.2.2 - (dir j).2.2 ≤ ↑1) ∧ …
    revert j
    --> ⊢ ∀ {j : ℕ}, j < 8 → …
    decide
  have h3 : Close (n + 1) o (v + dir j) := by
    simp only [Close, Prod.fst_add, Prod.snd_add, Prod.fst_zero, Prod.snd_zero] at *
    --> h : v.1 - o.1 ≤ ↑n ∧ o.1 - v.1 ≤ ↑n ∧ v.2.1 - o.2.1 ≤ ↑n ∧ o.2.1 - v.2.1 ≤ ↑n ∧ v.2.2 - o.2.2 ≤ ↑n ∧ o.2.2 - v.2.2 ≤ ↑n
    --> h1 : (dir j).1 - 0 ≤ ↑1 ∧ 0 - (dir j).1 ≤ ↑1 ∧ (dir j).2.1 - 0 ≤ ↑1 ∧ 0 - (dir j).2.1 ≤ ↑1 ∧ (dir j).2.2 - 0 ≤ ↑1 ∧ 0 - (dir j).2.2 ≤ ↑1
    --> ⊢ v.1 + (dir j).1 - o.1 ≤ ↑(n + 1) ∧ o.1 - (v.1 + (dir j).1) ≤ ↑(n + 1) ∧ v.2.1 + (dir j).2.1 - o.2.1 ≤ ↑(n + 1) ∧ o.2.1 - (v.2.1 + (dir j).2.1) ≤ ↑(n + 1) ∧ v.2.2 + (dir j).2.2 - o.2.2 ≤ ↑(n + 1) ∧ o.2.2 - (v.2.2 + (dir j).2.2) ≤ ↑(n + 1)
    omega
  refine ⟨h3, Nat.sub_eq_of_eq_add ?_⟩
  --> ⊢ enc o v + off j = enc o (v + dir j) + 4160
  zify
  --> ⊢ ↑(enc o v) + ↑(off j) = ↑(enc o (v + dir j)) + 4160
  simp only [(h3.mono hn).cast, (h.mono hn.le).cast, h2, Prod.fst_add, Prod.snd_add]
  --> ⊢ 262144 + 4096 * (v.1 - o.1) + 64 * (v.2.1 - o.2.1) + (v.2.2 - o.2.2) + (4160 + 4096 * (dir j).1 + 64 * (dir j).2.1 + (dir j).2.2) = 262144 + 4096 * (v.1 + (dir j).1 - o.1) + 64 * (v.2.1 + (dir j).2.1 - o.2.1) + (v.2.2 + (dir j).2.2 - o.2.2) + 4160
  ring

lemma Close.inj (h : Close 14 o v) (h' : Close 14 o x) : enc o x = enc o v ↔ x = v := by
  simp only [Close, enc, Prod.ext_iff] at *
  --> h : v.1 - o.1 ≤ ↑14 ∧ o.1 - v.1 ≤ ↑14 ∧ v.2.1 - o.2.1 ≤ ↑14 ∧ o.2.1 - v.2.1 ≤ ↑14 ∧ v.2.2 - o.2.2 ≤ ↑14 ∧ o.2.2 - v.2.2 ≤ ↑14
  --> h' : x.1 - o.1 ≤ ↑14 ∧ o.1 - x.1 ≤ ↑14 ∧ x.2.1 - o.2.1 ≤ ↑14 ∧ o.2.1 - x.2.1 ≤ ↑14 ∧ x.2.2 - o.2.2 ≤ ↑14 ∧ o.2.2 - x.2.2 ≤ ↑14
  --> ⊢ (262144 + 4096 * (x.1 - o.1) + 64 * (x.2.1 - o.2.1) + (x.2.2 - o.2.2)).toNat = (262144 + 4096 * (v.1 - o.1) + 64 * (v.2.1 - o.2.1) + (v.2.2 - o.2.2)).toNat ↔ x.1 = v.1 ∧ x.2.1 = v.2.1 ∧ x.2.2 = v.2.2
  omega

lemma Close.lt (h : Close 14 o v) : enc o v < 262144 ↔ key v < key o := by
  simp only [Close, enc, key, Prod.Lex.toLex_lt_toLex] at *
  --> h : v.1 - o.1 ≤ ↑14 ∧ o.1 - v.1 ≤ ↑14 ∧ v.2.1 - o.2.1 ≤ ↑14 ∧ o.2.1 - v.2.1 ≤ ↑14 ∧ v.2.2 - o.2.2 ≤ ↑14 ∧ o.2.2 - v.2.2 ≤ ↑14
  --> ⊢ (262144 + 4096 * (v.1 - o.1) + 64 * (v.2.1 - o.2.1) + (v.2.2 - o.2.2)).toNat < 262144 ↔ v.1 < o.1 ∨ v.1 = o.1 ∧ (v.2.1 < o.2.1 ∨ v.2.1 = o.2.1 ∧ v.2.2 < o.2.2)
  omega

lemma Close.ne (h : Close 14 o v) : enc o v ≠ 0 := by
  simp only [Close, enc] at *
  --> h : v.1 - o.1 ≤ ↑14 ∧ o.1 - v.1 ≤ ↑14 ∧ v.2.1 - o.2.1 ≤ ↑14 ∧ o.2.1 - v.2.1 ≤ ↑14 ∧ v.2.2 - o.2.2 ≤ ↑14 ∧ o.2.2 - v.2.2 ≤ ↑14
  --> ⊢ (262144 + 4096 * (v.1 - o.1) + 64 * (v.2.1 - o.2.1) + (v.2.2 - o.2.2)).toNat ≠ 0
  omega

lemma inv_le_div {d : ℕ} {y : ℝ} (hd : 0 < d) (h : d ≤ 1000000000 * y) :
    1000000000 * y⁻¹ ≤ (1000000000000000000 / d + 1 : ℕ) := by
  have h0 : (0 : ℝ) < d := by positivity
  have h1 : (1000000000000000000 : ℝ) < d * (1000000000000000000 / d + 1 : ℕ) := by
    exact_mod_cast Nat.lt_mul_div_succ _ hd
  rw [mul_inv_le_iff₀ (by linarith)]
  --> ⊢ 1000000000 ≤ ↑(1000000000000000000 / d + 1) * y
  linarith [mul_le_mul_of_nonneg_right h (1000000000000000000 / d + 1).cast_nonneg]

lemma div_le_inv {d : ℕ} {y : ℝ} (hy : 0 < y) (h : 1000000000 * y ≤ d) :
    (1000000000000000000 / d : ℕ) ≤ 1000000000 * y⁻¹ := by
  grw [Nat.cast_div_le, ← h]
  --> ⊢ ↑1000000000000000000 / (1000000000 * y) ≤ 1000000000 * y⁻¹
  field_simp
  --> ⊢ ↑1000000000000000000 ≤ 1000000000 ^ 2
  norm_num

lemma IsTree.field (hF : IsTree F) (ha : 1000000000 ≤ a) (hab : a ≤ b) (z : Site → ℝ)
    (hz : ∀ u, 1000000000 * z u = (if key u < key o then a else b : ℕ)) (k : ℕ) (hk : n + k ≤ 14) (hn : n < 14)
    (hv : Close n o v) (p : ℕ → ℕ) (hp : ∀ i, n ≤ i → p i = 0) (T : Finset Site)
    (hT : ∀ x, Close 14 o x → (free (enc o x) p = 0 ↔ x ∉ T)) :
    F a b 0 k (enc o v) p ≤ 1000000000 * field z latW (T.erase v) (latW v) ∧
      1000000000 * field z latW (T.erase v) (latW v) ≤ F a b 1 k (enc o v) p := by
  have ha' : (1000000000 : ℝ) ≤ a := by exact_mod_cast ha
  have haz (u) : a ≤ 1000000000 * z u := by rw [hz, Nat.cast_le]; /-> ⊢ a ≤ if key u < key o then a else b -/ split_ifs <;> omega
  have hz1 (u) : 1 ≤ z u := by linarith [haz u]
  induction k using Nat.strong_induction_on generalizing n v p T with | h k ih => ?_
  --> ih : ∀ m < k, ∀ {v : Site} {n : ℕ}, n + m ≤ 14 → n < 14 → Close n o v → ∀ (p : ℕ → ℕ), (∀ (i : ℕ), n ≤ i → p i = 0) → ∀ (T : Finset Site), (∀ (x : Site), Close 14 o x → (free (enc o x) p = 0 ↔ x ∉ T)) → ↑(F a b 0 m (enc o v) p) ≤ 1000000000 * MD.field z latW (T.erase v) (latW v) ∧ 1000000000 * MD.field z latW (T.erase v) (latW v) ≤ ↑(F a b 1 m (enc o v) p)
  rw [hF, hF, field_eq, mul_sum, Nat.cast_sum, Nat.cast_sum]
  refine And.imp sum_le_sum sum_le_sum (forall₂_and.1 fun j hj => ?_)
  --> j : ℕ;  hj : j ∈ range 8  ⊢ (long)
  obtain ⟨hu, e⟩ := hv.next hn (mem_range.1 hj)
  --> hu : Close (n + 1) o (v + dir j);  e : next (enc o v) j = enc o (v + dir j)  ⊢ (long)
  obtain ⟨d0, d1⟩ := (by decide : ∀ j ∈ range 8, dir j ≠ 0 ∧ dir j + dir (7 - j) = 0) j hj
  --> d0 : dir j ≠ 0;  d1 : dir j + dir (7 - j) = 0  ⊢ (long)
  simp only [e, hT _ (hu.mono hn), (hu.mono hn).lt, ratio0]
  by_cases hm : v + dir j ∈ T
  swap
  --> hm : v + dir j ∉ T  ⊢ (long)
  · simp [hm]
  --> hm : v + dir j ∈ T  ⊢ (long)
  have hm' : v + dir j ∈ T.erase v := by simp [hm, d0]
  simp only [hm, hm', not_true, if_false, if_true, ratio_eq (pos_of hz1) hm']
  have h0 := field_nonneg (pos_of hz1) ((T.erase v).erase (v + dir j)) (latW_pos.w_nonneg (v + dir j))
  --> h0 : 0 ≤ MD.field z latW ((T.erase v).erase (v + dir j)) (latW (v + dir j))  ⊢ (long)
  refine And.imp (div_le_inv (by linarith [hz1 (v + dir j)])) (inv_le_div (by split_ifs <;> omega)) ?_
  rw [mul_add, hz, Nat.cast_add, Nat.cast_add, add_le_add_iff_left, add_le_add_iff_left]
  --> ⊢ 1000000000 * MD.field z latW ((T.erase v).erase (v + dir j)) (latW (v + dir j)) ≤ ↑(if k ≤ 1 then (1 - 0) * 7 * (1000000000000000000 / a + 1) else F a b (1 - 0) (k - 1) (enc o (v + dir j)) (push (enc o v) p)) ∧ ↑(if k ≤ 1 then (1 - 1) * 7 * (1000000000000000000 / a + 1) else F a b (1 - 1) (k - 1) (enc o (v + dir j)) (push (enc o v) p)) ≤ 1000000000 * MD.field z latW ((T.erase v).erase (v + dir j)) (latW (v + dir j))
  split_ifs with h1
  --> h1 : k ≤ 1
  --> ⊢ … ≤ ↑((1 - 0) * 7 * (1000000000000000000 / a + 1)) ∧ ↑((1 - 1) * 7 * (1000000000000000000 / a + 1)) ≤ …
  · refine ⟨?_, by simpa using h0⟩
    --> ⊢ 1000000000 * MD.field z latW ((T.erase v).erase (v + dir j)) (latW (v + dir j)) ≤ ↑((1 - 0) * 7 * (1000000000000000000 / a + 1))
    have h7 : #{i ∈ range 8 | v + dir j + dir i ∈ (T.erase v).erase (v + dir j)} ≤ 7 :=
      Nat.le_of_lt_succ (card_lt_card (filter_ssubset.2 ⟨7 - j, mem_range.2 (by omega), by simp [add_assoc, d1]⟩))
    grw [field_le hz1 _ _ (a := a / 1000000000) (by positivity) fun u => by linarith [haz u], h7, Nat.cast_mul,
      ← inv_le_div (d := a) (y := a / 1000000000) (by omega) (by linarith)]
    --> ⊢ 1000000000 * (↑7 * (↑a / 1000000000)⁻¹) ≤ ↑((1 - 0) * 7) * (1000000000 * (↑a / 1000000000)⁻¹)
    push_cast
    --> ⊢ 1000000000 * (7 * (↑a / 1000000000)⁻¹) ≤ 7 * (1000000000 * (↑a / 1000000000)⁻¹)
    linarith
  --> h1 : ¬k ≤ 1
  --> ⊢ … ≤ ↑(F a b (1 - 0) (k - 1) (enc o (v + dir j)) (push (enc o v) p)) ∧ ↑(F a b (1 - 1) (k - 1) (enc o (v + dir j)) (push (enc o v) p)) ≤ …
  refine (ih (k - 1) (by omega) (by omega) (by omega) hu _ (fun i hi => ?_) _ fun x hx => ?_).symm
  --> i : ℕ;  hi : n + 1 ≤ i  ⊢ push (enc o v) p i = 0
  · cases i
    --> hi : n + 1 ≤ 0  ⊢ push (enc o v) p 0 = 0
    exacts [absurd hi (by omega), hp _ (by omega)]
  --> x : Site;  hx : Close 14 o x  ⊢ free (enc o x) (push (enc o v) p) = 0 ↔ x ∉ T.erase v
  rw [mem_erase, not_and_or, not_not, ← hT x hx, ← (hv.mono hn.le).inj hx]
  --> ⊢ free (enc o x) (push (enc o v) p) = 0 ↔ enc o x = enc o v ∨ free (enc o x) p = 0
  simp only [free, ite_eq_left_iff, one_ne_zero, imp_false, not_not]
  simp only [push, hp 12 (by omega), hx.ne, or_false]

noncomputable def step (F : ℕ → ℕ → ℕ → ℕ → ℕ → (ℕ → ℕ) → ℕ) (a b up k : ℕ) : ℝ :=
  log ((a + F a b up k 262144 fun _ => 0) / (b + F a b up k 262144 fun _ => 0))

lemma IsTree.step (hF : IsTree F) {lo hi : ℝ} (h : Enc (b / 1000000000) lo hi) (a : ℕ) {k : ℕ}
    (ha : 1000000000 ≤ a) (hab : a ≤ b) (hk : k ≤ 14) :
    Enc (a / 1000000000) (lo + step F a b 0 k) (hi + step F a b 1 k) := by
  have := h.step (a := a / 1000000000) (x := (F a b 0 k 262144 fun _ => 0) / 1000000000)
    (y := (F a b 1 k 262144 fun _ => 0) / 1000000000) (by grw [← ha]; simp) (by gcongr) (by positivity)
    fun o S hS => by
      --> o : Site;  S : Finset Site;  hS : ∀ (u : Site), Close 14 o u → u ∈ S
      --> ⊢ MD.field (fun u => if key u < key o then ↑a / 1000000000 else ↑b / 1000000000) latW (S.erase o) (latW o) ∈ Set.Icc (↑(F a b 0 k 262144 fun x => 0) / 1000000000) (↑(F a b 1 k 262144 fun x => 0) / 1000000000)
      have := hF.field (o := o) (v := o) (n := 0) ha hab
        (fun u => if key u < key o then a / 1000000000 else b / 1000000000) (fun u => by split_ifs <;> ring) k
        (by omega) (by omega) (by simp [Close]) (fun _ => 0) (by simp) S fun x hx => by simp [free, hx.ne, hS x hx]
      --> this : ↑(F a b 0 k (enc o o) fun x => 0) ≤ 1000000000 * MD.field (fun u => if key u < key o then ↑a / 1000000000 else ↑b / 1000000000) latW (S.erase o) (latW o) ∧ 1000000000 * MD.field (fun u => if key u < key o then ↑a / 1000000000 else ↑b / 1000000000) latW (S.erase o) (latW o) ≤ ↑(F a b 1 k (enc o o) fun x => 0)
      rw [show enc o o = 262144 by simp [enc]] at this
      --> this : ↑(F a b 0 k 262144 fun x => 0) ≤ … ∧ … ≤ ↑(F a b 1 k 262144 fun x => 0)
      constructor <;> linarith
  --> this : Enc (↑a / 1000000000) (lo + log ((↑a / 1000000000 + ↑(F a b 0 k 262144 fun x => 0) / 1000000000) / (↑b / 1000000000 + ↑(F a b 0 k 262144 fun x => 0) / 1000000000))) (hi + log ((↑a / 1000000000 + ↑(F a b 1 k 262144 fun x => 0) / 1000000000) / (↑b / 1000000000 + ↑(F a b 1 k 262144 fun x => 0) / 1000000000)))
  simpa only [← add_div, div_div_div_cancel_right₀ (by norm_num : (1000000000 : ℝ) ≠ 0), Saw.step] using this

theorem IsTree.value (hF : IsTree F) {G : ℕ → ℕ → ℕ → ℕ → ℝ} (hG : G = Saw.step F) (k₁ k₂ k₃ : ℕ)
    (hk : k₁ ≤ 14 ∧ k₂ ≤ 14 ∧ k₃ ≤ 14) :
    log 1000000 + G 2200000000 1000000000000000 0 k₃ + G 1400000000 2200000000 0 k₂ +
      G 1000000000 1400000000 0 k₁ ≤ value ∧
    value ≤ log 1000000 + G 2200000000 1000000000000000 1 k₃ + G 1400000000 2200000000 1 k₂ +
      G 1000000000 1400000000 1 k₁ + 1e-11 := by
  have h := hF.step (hF.step (hF.step (b := 1000000000000000) (Enc.base (by norm_num))
    2200000000 (by omega) (by omega) hk.2.2) 1400000000 (by omega) (by omega) hk.2.1)
    1000000000 le_rfl (by omega) hk.1
  --> h : Enc (↑1000000000 / 1000000000) (log (↑1000000000000000 / 1000000000) + Saw.step F 2200000000 1000000000000000 0 k₃ + Saw.step F 1400000000 2200000000 0 k₂ + Saw.step F 1000000000 1400000000 0 k₁) (log (↑1000000000000000 / 1000000000) + 8 / (↑1000000000000000 / 1000000000) ^ 2 + Saw.step F 2200000000 1000000000000000 1 k₃ + Saw.step F 1400000000 2200000000 1 k₂ + Saw.step F 1000000000 1400000000 1 k₁)
  norm_num [← hG] at h
  --> h : Enc 1 (log 1000000 + G 2200000000 1000000000000000 0 k₃ + G 1400000000 2200000000 0 k₂ + G 1000000000 1400000000 0 k₁) (log 1000000 + 1 / 125000000000 + G 2200000000 1000000000000000 1 k₃ + G 1400000000 2200000000 1 k₂ + G 1000000000 1400000000 1 k₁)
  constructor <;> linarith [h.value]

end Saw

end

section -- Mix.Upper




namespace Peps
open Numerics1 Finset

lemma crude [Crude.Holds] : value ≤ pepsCrude :=
  have t : Saw.IsTree fun a b up k v => Saw.args (sawX a b k up v) := fun _ _ _ _ _ _ => sawX.eq_def ..
  (t.value (G := sawStep) rfl _ _ _ Crude.Holds.depth).2

lemma three_changes {k : ℕ} {r s t : ℝ} (r0 : 0 < r) (rs : r ≤ s) (h0 : 0 ≤ poly k 1 0) (hr : poly k 1 r < 0) (hs : 0 ≤ poly k 1 s) (ht : poly k 1 t < 0) : t ≤ s := by
  obtain ⟨a, e⟩ := poly_eq k
  --> a : ℕ → ℝ;  e : ∀ (r s : ℝ), poly k r s = ∑ m ∈ range 3, a m * (r ^ (2 - m) * s ^ m)
  simp only [e, sum_range_succ, sum_range_zero] at h0 hr hs ht
  --> h0 : 0 ≤ 0 + a 0 * (1 ^ (2 - 0) * 0 ^ 0) + a 1 * (1 ^ (2 - 1) * 0 ^ 1) + a 2 * (1 ^ (2 - 2) * 0 ^ 2)
  --> hr : 0 + a 0 * (1 ^ (2 - 0) * r ^ 0) + a 1 * (1 ^ (2 - 1) * r ^ 1) + a 2 * (1 ^ (2 - 2) * r ^ 2) < 0
  --> hs : 0 ≤ 0 + a 0 * (1 ^ (2 - 0) * s ^ 0) + a 1 * (1 ^ (2 - 1) * s ^ 1) + a 2 * (1 ^ (2 - 2) * s ^ 2)
  --> ht : 0 + a 0 * (1 ^ (2 - 0) * t ^ 0) + a 1 * (1 ^ (2 - 1) * t ^ 1) + a 2 * (1 ^ (2 - 2) * t ^ 2) < 0
  refine le_of_not_gt fun st => ?_
  --> st : s < t  ⊢ False
  have s0 := r0.trans_le rs
  --> s0 : 0 < s
  have t0 := s0.trans st
  --> t0 : 0 < t
  rw [← sub_pos] at st
  --> st : 0 < t - s
  rw [← sub_nonneg] at rs
  --> rs : 0 ≤ s - r
  refine lt_irrefl (0 : ℝ) ?_
  --> ⊢ 0 < 0
  linear_combination s * t * (t - s) * hr + r * s * (s - r) * ht.le + (t - s + (s - r)) * (r * t * hs + (t - s) * (s - r) * h0)

variable [Mix.Up.Holds] (h : Enclosed)
include h

lemma temple_step {k : ℕ} {u : ℝ} (hk : k ≤ hxLast) (hu : value ≤ u) : value ≤ pepsTemple k u := by
  obtain ⟨h0, g, hg, h1⟩ := poly_nonneg hk
  --> h0 : 0 ≤ poly k 1 0;  g : ℝ
  --> hg : |g - ↑(hxL k) * ↑(hxN k) * value| ≤ ↑(hxL k) * ↑(hxN k) * pepsFinite k
  --> h1 : 0 ≤ poly k 1 (Real.exp (-g))
  rw [abs_le] at hg
  --> hg : -(↑(hxL k) * ↑(hxN k) * pepsFinite k) ≤ g - ↑(hxL k) * ↑(hxN k) * value ∧ g - ↑(hxL k) * ↑(hxN k) * value ≤ ↑(hxL k) * ↑(hxN k) * pepsFinite k
  rw [pepsTemple]
  --> ⊢ value ≤ if pepsTest k (pepsRoot k 1) < 0 ∧ pepsTest k (u + pepsFinite k) < 0 then pepsRoot k 1 + pepsFinite k else u
  split_ifs with t
  --> t : pepsTest k (pepsRoot k 1) < 0 ∧ pepsTest k (u + pepsFinite k) < 0
  --> ⊢ value ≤ pepsRoot k 1 + pepsFinite k
  · have := three_changes (Real.exp_pos _) (Real.exp_le_exp.2 (by linarith only [hg, mul_le_mul_of_nonneg_left hu (vol_pos hk).le])) h0
      ((h.poly_le hk ..).trans_lt t.2) h1 ((h.poly_le hk ..).trans_lt t.1)
    --> this : Real.exp (-(↑(hxL k) * ↑(hxN k) * pepsRoot k 1)) ≤ Real.exp (-g)
    exact le_of_mul_le_mul_left (by linarith only [hg, Real.exp_le_exp.1 this]) (vol_pos hk)
  --> t : ¬(pepsTest k (pepsRoot k 1) < 0 ∧ pepsTest k (u + pepsFinite k) < 0)  ⊢ value ≤ u
  exact hu

theorem upper : value ≤ pepsUpper := by
  suffices ∀ k ≤ hxLast + 1, value ≤ pepsBound k from this _ le_rfl
  --> ⊢ ∀ k ≤ hxLast + 1, value ≤ pepsBound k
  intro k hk
  --> k : ℕ;  hk : k ≤ hxLast + 1
  induction k with rw [pepsBound]
  --> hk : 0 ≤ hxLast + 1  ⊢ value ≤ if 0 = 0 then pepsCrude else pepsTemple (0 - 1) (pepsBound (0 - 1))
  | zero => exact crude
  --> ih : k ≤ hxLast + 1 → value ≤ pepsBound k;  hk : k + 1 ≤ hxLast + 1
  --> ⊢ value ≤ if k + 1 = 0 then pepsCrude else pepsTemple (k + 1 - 1) (pepsBound (k + 1 - 1))
  | succ k ih => exact temple_step h (by omega) (ih (by omega))

end Peps

end

section -- Top.MainU




/-- tools/ship.py fills in the bound. -/
theorem main : Facts → Upper (0.878653781431031456888681681442) := fun f =>
  have := Top.BoundU.holds f
  (Peps.upper Cyl.enclosed).trans Top.BoundU.Holds.bound

end
```
